# Gap of the two-dimensional Ising model in a transverse field: bounds proved in Lean

## Problem

Qubits on an L by L torus, with Pauli matrices X and Z, have the Hamiltonian

H = −Σ over sites x of [ X(x) + (23/100) Z(x) Z(x+(1,0)) + (17/100) Z(x) Z(x+(0,1)) ].

The number is the gap: the lowest energy of a state that is odd under flipping every spin, minus that of a state that is even, as L goes to infinity.

## Result

The exact value is between 1.085204973863680246864753 and 1.085204973863782225197050. The gap is 9.4e-14 of its size. This result is probabilistic: some of the numerical facts use random numbers, and the proof shows that the chance of a false bound passing is at most 10⁻⁹.

## The claim in Lean 4

```lean
import Mathlib

namespace Problem

noncomputable section

abbrev Site (L : ℕ) := ZMod L × ZMod L

variable (L : ℕ) [NeZero L]

/-- The value of `Z(x) Z(y)` when `S` is the set of up spins. -/
def aligned (S : Finset (Site L)) (x y : Site L) : ℝ := if (x ∈ S ↔ y ∈ S) then 1 else -1

/-- The Hamiltonian is real, so real amplitudes suffice. -/
def energy (ψ : Finset (Site L) → ℝ) : ℝ :=
  -∑ x : Site L, ∑ S, ψ S * (ψ (symmDiff S {x})
    + (23 / 100 * aligned L S x (x + (1, 0)) + 17 / 100 * aligned L S x (x + (0, 1))) * ψ S)

def lowest (parity : ℝ) : ℝ :=
  sInf (energy L '' {ψ | ∑ S, ψ S ^ 2 = 1 ∧ ∀ S, ψ Sᶜ = parity * ψ S})

end

end Problem

noncomputable def value : ℝ :=
  Filter.limsup (fun n : ℕ => Problem.lowest (n + 1) (-1) - Problem.lowest (n + 1) 1) Filter.atTop

def Lower (b : ℝ) : Prop := b ≤ value

def Upper (b : ℝ) : Prop := value ≤ b
```

## Numerical facts

The proof assumes some finite numerical facts, as the proposition `Facts`, with their definitions in the namespace `Numerics`. They were checked in ball arithmetic by a generated program, which isn't shown.

Some assertions are random. `Passes d` says that those hold for a draw `d` of independent uniform numbers, whose law is `Chance.law`. Of them, `Facts` says only that they hold with probability above 10⁻⁹.

## Proof

These are the proof's source modules, each compiled separately. Generated modules, and some other modules and declarations, are left out, often including the final theorem. Some of these lemmas weren't needed in the end, and some belong to baselines or tests with numerical facts of their own. Only the facts behind the result above were checked. Comments that start with `-->` or `/->` are Lean's own output: what is new in the first goal and its hypotheses before the next tactic, apart from very long entries. In them, … is a subterm that hasn't changed since that goal or hypothesis was last shown.

``````lean
section -- CT.Jet
/-! The jet ring `Jet α = α[s,e,f]/(s³,e²,f²)`.
The field `x.cijk` is the coefficient of `s^i e^j f^k`; `simp` computes it for `+ - * • 0 1 ↑n s e f`,
so concrete identities are proved by `ext <;> simp <;> ring`.
`x.co (i + 3 j + 6 k)` is the same coefficient with a variable index in `Fin 12`. -/

namespace CT

@[ext] structure Jet (α : Type) where
  (c000 c100 c200 c010 c110 c210 c001 c101 c201 c011 c111 c211 : α)

namespace Jet

variable {α β : Type}

def co (x : Jet α) : Fin 12 → α
  | 0 => x.c000
  | 1 => x.c100
  | 2 => x.c200
  | 3 => x.c010
  | 4 => x.c110
  | 5 => x.c210
  | 6 => x.c001
  | 7 => x.c101
  | 8 => x.c201
  | 9 => x.c011
  | 10 => x.c111
  | 11 => x.c211

theorem co_0 (x : Jet α) : x.co 0 = x.c000 := rfl
theorem co_1 (x : Jet α) : x.co 1 = x.c100 := rfl
theorem co_2 (x : Jet α) : x.co 2 = x.c200 := rfl
theorem co_3 (x : Jet α) : x.co 3 = x.c010 := rfl
theorem co_4 (x : Jet α) : x.co 4 = x.c110 := rfl
theorem co_5 (x : Jet α) : x.co 5 = x.c210 := rfl
theorem co_6 (x : Jet α) : x.co 6 = x.c001 := rfl
theorem co_7 (x : Jet α) : x.co 7 = x.c101 := rfl
theorem co_8 (x : Jet α) : x.co 8 = x.c201 := rfl
theorem co_9 (x : Jet α) : x.co 9 = x.c011 := rfl
theorem co_10 (x : Jet α) : x.co 10 = x.c111 := rfl
theorem co_11 (x : Jet α) : x.co 11 = x.c211 := rfl

@[simps] def ofFn (g : Fin 12 → α) : Jet α := ⟨g 0, g 1, g 2, g 3, g 4, g 5, g 6, g 7, g 8, g 9, g 10, g 11⟩

@[simp] theorem co_ofFn (g : Fin 12 → α) (k : Fin 12) : (ofFn g).co k = g k := by
  fin_cases k <;> rfl

@[simp] theorem ofFn_co (x : Jet α) : ofFn x.co = x := rfl

theorem ext_co {x y : Jet α} (h : ∀ k, x.co k = y.co k) : x = y := by
  rw [← ofFn_co x, ← ofFn_co y, funext h]

@[simps] def map (g : α → β) (x : Jet α) : Jet β :=
  ⟨g x.c000, g x.c100, g x.c200, g x.c010, g x.c110, g x.c210, g x.c001, g x.c101, g x.c201, g x.c011, g x.c111, g x.c211⟩

@[simp] theorem co_map (g : α → β) (x : Jet α) (k : Fin 12) : (x.map g).co k = g (x.co k) := by
  fin_cases k <;> rfl

/-- The pairs of monomials whose product is the monomial `k`. -/
def pairList : Fin 12 → List (Fin 12 × Fin 12)
  | 0 => [(0, 0)]
  | 1 => [(0, 1), (1, 0)]
  | 2 => [(0, 2), (1, 1), (2, 0)]
  | 3 => [(0, 3), (3, 0)]
  | 4 => [(0, 4), (1, 3), (3, 1), (4, 0)]
  | 5 => [(0, 5), (1, 4), (2, 3), (3, 2), (4, 1), (5, 0)]
  | 6 => [(0, 6), (6, 0)]
  | 7 => [(0, 7), (1, 6), (6, 1), (7, 0)]
  | 8 => [(0, 8), (1, 7), (2, 6), (6, 2), (7, 1), (8, 0)]
  | 9 => [(0, 9), (3, 6), (6, 3), (9, 0)]
  | 10 => [(0, 10), (1, 9), (3, 7), (4, 6), (6, 4), (7, 3), (9, 1), (10, 0)]
  | 11 => [(0, 11), (1, 10), (2, 9), (3, 8), (4, 7), (5, 6), (6, 5), (7, 4), (8, 3), (9, 2), (10, 1), (11, 0)]

theorem pairList_nodup : ∀ k, (pairList k).Nodup := by decide

def pairs (k : Fin 12) : Finset (Fin 12 × Fin 12) := ⟨pairList k, pairList_nodup k⟩

/-- These two make `decide` fast. -/
local instance (priority := high) decPairs (p k) : Decidable (p ∈ pairs k) :=
  decidable_of_bool ((pairList k).any fun q => q.1.1.beq p.1.1 && q.2.1.beq p.2.1) (show _ ↔ p ∈ pairList k by simp [Fin.val_inj])

instance (priority := high) decAllPairs (s : Finset (Fin 12 × Fin 12)) (P) [DecidablePred P] : Decidable (∀ p ∈ s, P p) := Finset.decidableDforallFinset

theorem mem_pairs : ∀ {k i j : Fin 12}, (i, j) ∈ pairs k ↔
    i.1 % 3 + j.1 % 3 = k.1 % 3 ∧ i.1 / 3 % 2 + j.1 / 3 % 2 = k.1 / 3 % 2 ∧ i.1 / 6 + j.1 / 6 = k.1 / 6 := by
  decide +kernel

section semiring

variable [CommSemiring α]

@[simps] def const (c : α) : Jet α := ⟨c, 0, 0, 0, 0, 0, 0, 0, 0, 0, 0, 0⟩
@[simps] def s : Jet α := ⟨0, 1, 0, 0, 0, 0, 0, 0, 0, 0, 0, 0⟩
@[simps] def e : Jet α := ⟨0, 0, 0, 1, 0, 0, 0, 0, 0, 0, 0, 0⟩
@[simps] def f : Jet α := ⟨0, 0, 0, 0, 0, 0, 1, 0, 0, 0, 0, 0⟩

@[simps] instance instZero : Zero (Jet α) := ⟨⟨0, 0, 0, 0, 0, 0, 0, 0, 0, 0, 0, 0⟩⟩
@[simps] instance instOne : One (Jet α) := ⟨⟨1, 0, 0, 0, 0, 0, 0, 0, 0, 0, 0, 0⟩⟩
@[simps] instance instAdd : Add (Jet α) := ⟨fun x y =>
  ⟨x.c000 + y.c000, x.c100 + y.c100, x.c200 + y.c200, x.c010 + y.c010, x.c110 + y.c110, x.c210 + y.c210, x.c001 + y.c001, x.c101 + y.c101, x.c201 + y.c201, x.c011 + y.c011, x.c111 + y.c111, x.c211 + y.c211⟩⟩
@[simps] instance instSMul {S : Type} [SMul S α] : SMul S (Jet α) := ⟨fun c x =>
  ⟨c • x.c000, c • x.c100, c • x.c200, c • x.c010, c • x.c110, c • x.c210, c • x.c001, c • x.c101, c • x.c201, c • x.c011, c • x.c111, c • x.c211⟩⟩
@[simps] instance instMul : Mul (Jet α) := ⟨fun x y =>
  ⟨x.c000 * y.c000,
   x.c000 * y.c100 + x.c100 * y.c000,
   x.c000 * y.c200 + x.c100 * y.c100 + x.c200 * y.c000,
   x.c000 * y.c010 + x.c010 * y.c000,
   x.c000 * y.c110 + x.c100 * y.c010 + x.c010 * y.c100 + x.c110 * y.c000,
   x.c000 * y.c210 + x.c100 * y.c110 + x.c200 * y.c010 + x.c010 * y.c200 + x.c110 * y.c100 + x.c210 * y.c000,
   x.c000 * y.c001 + x.c001 * y.c000,
   x.c000 * y.c101 + x.c100 * y.c001 + x.c001 * y.c100 + x.c101 * y.c000,
   x.c000 * y.c201 + x.c100 * y.c101 + x.c200 * y.c001 + x.c001 * y.c200 + x.c101 * y.c100 + x.c201 * y.c000,
   x.c000 * y.c011 + x.c010 * y.c001 + x.c001 * y.c010 + x.c011 * y.c000,
   x.c000 * y.c111 + x.c100 * y.c011 + x.c010 * y.c101 + x.c110 * y.c001 + x.c001 * y.c110 + x.c101 * y.c010 + x.c011 * y.c100 + x.c111 * y.c000,
   x.c000 * y.c211 + x.c100 * y.c111 + x.c200 * y.c011 + x.c010 * y.c201 + x.c110 * y.c101 + x.c210 * y.c001 + x.c001 * y.c210 + x.c101 * y.c110 + x.c201 * y.c010 + x.c011 * y.c200 + x.c111 * y.c100 + x.c211 * y.c000⟩⟩

instance instAddCommMonoid : AddCommMonoid (Jet α) where
  add_assoc x y z := by ext <;> exact add_assoc ..
  zero_add x := by ext <;> exact zero_add _
  add_zero x := by ext <;> exact add_zero _
  add_comm x y := by ext <;> exact add_comm ..
  nsmul n x := n • x
  nsmul_zero x := by ext <;> exact zero_nsmul _
  nsmul_succ n x := by ext <;> exact succ_nsmul ..

protected theorem mul_comm (x y : Jet α) : x * y = y * x := by ext <;> dsimp <;> ring
protected theorem mul_add (x y z : Jet α) : x * (y + z) = x * y + x * z := by ext <;> dsimp <;> ring
protected theorem mul_zero (x : Jet α) : x * 0 = 0 := by
  ext <;> simp
protected theorem mul_one (x : Jet α) : x * 1 = x := by
  ext <;> simp

instance instCommSemiring : CommSemiring (Jet α) where
  left_distrib := Jet.mul_add
  right_distrib x y z := by rw [Jet.mul_comm, Jet.mul_add, Jet.mul_comm z, Jet.mul_comm z]
  zero_mul x := by rw [Jet.mul_comm, Jet.mul_zero]
  mul_zero := Jet.mul_zero
  mul_assoc x y z := by ext <;> dsimp <;> ring
  one_mul x := by rw [Jet.mul_comm, Jet.mul_one]
  mul_one := Jet.mul_one
  mul_comm := Jet.mul_comm
  natCast n := const n
  natCast_zero := by ext <;> simp
  natCast_succ n := by ext <;> simp

theorem natCast_eq (n : ℕ) : (n : Jet α) = const (n : α) := rfl

theorem ofNat_eq (n : ℕ) [n.AtLeastTwo] : (ofNat(n) : Jet α) = const (ofNat(n) : α) := rfl

instance instAlgebra : Algebra α (Jet α) where
  algebraMap :=
    { toFun := const
      map_one' := rfl
      map_zero' := rfl
      map_mul' x y := by ext <;> simp
      map_add' x y := by ext <;> simp }
  commutes' c x := mul_comm ..
  smul_def' c x := show c • x = const c * x by ext <;> simp

theorem algebraMap_eq (c : α) : algebraMap α (Jet α) c = const c := rfl

theorem smul_eq (c : α) (x : Jet α) : c • x = const c * x := Algebra.smul_def c x

@[simp] theorem const_zero : const (0 : α) = 0 := rfl
@[simp] theorem const_one : const (1 : α) = 1 := rfl
theorem const_add (a b : α) : const (a + b) = const a + const b := map_add (algebraMap α (Jet α)) a b
theorem const_mul (a b : α) : const (a * b) = const a * const b := map_mul (algebraMap α (Jet α)) a b
theorem const_pow (a : α) (n : ℕ) : const (a ^ n) = const a ^ n := map_pow (algebraMap α (Jet α)) a n

theorem s_cube : (s : Jet α) ^ 3 = 0 := by ext <;> simp [pow_succ]
theorem e_sq : (e : Jet α) ^ 2 = 0 := by ext <;> simp [pow_succ]
theorem f_sq : (f : Jet α) ^ 2 = 0 := by ext <;> simp [pow_succ]

@[simp] theorem co_zero (k : Fin 12) : (0 : Jet α).co k = 0 := by fin_cases k <;> rfl
theorem co_const (c : α) (k : Fin 12) : (const c).co k = if k = 0 then c else 0 := by
  fin_cases k <;> rfl
theorem co_one (k : Fin 12) : (1 : Jet α).co k = if k = 0 then 1 else 0 := co_const 1 k
@[simp] theorem co_add (x y : Jet α) (k : Fin 12) : (x + y).co k = x.co k + y.co k := by
  fin_cases k <;> rfl
omit [CommSemiring α] in
@[simp] theorem co_smul {S : Type} [SMul S α] (c : S) (x : Jet α) (k : Fin 12) :
    (c • x).co k = c • x.co k := by
  fin_cases k <;> rfl

theorem co_mul (x y : Jet α) (k : Fin 12) : (x * y).co k = ∑ p ∈ pairs k, x.co p.1 * y.co p.2 := by
  change _ = ((pairList k).map fun p => x.co p.1 * y.co p.2).sum
  --> ⊢ (x * y).co k = (List.map (fun p => x.co p.1 * y.co p.2) (pairList k)).sum
  fin_cases k <;> simp only [pairList, List.map, List.sum_cons, List.sum_nil, add_zero, ← add_assoc] <;> rfl

@[simps] def coL (k : Fin 12) : Jet α →ₗ[α] α where
  toFun x := x.co k
  map_add' x y := co_add x y k
  map_smul' c x := co_smul c x k

@[simp] theorem co_sum {ι : Type*} (S : Finset ι) (x : ι → Jet α) (k : Fin 12) :
    (∑ i ∈ S, x i).co k = ∑ i ∈ S, (x i).co k := map_sum (coL k) x S

@[simp] theorem sum_c000 {ι : Type*} (S : Finset ι) (x : ι → Jet α) :
    (∑ i ∈ S, x i).c000 = ∑ i ∈ S, (x i).c000 := co_sum S x 0
@[simp] theorem sum_c100 {ι : Type*} (S : Finset ι) (x : ι → Jet α) :
    (∑ i ∈ S, x i).c100 = ∑ i ∈ S, (x i).c100 := co_sum S x 1
@[simp] theorem sum_c200 {ι : Type*} (S : Finset ι) (x : ι → Jet α) :
    (∑ i ∈ S, x i).c200 = ∑ i ∈ S, (x i).c200 := co_sum S x 2
@[simp] theorem sum_c010 {ι : Type*} (S : Finset ι) (x : ι → Jet α) :
    (∑ i ∈ S, x i).c010 = ∑ i ∈ S, (x i).c010 := co_sum S x 3
@[simp] theorem sum_c110 {ι : Type*} (S : Finset ι) (x : ι → Jet α) :
    (∑ i ∈ S, x i).c110 = ∑ i ∈ S, (x i).c110 := co_sum S x 4
@[simp] theorem sum_c210 {ι : Type*} (S : Finset ι) (x : ι → Jet α) :
    (∑ i ∈ S, x i).c210 = ∑ i ∈ S, (x i).c210 := co_sum S x 5
@[simp] theorem sum_c001 {ι : Type*} (S : Finset ι) (x : ι → Jet α) :
    (∑ i ∈ S, x i).c001 = ∑ i ∈ S, (x i).c001 := co_sum S x 6
@[simp] theorem sum_c101 {ι : Type*} (S : Finset ι) (x : ι → Jet α) :
    (∑ i ∈ S, x i).c101 = ∑ i ∈ S, (x i).c101 := co_sum S x 7
@[simp] theorem sum_c201 {ι : Type*} (S : Finset ι) (x : ι → Jet α) :
    (∑ i ∈ S, x i).c201 = ∑ i ∈ S, (x i).c201 := co_sum S x 8
@[simp] theorem sum_c011 {ι : Type*} (S : Finset ι) (x : ι → Jet α) :
    (∑ i ∈ S, x i).c011 = ∑ i ∈ S, (x i).c011 := co_sum S x 9
@[simp] theorem sum_c111 {ι : Type*} (S : Finset ι) (x : ι → Jet α) :
    (∑ i ∈ S, x i).c111 = ∑ i ∈ S, (x i).c111 := co_sum S x 10
@[simp] theorem sum_c211 {ι : Type*} (S : Finset ι) (x : ι → Jet α) :
    (∑ i ∈ S, x i).c211 = ∑ i ∈ S, (x i).c211 := co_sum S x 11

/-- The monomial `s^i e^j f^k` with index `i + 3 j + 6 k`. -/
def mon (k : Fin 12) : Jet α := ofFn fun j => if j = k then 1 else 0

theorem sum_smul_mon (x : Jet α) : ∑ k, x.co k • (mon k : Jet α) = x := by
  refine ext_co fun j => ?_
  --> j : Fin 12  ⊢ (∑ k, x.co k • mon k).co j = x.co j
  simp [mon]

/-- The coefficient of order zero. -/
@[simps] def re : Jet α →+* α where
  toFun x := x.c000
  map_one' := rfl
  map_zero' := rfl
  map_mul' _ _ := rfl
  map_add' _ _ := rfl

@[simps apply] def mapHom [CommSemiring β] (g : α →+* β) : Jet α →+* Jet β where
  toFun := map g
  map_one' := by ext <;> simp
  map_zero' := by ext <;> simp
  map_mul' _ _ := by ext <;> simp
  map_add' _ _ := by ext <;> simp

end semiring

section ring

variable [CommRing α]

@[simps] instance instNeg : Neg (Jet α) := ⟨fun x =>
  ⟨-x.c000, -x.c100, -x.c200, -x.c010, -x.c110, -x.c210, -x.c001, -x.c101, -x.c201, -x.c011, -x.c111, -x.c211⟩⟩
@[simps] instance instSub : Sub (Jet α) := ⟨fun x y =>
  ⟨x.c000 - y.c000, x.c100 - y.c100, x.c200 - y.c200, x.c010 - y.c010, x.c110 - y.c110, x.c210 - y.c210, x.c001 - y.c001, x.c101 - y.c101, x.c201 - y.c201, x.c011 - y.c011, x.c111 - y.c111, x.c211 - y.c211⟩⟩

instance instCommRing : CommRing (Jet α) where
  __ := instCommSemiring
  sub_eq_add_neg x y := by ext <;> exact sub_eq_add_neg ..
  neg_add_cancel x := by ext <;> exact neg_add_cancel _
  zsmul n x := n • x
  zsmul_zero' x := by ext <;> exact zero_zsmul _
  zsmul_succ' n x := by ext <;> exact SubNegMonoid.zsmul_succ' ..
  zsmul_neg' n x := by ext <;> exact SubNegMonoid.zsmul_neg' ..
  intCast n := const n
  intCast_ofNat n := by ext <;> simp [natCast_eq]
  intCast_negSucc n := by ext <;> simp [natCast_eq]

theorem intCast_eq (n : ℤ) : (n : Jet α) = const (n : α) := rfl

theorem const_neg (a : α) : const (-a) = -const a := map_neg (algebraMap α (Jet α)) a
theorem const_sub (a b : α) : const (a - b) = const a - const b := map_sub (algebraMap α (Jet α)) a b

@[simp] theorem co_neg (x : Jet α) (k : Fin 12) : (-x).co k = -x.co k := map_neg (coL k) x
@[simp] theorem co_sub (x y : Jet α) (k : Fin 12) : (x - y).co k = x.co k - y.co k := map_sub (coL k) x y

end ring

end Jet

/-- `ℝ[s,e,f]/(s³,e²,f²)`. -/
abbrev R := Jet ℝ

end CT
end

section -- CT.Spec
/-! The network.  The hypotheses of the contraction theorem are in CT/Hyp.lean, and the theorem is in CT/Main.lean. -/

namespace CT

noncomputable section

/-- `h`, `v`: horizontal and vertical bonds of the hub.  `x`, `y`: bonds of the top and left edges.
```
C ─x─ top ─x
│y     │v
left ─h─ a ─h
│y     │v
```
`V ≈ C top C⁻¹`, `U ≈ Cᵀ left Cᵀ⁻¹`, `L ≈ left C` and `L' ≈ top Cᵀ` are arbitrary.
`p•` (mod 2) is a state's spin-flip parity, and `n•` says that it is nilpotent (`fun _ => False` is allowed). -/
structure Net (K h v x y : Type) where
  /-- left, up, right, down -/
  a : h → v → h → v → K
  top : x → v → x → K
  left : y → h → y → K
  C : y → x → K
  V : y × v → y → K
  U : x × h → x → K
  (ph : h → ℕ) (pv : v → ℕ) (px : x → ℕ) (py : y → ℕ)
  (nh : h → Prop) (nv : v → Prop) (nx : x → Prop) (ny : y → Prop)
  (L : y → x × h → K) (L' : x → y × v → K)

variable {K h v w x y ι κ : Type} [CommRing K]

/-- Reflection in the diagonal. -/
@[simps] def Net.T (N : Net K h v x y) : Net K v h y x :=
  ⟨fun u l d r => N.a l u r d, N.left, N.top, fun i g => N.C g i, N.U, N.V,
    N.pv, N.ph, N.py, N.px, N.nv, N.nh, N.ny, N.nx, N.L', N.L⟩

variable [Fintype h] [Fintype v] [Fintype w] [Fintype x] [Fintype y] [Fintype ι] [Fintype κ]

/-- `m` columns and `n` rows.  `i p` is the bond from `p` to `p + (1, 0)`, and `j p` to `p + (0, 1)`. -/
def torus (a : h → v → h → v → K) (m n : ℕ) [NeZero m] [NeZero n] : K :=
  ∑ i : ZMod m × ZMod n → h, ∑ j : ZMod m × ZMod n → v,
    ∏ p, a (i (p - (1, 0))) (j (p - (0, 1))) (i p) (j p)

/-- Two copies of an edge, face to face.  `chan N.left` is the capped row of length 0. -/
def chan (M : y → h → y → K) : Matrix (y × y) (y × y) K :=
  .of fun g k => ∑ l, M g.1 l k.1 * M g.2 l k.2

/-- The left edge with one hub attached.  `chan (grow N.left N.a)` is the capped row of length 2. -/
def grow (M : y → h → y → K) (a : h → v → h → v → K) (g : y × v) (r : h) (k : y × v) : K :=
  ∑ l, M g.1 l k.1 * a l g.2 r k.2

/-- `a` above `b`. -/
def stack (a : h → v → h → v → K) (b : w → v → w → v → K) (l : h × w) (u : v) (r : h × w) (d : v) : K :=
  ∑ m, a l.1 u r.1 m * b l.2 m r.2 d

def ring2 (a : h → v → h → v → K) : Matrix (h × h) (h × h) K :=
  .of fun l r => ∑ u, ∑ d, a l.1 u r.1 d * a l.2 d r.2 u

/-- The vertical ring of four hubs, which acts on horizontal bonds. -/
def ring4 (a : h → v → h → v → K) : Matrix ((h × h) × h × h) ((h × h) × h × h) K := ring2 (stack a a)

namespace Net

variable (N : Net K h v x y)

def L0 (g : y) (j : x × h) : K := ∑ k, N.left g j.2 k * N.C k j.1
def δ (g j) := N.L0 g j - N.L g j
def exact := {N with L := N.L0}
def CM (g : y × v) (j : x) : K := ∑ i, N.C g.1 i * N.top i g.2 j
def Q (g : y × v) (j : x × h) : K := ∑ l, ∑ u, (∑ i, N.L g.1 (i, l) * N.top i u j.1) * N.a l u j.2 g.2

def b0 (g k : y) : K := ∑ j, N.C g j * N.C k j
def b1 (g : y × v) (k : y) : K := ∑ j, N.CM g j * N.C k j
def r0 (g k : y) : K := ∑ j, N.L g j * N.L k j - N.b0 g k
def r1 (g : y × v) (k : y) : K := ∑ j, N.Q g j * N.L k j - N.b1 g k
def E (g : y × v) (j : x × h) : K := N.Q g j - ∑ k, N.V g k * N.L k j
def E' (g : y × v) (j : x) : K := N.CM g j - ∑ k, N.V g k * N.C k j

/-- `Zmn` is the patch with `m` rows and `n` columns. -/
def Z00 : K := ∑ g, ∑ k, N.b0 g k * N.b0 g k
def Z01 : K := ∑ g, ∑ k, N.b1 g k * N.b1 g k
def Z10 : K := N.Z00 + ∑ g, ∑ k, N.b0 g k * N.exact.r0 g k
def Z11 : K := N.Z01 + ∑ g, ∑ k, N.b1 g k * N.exact.r1 g k

end Net

/-- The Frobenius norm is at most `t`.  It implies `S4 z t`, which implies `Op z t`. -/
def Frob (z : ι → κ → ℝ) (t : ℝ) : Prop := 0 ≤ t ∧ ∑ i, ∑ j, z i j ^ 2 ≤ t ^ 2

def S4 (z : ι → κ → ℝ) (t : ℝ) : Prop := 0 ≤ t ∧ ∑ j, ∑ k, (∑ i, z i j * z i k) ^ 2 ≤ t ^ 4

def Op (z : ι → κ → ℝ) (t : ℝ) : Prop :=
  0 ≤ t ∧ ∀ c : κ → ℝ, ∑ i, (∑ j, z i j * c j) ^ 2 ≤ t ^ 2 * ∑ j, c j ^ 2

/-- A norm for hubs, at most the Frobenius norm (and perhaps half of it). -/
def HubLe (a : h → v → h → v → ℝ) (t : ℝ) : Prop := 0 ≤ t ∧ S4 (fun l r => ring4 a l r) (t ^ 4)

/-- A norm for edges, at most the Frobenius norm. -/
def EdgeLe (M : x → v → x → ℝ) (t : ℝ) : Prop := 0 ≤ t ∧ S4 (fun i j => chan M i j) (t ^ 2)

/-- `‖T c‖ ≤ θ ‖c‖` on a hyperplane (`c vacuum = 0`, say) of the vectors supported in `S`. -/
def Second (S : ι → Prop) (T : Matrix ι ι ℝ) (θ : ℝ) : Prop :=
  0 ≤ θ ∧ ∃ o : ι → ℝ, ∀ c : ι → ℝ, (∀ j, ¬ S j → c j = 0) → ∑ j, o j * c j = 0 →
    ∑ i, (∑ j, T i j * c j) ^ 2 ≤ θ ^ 2 * ∑ j, c j ^ 2

/-- The degree of `z` in `e, f` has the parity of `p`, and if `nil` then `z = O(s)`. -/
def Graded (p : ℕ) (nil : Prop) (z : R) : Prop :=
  ∀ k : Fin 12, (p + k.1 / 3 + k.1 / 6) % 2 = 1 ∨ nil ∧ k.1 % 3 = 0 → z.co k = 0

end

end CT
end

section -- CT.Chain
/-! The tactic `einsum`, and ordered products of matrices. -/

namespace CT

open Finset Matrix

theorem sum_pull {ι κ K : Type} [AddCommMonoid K] (s : Finset ι) {t : Finset κ} {f : ι → K} {g : ι → κ → K}
    (h : ∀ i, f i = ∑ j ∈ t, g i j) : ∑ i ∈ s, f i = ∑ j ∈ t, ∑ i ∈ s, g i j :=
  (sum_congr rfl fun i _ => h i).trans sum_comm

theorem sum_step {ι K : Type} [AddCommMonoid K] {s : Finset ι} {a : K} {f : ι → K} (h : a = ∑ j ∈ s, f j)
    (g : ι → K) (h' : ∀ j, f j = g j) : a = ∑ j ∈ s, g j := h.trans (sum_congr rfl fun i _ => h' i)

theorem sum_word {ι K : Type} [AddCommMonoid K] [Fintype ι] {n : ℕ} (F : (Fin (n + 1) → ι) → K) :
    ∑ u, F u = ∑ c, ∑ u : Fin n → ι, F (Fin.cons c u) := by
  rw [← (Fin.consEquiv fun _ => ι).sum_comp, Fintype.sum_prod_type]; rfl

namespace Ein

open Lean Meta Elab Tactic

partial def factors (e : Expr) : List Expr :=
  if e.isAppOfArity ``HMul.hMul 6 then factors e.appFn!.appArg! ++ factors e.appArg! else [e]

partial def solve : List Expr → List Expr → MetaM Bool
  | [], _ => pure true
  | f :: fs, gs => if !f.hasExprMVar then solve fs gs else
    gs.anyM fun g => commitWhen (withReducibleAndInstances (isDefEq f g) <&&> solve fs (gs.erase g))

partial def order (a b : Expr) (xs ys : List Expr) : MetaM (List Nat) := do
  if b.isAppOfArity ``Finset.sum 5 then
    withLocalDeclD `i (b.getArg! 0) fun i => order a (b.appArg!.beta #[i]) xs (ys ++ [i])
  else if a.isAppOfArity ``Finset.sum 5 then
    let i ← mkFreshExprMVar (a.getArg! 0)
    order (a.appArg!.beta #[i]) b (xs ++ [i]) ys
  else
    unless ← solve (factors a) (factors b) do throwError "einsum: no match{indentExpr a}{indentExpr b}"
    xs.mapM fun x => return ys.idxOf (← instantiateMVars x).eta

def pull (e : Expr) : Nat → MetaM Expr
  | 0 => mkEqRefl e
  | k + 1 => withLocalDeclD `i (e.getArg! 0) fun i => do
    mkAppM ``sum_pull #[e.getArg! 3, ← mkLambdaFVars #[i] (← pull (e.appArg!.beta #[i]) k)]

def steps (j : Nat) (xs : List Nat) (g : MVarId) : Nat → MetaM MVarId
  | 0 => pure g
  | n + 1 => g.withContext do
    let p ← pull (← instantiateMVars (← g.getType)).cleanupAnnotations.appFn!.appArg!.headBeta (xs.idxOf j)
    steps (j + 1) (xs.erase j) (← (← g.apply (← mkAppM ``sum_step #[p])).head!.intro1).2 n

elab "einsum_core" : tactic => liftMetaTactic fun g => do
  let t := (← instantiateMVars (← g.getType)).cleanupAnnotations
  let xs ← order t.appFn!.appArg! t.appArg! [] []
  return [← steps 0 xs g xs.length]

/-- `fast simp ..` uses no congruence lemmas.  With them, `simp` is exponential in the depth of nested sums. -/
elab &"fast " s:tactic : tactic => withMainContext do
  let r ← mkSimpContext s false
  discard <| simpLocation (← Simp.mkContext r.ctx.config r.ctx.simpTheorems) r.simprocs none (expandOptLocation s.raw[5])

/-- Proves that two sums of products are equal up to the order of summation, after unfolding the arguments. -/
macro "einsum" "[" ts:Lean.Parser.Tactic.simpLemma,* "]" : tactic => `(tactic|
  ((fast simp -failIfUnchanged only [↓Finset.mul_sum, ↓Finset.sum_mul, Finset.mul_sum, Finset.sum_mul,
    ↓Fintype.sum_prod_type, ↓sum_word, Matrix.mul_apply,
    dotProduct, Matrix.mulVec, Matrix.vecMul, Matrix.trace, Matrix.diag_apply, Matrix.transpose_apply,
    Matrix.of_apply, Matrix.vecMulVec_apply, Fin.cons_zero, Fin.cons_succ, Fin.tail_cons, $ts,*])
    <;> (einsum_core; ring1)))

end Ein

section

variable {M M' : Type} [Monoid M] [Monoid M'] {m n : ℕ}

def chain (W : Fin n → M) : M := (List.ofFn W).prod

@[simp] theorem chain_zero (W : Fin 0 → M) : chain W = 1 := by simp [chain]

theorem chain_succ (W : Fin (n + 1) → M) : chain W = W 0 * chain fun t => W t.succ := by
  rw [chain, List.ofFn_succ]; /-> ⊢ (W 0 :: List.ofFn fun i => W i.succ).prod = W 0 * chain fun t => W t.succ -/ rfl

theorem chain_last (W : Fin (n + 1) → M) : chain W = (chain fun t => W t.castSucc) * W (.last n) := by
  rw [chain, List.ofFn_succ', List.prod_concat]; /-> ⊢ (List.ofFn fun i => W i.castSucc).prod * W (Fin.last n) = (chain fun t => W t.castSucc) * W (Fin.last n) -/ rfl

theorem chain_add (W : Fin (m + n) → M) :
    chain W = (chain fun t => W (.castAdd n t)) * chain fun t => W (.natAdd m t) := by
  rw [chain, List.ofFn_add, List.prod_append]; /-> ⊢ (List.ofFn fun i => W (Fin.castLE ⋯ i)).prod * (List.ofFn fun i => W (Fin.natAdd m i)).prod = … -/ rfl

theorem chain_const (A : M) : (chain fun _ : Fin n => A) = A ^ n := by simp [chain]

theorem chain_map (f : M →* M') (W : Fin n → M) : f (chain W) = chain fun t => f (W t) := by
  rw [chain, map_list_prod, List.map_ofFn]; /-> ⊢ (List.ofFn (⇑f ∘ W)).prod = chain fun t => f (W t) -/ rfl

theorem chain_sum {M ι : Type} [Semiring M] [Fintype ι] (W : Fin n → ι → M) :
    (chain fun t => ∑ c, W t c) = ∑ u : Fin n → ι, chain fun t => W t (u t) := by
  induction n with
  --> W : Fin 0 → ι → M
  | zero => simp
  --> ih : ∀ (W : Fin n → ι → M), (chain fun t => ∑ c, W t c) = ∑ u, chain fun t => W t (u t)
  --> W : Fin (n + 1) → ι → M
  | succ n ih => simp only [chain_succ, ih, sum_word, Fin.cons_zero, Fin.cons_succ, sum_mul_sum]

theorem chain_smul {K M : Type} [CommRing K] [Semiring M] [Algebra K M] (c : Fin n → K) (W : Fin n → M) :
    (chain fun t => c t • W t) = (∏ t, c t) • chain W := by
  induction n with
  --> c : Fin 0 → K;  W : Fin 0 → M
  | zero => simp
  --> ih : ∀ (c : Fin n → K) (W : Fin n → M), (chain fun t => c t • W t) = (∏ t, c t) • chain W
  --> c : Fin (n + 1) → K;  W : Fin (n + 1) → M
  | succ n ih => rw [chain_succ, chain_succ, ih, Fin.prod_univ_succ, smul_mul_smul_comm]

end

variable {K ι : Type} [CommRing K] [Fintype ι] [DecidableEq ι] {n : ℕ}

theorem chain_apply (W : Fin (n + 1) → Matrix ι ι K) (a b : ι) : chain W a b =
    ∑ i : Fin n → ι, ∏ t, W t ((Fin.cons a i : _ → ι) t) ((Fin.snoc i b : _ → ι) t) := by
  induction n generalizing a with
  --> W : Fin (0 + 1) → Matrix ι ι K
  | zero => simp [chain_succ, Fin.snoc]
  | succ n ih =>
    --> ih : ∀ (W : Fin (n + 1) → Matrix ι ι K) (a : ι), chain W a b = ∑ i, ∏ t, W t (Fin.cons a i t) (Fin.snoc i b t)
    --> W : Fin (n + 1 + 1) → Matrix ι ι K
    rw [chain_succ, sum_word]
    --> ⊢ (W 0 * chain fun t => W t.succ) a b = ∑ c, ∑ u, ∏ t, W t (Fin.cons a (Fin.cons c u) t) (Fin.snoc (Fin.cons c u) b t)
    simp only [Matrix.mul_apply, ih, Finset.mul_sum, Fin.prod_univ_succ (n := n + 1),
      ← Fin.cons_snoc_eq_snoc_cons, Fin.cons_zero, Fin.cons_succ]

theorem trace_chain (W : Fin (n + 1) → Matrix ι ι K) :
    ∑ a, chain W a a = ∑ i : Fin (n + 1) → ι, ∏ t, W t (i (t - 1)) (i t) := by
  rw [← (Fin.snocEquiv fun _ => ι).sum_comp, Fintype.sum_prod_type]
  --> ⊢ ∑ a, chain W a a = ∑ x, ∑ y, ∏ t, W t ((Fin.snocEquiv fun x => ι) (x, y) (t - 1)) ((Fin.snocEquiv fun x => ι) (x, y) t)
  have (a : ι) (i : Fin n → ι) : (Fin.snocEquiv fun _ => ι) (a, i) = Fin.snoc i a := rfl
  --> this : ∀ (a : ι) (i : Fin n → ι), (Fin.snocEquiv fun x => ι) (a, i) = Fin.snoc i a
  simp [chain_apply, this, Fin.snoc_eq_cons_rotate, -Fin.snocEquiv_apply]

def mom (T : Matrix ι ι K) (b : ι → K) (n : ℕ) : K := b ᵥ* T ^ n ⬝ᵥ b

variable {T : Matrix ι ι K}

theorem symm_mulVec (h : T.IsSymm) (b : ι → K) : T *ᵥ b = b ᵥ* T := by rw [← vecMul_transpose, h.eq]

theorem symm_dot (h : T.IsSymm) (a b : ι → K) : a ⬝ᵥ b ᵥ* T = a ᵥ* T ⬝ᵥ b := by
  rw [← symm_mulVec h, dotProduct_mulVec]

theorem mom_add (h : T.IsSymm) (b : ι → K) (m n : ℕ) : mom T b (m + n) = b ᵥ* T ^ m ⬝ᵥ b ᵥ* T ^ n := by
  rw [symm_dot (h.pow n), vecMul_vecMul, ← pow_add, mom]

theorem mom_zero (T : Matrix ι ι K) (b : ι → K) : mom T b 0 = b ⬝ᵥ b := by simp [mom]

theorem mom_one (T : Matrix ι ι K) (b : ι → K) : mom T b 1 = b ᵥ* T ⬝ᵥ b := by simp [mom]

theorem mom_two (h : T.IsSymm) (b : ι → K) : mom T b 2 = b ᵥ* T ⬝ᵥ b ᵥ* T := by rw [mom_add h b 1 1, pow_one]

end CT
end

section -- CT.Lin
/-! Norm bounds for real vectors and matrices. -/
set_option maxHeartbeats 60000

namespace CT

open Finset Matrix

class Gauge {E : Type} [AddCommGroup E] [Module ℝ E] (N : E → ℝ → Prop) : Prop where
  zero : N 0 0
  add {x y s t} : N x s → N y t → N (x + y) (s + t)
  smul {x t} (c : ℝ) : N x t → N (c • x) (|c| * t)
  mono {x s t} : N x s → s ≤ t → N x t
  nonneg {x t} : N x t → 0 ≤ t

namespace Gauge

variable {E E' : Type} [AddCommGroup E] [Module ℝ E] [AddCommGroup E'] [Module ℝ E'] {N : E → ℝ → Prop} [Gauge N]
  {x y : E} {s t c : ℝ}

theorem smul' (hc : 0 ≤ c) (h : N x t) : N (c • x) (c * t) := by simpa only [abs_of_nonneg hc] using smul c h

theorem neg (h : N x t) : N (-x) t := by simpa using smul (-1) h

theorem sub (h : N x s) (g : N y t) : N (x - y) (s + t) := sub_eq_add_neg x y ▸ add h (neg g)

theorem sum {P : Type} {S : Finset P} {x : P → E} {t : P → ℝ} (h : ∀ p ∈ S, N (x p) (t p)) :
    N (∑ p ∈ S, x p) (∑ p ∈ S, t p) := by
  rw [← sum_attach S x, ← sum_attach S t]
  --> ⊢ N (∑ x_1 ∈ S.attach, x ↑x_1) (∑ x ∈ S.attach, t ↑x)
  exact sum_hom_rel zero fun p _ _ => add (h _ p.2)

theorem comap (N : E → ℝ → Prop) [Gauge N] {N' : E' → ℝ → Prop} (f : E' → E) (h : ∀ x t, N' x t ↔ N (f x) t)
    (ha : ∀ x y, f (x + y) = f x + f y) (hs : ∀ (c : ℝ) x, f (c • x) = c • f x) : Gauge N' := by
  have h0 : f 0 = 0 := by simpa using hs 0 0
  constructor <;> simp only [h, h0, ha, hs]
  --> ⊢ N 0 0
  exacts [zero, add, smul, mono, nonneg]

end Gauge

variable {ι κ μ ν : Type} [Fintype ι] [Fintype κ] [Fintype μ] [Fintype ν] {s t : ℝ} {x y : ι → ℝ} {c : κ → ℝ}
  {A : Matrix ι κ ℝ} {B : Matrix κ μ ℝ}

def Len (x : ι → ℝ) (t : ℝ) : Prop := ‖WithLp.toLp 2 x‖ ≤ t

theorem len_iff : Len x t ↔ 0 ≤ t ∧ x ⬝ᵥ x ≤ t ^ 2 := by
  simp [Len, EuclideanSpace.norm_eq, Real.sqrt_le_iff, dotProduct, sq]

instance Len.gauge : Gauge (@Len ι _) where
  zero := by simp [Len]
  add h g := norm_add_le_of_le h g
  smul c h := (norm_smul_le c (WithLp.toLp 2 _)).trans (mul_le_mul_of_nonneg_left h (abs_nonneg c))
  mono := le_trans
  nonneg := (norm_nonneg _).trans

theorem dot_self_nonneg (x : ι → ℝ) : 0 ≤ x ⬝ᵥ x := sum_nonneg fun _ _ => mul_self_nonneg _

theorem exists_len (x : ι → ℝ) : ∃ t, 0 ≤ t ∧ x ⬝ᵥ x = t ^ 2 ∧ Len x t :=
  have h := (Real.sq_sqrt (dot_self_nonneg x)).symm
  ⟨_, Real.sqrt_nonneg _, h, len_iff.2 ⟨Real.sqrt_nonneg _, h.le⟩⟩

theorem Len.dot (h : Len x s) (g : Len y t) : |x ⬝ᵥ y| ≤ s * t := by
  rw [dotProduct_comm]
  --> ⊢ |y ⬝ᵥ x| ≤ s * t
  exact (abs_real_inner_le_norm (WithLp.toLp 2 x) (WithLp.toLp 2 y)).trans
    (mul_le_mul h g (norm_nonneg _) (Gauge.nonneg h))

def Opn (A : Matrix ι κ ℝ) (t : ℝ) : Prop := 0 ≤ t ∧ ∀ ⦃c s⦄, Len c s → Len (A *ᵥ c) (t * s)

theorem opn_iff : Opn A t ↔ 0 ≤ t ∧ ∀ c, A *ᵥ c ⬝ᵥ A *ᵥ c ≤ t ^ 2 * (c ⬝ᵥ c) := by
  refine and_congr_right fun ht => ⟨fun h c => ?_, fun h c s hc => ?_⟩
  --> ht : 0 ≤ t;  h : ∀ ⦃c : κ → ℝ⦄ ⦃s : ℝ⦄, Len c s → Len (A *ᵥ c) (t * s);  c : κ → ℝ
  · obtain ⟨s, -, e, hc⟩ := exists_len c
    --> s : ℝ;  e : c ⬝ᵥ c = s ^ 2;  hc : Len c s
    rw [e, ← mul_pow]
    --> ⊢ A *ᵥ c ⬝ᵥ A *ᵥ c ≤ (t * s) ^ 2
    exact (len_iff.1 (h hc)).2
  --> ht : 0 ≤ t;  h : ∀ (c : κ → ℝ), A *ᵥ c ⬝ᵥ A *ᵥ c ≤ t ^ 2 * c ⬝ᵥ c;  c : κ → ℝ;  s : ℝ;  hc : Len c s
  --> ⊢ Len (A *ᵥ c) (t * s)
  · rw [len_iff] at *
    --> hc : 0 ≤ s ∧ c ⬝ᵥ c ≤ s ^ 2  ⊢ 0 ≤ t * s ∧ A *ᵥ c ⬝ᵥ A *ᵥ c ≤ (t * s) ^ 2
    exact ⟨mul_nonneg ht hc.1, by grw [h, hc.2, mul_pow]⟩

theorem op_iff : Op (fun i j => A i j) t ↔ Opn A t := by
  simp only [opn_iff, Op, dotProduct, mulVec, sq]

instance Opn.gauge : Gauge (@Opn ι κ _ _) where
  zero := by simp [opn_iff]
  add h g := ⟨add_nonneg h.1 g.1, fun c s hc => by rw [add_mulVec, add_mul]; /-> ⊢ Len (x✝ *ᵥ c + y✝ *ᵥ c) (s✝ * s + t✝ * s) -/ exact Gauge.add (h.2 hc) (g.2 hc)⟩
  smul a h := ⟨mul_nonneg (abs_nonneg a) h.1, fun c s hc => by
    --> ⊢ Len ((a • x✝) *ᵥ c) (|a| * t✝ * s)
    rw [smul_mulVec, mul_assoc]; /-> ⊢ Len (a • x✝ *ᵥ c) (|a| * (t✝ * s)) -/ exact Gauge.smul a (h.2 hc)⟩
  mono h g := ⟨h.1.trans g, fun c s hc => Gauge.mono (h.2 hc) (mul_le_mul_of_nonneg_right g (Gauge.nonneg hc))⟩
  nonneg h := h.1

theorem Len.vecMul (hx : Len x s) (h : Opn A t) : Len (x ᵥ* A) (s * t) := by
  obtain ⟨r, -, e, hr⟩ := exists_len (x ᵥ* A)
  --> r : ℝ;  e : x ᵥ* A ⬝ᵥ x ᵥ* A = r ^ 2;  hr : Len (x ᵥ* A) r
  have h1 := le_of_abs_le (hx.dot (h.2 hr))
  --> h1 : x ⬝ᵥ A *ᵥ x ᵥ* A ≤ s * (t * r)
  have h2 := mul_nonneg (Gauge.nonneg hx) h.1
  --> h2 : 0 ≤ s * t
  rw [dotProduct_mulVec, e] at h1
  --> h1 : r ^ 2 ≤ s * (t * r)
  exact Gauge.mono hr (by nlinarith)

theorem Opn.transpose (h : Opn A t) : Opn Aᵀ t :=
  ⟨h.1, fun c s hc => by rw [mulVec_transpose, mul_comm]; /-> ⊢ Len (c ᵥ* A) (s * t) -/ exact hc.vecMul h⟩

theorem Opn.mul (h : Opn A s) (g : Opn B t) : Opn (A * B) (s * t) :=
  ⟨mul_nonneg h.1 g.1, fun c s hc => by rw [← mulVec_mulVec, mul_assoc]; /-> ⊢ Len (A *ᵥ B *ᵥ c) (s✝ * (t * s)) -/ exact h.2 (g.2 hc)⟩

theorem Opn.one [DecidableEq ι] : Opn (1 : Matrix ι ι ℝ) 1 := by simp [opn_iff]

theorem Opn.chain [DecidableEq ι] {n : ℕ} {W : Fin n → Matrix ι ι ℝ} {t : Fin n → ℝ} (h : ∀ i, Opn (W i) (t i)) :
    Opn (chain W) (∏ i, t i) := by
  induction n with
  --> W : Fin 0 → Matrix ι ι ℝ;  t : Fin 0 → ℝ;  h : ∀ (i : Fin 0), Opn (W i) (t i)
  | zero => simpa using Opn.one
  --> ih : ∀ {W : Fin n → Matrix ι ι ℝ} {t : Fin n → ℝ}, (∀ (i : Fin n), Opn (W i) (t i)) → Opn (CT.chain W) (∏ i, t i)
  --> W : Fin (n + 1) → Matrix ι ι ℝ;  t : Fin (n + 1) → ℝ;  h : ∀ (i : Fin (n + 1)), Opn (W i) (t i)
  | succ n ih => rw [chain_succ, Fin.prod_univ_succ]; /-> ⊢ Opn (W 0 * CT.chain fun t => W t.succ) (t 0 * ∏ i, t i.succ) -/ exact (h 0).mul (ih fun _ => h _)

def Fr (A : Matrix ι κ ℝ) (t : ℝ) : Prop := 0 ≤ t ∧ ∑ i, ∑ j, A i j ^ 2 ≤ t ^ 2

theorem fr_iff : Fr A t ↔ Len (fun p : ι × κ => A p.1 p.2) t := by
  simp only [Fr, len_iff, dotProduct, Fintype.sum_prod_type, sq]

instance Fr.gauge : Gauge (@Fr ι κ _ _) := .comap Len _ (fun _ _ => fr_iff) (fun _ _ => rfl) fun _ _ => rfl

theorem Fr.transpose (h : Fr A t) : Fr Aᵀ t := ⟨h.1, sum_comm.trans_le h.2⟩

theorem Fr.opn (h : Fr A t) : Opn A t := by
  refine op_iff.1 ⟨h.1, fun c => ?_⟩
  --> c : κ → ℝ  ⊢ ∑ i, (∑ j, (fun i j => A i j) i j * c j) ^ 2 ≤ t ^ 2 * ∑ j, c j ^ 2
  grw [← h.2, Finset.sum_mul]
  --> ⊢ ∑ i, (∑ j, (fun i j => A i j) i j * c j) ^ 2 ≤ ∑ i, (∑ j, A i j ^ 2) * ∑ j, c j ^ 2
  exact sum_le_sum fun i _ => sum_mul_sq_le_sq_mul_sq ..

theorem Opn.mul_fr (h : Opn A s) (g : Fr B t) : Fr (A * B) (s * t) := by
  refine ⟨mul_nonneg h.1 g.1, ?_⟩
  --> ⊢ ∑ i, ∑ j, (A * B) i j ^ 2 ≤ (s * t) ^ 2
  grw [mul_pow, ← g.transpose.2, Finset.mul_sum, sum_comm]
  --> ⊢ ∑ y, ∑ x, (A * B) x y ^ 2 ≤ ∑ i, s ^ 2 * ∑ j, Bᵀ i j ^ 2
  exact sum_le_sum fun j _ => (op_iff.2 h).2 _

theorem Fr.mul_opn (h : Fr A s) (g : Opn B t) : Fr (A * B) (s * t) := by
  simpa [mul_comm] using (g.transpose.mul_fr h.transpose).transpose

theorem Len.outer (h : Len x s) (g : Len c t) : Fr (vecMulVec x c) (s * t) := by
  rw [len_iff] at *
  --> h : 0 ≤ s ∧ x ⬝ᵥ x ≤ s ^ 2;  g : 0 ≤ t ∧ c ⬝ᵥ c ≤ t ^ 2
  refine ⟨mul_nonneg h.1 g.1, le_of_eq_of_le ?_ (mul_pow s t 2 ▸ mul_le_mul h.2 g.2 (dot_self_nonneg c) (sq_nonneg s))⟩
  --> ⊢ ∑ i, ∑ j, vecMulVec x c i j ^ 2 = x ⬝ᵥ x * c ⬝ᵥ c
  einsum [sq]

theorem Fr.trace {B : Matrix κ ι ℝ} (h : Fr A s) (g : Fr B t) : |(A * B).trace| ≤ s * t := by
  convert (fr_iff.1 h).dot (fr_iff.1 g.transpose) using 2
  --> ⊢ (A * B).trace = (fun p => A p.1 p.2) ⬝ᵥ fun p => Bᵀ p.1 p.2
  einsum []

theorem s4_iff : S4 (fun i j => A i j) t ↔ 0 ≤ t ∧ Fr (Aᵀ * A) (t ^ 2) := by
  simp [S4, Fr, Matrix.mul_apply, sq_nonneg, ← pow_mul]

theorem Frob.s4 {z : ι → κ → ℝ} (H : Frob z t) : S4 z t :=
  (s4_iff (A := .of z)).2 ⟨H.1, sq t ▸ (Fr.opn (A := .of z) H).transpose.mul_fr H⟩

theorem S4.op {z : ι → κ → ℝ} (H : S4 z t) : Op z t := by
  refine (op_iff (A := .of z)).2 (opn_iff.2 ⟨H.1, fun c => ?_⟩)
  --> c : κ → ℝ  ⊢ of z *ᵥ c ⬝ᵥ of z *ᵥ c ≤ t ^ 2 * c ⬝ᵥ c
  obtain ⟨s, -, e, hc⟩ := exists_len c
  --> s : ℝ;  e : c ⬝ᵥ c = s ^ 2;  hc : Len c s
  have := le_of_abs_le (hc.dot (((s4_iff (A := .of z)).1 H).2.opn.2 hc))
  --> this : c ⬝ᵥ ((of z)ᵀ * of z) *ᵥ c ≤ s * (t ^ 2 * s)
  rw [← mulVec_mulVec, dotProduct_mulVec, vecMul_transpose] at this
  --> this : of z *ᵥ c ⬝ᵥ of z *ᵥ c ≤ s * (t ^ 2 * s)
  rw [e]; /-> ⊢ of z *ᵥ c ⬝ᵥ of z *ᵥ c ≤ t ^ 2 * s ^ 2 -/ linarith

/-- At most `k` singular values exceed `t`. -/
def Few (T : Matrix ι ι ℝ) (k : ℕ) (t : ℝ) := 0 ≤ t ∧ ∃ (α : Type) (S : Finset α) (o : α → ι → ℝ), #S ≤ k ∧
  ∀ c, (∀ a ∈ S, o a ⬝ᵥ c = 0) → ∑ i, (∑ j, T i j * c j) ^ 2 ≤ t ^ 2 * ∑ j, c j ^ 2

variable [DecidableEq ι] {T T' P : Matrix ι ι ℝ} {l : ι → ℝ} {h h' n : ℕ}

/-- `l` lists the eigenvalues of `T`. -/
structure Eig (T : Matrix ι ι ℝ) (l : ι → ℝ) : Prop where
  trace (n : ℕ) : (T ^ n).trace = ∑ i, l i ^ n
  mom (b : ι → ℝ) : ∃ w : ι → ℝ, ∀ n, mom T b n = ∑ i, w i ^ 2 * l i ^ n
  dot (a b : ι → ℝ) : ∃ u w : ι → ℝ, (∀ n, CT.mom T a n = ∑ i, u i ^ 2 * l i ^ n) ∧
    (∀ n, CT.mom T b n = ∑ i, w i ^ 2 * l i ^ n) ∧ a ⬝ᵥ b = u ⬝ᵥ w
  few {k t} : Few T k t → #{i | t < |l i|} ≤ k
  opn {t : ℝ} : Opn T t → ∀ i, |l i| ≤ t

theorem exists_eig (hT : T.IsSymm) : ∃ l, Eig T l := by
  obtain ⟨U, l, h1, h2⟩ : ∃ (U : Matrix ι ι ℝ) (l : ι → ℝ), Uᵀ * U = 1 ∧ T = U * diagonal l * Uᵀ :=
    have h := isHermitian_iff_isSymm.2 hT
    ⟨h.eigenvectorUnitary, h.eigenvalues, h.eigenvectorUnitary.2.1, h.spectral_theorem⟩
  have h3 (n : ℕ) : T ^ n = U * diagonal (l ^ n) * Uᵀ := by
    rw [← diagonal_pow, h2]
    --> ⊢ (U * diagonal l * Uᵀ) ^ n = U * diagonal l ^ n * Uᵀ
    exact Units.conj_pow ⟨U, Uᵀ, mul_eq_one_comm.1 h1, h1⟩ _ n
  have h4 (b n) : mom T b n = ∑ i, (b ᵥ* U) i ^ 2 * l i ^ n := by
    rw [mom, h3, ← vecMul_vecMul, ← dotProduct_mulVec, mulVec_transpose, ← vecMul_vecMul]
    --> ⊢ b ᵥ* U ᵥ* diagonal (l ^ n) ⬝ᵥ b ᵥ* U = ∑ i, (b ᵥ* U) i ^ 2 * l i ^ n
    exact sum_congr rfl fun i _ => by rw [vecMul_diagonal, Pi.pow_apply]; /-> i : ι;  x✝ : i ∈ univ  ⊢ (b ᵥ* U) i * l i ^ n * (b ᵥ* U) i = (b ᵥ* U) i ^ 2 * l i ^ n -/ ring
  refine ⟨l, fun n => by simp [h3, trace_mul_cycle U, h1], fun b => ⟨_, h4 b⟩, fun a b => ⟨_, _, h4 a, h4 b, by
    --> a b : ι → ℝ  ⊢ a ⬝ᵥ b = a ᵥ* U ⬝ᵥ b ᵥ* U
    rw [← dotProduct_mulVec, ← mulVec_transpose, mulVec_mulVec, mul_eq_one_comm.1 h1, one_mulVec]⟩, ?_, fun h i => ?_⟩
  swap
  --> t✝ : ℝ;  h : Opn T t✝;  i : ι  ⊢ |l i| ≤ t✝
  · have := (opn_iff.1 h).2 (U *ᵥ Pi.single i 1)
    --> this : T *ᵥ U *ᵥ Pi.single i 1 ⬝ᵥ T *ᵥ U *ᵥ Pi.single i 1 ≤ t✝ ^ 2 * U *ᵥ Pi.single i 1 ⬝ᵥ U *ᵥ Pi.single i 1
    rw [symm_mulVec hT, ← mom_two hT, ← mom_zero T, h4, h4, ← mulVec_transpose, mulVec_mulVec, h1] at this
    --> this : ∑ i_1, (1 *ᵥ Pi.single i 1) i_1 ^ 2 * l i_1 ^ 2 ≤ t✝ ^ 2 * ∑ i_1, (1 *ᵥ Pi.single i 1) i_1 ^ 2 * l i_1 ^ 0
    exact abs_le_of_sq_le_sq (by simpa [one_apply] using this) h.1
  --> ⊢ ∀ {k : ℕ} {t : ℝ}, Few T k t → #{i | t < |l i|} ≤ k
  rintro k t ⟨ht, _, S, o, hk, ho⟩
  --> k : ℕ;  t : ℝ;  ht : 0 ≤ t;  S : Finset w✝;  o : w✝ → ι → ℝ;  hk : #S ≤ k
  --> ho : ∀ (c : ι → ℝ), (∀ a ∈ S, o a ⬝ᵥ c = 0) → ∑ i, (∑ j, T i j * c j) ^ 2 ≤ t ^ 2 * ∑ j, c j ^ 2
  by_contra! g
  --> g : k < #{i | t < |l i|}  ⊢ False
  obtain ⟨x, a, b⟩ := (Submodule.ne_bot_iff _).1 <| (mulVecLin (.of (Sum.elim (fun a : S => o a ᵥ* U)
    fun i : {i // ¬ t < |l i|} => Pi.single i.1 1))).ker_ne_bot_of_finrank_lt (by
      --> ⊢ Module.finrank ℝ (↥S ⊕ { i // ¬t < |l i| } → ℝ) < Module.finrank ℝ (ι → ℝ)
      have := card_le_univ {i | t < |l i|}
      --> this : #{i | t < |l i|} ≤ Fintype.card ι
      rw [Module.finrank_pi, Module.finrank_pi, Fintype.card_sum, Fintype.card_coe, Fintype.card_subtype_compl, Fintype.card_subtype]; /-> ⊢ #S + (Fintype.card ι - #{x | t < |l x|}) < Fintype.card ι -/ omega)
  --> x : ι → ℝ;  a : x ∈ (of ((fun a => o ↑a ᵥ* U) ⊕ᵥ fun i => Pi.single (↑i) 1)).mulVecLin.ker;  b : x ≠ 0
  have h5 : mom T (U *ᵥ x) 2 ≤ t ^ 2 * mom T (U *ᵥ x) 0 := by
    rw [mom_two hT, ← symm_mulVec hT, mom_zero]
    --> ⊢ T *ᵥ U *ᵥ x ⬝ᵥ T *ᵥ U *ᵥ x ≤ t ^ 2 * U *ᵥ x ⬝ᵥ U *ᵥ x
    simpa only [sq] using! ho (U *ᵥ x) fun i h => (dotProduct_mulVec ..).trans (congrFun a (.inl ⟨i, h⟩))
  rw [h4, h4, ← mulVec_transpose, mulVec_mulVec, h1, one_mulVec, Finset.mul_sum] at h5
  --> h5 : ∑ i, x i ^ 2 * l i ^ 2 ≤ ∑ i, t ^ 2 * (x i ^ 2 * l i ^ 0)
  have this (i) (h : x i ≠ 0) : t ^ 2 * (x i ^ 2 * l i ^ 0) < x i ^ 2 * l i ^ 2 := by
    rw [pow_zero, mul_one, mul_comm, ← sq_abs (l i)]; gcongr _ * ?_ ^ 2
    --> ⊢ t < |l i|
    exact not_not.1 fun g => h ((single_one_dotProduct i x).symm.trans (congrFun a (.inr ⟨i, g⟩)))
  exact h5.not_gt (sum_lt_sum (fun i _ => if h : x i = 0 then by simp [h] else (this i h).le) ((Function.ne_iff.1 b).imp fun i h => ⟨mem_univ i, this i h⟩))

theorem Eig.second (H : Eig T l) (G : Second (fun _ => True) T t) (i j) (h : j ≠ i) (g : t < |l i|) : |l j| ≤ t := not_lt.1 fun e =>
  have ⟨o, ho⟩ := G.2
  h (card_le_one.1 (H.few ⟨G.1, _, {o}, id, le_rfl, fun c h => ho c (by simp) (h o (mem_singleton_self o))⟩) j (by simpa) i (by simpa))

theorem even_pow_nonneg (x : ℝ) (h : ℕ) : 0 ≤ x ^ (2 * h) := (even_two_mul h).pow_nonneg x

theorem abs_le_of_sum_pow {S : Finset ι} {i : ι} (hh : 0 < h) (ht : 0 ≤ t) (H : ∑ i ∈ S, l i ^ (2 * h) ≤ t ^ (2 * h))
    (hi : i ∈ S) : |l i| ≤ t := by
  refine le_of_pow_le_pow_left₀ (n := 2 * h) (by omega) ht (le_trans ?_ H)
  --> ⊢ |l i| ^ (2 * h) ≤ ∑ i ∈ S, l i ^ (2 * h)
  rw [(even_two_mul h).pow_abs]
  --> ⊢ l i ^ (2 * h) ≤ ∑ i ∈ S, l i ^ (2 * h)
  exact single_le_sum (fun i _ => even_pow_nonneg (l i) h) hi

/-- The Schatten norm of index `2 h`. -/
structure Sch (h : ℕ) (T : Matrix ι ι ℝ) (t : ℝ) : Prop where
  symm : T.IsSymm
  nonneg : 0 ≤ t
  le : (T ^ (2 * h)).trace ≤ t ^ (2 * h)

theorem trace_even (hT : T.IsSymm) (h : ℕ) : (T ^ (2 * h)).trace = ∑ i, ∑ j, (T ^ h) i j ^ 2 := by
  rw [two_mul, pow_add]
  --> ⊢ (T ^ h * T ^ h).trace = ∑ i, ∑ j, (T ^ h) i j ^ 2
  nth_rw 2 [← (hT.pow h).eq]
  --> ⊢ (T ^ h * (T ^ h)ᵀ).trace = ∑ i, ∑ j, (T ^ h) i j ^ 2
  einsum [sq]

variable [NeZero h]

theorem Sch.opn (H : Sch h T t) : Opn T t := by
  obtain ⟨l, hl⟩ := exists_eig H.symm
  --> l : ι → ℝ;  hl : Eig T l
  refine opn_iff.2 ⟨H.nonneg, fun c => ?_⟩
  --> c : ι → ℝ  ⊢ T *ᵥ c ⬝ᵥ T *ᵥ c ≤ t ^ 2 * c ⬝ᵥ c
  obtain ⟨w, hw⟩ := hl.mom c
  --> w : ι → ℝ;  hw : ∀ (n : ℕ), mom T c n = ∑ i, w i ^ 2 * l i ^ n
  rw [symm_mulVec H.symm, ← mom_two H.symm, ← mom_zero T, hw, hw, Finset.mul_sum]
  --> ⊢ ∑ i, w i ^ 2 * l i ^ 2 ≤ ∑ i, t ^ 2 * (w i ^ 2 * l i ^ 0)
  refine sum_le_sum fun i _ => ?_
  --> i : ι;  x✝ : i ∈ univ  ⊢ w i ^ 2 * l i ^ 2 ≤ t ^ 2 * (w i ^ 2 * l i ^ 0)
  grw [← sq_abs (l i), abs_le_of_sum_pow (NeZero.pos h) H.nonneg (hl.trace _ ▸ H.le) (mem_univ i)]
  --> ⊢ w i ^ 2 * t ^ 2 ≤ t ^ 2 * (w i ^ 2 * l i ^ 0)
  linarith

theorem Sch.of_fr (hT : T.IsSymm) (H : Fr T t) : Sch 1 T t := ⟨hT, H.1, by simpa [trace_even hT 1] using H.2⟩

theorem chessboard {W : κ → Matrix ι ι ℝ} (H : ∀ i, Sch h (W i) 1) (u : List κ) (hu : u.length = h) :
    Fr (u.map W).prod 1 := by
  let f (u : List κ) := ∑ i, ∑ j, (u.map W).prod i j ^ 2
  obtain ⟨v, hv : _ = h, hM⟩ := Set.exists_max_image _ f (List.finite_length_eq κ h) ⟨u, hu⟩
  --> v : List κ;  hv : v.length = h;  hM : ∀ b ∈ {l | l.length = h}, f b ≤ f v
  refine ⟨zero_le_one, (hM u hu).trans ?_⟩
  --> ⊢ f v ≤ 1 ^ 2
  have key (a b w) : 2 * f (a :: (w ++ [b])) ≤ f (a :: a :: w) + f (w ++ [b, b]) := by
    have : f (a :: (w ++ [b])) = ∑ i, ∑ j, ((W a)ᵀ * (W a * (w.map W).prod)) i j *
        ((w.map W).prod * (W b * (W b)ᵀ)) i j := by
      einsum [f, List.map_cons, List.map_append, List.map_nil, List.prod_cons, List.prod_append, List.prod_nil,
        mul_one, sq]
    rw [this, (H a).symm.eq, (H b).symm.eq]
    --> ⊢ 2 * ∑ i, ∑ j, (W a * (W a * (List.map W w).prod)) i j * ((List.map W w).prod * (W b * W b)) i j ≤ f (a :: a :: w) + f (w ++ [b, b])
    simp only [f, Finset.mul_sum, ← sum_add_distrib]
    --> ⊢ ∑ x, ∑ i, 2 * ((W a * (W a * (List.map W w).prod)) x i * ((List.map W w).prod * (W b * W b)) x i) ≤ ∑ x, ∑ x_1, ((List.map W (a :: a :: w)).prod x x_1 ^ 2 + (List.map W (w ++ [b, b])).prod x x_1 ^ 2)
    exact sum_le_sum fun i _ => sum_le_sum fun j _ => by simp [← mul_assoc (2 : ℝ), two_mul_le_add_sq]
  have main (a w j) (hl : j + 1 + List.length w = h) (hw : f v ≤ f (List.replicate (j + 1) a ++ w)) : f v ≤ 1 ^ 2 := by
    induction w using List.reverseRecOn generalizing j with
    | nil =>
      --> hl : j + 1 + [].length = h;  hw : f v ≤ f (List.replicate (j + 1) a ++ [])
      rw [show j + 1 = h from hl] at hw
      --> hw : f v ≤ f (List.replicate h a ++ [])
      exact hw.trans (by simpa [f, trace_even (H a).symm] using (H a).le)
    | append_singleton w b ih =>
      --> b : κ;  ih : ∀ (j : ℕ), j + 1 + w.length = h → f v ≤ f (List.replicate (j + 1) a ++ w) → f v ≤ 1 ^ 2
      --> hl : j + 1 + (w ++ [b]).length = h;  hw : f v ≤ f (List.replicate (j + 1) a ++ (w ++ [b]))
      simp only [List.length_append, List.length_singleton] at hl
      --> hl : j + 1 + (w.length + 1) = h
      refine ih (j + 1) (by omega) ?_
      --> ⊢ f v ≤ f (List.replicate (j + 1 + 1) a ++ w)
      have h1 := key a b (List.replicate j a ++ w)
      --> h1 : 2 * f (a :: (List.replicate j a ++ w ++ [b])) ≤ f (a :: a :: (List.replicate j a ++ w)) + f (List.replicate j a ++ w ++ [b, b])
      have h2 := hM (List.replicate j a ++ w ++ [b, b]) (by simp; /-> ⊢ j + (w.length + 2) = h -/ omega)
      --> h2 : f (List.replicate j a ++ w ++ [b, b]) ≤ f v
      simp only [List.replicate_succ, List.cons_append, List.append_assoc] at hw h1 h2 ⊢
      --> hw : f v ≤ f (a :: (List.replicate j a ++ (w ++ [b])))
      --> h1 : 2 * f (a :: (List.replicate j a ++ (w ++ [b]))) ≤ … + f (List.replicate j a ++ (w ++ [b, b]))
      --> h2 : f (List.replicate j a ++ (w ++ [b, b])) ≤ f v  ⊢ f v ≤ f (a :: a :: (List.replicate j a ++ w))
      linarith
  cases v with
  --> hv : [].length = h;  hM : ∀ b ∈ {l | l.length = h}, f b ≤ f []
  --> main : ∀ (a : κ) (w : List κ) (j : ℕ), j + 1 + w.length = h → f [] ≤ f (List.replicate (j + 1) a ++ w) → f [] ≤ 1 ^ 2
  --> ⊢ f [] ≤ 1 ^ 2
  | nil => exact (NeZero.ne h hv.symm).elim
  --> a : κ;  w : List κ;  hv : (a :: w).length = h;  hM : ∀ b ∈ {l | l.length = h}, f b ≤ f (a :: w)
  --> main : ∀ (a_1 : κ) (w_1 : List κ) (j : ℕ), j + 1 + w_1.length = h → f (a :: w) ≤ f (List.replicate (j + 1) a_1 ++ w_1) → f (a :: w) ≤ 1 ^ 2
  --> ⊢ f (a :: w) ≤ 1 ^ 2
  | cons a w => exact main a w 0 (by simp [← hv, add_comm]) le_rfl

theorem holder {W : Fin n → Matrix ι ι ℝ} {t : Fin n → ℝ} (hn : h ≤ n) (H : ∀ i, Sch h (W i) (t i)) :
    Fr (chain W) (∏ i, t i) := by
  induction n, hn using Nat.le_induction with
  --> ih : ∀ {W : Fin n → Matrix ι ι ℝ} {t : Fin n → ℝ}, (∀ (i : Fin n), Sch h (W i) (t i)) → Fr (chain W) (∏ i, t i)
  --> W : Fin (n + 1) → Matrix ι ι ℝ;  t : Fin (n + 1) → ℝ;  H : ∀ (i : Fin (n + 1)), Sch h (W i) (t i)
  | succ n _ ih => rw [chain_succ, Fin.prod_univ_succ]; /-> ⊢ Fr (W 0 * chain fun t => W t.succ) (t 0 * ∏ i, t i.succ) -/ exact (H 0).opn.mul_fr (ih fun _ => H _)
  | base =>
    --> W : Fin h → Matrix ι ι ℝ;  t : Fin h → ℝ;  H : ∀ (i : Fin h), Sch h (W i) (t i)
    have h1 (i) : Sch h ((t i)⁻¹ • W i) 1 := ⟨(H i).symm.smul _, zero_le_one, by
      --> i : Fin h  ⊢ (((t i)⁻¹ • W i) ^ (2 * h)).trace ≤ 1 ^ (2 * h)
      rw [smul_pow, trace_smul, inv_pow, one_pow]; /-> ⊢ (t i ^ (2 * h))⁻¹ • (W i ^ (2 * h)).trace ≤ 1 -/ exact inv_mul_le_one_of_le₀ (H i).le (even_pow_nonneg ..)⟩
    have h2 (i) : t i • (t i)⁻¹ • W i = W i := by
      by_cases h0 : t i = 0
      --> h0 : t i = 0
      · rw [h0, zero_smul]
        --> ⊢ 0 = W i
        refine (Matrix.ext_iff_mulVec.2 fun c => ?_).symm
        --> c : ι → ℝ  ⊢ W i *ᵥ c = 0 *ᵥ c
        simpa [h0, Len] using (H i).opn.2 (c := c) le_rfl
      --> h0 : ¬t i = 0
      · exact smul_inv_smul₀ h0 _
    have := Gauge.smul' (prod_nonneg (s := univ) fun i _ => (H i).nonneg) (chessboard h1 _ List.length_finRange)
    --> this : Fr ((∏ i, t i) • (List.map (fun i => (t i)⁻¹ • W i) (List.finRange h)).prod) ((∏ i, t i) * 1)
    rwa [← List.ofFn_eq_map, ← chain, ← chain_smul, funext h2, mul_one] at this

theorem holder_trace {W : Fin n → Matrix ι ι ℝ} {t : Fin n → ℝ} (hn : n = h + h) (H : ∀ i, Sch h (W i) (t i)) :
    (chain W).trace ≤ ∏ i, t i := by
  subst hn
  --> W : Fin (h + h) → Matrix ι ι ℝ;  t : Fin (h + h) → ℝ;  H : ∀ (i : Fin (h + h)), Sch h (W i) (t i)
  rw [chain_add, Fin.prod_univ_add]
  --> ⊢ ((chain fun t => W (Fin.castAdd h t)) * chain fun t => W (Fin.natAdd h t)).trace ≤ (∏ i, t (Fin.castAdd h i)) * ∏ i, t (Fin.natAdd h i)
  exact le_of_abs_le ((holder le_rfl fun _ => H _).trace (holder le_rfl fun _ => H _))

theorem Sch.up (H : Sch h T t) (hh : h ≤ h') : Sch h' T t := ⟨H.symm, H.nonneg, by
  --> ⊢ (T ^ (2 * h')).trace ≤ t ^ (2 * h')
  simpa [trace_even H.symm, chain_const, pow_mul' t] using (holder hh fun _ => H).2⟩

instance Sch.gauge : Gauge (@Sch ι _ _ h) where
  zero := ⟨isSymm_zero, le_rfl, by simp [NeZero.ne h]⟩
  add {x y s t} H G := ⟨H.symm.add G.symm, add_nonneg H.nonneg G.nonneg, by
    --> ⊢ ((x + y) ^ (2 * h)).trace ≤ (s + t) ^ (2 * h)
    have h1 := chain_sum fun (_ : Fin (2 * h)) b => cond b x y
    --> h1 : (chain fun t => ∑ c, bif c then x else y) = ∑ u, chain fun t => bif u t then x else y
    have h2 := Fintype.sum_pow (fun b => cond b s t) (2 * h)
    --> h2 : (∑ a, bif a then s else t) ^ (2 * h) = ∑ p, ∏ i, bif p i then s else t
    simp only [Fintype.sum_bool, cond_true, cond_false, chain_const] at h1 h2
    --> h1 : (x + y) ^ (2 * h) = ∑ u, chain fun t => bif u t then x else y
    --> h2 : (s + t) ^ (2 * h) = ∑ p, ∏ i, bif p i then s else t
    rw [h1, h2, trace_sum]
    --> ⊢ ∑ i, (chain fun t => bif i t then x else y).trace ≤ ∑ p, ∏ i, bif p i then s else t
    exact sum_le_sum fun u _ => holder_trace (two_mul h) fun i => by cases u i <;> assumption⟩
  smul c H := ⟨H.symm.smul c, mul_nonneg (abs_nonneg c) H.nonneg, by
    --> ⊢ ((c • x✝) ^ (2 * h)).trace ≤ (|c| * t✝) ^ (2 * h)
    rw [smul_pow, trace_smul, mul_pow, (even_two_mul h).pow_abs]
    --> ⊢ c ^ (2 * h) • (x✝ ^ (2 * h)).trace ≤ c ^ (2 * h) * t✝ ^ (2 * h)
    exact mul_le_mul_of_nonneg_left H.le (even_pow_nonneg ..)⟩
  mono H g := ⟨H.symm, H.nonneg.trans g, H.le.trans (pow_le_pow_left₀ H.nonneg g _)⟩
  nonneg H := H.nonneg

theorem exists_sch (h : ℕ) [NeZero h] (hT : T.IsSymm) : ∃ t, Sch h T t ∧ t ^ (2 * h) = (T ^ (2 * h)).trace := by
  have h0 : 0 ≤ (T ^ (2 * h)).trace := by rw [trace_even hT]; /-> ⊢ 0 ≤ ∑ i, ∑ j, (T ^ h) i j ^ 2 -/ positivity
  have := Real.rpow_inv_natCast_pow h0 (NeZero.ne (2 * h))
  --> this : ((T ^ (2 * h)).trace ^ (↑(2 * h))⁻¹) ^ (2 * h) = (T ^ (2 * h)).trace
  exact ⟨_, ⟨hT, by positivity, this.ge⟩, this⟩

theorem symm_sandwich (hP : P.IsSymm) (hT : T.IsSymm) : (P * T * P).IsSymm := by
  simp [Matrix.IsSymm, hP.eq, hT.eq, mul_assoc]

theorem pinch (h : ℕ) [NeZero h] (hT : T.IsSymm) (hP : P.IsSymm) (h2 : P * P = P) :
    ((P * T * P) ^ (2 * h)).trace + (((1 - P) * T * (1 - P)) ^ (2 * h)).trace ≤ (T ^ (2 * h)).trace := by
  obtain ⟨t, H, ht⟩ := exists_sch h hT
  --> t : ℝ;  H : Sch h T t;  ht : t ^ (2 * h) = (T ^ (2 * h)).trace
  have h3 (X : Matrix ι ι ℝ) : P * (P * X) = P * X := by rw [← mul_assoc, h2]
  have hU : (1 - P - P) * (1 - P - P) = 1 := by simp [mul_sub, sub_mul, h2]
  have G : Sch h ((1 - P - P) * T * (1 - P - P)) t := by
    refine ⟨symm_sandwich ((isSymm_one.sub hP).sub hP) hT, H.nonneg, ?_⟩
    --> ⊢ (((1 - P - P) * T * (1 - P - P)) ^ (2 * h)).trace ≤ t ^ (2 * h)
    have : ((1 - P - P) * T * (1 - P - P)) ^ _ = (1 - P - P) * _ * (1 - P - P) :=
      Units.conj_pow ⟨_, _, hU, hU⟩ T (2 * h)
    --> this : ((1 - P - P) * T * (1 - P - P)) ^ (2 * h) = (1 - P - P) * T ^ (2 * h) * (1 - P - P)
    rw [this, trace_mul_cycle, hU, one_mul, ht]
  have key {X Y : Matrix ι ι ℝ} (a : X * Y = 0) (b : Y * X = 0) (n : ℕ) : (X + Y) ^ (n + 1) = X ^ (n + 1) + Y ^ (n + 1) := by
    induction n with
    --> ⊢ (X + Y) ^ (0 + 1) = X ^ (0 + 1) + Y ^ (0 + 1)
    | zero => simp
    --> ih : (X + Y) ^ (n + 1) = X ^ (n + 1) + Y ^ (n + 1)
    --> ⊢ (X + Y) ^ (n + 1 + 1) = X ^ (n + 1 + 1) + Y ^ (n + 1 + 1)
    | succ n ih => rw [pow_succ, ih]; /-> ⊢ (X ^ (n + 1) + Y ^ (n + 1)) * (X + Y) = X ^ (n + 1 + 1) + Y ^ (n + 1 + 1) -/ simp [pow_succ, mul_add, add_mul, mul_assoc, a, b]
  obtain ⟨n, hn⟩ := Nat.exists_eq_add_one_of_ne_zero (NeZero.ne (2 * h))
  --> n : ℕ;  hn : 2 * h = n + 1
  have := (Gauge.smul' (c := 2⁻¹) (by norm_num) (Gauge.add H G)).le
  --> this : ((2⁻¹ • (T + (1 - P - P) * T * (1 - P - P))) ^ (2 * h)).trace ≤ (2⁻¹ * (t + t)) ^ (2 * h)
  rw [← ht, ← trace_add, hn, ← key, ← hn]
  --> ⊢ ((P * T * P + (1 - P) * T * (1 - P)) ^ (2 * h)).trace ≤ t ^ (2 * h)
  · convert this using 3
    --> ⊢ P * T * P + (1 - P) * T * (1 - P) = 2⁻¹ • (T + (1 - P - P) * T * (1 - P - P))
    · simp only [mul_sub, sub_mul, one_mul, mul_one]; /-> ⊢ P * T * P + (T - P * T - (T * P - P * T * P)) = 2⁻¹ • (T + (T - P * T - P * T - (T * P - P * T * P - P * T * P) - (T * P - P * T * P - P * T * P))) -/ module
    --> ⊢ t = 2⁻¹ * (t + t)
    · ring
  --> ⊢ P * T * P * ((1 - P) * T * (1 - P)) = 0
  all_goals simp [mul_sub, sub_mul, mul_assoc, h3]

/-- `A` is Hilbert-Schmidt after `i` more factors. -/
def HS (h i : ℕ) (A : Matrix κ ι ℝ) (t : ℝ) : Prop :=
  Opn A t ∧ ∀ n ≥ i, ∀ (W : Fin n → Matrix ι ι ℝ) (s : Fin n → ℝ), (∀ j, Sch h (W j) (s j)) →
    Fr (A * chain W) (t * ∏ j, s j)

instance HS.gauge {i : ℕ} : Gauge (@HS ι κ _ _ _ h i) where
  zero := ⟨Gauge.zero, by simp [Fr]⟩
  add H G := ⟨Gauge.add H.1 G.1, fun n hn W s hW => by
    --> ⊢ Fr ((x✝ + y✝) * chain W) ((s✝ + t✝) * ∏ j, s j)
    rw [Matrix.add_mul, add_mul]; /-> ⊢ Fr (x✝ * chain W + y✝ * chain W) (s✝ * ∏ j, s j + t✝ * ∏ j, s j) -/ exact Gauge.add (H.2 n hn W s hW) (G.2 n hn W s hW)⟩
  smul c H := ⟨Gauge.smul c H.1, fun n hn W s hW => by
    --> ⊢ Fr (c • x✝ * chain W) (|c| * t✝ * ∏ j, s j)
    rw [Matrix.smul_mul, mul_assoc]; /-> ⊢ Fr (c • (x✝ * chain W)) (|c| * (t✝ * ∏ j, s j)) -/ exact Gauge.smul c (H.2 n hn W s hW)⟩
  mono H g := ⟨Gauge.mono H.1 g, fun n hn W s hW =>
    Gauge.mono (H.2 n hn W s hW) (mul_le_mul_of_nonneg_right g (prod_nonneg fun j _ => (hW j).nonneg))⟩
  nonneg H := H.1.1

variable {A : Matrix κ ι ℝ} {i : ℕ}

theorem Fr.hs (H : Fr A t) : HS h i A t := ⟨H.opn, fun _ _ _ _ hW => H.mul_opn (.chain fun j => (hW j).opn)⟩

theorem Opn.hs (H : Opn A t) : HS h h A t := ⟨H, fun _ hn _ _ hW => H.mul_fr (holder hn hW)⟩

theorem HS.fr (H : HS h 0 A t) : Fr A t := by simpa using H.2 0 le_rfl 0 0 (by simp)

theorem HS.step (H : HS h i A t) (G : Sch h T s) : HS h (i - 1) (A * T) (t * s) :=
  ⟨H.1.mul G.opn, fun n hn W r hW => by
    --> ⊢ Fr (A * T * chain W) (t * s * ∏ j, r j)
    simpa [chain_succ, Matrix.mul_assoc, mul_assoc] using
      H.2 (n + 1) (by omega) (Fin.cons T W) (Fin.cons s r) (Fin.cases G hW)⟩

end CT
end

section -- CT.Order
/-! The coefficientwise order on `R`, geometric series, the logarithm, and parity. -/

namespace CT

noncomputable section

open Jet

instance : PartialOrder R where
  le x y := ∀ k, x.co k ≤ y.co k
  le_refl _ _ := le_rfl
  le_trans _ _ _ h g k := (h k).trans (g k)
  le_antisymm _ _ h g := ext_co fun k => le_antisymm (h k) (g k)

theorem Jet.le_def {x y : R} : x ≤ y ↔ ∀ k, x.co k ≤ y.co k := Iff.rfl

instance : Lattice R where
  sup x y := ofFn fun k => max (x.co k) (y.co k)
  inf x y := ofFn fun k => min (x.co k) (y.co k)
  le_sup_left _ _ k := by simp
  le_sup_right _ _ k := by simp
  sup_le _ _ _ h g k := by simp [h k, g k]
  inf_le_left _ _ k := by simp
  inf_le_right _ _ k := by simp
  le_inf _ _ _ h g k := by simp [h k, g k]

theorem Jet.nonneg_iff {x : R} : 0 ≤ x ↔ ∀ k, 0 ≤ x.co k := by simp [le_def]

theorem Jet.co_nonneg {x : R} (h : 0 ≤ x) (k : Fin 12) : 0 ≤ x.co k := nonneg_iff.1 h k

theorem Jet.const_le {a b : ℝ} (h : a ≤ b) : const a ≤ const b := fun k => by
  --> ⊢ (const a).co k ≤ (const b).co k
  simp only [co_const]; split_ifs; /-> h✝ : k = 0  ⊢ a ≤ b -/ exacts [h, le_rfl]

theorem Jet.const_nonneg {a : ℝ} (h : 0 ≤ a) : 0 ≤ const a := const_le h

instance : IsOrderedAddMonoid R where
  add_le_add_left _ _ h _ k := by simpa using h k

instance : ZeroLEOneClass R := ⟨const_nonneg zero_le_one⟩

instance : IsOrderedRing R := .of_mul_nonneg fun x y hx hy => nonneg_iff.2 fun k => by
  --> ⊢ 0 ≤ co (x * y) k
  rw [co_mul]
  --> ⊢ 0 ≤ ∑ p ∈ pairs k, co x p.1 * co y p.2
  exact Finset.sum_nonneg fun p _ => mul_nonneg (co_nonneg hx _) (co_nonneg hy _)

namespace Jet

variable {x y a b δ G : R}

@[simp] theorem co_abs (x : R) (k : Fin 12) : |x|.co k = |x.co k| := by
  change (ofFn fun k => max (x.co k) ((-x).co k)).co k = _
  --> ⊢ (ofFn fun k => max (co x k) (co (-x) k)).co k = |co x k|
  simp [abs]

theorem abs_le_iff : |x| ≤ a ↔ ∀ k, |x.co k| ≤ a.co k := by simp [le_def]

theorem mon_nonneg (k : Fin 12) : (0 : R) ≤ mon k := nonneg_iff.2 fun j => by
  --> ⊢ 0 ≤ (mon k).co j
  simp only [mon, co_ofFn]; /-> ⊢ 0 ≤ if j = k then 1 else 0 -/ positivity

theorem abs_mul_le (hx : |x| ≤ a) (hy : |y| ≤ b) : |x * y| ≤ a * b := by
  rw [abs_le_iff] at *
  --> hx : ∀ (k : Fin 12), |co x k| ≤ co a k;  hy : ∀ (k : Fin 12), |co y k| ≤ co b k
  --> ⊢ ∀ (k : Fin 12), |co (x * y) k| ≤ co (a * b) k
  intro k
  --> k : Fin 12
  rw [co_mul, co_mul]
  --> ⊢ |∑ p ∈ pairs k, co x p.1 * co y p.2| ≤ ∑ p ∈ pairs k, co a p.1 * co b p.2
  refine (Finset.abs_sum_le_sum_abs _ _).trans (Finset.sum_le_sum fun p _ => ?_)
  --> p : Fin 12 × Fin 12;  x✝ : p ∈ pairs k  ⊢ |co x p.1 * co y p.2| ≤ co a p.1 * co b p.2
  rw [abs_mul]
  --> ⊢ |co x p.1| * |co y p.2| ≤ co a p.1 * co b p.2
  exact mul_le_mul (hx _) (hy _) (abs_nonneg _) ((abs_nonneg _).trans (hx _))

theorem abs_add_le' (hx : |x| ≤ a) (hy : |y| ≤ b) : |x + y| ≤ a + b :=
  (abs_add_le x y).trans (add_le_add hx hy)

theorem abs_sub_le' (hx : |x| ≤ a) (hy : |y| ≤ b) : |x - y| ≤ a + b := by
  rw [sub_eq_add_neg]; /-> ⊢ |x + -y| ≤ a + b -/ exact abs_add_le' hx (by rwa [abs_neg])

theorem abs_congr (h : |x| ≤ a) (hx : y = x) (ha : a ≤ b) : |y| ≤ b := hx ▸ h.trans ha

theorem abs_le_one_add (h : |x - 1| ≤ a) : |x| ≤ 1 + a :=
  abs_congr (abs_add_le' (abs_of_nonneg zero_le_one).le h) (by ring) le_rfl

theorem abs_mul_sub_one (hx : |x - 1| ≤ a) (hy : |y - 1| ≤ a) : |x * y - 1| ≤ a + a + a * a :=
  abs_congr (abs_add_le' (abs_add_le' hx hy) (abs_mul_le hx hy)) (by ring) le_rfl

theorem nonpos_of_le_mul (h0 : 0 ≤ δ) (h1 : δ.c000 < 1) (h : x ≤ δ * x) : x ≤ 0 := by
  have key : ∀ k, (0, k) ∈ pairs k ∧ ∀ p ∈ (pairs k).erase (0, k), p.2 < k := by decide +kernel
  intro k
  --> k : Fin 12  ⊢ co x k ≤ co 0 k
  rw [co_zero]
  --> ⊢ co x k ≤ 0
  induction k using WellFoundedLT.induction with | _ k ih
  --> ih : ∀ y < k, co x y ≤ 0
  have h2 := h k
  --> h2 : co x k ≤ co (δ * x) k
  rw [co_mul, ← Finset.add_sum_erase _ _ (key k).1] at h2
  --> h2 : co x k ≤ co δ (0, k).1 * co x (0, k).2 + ∑ x_1 ∈ (pairs k).erase (0, k), co δ x_1.1 * co x x_1.2
  have h3 : ∑ p ∈ (pairs k).erase (0, k), δ.co p.1 * x.co p.2 ≤ 0 :=
    Finset.sum_nonpos fun p hp => mul_nonpos_of_nonneg_of_nonpos (co_nonneg h0 _) (ih _ ((key k).2 p hp))
  simp only [co_0] at h2
  --> h2 : co x k ≤ δ.c000 * co x k + ∑ x_1 ∈ (pairs k).erase (0, k), co δ x_1.1 * co x x_1.2
  nlinarith

theorem isUnit (h : x.c000 ≠ 0) : IsUnit x := by
  have : x = const x.c000 + (s * ⟨x.c100, x.c200, 0, x.c110, x.c210, 0, x.c101, x.c201, 0, x.c111, x.c211, 0⟩
      + e * ⟨x.c010, 0, 0, 0, 0, 0, x.c011, 0, 0, 0, 0, 0⟩ + f * const x.c001) := by ext <;> simp
  rw [this]
  --> ⊢ IsUnit (const x.c000 + (s * { c000 := x.c100, c100 := x.c200, c200 := 0, c010 := x.c110, c110 := x.c210, c210 := 0, c001 := x.c101, c101 := x.c201, c201 := 0, c011 := x.c111, c111 := x.c211, c211 := 0 } + e * { c000 := x.c010, c100 := 0, c200 := 0, c010 := 0, c110 := 0, c210 := 0, c001 := x.c011, c101 := 0, c201 := 0, c011 := 0, c111 := 0, c211 := 0 } + f * const x.c001))
  refine IsNilpotent.isUnit_add_left_of_commute (mem_nilradical.1 ?_) (h.isUnit.map (algebraMap ℝ R)) (.all ..)
  --> ⊢ … + f * const x.c001 ∈ nilradical R
  exact add_mem (add_mem (Ideal.mul_mem_right _ _ ⟨3, s_cube⟩) (Ideal.mul_mem_right _ _ ⟨2, e_sq⟩))
    (Ideal.mul_mem_right _ _ ⟨2, f_sq⟩)

/-- Replace the coefficient of order zero. -/
def set0 (x : R) (c : ℝ) : R := { x with c000 := c }

theorem co_set0 (x : R) (c : ℝ) (k : Fin 12) : (x.set0 c).co k = if k = 0 then c else x.co k := by
  fin_cases k <;> rfl

end Jet

variable {x y a b δ G : R}

/-- `G ≥ 1 / (1 - δ)`. -/
structure Geo (δ G : R) : Prop where
  arg : 0 ≤ δ
  nonneg : 0 ≤ G
  le : 1 + δ * G ≤ G

theorem Geo.lt_one (h : Geo δ G) : δ.c000 < 1 := by
  have h1 : 1 + δ.c000 * G.c000 ≤ G.c000 := h.le 0
  have h2 : 0 ≤ G.c000 := h.nonneg 0
  nlinarith

theorem Geo.solve (h : Geo δ G) (ha : 0 ≤ a) (hx : x ≤ a + δ * x) : x ≤ a * G := by
  rw [← sub_nonpos]
  --> ⊢ x - a * G ≤ 0
  refine nonpos_of_le_mul h.arg h.lt_one ((sub_le_sub hx (mul_le_mul_of_nonneg_left h.le ha)).trans_eq ?_)
  --> ⊢ a + δ * x - a * (1 + δ * G) = δ * (x - a * G)
  ring

theorem Geo.pos (h : Geo δ G) (hx : |x - 1| ≤ δ) : 0 < x.c000 := by
  have h1 : |x.c000 - 1| ≤ δ.c000 := abs_le_iff.1 hx 0
  linarith [(abs_le.1 h1).1, h.lt_one]

theorem Geo.inv (h : Geo δ G) (hx : |x - 1| ≤ δ) : ∃ u, u * x = 1 ∧ |u| ≤ G := by
  obtain ⟨u, hu⟩ := (isUnit (h.pos hx).ne').exists_left_inv
  --> u : R;  hu : u * x = 1
  refine ⟨u, hu, (h.solve zero_le_one ?_).trans_eq (one_mul _)⟩
  --> ⊢ |u| ≤ 1 + δ * |u|
  exact abs_congr (abs_sub_le' (abs_of_nonneg zero_le_one).le (abs_mul_le hx (le_refl |u|)))
    (by linear_combination hu) le_rfl

theorem Geo.mono (h : Geo δ G) (h0 : 0 ≤ a) (ha : a ≤ δ) : Geo a G :=
  ⟨h0, h.nonneg, le_trans (by gcongr; exact h.nonneg) h.le⟩

namespace Jet

def deg (k : Fin 12) : ℕ := k.1 % 3 + k.1 / 3 % 2 + k.1 / 6

theorem deg_pos {k : Fin 12} (h : k ≠ 0) : (0 : ℝ) < deg k := by
  rw [Nat.cast_pos]; revert k; /-> ⊢ ∀ {k : Fin 12}, k ≠ 0 → 0 < deg k -/ decide

theorem deg_pairs {k : Fin 12} {p : Fin 12 × Fin 12} (h : p ∈ pairs k) : deg k = deg p.1 + deg p.2 := by
  obtain ⟨h1, h2, h3⟩ := mem_pairs.1 h
  --> h1 : ↑p.1 % 3 + ↑p.2 % 3 = ↑k % 3;  h2 : ↑p.1 / 3 % 2 + ↑p.2 / 3 % 2 = ↑k / 3 % 2
  --> h3 : ↑p.1 / 6 + ↑p.2 / 6 = ↑k / 6
  simp only [deg, ← h1, ← h2, ← h3]; /-> ⊢ ↑p.1 % 3 + ↑p.2 % 3 + (↑p.1 / 3 % 2 + ↑p.2 / 3 % 2) + (↑p.1 / 6 + ↑p.2 / 6) = ↑p.1 % 3 + ↑p.1 / 3 % 2 + ↑p.1 / 6 + (↑p.2 % 3 + ↑p.2 / 3 % 2 + ↑p.2 / 6) -/ ring

/-- The Euler derivation. -/
def der (x : R) : R := ofFn fun k => deg k * x.co k

@[simp] theorem co_der (x : R) (k : Fin 12) : x.der.co k = deg k * x.co k := co_ofFn ..

theorem der_add (x y : R) : der (x + y) = der x + der y := ext_co fun k => by simp [mul_add]

theorem der_sub_one (x : R) : der (x - 1) = der x := ext_co fun k => by
  --> ⊢ co (der (x - 1)) k = co (der x) k
  by_cases h : k = 0 <;> simp [co_one, h, deg]

theorem der_abs (x : R) : der |x| = |der x| := ext_co fun k => by simp

theorem der_mul (x y : R) : der (x * y) = der x * y + x * der y := ext_co fun k => by
  --> ⊢ co (der (x * y)) k = co (der x * y + x * der y) k
  simp only [co_der, co_add, co_mul, Finset.mul_sum, ← Finset.sum_add_distrib]
  --> ⊢ ∑ i ∈ pairs k, ↑(deg k) * (co x i.1 * co y i.2) = ∑ x_1 ∈ pairs k, (↑(deg x_1.1) * co x x_1.1 * co y x_1.2 + co x x_1.1 * (↑(deg x_1.2) * co y x_1.2))
  refine Finset.sum_congr rfl fun p hp => ?_
  --> p : Fin 12 × Fin 12;  hp : p ∈ pairs k
  --> ⊢ ↑(deg k) * (co x p.1 * co y p.2) = ↑(deg p.1) * co x p.1 * co y p.2 + co x p.1 * (↑(deg p.2) * co y p.2)
  rw [deg_pairs hp]; push_cast; /-> ⊢ (↑(deg p.1) + ↑(deg p.2)) * (co x p.1 * co y p.2) = … -/ ring

theorem der_mono (h : x ≤ y) : der x ≤ der y := fun k => by
  --> ⊢ co (der x) k ≤ co (der y) k
  simp only [co_der]; gcongr; /-> ⊢ co x k ≤ co y k -/ exact h k

theorem der_nonneg (h : 0 ≤ x) : 0 ≤ der x := nonneg_iff.2 fun k => by
  --> ⊢ 0 ≤ co (der x) k
  have := co_nonneg h k
  --> this : 0 ≤ co x k
  simp only [co_der]; /-> ⊢ 0 ≤ ↑(deg k) * co x k -/ positivity

theorem der_mul_le (hx : 0 ≤ x) (hy : 0 ≤ y) : der x * y ≤ der (x * y) := by
  rw [der_mul]; /-> ⊢ der x * y ≤ der x * y + x * der y -/ exact le_add_of_nonneg_right (mul_nonneg hx (der_nonneg hy))

theorem le_of_der (h0 : x.co 0 ≤ y.co 0) (h : der x ≤ der y) : x ≤ y := fun k => by
  --> ⊢ co x k ≤ co y k
  by_cases hk : k = 0
  --> hk : k = 0
  · rwa [hk]
  --> hk : ¬k = 0
  · exact le_of_mul_le_mul_left (by simpa using h k) (deg_pos hk)

def lg (x : R) : R :=
  ofFn fun k => if k = 0 then Real.log x.c000 else (der x * Ring.inverse x).co k / deg k

theorem der_lg (h : 0 < x.c000) : der (lg x) * x = der x := by
  have : der (lg x) = der x * Ring.inverse x := ext_co fun k => by
    --> k : Fin 12  ⊢ co (der (lg x)) k = co (der x * Ring.inverse x) k
    by_cases hk : k = 0
    --> hk : k = 0
    · simp [hk, co_0, der, deg]
    --> hk : ¬k = 0
    · simp [lg, hk, mul_div_cancel₀ _ (deg_pos hk).ne']
  rw [this, Ring.inverse_mul_cancel_right _ _ (isUnit h.ne')]

theorem lg_mul (hx : 0 < x.c000) (hy : 0 < y.c000) : lg (x * y) = lg x + lg y := by
  have hxy : 0 < (x * y).c000 := mul_pos hx hy
  have h0 : (lg (x * y)).co 0 = (lg x + lg y).co 0 := Real.log_mul hx.ne' hy.ne'
  have h1 : der (lg (x * y)) = der (lg x + lg y) := by
    refine (isUnit hxy.ne').mul_right_cancel ?_
    --> ⊢ der (lg (x * y)) * (x * y) = der (lg x + lg y) * (x * y)
    rw [der_lg hxy, der_mul, der_add, ← der_lg hx, ← der_lg hy]; /-> ⊢ der (lg x) * x * y + x * (der (lg y) * y) = (der (lg x) + der (lg y)) * (x * y) -/ ring
  exact le_antisymm (le_of_der h0.le h1.le) (le_of_der h0.ge h1.ge)

end Jet

theorem Geo.abs_lg (h : Geo δ G) (hx : |x - 1| ≤ δ) : |lg x| ≤ δ * G := by
  have hp := h.pos hx
  --> hp : 0 < x.c000
  refine le_of_der ?_ ?_
  --> ⊢ co |lg x| 0 ≤ co (δ * G) 0
  · obtain ⟨u, hu, hG⟩ := h.inv hx
    --> u : R;  hu : u * x = 1;  hG : |u| ≤ G
    have h1 : |(x.c000 - 1) * u.c000| ≤ δ.c000 * G.c000 := abs_le_iff.1 (abs_mul_le hx hG) 0
    have h2 : |x.c000 - 1| ≤ δ.c000 := abs_le_iff.1 hx 0
    have h3 : u.c000 * x.c000 = 1 := congrArg c000 hu
    have h4 : δ.c000 ≤ δ.c000 * G.c000 :=
      le_mul_of_one_le_right h.arg ((le_add_of_nonneg_right (mul_nonneg h.arg h.nonneg)).trans h.le) 0
    have h5 := Real.one_sub_inv_le_log_of_pos hp
    --> h5 : 1 - x.c000⁻¹ ≤ Real.log x.c000
    rw [← eq_inv_of_mul_eq_one_left h3] at h5
    --> h5 : 1 - u.c000 ≤ Real.log x.c000
    rw [co_abs]
    --> ⊢ |co (lg x) 0| ≤ co (δ * G) 0
    change |Real.log x.c000| ≤ δ.c000 * G.c000
    rw [abs_le] at h1 h2 ⊢
    --> h1 : -(δ.c000 * G.c000) ≤ (x.c000 - 1) * u.c000 ∧ (x.c000 - 1) * u.c000 ≤ δ.c000 * G.c000
    --> h2 : -δ.c000 ≤ x.c000 - 1 ∧ x.c000 - 1 ≤ δ.c000
    --> ⊢ -(δ.c000 * G.c000) ≤ Real.log x.c000 ∧ Real.log x.c000 ≤ δ.c000 * G.c000
    constructor <;> linarith [Real.log_le_sub_one_of_pos hp]
  --> ⊢ der |lg x| ≤ der (δ * G)
  · rw [der_abs]
    --> ⊢ |der (lg x)| ≤ der (δ * G)
    refine (h.solve (der_nonneg h.arg) ?_).trans (der_mul_le h.arg h.nonneg)
    --> ⊢ |der (lg x)| ≤ der δ + δ * |der (lg x)|
    have := der_mono hx
    --> this : der |x - 1| ≤ der δ
    rw [der_abs, der_sub_one] at this
    --> this : |der x| ≤ der δ
    exact abs_congr (abs_sub_le' this (abs_mul_le hx (le_refl |der (lg x)|)))
      (by linear_combination der_lg hp) le_rfl

theorem Geo.abs_sub_one (h : Geo δ G) (hp : 0 < x.c000) (hx : |lg x| ≤ δ) : |x - 1| ≤ δ * G := by
  refine h.solve h.arg ?_
  --> ⊢ |x - 1| ≤ δ + δ * |x - 1|
  rw [← mul_one_add]
  --> ⊢ |x - 1| ≤ δ * (1 + |x - 1|)
  refine le_of_der ?_ ?_
  --> ⊢ co |x - 1| 0 ≤ co (δ * (1 + |x - 1|)) 0
  · have h1 : |Real.log x.c000| ≤ δ.c000 := abs_le_iff.1 hx 0
    have h2 : 0 ≤ δ.c000 := h.arg 0
    have h3 := Real.self_sub_one_le_mul_log hp.le
    --> h3 : x.c000 - 1 ≤ x.c000 * Real.log x.c000
    have h4 := Real.log_le_sub_one_of_pos hp
    --> h4 : Real.log x.c000 ≤ x.c000 - 1
    change |x.c000 - 1| ≤ δ.c000 * (1 + |x.c000 - 1|)
    rw [abs_le] at h1
    --> h1 : -δ.c000 ≤ Real.log x.c000 ∧ Real.log x.c000 ≤ δ.c000
    rcases abs_cases (x.c000 - 1) with ⟨h5, h6⟩ | ⟨h5, h6⟩ <;> rw [h5] <;> nlinarith
  --> ⊢ der |x - 1| ≤ der (δ * (1 + |x - 1|))
  · refine le_trans ?_ (der_mul_le h.arg (add_nonneg zero_le_one (abs_nonneg _)))
    --> ⊢ der |x - 1| ≤ der δ * (1 + |x - 1|)
    rw [der_abs, der_sub_one, ← der_lg hp]
    --> ⊢ |der (lg x) * x| ≤ der δ * (1 + |x - 1|)
    exact abs_mul_le (der_abs _ ▸ der_mono hx) (abs_le_one_add le_rfl)

theorem Geo.lg_sub {G' : R} (h : Geo a G) (h' : Geo δ G') (hy : |y - 1| ≤ a) (hx : |x - y| ≤ b) (hδ : b * G ≤ δ) :
    0 < x.c000 ∧ |lg x - lg y| ≤ b * G * G' := by
  obtain ⟨u, hu, hG⟩ := h.inv hy
  --> u : R;  hu : u * y = 1;  hG : |u| ≤ G
  have h1 : |x * u - 1| ≤ b * G := abs_congr (abs_mul_le hx hG) (by linear_combination hu) le_rfl
  have h2 := h'.mono ((abs_nonneg _).trans h1) hδ
  --> h2 : Geo (b * G) G'
  have h3 : x = x * u * y := by rw [mul_assoc, hu, mul_one]
  rw [h3, lg_mul (h2.pos h1) (h.pos hy), add_sub_cancel_right]
  --> ⊢ 0 < (x * u * y).c000 ∧ |lg (x * u)| ≤ b * G * G'
  exact ⟨mul_pos (h2.pos h1) (h.pos hy), h2.abs_lg h1⟩

/-- Parity of the degree in `e, f`. -/
def Jet.par (k : Fin 12) : ℕ := (k.1 / 3 + k.1 / 6) % 2

def Par (p : ℕ) (z : R) : Prop := ∀ k, par k ≠ p % 2 → z.co k = 0

namespace Par

variable {p q r : ℕ}

theorem congr (h : Par p x) (hq : p % 2 = q % 2 := by omega) : Par q x := fun k hk => h k (hq ▸ hk)
theorem zero : Par p 0 := fun _ _ => co_zero _
theorem const (c : ℝ) : Par 0 (const c) := fun k hk => by
  --> ⊢ (Jet.const c).co k = 0
  rw [co_const, if_neg]; rintro rfl; /-> hk : par 0 ≠ 0 % 2  ⊢ False -/ exact hk rfl
theorem add (h : Par p x) (g : Par p y) : Par p (x + y) := fun k hk => by simp [h k hk, g k hk]
theorem sub (h : Par p x) (g : Par p y) : Par p (x - y) := fun k hk => by simp [h k hk, g k hk]
theorem sum {ι : Type} {S : Finset ι} {x : ι → R} (h : ∀ i, Par p (x i)) : Par p (∑ i ∈ S, x i) :=
  fun k hk => by simp [h _ k hk]

theorem mul (h : Par p x) (g : Par q y) (hr : (p + q) % 2 = r % 2 := by omega) : Par r (x * y) := fun k hk => by
  --> ⊢ co (x * y) k = 0
  have key : ∀ k, ∀ i ∈ pairs k, par k = (par i.1 + par i.2) % 2 := by decide +kernel
  rw [co_mul]
  --> ⊢ ∑ p ∈ pairs k, co x p.1 * co y p.2 = 0
  refine Finset.sum_eq_zero fun i hi => mul_eq_zero.2 (Or.imp (h _) (g _) ?_)
  --> i : Fin 12 × Fin 12;  hi : i ∈ pairs k  ⊢ par i.1 ≠ p % 2 ∨ par i.2 ≠ q % 2
  have := key k i hi
  --> this : par k = (par i.1 + par i.2) % 2
  omega

theorem inv (h : Par 0 x) (hu : y * x = 1) : Par 0 y := by
  let u (p : ℕ) : R := ofFn fun k => if par k = p % 2 then y.co k else 0
  have h1 (p) : Par p (u p) := fun k hk => by simp [u, hk]
  have h2 : y = u 0 + u 1 := ext_co fun k => by
    --> k : Fin 12  ⊢ co y k = co (u 0 + u 1) k
    have : par k = 0 ∨ par k = 1 := Nat.mod_two_eq_zero_or_one _
    rcases this with h | h <;> simp [u, h]
  have h3 : Par 0 (u 1 * x) := by
    convert (const 1).sub ((h1 0).mul h) using 1
    --> ⊢ u 1 * x = Jet.const 1 - u 0 * x
    rw [const_one, ← hu, h2]; /-> ⊢ u 1 * x = (u 0 + u 1) * x - u 0 * x -/ ring
  have h4 : u 1 * x = 0 := ext_co fun k => by
    --> k : Fin 12  ⊢ co (u 1 * x) k = co 0 k
    rw [co_zero]
    --> ⊢ co (u 1 * x) k = 0
    by_cases hk : par k = 0
    --> hk : par k = 0
    exacts [(h1 1).mul (r := 1) h rfl k (by omega), h3 k hk]
  convert h1 0 using 1
  --> ⊢ y = u 0
  linear_combination h2 + y * h4 - u 1 * hu

end Par

end

end CT
end

section -- CT.JetB
/-! Coefficientwise norm bounds for vectors and matrices over `R`. -/
set_option maxHeartbeats 60000

namespace CT

open Finset Matrix Jet

variable {ι κ P P' : Type} [Fintype ι] [Fintype κ] [Fintype P] [Fintype P'] {w : P → {x : R // 0 ≤ x}}
  {w' : P' → {x : R // 0 ≤ x}} {z z' a b : R} {c : P → ℝ} {c' : P' → ℝ} {x y : ι → R} {u : κ → R} {A B : Matrix ι κ R}

/-- An expansion of `z` over patterns with nonnegative weights `w`. -/
def Ex (w : P → {x : R // 0 ≤ x}) (z : R) (c : P → ℝ) : Prop := z = ∑ p, (w p).1 * algebraMap ℝ R (c p)

namespace Ex

theorem co (z : R) : Ex (fun k => ⟨mon k, mon_nonneg k⟩) z z.co := by
  simpa only [Ex, Algebra.smul_def, mul_comm] using (sum_smul_mon z).symm

theorem sum {c : ι → P → ℝ} (h : ∀ i, Ex w (x i) (c i)) : Ex w (∑ i, x i) fun p => ∑ i, c i p := by
  unfold Ex at *; /-> h : ∀ (i : ι), x i = ∑ p, ↑(w p) * (algebraMap ℝ R) (c i p)  ⊢ ∑ i, x i = ∑ p, ↑(w p) * (algebraMap ℝ R) ((fun p => ∑ i, c i p) p) -/ einsum [h, map_sum]

theorem mul (h : Ex w z c) (g : Ex w' z' c') : Ex (fun p : P × P' => w p.1 * w' p.2) (z * z') fun p => c p.1 * c' p.2 := by
  rw [h, g]; /-> ⊢ Ex (fun p => w p.1 * w' p.2) ((∑ p, ↑(w p) * (algebraMap ℝ R) (c p)) * ∑ p, ↑(w' p) * (algebraMap ℝ R) (c' p)) fun p => c p.1 * c' p.2 -/ einsum [Ex, map_mul, Nonneg.coe_mul]

theorem pow (h : Ex w z c) (n : ℕ) : Ex (fun p : Fin n → P => ∏ t, w (p t)) (z ^ n) fun p => ∏ t, c (p t) := by
  induction n with
  --> ⊢ Ex (fun p => ∏ t, w (p t)) (z ^ 0) fun p => ∏ t, c (p t)
  | zero => simp [Ex]
  --> ih : Ex (fun p => ∏ t, w (p t)) (z ^ n) fun p => ∏ t, c (p t)
  --> ⊢ Ex (fun p => ∏ t, w (p t)) (z ^ (n + 1)) fun p => ∏ t, c (p t)
  | succ n ih => rw [pow_succ, ih, h]; /-> ⊢ Ex (fun p => ∏ t, w (p t)) ((∑ p, ↑((fun p => ∏ t, w (p t)) p) * (algebraMap ℝ R) ((fun p => ∏ t, c (p t)) p)) * ∑ p, ↑(w p) * (algebraMap ℝ R) (c p)) fun p => ∏ t, c (p t) -/ einsum [Ex, map_mul, Nonneg.coe_mul, Fin.prod_univ_succ]

theorem chain [DecidableEq ι] {n : ℕ} {W : Fin n → ι → ι → R} {c : Fin n → ι → ι → P → ℝ} {i j}
    (h : ∀ t i j, Ex w (W t i j) (c t i j)) : Ex (fun p : Fin n → P => ∏ t, w (p t))
      (chain (fun t => Matrix.of (W t)) i j) fun p => chain (fun t => Matrix.of fun i j => c t i j (p t)) i j := by
  unfold Ex at *
  --> h : ∀ (t : Fin n) (i j : ι), W t i j = ∑ p, ↑(w p) * (algebraMap ℝ R) (c t i j p)
  --> ⊢ CT.chain (fun t => of (W t)) i j = ∑ p, ↑((fun p => ∏ t, w (p t)) p) * (algebraMap ℝ R) ((fun p => …) p)
  induction n generalizing i with
  --> W : Fin 0 → ι → ι → R;  c : Fin 0 → ι → ι → P → ℝ
  --> h : ∀ (t : Fin 0) (i j : ι), W t i j = ∑ p, ↑(w p) * (algebraMap ℝ R) (c t i j p)
  | zero => simp [one_apply]
  --> ih : ∀ {W : Fin n → ι → ι → R} {c : Fin n → ι → ι → P → ℝ} {i : ι}, (∀ (t : Fin n) (i j : ι), W t i j = ∑ p, ↑(w p) * (algebraMap ℝ R) (c t i j p)) → CT.chain (fun t => of (W t)) i j = ∑ p, ↑((fun p => ∏ t, w (p t)) p) * (algebraMap ℝ R) ((fun p => CT.chain (fun t => of fun i j => c t i j (p t)) i j) p)
  --> W : Fin (n + 1) → ι → ι → R;  c : Fin (n + 1) → ι → ι → P → ℝ
  --> h : ∀ (t : Fin (n + 1)) (i j : ι), W t i j = ∑ p, ↑(w p) * (algebraMap ℝ R) (c t i j p)
  | succ n ih => einsum [chain_succ, h 0, ih fun t => h t.succ, map_mul, map_sum, Nonneg.coe_mul, Fin.prod_univ_succ]

theorem eq (h : Ex w z c) (k : Fin 12) : z.co k = ∑ p, (w p).1.co k * c p := by
  rw [h, co_sum]
  --> ⊢ ∑ i, Jet.co (↑(w i) * (algebraMap ℝ R) (c i)) k = ∑ p, Jet.co (↑(w p)) k * c p
  exact sum_congr rfl fun p _ => by rw [mul_comm, ← Algebra.smul_def, co_smul, mul_comm]; /-> p : P;  x✝ : p ∈ univ  ⊢ c p • Jet.co (↑(w p)) k = c p * Jet.co (↑(w p)) k -/ rfl

end Ex

def JL (x : ι → R) (t : R) : Prop := ∀ k, Len (fun i => (x i).co k) (t.co k)

def JM (N : Matrix ι κ ℝ → ℝ → Prop) (A : Matrix ι κ R) (t : R) : Prop := ∀ k, N (A.map (·.co k)) (t.co k)

namespace JM

variable {N : Matrix ι κ ℝ → ℝ → Prop} [Gauge N]

theorem of_ex {C : ι → κ → P → ℝ} (hA : ∀ i j, Ex w (A i j) (C i j)) (ha : Ex w a c)
    (h : ∀ p, N (.of fun i j => C i j p) (c p)) : JM N A a := fun k => by
  --> ⊢ N (A.map fun x => co x k) (co a k)
  convert Gauge.sum (N := N) (S := univ) fun p _ => Gauge.smul' (co_nonneg (w p).2 k) (h p) using 1
  --> ⊢ (A.map fun x => co x k) = ∑ p, co (↑(w p)) k • of fun i j => C i j p
  exacts [by ext i j; simp [(hA i j).eq, Matrix.sum_apply], ha.eq k]

theorem sub (h : JM N A a) (g : JM N B b) : JM N (A - B) (a + b) := fun k => by
  --> ⊢ N ((A - B).map fun x => co x k) (co (a + b) k)
  rw [Matrix.map_sub _ (co_sub · · k), co_add]; /-> ⊢ N ((A.map fun x => co x k) - B.map fun x => co x k) (co a k + co b k) -/ exact Gauge.sub (h k) (g k)

theorem mono (h : JM N A a) (g : a ≤ b) : JM N A b := fun k => Gauge.mono (h k) (g k)

theorem const {A : Matrix ι κ ℝ} {t : ℝ} (h : N A t) : JM N (A.map const) (const t) := fun k => by
  --> ⊢ N ((A.map Jet.const).map fun x => co x k) ((Jet.const t).co k)
  simp only [Matrix.map, of_apply, co_const]
  --> ⊢ N (of fun i j => if k = 0 then A i j else 0) (if k = 0 then t else 0)
  split_ifs; /-> h✝ : k = 0  ⊢ N (of fun i j => A i j) t -/ exacts [h, Gauge.zero (N := N)]

end JM

namespace JL

theorem of_ex {C : ι → P → ℝ} (hx : ∀ i, Ex w (x i) (C i)) (ha : Ex w a c) (h : ∀ p, Len (C · p) (c p)) :
    JL x a := fun k => by
  --> ⊢ Len (fun i => co (x i) k) (co a k)
  convert Gauge.sum (N := @Len ι _) (S := univ) fun p _ => Gauge.smul' (co_nonneg (w p).2 k) (h p) using 1
  --> ⊢ (fun i => co (x i) k) = ∑ p, co (↑(w p)) k • fun x => C x p
  exacts [by ext i; simp [(hx i).eq], ha.eq k]

theorem add (h : JL x a) (g : JL y b) : JL (x + y) (a + b) := fun k => by
  --> ⊢ Len (fun i => co ((x + y) i) k) (co (a + b) k)
  simp only [Pi.add_apply, co_add]; /-> ⊢ Len (fun i => co (x i) k + co (y i) k) (co a k + co b k) -/ exact Gauge.add (h k) (g k)

theorem sub (h : JL x a) (g : JL y b) : JL (x - y) (a + b) := fun k => by
  --> ⊢ Len (fun i => co ((x - y) i) k) (co (a + b) k)
  simp only [Pi.sub_apply, co_add, co_sub]; /-> ⊢ Len (fun i => co (x i) k - co (y i) k) (co a k + co b k) -/ exact Gauge.sub (h k) (g k)

theorem mono (h : JL x a) (g : a ≤ b) : JL x b := fun k => Gauge.mono (h k) (g k)

theorem congr (h : JL x a) (e : y = x) (g : a ≤ b) : JL y b := e ▸ h.mono g

theorem nonneg (h : JL x a) : 0 ≤ a := nonneg_iff.2 fun k => Gauge.nonneg (h k)

theorem const {x : ι → ℝ} {t : ℝ} (h : Len x t) : JL (const ∘ x) (const t) := fun k => by
  --> ⊢ Len (fun i => co ((Jet.const ∘ x) i) k) ((Jet.const t).co k)
  simp only [Function.comp_apply, co_const]
  --> ⊢ Len (fun i => if k = 0 then x i else 0) (if k = 0 then t else 0)
  split_ifs; /-> h✝ : k = 0  ⊢ Len (fun i => x i) t -/ exacts [h, Len.gauge.zero]

theorem least (x : ι → R) : ∃ a, ∀ b, JL x b ↔ a ≤ b :=
  ⟨ofFn fun k => ‖WithLp.toLp 2 fun i => (x i).co k‖, fun b => by simp only [le_def, co_ofFn]; /-> ⊢ JL x b ↔ ∀ (k : Fin 12), ‖WithLp.toLp 2 fun i => co (x i) k‖ ≤ co b k -/ rfl⟩

theorem dot (h : JL x a) (g : JL y b) : |x ⬝ᵥ y| ≤ a * b := abs_le_iff.2 fun k => by
  --> ⊢ |co (x ⬝ᵥ y) k| ≤ co (a * b) k
  simp only [dotProduct, co_sum, co_mul]
  --> ⊢ |∑ x_1, ∑ p ∈ pairs k, co (x x_1) p.1 * co (y x_1) p.2| ≤ ∑ p ∈ pairs k, co a p.1 * co b p.2
  rw [sum_comm]
  --> ⊢ |∑ y_1 ∈ pairs k, ∑ x_1, co (x x_1) y_1.1 * co (y x_1) y_1.2| ≤ ∑ p ∈ pairs k, co a p.1 * co b p.2
  exact (abs_sum_le_sum_abs ..).trans (sum_le_sum fun p _ => (h _).dot (g _))

theorem smul (h : |z| ≤ a) (g : JL x b) : JL (z • x) (a * b) :=
  of_ex (fun i => .mul (.co z) (.co (x i))) (.mul (.co a) (.co b)) fun p =>
    Gauge.mono (Gauge.smul (z.co p.1) (g p.2)) (mul_le_mul_of_nonneg_right (abs_le_iff.1 h _) (Gauge.nonneg (g _)))

theorem vecMul (h : JL x a) (g : JM Opn A b) : JL (x ᵥ* A) (a * b) :=
  of_ex (fun j => Ex.sum fun i => (Ex.co (x i)).mul (.co (A i j)) :) (.mul (.co a) (.co b)) fun p => ((h p.1).vecMul (g p.2) :)

theorem mulVec (h : JL u b) (g : JM Opn A a) : JL (A *ᵥ u) (a * b) :=
  (h.vecMul (A := Aᵀ) fun k => (g k).transpose).congr (vecMul_transpose ..).symm (mul_comm b a).le

theorem outer (h : JL x a) (g : JL u b) : JM Fr (vecMulVec x u) (a * b) :=
  .of_ex (fun i j => .mul (.co (x i)) (.co (u j))) (.mul (.co a) (.co b)) fun p => (h p.1).outer (g p.2)

theorem comp (h : JL x a) {f : κ → ι} (hf : f.Injective) : JL (x ∘ f) a := fun k =>
  len_iff.2 ((len_iff.1 (h k)).imp_right (le_trans ((sum_map univ ⟨f, hf⟩ fun i => (x i).co k * (x i).co k).ge.trans
    (sum_le_univ_sum_of_nonneg fun _ => mul_self_nonneg _))))

theorem act {x : κ × P → R} (h : JL x b) (g : JM Opn A a) : JL (fun p : ι × P => ∑ k, A p.1 k * x (k, p.2)) (a * b) :=
  of_ex (fun _ => .sum fun _ => .mul (.co _) (.co _)) (.mul (.co a) (.co b)) fun p =>
    (fr_iff.1 ((g p.1).mul_fr (B := .of fun k c => (x (k, c)).co p.2) (fr_iff.2 (h p.2))) :)

end JL

theorem JM.trace (h : JM Fr A a) (g : JM Fr B b) : |(A * Bᵀ).trace| ≤ a * b :=
  abs_congr (JL.dot (x := fun p : ι × κ => A p.1 p.2) (y := fun p => B p.1 p.2) (fun k => fr_iff.1 (h k) :)
    (fun k => fr_iff.1 (g k) :)) (by einsum []) le_rfl

/-- `b T - b` is even and at most `ρ`, up to something that the moments do not see. -/
def Res [DecidableEq ι] (p : ι → ℕ) (T : Matrix ι ι R) (b : ι → R) (ρ : R) : Prop :=
  ∃ r, JL r ρ ∧ (∀ i, Par (p i) (r i)) ∧ ∀ m, r ⬝ᵥ b ᵥ* T ^ m = mom T b (m + 1) - mom T b m ∧
    r ⬝ᵥ r ᵥ* T ^ m = mom T b (m + 2) - 2 * mom T b (m + 1) + mom T b m

end CT
end

section -- CT.Grade
/-! Gradings and masks. -/
set_option maxHeartbeats 60000

namespace CT

open Finset Matrix Jet

variable {x ι : Type} [Fintype x] [Fintype ι] [DecidableEq x] {n p q r : ℕ} {ν ν' ν'' : Prop} {a b c d : R}

theorem s_sq : (s : R) ^ 2 = mon 2 := by rw [sq]; /-> ⊢ s * s = mon 2 -/ ext <;> simp [mon]

theorem s_dvd {i : ℕ} (hi : i = 1 ∨ i = 2) (H : ∀ k : Fin 12, k.1 % 3 < i → a.co k = 0) : s ^ i ∣ a := by
  refine ⟨ofFn fun k => a.co (k + .ofNat 12 i), ext_co fun k => ?_⟩
  --> k : Fin 12  ⊢ co a k = (s ^ i * ofFn fun k => co a (k + Fin.ofNat 12 i)).co k
  have key : ∀ k, (pairs k).filter (·.1 = .ofNat 12 i) = if k.1 % 3 < i then ∅ else {(.ofNat 12 i, k - .ofNat 12 i)} := by
    rcases hi with rfl | rfl <;> decide +kernel
  have : (s : R) ^ i = mon (.ofNat 12 i) := by
    rcases hi with rfl | rfl
    --> H : ∀ (k : Fin 12), ↑k % 3 < 1 → co a k = 0
    --> key : ∀ (k : Fin 12), {x ∈ pairs k | x.1 = Fin.ofNat 12 1} = if ↑k % 3 < 1 then ∅ else {(Fin.ofNat 12 1, k - Fin.ofNat 12 1)}
    --> ⊢ s ^ 1 = mon (Fin.ofNat 12 1)
    exacts [pow_one _, s_sq]
  simp only [co_mul, this, mon, co_ofFn, ite_mul, zero_mul, one_mul, ← sum_filter, key]
  --> ⊢ co a k = ∑ x ∈ if ↑k % 3 < i then ∅ else {(Fin.ofNat 12 i, k - Fin.ofNat 12 i)}, co a (x.2 + Fin.ofNat 12 i)
  split_ifs with h
  --> h : ↑k % 3 < i  ⊢ co a k = ∑ x ∈ ∅, co a (x.2 + Fin.ofNat 12 i)
  exacts [H k h, by rw [sum_singleton, sub_add_cancel]]

structure Gr (p : ℕ) (ν : Prop) (a : R) : Prop where
  par : Par p a
  nil : ν → s ∣ a

theorem Graded.gr (H : Graded p ν a) : Gr p ν a :=
  ⟨fun k hk => H k (.inl (by unfold par at hk; /-> hk : (↑k / 3 + ↑k / 6) % 2 ≠ p % 2  ⊢ (p + ↑k / 3 + ↑k / 6) % 2 = 1 -/ omega)),
    fun h => pow_one (s : R) ▸ s_dvd (.inl rfl) fun k hk => H k (.inr ⟨h, by omega⟩)⟩

namespace Gr

theorem sum {a : ι → R} (H : ∀ i, Gr p ν (a i)) : Gr p ν (∑ i, a i) :=
  ⟨.sum (H · |>.par), fun h => dvd_sum fun i _ => (H i).nil h⟩

theorem sub (H : Gr p ν a) (G : Gr p ν b) : Gr p ν (a - b) := ⟨H.par.sub G.par, fun h => (H.nil h).sub (G.nil h)⟩

theorem mul (H : Gr p ν a) (G : Gr q ν' b) (hr : (p + q) % 2 = r % 2 := by omega) (hn : ν'' → ν ∨ ν' := by grind) :
    Gr r ν'' (a * b) := ⟨H.par.mul G.par hr, fun h => (hn h).elim (H.nil · |>.mul_right b) (G.nil · |>.mul_left a)⟩

theorem chain (p : x → ℕ) (ν : x → Prop) (q : Fin n → ℕ) (ν' : Fin n → Prop) {W : Fin n → x → x → R}
    (H : ∀ t i j, Gr (p i + q t + p j) (ν i ∨ ν' t ∨ ν j) (W t i j)) (i j) :
    Gr (p i + ∑ t, q t + p j) ((∃ t, ν' t) ∨ (ν i ↔ ¬ ν j)) (chain (fun t => Matrix.of (W t)) i j) := by
  induction n generalizing i with
  | zero =>
    --> q : Fin 0 → ℕ;  ν' : Fin 0 → Prop;  W : Fin 0 → x → x → R
    --> H : ∀ (t : Fin 0) (i j : x), Gr (p i + q t + p j) (ν i ∨ ν' t ∨ ν j) (W t i j)
    rw [chain_zero, one_apply]
    --> ⊢ Gr (p i + ∑ t, q t + p j) ((∃ t, ν' t) ∨ (ν i ↔ ¬ν j)) (if i = j then 1 else 0)
    split_ifs with h
    --> h : i = j  ⊢ Gr (p i + ∑ t, q t + p j) ((∃ t, ν' t) ∨ (ν i ↔ ¬ν j)) 1
    exacts [⟨(Par.const 1).congr (by simp [h]; omega), by simp [h]⟩, ⟨.zero, by simp⟩]
  | succ n ih =>
    --> ih : ∀ (q : Fin n → ℕ) (ν' : Fin n → Prop) {W : Fin n → x → x → R}, (∀ (t : Fin n) (i j : x), Gr (p i + q t + p j) (ν i ∨ ν' t ∨ ν j) (W t i j)) → ∀ (i : x), Gr (p i + ∑ t, q t + p j) ((∃ t, ν' t) ∨ (ν i ↔ ¬ν j)) (CT.chain (fun t => of (W t)) i j)
    --> q : Fin (n + 1) → ℕ;  ν' : Fin (n + 1) → Prop;  W : Fin (n + 1) → x → x → R
    --> H : ∀ (t : Fin (n + 1)) (i j : x), Gr (p i + q t + p j) (ν i ∨ ν' t ∨ ν j) (W t i j)
    rw [chain_succ, Fin.sum_univ_succ, Fin.exists_fin_succ]
    --> ⊢ Gr (p i + (q 0 + ∑ i, q i.succ) + p j) ((ν' 0 ∨ ∃ i, ν' i.succ) ∨ (ν i ↔ ¬ν j)) ((of (W 0) * CT.chain fun t => of (W t.succ)) i j)
    exact sum fun k => (H 0 i k).mul (ih _ _ (fun t => H t.succ) k)

end Gr

/-- Equal, except for multiples of `s²` if `ν`. -/
def Sim (ν : Prop) (a b : R) : Prop := s ^ 2 ∣ a - b ∧ (¬ ν → a = b)

namespace Sim

theorem of_co (H : ∀ k : Fin 12, a.co k = b.co k ∨ k.1 % 3 = 2 ∧ ν) : Sim ν a b :=
  ⟨s_dvd (.inr rfl) fun k hk => by rw [co_sub, (H k).resolve_right (by omega), sub_self],
    fun h => ext_co fun k => (H k).resolve_right (h ·.2)⟩

theorem co (H : Sim ν a b) {k : Fin 12} (h : ¬ (k.1 % 3 = 2 ∧ ν)) : a.co k = b.co k := by
  refine (not_and_or.1 h).elim (fun h => ?_) (H.2 · ▸ rfl)
  --> h : ¬↑k % 3 = 2
  obtain ⟨d, hd⟩ := H.1
  --> d : Jet ℝ;  hd : a - b = s ^ 2 * d
  have key : ∀ k : Fin 12, k.1 % 3 ≠ 2 → ∀ p ∈ pairs k, p.1 ≠ 2 := by decide +kernel
  rw [← sub_eq_zero, ← co_sub, hd, co_mul, s_sq]
  --> ⊢ ∑ p ∈ pairs k, (mon 2).co p.1 * d.co p.2 = 0
  exact sum_eq_zero fun p hp => by simp [mon, key k h p hp]

theorem rfl : Sim ν a a := by simp [Sim]

theorem mono (H : Sim ν a b) (h : ν → ν') : Sim ν' a b := ⟨H.1, H.2 ∘ mt h⟩

theorem add (H : Sim ν a b) (G : Sim ν c d) : Sim ν (a + c) (b + d) :=
  ⟨add_sub_add_comm a c b d ▸ H.1.add G.1, fun h => by rw [H.2 h, G.2 h]⟩

theorem sub (H : Sim ν a b) (G : Sim ν c d) : Sim ν (a - c) (b - d) :=
  ⟨sub_sub_sub_comm a c b d ▸ H.1.sub G.1, fun h => by rw [H.2 h, G.2 h]⟩

theorem trans (H : Sim ν a b) (G : Sim ν b c) : Sim ν a c :=
  ⟨sub_add_sub_cancel a b c ▸ H.1.add G.1, fun h => by rw [H.2 h, G.2 h]⟩

theorem sum {a b : ι → R} (H : ∀ i, Sim ν (a i) (b i)) : Sim ν (∑ i, a i) (∑ i, b i) :=
  sum_hom_rel (by simp [Sim]) fun i _ _ => (H i).add

theorem dvd (H : Sim ν a b) : s ∣ a ↔ s ∣ b := dvd_iff_dvd_of_dvd_sub ((dvd_pow_self _ two_ne_zero).trans H.1)

theorem mul (H : Sim ν a b) (G : ¬ ν' → ν → s ∣ c) : Sim ν' (c * a) (c * b) := by
  refine ⟨mul_sub c a b ▸ H.1.mul_left c, fun h' => ?_⟩
  --> h' : ¬ν'  ⊢ c * a = c * b
  by_cases h : ν
  --> h : ν
  · rw [← sub_eq_zero, ← mul_sub, ← zero_dvd_iff, ← s_cube, pow_succ']
    --> ⊢ s * s ^ 2 ∣ c * (a - b)
    exact mul_dvd_mul (G h' h) H.1
  --> h : ¬ν
  · rw [H.2 h]

end Sim

open Classical in
noncomputable def cutoff (ν : Prop) (a : R) : R := ofFn fun k => if k.1 % 3 = 2 ∧ ν then 0 else a.co k

theorem cutoff_sim : Sim ν (cutoff ν a) a := .of_co fun k => by
  --> ⊢ co (cutoff ν a) k = co a k ∨ ↑k % 3 = 2 ∧ ν
  rw [cutoff, co_ofFn]; split_ifs with h; /-> h : ↑k % 3 = 2 ∧ ν  ⊢ 0 = co a k ∨ ↑k % 3 = 2 ∧ ν -/ exacts [.inr h, .inl rfl]

theorem Sim.sq_le (H : Sim ν a b) (w : ℝ) (k) : (w * (cutoff ν b).co k) ^ 2 ≤ (w * a.co k) ^ 2 := by
  rw [cutoff, co_ofFn]; split_ifs with h; /-> h : ↑k % 3 = 2 ∧ ν  ⊢ (w * 0) ^ 2 ≤ (w * Jet.co a k) ^ 2 -/ exacts [by simp [sq_nonneg], by rw [H.co h]]

end CT
end

section -- CT.Net
/-! Rows, rings, and the two ways of reading a patch, a cylinder and a torus. -/
set_option maxHeartbeats 60000

namespace CT

open Finset Matrix

variable {K h h' v w x y ι κ : Type} [CommRing K] [Fintype h] [Fintype h'] [Fintype v] [Fintype w] [Fintype x]
  [Fintype y] [DecidableEq h] [DecidableEq h'] [DecidableEq v] [DecidableEq w] [DecidableEq x] [DecidableEq y] {m n : ℕ}

def tp (a : h → v → h → v → K) (u : v) (l : h) (d : v) (r : h) : K := a l u r d

def edge (M : Fin n → x → v → x → K) (i : x) (u : Fin n → v) (j : x) : K :=
  chain (fun t => Matrix.of fun i j => M t i (u t) j) i j

def line (a : Fin n → h → v → h → v → K) (l : h) (u : Fin n → v) (r : h) (d : Fin n → v) : K :=
  chain (fun t => Matrix.of fun l r => a t l (u t) r (d t)) l r

def pile (a : Fin n → h → v → h → v → K) := tp (line fun t => tp (a t))

def cap (M : y → h → y → K) (a : h → v → h → v → K) (M' : x → h → x → K) : Matrix (y × v × x) (y × v × x) K :=
  .of fun p q => ∑ l, ∑ r, M p.1 l q.1 * a l p.2.1 r q.2.1 * M' p.2.2 r q.2.2

def loop (a : h → v → h → v → K) : Matrix h h K := .of fun l r => ∑ u, a l u r u

def hoop (m : ℕ) (a : h → v → h → v → K) := loop (pile fun _ : Fin m => a)

def bv (C : ι → x → K) (M : x → v → x → K) (C' : κ → x → K) (p : ι × v × κ) : K :=
  ∑ i, ∑ j, C p.1 i * M i p.2.1 j * C' p.2.2 j

def rv (M : y → h → y → K) (l : h) : K := ∑ g, M g l g

theorem edge_zero (M : Fin 0 → x → v → x → K) (i u j) : edge M i u j = if i = j then 1 else 0 := by
  rw [edge, chain_zero]; /-> ⊢ 1 i j = if i = j then 1 else 0 -/ rfl

theorem line_zero (a : Fin 0 → h → v → h → v → K) (l u r d) : line a l u r d = if l = r then 1 else 0 := by
  rw [line, chain_zero]; /-> ⊢ 1 l r = if l = r then 1 else 0 -/ rfl

theorem edge_one (M : Fin 1 → x → v → x → K) (i u j) : edge M i u j = M 0 i (u 0) j := by simp [edge, chain]

theorem line_one (a : Fin 1 → h → v → h → v → K) (l u r d) : line a l u r d = a 0 l (u 0) r (d 0) := by
  simp [line, chain]

theorem edge_succ (M : Fin (n + 1) → x → v → x → K) (i u j) :
    edge M i u j = ∑ k, M 0 i (u 0) k * edge (fun t => M t.succ) k (Fin.tail u) j := by
  rw [edge, chain_succ]; /-> ⊢ ((of fun i j => M 0 i (u 0) j) * chain fun t => of fun i j => M t.succ i (u t.succ) j) i j = … -/ rfl

theorem line_succ (a : Fin (n + 1) → h → v → h → v → K) (l u r d) :
    line a l u r d = ∑ k, a 0 l (u 0) k (d 0) * line (fun t => a t.succ) k (Fin.tail u) r (Fin.tail d) := by
  rw [line, chain_succ]; /-> ⊢ ((of fun l r => a 0 l (u 0) r (d 0)) * chain fun t => of fun l r => a t.succ l (u t.succ) r (d t.succ)) l r = … -/ rfl

theorem cap_pow (M : y → h → y → K) (M' : x → h → x → K) (a : h → v → h → v → K) (m : ℕ) :
    cap M a M' ^ m = cap (edge fun _ : Fin m => M) (pile fun _ => a) (edge fun _ => M') := by
  induction m with (ext p q)
  --> p q : y × v × x
  --> ⊢ (cap M a M' ^ 0) p q = cap (edge fun x => M) (pile fun x => a) (edge fun x => M') p q
  | zero => simp [cap, pile, tp, edge_zero, line_zero, one_apply, Prod.ext_iff, ← ite_and, and_comm, and_left_comm, and_assoc]
  --> ih : cap M a M' ^ m = cap (edge fun x => M) (pile fun x => a) (edge fun x => M');  p q : y × v × x
  --> ⊢ (cap M a M' ^ (m + 1)) p q = cap (edge fun x => M) (pile fun x => a) (edge fun x => M') p q
  | succ m ih => rw [pow_succ', ih]; /-> ⊢ (cap M a M' * cap (edge fun x => M) (pile fun x => a) (edge fun x => M')) p q = … -/ einsum [cap, pile, tp, edge_succ, line_succ]

theorem chain_loop (a : Fin n → h → v → h → v → K) : (chain fun t => loop (a t)) = loop (line a) := by
  induction n with (ext p q)
  --> a : Fin 0 → h → v → h → v → K;  p q : h  ⊢ chain (fun t => loop (a t)) p q = loop (line a) p q
  | zero => simp [loop, line_zero, one_apply]
  --> m : ℕ;  ih : ∀ (a : Fin m → h → v → h → v → K), (chain fun t => loop (a t)) = loop (line a)
  --> a : Fin (m + 1) → h → v → h → v → K;  p q : h  ⊢ chain (fun t => loop (a t)) p q = loop (line a) p q
  | succ m ih => rw [chain_succ, ih]; /-> ⊢ (loop (a 0) * loop (line fun t => a t.succ)) p q = loop (line a) p q -/ einsum [loop, line_succ]

theorem loop_pow (a : h → v → h → v → K) : loop a ^ n = loop (line fun _ : Fin n => a) := by
  rw [← chain_loop, chain_const]

theorem chain_chan (M : Fin n → x → v → x → K) : (chain fun t => chan (M t)) = chan (edge M) := by
  induction n with (ext p q)
  --> M : Fin 0 → x → v → x → K;  p q : x × x  ⊢ chain (fun t => chan (M t)) p q = chan (edge M) p q
  | zero => simp [chan, edge_zero, one_apply, Prod.ext_iff, ← ite_and, and_comm]
  --> m : ℕ;  ih : ∀ (M : Fin m → x → v → x → K), (chain fun t => chan (M t)) = chan (edge M)
  --> M : Fin (m + 1) → x → v → x → K;  p q : x × x  ⊢ chain (fun t => chan (M t)) p q = chan (edge M) p q
  | succ m ih => rw [chain_succ, ih]; /-> ⊢ (chan (M 0) * chan (edge fun t => M t.succ)) p q = chan (edge M) p q -/ einsum [chan, edge_succ]

theorem edge_grow (M : Fin n → x → v → x → K) (a : Fin n → h → v → h → v → K) :
    (edge fun t => grow (M t) (tp (a t))) = grow (edge M) (tp (line a)) := by
  induction n with (ext p u q)
  --> M : Fin 0 → x → v → x → K;  a : Fin 0 → h → v → h → v → K;  p : x × h;  u : Fin 0 → v;  q : x × h
  --> ⊢ edge (fun t => grow (M t) (tp (a t))) p u q = grow (edge M) (tp (line a)) p u q
  | zero => simp [grow, tp, edge_zero, line_zero, Prod.ext_iff, ← ite_and, and_comm]
  --> m : ℕ
  --> ih : ∀ (M : Fin m → x → v → x → K) (a : Fin m → h → v → h → v → K), (edge fun t => grow (M t) (tp (a t))) = grow (edge M) (tp (line a))
  --> M : Fin (m + 1) → x → v → x → K;  a : Fin (m + 1) → h → v → h → v → K;  p : x × h
  --> u : Fin (m + 1) → v;  q : x × h
  --> ⊢ edge (fun t => grow (M t) (tp (a t))) p u q = grow (edge M) (tp (line a)) p u q
  | succ m ih => rw [edge_succ, ih]; /-> ⊢ ∑ k, grow (M 0) (tp (a 0)) p (u 0) k * grow (edge fun t => M t.succ) (tp (line fun t => a t.succ)) k (Fin.tail u) q = grow (edge M) (tp (line a)) p u q -/ einsum [grow, tp, edge_succ, line_succ]

theorem line_stack (e : h × w ≃ h') (a : Fin n → h → v → h → v → K) (b : Fin n → w → v → w → v → K)
    (c : Fin n → h' → v → h' → v → K) (H : ∀ t l u r d, c t (e l) u (e r) d = stack (a t) (b t) l u r d) (l u r d) :
    line c (e l) u (e r) d = stack (line a) (line b) l u r d := by
  induction n generalizing l with
  --> a : Fin 0 → h → v → h → v → K;  b : Fin 0 → w → v → w → v → K;  c : Fin 0 → h' → v → h' → v → K
  --> H : ∀ (t : Fin 0) (l : h × w) (u : v) (r : h × w) (d : v), c t (e l) u (e r) d = stack (a t) (b t) l u r d
  --> u d : Fin 0 → v
  | zero => simp [stack, line_zero, Prod.ext_iff, ← ite_and, and_comm]
  | succ m ih =>
    --> m : ℕ
    --> ih : ∀ (a : Fin m → h → v → h → v → K) (b : Fin m → w → v → w → v → K) (c : Fin m → h' → v → h' → v → K), (∀ (t : Fin m) (l : h × w) (u : v) (r : h × w) (d : v), c t (e l) u (e r) d = stack (a t) (b t) l u r d) → ∀ (l : h × w) (u d : Fin m → v), line c (e l) u (e r) d = stack (line a) (line b) l u r d
    --> a : Fin (m + 1) → h → v → h → v → K;  b : Fin (m + 1) → w → v → w → v → K
    --> c : Fin (m + 1) → h' → v → h' → v → K
    --> H : ∀ (t : Fin (m + 1)) (l : h × w) (u : v) (r : h × w) (d : v), c t (e l) u (e r) d = stack (a t) (b t) l u r d
    --> u d : Fin (m + 1) → v
    rw [line_succ, ← e.sum_comp]
    --> ⊢ ∑ i, c 0 (e l) (u 0) (e i) (d 0) * line (fun t => c t.succ) (e i) (Fin.tail u) (e r) (Fin.tail d) = stack (line a) (line b) l u r d
    einsum [H, ih _ _ _ fun t => H t.succ, stack, line_succ]

theorem pile_line (A : Fin m → Fin n → h → v → h → v → K) :
    (pile fun s => line (A s)) = line fun t => pile (A · t) := by
  induction m with (ext l u r d)
  | zero =>
    --> A : Fin 0 → Fin n → h → v → h → v → K;  l : Fin 0 → h;  u : Fin n → v;  r : Fin 0 → h;  d : Fin n → v
    --> ⊢ pile (fun s => line (A s)) l u r d = line (fun t => pile fun x => A x t) l u r d
    simp only [pile, tp, line_zero]
    --> ⊢ (if u = d then 1 else 0) = line (fun t => tp (line fun t_1 => tp (A t_1 t))) l u r d
    induction n generalizing l with
    --> A : Fin 0 → Fin 0 → h → v → h → v → K;  u d : Fin 0 → v
    | zero => simp [line_zero, eq_iff_true_of_subsingleton]
    | succ n ih =>
      --> ih : ∀ (A : Fin 0 → Fin n → h → v → h → v → K) (l : Fin 0 → h) (u d : Fin n → v), (if u = d then 1 else 0) = line (fun t => tp (line fun t_1 => tp (A t_1 t))) l u r d
      --> A : Fin 0 → Fin (n + 1) → h → v → h → v → K;  u d : Fin (n + 1) → v
      simp [line_succ, ← ih fun s t => A s t.succ, tp, line_zero, funext_iff, Fin.forall_fin_succ, Fin.tail, ← ite_and,
        and_comm]
  | succ m ih =>
    --> ih : ∀ (A : Fin m → Fin n → h → v → h → v → K), (pile fun s => line (A s)) = line fun t => pile fun x => A x t
    --> A : Fin (m + 1) → Fin n → h → v → h → v → K;  l : Fin (m + 1) → h;  u : Fin n → v
    --> r : Fin (m + 1) → h;  d : Fin n → v
    --> ⊢ pile (fun s => line (A s)) l u r d = line (fun t => pile fun x => A x t) l u r d
    obtain ⟨l, rfl⟩ := (Fin.consEquiv fun _ => h).surjective l
    --> l : h × (Fin m → h)
    --> ⊢ pile (fun s => line (A s)) ((Fin.consEquiv fun x => h) l) u r d = line (fun t => pile fun x => A x t) ((Fin.consEquiv fun x => h) l) u r d
    obtain ⟨r, rfl⟩ := (Fin.consEquiv fun _ => h).surjective r
    --> r : h × (Fin m → h)
    --> ⊢ pile (fun s => line (A s)) ((Fin.consEquiv fun x => h) l) u ((Fin.consEquiv fun x => h) r) d = line (fun t => pile fun x => A x t) ((Fin.consEquiv fun x => h) l) u ((Fin.consEquiv fun x => h) r) d
    rw [line_stack _ (A 0) (fun t => pile (A ·.succ t)) _ fun _ _ _ _ _ => line_succ .., ← ih]
    --> ⊢ … = stack (line (A 0)) (pile fun s => line (A s.succ)) l u r d
    exact line_succ ..

theorem cylinder (M : y → h → y → K) (M' : x → h → x → K) (a : Fin n → h → v → h → v → K) (m : ℕ) : (cap M (line a) M' ^ m).trace =
    rv (edge fun _ => M) ᵥ* (chain fun t => hoop m (a t)) ⬝ᵥ rv (edge fun _ => M') := by
  simp only [hoop, cap_pow, chain_loop, pile_line]
  --> ⊢ (cap (edge fun x => M) (line fun t => pile fun x => a t) (edge fun x => M')).trace = rv (edge fun x => M) ᵥ* loop (line fun t => pile fun x => a t) ⬝ᵥ rv (edge fun x => M')
  einsum [cap, rv, loop]

theorem twisted (M : y → h → y → K) (a : h → v → h → v → K) (σ : y → K) (τ : v → K) (m n : ℕ) :
    ∑ p, σ p.1 * (∏ t, τ (p.2.1 t)) * σ p.2.2 * (cap M (line fun _ : Fin n => a) M ^ m) p p =
    mom (loop fun l u r d => τ u * pile (fun _ : Fin m => a) l u r d) (rv fun g l k => σ g * edge (fun _ => M) g l k) n := by
  have (a : (Fin m → h) → v → _ → v → K) (l u r d) : line (fun (_ : Fin n) l u r d => τ u * a l u r d) l u r d =
      (∏ t, τ (u t)) * line (fun _ => a) l u r d :=
    congrFun₂ (chain_smul (fun t => τ (u t)) fun t => Matrix.of fun l r => a l (u t) r (d t)) l r
  --> this : ∀ (a : (Fin m → h) → v → (Fin m → h) → v → K) (l : Fin m → h) (u : Fin n → v) (r : Fin m → h) (d : Fin n → v), line (fun x l u r d => τ u * a l u r d) l u r d = (∏ t, τ (u t)) * line (fun x => a) l u r d
  rw [mom, cap_pow, loop_pow, pile_line]
  --> ⊢ ∑ p, … * cap (edge fun x => M) (line fun t => pile fun x => a) (edge fun x => M) p p = … ᵥ* loop (line fun x l u r d => τ u * pile (fun x => a) l u r d) ⬝ᵥ rv fun g l k => σ g * edge (fun x => M) g l k
  einsum [cap, rv, loop, this]

theorem trace_loop_pow (a : Fin m → h → v → h → v → K) (n : ℕ) :
    (loop (pile a) ^ n).trace = (chain fun s => hoop n (tp (a s))).trace := by
  simp only [hoop]
  --> ⊢ (loop (pile a) ^ n).trace = (chain fun s => loop (pile fun x => tp (a s))).trace
  rw [chain_loop, loop_pow, ← pile_line]
  --> ⊢ (loop (pile fun s => line fun x => a s)).trace = (loop (line fun s => pile fun x => tp (a s))).trace
  exact sum_comm

theorem hoop_tp (a : h → v → h → v → K) (m n : ℕ) : (hoop n (tp a) ^ m).trace = (hoop m a ^ n).trace := by
  rw [← chain_const, ← trace_loop_pow, hoop]

theorem trace_ring4 (a : h → v → h → v → K) (n : ℕ) : (ring4 a ^ n).trace = (hoop 4 a ^ n).trace := by
  have {h : Type} [Fintype h] [DecidableEq h] (a : h → v → h → v → K) (l u r d) :
      line (fun _ : Fin n => stack a a) l u r d = stack (line fun _ => a) (line fun _ => a) l u r d :=
    line_stack (.refl _) _ _ _ (fun _ _ _ _ _ => rfl) ..
  --> this : ∀ {h : Type} [inst : Fintype h] [inst_1 : DecidableEq h] (a : h → v → h → v → K) (l : h × h) (u : Fin n → v) (r : h × h) (d : Fin n → v), line (fun x => stack a a) l u r d = stack (line fun x => a) (line fun x => a) l u r d
  rw [← hoop_tp, show ring4 a = loop (stack (stack a a) (stack a a)) from rfl, loop_pow]
  --> ⊢ (loop (line fun x => stack (stack a a) (stack a a))).trace = (hoop n (tp a) ^ 4).trace
  einsum [this, stack, hoop, loop, pile, tp, show tp (tp a) = a from rfl, pow_succ, pow_zero, one_mul]

theorem torus_eq (a : h → v → h → v → K) (m n : ℕ) [NeZero m] [NeZero n] : torus a m n = (hoop n a ^ m).trace := by
  obtain ⟨m, rfl⟩ := Nat.exists_eq_add_one_of_ne_zero (NeZero.ne m)
  --> ⊢ torus a (m + 1) n = (hoop n a ^ (m + 1)).trace
  obtain ⟨n, rfl⟩ := Nat.exists_eq_add_one_of_ne_zero (NeZero.ne n)
  --> ⊢ torus a (m + 1) (n + 1) = (hoop (n + 1) a ^ (m + 1)).trace
  simp only [← chain_const (hoop _ _), trace, diag_apply, trace_chain]
  --> ⊢ torus a (m + 1) (n + 1) = ∑ i, ∏ t, hoop (n + 1) a (i (t - 1)) (i t)
  simp only [hoop, loop, pile, tp, line, of_apply, trace_chain, Fintype.prod_sum]
  --> ⊢ torus a (m + 1) (n + 1) = ∑ x, ∑ x_1, ∏ i, ∏ t, a (x (i - 1) t) (x_1 i (t - 1)) (x i t) (x_1 i t)
  change ∑ i : Fin (m + 1) × Fin (n + 1) → h, ∑ j : Fin (m + 1) × Fin (n + 1) → v,
    ∏ p : Fin (m + 1) × Fin (n + 1), a (i (p.1 - (1 : Fin _), p.2 - (0 : Fin _))) (j (p.1 - (0 : Fin _), p.2 - (1 : Fin _))) (i p) (j p) = _
  --> ⊢ ∑ i, ∑ j, ∏ p, a (i (p.1 - 1, p.2 - 0)) (j (p.1 - 0, p.2 - 1)) (i p) (j p) = …
  refine Fintype.sum_equiv (.curry ..) _ _ fun i => Fintype.sum_equiv (.curry ..) _ _ fun j => ?_
  --> i : Fin (m + 1) × Fin (n + 1) → h;  j : Fin (m + 1) × Fin (n + 1) → v
  --> ⊢ … = ∏ i_1, ∏ t, a ((Equiv.curry (Fin (m + 1)) (Fin (n + 1)) h) i (i_1 - 1) t) ((Equiv.curry (Fin (m + 1)) (Fin (n + 1)) v) j i_1 (t - 1)) ((Equiv.curry (Fin (m + 1)) (Fin (n + 1)) h) i i_1 t) ((Equiv.curry (Fin (m + 1)) (Fin (n + 1)) v) j i_1 t)
  simp [Fintype.prod_prod_type]

def Sym3 (M : x → v → x → K) : Prop := ∀ i u j, M i u j = M j u i

/-- Under exchanging up and down. -/
def Sym4 (a : h → v → h → v → K) : Prop := ∀ l u r d, a l u r d = a l d r u

theorem Sym4.line {a : Fin n → h → v → h → v → K} (H : ∀ t, Sym4 (a t)) : Sym4 (line a) := fun l u r d => by
  --> ⊢ CT.line a l u r d = CT.line a l d r u
  simp only [CT.line, fun t l r => H t l (u t) r]

theorem Sym4.cap {a : h → v → h → v → K} {M : y → h → y → K} {M' : x → h → x → K} (H : Sym4 a) (h1 : Sym3 M) (h2 : Sym3 M') :
    (cap M a M').IsSymm := .ext fun p q => by simp only [CT.cap, of_apply, h1 p.1, h2 p.2.2, H _ p.2.1]

theorem Sym4.loop {a : h → v → h → v → K} (H : Sym4 (tp a)) : (loop a).IsSymm :=
  .ext fun _ _ => sum_congr rfl fun _ _ => H ..

theorem Sym4.hoop {a : h → v → h → v → K} (H : Sym4 (tp a)) : (hoop m a).IsSymm := Sym4.loop (.line fun _ => H)

theorem Sym3.chan {M : x → v → x → K} (H : Sym3 M) : (chan M).IsSymm :=
  .ext fun _ _ => sum_congr rfl fun _ _ => congr($(H ..) * $(H ..))

theorem Sym3.grow {M : y → h → y → K} {a : h → v → h → v → K} (H : Sym3 M) (G : Sym4 a) : Sym3 (grow M a) :=
  fun _ _ _ => sum_congr rfl fun _ _ => congr($(H ..) * $(G ..))

theorem edge_rev {M M' : x → v → x → K} (H : ∀ i u j, M' i u j = M j u i) (u i j) :
    edge (fun _ : Fin n => M) i (fun t => u t.rev) j = edge (fun _ => M') j u i := by
  induction n generalizing j with
  --> u : Fin 0 → v
  | zero => simp [edge_zero, eq_comm]
  | succ n ih =>
    --> ih : ∀ (u : Fin n → v) (j : x), edge (fun x => M) i (fun t => u t.rev) j = edge (fun x => M') j u i
    --> u : Fin (n + 1) → v
    rw [edge, chain_last, edge_succ]
    --> ⊢ ((chain fun t => of fun i j => M i (u t.castSucc.rev) j) * of fun i j => M i (u (Fin.last n).rev) j) i j = ∑ k, M' j (u 0) k * edge (fun t => M') k (Fin.tail u) i
    simp only [← ih (Fin.tail u)]
    --> ⊢ … = ∑ x_1, M' j (u 0) x_1 * edge (fun x => M) i (fun t => Fin.tail u t.rev) x_1
    einsum [edge, Fin.rev_castSucc, Fin.rev_last, Fin.tail, H j]

theorem Sym3.bv {M : x → v → x → K} (H : Sym3 M) (C : ι → x → K) (C' : κ → x → K) (p) :
    bv C (edge fun _ : Fin n => M) C' p = bv C' (edge fun _ => M) C (p.2.2, fun t => p.2.1 t.rev, p.1) := by
  einsum [CT.bv, edge_rev H]

theorem bv_succ {M : x → v → x → K} {C : y → x → K} {E : y × v → x → K} (V : y × v → y → K)
    (H : ∀ g j, E g j = ∑ i, C g.1 i * M i g.2 j - ∑ k, V g k * C k j) (C' : κ → x → K) (p) :
    bv C (edge fun _ : Fin (n + 1) => M) C' p =
      ∑ k, V (p.1, p.2.1 0) k * bv C (edge fun _ => M) C' (k, Fin.tail p.2.1, p.2.2)
      + bv E (edge fun _ => M) C' ((p.1, p.2.1 0), Fin.tail p.2.1, p.2.2) := by
  simp only [bv, H, sub_mul, sum_sub_distrib]
  --> ⊢ ∑ i, ∑ j, C p.1 i * edge (fun x => M) i p.2.1 j * C' p.2.2 j = ∑ x_1, V (p.1, p.2.1 0) x_1 * ∑ x_2, ∑ x_3, C x_1 x_2 * edge (fun x => M) x_2 (Fin.tail p.2.1) x_3 * C' p.2.2 x_3 + (∑ x_1, ∑ x_2, (∑ x, C p.1 x * M x (p.2.1 0) x_1) * edge (fun x => M) x_1 (Fin.tail p.2.1) x_2 * C' p.2.2 x_2 - ∑ x_1, ∑ x_2, (∑ k, V (p.1, p.2.1 0) k * C k x_1) * edge (fun x => M) x_1 (Fin.tail p.2.1) x_2 * C' p.2.2 x_2)
  rw [← sub_eq_iff_eq_add']
  --> ⊢ ∑ i, ∑ j, C p.1 i * edge (fun x => M) i p.2.1 j * C' p.2.2 j - ∑ x_1, V (p.1, p.2.1 0) x_1 * ∑ x_2, ∑ x_3, C x_1 x_2 * edge (fun x => M) x_2 (Fin.tail p.2.1) x_3 * C' p.2.2 x_3 = ∑ x_1, ∑ x_2, (∑ x, C p.1 x * M x (p.2.1 0) x_1) * edge (fun x => M) x_1 (Fin.tail p.2.1) x_2 * C' p.2.2 x_2 - ∑ x_1, ∑ x_2, (∑ k, V (p.1, p.2.1 0) k * C k x_1) * edge (fun x => M) x_1 (Fin.tail p.2.1) x_2 * C' p.2.2 x_2
  refine congrArg₂ _ ?_ ?_ <;> einsum [edge_succ]

def ends0 : y × (Fin 0 → v) × y ≃ y × y := .prodCongr (.refl _) (.uniqueProd ..)

@[simps apply] def ends2 : y × (Fin 2 → v) × y ≃ (y × v) × y × v where
  toFun p := ((p.1, p.2.1 0), p.2.2, p.2.1 1)
  invFun p := (p.1.1, ![p.1.2, p.2.2], p.2.1)
  left_inv p := by simp [Prod.ext_iff, funext_iff]
  right_inv _ := rfl

theorem cap_zero (M : y → h → y → K) (a : Fin 0 → h → v → h → v → K) :
    cap M (line a) M = (chan M).submatrix ends0 ends0 := by
  ext p q; /-> p q : y × (Fin 0 → v) × y  ⊢ cap M (line a) M p q = (chan M).submatrix (⇑ends0) (⇑ends0) p q -/ simp [cap, chan, ends0, line_zero]

theorem cap_two (M : y → h → y → K) {a : h → v → h → v → K} (H : Sym4 (tp a)) :
    cap M (line fun _ => a) M = (chan (grow M a)).submatrix ends2 ends2 := by
  ext p q
  --> p q : y × (Fin 2 → v) × y
  --> ⊢ cap M (line fun x => a) M p q = (chan (grow M a)).submatrix (⇑ends2) (⇑ends2) p q
  have this (l r) : a l (Fin.tail p.2.1 0) r (Fin.tail q.2.1 0) = a r (p.2.1 1) l (q.2.1 1) := H ..
  einsum [cap, chan, grow, ends2_apply, line_succ (n := 1), line_one, submatrix_apply, this]

namespace Net

variable (N : Net K h v x y)

def row (n : ℕ) := cap N.left (line fun _ : Fin n => N.a) N.left
def bvec (n : ℕ) := bv N.C (edge fun _ : Fin n => N.top) N.C
def rvec (m : ℕ) := rv (edge fun _ : Fin m => N.left)
def z (m n : ℕ) : K := mom (N.row n) (N.bvec n) m
def X := grow N.top (tp N.a)

def zip (n : ℕ) (A : ι → x × h → K) (B : ι → x → K) (A' : κ → x × h → K) (B' : κ → x → K) :=
  bv A (edge fun _ : Fin n => N.X) A' - bv B (edge fun _ => N.top) B'

theorem T_z (m n : ℕ) : N.T.z n m = N.z m n := by
  have : (pile fun _ : Fin n => line fun _ : Fin m => N.T.a) = tp (pile fun _ => line fun _ => N.a) := pile_line _
  --> this : (pile fun x_1 => line fun x_2 => N.T.a) = tp (pile fun x_1 => line fun x_2 => N.a)
  simp only [z, mom, row, cap_pow, this]
  --> ⊢ N.T.bvec m ᵥ* cap (edge fun x_1 => N.T.left) (tp (pile fun x_1 => line fun x_2 => N.a)) (edge fun x_1 => N.T.left) ⬝ᵥ N.T.bvec m = N.bvec n ᵥ* cap (edge fun x_1 => N.left) (pile fun x_1 => line fun x_2 => N.a) (edge fun x_1 => N.left) ⬝ᵥ N.bvec n
  einsum [bvec, bv, cap, tp, T]

theorem trace_row (m n : ℕ) : (N.row n ^ m).trace = mom (hoop m N.a) (N.rvec m) n := by
  rw [row, cylinder, chain_const]; /-> ⊢ rv (edge fun x_1 => N.left) ᵥ* hoop m N.a ^ n ⬝ᵥ rv (edge fun x_1 => N.left) = mom (hoop m N.a) (N.rvec m) n -/ rfl

theorem zip_eq (H : Sym3 N.left) (n : ℕ) : N.zip n N.L0 N.C N.L0 N.C = N.bvec n ᵥ* N.row n - N.bvec n := by
  refine congrArg (· - N.bvec n) (funext fun p => ?_)
  --> p : y × (Fin n → v) × y  ⊢ bv N.L0 (edge fun x_1 => N.X) N.L0 p = (N.bvec n ᵥ* N.row n) p
  rw [X, edge_grow]
  --> ⊢ bv N.L0 (grow (edge fun x_1 => N.top) (tp (line fun x_1 => N.a))) N.L0 p = (N.bvec n ᵥ* N.row n) p
  einsum [bvec, row, bv, cap, grow, tp, L0, H p.1, H p.2.2]

theorem Q_eq (g j) : N.Q g j = ∑ i, N.L g.1 i * N.X i g.2 j := by einsum [Q, X, grow, tp]

theorem zip_succ (A : κ → x × h → K) (B : κ → x → K) (p) : N.zip (n + 1) N.L N.C A B p =
    ∑ k, N.V (p.1, p.2.1 0) k * N.zip n N.L N.C A B (k, Fin.tail p.2.1, p.2.2)
      + N.zip n N.E N.E' A B ((p.1, p.2.1 0), Fin.tail p.2.1, p.2.2) := by
  simp only [zip, Pi.sub_apply, mul_sub, sum_sub_distrib]
  --> ⊢ bv N.L (edge fun x_1 => N.X) A p - bv N.C (edge fun x_1 => N.top) B p = ∑ x_1, N.V (p.1, p.2.1 0) x_1 * bv N.L (edge fun x_2 => N.X) A (x_1, Fin.tail p.2.1, p.2.2) - ∑ x_1, N.V (p.1, p.2.1 0) x_1 * bv N.C (edge fun x_2 => N.top) B (x_1, Fin.tail p.2.1, p.2.2) + (bv N.E (edge fun x_1 => N.X) A … - bv N.E' (edge fun x_1 => N.top) B ((p.1, p.2.1 0), Fin.tail p.2.1, p.2.2))
  rw [bv_succ (E := N.E) N.V fun _ _ => by rw [E, Q_eq], bv_succ (E := N.E') N.V fun _ _ => rfl]
  ring

theorem bvec_zero (p) : N.bvec 0 p = N.b0 p.1 p.2.2 := by simp [bvec, bv, b0, edge_zero]

theorem bvec_one (p) : N.bvec 1 p = N.b1 (p.1, p.2.1 0) p.2.2 := by einsum [bvec, bv, b1, CM, edge_one]

theorem zip_zero (p) : N.zip 0 N.L N.C N.L N.C p = N.r0 p.1 p.2.2 := by simp [zip, bv, r0, b0, edge_zero]

theorem zip_one (p) : N.zip 1 N.L N.C N.L N.C p = N.r1 (p.1, p.2.1 0) p.2.2 :=
  congrArg₂ (· - ·) (by einsum [bv, Q_eq, edge_one]) (N.bvec_one p)

theorem z00 : N.z 0 0 = N.Z00 := by simp [z, mom_zero, dotProduct, bvec_zero, Z00, Fintype.sum_prod_type]

theorem z01 : N.z 0 1 = N.Z01 := by simp [z, mom_zero, dotProduct, bvec_one, Z01, Fintype.sum_prod_type, sum_word]

theorem z_one (H : Sym3 N.left) (n : ℕ) : N.z 1 n = N.z 0 n + N.bvec n ⬝ᵥ N.zip n N.L0 N.C N.L0 N.C := by
  simp [z, mom, zip_eq N H, dotProduct_comm]

theorem z10 (H : Sym3 N.left) : N.z 1 0 = N.Z10 := by
  simp [z_one N H, z00, dotProduct, bvec_zero, show ∀ p, N.zip 0 N.L0 N.C N.L0 N.C p = _ from N.exact.zip_zero, Z10, Fintype.sum_prod_type]

theorem z11 (H : Sym3 N.left) : N.z 1 1 = N.Z11 := by
  simp [z_one N H, z01, dotProduct, bvec_one, show ∀ p, N.zip 1 N.L0 N.C N.L0 N.C p = _ from N.exact.zip_one, Z11, Fintype.sum_prod_type, sum_word]

end Net

end CT
end

section -- CT.Hyp
/-! Hypotheses of the contraction theorem. -/

namespace CT

noncomputable section

variable {h v x y ι κ : Type} [Fintype h] [Fintype v] [Fintype x] [Fintype y] [Fintype ι] [Fintype κ]

/-- The weighted coefficients, stacked. -/
def st (w : Jet ℚ) (z : ι → κ → R) (i : Fin 12 × ι) (j : κ) : ℝ := w.co i.1 * (z i.2 j).co i.1

/-- On `skip` entries, the coefficients that contain `s²` may be replaced by anything. -/
def Bound (B : (Fin 12 × ι → κ → ℝ) → ℝ → Prop) (w : Jet ℚ) (skip : ι → κ → Prop) (z : ι → κ → R) (t : ℚ) : Prop :=
  ∃ z', B (st w z') t ∧ ∀ i j, Sim (skip i j) (z' i j) (z i j)

/-- The rows of `Z` have definite parities, and are nearly orthogonal to those of `L` at order zero. -/
structure Thin (p : κ → ℕ) (L : y → κ → R) (ε : ℚ) (Z : ι → κ → ℝ) (t : ℝ) : Prop where
  s4 : S4 Z t
  even (i j k) : (p j + p k) % 2 ≠ 0 → Z i j * Z i k = 0
  frob : Frob (fun i g => ∑ j, Z i j * (L g j).c000) (ε * t)

def Net.r1' (N : Net R h v x y) (g : y × v) (k) := cutoff (N.ny g.1 ∨ N.nv g.2 ∨ N.ny k) (N.r1 g k)
def Net.q (N : Net R h v x y) (g k) := N.r0 g k - ∑ i, (N.V i g).c000 • N.r1' i k

structure Side where
  (r0 r1 E E' q lo ε ε' P δ : ℚ)

structure SideHyp (N : Net R h v x y) (w1 w2 : Jet ℚ) (S : Side) : Prop where
  a_symm : ∀ l u r d, N.a l u r d = N.a r u l d
  top_symm : ∀ i u j, N.top i u j = N.top j u i
  top_graded : ∀ i u j, Graded (N.px i + N.pv u + N.px j) (N.nx i ∨ N.nv u ∨ N.nx j) (N.top i u j)
  V_graded : ∀ g u g', ¬ N.nv u → (N.ny g ↔ ¬ N.ny g') → ∀ k : Fin 12, k.1 % 3 = 0 → (N.V (g, u) g').co k = 0
  r0 : Frob (st w2 N.r0) S.r0
  r1 : Bound Frob w2 (fun g k => N.ny g.1 ∨ N.nv g.2 ∨ N.ny k) N.r1 S.r1
  E : Bound (Thin (fun j => N.px j.1 + N.ph j.2) N.L0 S.ε) w1 (fun g j => N.ny g.1 ∨ N.nv g.2 ∨ N.nx j.1 ∨ N.nh j.2) N.E S.E
  E' : Bound (Thin N.px N.C S.ε') w1 (fun g j => N.ny g.1 ∨ N.nv g.2 ∨ N.nx j) N.E' S.E'
  q : Frob (st w2 N.q) S.q
  lo : S.lo ^ 2 ≤ ∑ i, ∑ j, st w2 N.r0 i j ^ 2
  L (g j) : N.nx j.1 ∨ N.nh j.2 → Jet.s ∣ N.L g j
  P : Frob (st w2 fun g k => ∑ j, N.L g j * N.δ k j) S.P
  δ : Bound (Thin (fun j => N.px j.1 + N.ph j.2) N.L0 S.ε) w1 (fun g j => N.ny g ∨ N.nx j.1 ∨ N.nh j.2) N.δ S.δ

structure Dir where
  (V M X : Jet ℚ)
  (θ θe F : ℚ)
  (H τ ρ : ℕ → Jet ℚ)
  A : Jet ℚ
  Λ : ℚ
  few : ℕ → List (ℕ × ℚ)
  W : Jet ℚ

/-- The constants of order one. -/
structure Consts where
  (row col : Dir)
  (a C : Jet ℚ)
  n0 : ℕ
  w : ℚ

def Second' (S : ι → Prop) (T : Matrix ι ι ℝ) (θ : ℝ) : Prop :=
  ∀ b : ι → ℝ, (∀ j, ¬ S j → b j = 0) → 0.9 * (b ⬝ᵥ b) < Matrix.vecMul b T ⬝ᵥ b → Second S T θ

structure Channel (j : ℕ) (p : y → ℕ) (M : y → h → y → ℝ) (S : Dir) : Prop where
  all : Second' (fun _ => True) (chan M) S.θ
  even : Second' (fun g => (p g.1 + p g.2) % 2 = 0) (chan M) S.θe
  few : ∀ i ≤ j, ∀ f ∈ S.few i, Few (chan M) (f.1 + 1) f.2

def co4 (a : h → v → h → v → R) (k l u r d) := (a l u r d).co k

/-- The trace norm. -/
def Nuc (T : Matrix ι ι ℝ) (t : ℝ) := ∀ B c, Opn B c → (T * B).trace ≤ t * c

structure Dir.Ring (S : Dir) (a : h → v → h → v → R) : Prop where
  A : JL (fun i : h × v × h × v => a i.1 i.2.1 i.2.2.1 i.2.2.2) (S.A.map (↑))
  Λ : Opn (ring4 (co4 a 0)) (S.Λ ^ 4)
  ρ [DecidableEq h] (n k) : (S.ρ n).co k ≠ 0 → Nuc (ring4 (co4 (line fun _ : Fin n => a) k)) ((S.ρ n).co k ^ 4)

structure Arm (h : Type) where
  {ι : Type}
  [fin : Fintype ι]
  [dec : DecidableEq ι]
  M : ι → h → ι → R

attribute [instance] Arm.fin Arm.dec

/-- An edge with `n` hubs attached. -/
def Arm.grow [DecidableEq v] (E : Arm h) (a : h → v → h → v → R) : ℕ → Arm h := Nat.rec E fun _ E => ⟨CT.grow E.M a⟩

/-- Exchanges `e` and `f`. -/
def swp (k : Fin 12) : Fin 12 := if k.1 / 3 = 1 then k + 3 else if k.1 / 3 = 2 then k - 3 else k
def symco (ε : ℝ) (k) (z : R) := (z.co k + ε * z.co (swp k)) / 2
def Duo (P : ℝ → ℝ → Prop) (t : ℝ) := ∃ c : ℂ, P 1 c.re ∧ P (-1) c.im ∧ ‖c‖ ≤ t

structure Dir.OK (S : Dir) (N : Net R h v x y) : Prop where
  V : JM Opn (.of N.V) (S.V.map (↑))
  M : ∀ k, EdgeLe (fun i u j => (N.top i u j).co k) (S.M.co k)
  X : ∀ k, EdgeLe (fun i u j => (N.X i u j).co k) (S.X.co k)
  F [DecidableEq h] [DecidableEq v] [DecidableEq y] : ∀ n ≤ 2, ((N.row n).map (·.co 0) ^ 4).trace ≤ S.F
  τ [DecidableEq h] [DecidableEq v] [DecidableEq y] (n k) : (S.τ n).co k ≠ 0 → ∀ j ≤ n, ((N.row j).map (·.co k) ^ 4).trace ≤ (S.τ n).co k ^ 4
  H [DecidableEq v] [DecidableEq y] (n k) : (S.H n).co k ≠ 0 → EdgeLe (fun i u j => ((Arm.grow ⟨N.left⟩ N.a n).M i u j).co k) ((S.H n).co k)
  row0 : Channel 0 N.py (fun g l k => (N.left g l k).c000) S
  row2 : Channel 1 (fun g => N.py g.1 + N.pv g.2)
    (grow (fun g l k => (N.left g l k).c000) fun l u r d => (N.a l u r d).c000) S
  ring : S.Ring N.a
  W (k) : Duo (fun ε => Opn (.of fun g i => symco ε k (N.V g i))) ((S.W.map (↑)).co k)

variable [DecidableEq h]

structure Consts.OK (K : Consts) (N : Net R h v x y) : Prop where
  row : K.row.OK N
  col : K.col.OK N.T
  a : ∀ k, HubLe (fun l u r d => (N.a l u r d).co k) (K.a.co k)
  C : ∀ k, S4 (fun g i => (N.C g i).co k) (K.C.co k)
  start : (ring4 (fun l u r d => (N.a l u r d).c000) ^ K.n0).trace ≤ K.w

/-- The weights must be positive, with `1/w2²` close to the jet square of `1/w1²` (entrywise inverses). -/
structure Input where
  (row col : Side)
  (w1 w2 : Jet ℚ)
  consts : Consts

/-- The tensors are normalised so that the four `Z`s are 1. -/
structure Hyp (N : Net R h v x y) (I : Input) : Prop where
  row : SideHyp N I.w1 I.w2 I.row
  col : SideHyp N.T I.w1 I.w2 I.col
  a_graded : ∀ l u r d,
    Graded (N.ph l + N.pv u + N.ph r + N.pv d) (N.nh l ∨ N.nv u ∨ N.nh r ∨ N.nv d) (N.a l u r d)
  C_graded : ∀ g i, Graded (N.py g + N.px i) (N.ny g ∨ N.nx i) (N.C g i)
  z : N.Z00 = 1 ∧ N.Z01 = 1 ∧ N.Z10 = 1 ∧ N.Z11 = 1
  consts : I.consts.OK N

end

end CT
end

section -- CT.Tame
/-! Chessboard estimates: rows, rings and boundary vectors are bounded by products of local norms. -/
set_option maxHeartbeats 60000

namespace CT

open Finset Matrix

variable {h v x y ι κ : Type} [Fintype h] [Fintype v] [Fintype x] [Fintype y] [Fintype ι] [Fintype κ]
  [DecidableEq h] [DecidableEq v] [DecidableEq x] [DecidableEq y] {n p q p' q' : ℕ} [NeZero p] [NeZero q]

theorem trace_submatrix_pow (T : Matrix y y ℝ) (e : x ≃ y) (n : ℕ) : (T.submatrix e e ^ n).trace = (T ^ n).trace :=
  (congrArg trace (map_pow (reindexAlgEquiv ℝ ℝ e.symm) T n)).symm.trans (e.sum_comp (T ^ n).diag)

structure Hub (p q : ℕ) (a : h → v → h → v → ℝ) (t : ℝ) : Prop where
  ud : Sym4 a
  lr : Sym4 (tp a)
  nonneg : 0 ≤ t
  le : (hoop (2 * p) a ^ (2 * q)).trace ≤ (t ^ (2 * p)) ^ (2 * q)

structure Edg (p : ℕ) (M : x → v → x → ℝ) (t : ℝ) : Prop where
  symm : Sym3 M
  nonneg : 0 ≤ t
  le : (chan M ^ (2 * p)).trace ≤ (t ^ 2) ^ (2 * p)

section

variable {a : h → v → h → v → ℝ} {M : y → h → y → ℝ} {M' : x → h → x → ℝ} {s t : ℝ} {r : Fin n → ℝ}

theorem Hub.sch (H : Hub p q a t) : Sch q (hoop (2 * p) a) (t ^ (2 * p)) := ⟨H.lr.hoop, pow_nonneg H.nonneg _, H.le⟩

theorem Hub.T (H : Hub p q a t) : Hub q p (tp a) t := ⟨H.lr, H.ud, H.nonneg, by rw [hoop_tp, pow_right_comm]; /-> ⊢ (hoop (2 * p) a ^ (2 * q)).trace ≤ (t ^ (2 * p)) ^ (2 * q) -/ exact H.le⟩

theorem Hub.up [NeZero p'] [NeZero q'] (H : Hub p q a t) (hp : p ≤ p') (hq : q ≤ q') : Hub p' q' a t :=
  have G := Hub.T ⟨H.1, H.2, H.3, (H.sch.up hq).le⟩
  Hub.T ⟨G.1, G.2, G.3, (G.sch.up hp).le⟩

theorem Edg.sch (H : Edg p M t) : Sch p (chan M) (t ^ 2) := ⟨H.symm.chan, sq_nonneg t, H.le⟩

theorem Edg.up (H : Edg p M t) (hp : p ≤ p') : Edg p' M t := ⟨H.1, H.2, (H.sch.up hp).le⟩

theorem Edg.mono (H : Edg p M s) (g : s ≤ t) : Edg p M t := ⟨H.1, H.2.trans g, (Gauge.mono H.sch (pow_le_pow_left₀ H.2 g _)).le⟩

theorem len_rv {M : Fin (2 * p) → y → h → y → ℝ} {t : _ → ℝ} (H : ∀ i, Edg p (M i) (t i)) :
    Len (rv (edge M)) (∏ i, t i) := by
  refine len_iff.2 ⟨prod_nonneg fun i _ => (H i).nonneg, ?_⟩
  --> ⊢ rv (edge M) ⬝ᵥ rv (edge M) ≤ (∏ i, t i) ^ 2
  grw [← prod_pow, ← holder_trace (two_mul p) fun i => (H i).sch, chain_chan]
  --> ⊢ rv (edge M) ⬝ᵥ rv (edge M) ≤ (chan (edge M)).trace
  exact le_of_eq (by einsum [rv, chan])

theorem sch_cap {a : Fin n → h → v → h → v → ℝ} (G : Edg p M s) (H : ∀ i, Hub p q (a i) (r i)) (G' : Edg p M' t) :
    Sch p (cap M (line a) M') (s * (∏ i, r i) * t) := by
  refine ⟨(Sym4.line (H · |>.ud)).cap G.symm G'.symm,
    mul_nonneg (mul_nonneg G.nonneg (prod_nonneg fun i _ => (H i).nonneg)) G'.nonneg, ?_⟩
  --> ⊢ (cap M (line a) M' ^ (2 * p)).trace ≤ ((s * ∏ i, r i) * t) ^ (2 * p)
  grw [cylinder, le_of_abs_le (((len_rv fun _ => G).vecMul (.chain fun i => (H i).sch.opn)).dot (len_rv fun _ => G'))]
  --> ⊢ ((∏ i, s) * ∏ i, r i ^ (2 * p)) * ∏ i, t ≤ ((s * ∏ i, r i) * t) ^ (2 * p)
  simp only [mul_pow, prod_pow, Fin.prod_const, le_rfl]

theorem sch_loop {a : Fin (2 * p) → h → v → h → v → ℝ} {t : _ → ℝ} (H : ∀ i, Hub p q (a i) (t i)) :
    Sch q (loop (pile a)) (∏ i, t i) := by
  refine ⟨Sym4.loop (.line (H · |>.lr)), prod_nonneg fun i _ => (H i).nonneg, ?_⟩
  --> ⊢ (loop (pile a) ^ (2 * q)).trace ≤ (∏ i, t i) ^ (2 * q)
  rw [trace_loop_pow, ← prod_pow]
  --> ⊢ (chain fun s => hoop (2 * q) (tp (a s))).trace ≤ ∏ x, t x ^ (2 * q)
  exact holder_trace (two_mul p) fun i => (H i).T.sch

theorem len_bv {M : Fin n → x → v → x → ℝ} {C : ι → x → ℝ} {C' : κ → x → ℝ} (G : S4 C s) (h0 : ∀ i, 0 ≤ r i)
    (H : ∀ i, Sch p (chan (M i)) (r i ^ 2)) (G' : S4 C' t) : Len (bv C (edge M) C') (s * (∏ i, r i) * t) := by
  refine len_iff.2 ⟨mul_nonneg (mul_nonneg G.1 (prod_nonneg fun i _ => h0 i)) G'.1, ?_⟩
  --> ⊢ bv C (edge M) C' ⬝ᵥ bv C (edge M) C' ≤ ((s * ∏ i, r i) * t) ^ 2
  grw [mul_pow, mul_pow, ← prod_pow, ← le_of_abs_le (((fr_iff.1 ((s4_iff (A := .of C)).1 G).2).vecMul
    (.chain (H · |>.opn))).dot (fr_iff.1 ((s4_iff (A := .of C')).1 G').2)), chain_chan]
  --> ⊢ … ≤ (fun p => ((of C)ᵀ * of C) p.1 p.2) ᵥ* chan (edge M) ⬝ᵥ fun p => ((of C')ᵀ * of C') p.1 p.2
  exact le_of_eq (by einsum [bv, chan])

theorem sch_grow (G : Edg p M s) (H : Hub p q a t) : Sch p (chan (grow M a)) ((s * t) ^ 2) := by
  refine ⟨(G.symm.grow H.ud).chan, sq_nonneg _, ?_⟩
  --> ⊢ (chan (grow M a) ^ (2 * p)).trace ≤ ((s * t) ^ 2) ^ (2 * p)
  grw [← trace_submatrix_pow _ ends2, ← cap_two M H.lr, (sch_cap G (fun _ => H) G).le, Fin.prod_const]
  --> ⊢ (s * t ^ 2 * s) ^ (2 * p) ≤ ((s * t) ^ 2) ^ (2 * p)
  exact le_of_eq (by ring)

theorem Edg.sum {M : ι → y → h → y → ℝ} {t : ι → ℝ} (H : ∀ i, Edg p (M i) (t i)) : Edg p (fun i u j => ∑ c, M c i u j) (∑ c, t c) := by
  refine ⟨fun i u j => sum_congr rfl fun c _ => (H c).1 i u j, sum_nonneg fun c _ => (H c).2, ?_⟩
  --> ⊢ ((chan fun i u j => ∑ c, M c i u j) ^ (2 * p)).trace ≤ ((∑ c, t c) ^ 2) ^ (2 * p)
  have e (i u j) : edge (fun _ i u j => ∑ c, M c i u j) i u j = ∑ w : Fin (2 * p) → ι, edge (M <| w ·) i u j := by
    simp only [edge, ← Matrix.sum_apply, ← chain_sum fun t c => of fun i j => M c i (u t) j]
    --> ⊢ chain (fun t => of fun i j => ∑ c, M c i (u t) j) i j = chain (fun t => ∑ c, of fun i j => M c i (u t) j) i j
    congr! 2; ext; /-> x✝ : Fin (2 * p)  ⊢ of (fun i j => ∑ c, M c i (u x✝) j) i✝ j✝ = (∑ c, of fun i j => M c i (u x✝) j) i✝ j✝ -/ simp [Matrix.sum_apply]
  --> e : ∀ (i : y) (u : Fin (2 * p) → h) (j : y), edge (fun x i u j => ∑ c, M c i u j) i u j = ∑ w, edge (fun x => M (w x)) i u j
  grw [pow_right_comm, Fintype.sum_pow, ← (len_iff.1 (Gauge.sum (S := univ) fun (w : _ → ι) _ => len_rv (H <| w ·))).2, ← chain_const, chain_chan]
  --> ⊢ (chan (edge fun x i u j => ∑ c, M c i u j)).trace ≤ (∑ p_1, rv (edge fun x => M (p_1 x))) ⬝ᵥ ∑ p_1, rv (edge fun x => M (p_1 x))
  exact le_of_eq (by einsum [rv, chan, e, Finset.sum_apply])

end

def JE (p : ℕ) (M : x → v → x → R) (t : R) := ∀ k, Edg p (fun i u j => (M i u j).co k) (t.co k)

structure Tame (N : Net R h v x y) (p q : ℕ) (a M M' : R) : Prop where
  hub (k) : Hub p q (fun l u r d => (N.a l u r d).co k) (a.co k)
  top (k) : Edg q (fun i u j => (N.top i u j).co k) (M.co k)
  left (k) : Edg p (fun i u j => (N.left i u j).co k) (M'.co k)

def JS (C : ι → κ → R) (t : R) : Prop := ∀ k, S4 (fun i j => (C i j).co k) (t.co k)

namespace Tame

variable {N : Net R h v x y} {a M M' t : R} (H : Tame N p q a M M')
include H

theorem T : Tame N.T q p a M' M := ⟨fun k => (H.hub k).T, H.left, H.top⟩

theorem cap [DecidableEq ι] [DecidableEq κ] {A : ι → h → ι → R} {B : κ → h → κ → R} {s : R} (f : JE p A s) (g : JE p B t) : JM (Sch p) (cap A (line fun _ : Fin n => N.a) B) (s * a ^ n * t) :=
  .of_ex (fun _ _ => .sum fun _ => .sum fun _ => .mul (.mul (.co _) (.chain fun _ _ _ => .co _)) (.co _))
    (.mul (.mul (.co _) (.pow (.co _) n)) (.co _)) fun k => (sch_cap (f k.1.1) (H.hub <| k.1.2 ·) (g k.2) :)

theorem hoop : JM (Sch q) (hoop (2 * p) N.a) (a ^ (2 * p)) :=
  .of_ex (fun _ _ => .sum fun _ => .chain fun _ _ _ => .co _) (.pow (.co _) _) fun k => (sch_loop (H.hub <| k ·) :)

theorem grow [DecidableEq ι] {A : ι → h → ι → R} (G : JE p A t) : JE p (grow A N.a) (t * a) := fun k => by
  --> ⊢ Edg p (fun i u j => Jet.co (CT.grow A N.a i u j) k) (Jet.co (t * a) k)
  convert Edg.sum fun c : Jet.pairs k => ⟨(G c.1.1).1.grow (H.hub c.1.2).1, mul_nonneg (G _).2 (H.hub _).3, (sch_grow (G _) (H.hub _)).le⟩
  --> x✝² : ι × v;  x✝¹ : h;  x✝ : ι × v
  --> ⊢ Jet.co (CT.grow A N.a x✝² x✝¹ x✝) k = ∑ c, CT.grow (fun i u j => Jet.co (A i u j) (↑c).1) (fun l u r d => Jet.co (N.a l u r d) (↑c).2) x✝² x✝¹ x✝
  all_goals simp only [CT.grow, Jet.co_sum, Jet.co_mul, ← sum_coe_sort (Jet.pairs k)]
  --> ⊢ ∑ x_1, ∑ i, Jet.co (A x✝².1 x_1 x✝.1) (↑i).1 * Jet.co (N.a x_1 x✝².2 x✝¹ x✝.2) (↑i).2 = ∑ c, ∑ x_1, Jet.co (A x✝².1 x_1 x✝.1) (↑c).1 * Jet.co (N.a x_1 x✝².2 x✝¹ x✝.2) (↑c).2
  exact sum_comm

theorem rvec : JL (N.rvec (2 * p)) (M' ^ (2 * p)) :=
  .of_ex (fun _ => .sum fun _ => .chain fun _ _ _ => .co _) (.pow (.co _) _) fun k => (len_rv (H.left <| k ·) :)

theorem bvM {C : ι → x → R} (G : JS C t) (n : ℕ) : JL (bv C (edge fun _ : Fin n => N.top) C) (t * M ^ n * t) :=
  .of_ex (fun _ => .sum fun _ => .sum fun _ => .mul (.mul (.co _) (.chain fun _ _ _ => .co _)) (.co _))
    (.mul (.mul (.co _) (.pow (.co _) n)) (.co _)) fun k =>
    (len_bv (G k.1.1) (fun i => (H.top (k.1.2 i)).nonneg) (fun i => (H.top (k.1.2 i)).sch) (G k.2) :)


end Tame

end CT
end

section -- CT.Up
/-! Upper bounds in fixed point, for evaluation in the kernel.  Sharing is left to its `whnf` cache. -/

set_option maxHeartbeats 60000

namespace CT

noncomputable section

open Jet

def real (t : Jet ℚ) : R := t.map (↑)

@[simp] theorem co_real (t : Jet ℚ) (k : Fin 12) : (real t).co k = t.co k := co_map ..

def had (Θ Y : R) : R := ofFn fun k => Θ.co k * Y.co k

def alt {α : Type} (θe θ : α) : Jet α := ofFn fun k => if par k = 0 then θe else θ

def Sat {α : Type} (o : Option α) (P : α → Prop) : Prop := ∀ a, o = some a → P a

def need (c : Prop) [Decidable c] : Option Unit := if c then some () else none

namespace Sat

variable {α β : Type} {o : Option α} {P P' : α → Prop} {Q : β → Prop}

theorem pure {a : α} (h : P a) : Sat (pure a) P := fun _ e => Option.some.inj e ▸ h

theorem bind {f : α → Option β} (h : Sat o P) (g : ∀ a, P a → Sat (f a) Q) : Sat (o >>= f) Q := fun b e =>
  have ⟨a, e1, e2⟩ := Option.bind_eq_some_iff.1 e
  g a (h a e1) b e2

theorem need {c : Prop} {_ : Decidable c} (h : c → Sat o P) : Sat (need c >>= fun _ => o) P :=
  bind (P := fun _ => c) (by simp [Sat, CT.need]) fun _ => h

theorem mono (h : Sat o P) (g : ∀ a, P a → P' a) : Sat o P' := fun a e => g a (h a e)

end Sat

abbrev U := Jet ℕ

namespace U

/-- Not a power of 2, since literals are hashed by their low bits. -/
def S : ℕ := nat_lit 21847450052839212624230656502990235142567050104912751880812823948662932355201

def frc (n : ℕ) (k : ℕ → U) : U := Nat.rec 0 (fun n _ => k n) (n.add (nat_lit 1))

def mk (a0 a1 a2 a3 a4 a5 a6 a7 a8 a9 a10 a11 : ℕ) : U :=
  frc a0 fun a0 => frc a1 fun a1 => frc a2 fun a2 => frc a3 fun a3 => frc a4 fun a4 => frc a5 fun a5 => frc a6 fun a6 => frc a7 fun a7 => frc a8 fun a8 => frc a9 fun a9 => frc a10 fun a10 => frc a11 fun a11 =>
  ⟨a0, a1, a2, a3, a4, a5, a6, a7, a8, a9, a10, a11⟩

def rnd (n : ℕ) : ℕ := (n.div S).add (nat_lit 1)

def zip (f : ℕ → ℕ → ℕ) (x y : U) : U :=
  Jet.rec (fun a0 a1 a2 a3 a4 a5 a6 a7 a8 a9 a10 a11 => Jet.rec (fun b0 b1 b2 b3 b4 b5 b6 b7 b8 b9 b10 b11 => mk
    (f a0 b0) (f a1 b1) (f a2 b2) (f a3 b3) (f a4 b4) (f a5 b5) (f a6 b6) (f a7 b7) (f a8 b8) (f a9 b9) (f a10 b10) (f a11 b11)) y) x

def mul (x y : U) : U :=
  Jet.rec (fun a0 a1 a2 a3 a4 a5 a6 a7 a8 a9 a10 a11 => Jet.rec (fun b0 b1 b2 b3 b4 b5 b6 b7 b8 b9 b10 b11 => mk
    (rnd (a0.mul b0))
    (rnd ((a0.mul b1).add (a1.mul b0)))
    (rnd (((a0.mul b2).add (a1.mul b1)).add (a2.mul b0)))
    (rnd ((a0.mul b3).add (a3.mul b0)))
    (rnd ((((a0.mul b4).add (a1.mul b3)).add (a3.mul b1)).add (a4.mul b0)))
    (rnd ((((((a0.mul b5).add (a1.mul b4)).add (a2.mul b3)).add (a3.mul b2)).add (a4.mul b1)).add (a5.mul b0)))
    (rnd ((a0.mul b6).add (a6.mul b0)))
    (rnd ((((a0.mul b7).add (a1.mul b6)).add (a6.mul b1)).add (a7.mul b0)))
    (rnd ((((((a0.mul b8).add (a1.mul b7)).add (a2.mul b6)).add (a6.mul b2)).add (a7.mul b1)).add (a8.mul b0)))
    (rnd ((((a0.mul b9).add (a3.mul b6)).add (a6.mul b3)).add (a9.mul b0)))
    (rnd ((((((((a0.mul b10).add (a1.mul b9)).add (a3.mul b7)).add (a4.mul b6)).add (a6.mul b4)).add (a7.mul b3)).add (a9.mul b1)).add (a10.mul b0)))
    (rnd ((((((((((((a0.mul b11).add (a1.mul b10)).add (a2.mul b9)).add (a3.mul b8)).add (a4.mul b7)).add (a5.mul b6)).add (a6.mul b5)).add (a7.mul b4)).add (a8.mul b3)).add (a9.mul b2)).add (a10.mul b1)).add (a11.mul b0)))) y) x

def add := zip Nat.add
def sup := zip fun a b => a.add (b.sub a)
def had := zip fun a b => rnd (a.mul b)
def smul (n : ℕ) (x : U) := zip (fun _ => n.mul) x x
def one : U := const S
def ofQ (q : ℚ) : ℕ := q.num.natAbs * S / q.den + 1
def ofJ (t : Jet ℚ) : U := zip (fun a _ => a) (t.map ofQ) 0
def set0 (x : U) (q : ℚ) : U := { x with c000 := ofQ q }
def toQ (n : ℕ) : ℚ := mkRat n S

scoped infixl:70 " *ᵤ " => mul
scoped infixl:65 " +ᵤ " => add
scoped infixr:73 " •ᵤ " => smul

def iter (x : U) (f : ℕ → U → U) (n : ℕ) : U := Nat.rec x f n
def pow (x : U) := iter one fun _ y => y *ᵤ x
def sum (f : ℕ → U) (i j : ℕ) := iter 0 (fun n y => y +ᵤ f (i.add n)) (j - i)
def le (x y : U) : Bool := Jet.rec (fun a0 a1 a2 a3 a4 a5 a6 a7 a8 a9 a10 a11 =>
  (a0 + a1 + a2 + a3 + a4 + a5 + a6 + a7 + a8 + a9 + a10 + a11).beq 0) (zip Nat.sub x y)

scoped infixr:75 " ^ᵤ " => pow

def val (x : U) : R := x.map fun n : ℕ => n / S

def Le (x : R) (X : U) : Prop := |x| ≤ val X

variable {x y : R} {X Y : U} {k : Fin 12} {n : ℕ}

theorem iter_zero (f) : iter X f 0 = X := (rfl)

theorem iter_succ (f) : iter X f (n + 1) = f n (iter X f n) := (rfl)

theorem S_pos : (0 : ℝ) < S := Nat.cast_pos.2 (by decide +kernel)

theorem co_val : (val X).co k = X.co k / S := co_map ..

theorem co_zip {f} : (zip f X Y).co k = f (X.co k) (Y.co k) := by
  cases X; cases Y; /-> c000✝¹ c100✝¹ c200✝¹ c010✝¹ c110✝¹ c210✝¹ c001✝¹ c101✝¹ c201✝¹ c011✝¹ c111✝¹ c211✝¹ c000✝ c100✝ c200✝ c010✝ c110✝ c210✝ c001✝ c101✝ c201✝ c011✝ c111✝ c211✝ : ℕ  ⊢ (long) -/ exact co_ofFn (fun k => f (co ⟨_, _, _, _, _, _, _, _, _, _, _, _⟩ k) (co ⟨_, _, _, _, _, _, _, _, _, _, _, _⟩ k)) k

theorem nonneg (X : U) : 0 ≤ val X := nonneg_iff.2 fun k => by rw [co_val]; /-> ⊢ 0 ≤ ↑(co X k) / ↑S -/ positivity

theorem val_one : val one = 1 := by simp [val, one, map, const, S_pos.ne']; /-> ⊢ { c000 := 1, c100 := 0, c200 := 0, c010 := 0, c110 := 0, c210 := 0, c001 := 0, c101 := 0, c201 := 0, c011 := 0, c111 := 0, c211 := 0 } = 1 -/ rfl

theorem div_le (a b : ℕ) : (a / b : ℝ) ≤ (a / b + 1 : ℕ) := by
  simpa [Nat.floor_div_eq_div] using (Nat.lt_floor_add_one (a / b : ℝ)).le

theorem le_rnd (n : ℕ) : (n / S / S : ℝ) ≤ rnd n / S :=
  div_le_div_of_nonneg_right (div_le ..) S_pos.le

theorem le_ofQ (q : ℚ) : |(q : ℝ)| ≤ ofQ q / S := by
  refine (le_div_iff₀ S_pos).2 (le_of_eq_of_le ?_ (div_le ..))
  --> ⊢ |↑q| * ↑S = ↑(q.num.natAbs * S) / ↑q.den
  simp [Rat.cast_def, abs_div, div_mul_eq_mul_div]

theorem cast_toQ : (toQ n : ℝ) = n / S := by simp [toQ, Rat.mkRat_eq_div]

theorem val_le (h : ∀ k, X.co k ≤ Y.co k) : val X ≤ val Y := fun k => by grw [co_val, co_val, h]

theorem le_sup : val X ≤ val (sup X Y) ∧ val Y ≤ val (sup X Y) := by
  constructor <;> refine val_le fun k => ?_ <;> simp only [sup, co_zip, Nat.add_eq, Nat.sub_eq] <;> omega

theorem of_le (h : le X Y) : val X ≤ val Y := val_le fun k => Nat.le_of_sub_eq_zero <| by
  --> ⊢ co X k - co Y k = 0
  refine (co_zip (f := Nat.sub)).symm.trans (Finset.sum_eq_zero_iff.1 ?_ k (Finset.mem_univ k))
  --> ⊢ ∑ i, co (zip Nat.sub X Y) i = 0
  unfold le at h
  --> h : rec (fun a0 a1 a2 a3 a4 a5 a6 a7 a8 a9 a10 a11 => (a0 + a1 + a2 + a3 + a4 + a5 + a6 + a7 + a8 + a9 + a10 + a11).beq 0) (zip Nat.sub X Y) = true
  generalize zip Nat.sub X Y = Z at h
  --> Z : U;  h : rec … Z = true  ⊢ ∑ i, co Z i = 0
  cases Z
  --> c000✝ c100✝ c200✝ c010✝ c110✝ c210✝ c001✝ c101✝ c201✝ c011✝ c111✝ c211✝ : ℕ
  --> h : rec … { c000 := c000✝, c100 := c100✝, c200 := c200✝, c010 := c010✝, c110 := c110✝, c210 := c210✝, c001 := c001✝, c101 := c101✝, c201 := c201✝, c011 := c011✝, c111 := c111✝, c211 := c211✝ } = true
  --> ⊢ ∑ i, { c000 := c000✝, c100 := c100✝, c200 := c200✝, c010 := c010✝, c110 := c110✝, c210 := c210✝, c001 := c001✝, c101 := c101✝, c201 := c201✝, c011 := c011✝, c111 := c111✝, c211 := c211✝ }.co i = 0
  simp only [Fin.sum_univ_castSucc, Fin.sum_univ_zero, zero_add]
  exact Nat.eq_of_beq_eq_true h

namespace Le

theorem le (h : Le x X) : x ≤ val X := (le_abs_self x).trans h

theorem refl (X : U) : Le (val X) X := (abs_of_nonneg (nonneg X)).le

theorem one : Le 1 one := val_one ▸ refl _

theorem of_co (h : ∀ k, |x.co k| ≤ X.co k / S) : Le x X := abs_le_iff.2 fun k => co_val ▸ h k

theorem co (h : Le x X) (k) : |x.co k| ≤ X.co k / S := co_val ▸ abs_le_iff.1 h k

theorem add (h : Le x X) (g : Le y Y) : Le (x + y) (X +ᵤ Y) :=
  (abs_add_le' h g).trans fun k => by simp [co_val, U.add, co_zip, add_div]

theorem mul (h : Le x X) (g : Le y Y) : Le (x * y) (X *ᵤ Y) := (abs_mul_le h g).trans fun k => by
  --> ⊢ Jet.co (X.val * Y.val) k ≤ Jet.co (X *ᵤ Y).val k
  rw [show X *ᵤ Y = (X * Y).map rnd by cases X; cases Y; rfl, co_val, co_map]
  --> ⊢ Jet.co (X.val * Y.val) k ≤ ↑(rnd (Jet.co (X * Y) k)) / ↑S
  refine le_of_eq_of_le ?_ (le_rnd _)
  --> ⊢ Jet.co (X.val * Y.val) k = ↑(Jet.co (X * Y) k) / ↑S / ↑S
  simp only [co_mul, co_val, Nat.cast_sum, Nat.cast_mul, Finset.sum_div, div_mul_div_comm, div_div]

theorem smul (h : Le x X) : Le (n • x) (n •ᵤ X) := of_co fun k => by
  --> ⊢ |Jet.co (n • x) k| ≤ ↑(Jet.co (n •ᵤ X) k) / ↑S
  grw [co_smul, abs_nsmul, h.co]; /-> ⊢ n • (↑(Jet.co X k) / ↑S) ≤ ↑(Jet.co (n •ᵤ X) k) / ↑S -/ simp [U.smul, co_zip, mul_div_assoc]

theorem had (h : Le x X) (g : Le y Y) : Le (CT.had x y) (had X Y) := of_co fun k => by
  --> ⊢ |Jet.co (CT.had x y) k| ≤ ↑(Jet.co (X.had Y) k) / ↑S
  grw [CT.had, co_ofFn, abs_mul, h.co, g.co, U.had, co_zip, ← le_rnd]; /-> ⊢ ↑(Jet.co X k) / ↑S * (↑(Jet.co Y k) / ↑S) ≤ ↑((Jet.co X k).mul (Jet.co Y k)) / ↑S / ↑S -/ simp [div_mul_div_comm, div_div]

theorem pow (h : Le x X) : Le (x ^ n) (X ^ᵤ n) := by
  induction n with
  --> ⊢ Le (x ^ 0) (X ^ᵤ 0)
  | zero => rw [U.pow, iter_zero]; /-> ⊢ Le (x ^ 0) U.one -/ exact one
  --> ih : Le (x ^ n) (X ^ᵤ n)  ⊢ Le (x ^ (n + 1)) (X ^ᵤ (n + 1))
  | succ n ih => rw [pow_succ, U.pow, iter_succ]; /-> ⊢ Le (x ^ n * x) (U.one.iter (fun x y => y *ᵤ X) n *ᵤ X) -/ exact (ih.mul h :)

theorem real (t : Jet ℚ) : Le (real t) (ofJ t) := of_co fun k => by simp only [co_real, ofJ, co_zip, co_map, le_ofQ]

theorem alt (a b : ℚ) : Le (alt (a : ℝ) b) (ofJ (alt a b)) := real (CT.alt a b)

theorem set0 {q : ℚ} (h : Le x X) : Le (x.set0 q) (set0 X q) := of_co <| Fin.cases (le_ofQ q) fun k => by
  --> ⊢ |Jet.co (Jet.set0 x ↑q) k.succ| ≤ ↑(Jet.co (X.set0 q) k.succ) / ↑S
  have := h.co k.succ
  --> this : |Jet.co x k.succ| ≤ ↑(Jet.co X k.succ) / ↑S
  fin_cases k <;> exact this

theorem sum (f : ℕ → U) (i j : ℕ) : Le (∑ k ∈ .Ico i j, val (f k)) (sum f i j) := by
  rw [Finset.sum_Ico_eq_sum_range, U.sum]
  --> ⊢ Le (∑ k ∈ Finset.range (j - i), (f (i + k)).val) (iter 0 (fun n y => y +ᵤ f (i.add n)) (j - i))
  induction j - i with
  --> ⊢ Le (∑ k ∈ Finset.range 0, (f (i + k)).val) (iter 0 (fun n y => y +ᵤ f (i.add n)) 0)
  | zero => simp [Le, nonneg]
  --> n : ℕ;  ih : Le (∑ k ∈ Finset.range n, (f (i + k)).val) (iter 0 (fun n y => y +ᵤ f (i.add n)) n)
  --> ⊢ Le (∑ k ∈ Finset.range (n + 1), (f (i + k)).val) (iter 0 (fun n y => y +ᵤ f (i.add n)) (n + 1))
  | succ n ih => rw [Finset.sum_range_succ, iter_succ]; /-> ⊢ Le (∑ x ∈ Finset.range n, (f (i + x)).val + (f (i + n)).val) (iter 0 (fun n y => y +ᵤ f (i.add n)) n +ᵤ f (i.add n)) -/ exact ih.add (refl _)

end Le

/-- Proves `x ≤ val X` when `x` and `X` have the same shape. -/
macro "round_up" : tactic => `(tactic| (apply Le.le; repeat with_reducible first
  | exact Le.refl _ | exact Le.one | exact Le.real _ | exact Le.alt _ _ | apply Le.add | apply Le.mul
  | apply Le.smul | apply Le.pow | apply Le.had | apply Le.set0))

def fix (f : U → U) (ok : U → Bool) : U → Option U :=
  Nat.rec (fun _ => none) (fun _ ih x => cond (ok x) (some x) (ih (f x))) 40

theorem fix_ok (f ok X) : Sat (fix f ok X) (ok ·) := by
  unfold fix
  --> ⊢ Sat (Nat.rec (motive := fun x => U → Option U) (fun x => none) (fun x ih x_1 => bif ok x_1 then some x_1 else ih (f x_1)) 40 X) fun x => ok x = true
  induction 40 generalizing X with
  --> ⊢ Sat (Nat.rec (motive := fun x => U → Option U) (fun x => none) … 0 X) fun x => ok x = true
  | zero => nofun
  | succ n ih =>
    --> n : ℕ
    --> ih : ∀ (X : U), Sat (Nat.rec (motive := fun x => U → Option U) (fun x => none) (fun x ih x_1 => bif ok x_1 then some x_1 else ih (f x_1)) n X) fun x => ok x = true
    --> ⊢ Sat (Nat.rec (motive := fun x => U → Option U) (fun x => none) … (n + 1) X) fun x => ok x = true
    dsimp only
    --> ⊢ Sat (bif ok X then some X else Nat.rec (motive := fun x => U → Option U) (fun x => none) … n (f X)) fun x => ok x = true
    cases h : ok X
    --> h : ok X = false  ⊢ Sat (bif false then some X else …) fun x => ok x = true
    exacts [ih _, .pure h]

def slack := had (ofJ (alt 1.0001 1.0001))

def geom (x : U) : Option U := fix (fun G => slack (one +ᵤ x *ᵤ G)) (fun G => le (one +ᵤ x *ᵤ G) G) (one +ᵤ x)

theorem geom_ok (X : U) : Sat (geom X) fun G => ∀ {x}, 0 ≤ x → x ≤ val X → Geo x (val G) :=
  (fix_ok _ _ _).mono fun _ h _ => Geo.mono ⟨nonneg _, nonneg _, le_trans (by round_up) (of_le h)⟩

end U

def up (x : ℚ) : ℚ := U.toQ (U.ofQ x)

theorem le_up (x : ℚ) : x ≤ up x := Rat.cast_le.1 ((le_of_abs_le (U.le_ofQ x)).trans U.cast_toQ.ge)

def bisect (N p : ℕ) : ℕ := Nat.rec 65536 (fun i t =>
  let t' := t.sub (Nat.shiftRight 32768 i); cond (N.ble (t'.pow p)) t' t) 16

def root (x : ℚ) (p : ℕ) : ℚ :=
  let c := mkRat (bisect (x.num.toNat * 65536 ^ p / x.den + 1) p) 65536
  if x ≤ c ^ p then c else max 1 x

theorem root_nonneg (x : ℚ) (p : ℕ) : (0 : ℝ) ≤ root x p := by
  simp only [Rat.cast_nonneg, root, Rat.mkRat_eq_div]; /-> ⊢ 0 ≤ if x ≤ (↑↑(bisect (x.num.toNat * 65536 ^ p / x.den + 1) p) / ↑65536) ^ p then ↑↑(bisect (x.num.toNat * 65536 ^ p / x.den + 1) p) / ↑65536 else max 1 x -/ positivity

theorem le_root (x : ℚ) {p : ℕ} (h : p ≠ 0) : (x : ℝ) ≤ root x p ^ p := by
  norm_cast
  --> ⊢ x ≤ root x p ^ p
  simp only [root]
  --> ⊢ x ≤ (if x ≤ mkRat (↑(bisect (x.num.toNat * 65536 ^ p / x.den + 1) p)) 65536 ^ p then mkRat (↑(bisect (x.num.toNat * 65536 ^ p / x.den + 1) p)) 65536 else max 1 x) ^ p
  split_ifs with g
  --> g : x ≤ mkRat (↑(bisect (x.num.toNat * 65536 ^ p / x.den + 1) p)) 65536 ^ p
  --> ⊢ x ≤ mkRat (↑(bisect (x.num.toNat * 65536 ^ p / x.den + 1) p)) 65536 ^ p
  exacts [g, (le_max_right ..).trans (le_self_pow₀ (le_max_left ..) h)]

attribute [irreducible] U.S U.mul U.add U.sup U.had U.smul U.pow U.sum U.le U.ofQ U.ofJ U.toQ U.fix U.geom up root

end

end CT
end

section -- CT.Ell
/-! The norms of the coefficients of a source lie in an ellipsoid.  A Schur test bounds a quadratic form on a product of them. -/
set_option maxHeartbeats 60000

namespace CT

noncomputable section

open Finset Matrix Jet
open U hiding had
open scoped U

variable {P P' ι : Type} [Fintype P] [Fintype P'] [Fintype ι] {w q b ρ ρ' t t' x y x₁ x₂ y₁ y₂ a c d : R} {k : Fin 12} {n : ℕ}
  {A B X Y : U}

def pair (c x : R) : ℝ := ∑ k, c.co k * x.co k

theorem pair_add : pair c (x + y) = pair c x + pair c y := by simp [pair, mul_add, sum_add_distrib]

theorem pair_mon : pair c (mon k) = c.co k := by simp [pair, mon]

theorem pair_mono (h : 0 ≤ c) (g : x ≤ y) : pair c x ≤ pair c y :=
  sum_le_sum fun k _ => mul_le_mul_of_nonneg_left (g k) (co_nonneg h k)

theorem Ex.pair {m : P → _} {β} (h : Ex m y β) (c x) (t : ℝ) : pair c (t • (x * y)) = ∑ p, t * pair c (x * (m p).1) * β p := by
  have (z : R) (r k) : (z * algebraMap ℝ R r).co k = r * z.co k := by rw [mul_comm, ← Algebra.smul_def, co_smul]; /-> ⊢ r • Jet.co z k = r * Jet.co z k -/ rfl
  rw [h]
  --> ⊢ CT.pair c (t • (x * ∑ p, ↑(m p) * (algebraMap ℝ R) (β p))) = ∑ p, t * CT.pair c (x * ↑(m p)) * β p
  einsum [CT.pair, co_smul, smul_eq_mul, co_sum, ← mul_assoc x, this]

def Monom (x : R) : Prop := x = 0 ∨ ∃ k, x = mon k

theorem Monom.mon (k) : Monom (mon k) := .inr ⟨k, rfl⟩

attribute [local instance high] Jet.decPairs in
theorem Monom.mul : Monom x → Monom y → Monom (x * y)
  | .inl h, _ | _, .inl h => .inl (by simp [h])
  | .inr ⟨i, h⟩, .inr ⟨j, g⟩ => by
    --> ⊢ Monom (x * y)
    have e (k) : (x * y).co k = if (i, j) ∈ pairs k then 1 else 0 := by
      simp [h, g, co_mul, Jet.mon, ← ite_and, and_comm (a := _ = j), ← Prod.ext_iff (y := (i, j))]
    have : ∀ i j, (∀ k, (i, j) ∉ pairs k) ∨ ∀ k, (i, j) ∈ pairs k ↔ k = i + j := by decide +kernel
    exact (this i j).imp (fun h => ext_co (by simp [e, h])) fun h => ⟨i + j, ext_co (by simp [e, h, Jet.mon])⟩

theorem Monom.prod {m : P → {x : R // 0 ≤ x}} (h : ∀ p, Monom (m p)) : Monom (∏ p, m p).1 :=
  prod_induction m (Monom ·.1) (fun _ _ => .mul) (.mon 0) fun p _ => h p

/-- If `t` is a constant, this says that `∑ ρ_k² / q_k ≤ t²`. -/
structure Ell (w q b ρ t : R) : Prop where
  box : ρ ≤ t * b
  dual (c : R) : 2 * pair c ρ ≤ pair (had c c) (had (w.map (·⁻¹)) t * q) + pair w t

theorem had_add : had c (x + y) = had c x + had c y := ext_co (by simp [had, mul_add])

theorem had_zero : had c 0 = 0 := ext_co (by simp [had])

namespace Ell

theorem zero : Ell w q b 0 0 := ⟨by simp, by simp [pair, had_zero]⟩

theorem add (h : Ell w q b ρ t) (g : Ell w q b ρ' t') : Ell w q b (ρ + ρ') (t + t') :=
  ⟨add_mul t t' b ▸ add_le_add h.1 g.1, fun c => by simp only [had_add, add_mul, pair_add]; /-> ⊢ 2 * (pair c ρ + pair c ρ') ≤ pair (had c c) (had (Jet.map (fun x => x⁻¹) w) t * q) + pair (had c c) (had (Jet.map (fun x => x⁻¹) w) t' * q) + (pair w t + pair w t') -/ linarith [h.2 c, g.2 c]⟩

variable {m : P → {x : R // 0 ≤ x}} {ω β : P → ℝ} (hw : ∀ k, 0 < w.co k) (hm : ∀ p, Monom (m p) ∧ 0 < ω p)
  (hq : Ex m q fun p => (ω p)⁻¹ * (ω p)⁻¹) (hb : Ex m b fun p => (ω p)⁻¹)
include hw hm hq hb

theorem base {t : ℝ} (hρ : Ex m ρ β) (H : Len (ω * β) t) (hx : Monom x) : Ell w q b (x * ρ) (t • x) := by
  obtain rfl | ⟨k, e⟩ := id hx
  --> hx : Monom 0  ⊢ Ell w q b (0 * ρ) (t • 0)
  · simpa using zero
  --> k : Fin 12;  e : x = mon k
  rw [← one_smul ℝ (x * ρ)]
  --> ⊢ Ell w q b (1 • (x * ρ)) (t • x)
  refine ⟨fun j => ?_, fun c => ?_⟩
  --> j : Fin 12  ⊢ co (1 • (x * ρ)) j ≤ co (t • x * b) j
  · have (y : R) : y.co j = pair (mon j) y := by simp [pair, mon]
    rw [this, this, smul_mul_assoc, hρ.pair, hb.pair]
    --> ⊢ ∑ p, 1 * pair (mon j) (x * ↑(m p)) * β p ≤ ∑ p, t * pair (mon j) (x * ↑(m p)) * (ω p)⁻¹
    refine sum_le_sum fun p _ => ?_
    --> p : P;  x✝ : p ∈ univ
    --> ⊢ 1 * pair (mon j) (x * ↑(m p)) * β p ≤ t * pair (mon j) (x * ↑(m p)) * (ω p)⁻¹
    rw [← this]
    --> ⊢ 1 * co (x * ↑(m p)) j * β p ≤ t * co (x * ↑(m p)) j * (ω p)⁻¹
    linear_combination mul_le_mul_of_nonneg_left ((le_div_iff₀' (hm p).2).2 (le_of_abs_le ((PiLp.norm_apply_le _ p).trans H)))
      (co_nonneg (mul_nonneg (e ▸ mon_nonneg k : 0 ≤ x) (m p).2) j)
  --> c : R
  --> ⊢ 2 * pair c (1 • (x * ρ)) ≤ pair (had c c) (had (Jet.map (fun x => x⁻¹) w) (t • x) * q) + pair w (t • x)
  have h1 : had (w.map (·⁻¹)) (t • x) = (t / w.co k) • x := ext_co fun j => by
    --> j : Fin 12  ⊢ co (had (Jet.map (fun x => x⁻¹) w) (t • x)) j = co ((t / co w k) • x) j
    by_cases h : j = k <;> simp [had, e, mon, h, inv_mul_eq_div]
  have h2 (p) : pair (had c c) (x * m p) = pair c (x * m p) * pair c (x * m p) := by
    obtain e | ⟨j, e⟩ := hx.mul (hm p).1 <;> simp [e, pair, mon, had]
  obtain ⟨r, -, h3, h4⟩ := exists_len fun p => pair c (x * m p) * (ω p)⁻¹
  --> r : ℝ
  --> h3 : ((fun p => pair c (x * ↑(m p)) * (ω p)⁻¹) ⬝ᵥ fun p => pair c (x * ↑(m p)) * (ω p)⁻¹) = r ^ 2
  --> h4 : Len (fun p => pair c (x * ↑(m p)) * (ω p)⁻¹) r
  rw [h1, smul_mul_assoc, hρ.pair, hq.pair, show pair w (t • x) = w.co k * t by simp [e, pair, mon]]
  --> ⊢ 2 * ∑ p, 1 * pair c (x * ↑(m p)) * β p ≤ ∑ p, t / co w k * pair (had c c) (x * ↑(m p)) * ((ω p)⁻¹ * (ω p)⁻¹) + co w k * t
  have := hw k
  --> this : 0 < co w k
  calc _ ≤ 2 * (r * t) := by
        grw [← le_of_abs_le (h4.dot H), dotProduct]
        --> ⊢ 2 * ∑ p, 1 * pair c (x * ↑(m p)) * β p ≤ 2 * ∑ i, pair c (x * ↑(m i)) * (ω i)⁻¹ * (ω * β) i
        simp [mul_assoc, (hm _).2.ne']
    _ ≤ t / w.co k * r ^ 2 + w.co k * t := by field_simp; /-> ⊢ 2 * r * t * co w k ≤ t * (r ^ 2 + co w k ^ 2) -/ linarith [mul_nonneg (Gauge.nonneg H) (sq_nonneg (r - w.co k))]
    _ = _ := congrArg (· + _) (by einsum [← h3, h2])

theorem of_ex {m' : P' → {x : R // 0 ≤ x}} {z : ι → R} {C : ι → P' × P → ℝ} {s : P' → ℝ} (hz : ∀ i, Ex (fun p => m' p.1 * m p.2) (z i) (C i))
    (ht : Ex m' t s) (H : ∀ x, Monom (m' x) ∧ ∀ k, (m' x).1 = mon k → Fr (.of fun p i => ω p * C i (x, p)) (d.co k * s x)) :
    ∃ ρ, JL z ρ ∧ Ell w q b ρ (had d t) := by
  choose β _ h1 h2 using fun p => exists_len (C · p)
  --> β : P' × P → ℝ;  h✝ : ∀ (p : P' × P), 0 ≤ β p
  --> h1 : ∀ (p : P' × P), ((fun x => C x p) ⬝ᵥ fun x => C x p) = β p ^ 2
  --> h2 : ∀ (p : P' × P), Len (fun x => C x p) (β p)
  refine ⟨∑ x, (m' x).1 * ∑ p, (m p).1 * algebraMap ℝ R (β (x, p)), .of_ex hz (by einsum [Ex, Nonneg.coe_mul]) h2, ?_⟩
  --> ⊢ Ell w q b (∑ x, ↑(m' x) * ∑ p, ↑(m p) * (algebraMap ℝ R) (β (x, p))) (had d t)
  rw [ht]
  --> ⊢ Ell w q b … (had d (∑ p, ↑(m' p) * (algebraMap ℝ R) (s p)))
  refine sum_hom_rel (r := fun ρ t => Ell w q b ρ (had d t)) (by rw [had_zero]; exact zero) fun x _ _ h => had_add ▸ add ?_ h
  --> x : P';  h : Ell w q b x✝¹ (had d x✝)
  --> ⊢ Ell w q b (↑(m' x) * ∑ p, ↑(m p) * (algebraMap ℝ R) (β (x, p))) (had d (↑(m' x) * (algebraMap ℝ R) (s x)))
  obtain e | ⟨k, e⟩ := (H x).1
  --> e : ↑(m' x) = 0
  · simpa [e, had_zero] using zero
  --> k : Fin 12;  e : ↑(m' x) = mon k
  rw [e, show had d (mon k * algebraMap ℝ R (s x)) = (d.co k * s x) • mon k from
    ext_co (by simp +contextual [had, mul_comm _ (algebraMap ℝ R _), ← Algebra.smul_def, mon])]
  --> ⊢ Ell w q b (mon k * ∑ p, ↑(m p) * (algebraMap ℝ R) (β (x, p))) ((co d k * s x) • mon k)
  refine base hw hm hq hb rfl (len_iff.2 (((H x).2 k e).imp_right (le_of_eq_of_le (sum_congr rfl fun p _ => ?_)))) (.mon k)
  --> h : Ell w q b x✝² (had d x✝¹);  p : P;  x✝ : p ∈ univ
  --> ⊢ (ω * fun p => β (x, p)) p * (ω * fun p => β (x, p)) p = ∑ j, of (fun p i => ω p * C i (x, p)) p j ^ 2
  rw [Pi.mul_apply, mul_mul_mul_comm, ← sq (β _), ← h1]
  --> ⊢ (ω p * ω p * (fun x_1 => C x_1 (x, p)) ⬝ᵥ fun x_1 => C x_1 (x, p)) = …
  einsum [sq]

end Ell

/-- `x² ≤ x₁ x₂` in each coefficient. -/
def Rel (x x₁ x₂ : R) : Prop := ∀ u v : ℝ, 0 ≤ const (u ^ 2) * x₁ + const (2 * u * v) * x + const (v ^ 2) * x₂

namespace Rel

theorem iff : Rel x x₁ x₂ ↔ ∀ u v k, 0 ≤ u ^ 2 * x₁.co k + 2 * u * v * x.co k + v ^ 2 * x₂.co k := by
  simp only [Rel, nonneg_iff, ← smul_eq, co_add, co_smul, smul_eq_mul]

theorem refl (h : 0 ≤ x) : Rel x x x := iff.2 fun u v k => by linarith [mul_nonneg (co_nonneg h k) (sq_nonneg (u + v))]

theorem add (h : Rel x x₁ x₂) (g : Rel y y₁ y₂) : Rel (x + y) (x₁ + y₁) (x₂ + y₂) := fun u v =>
  (add_nonneg (h u v) (g u v)).trans_eq (by ring)

theorem mul (h : Rel x x₁ x₂) (g : 0 ≤ a) : Rel (a * x) (a * x₁) (a * x₂) := fun u v => (mul_nonneg g (h u v)).trans_eq (by ring)

theorem mono (h : Rel x x₁ x₂) (g : x₁ ≤ y) : Rel x y x₂ := iff.2 fun u v k => by grw [← g k]; /-> ⊢ 0 ≤ u ^ 2 * co x₁ k + 2 * u * v * co x k + v ^ 2 * co x₂ k -/ exact iff.1 h ..

theorem nonneg (h : Rel x x₁ x₂) : 0 ≤ x₂ := by simpa using h 0 1

theorem scale {t : ℝ} (h : Rel x x₁ x₂) (g : 0 < t) : Rel x (const t * x₁) (const t⁻¹ * x₂) := iff.2 fun u v k =>
  (div_nonneg (iff.1 h (t * u) v k) g.le).trans_eq (by simp only [← smul_eq, co_smul, smul_eq_mul]; /-> ⊢ ((t * u) ^ 2 * co x₁ k + 2 * (t * u) * v * co x k + v ^ 2 * co x₂ k) / t = u ^ 2 * (t * co x₁ k) + 2 * u * v * co x k + v ^ 2 * (t⁻¹ * co x₂ k) -/ field_simp)

theorem sum {ι} {x x₁ x₂ : ι → R} (h : ∀ i, Rel (x i) (x₁ i) (x₂ i)) (S) :
    Rel (∑ i ∈ S, x i) (∑ i ∈ S, x₁ i) (∑ i ∈ S, x₂ i) := fun u v => by
  --> ⊢ 0 ≤ const (u ^ 2) * ∑ i ∈ S, x₁ i + const (2 * u * v) * ∑ i ∈ S, x i + const (v ^ 2) * ∑ i ∈ S, x₂ i
  simpa only [Finset.mul_sum, sum_add_distrib] using sum_nonneg (s := S) fun i _ => h i u v

theorem le (h : Rel x x₁ x₂) (g : Rel y y₁ y₂) : x * y + x * y ≤ x₁ * y₂ + x₂ * y₁ := fun k => by
  --> ⊢ co (x * y + x * y) k ≤ co (x₁ * y₂ + x₂ * y₁) k
  simp only [co_add, co_mul, ← sum_add_distrib]
  --> ⊢ ∑ x_1 ∈ pairs k, (co x x_1.1 * co y x_1.2 + co x x_1.1 * co y x_1.2) ≤ ∑ x ∈ pairs k, (co x₁ x.1 * co y₂ x.2 + co x₂ x.1 * co y₁ x.2)
  refine sum_le_sum fun (i, j) _ => ?_
  --> x✝¹ : Fin 12 × Fin 12;  i j : Fin 12;  x✝ : (i, j) ∈ pairs k
  --> ⊢ co x (i, j).1 * co y (i, j).2 + co x (i, j).1 * co y (i, j).2 ≤ co x₁ (i, j).1 * co y₂ (i, j).2 + co x₂ (i, j).1 * co y₁ (i, j).2
  have h (u v) := iff.1 h u v i
  --> h : ∀ (u v : ℝ), 0 ≤ u ^ 2 * co x₁ i + 2 * u * v * co x i + v ^ 2 * co x₂ i
  have g (u v) := iff.1 g u v j
  --> g : ∀ (u v : ℝ), 0 ≤ u ^ 2 * co y₁ j + 2 * u * v * co y j + v ^ 2 * co y₂ j
  have d := discrim_le_zero (a := x₁.co i) (b := 2 * x.co i) (c := x₂.co i) fun u => by linarith [h u 1]
  --> d : discrim (co x₁ i) (2 * co x i) (co x₂ i) ≤ 0
  unfold discrim at d
  --> d : (2 * co x i) ^ 2 - 4 * co x₁ i * co x₂ i ≤ 0
  rcases (show 0 ≤ x₁.co i by linarith [h 1 0]).eq_or_lt' with e | e
  --> e : co x₁ i = 0
  · have : x.co i = 0 := by simpa [e] using d
    simpa [e, this] using mul_nonneg (h 0 1) (g 1 0)
  --> e : 0 < co x₁ i
  · exact le_of_mul_le_mul_left (by linarith [g (x.co i) (-x₁.co i), mul_nonpos_of_nonpos_of_nonneg d (g 1 0)]) e

end Rel

@[simps] def evens {α} [Zero α] (x : Jet α) : Jet α := ⟨x.c000, x.c100, x.c200, 0, 0, 0, 0, 0, 0, x.c011, x.c111, x.c211⟩
@[simps] def odds {α} [Zero α] (x : Jet α) : Jet α := ⟨0, 0, 0, x.c010, x.c110, x.c210, x.c001, x.c101, x.c201, 0, 0, 0⟩

theorem co_evens {α} [Zero α] (x : Jet α) : (evens x).co k = if par k = 0 then x.co k else 0 := by fin_cases k <;> rfl
theorem co_odds {α} [Zero α] (x : Jet α) : (odds x).co k = if par k = 0 then 0 else x.co k := by fin_cases k <;> rfl

def ap (a b x : R) : R := a * evens x + b * odds x

theorem co_ap : (ap a b x).co k = ∑ p ∈ pairs k, (if par p.2 = 0 then a else b).co p.1 * x.co p.2 := by
  simp only [ap, co_add, co_mul, co_evens, co_odds, ← sum_add_distrib]
  --> ⊢ ∑ x_1 ∈ pairs k, ((co a x_1.1 * if par x_1.2 = 0 then co x x_1.2 else 0) + co b x_1.1 * if par x_1.2 = 0 then 0 else co x x_1.2) = …
  exact sum_congr rfl fun _ _ => by split_ifs <;> ring

theorem odds_eq : odds x = x - evens x := by ext <;> simp

theorem had_ap (u v : ℝ) : had (alt u v) (ap a b x) = ap (had (alt u v) a) (had (alt v u) b) x := ext_co fun k => by
  --> ⊢ co (had (alt u v) (ap a b x)) k = co (ap (had (alt u v) a) (had (alt v u) b) x) k
  have key : ∀ k, ∀ p ∈ pairs k, par k = 0 ↔ (par p.1 = 0 ↔ par p.2 = 0) := by decide +kernel
  simp only [had, alt, co_ofFn, co_ap, Finset.mul_sum]
  --> ⊢ ∑ i ∈ pairs k, (if par k = 0 then u else v) * (co (if par i.2 = 0 then a else b) i.1 * co x i.2) = ∑ p ∈ pairs k, co (if par p.2 = 0 then ofFn fun k => (if par k = 0 then u else v) * co a k else ofFn fun k => (if par k = 0 then v else u) * co b k) p.1 * co x p.2
  refine sum_congr rfl fun p h => ?_
  --> p : Fin 12 × Fin 12;  h : p ∈ pairs k
  --> ⊢ (if par k = 0 then u else v) * (co (if par p.2 = 0 then a else b) p.1 * co x p.2) = …
  by_cases g : par p.2 = 0 <;> simp [key k p h, g, mul_assoc]

theorem Rel.ap (h : Rel x x₁ x₂) (ha : 0 ≤ a) (hb : 0 ≤ b) : Rel (ap a b x) (ap a b x₁) (ap a b x₂) := by
  refine add (mul ?_ ha) (mul ?_ hb) <;> refine iff.2 fun u v k => ?_ <;> by_cases g : par k = 0 <;>
    simp [co_evens, co_odds, g, iff.1 h]

theorem ap_mono (h : 0 ≤ x) (ha : a ≤ c) (hb : b ≤ d) : ap a b x ≤ ap c d x := fun k => by
  --> ⊢ co (ap a b x) k ≤ co (ap c d x) k
  simp only [co_ap]
  --> ⊢ ∑ p ∈ pairs k, co (if par p.2 = 0 then a else b) p.1 * co x p.2 ≤ ∑ p ∈ pairs k, co (if par p.2 = 0 then c else d) p.1 * co x p.2
  exact sum_le_sum fun _ _ => mul_le_mul_of_nonneg_right (by split_ifs; exacts [ha _, hb _]) (co_nonneg h _)

namespace U

def apU (a b x : U) : U := a *ᵤ evens x +ᵤ b *ᵤ odds x

def mass (x : U) : ℕ := Jet.rec (fun a b c d e f g h i j k l => a + b + c + d + e + f + g + h + i + j + k + l) x

theorem mass_eq : mass X = ∑ k, X.co k := by simp only [Fin.sum_univ_castSucc, Fin.sum_univ_zero, zero_add]; rfl

theorem Le.parts (h : Le x X) : Le (evens x) (evens X) ∧ Le (odds x) (odds X) := by
  constructor <;> refine of_co fun k => ?_ <;> by_cases g : par k = 0 <;> simp [co_evens, co_odds, g, h.co]

theorem Le.ap (ha : Le a A) (hb : Le b B) (h : Le x X) : Le (CT.ap a b x) (apU A B X) :=
  (ha.mul h.parts.1).add (hb.mul h.parts.2)

theorem val_mul_pos : 0 < (val (X *ᵤ Y)).co k := by
  rw [show X *ᵤ Y = (X * Y).map rnd by unfold mul; cases X; cases Y; rfl, co_val, co_map]
  --> ⊢ 0 < ↑(rnd (co (X * Y) k)) / ↑S
  exact div_pos (Nat.cast_pos.2 (Nat.succ_pos _)) S_pos

end U

def ratJ (X : U) := X.map toQ

theorem real_ratJ : real (ratJ X) = val X := ext_co (by simp [ratJ, cast_toQ, co_val])

theorem real_ops (a b : Jet ℚ) : real (a + b) = real a + real b ∧ real (a - b) = real a - real b ∧ real (a * b) = real a * real b :=
  let f := mapHom (Rat.castHom ℝ)
  ⟨f.map_add a b, f.map_sub a b, f.map_mul a b⟩

theorem real_const (a : ℚ) : real (const a) = const (a : ℝ) := by simp [real, const, Jet.map]

def quo (x : R) (ν : Jet ℚ) : R := ofFn fun k => x.co k / ν.co k

structure Oval (x : R) (Q : Jet ℚ) (lo hi : ℚ) : Prop where
  pos : ∀ k, 0 ≤ x.co k ∧ (0 : ℝ) < Q.co k
  ge : lo ≤ ∑ k, x.co k / Q.co k
  le : ∑ k, x.co k / Q.co k ≤ hi

theorem top_mul : (x * y).c211 = ∑ k : Fin 12, x.co k.rev * y.co k := by
  rw [← co_11, co_mul, show pairs 11 = univ.image fun k => (k.rev, k) by decide +kernel, sum_image fun _ _ _ _ => congrArg Prod.snd]

def worst (ν Q : Jet ℚ) (lo hi : ℚ) (G : Jet ℚ) : ℚ :=
  let μ := univ.sup' univ_nonempty fun k : Fin 12 => G.co k.rev * Q.co k / ν.co k
  max (μ * lo) (μ * hi)

theorem Oval.worst {Q lo hi} (H : Oval x Q lo hi) (ν G) : (real G * quo x ν).c211 ≤ worst ν Q lo hi G := by
  unfold CT.worst
  --> ⊢ (real G * quo x ν).c211 ≤ ↑(have μ := univ.sup' worst._proof_1 fun k => G.co k.rev * Q.co k / ν.co k; max (μ * lo) (μ * hi))
  extract_lets μ
  --> μ : ℚ  ⊢ (real G * quo x ν).c211 ≤ ↑(max (μ * lo) (μ * hi))
  refine le_trans (b := μ * ∑ k, x.co k / Q.co k) ?_ ?_
  --> ⊢ (real G * quo x ν).c211 ≤ ↑μ * ∑ k, co x k / ↑(Q.co k)
  · rw [top_mul, Finset.mul_sum]
    --> ⊢ ∑ k, co (real G) k.rev * co (quo x ν) k ≤ ∑ i, ↑μ * (co x i / ↑(Q.co i))
    refine sum_le_sum fun k h => ?_
    --> k : Fin 12;  h : k ∈ univ  ⊢ co (real G) k.rev * co (quo x ν) k ≤ ↑μ * (co x k / ↑(Q.co k))
    obtain ⟨_, _⟩ := H.pos k
    --> left✝ : 0 ≤ co x k;  right✝ : 0 < ↑(Q.co k)
    grw [← show _ ≤ μ from le_sup' _ h]
    --> ⊢ co (real G) k.rev * co (quo x ν) k ≤ ↑(G.co k.rev * Q.co k / ν.co k) * (co x k / ↑(Q.co k))
    push_cast [quo, co_ofFn, co_real]; /-> ⊢ ↑(G.co k.rev) * (co x k / ↑(ν.co k)) ≤ ↑(G.co k.rev) * ↑(Q.co k) / ↑(ν.co k) * (co x k / ↑(Q.co k)) -/ exact le_of_eq (by field_simp)
  --> ⊢ ↑μ * ∑ k, co x k / ↑(Q.co k) ≤ ↑(max (μ * lo) (μ * hi))
  · push_cast
    --> ⊢ ↑μ * ∑ k, co x k / ↑(Q.co k) ≤ max (↑μ * ↑lo) (↑μ * ↑hi)
    exact le_max_iff.2 ((le_total _ 0).imp (mul_le_mul_of_nonpos_left H.ge) (mul_le_mul_of_nonneg_left H.le))

structure Src where
  (box Q : U)
  m : ℕ

def Src.OK (s : Src) (ρ : R) : Prop := ρ ≤ val s.box ∧ Oval (had ρ ρ) (ratJ s.Q) 0 (toQ s.m)

def Src.new (w : Jet ℚ) (q b t : U) : Src := ⟨t *ᵤ b, U.had (ofJ (w.map (·⁻¹))) t *ᵤ q, mass (U.had (ofJ w) t)⟩

theorem Ell.src {w : Jet ℚ} (H : Ell (real w) q b ρ t) (hq : Le q A) (hb : Le b B) (ht : Le t X) : (Src.new w A B X).OK ρ := by
  refine ⟨H.1.trans (ht.mul hb).le, ?_⟩
  --> ⊢ Oval (had ρ ρ) (ratJ (Src.new w A B X).Q) 0 (toQ (Src.new w A B X).m)
  have h1 : _ ≤ val (Src.new w A B X).Q := (((Le.real _).had ht).mul hq).le
  --> h1 : had (real (Jet.map (fun x => x⁻¹) w)) t * q ≤ (Src.new w A B X).Q.val
  have h2 : pair (real w) t ≤ (Src.new w A B X).m / S := by
    simp only [Src.new, mass_eq, Nat.cast_sum, sum_div]
    --> ⊢ pair (real w) t ≤ ∑ i, ↑(co ((ofJ w).had X) i) / ↑S
    exact sum_le_sum fun k _ => le_of_abs_le (by simpa only [had, co_ofFn] using ((Le.real w).had ht).co k)
  have h3 (k) : 0 < (val (Src.new w A B X).Q).co k := val_mul_pos
  generalize Src.new w A B X = s at *
  --> s : Src;  h1 : had (real (Jet.map (fun x => x⁻¹) w)) t * q ≤ s.Q.val
  --> h2 : pair (real w) t ≤ ↑s.m / ↑S;  h3 : ∀ (k : Fin 12), 0 < co s.Q.val k
  --> ⊢ Oval (had ρ ρ) (ratJ s.Q) 0 (toQ s.m)
  have h4 := H.2 (ofFn fun k => ρ.co k / (val s.Q).co k)
  --> h4 : 2 * pair (ofFn fun k => co ρ k / co s.Q.val k) ρ ≤ pair (had (ofFn fun k => co ρ k / co s.Q.val k) (ofFn fun k => co ρ k / co s.Q.val k)) (had (Jet.map (fun x => x⁻¹) (real w)) t * q) + pair (real w) t
  rw [show real (w.map (·⁻¹)) = (real w).map (·⁻¹) from ext_co (by simp)] at h1
  --> h1 : had (Jet.map (fun x => x⁻¹) (real w)) t * q ≤ s.Q.val
  grw [h2, pair_mono (by simp [nonneg_iff, had, mul_self_nonneg]) h1] at h4
  --> h4 : … ≤ pair … s.Q.val + ↑s.m / ↑S
  simp only [pair, had, co_ofFn, mul_assoc, div_mul_cancel₀ _ (h3 _).ne'] at h4
  --> h4 : 2 * ∑ x, co ρ x / co s.Q.val x * co ρ x ≤ ∑ x, co ρ x / co s.Q.val x * co ρ x + ↑s.m / ↑S
  constructor <;> simp only [← co_real, real_ratJ, had, co_ofFn, cast_toQ, Rat.cast_zero]
  --> ⊢ ∀ (k : Fin 12), 0 ≤ co ρ k * co ρ k ∧ 0 < co s.Q.val k
  · exact fun k => ⟨mul_self_nonneg _, h3 k⟩
  --> ⊢ 0 ≤ ∑ x, co ρ x * co ρ x / co s.Q.val x
  · exact sum_nonneg fun k _ => div_nonneg (mul_self_nonneg _) (h3 k).le
  --> ⊢ ∑ x, co ρ x * co ρ x / co s.Q.val x ≤ ↑s.m / ↑S
  · simp only [div_mul_eq_mul_div] at h4; /-> h4 : 2 * ∑ x, co ρ x * co ρ x / co s.Q.val x ≤ ∑ x, co ρ x * co ρ x / co s.Q.val x + ↑s.m / ↑S -/ linarith only [h4]

theorem rel_quo {ν : Jet ℚ} (h : ∀ k, (0 : ℝ) < ν.co k) : Rel ρ (real ν) (quo (had ρ ρ) ν) := Rel.iff.2 fun u v k =>
  (div_nonneg (sq_nonneg (u * ν.co k + v * ρ.co k)) (h k).le).trans_eq (by simp only [co_real, quo, had, co_ofFn]; /-> ⊢ (u * ↑(ν.co k) + v * co ρ k) ^ 2 / ↑(ν.co k) = u ^ 2 * ↑(ν.co k) + 2 * u * v * co ρ k + v ^ 2 * (co ρ k * co ρ k / ↑(ν.co k)) -/ field [(h k).ne'])

theorem frc_eq (f) : frc n f = f n := (rfl)

def sumU (f : ℕ → U) := U.sum (frc · f)

theorem U.Le.sum' {f : ℕ → R} {g : ℕ → U} {i j} (h : ∀ k, Le (f k) (g k)) : Le (∑ k ∈ Ico i j, f k) (sumU g i j) :=
  le_trans (sum_hom_rel (r := (|·| ≤ ·)) abs_zero.le fun k _ _ => abs_add_le' (h k)) (Le.sum (frc · g) i j).le

theorem val_sum {c : ℕ → ℕ} {f : ℕ → U} : val (sumU (fun k => c k •ᵤ f k) 0 n) = ∑ k ∈ range n, c k • val (f k) := ext_co fun k => by
  --> ⊢ co (sumU (fun k => c k •ᵤ f k) 0 n).val k = co (∑ k ∈ range n, c k • (f k).val) k
  rw [sumU, U.sum, n.sub_zero, co_sum, co_val]
  --> ⊢ ↑(co (iter 0 (fun n y => y +ᵤ frc (Nat.add 0 n) fun k => c k •ᵤ f k) n) k) / ↑S = ∑ i ∈ range n, co (c i • (f i).val) k
  induction n with
  --> ⊢ ↑(co (iter 0 … 0) k) / ↑S = ∑ i ∈ range 0, co (c i • (f i).val) k
  | zero => simp [iter_zero]
  --> ih : ↑(co (iter 0 (fun n y => y +ᵤ frc (Nat.add 0 n) fun k => c k •ᵤ f k) n) k) / ↑S = ∑ i ∈ range n, co (c i • (f i).val) k
  --> ⊢ ↑(co (iter 0 … (n + 1)) k) / ↑S = ∑ i ∈ range (n + 1), co (c i • (f i).val) k
  | succ n ih => rw [iter_succ, sum_range_succ, ← ih, frc_eq]; /-> ⊢ ↑(co (iter 0 … n +ᵤ c (Nat.add 0 n) •ᵤ f (Nat.add 0 n)) k) / ↑S = ↑(co (iter 0 (fun n y => y +ᵤ frc (Nat.add 0 n) fun k => c k •ᵤ f k) n) k) / ↑S + co (c n • (f n).val) k -/ simp [U.add, U.smul, co_zip, co_val, add_div, mul_div_assoc, ↓co_smul]

macro "le_up" : tactic => `(tactic| repeat with_reducible first
  | exact Le.refl _ | exact Le.one | exact Le.real _ | apply Le.add | apply Le.mul | apply Le.smul | apply Le.pow
  | assumption | apply Le.had | apply Le.ap | refine (Le.parts ?_).1 | refine (Le.parts ?_).2 | refine Le.sum' fun _ => ?_)

end

end CT
end

section -- CT.Zip
/-! Gradings, masks, and the zipper bound on the residual of a row. -/
set_option maxHeartbeats 60000

namespace CT

open Finset Matrix Jet

variable {h v x y ι ι' κ : Type} [Fintype ι'] [Fintype h] [Fintype v] [Fintype x] [Fintype y] [Fintype ι] [Fintype κ]
  [DecidableEq h] [DecidableEq v] [DecidableEq x] [DecidableEq y] {n p q r : ℕ} {ν ν' ν'' : Prop} {a b c d : R}


def Msk (ν : ι → Prop) (z : ι → R) (t : R) : Prop := ∃ z', JL z' t ∧ ∀ i, Sim (ν i) (z' i) (z i)

structure Sd extends Side, Dir where
  (w1 w2 : Jet ℚ)

structure SdHyp (N : Net R h v x y) (S : Sd) : Prop extends SideHyp N S.w1 S.w2 S.toSide, Dir.OK S.toDir N where
  pos : ∀ k, (0 : ℝ) < S.w1.co k ∧ 0 < (real S.w2).co k

def inv1 (w : Jet ℚ) := w.map (·⁻¹)
def inv2 (w : Jet ℚ) := w.map fun t => t⁻¹ * t⁻¹

theorem ex_inv (w : Jet ℚ) : Ex (fun k => ⟨mon k, mon_nonneg k⟩) (real (inv1 w)) (fun k => (w.co k : ℝ)⁻¹) ∧
    Ex (fun k => ⟨mon k, mon_nonneg k⟩) (real (inv2 w)) fun k => (w.co k : ℝ)⁻¹ * (w.co k : ℝ)⁻¹ := by
  constructor <;> convert Ex.co _ <;> simp [inv1, inv2]

def damp {α} [One α] (d : α) : Jet α := ofFn fun k => if k = 0 then d else 1

/-- The factor gained by the term of order zero in `E M ^ n Eᵀ`. -/
def Damp (p : κ → ℕ) (L : y → κ → R) (M : κ → v → κ → ℝ) [DecidableEq κ] (ε : ℚ) (n : ℕ) (d : ℝ) : Prop :=
  d ≠ 1 → ∀ {ι : Type} [Fintype ι] {Z : ι → κ → ℝ} {t r : ℝ}, Thin p L ε Z t → 1 ≤ r → Opn (chan M) (r ^ 2) →
    Len (bv Z (edge fun _ : Fin n => M) Z) (d * (t * r ^ n * t))

/-- The outer two letters gain `d.2` each, if they have order zero.  If all have, there is a further `d.1`. -/
def Worn (p : κ → ℕ) (L : y → κ → R) (M : κ → v → κ → ℝ) [DecidableEq κ] (ε : ℚ) (n : ℕ) (d : ℚ × ℚ) : Prop :=
  Damp p L M ε n (d.1 * d.2 ^ min n 2) ∧ Damp p L M ε 2 (d.2 ^ 2) ∧ (0 : ℝ) ≤ d.2

def outer {α} (i : Fin n) (a b : α) := if i.1 = 0 ∨ i.1 + 1 = n then a else b

theorem prod_outer {α} [CommMonoid α] (f g : Fin (n + 2) → α) :
    ∏ i, outer i (f i) (g i) = f 0 * ((∏ i : Fin n, g i.castSucc.succ) * f (Fin.last n).succ) := by
  rw [Fin.prod_univ_succ, Fin.prod_univ_castSucc]; /-> ⊢ outer 0 (f 0) (g 0) * ((∏ i, outer i.castSucc.succ (f i.castSucc.succ) (g i.castSucc.succ)) * outer (Fin.last n).succ (f (Fin.last n).succ) (g (Fin.last n).succ)) = … -/ simp [outer, (Fin.is_lt _).ne]

theorem pow_outer {α} [CommMonoid α] (a b : α) : ∀ n, ∏ i : Fin n, outer i a b = a ^ min n 2 * b ^ (n - 2)
  | 0 | 1 => by simp [outer]
  | n + 2 => by simp [prod_outer, sq, mul_assoc, mul_comm _ a]

theorem len_outer [DecidableEq κ] [NeZero p] {M : Fin n → κ → v → κ → ℝ} {r c : Fin n → ℝ} {Z : ι → κ → ℝ} {Z' : ι' → κ → ℝ} {t t'} (G : S4 Z t) (G' : S4 Z' t')
    (H : ∀ i, Edg p (M i) (r i)) (c0 : ∀ i, 0 ≤ c i) (hc : ∀ i, Len (bv Z (edge fun _ : Fin 2 => M i) Z) (t * c i ^ 2 * t))
    (hc' : ∀ i, Len (bv Z' (edge fun _ : Fin 2 => M i) Z') (t' * c i ^ 2 * t')) : Len (bv Z (edge M) Z') (t * (∏ i, outer i (c i) (r i)) * t') := by
  let a {ι : Type} [Fintype ι] (Z : ι → κ → ℝ) (p : κ × κ) := ∑ i, Z i p.1 * Z i p.2
  have e {n ι ι'} [Fintype ι] [Fintype ι'] (Z : ι → _) (Z' : ι' → _) (M : Fin n → κ → v → κ → ℝ) :
      bv Z (edge M) Z' ⬝ᵥ bv Z (edge M) Z' = a Z ᵥ* chain (chan <| M ·) ⬝ᵥ a Z' := by
    rw [chain_chan]; /-> ⊢ bv Z (edge M) Z' ⬝ᵥ bv Z (edge M) Z' = a Z ᵥ* chan (edge M) ⬝ᵥ a Z' -/ einsum [bv, chan, a]
  have h0 {ι t} [Fintype ι] {Z : ι → _} (G : S4 Z t) : Len (a Z) (t ^ 2) := (fr_iff.1 ((s4_iff (A := .of Z)).1 G).2 :)
  have h1 {ι t i} [Fintype ι] {Z : ι → _} (hc : Len (bv Z (edge fun _ : Fin 2 => M i) Z) (t * c i ^ 2 * t)) : Len (a Z ᵥ* chan (M i)) ((t * c i) ^ 2) :=
    len_iff.2 ⟨sq_nonneg _, by rw [← mom_two (H i).sch.1, mom, ← chain_const, ← e]; /-> Z✝ : ι✝ → κ → ℝ;  G : S4 Z✝ t✝;  hc✝ : ∀ (i : Fin n), Len (bv Z✝ (edge fun x => M i) Z✝) (t✝ * c i ^ 2 * t✝);  i : Fin n;  hc : Len (bv Z (edge fun x => M i) Z) (t * c i ^ 2 * t)  ⊢ bv Z (edge fun x => M i) Z ⬝ᵥ bv Z (edge fun x => M i) Z ≤ ((t * c i) ^ 2) ^ 2 -/ linarith only [(len_iff.1 hc).2]⟩
  refine len_iff.2 ⟨mul_nonneg (mul_nonneg G.1 (prod_nonneg fun i _ => ite_nonneg (c0 i) (H i).2)) G'.1, ?_⟩
  --> ⊢ bv Z (edge M) Z' ⬝ᵥ bv Z (edge M) Z' ≤ ((t * ∏ i, outer i (c i) (r i)) * t') ^ 2
  rw [e]
  --> ⊢ (a Z ᵥ* chain fun x => chan (M x)) ⬝ᵥ a Z' ≤ ((t * ∏ i, outer i (c i) (r i)) * t') ^ 2
  rcases n with _ | _ | n
  --> M : Fin 0 → κ → v → κ → ℝ;  r c : Fin 0 → ℝ;  H : ∀ (i : Fin 0), Edg p (M i) (r i)
  --> c0 : ∀ (i : Fin 0), 0 ≤ c i;  hc : ∀ (i : Fin 0), Len (bv Z (edge fun x => M i) Z) (t * c i ^ 2 * t)
  --> hc' : ∀ (i : Fin 0), Len (bv Z' (edge fun x => M i) Z') (t' * c i ^ 2 * t')
  --> h1 : ∀ {ι : Type} {t : ℝ} {i : Fin 0} [inst : Fintype ι] {Z : ι → κ → ℝ}, …
  · simpa [mul_pow] using le_of_abs_le ((h0 G).dot (h0 G'))
  --> M : Fin (0 + 1) → κ → v → κ → ℝ;  r c : Fin (0 + 1) → ℝ;  H : ∀ (i : Fin (0 + 1)), Edg p (M i) (r i)
  --> c0 : ∀ (i : Fin (0 + 1)), 0 ≤ c i
  --> hc : ∀ (i : Fin (0 + 1)), Len (bv Z (edge fun x => M i) Z) (t * c i ^ 2 * t)
  --> hc' : ∀ (i : Fin (0 + 1)), Len (bv Z' (edge fun x => M i) Z') (t' * c i ^ 2 * t')
  --> h1 : ∀ {ι : Type} {t : ℝ} {i : Fin (0 + 1)} [inst : Fintype ι] {Z : ι → κ → ℝ}, …
  · grw [chain_succ, chain_zero, mul_one, le_of_abs_le ((h1 (hc 0)).dot (h0 G'))]
    --> ⊢ (t * c 0) ^ 2 * t' ^ 2 ≤ ((t * ∏ i, outer i (c i) (r i)) * t') ^ 2
    simp [outer]; /-> ⊢ (t * c 0) ^ 2 * t' ^ 2 ≤ (t * c 0 * t') ^ 2 -/ linarith
  --> M : Fin (n + 1 + 1) → κ → v → κ → ℝ;  r c : Fin (n + 1 + 1) → ℝ
  --> H : ∀ (i : Fin (n + 1 + 1)), Edg p (M i) (r i);  c0 : ∀ (i : Fin (n + 1 + 1)), 0 ≤ c i
  --> hc : ∀ (i : Fin (n + 1 + 1)), Len (bv Z (edge fun x => M i) Z) (t * c i ^ 2 * t)
  --> hc' : ∀ (i : Fin (n + 1 + 1)), Len (bv Z' (edge fun x => M i) Z') (t' * c i ^ 2 * t')
  --> h1 : ∀ {ι : Type} {t : ℝ} {i : Fin (n + 1 + 1)} [inst : Fintype ι] {Z : ι → κ → ℝ}, …
  grw [chain_succ, chain_last, ← vecMul_vecMul, ← vecMul_vecMul, ← symm_dot (H _).sch.1,
    le_of_abs_le (((h1 (hc 0)).vecMul (.chain fun i => (H _).sch.opn)).dot (h1 (hc' _))), prod_outer, prod_pow]
  --> ⊢ (t * c 0) ^ 2 * (∏ x, r x.castSucc.succ) ^ 2 * (t' * c (Fin.last n).succ) ^ 2 ≤ (t * (c 0 * ((∏ i, r i.castSucc.succ) * c (Fin.last n).succ)) * t') ^ 2
  linarith

theorem Ex.prod {w : ι → _} {z : Fin n → R} {c : Fin n → ι → ℝ} (h : ∀ t, Ex w (z t) (c t)) :
    Ex (fun p : Fin n → ι => ∏ t, w (p t)) (∏ t, z t) fun p => ∏ t, c t (p t) := by
  induction n with
  --> z : Fin 0 → R;  c : Fin 0 → ι → ℝ;  h : ∀ (t : Fin 0), Ex w (z t) (c t)
  | zero => simp [Ex]
  --> ih : ∀ {z : Fin n → R} {c : Fin n → ι → ℝ}, (∀ (t : Fin n), Ex w (z t) (c t)) → Ex (fun p => ∏ t, w (p t)) (∏ t, z t) fun p => ∏ t, c t (p t)
  --> z : Fin (n + 1) → R;  c : Fin (n + 1) → ι → ℝ;  h : ∀ (t : Fin (n + 1)), Ex w (z t) (c t)
  | succ n ih => rw [Fin.prod_univ_succ, ih (h ·.succ), h 0]; /-> ⊢ Ex (fun p => ∏ t, w (p t)) ((∑ p, ↑(w p) * (algebraMap ℝ R) (c 0 p)) * ∑ p, ↑((fun p => ∏ t, w (p t)) p) * (algebraMap ℝ R) ((fun p => ∏ t, c t.succ (p t)) p)) fun p => ∏ t, c t (p t) -/ einsum [Ex, map_mul, Nonneg.coe_mul, Fin.prod_univ_succ]

noncomputable def worn (d : ℚ × ℚ) (a : R) (n : ℕ) (t : ℚ) :=
  had (real (damp d.1)) (had (real (damp d.2)) a ^ min n 2 * a ^ (n - 2) * real (const t))

def Net.a0 (N : Net R h v x y) (l u r d) := (N.a l u r d).c000
def Net.left0 (N : Net R h v x y) (g l k) := (N.left g l k).c000

def Net.Damped (N : Net R h v x y) (S : Sd) (n) (d : ℚ → ℚ × ℚ) :=
  Worn (fun j => N.px j.1 + N.ph j.2) N.L0 (grow N.T.left0 N.T.a0) S.ε n (d S.ε) ∧ Worn N.px N.C N.T.left0 S.ε' n (d S.ε')

theorem Net.re_X (N : Net R h v x y) : grow N.T.left0 N.T.a0 = fun i u j => (N.X i u j).co 0 := by ext; /-> x✝² : x × h;  x✝¹ : v;  x✝ : x × h  ⊢ grow N.T.left0 N.T.a0 x✝² x✝¹ x✝ = co (N.X x✝² x✝¹ x✝) 0 -/ exact (map_sum (re : R →+* ℝ) (fun _ : v => N.top _ _ _ * N.a _ _ _ _) _).symm

def Sd.Ell1 (S : Sd) := Ell (real S.w2) (real (inv2 S.w2)) (real (inv1 S.w2))
def Sd.Ell2 (S : Sd) := Ell (real S.w2) (real (inv2 S.w1) * real (inv2 S.w1)) (real (inv1 S.w1) * real (inv1 S.w1))

theorem SdHyp.msk {N : Net R h v x y} {S} (G : SdHyp N S) {z : ι → κ → R} {ν t} (H : Bound Frob S.w2 ν z t) :
    ∃ ρ, Msk (fun p : ι × κ => ν p.1 p.2) (fun p => z p.1 p.2) ρ ∧ S.Ell1 ρ (real (const t)) := by
  obtain ⟨z', h1, h2⟩ := H
  --> z' : ι → κ → R;  h1 : Frob (st S.w2 z') ↑t;  h2 : ∀ (i : ι) (j : κ), Sim (ν i j) (z' i j) (z i j)
  refine (Ell.of_ex (m' := fun _ : Unit => 1) (s := fun _ => t) (d := damp 1) (t := real (const t)) (z := fun p : ι × κ => z' p.1 p.2)
    (C := fun p k => (z' p.1 p.2).co k.2) (ω := (S.w2.co ·)) (G.pos · |>.2) (fun k => ⟨.mon k, co_real _ k ▸ (G.pos k).2⟩)
    (ex_inv _).2 (ex_inv _).1 (fun _ => (Ex.co _).trans (by simp [Fintype.sum_prod_type])) (by simp [Ex, real, algebraMap_eq, const, Jet.map])
    fun _ => ⟨.mon 0, fun _ _ => Gauge.mono (N := Fr) ⟨h1.1, le_of_eq_of_le (by einsum [st, sq]) h1.2⟩ (by simp [damp])⟩).imp
      fun _ => .imp (⟨_, ·, fun _ => h2 ..⟩) (by simp [had, damp, Sd.Ell1, -co_real])

theorem SdHyp.ell {N : Net R h v x y} {S} (G : SdHyp N S) [DecidableEq κ] [NeZero p] {M : κ → v → κ → R} {E : ι → κ → R} {F : ι' → κ → R} {t t' f : ℚ}
    (H : ∀ k, Edg p (fun i u j => (M i u j).co k) (a.co k)) (ha : 1 ≤ a.co 0) {π L d ε}
    (hd : Worn (y := y) π L (fun i u j => (M i u j).co 0) ε n d) (hE : Thin π L ε (st S.w1 E) t) (hF : Thin π L ε (st S.w1 F) t')
    (hf : f ≠ 1 → (f * d.2 ^ min n 2 : ℝ) ≠ 1 → Len (bv (st S.w1 E) (edge fun (_ : Fin n) i u j => (M i u j).co 0) (st S.w1 F)) (f * d.2 ^ min n 2 * (t * a.co 0 ^ n * t'))) :
    ∃ ρ, JL (bv E (edge fun _ : Fin n => M) F) ρ ∧ S.Ell2 ρ (worn (f, d.2) a n (t * t')) := by
  let M' k i u j := (M i u j).co k
  let c := had (real (damp d.2)) a
  have D {n d k t t'} {ι ι' : Type} [Fintype ι] [Fintype ι'] {Z : ι → _} {Z' : ι' → _} (G : S4 Z t) (G' : S4 Z' t')
      (g : d ≠ 1 → Len (bv Z (edge fun _ : Fin n => M' k) Z') (d * (t * a.co k ^ n * t'))) : Len (bv Z (edge fun _ : Fin n => M' k) Z') (d * (t * a.co k ^ n * t')) := (em' _).elim g fun g => by
    --> E : ι✝ → κ → R;  F : ι'✝ → κ → R;  hd : Worn π L (fun i u j => co (M i u j) 0) ε n✝ d✝
    --> hE : Thin π L ε (st S.w1 E) ↑t✝;  hF : Thin π L ε (st S.w1 F) ↑t'✝
    --> hf : f ≠ 1 → ↑f * ↑d✝.2 ^ min n✝ 2 ≠ 1 → Len … (↑f * ↑d✝.2 ^ min n✝ 2 * (↑t✝ * co a 0 ^ n✝ * ↑t'✝))
    --> d : ℝ;  k : Fin 12;  t t' : ℝ;  Z : ι → κ → ℝ;  Z' : ι' → κ → ℝ;  G : S4 Z t;  G' : S4 Z' t'
    --> g✝ : d ≠ 1 → Len (bv Z (edge fun x => M' k) Z') (d * (t * co a k ^ n * t'));  g : d = 1
    --> ⊢ Len (bv Z (edge fun x => M' k) Z') (d * (t * co a k ^ n * t'))
    rw [g, one_mul, ← Fin.prod_const]; /-> ⊢ Len (bv Z (edge fun x => M' k) Z') ((t * ∏ _i, co a k) * t') -/ exact len_bv G (fun _ => (H k).2) (fun _ => (H k).sch) G'
  --> D : ∀ {n : ℕ} {d : ℝ} {k : Fin 12} {t t' : ℝ} {ι ι' : Type} [inst : Fintype ι] [inst_1 : Fintype ι'] {Z : ι → κ → ℝ} {Z' : ι' → κ → ℝ}, S4 Z t → S4 Z' t' → (d ≠ 1 → Len (bv Z (edge fun x => M' k) Z') (d * (t * co a k ^ n * t'))) → Len (bv Z (edge fun x => M' k) Z') (d * (t * co a k ^ n * t'))
  have hc (k) : c.co k = (if k = 0 then d.2 else 1 : ℝ) * a.co k := by simp [c, had, damp, apply_ite Rat.cast]
  have D2 {t} {ι : Type} [Fintype ι] {Z : ι → _} (G : Thin π L ε Z t) (k) : Len (bv Z (edge fun _ : Fin 2 => M' k) Z) (t * c.co k ^ 2 * t) := by
    refine Gauge.mono (D (d := (if k = 0 then (d.2 : ℝ) else 1) ^ 2) G.1 G.1 ?_) (by rw [hc]; /-> ⊢ (if k = 0 then ↑d.2 else 1) ^ 2 * (t * co a k ^ 2 * t) ≤ t * ((if k = 0 then ↑d.2 else 1) * co a k) ^ 2 * t -/ linarith only)
    --> ⊢ (if k = 0 then ↑d.2 else 1) ^ 2 ≠ 1 → Len (bv Z (edge fun x => M' k) Z) ((if k = 0 then ↑d.2 else 1) ^ 2 * (t * co a k ^ 2 * t))
    split_ifs with h
    --> N : Net R h✝ v x y;  h : k = 0
    --> ⊢ ↑d.2 ^ 2 ≠ 1 → Len (bv Z (edge fun x => M' k) Z) (↑d.2 ^ 2 * (t * co a k ^ 2 * t))
    exacts [h ▸ (hd.2.1 · G ha (H 0).sch.opn), absurd (one_pow 2)]
  --> D2 : ∀ {t : ℝ} {ι : Type} [inst : Fintype ι] {Z : ι → κ → ℝ}, Thin π L ε Z t → ∀ (k : Fin 12), Len (bv Z (edge fun x => M' k) Z) (t * co c k ^ 2 * t)
  refine Ell.of_ex (m := fun k : _ × _ => ⟨mon k.1, mon_nonneg _⟩ * ⟨mon k.2, mon_nonneg _⟩) (m' := fun k : Fin n → Fin 12 => ∏ i, ⟨mon (k i), mon_nonneg _⟩)
    (C := fun i k => bv (fun g i => (E g i).co k.2.1) (edge (M' <| k.1 ·)) (fun g i => (F g i).co k.2.2) i)
    (ω := fun k => S.w1.co k.1 * S.w1.co k.2) (s := fun k => t * (∏ i, outer i (c.co (k i)) (a.co (k i))) * t') (G.pos · |>.2)
    (fun k => ⟨.mul (.mon _) (.mon _), mul_pos (G.pos _).1 (G.pos _).1⟩) ?_ ?_ (fun i => ?_) ?_ fun k => ⟨.prod fun _ => .mon _,
    fun j e => (len_iff (x := bv (st S.w1 E) (edge (M' <| k ·)) (st S.w1 F)) |>.1 ?_).imp_right (le_of_eq_of_le ?_)⟩
  --> ⊢ Ex (fun k => ⟨mon k.1, ⋯⟩ * ⟨mon k.2, ⋯⟩) (real (inv2 S.w1) * real (inv2 S.w1)) fun p => (↑(S.w1.co p.1) * ↑(S.w1.co p.2))⁻¹ * (↑(S.w1.co p.1) * ↑(S.w1.co p.2))⁻¹
  · convert (ex_inv S.w1).2.mul (ex_inv S.w1).2 using 2; /-> x✝ : Fin 12 × Fin 12  ⊢ (↑(S.w1.co x✝.1) * ↑(S.w1.co x✝.2))⁻¹ * (↑(S.w1.co x✝.1) * ↑(S.w1.co x✝.2))⁻¹ = (↑(S.w1.co x✝.1))⁻¹ * (↑(S.w1.co x✝.1))⁻¹ * ((↑(S.w1.co x✝.2))⁻¹ * (↑(S.w1.co x✝.2))⁻¹) -/ ring
  --> ⊢ Ex (fun k => ⟨mon k.1, ⋯⟩ * ⟨mon k.2, ⋯⟩) (real (inv1 S.w1) * real (inv1 S.w1)) fun p => (↑(S.w1.co p.1) * ↑(S.w1.co p.2))⁻¹
  · simpa only [mul_inv] using (ex_inv S.w1).1.mul (ex_inv S.w1).1
  --> i : ι × (Fin n → v) × ι'
  --> ⊢ Ex (fun p => (∏ i, ⟨mon (p.1 i), ⋯⟩) * (⟨mon p.2.1, ⋯⟩ * ⟨mon p.2.2, ⋯⟩)) (bv E (edge fun x => M) F i) fun k => bv (fun g i => co (E g i) k.2.1) (edge fun x => M' (k.1 x)) (fun g i => co (F g i) k.2.2) i
  · refine Eq.trans (Ex.sum fun a => .sum fun b =>
      ((Ex.co (E i.1 a)).mul (.chain (i := a) (j := b) fun t a b => .co (M a (i.2.1 t) b))).mul (.co (F i.2.2 b))) ?_
    --> ⊢ ∑ p, ↑((⟨mon p.1.1, ⋯⟩ * ∏ t, ⟨mon (p.1.2 t), ⋯⟩) * ⟨mon p.2, ⋯⟩) * (algebraMap ℝ R) ((fun p => ∑ i_1, ∑ i_2, co (E i.1 i_1) p.1.1 * chain (fun t => of fun i_3 j => co (M i_3 (i.2.1 t) j) (p.1.2 t)) i_1 i_2 * co (F i.2.2 i_2) p.2) p) = ∑ p, ↑(… p) * (algebraMap ℝ R) ((fun k => …) p)
    simp only [Fintype.sum_prod_type, mul_comm _ (∏ _, _), mul_assoc (∏ _, _)]
    exact sum_comm
  --> ⊢ Ex (fun k => ∏ i, ⟨mon (k i), ⋯⟩) (had (real (damp (f, d.2).2)) a ^ min n 2 * a ^ (n - 2) * real (const (t * t'))) fun k => (↑t * ∏ i, outer i (co c (k i)) (co a (k i))) * ↑t'
  · rw [show real (const (t * t')) = algebraMap ℝ R (t * t') by simp [real, algebraMap_eq, const, Jet.map], ← pow_outer, Ex.prod fun i => .co (outer i c a)]
    --> ⊢ Ex (fun k => ∏ i, ⟨mon (k i), ⋯⟩) ((∑ p, ↑((fun p => ∏ t, ⟨mon (p t), ⋯⟩) p) * (algebraMap ℝ R) ((fun p => ∏ t, co (outer t c a) (p t)) p)) * (algebraMap ℝ R) (↑t * ↑t')) …
    einsum [Ex, map_mul, outer, apply_ite co, ite_apply]
  --> k : Fin n → Fin 12;  j : Fin 12;  e : ↑(∏ i, ⟨mon (k i), ⋯⟩) = mon j
  --> ⊢ Len (bv (st S.w1 E) (edge fun x => M' (k x)) (st S.w1 F)) (co (real (damp (f, d.2).1)) j * ((↑t * ∏ i, outer i (co c (k i)) (co a (k i))) * ↑t'))
  · by_cases h : j = 0 ∧ f ≠ 1
    --> N : Net R h✝ v x y;  h : j = 0 ∧ f ≠ 1
    · obtain rfl : k = 0 := funext fun i => Eq.symm <| by
        --> i : Fin n  ⊢ 0 i = k i
        simpa [mon, re, Nonneg.coeRingHom] using prod_ne_zero_iff.1 (ne_zero_of_eq_one
          ((map_prod (re.comp Nonneg.coeRingHom) ..).symm.trans (congrArg re (e.trans (congrArg _ h.1))))) i (mem_univ i)
      --> ⊢ Len (bv (st S.w1 E) (edge fun x => M' (0 x)) (st S.w1 F)) (co (real (damp (f, d.2).1)) j * ((↑t * ∏ i, outer i (co c (0 i)) (co a (0 i))) * ↑t'))
      refine Gauge.mono (D hE.1 hF.1 (hf h.2)) (le_of_eq ?_)
      --> ⊢ ↑f * ↑d.2 ^ min n 2 * (↑t * co a ⟨0 % 12, ⋯⟩ ^ n * ↑t') = co (real (damp (f, d.2).1)) j * …
      rw [← pow_sub_mul_pow _ (min_le_left n 2), tsub_min]
      --> ⊢ ↑f * ↑d.2 ^ min n 2 * (↑t * (co a ⟨0 % 12, ⋯⟩ ^ (n - 2) * co a ⟨0 % 12, ⋯⟩ ^ min n 2) * ↑t') = …
      simp [h, hc, damp, pow_outer]; /-> ⊢ ↑f * ↑d.2 ^ min n 2 * (↑t * (co a 0 ^ (n - 2) * co a 0 ^ min n 2) * ↑t') = ↑f * (↑t * ((↑d.2 * co a 0) ^ min n 2 * co a 0 ^ (n - 2)) * ↑t') -/ ring
    --> N : Net R h✝ v x y;  h : ¬(j = 0 ∧ f ≠ 1)
    rw [co_real, damp, co_ofFn, ite_eq_right_iff.2 (not_and_not_right.1 h), Rat.cast_one, one_mul]
    --> ⊢ Len (bv (st S.w1 E) (edge fun x => M' (k x)) (st S.w1 F)) ((↑t * ∏ i, outer i (co c (k i)) (co a (k i))) * ↑t')
    exact len_outer hE.1 hF.1 (H <| k ·) (fun i => hc _ ▸ mul_nonneg (ite_nonneg hd.2.2 zero_le_one) (H _).2) (fun _ => D2 hE _) fun _ => D2 hF _
  --> k : Fin n → Fin 12;  j : Fin 12;  e : ↑(∏ i, ⟨mon (k i), ⋯⟩) = mon j
  --> ⊢ ∑ i, ∑ j, of (fun p i => ↑(S.w1.co p.1) * ↑(S.w1.co p.2) * bv (fun g i => co (E g i) (k, p).2.1) (edge fun x => M' ((k, p).1 x)) (fun g i => co (F g i) (k, p).2.2) i) i j ^ 2 = bv (st S.w1 E) (edge fun x => M' (k x)) (st S.w1 F) ⬝ᵥ bv (st S.w1 E) (edge fun x => M' (k x)) (st S.w1 F)
  · have this (g : _ × _) (k : Fin n → _) (u : _ × _ × _) : bv (st S.w1 E) (edge (M' <| k ·)) (st S.w1 F) (g, u) = S.w1.co g.1 * S.w1.co u.2.1 *
        bv (fun a i => (E a i).co g.1) (edge fun i : Fin n => M' (k i)) (fun a i => (F a i).co u.2.1) (g.2, u.1, u.2.2) := by
      einsum [bv, st]
    einsum [this, sq]

namespace Msk

variable {ν : ι → Prop} {z z' : ι → R}

theorem mono (H : Msk ν z a) (h : a ≤ b) : Msk ν z b := H.imp fun _ => .imp_left (·.mono h)

theorem add : Msk ν z a → Msk ν z' b → Msk ν (z + z') (a + b)
  | ⟨_, h1, h2⟩, ⟨_, g1, g2⟩ => ⟨_, h1.add g1, fun i => (h2 i).add (g2 i)⟩

theorem sub : Msk ν z a → Msk ν z' b → Msk ν (z - z') (a + b)
  | ⟨_, h1, h2⟩, ⟨_, g1, g2⟩ => ⟨_, h1.sub g1, fun i => (h2 i).sub (g2 i)⟩

theorem comp {ν' : κ → Prop} {z' : κ → R} (H : Msk ν z a) (f : κ → ι) (g : ι → κ) (hz : ∀ i, z' i = z (f i))
    (hg : ∀ i, g (f i) = i) (hν : ∀ i, ν (f i) ↔ ν' i) : Msk ν' z' a :=
  have ⟨_, h1, h2⟩ := H
  ⟨_, h1.comp (Function.LeftInverse.injective hg), fun i => hz i ▸ (h2 (f i)).mono (hν i).1⟩

theorem res {p : x → ℕ} {ν : x → Prop} {T : Matrix x x R} {b : x → R} (H : Msk ν (b ᵥ* T - b) a) (hs : T.IsSymm)
    (hT : ∀ i j, Gr (p i + p j) (ν j) (T i j)) (hb : ∀ i, Gr (p i) (ν i) (b i)) : Res p T b a := by
  obtain ⟨z, h1, h2⟩ := H
  --> z : x → R;  h1 : JL z a;  h2 : ∀ (i : x), Sim (ν i) (z i) ((b ᵥ* T - b) i)
  let G (w : x → R) := ∀ i, Gr (p i) (ν i) (w i)
  have g1 {w} (h : G w) : G (w ᵥ* T) := fun j => .sum fun i => (h i).mul (hT i j) (by omega) .inr
  have g2 {w} (h : G w) (m : ℕ) : G (w ᵥ* T ^ m) := by
    induction m with
    --> ⊢ G (w ᵥ* T ^ 0)
    | zero => simpa
    --> ih : G (w ᵥ* T ^ m)  ⊢ G (w ᵥ* T ^ (m + 1))
    | succ m ih => simpa [pow_succ] using g1 ih
  have g3 : G (b ᵥ* T - b) := fun i => (g1 hb i).sub (hb i)
  let r (i) : R := ofFn fun k => if par k = p i % 2 then (z i).co k else 0
  have h3 (i) : Sim (ν i) (r i) ((b ᵥ* T - b) i) := .of_co fun k => or_iff_not_imp_right.2 fun h => by
    --> i : x;  k : Fin 12;  h : ¬(↑k % 3 = 2 ∧ ν i)  ⊢ co (r i) k = co ((b ᵥ* T - b) i) k
    rw [co_ofFn, (h2 i).co h]; /-> ⊢ (if par k = p i % 2 then co ((b ᵥ* T - b) i) k else 0) = co ((b ᵥ* T - b) i) k -/ exact ite_eq_left_iff.2 fun h => ((g3 i).par k h).symm
  have g4 : G r := fun i => ⟨fun k hk => by simp [r, hk], (h3 i).dvd.2 ∘ (g3 i).nil⟩
  have h4 {w} (h : G w) : r ⬝ᵥ w = w ⬝ᵥ (b ᵥ* T - b) :=
    (dotProduct_comm ..).trans (sum_congr rfl fun i _ => ((h3 i).mul fun _ => (h i).nil).2 id)
  refine ⟨r, fun k => len_iff.2 ((len_iff.1 (h1 k)).imp_right (le_trans (sum_le_sum fun i _ => ?_))),
    fun i => (g4 i).par, fun m => ?_⟩
  --> k : Fin 12;  i : x;  x✝ : i ∈ univ
  --> ⊢ (fun i => co (r i) k) i * (fun i => co (r i) k) i ≤ (fun i => co (z i) k) i * (fun i => co (z i) k) i
  · simp only [r, co_ofFn]; /-> ⊢ ((if par k = p i % 2 then co (z i) k else 0) * if par k = p i % 2 then co (z i) k else 0) ≤ co (z i) k * co (z i) k -/ split_ifs <;> simp [mul_self_nonneg]
  --> m : ℕ
  --> ⊢ r ⬝ᵥ b ᵥ* T ^ m = mom T b (m + 1) - mom T b m ∧ r ⬝ᵥ r ᵥ* T ^ m = mom T b (m + 2) - 2 * mom T b (m + 1) + mom T b m
  rw [h4 (g2 hb m), h4 (g2 g4 m), ← symm_dot (hs.pow m) r, h4 (g2 g3 m)]
  --> ⊢ b ᵥ* T ^ m ⬝ᵥ (b ᵥ* T - b) = mom T b (m + 1) - mom T b m ∧ (b ᵥ* T - b) ᵥ* T ^ m ⬝ᵥ (b ᵥ* T - b) = …
  simp only [mom, sub_vecMul, dotProduct_sub, sub_dotProduct, symm_dot hs, vecMul_vecMul, ← pow_succ, ← pow_succ']
  --> ⊢ True ∧ b ᵥ* T ^ (m + 1 + 1) ⬝ᵥ b - b ᵥ* T ^ (m + 1) ⬝ᵥ b - (b ᵥ* T ^ (m + 1) ⬝ᵥ b - b ᵥ* T ^ m ⬝ᵥ b) = b ᵥ* T ^ (m + 2) ⬝ᵥ b - 2 * b ᵥ* T ^ (m + 1) ⬝ᵥ b + b ᵥ* T ^ m ⬝ᵥ b
  exact ⟨trivial, by ring⟩

end Msk

def Slim (B w) (ν : ι → Prop) (ν' : κ → Prop) (E t) := Bound B w (fun g i => ν g ∨ ν' i) E t ∧ ∀ g i, ν' i → s ∣ E g i

theorem Slim.bv {ν : ι → Prop} {μ : κ → Prop} {ν' : x → Prop} {ν'' : v → Prop} {p : x → ℕ} {q : v → ℕ} {E E' t t' w B B'}
    {M : x → v → x → R} {P : R → Prop} (H : Slim B w ν ν' E t) (H' : Slim B' w μ ν' E' t')
    (hM : ∀ i u j, Gr (p i + q u + p j) (ν' i ∨ ν'' u ∨ ν' j) (M i u j))
    (G : B (st w H.1.choose) t → B' (st w H'.1.choose) t' → ∃ a, JL (bv H.1.choose (edge fun _ : Fin n => M) H'.1.choose) a ∧ P a) :
    ∃ a, Msk (fun p => ν p.1 ∨ (∃ t, ν'' (p.2.1 t)) ∨ μ p.2.2) (bv E (edge fun _ : Fin n => M) E') a ∧ P a := by
  have ⟨h1, h2⟩ := H.1.choose_spec
  --> h1 : B (st w (Exists.choose ⋯)) ↑t
  --> h2 : ∀ (i : ι) (j : x), Sim ((fun g i => ν g ∨ ν' i) i j) (Exists.choose ⋯ i j) (E i j)
  have ⟨g1, g2⟩ := H'.1.choose_spec
  --> g1 : B' (st w (Exists.choose ⋯)) ↑t'
  --> g2 : ∀ (i : κ) (j : x), Sim ((fun g i => μ g ∨ ν' i) i j) (Exists.choose ⋯ i j) (E' i j)
  refine (G h1 g1).imp fun a => .imp_left fun G => ⟨_, G, fun ⟨g, u, k⟩ => .sum fun i => .sum fun j => ?_⟩
  --> a : R;  G : JL (CT.bv (Exists.choose ⋯) (edge fun x => M) (Exists.choose ⋯)) a
  --> x✝ : ι × (Fin n → v) × κ;  g : ι;  u : Fin n → v;  k : κ;  i j : x
  --> ⊢ Sim (… (g, u, k)) (Exists.choose ⋯ (g, u, k).1 i * edge (fun x => M) i (g, u, k).2.1 j * Exists.choose ⋯ (g, u, k).2.2 j) (E (g, u, k).1 i * edge (fun x => M) i (g, u, k).2.1 j * E' (g, u, k).2.2 j)
  have h3 (h : ν' i ↔ ¬ ν' j) : s ∣ edge (fun _ => M) i u j :=
    (Gr.chain p ν' _ _ (fun t i j => hM i (u t) j) i j).nil (.inr h)
  --> h3 : (ν' i ↔ ¬ν' j) → s ∣ edge (fun x => M) i u j
  refine ((g2 k j).mul fun a b => ?_).trans ?_
  --> G : JL (CT.bv (Exists.choose ⋯) (edge fun x => M) (Exists.choose ⋯)) a✝
  --> a : ¬(fun p => ν p.1 ∨ (∃ t, ν'' (p.2.1 t)) ∨ μ p.2.2) (g, u, k);  b : (fun g i => μ g ∨ ν' i) k j
  --> ⊢ s ∣ Exists.choose ⋯ (g, u, k).1 i * edge (fun x => M) i (g, u, k).2.1 j
  · by_cases h : ν' i
    --> h : ν' i
    exacts [((h2 g i).dvd.2 (H.2 g i h)).mul_right _, (h3 (by clear * - a b h; grind)).mul_left _]
  --> ⊢ Sim … (… * E' k j) …
  rw [mul_rotate, mul_rotate (E _ _)]
  --> ⊢ Sim … (edge (fun x => M) i (g, u, k).2.1 j * E' k j * Exists.choose ⋯ (g, u, k).1 i) (edge (fun x => M) i (g, u, k).2.1 j * E' (g, u, k).2.2 j * E (g, u, k).1 i)
  refine (h2 g i).mul fun a b => ?_
  --> G : JL (CT.bv (Exists.choose ⋯) (edge fun x => M) (Exists.choose ⋯)) a✝
  --> a : ¬(fun p => ν p.1 ∨ (∃ t, ν'' (p.2.1 t)) ∨ μ p.2.2) (g, u, k);  b : (fun g i => ν g ∨ ν' i) g i
  --> ⊢ s ∣ edge (fun x => M) i (g, u, k).2.1 j * E' k j
  by_cases h : ν' j
  --> h : ν' j
  exacts [(H'.2 k j h).mul_left _, (h3 (by clear * - a b h; grind)).mul_right _]

namespace Net

variable (N : Net R h v x y)

def parity (p : y × (Fin n → v) × y) : ℕ := N.py p.1 + ∑ t, N.pv (p.2.1 t) + N.py p.2.2
def nil (ν : ι → Prop) (ν' : κ → Prop) (p : ι × (Fin n → v) × κ) : Prop := ν p.1 ∨ (∃ t, N.nv (p.2.1 t)) ∨ ν' p.2.2
def nyv (g : y × v) : Prop := N.ny g.1 ∨ N.nv g.2
def ResLe (n : ℕ) := Msk (N.nil N.ny N.ny) (N.zip n N.L0 N.C N.L0 N.C)
def HatLe (n : ℕ) := Msk (N.nil N.ny N.ny) (N.zip n N.L N.C N.L N.C)
def Cross (ν) (A : ι → x × h → R) (n : ℕ) := Msk (N.nil ν N.ny) (bv A (edge fun _ : Fin n => N.X) N.δ)
def AuxLe (n : ℕ) := Msk (N.nil N.nyv N.ny) (N.zip n N.E N.E' N.L N.C)

def Rec (z : ∀ n, y × (Fin n → v) × κ → R) (u : ∀ n, (y × v) × (Fin n → v) × κ → R) : Prop := ∀ n p,
  z (n + 1) p = ∑ k, N.V (p.1, p.2.1 0) k * z n (k, Fin.tail p.2.1, p.2.2) + u n ((p.1, p.2.1 0), Fin.tail p.2.1, p.2.2)

theorem zip_rec (A B) : N.Rec (κ := κ) (N.zip · N.L N.C A B) (N.zip · N.E N.E' A B) := fun _ => N.zip_succ A B

def SrcLe : ℕ → R → Prop
  | 0 => Msk (fun p : y × y => N.ny p.1 ∨ N.ny p.2) fun p => N.r0 p.1 p.2
  | 1 => Msk (fun p : (y × v) × y => N.ny p.1.1 ∨ N.nv p.1.2 ∨ N.ny p.2) fun p => N.r1 p.1 p.2
  | n + 2 => Msk (N.nil N.nyv N.nyv) (N.zip n N.E N.E' N.E N.E')

def MixLe : ℕ → R → Prop
  | 0 => N.Cross N.ny N.L 0
  | n + 1 => N.Cross N.nyv N.E n

end Net

/-- The part of `Hyp` that the zipper needs. -/
structure Half (N : Net R h v x y) (S S' : Sd) : Prop where
  row : SdHyp N S
  col : SdHyp N.T S'
  a (l u r d) : Gr (N.ph l + N.pv u + N.ph r + N.pv d) (N.nh l ∨ N.nv u ∨ N.nh r ∨ N.nv d) (N.a l u r d)
  C (g i) : Gr (N.py g + N.px i) (N.ny g ∨ N.nx i) (N.C g i)

theorem Gr.congr (H : Gr p ν a) (hr : p % 2 = r % 2 := by omega) (hn : ν' → ν := by grind) : Gr r ν' a :=
  ⟨H.par.congr hr, H.nil ∘ hn⟩

namespace Half

variable {N : Net R h v x y} {S S' : Sd} {M M' : R} (H : Half N S S')
include H

theorem T : Half N.T S' S :=
  ⟨H.col, H.row, fun u l d r => by dsimp only [Net.T]; /-> ⊢ Gr (N.pv u + N.ph l + N.pv d + N.ph r) (N.nv u ∨ N.nh l ∨ N.nv d ∨ N.nh r) (N.a l u r d) -/ exact (H.a l u r d).congr,
    fun i g => by dsimp only [Net.T]; /-> ⊢ Gr (N.px i + N.py g) (N.nx i ∨ N.ny g) (N.C g i) -/ exact (H.C g i).congr⟩

theorem top (i u j) : Gr (N.px i + N.pv u + N.px j) (N.nx i ∨ N.nv u ∨ N.nx j) (N.top i u j) := (H.row.top_graded i u j).gr

theorem left (i u j) : Gr (N.py i + N.ph u + N.py j) (N.ny i ∨ N.nh u ∨ N.ny j) (N.left i u j) := H.T.top i u j

theorem ud : Sym4 N.a := fun l u r d => H.col.a_symm u l d r

theorem symm (n : ℕ) : (N.row n).IsSymm := (Sym4.line fun _ => H.ud).cap H.col.top_symm H.col.top_symm

theorem gr_row (i j) : Gr (N.parity i + N.parity j) (N.nil N.ny N.ny j) (N.row n i j) := by
  refine .sum fun l => .sum fun r => ?_
  --> l r : h
  --> ⊢ Gr (N.parity i + N.parity j) (N.nil N.ny N.ny j) (N.left i.1 l j.1 * line (fun x_1 => N.a) l i.2.1 r j.2.1 * N.left i.2.2 r j.2.2)
  have := Gr.chain N.ph N.nh (fun t => N.pv (i.2.1 t) + N.pv (j.2.1 t)) (fun t => N.nv (j.2.1 t))
    (fun t l r => (H.a l (i.2.1 t) r (j.2.1 t)).congr) l r
  --> this : Gr (N.ph l + ∑ t, (N.pv (i.2.1 t) + N.pv (j.2.1 t)) + N.ph r) ((∃ t, N.nv (j.2.1 t)) ∨ (N.nh l ↔ ¬N.nh r)) (chain (fun t => of fun l r => N.a l (i.2.1 t) r (j.2.1 t)) l r)
  rw [sum_add_distrib] at this
  --> this : Gr (N.ph l + (∑ x_1, N.pv (i.2.1 x_1) + ∑ x_1, N.pv (j.2.1 x_1)) + N.ph r) … …
  unfold Net.parity Net.nil
  --> ⊢ Gr (N.py i.1 + ∑ t, N.pv (i.2.1 t) + N.py i.2.2 + (N.py j.1 + ∑ t, N.pv (j.2.1 t) + N.py j.2.2)) (N.ny j.1 ∨ (∃ t, N.nv (j.2.1 t)) ∨ N.ny j.2.2) …
  exact ((H.left i.1 l j.1).mul this rfl id).mul (H.left i.2.2 r j.2.2)

theorem gr_bvec (g) : Gr (N.parity g) (N.nil N.ny N.ny g) (N.bvec n g) := by
  unfold Net.parity Net.nil
  --> ⊢ Gr (N.py g.1 + ∑ t, N.pv (g.2.1 t) + N.py g.2.2) (N.ny g.1 ∨ (∃ t, N.nv (g.2.1 t)) ∨ N.ny g.2.2) (N.bvec n g)
  exact .sum fun i => .sum fun j =>
    ((H.C g.1 i).mul (Gr.chain N.px N.nx _ _ (fun t i j => H.top i (g.2.1 t) j) i j) rfl id).mul (H.C g.2.2 j)

theorem res (G : N.ResLe n b) : Res N.parity (N.row n) (N.bvec n) b :=
  Msk.res (N.zip_eq H.col.top_symm n ▸ G) (H.symm n) H.gr_row H.gr_bvec

theorem act {ν : κ → Prop} {z : y × (Fin n → v) × κ → R} (G : Msk (N.nil N.ny ν) z b) :
    Msk (N.nil N.nyv ν) (fun p => ∑ k, N.V p.1 k * z (k, p.2)) (real S.V * b) := by
  obtain ⟨z', h1, h2⟩ := G
  --> z' : y × (Fin n → v) × κ → R;  h1 : JL z' b
  --> h2 : ∀ (i : y × (Fin n → v) × κ), Sim (N.nil N.ny ν i) (z' i) (z i)
  refine ⟨_, h1.act H.row.V, fun p => .sum fun k => (h2 _).mul ?_⟩
  --> p : (y × v) × (Fin n → v) × κ;  k : y  ⊢ ¬N.nil N.nyv ν p → N.nil N.ny ν (k, p.2) → s ∣ of N.V p.1 k
  simp only [Net.nil, Net.nyv, not_or]
  --> ⊢ (¬N.ny p.1.1 ∧ ¬N.nv p.1.2) ∧ (¬∃ t, N.nv (p.2.1 t)) ∧ ¬ν p.2.2 → N.ny k ∨ (∃ t, N.nv (p.2.1 t)) ∨ ν p.2.2 → s ∣ of N.V p.1 k
  refine fun a b => pow_one (s : R) ▸ s_dvd (.inl rfl) fun i hi => H.row.V_graded _ _ k a.1.2 ?_ i (by omega)
  --> h1 : JL z' b✝;  a : (¬N.ny p.1.1 ∧ ¬N.nv p.1.2) ∧ (¬∃ t, N.nv (p.2.1 t)) ∧ ¬ν p.2.2
  --> b : N.ny k ∨ (∃ t, N.nv (p.2.1 t)) ∨ ν p.2.2;  i : Fin 12;  hi : ↑i % 3 < 1  ⊢ N.ny p.1.1 ↔ ¬N.ny k
  simpa only [a, or_false, false_iff, not_not] using b

theorem step {ν : κ → Prop} {z u} (e : N.Rec z u) (G : Msk (N.nil N.ny ν) (z n) b) (G' : Msk (N.nil N.nyv ν) (u n) c) :
    Msk (N.nil N.ny ν) (z (n + 1)) (real S.V * b + c) :=
  ((H.act G).add G').comp (fun p => ((p.1, p.2.1 0), Fin.tail p.2.1, p.2.2))
    (fun p => (p.1.1, Fin.cons p.1.2 p.2.1, p.2.2)) (e n) (fun _ => by simp)
    fun _ => by simp only [Net.nil, Net.nyv, Fin.exists_fin_succ, Fin.tail, or_assoc]

omit H in
theorem res_zero (G : N.SrcLe 0 a) : N.HatLe 0 a :=
  G.comp ends0 _ N.zip_zero ends0.left_inv fun _ => by simp [Net.nil, ends0]

omit H in
theorem res_one (G : N.SrcLe 1 a) : N.HatLe 1 a :=
  G.comp (fun p => ((p.1, p.2.1 0), p.2.2)) (fun p => (p.1.1, fun _ => p.1.2, p.2)) N.zip_one
    (fun _ => by simp [Prod.ext_iff, funext_iff]) fun _ => by simp [Net.nil]

omit H in
theorem aux_eq (p) : N.zip 0 N.E N.E' N.L N.C p = N.r1 p.1 p.2.2 - ∑ k, N.V p.1 k * N.zip 0 N.L N.C N.L N.C (k, p.2) :=
  eq_sub_of_add_eq' ((N.zip_succ _ _ (p.1.1, Fin.cons p.1.2 p.2.1, p.2.2)).symm.trans (N.zip_one _))

theorem aux_zero (G : N.SrcLe 0 a) (G' : N.SrcLe 1 b) : N.AuxLe 0 (b + real S.V * a) := by
  have := G'.comp (ν' := N.nil (n := 0) N.nyv N.ny) (fun p => (p.1, p.2.2)) (fun p => (p.1, ![], p.2))
    (fun _ => rfl) (fun _ => by simp [Prod.ext_iff, funext_iff]) fun _ => by simp [Net.nil, Net.nyv, or_assoc]
  --> this : Msk (N.nil N.nyv N.ny) (fun x_1 => N.r1 (x_1.1, x_1.2.2).1 (x_1.1, x_1.2.2).2) b
  refine (this.sub (H.act (res_zero G))).comp id id aux_eq (fun _ => rfl) fun _ => .rfl

theorem zip_flip (A : ι → _) (A' : κ → _) (B B' p) : N.zip n A B A' B' p = N.zip n A' B' A B (p.2.2, fun t => p.2.1 t.rev, p.1) :=
  congr($((Sym3.grow H.row.top_symm H.T.ud).bv A A' p) - $(Sym3.bv H.row.top_symm B B' p))

omit H in
theorem flip {ν : ι → Prop} {ν' : κ → Prop} {z z'} (G : Msk (N.nil (n := n) ν ν') z b)
    (e : ∀ p : κ × (Fin n → v) × ι, z' p = z (p.2.2, fun t => p.2.1 t.rev, p.1)) : Msk (N.nil ν' ν) z' b := by
  refine G.comp _ (fun p => (p.2.2, fun t => p.2.1 t.rev, p.1)) e
    (fun _ => by simp) fun p => ?_
  --> p : κ × (Fin n → v) × ι  ⊢ N.nil ν ν' (p.2.2, fun t => p.2.1 t.rev, p.1) ↔ N.nil ν' ν p
  simp only [Net.nil, ← Fin.rev_surjective.exists (p := fun t => N.nv (p.2.1 t))]
  --> ⊢ ν p.2.2 ∨ (∃ y_1, N.nv (p.2.1 y_1)) ∨ ν' p.1 ↔ ν' p.1 ∨ (∃ y_1, N.nv (p.2.1 y_1)) ∨ ν p.2.2
  rw [or_rotate, or_left_comm]

theorem aux_succ (G : N.AuxLe n b) (G' : N.SrcLe (n + 2) a) : N.AuxLe (n + 1) (real S.V * b + a) :=
  flip (H.step (N.zip_rec _ _) (flip G (H.zip_flip _ _ _ _)) G') (H.zip_flip _ _ _ _)

theorem full (G : N.HatLe n a) (g : N.Cross N.ny N.L n b) (g' : N.Cross N.ny N.δ n c) : N.ResLe n (a + (b + b) + c) := by
  refine ((G.add (g.add (flip g ((Sym3.grow H.row.top_symm H.T.ud).bv N.δ N.L)))).add g').comp id id (fun _ => ?_) (fun _ => rfl) fun _ => .rfl
  --> x✝ : y × (Fin n → v) × y
  --> ⊢ N.zip n N.L0 N.C N.L0 N.C x✝ = (N.zip n N.L N.C N.L N.C + (bv N.L (edge fun x_1 => N.X) N.δ + bv N.δ (edge fun x_1 => grow N.top N.T.a) N.L) + bv N.δ (edge fun x_1 => N.X) N.δ) (id x✝)
  simp only [Net.zip, Net.δ, Net.X, bv, Pi.add_apply, Pi.sub_apply, id, sub_mul, mul_sub, sum_sub_distrib, show N.T.a = tp N.a from rfl]; abel

theorem gr_X (i : x × h) (u) (j : x × h) : Gr (N.px i.1 + N.ph i.2 + N.pv u + (N.px j.1 + N.ph j.2))
    ((N.nx i.1 ∨ N.nh i.2) ∨ N.nv u ∨ N.nx j.1 ∨ N.nh j.2) (N.X i u j) :=
  .sum fun d => (H.top i.1 d j.1).mul (H.a i.2 d j.2 u)

abbrev Rim (N : Net R h v x y) (S : Sd) (ν : ι → Prop) := Slim (Thin (fun j => N.px j.1 + N.ph j.2) N.L0 S.ε) S.w1 ν fun j => N.nx j.1 ∨ N.nh j.2

theorem E : Rim N S N.nyv N.E S.E := ⟨by simpa only [Net.nyv, or_assoc] using H.row.E, fun g j h =>
  .sub (N.Q_eq g j ▸ dvd_sum fun i _ => ((H.gr_X ..).nil (.inr (.inr h))).mul_left _) (dvd_sum fun k _ => (H.row.L k j h).mul_left _)⟩

theorem δ : Rim N S N.ny N.δ S.δ := ⟨H.row.δ, fun k j h => .sub (dvd_sum fun i _ => ((H.left k j.2 i).mul (H.C i j.1) rfl).nil h) (H.row.L k j h)⟩

variable [NeZero q] (X : ∀ k, Edg q (fun i u j => (N.X i u j).co k) (c.co k)) (hc : 1 ≤ c.c000) {d : ℚ → ℚ × ℚ} (hd : N.Damped S n d)
include X hc hd

theorem cross {ν : ι → Prop} {A t} (G : Rim N S ν A t) : ∃ ρ, N.Cross ν A n ρ ∧ S.Ell2 ρ (worn (1, (d S.ε).2) c n (t * S.δ)) :=
  G.bv H.δ H.gr_X fun a b => H.row.ell X hc (N.re_X ▸ hd.1 :) a b (absurd rfl)

theorem src (T : Tame N p q a M M') (hM : 1 ≤ M) : ∃ ρ, N.SrcLe (n + 2) ρ ∧
    S.Ell2 ρ (worn (d S.ε) c n (S.E * S.E) + worn (d S.ε') M n (S.E' * S.E')) := by
  have g := N.re_X ▸ hd.1
  --> g : Worn (fun j => N.px j.1 + N.ph j.2) N.L0 (fun i u j => co (N.X i u j) 0) S.ε n (d S.ε)
  have this {ι : Type} [Fintype ι] {ν} {z z' : ι → R} {t t'} : (∃ ρ, Msk ν z ρ ∧ S.Ell2 ρ t) → (∃ ρ, Msk ν z' ρ ∧ S.Ell2 ρ t') →
      ∃ ρ, Msk ν (z - z') ρ ∧ S.Ell2 ρ (t + t') := fun ⟨_, a, b⟩ ⟨_, c, d⟩ => ⟨_, a.sub c, b.add d⟩
  have E : Slim _ _ N.nyv N.nx N.E' _ := ⟨(congrArg (Bound _ _ · _ _) (by simp only [Net.nyv, or_assoc])).mp H.row.E', fun g j h =>
    .sub (dvd_sum fun i _ => ((H.top ..).nil (.inr (.inr h))).mul_left _) (dvd_sum fun i _ => ((H.C ..).nil (.inr h)).mul_left _)⟩
  --> E : Slim (Thin N.px N.C S.ε') S.w1 N.nyv N.nx N.E' S.E'
  exact this (H.E.bv H.E H.gr_X fun a b => H.row.ell X hc g a b fun _ => (g.1 · a hc (X 0).sch.opn))
    (E.bv E H.top fun a b => H.row.ell T.top (hM 0) hd.2 a b fun _ => (hd.2.1 · a (hM 0) (T.top 0).sch.opn))

end Half

end CT
end

section -- CT.Temple
/-! Temple's inequality, moment sequences, the even sector, and deflation. -/
set_option maxHeartbeats 60000

namespace CT

open Finset Matrix

variable {ι κ : Type} [Fintype ι] [DecidableEq ι] {T : Matrix ι ι ℝ} {l b Ω : ι → ℝ} {z z' : ℕ → ℝ}
  {lo hi θ Λ F C t : ℝ} {q n : ℕ} {p : ι → ℕ}

structure Mom3 (z : ℕ → ℝ) (lo hi : ℝ) : Prop where
  z0 : z 0 ≤ hi
  z1 : lo ≤ z 1
  z2 : z 2 ≤ hi
  ge : lo ≤ z 0

theorem Mom3.nonneg (H : Mom3 (mom T b) lo hi) : 0 ≤ hi := (dot_self_nonneg b).trans (mom_zero T b ▸ H.z0)

theorem Eig.exists_ge (hl : Eig T l) (H : Mom3 (CT.mom T b) lo hi) (h : 0 < lo) : 0 < hi ∧ ∃ i, lo / hi ≤ l i := by
  obtain ⟨w, hw⟩ := hl.mom b
  --> w : ι → ℝ;  hw : ∀ (n : ℕ), CT.mom T b n = ∑ i, w i ^ 2 * l i ^ n
  obtain ⟨i, -, hm⟩ := exists_max_image univ l (nonempty_of_sum_ne_zero (h.trans_le (hw 1 ▸ H.z1)).ne')
  --> i : ι;  hm : ∀ x' ∈ univ, l x' ≤ l i
  have h1 : lo ≤ CT.mom T b 0 * l i := by
    grw [H.z1, hw, hw, Finset.sum_mul]
    --> ⊢ ∑ i, w i ^ 2 * l i ^ 1 ≤ ∑ i_1, w i_1 ^ 2 * l i_1 ^ 0 * l i
    exact sum_le_sum fun j hj => by grw [pow_one, hm j hj]; /-> j : ι;  hj : j ∈ univ  ⊢ w j ^ 2 * l i ≤ w j ^ 2 * l j ^ 0 * l i -/ simp
  have h2 : 0 < l i := pos_of_mul_pos_right (h.trans_le h1) (mom_zero T b ▸ dot_self_nonneg b)
  grw [H.z0] at h1
  --> h1 : lo ≤ hi * l i
  have h3 := pos_of_mul_pos_left (h.trans_le h1) h2.le
  --> h3 : 0 < hi
  exact ⟨h3, i, (div_le_iff₀' h3).2 h1⟩

theorem Mom3.le_trace (hT : T.IsSymm) (H : Mom3 (mom T b) lo hi) (h : 0 < lo) (q : ℕ) :
    (lo / hi) ^ (2 * q) ≤ (T ^ (2 * q)).trace := by
  obtain ⟨l, hl⟩ := exists_eig hT
  --> l : ι → ℝ;  hl : Eig T l
  obtain ⟨h1, i, h2⟩ := hl.exists_ge H h
  --> h1 : 0 < hi;  i : ι;  h2 : lo / hi ≤ l i
  grw [hl.trace, h2]
  --> ⊢ l i ^ (2 * q) ≤ ∑ i, l i ^ (2 * q)
  exact single_le_sum (fun i _ => even_pow_nonneg (l i) q) (mem_univ i)

theorem sum_pow_le {i : ι} (h1 : |l i| ≤ Λ) (h0 : 0 ≤ θ) (h2 : ∀ j ≠ i, |l j| ≤ θ)
    (hF : ∑ j ∈ univ.erase i, l j ^ (2 * q) ≤ F) (n : ℕ) : ∑ j, l j ^ (2 * q + n) ≤ Λ ^ (2 * q + n) + F * θ ^ n := by
  grw [← add_sum_erase _ _ (mem_univ i), ← hF, ← h1, ← abs_pow, ← le_abs_self, Finset.sum_mul]
  --> ⊢ l i ^ (2 * q + n) + ∑ x ∈ univ.erase i, l x ^ (2 * q + n) ≤ l i ^ (2 * q + n) + ∑ i ∈ univ.erase i, l i ^ (2 * q) * θ ^ n
  gcongr with j hj
  --> j : ι;  hj : j ∈ univ.erase i  ⊢ l j ^ (2 * q + n) ≤ l j ^ (2 * q) * θ ^ n
  have := even_pow_nonneg (l j) q
  --> this : 0 ≤ l j ^ (2 * q)
  grw [pow_add, ← h2 j (ne_of_mem_erase hj), ← abs_pow, ← le_abs_self]

structure Temp (z : ℕ → ℝ) (θ lo hi Λ : ℝ) : Prop where
  nonneg : 0 ≤ θ
  lt : θ * hi < lo
  one : 1 ≤ Λ
  le : z 2 - (1 + θ) * z 1 + θ * z 0 ≤ (Λ - 1) * (lo - θ * hi)

theorem Temp.pos (G : Temp z θ lo hi Λ) (h : 0 ≤ hi) : 0 < lo := (mul_nonneg G.nonneg h).trans_lt G.lt

theorem temple (hT : T.IsSymm) (H : Mom3 (mom T b) lo hi) (G : Temp (mom T b) θ lo hi Λ) (hq : 0 < q)
    (hF : (T ^ (2 * q)).trace - (lo / hi) ^ (2 * q) ≤ F) (hθ : Second (fun _ => True) T θ ∨ F ≤ θ ^ (2 * q)) (n : ℕ) :
    (T ^ (2 * q + n)).trace ≤ Λ ^ (2 * q + n) + F * θ ^ n ∧ mom T b n ≤ hi * Λ ^ n ∧
      ∃ l i, Eig T l ∧ θ < l i ∧ l i ≤ Λ ∧ (∀ j ≠ i, |l j| ≤ θ) ∧ ∑ j ∈ univ.erase i, l j ^ (2 * q) ≤ F := by
  obtain ⟨l, hl⟩ := exists_eig hT
  --> l : ι → ℝ;  hl : Eig T l
  obtain ⟨w, hw⟩ := hl.mom b
  --> w : ι → ℝ;  hw : ∀ (n : ℕ), mom T b n = ∑ i, w i ^ 2 * l i ^ n
  have h0 := G.pos H.nonneg
  --> h0 : 0 < lo
  obtain ⟨h1, i, h2⟩ := hl.exists_ge H h0
  --> h1 : 0 < hi;  i : ι;  h2 : lo / hi ≤ l i
  have h3 : θ < l i := ((lt_div_iff₀ h1).2 G.lt).trans_le h2
  have h4 : ∑ j ∈ univ.erase i, l j ^ (2 * q) ≤ F := by grw [sum_erase_eq_sub (mem_univ i), ← hF, hl.trace, h2]
  have h5 (j) (hj : j ≠ i) : |l j| ≤ θ := hθ.elim (hl.second · i j hj (h3.trans_le (le_abs_self _))) fun h =>
    abs_le_of_sum_pow hq G.nonneg (h4.trans h) (by simpa)
  have p1 := G.nonneg
  --> p1 : 0 ≤ θ
  have p2 := p1.trans h3.le
  --> p2 : 0 ≤ l i
  have h6 : 0 ≤ l i * θ * mom T b 0 - (l i + θ) * mom T b 1 + mom T b 2 := by
    simp only [hw, Finset.mul_sum, ← sum_sub_distrib, ← sum_add_distrib]
    --> ⊢ 0 ≤ ∑ x, (l i * θ * (w x ^ 2 * l x ^ 0) - (l i + θ) * (w x ^ 2 * l x ^ 1) + w x ^ 2 * l x ^ 2)
    refine sum_nonneg fun j _ => ?_
    --> j : ι;  x✝ : j ∈ univ
    --> ⊢ 0 ≤ l i * θ * (w j ^ 2 * l j ^ 0) - (l i + θ) * (w j ^ 2 * l j ^ 1) + w j ^ 2 * l j ^ 2
    rcases eq_or_ne j i with rfl | hj
    --> h2 : lo / hi ≤ l j;  h3 : θ < l j;  h4 : ∑ j ∈ univ.erase j, l j ^ (2 * q) ≤ F
    --> h5 : ∀ (j_1 : ι), j_1 ≠ j → |l j_1| ≤ θ;  p2 : 0 ≤ l j
    --> ⊢ 0 ≤ l j * θ * (w j ^ 2 * l j ^ 0) - (l j + θ) * (w j ^ 2 * l j ^ 1) + w j ^ 2 * l j ^ 2
    · linarith
    --> hj : j ≠ i
    · have := le_of_abs_le (h5 j hj)
      --> this : l j ≤ θ
      linarith [mul_nonneg (sq_nonneg (w j)) (mul_nonneg (sub_nonneg.2 this) (sub_nonneg.2 (this.trans h3.le)))]
  have h7 : l i ≤ Λ := not_lt.1 fun h => by
    --> h : Λ < l i  ⊢ False
    have := mul_lt_mul (sub_lt_sub_right h 1) (sub_le_sub H.2 (mul_le_mul_of_nonneg_left H.1 p1)) (sub_pos.2 G.lt) (sub_nonneg.2 (G.one.trans h.le))
    --> this : (Λ - 1) * (lo - θ * hi) < (l i - 1) * (mom T b 1 - θ * mom T b 0)
    linarith only [this, h6, G.le]
  have h8 (j) : |l j| ≤ Λ := by
    rcases eq_or_ne j i with rfl | hj
    --> h2 : lo / hi ≤ l j;  h3 : θ < l j;  h4 : ∑ j ∈ univ.erase j, l j ^ (2 * q) ≤ F
    --> h5 : ∀ (j_1 : ι), j_1 ≠ j → |l j_1| ≤ θ;  p2 : 0 ≤ l j
    --> h6 : 0 ≤ l j * θ * mom T b 0 - (l j + θ) * mom T b 1 + mom T b 2;  h7 : l j ≤ Λ
    exacts [(abs_of_nonneg p2).trans_le h7, (h5 j hj).trans (h3.le.trans h7)]
  refine ⟨hl.trace _ ▸ sum_pow_le (h8 i) p1 h5 h4 n, ?_, l, i, hl, h3, h7, h5, h4⟩
  --> ⊢ mom T b n ≤ hi * Λ ^ n
  have := p2.trans h7
  --> this : 0 ≤ Λ
  grw [← H.z0, hw, hw, Finset.sum_mul]
  --> ⊢ ∑ i, w i ^ 2 * l i ^ n ≤ ∑ i, w i ^ 2 * l i ^ 0 * Λ ^ n
  exact sum_le_sum fun j _ => by grw [← h8 j, ← abs_pow, ← le_abs_self]; /-> j : ι;  x✝ : j ∈ univ  ⊢ w j ^ 2 * l j ^ n ≤ w j ^ 2 * l j ^ 0 * l j ^ n -/ simp

def IsMom (z : ℕ → ℝ) : Prop := ∃ (ι : Type) (_ : Fintype ι) (l w : ι → ℝ), ∀ n, z n = ∑ i, w i ^ 2 * l i ^ n

theorem isMom (hT : T.IsSymm) (b : ι → ℝ) : IsMom (mom T b) := ⟨ι, _, (exists_eig hT).imp fun _ h => h.mom b⟩

theorem IsMom.add (h : IsMom z) (g : IsMom z') : IsMom fun n => z n + z' n := by
  obtain ⟨ι, _, l, w, h⟩ := h
  --> ι : Type;  w✝ : Fintype ι;  l w : ι → ℝ;  h : ∀ (n : ℕ), z n = ∑ i, w i ^ 2 * l i ^ n
  obtain ⟨κ, _, l', w', g⟩ := g
  --> κ : Type;  w✝ : Fintype κ;  l' w' : κ → ℝ;  g : ∀ (n : ℕ), z' n = ∑ i, w' i ^ 2 * l' i ^ n
  exact ⟨ι ⊕ κ, inferInstance, Sum.elim l l', Sum.elim w w', by simp [h, g]⟩

theorem IsMom.convex (h : IsMom z) : 2 * z 1 ≤ z 0 + z 2 := by
  obtain ⟨ι, _, l, w, h⟩ := h
  --> ι : Type;  w✝ : Fintype ι;  l w : ι → ℝ;  h : ∀ (n : ℕ), z n = ∑ i, w i ^ 2 * l i ^ n
  simp only [h, Finset.mul_sum, ← sum_add_distrib]
  --> ⊢ ∑ i, 2 * (w i ^ 2 * l i ^ 1) ≤ ∑ x, (w x ^ 2 * l x ^ 0 + w x ^ 2 * l x ^ 2)
  exact sum_le_sum fun i _ => by linarith [sq_nonneg (w i * (l i - 1))]

theorem IsMom.le' (h : IsMom z) (H : Mom3 z lo hi) (h1 : 1 ≤ Λ) (hC : ∀ n, z n ≤ C * Λ ^ n) (n : ℕ) :
    z n ≤ hi * Λ ^ (n - 2) ∧ z n ≤ hi + n * max 0 ((n - 1 : ℕ) * Λ ^ n - 1) * (hi - lo) := by
  rcases n with _ | _ | n
  --> ⊢ z 0 ≤ hi * Λ ^ (0 - 2) ∧ z 0 ≤ hi + ↑0 * max 0 (↑(0 - 1) * Λ ^ 0 - 1) * (hi - lo)
  · simpa using H.1
  --> ⊢ z (0 + 1) ≤ hi * Λ ^ (0 + 1 - 2) ∧ z (0 + 1) ≤ hi + ↑(0 + 1) * max 0 (↑(0 + 1 - 1) * Λ ^ (0 + 1) - 1) * (hi - lo)
  · simp; /-> ⊢ z 1 ≤ hi -/ linarith only [h.convex, H.1, H.3]
  --> ⊢ z (n + 1 + 1) ≤ hi * Λ ^ (n + 1 + 1 - 2) ∧ z (n + 1 + 1) ≤ hi + ↑(n + 1 + 1) * max 0 (↑(n + 1 + 1 - 1) * Λ ^ (n + 1 + 1) - 1) * (hi - lo)
  obtain ⟨ι, _, l, w, h⟩ := h
  --> ι : Type;  w✝ : Fintype ι;  l w : ι → ℝ;  h : ∀ (n : ℕ), z n = ∑ i, w i ^ 2 * l i ^ n
  have top (i) (hw : w i ≠ 0) : |l i| ≤ Λ := by
    by_contra! hl
    --> hl : Λ < |l i|  ⊢ False
    rw [← one_lt_div (by positivity)] at hl
    --> hl : 1 < |l i| / Λ
    obtain ⟨m, hm⟩ := pow_unbounded_of_one_lt (C / w i ^ 2) (one_lt_pow₀ hl two_ne_zero)
    --> m : ℕ;  hm : C / w i ^ 2 < ((|l i| / Λ) ^ 2) ^ m
    rw [← pow_mul, div_pow, (even_two_mul m).pow_abs, div_lt_div_iff₀ (by positivity) (by positivity)] at hm
    --> hm : C * Λ ^ (2 * m) < l i ^ (2 * m) * w i ^ 2
    linarith [hC (2 * m), h (2 * m),
      single_le_sum (fun i _ => mul_nonneg (sq_nonneg (w i)) (even_pow_nonneg (l i) m)) (mem_univ i)]
  have key {x : ℝ} (hx : |x| ≤ Λ) (n : ℕ) : x ^ (n + 1) ≤ 1 + (n + 1) * (x - 1) + n * (n + 1) * Λ ^ (n + 1) / 2 * (x - 1) ^ 2 := by
    induction n with
    --> ⊢ x ^ (0 + 1) ≤ 1 + (↑0 + 1) * (x - 1) + ↑0 * (↑0 + 1) * Λ ^ (0 + 1) / 2 * (x - 1) ^ 2
    | zero => simp
    | succ n ih =>
      --> ih : x ^ (n + 1) ≤ 1 + (↑n + 1) * (x - 1) + ↑n * (↑n + 1) * Λ ^ (n + 1) / 2 * (x - 1) ^ 2
      --> ⊢ x ^ (n + 1 + 1) ≤ 1 + (↑(n + 1) + 1) * (x - 1) + ↑(n + 1) * (↑(n + 1) + 1) * Λ ^ (n + 1 + 1) / 2 * (x - 1) ^ 2
      have h2 : (x ^ (n + 1) - 1 ^ (n + 1)) * (x - 1) ≤ (n + 1 : ℕ) * Λ ^ (n + 1) * (x - 1) ^ 2 := by
        grw [le_abs_self (_ * (x - 1)), abs_mul, abs_pow_sub_pow_le, abs_one, max_le hx h1,
          pow_le_pow_right₀ h1 (Nat.sub_le _ 1), ← sq_abs]
        --> ⊢ |x - 1| * ↑(n + 1) * Λ ^ (n + 1) * |x - 1| ≤ ↑(n + 1) * Λ ^ (n + 1) * |x - 1| ^ 2
        linarith only
      grw [← pow_le_pow_right₀ h1 (n + 1).le_succ]
      --> ⊢ x ^ (n + 1 + 1) ≤ 1 + (↑(n + 1) + 1) * (x - 1) + ↑(n + 1) * (↑(n + 1) + 1) * Λ ^ (n + 1) / 2 * (x - 1) ^ 2
      push_cast [one_pow] at h2 ⊢; /-> h2 : (x ^ (n + 1) - 1) * (x - 1) ≤ (↑n + 1) * Λ ^ (n + 1) * (x - 1) ^ 2  ⊢ x ^ (n + 1 + 1) ≤ 1 + (↑n + 1 + 1) * (x - 1) + (↑n + 1) * (↑n + 1 + 1) * Λ ^ (n + 1) / 2 * (x - 1) ^ 2 -/ linear_combination ih + h2
  have main (a b c : ℝ) (g : ∀ x, |x| ≤ Λ → x ^ (n + 2) ≤ a + b * x + c * x ^ 2) : z (n + 2) ≤ a * z 0 + b * z 1 + c * z 2 := by
    simp only [h, Finset.mul_sum, ← sum_add_distrib]
    --> ⊢ ∑ i, w i ^ 2 * l i ^ (n + 2) ≤ ∑ x, (a * (w x ^ 2 * l x ^ 0) + b * (w x ^ 2 * l x ^ 1) + c * (w x ^ 2 * l x ^ 2))
    exact sum_le_sum fun i _ => if e : w i = 0 then by simp [e] else by linear_combination w i ^ 2 * g _ (top i e)
  refine ⟨(main 0 0 (Λ ^ n) fun x hx => by grw [← hx, ← abs_pow, ← le_abs_self, pow_add]; simp).trans (by grw [H.3]; simp [mul_comm]), ?_⟩
  --> ⊢ z (n + 1 + 1) ≤ hi + ↑(n + 1 + 1) * max 0 (↑(n + 1 + 1 - 1) * Λ ^ (n + 1 + 1) - 1) * (hi - lo)
  have := sub_nonneg.2 (H.4.trans H.1)
  --> this : 0 ≤ hi - lo
  obtain ⟨e, e0, he⟩ := exists_nonneg_add_of_le (one_le_pow₀ h1 (n := n + 1 + 1))
  --> e : ℝ;  e0 : 0 ≤ e;  he : 1 + e = Λ ^ (n + 1 + 1)
  let c := (n + 1) * (n + 2) * e / 2
  grw [← le_max_right, ← he]
  --> ⊢ z (n + 1 + 1) ≤ hi + ↑(n + 1 + 1) * (↑(n + 1 + 1 - 1) * (1 + e) - 1) * (hi - lo)
  refine (main (c + n * (n + 1) / 2) (-(2 * c + n * (n + 2))) (c + (n + 1) * (n + 2) / 2) fun x hx => (key hx _).trans_eq (by push_cast [← he, c]; ring)).trans ?_
  --> ⊢ (c + ↑n * (↑n + 1) / 2) * z 0 + -(2 * c + ↑n * (↑n + 2)) * z 1 + (c + (↑n + 1) * (↑n + 2) / 2) * z 2 ≤ …
  grw [H.1, H.3, neg_mul, ← H.2]
  --> ⊢ (c + ↑n * (↑n + 1) / 2) * hi + -((2 * c + ↑n * (↑n + 2)) * lo) + (c + (↑n + 1) * (↑n + 2) / 2) * hi ≤ …
  exact le_of_eq (by push_cast [c]; /-> ⊢ ((↑n + 1) * (↑n + 2) * e / 2 + ↑n * (↑n + 1) / 2) * hi + -((2 * ((↑n + 1) * (↑n + 2) * e / 2) + ↑n * (↑n + 2)) * lo) + ((↑n + 1) * (↑n + 2) * e / 2 + (↑n + 1) * (↑n + 2) / 2) * hi = hi + (↑n + 1 + 1) * ((↑n + 1) * (1 + e) - 1) * (hi - lo) -/ ring)

theorem IsMom.le (h : IsMom z) (H : Mom3 z lo hi) (h1 : 1 ≤ Λ) (hC : ∀ n, z n ≤ C * Λ ^ n) (n : ℕ) :
    z n ≤ hi + n ^ 2 * Λ ^ n * (hi - lo) := by
  have := sub_nonneg.2 (H.4.trans H.1)
  --> this : 0 ≤ hi - lo
  grw [(h.le' H h1 hC n).2, sub_le_self (α := ℝ) _ zero_le_one, n.sub_le, max_eq_right (by positivity), ← mul_assoc, sq]

def sector (p : ι → ℕ) : Matrix ι ι ℝ := diagonal fun i => if p i % 2 = 0 then 1 else 0

theorem sector_idem (p : ι → ℕ) : IsIdempotentElem (sector p) := by simp +contextual [IsIdempotentElem, sector]

/-- `T` preserves the parity `p`, and `b` is even. -/
structure Sect (p : ι → ℕ) (T : Matrix ι ι ℝ) (b : ι → ℝ) : Prop where
  symm : T.IsSymm
  comm : Commute (sector p) T
  even : b ᵥ* sector p = b

namespace Sect

variable (H : Sect p T b)
include H

theorem isSymm : (sector p * T).IsSymm := by
  rw [Matrix.IsSymm, transpose_mul, H.symm.eq, H.comm.eq, sector, diagonal_transpose]

theorem pow (hn : n ≠ 0) : (sector p * T) ^ n = sector p * T ^ n := by
  rw [H.comm.mul_pow, (sector_idem p).pow_eq hn]

theorem mom : mom (sector p * T) b = mom T b := by
  ext (_ | n)
  --> ⊢ CT.mom (sector p * T) b 0 = CT.mom T b 0
  · rfl
  --> n : ℕ  ⊢ CT.mom (sector p * T) b (n + 1) = CT.mom T b (n + 1)
  · rw [CT.mom, H.pow n.succ_ne_zero, ← vecMul_vecMul, H.even]; /-> ⊢ b ᵥ* T ^ n.succ ⬝ᵥ b = CT.mom T b (n + 1) -/ rfl

theorem trace_le (hq : 0 < q) : ((sector p * T) ^ (2 * q)).trace ≤ (T ^ (2 * q)).trace := by
  rw [trace_even H.isSymm, trace_even H.symm, H.pow hq.ne']
  --> ⊢ ∑ i, ∑ j, (sector p * T ^ q) i j ^ 2 ≤ ∑ i, ∑ j, (T ^ q) i j ^ 2
  refine sum_le_sum fun i _ => sum_le_sum fun j _ => ?_
  --> i : ι;  x✝¹ : i ∈ univ;  j : ι;  x✝ : j ∈ univ  ⊢ (sector p * T ^ q) i j ^ 2 ≤ (T ^ q) i j ^ 2
  rw [sector, diagonal_mul]
  --> ⊢ ((if p i % 2 = 0 then 1 else 0) * (T ^ q) i j) ^ 2 ≤ (T ^ q) i j ^ 2
  split_ifs <;> simp [sq_nonneg]

theorem second (h : Second (p · % 2 = 0) T θ) : Second (fun _ => True) (sector p * T) θ := by
  obtain ⟨h0, o, ho⟩ := h
  --> h0 : 0 ≤ θ;  o : ι → ℝ
  --> ho : ∀ (c : ι → ℝ), (∀ (j : ι), ¬(fun x => p x % 2 = 0) j → c j = 0) → ∑ j, o j * c j = 0 → ∑ i, (∑ j, T i j * c j) ^ 2 ≤ θ ^ 2 * ∑ j, c j ^ 2
  refine ⟨h0, o ᵥ* sector p, fun c _ hc => ?_⟩
  --> c : ι → ℝ;  x✝ : ∀ (j : ι), ¬(fun x => True) j → c j = 0;  hc : ∑ j, (o ᵥ* sector p) j * c j = 0
  --> ⊢ ∑ i, (∑ j, (sector p * T) i j * c j) ^ 2 ≤ θ ^ 2 * ∑ j, c j ^ 2
  change ∑ i, ((sector p * T) *ᵥ c) i ^ 2 ≤ _
  --> ⊢ ∑ i, ((sector p * T) *ᵥ c) i ^ 2 ≤ θ ^ 2 * ∑ j, c j ^ 2
  rw [H.comm.eq, ← mulVec_mulVec]
  --> ⊢ ∑ i, (T *ᵥ sector p *ᵥ c) i ^ 2 ≤ θ ^ 2 * ∑ j, c j ^ 2
  refine (ho _ (fun j hj => by simp only [sector, mulVec_diagonal, hj, if_false, zero_mul])
    ((dotProduct_mulVec ..).trans hc)).trans (mul_le_mul_of_nonneg_left (sum_le_sum fun j _ => ?_) (sq_nonneg _))
  --> j : ι;  x✝ : j ∈ univ  ⊢ (sector p *ᵥ c) j ^ 2 ≤ c j ^ 2
  rw [sector, mulVec_diagonal]
  --> ⊢ ((if p j % 2 = 0 then 1 else 0) * c j) ^ 2 ≤ c j ^ 2
  split_ifs <;> simp [sq_nonneg]

end Sect

def perp {K : Type} [CommRing K] (Ω : ι → K) : Matrix ι ι K := 1 - vecMulVec Ω Ω

theorem vecMul_perp {K : Type} [CommRing K] (x Ω : ι → K) : x ᵥ* perp Ω = x - (x ⬝ᵥ Ω) • Ω := by
  rw [perp, vecMul_sub, vecMul_one, vecMul_vecMulVec]

theorem perp_symm (Ω : ι → ℝ) : (perp Ω).IsSymm := isSymm_one.sub (transpose_vecMulVec ..)

theorem opn_perp (h : Ω ⬝ᵥ Ω = 1) : Opn (perp Ω) 1 := opn_iff.2 ⟨zero_le_one, fun c => by
  --> ⊢ perp Ω *ᵥ c ⬝ᵥ perp Ω *ᵥ c ≤ 1 ^ 2 * c ⬝ᵥ c
  simp [symm_mulVec (perp_symm Ω), vecMul_perp, h, dotProduct_comm Ω c, mul_self_nonneg]⟩

theorem deflate [NeZero q] (hT : T.IsSymm) (h : Ω ⬝ᵥ Ω = 1) (ht : 0 ≤ t)
    (H : (T ^ (2 * q)).trace ≤ t ^ (2 * q) + (Ω ᵥ* T ⬝ᵥ Ω) ^ (2 * q)) : Sch q (perp Ω * T * perp Ω) t := by
  have h1 : IsIdempotentElem (vecMulVec Ω Ω) := by rw [IsIdempotentElem, vecMulVec_mul_vecMulVec, h, one_smul]
  have := pinch q hT (transpose_vecMulVec Ω Ω) h1
  --> this : ((vecMulVec Ω Ω * T * vecMulVec Ω Ω) ^ (2 * q)).trace + (((1 - vecMulVec Ω Ω) * T * (1 - vecMulVec Ω Ω)) ^ (2 * q)).trace ≤ (T ^ (2 * q)).trace
  rw [vecMulVec_mul, vecMulVec_mul_vecMulVec, vecMulVec_smul, smul_pow, h1.pow_eq (NeZero.ne _), trace_smul,
    trace_vecMulVec, h, smul_eq_mul, ← perp] at this
  --> this : (Ω ᵥ* T ⬝ᵥ Ω) ^ (2 * q) * 1 + ((perp Ω * T * perp Ω) ^ (2 * q)).trace ≤ (T ^ (2 * q)).trace
  exact ⟨symm_sandwich (perp_symm Ω) hT, ht, by linarith⟩

end CT
end

section -- CT.Decay
/-! A gap at order zero makes `T ^ m` decay modulo `b T ^ m`, as a jet. -/
set_option maxHeartbeats 60000

namespace CT

open Finset Matrix Jet

variable {ι κ μ : Type} [Fintype ι] [Fintype κ] [DecidableEq ι] {h i : ℕ} [NeZero h] {π : Prop} {p : ι → ℕ}
  {T : Matrix ι ι R} {Ω : ι → ℝ} {b w w' x : ι → R} {K M M' : Matrix κ ι R} {Θ t τ β ρ ε a c d X Y Y' G : R} {η θ θe δ : ℝ}

theorem re_mom (T : Matrix ι ι R) (b : ι → R) (n : ℕ) : mom (T.map re) (re ∘ b) n = re (mom T b n) := by
  simp only [mom, ← Matrix.map_pow, dotProduct, vecMul, map_sum, map_mul]; /-> ⊢ ∑ x, (∑ x_1, (⇑re ∘ b) x_1 * (T ^ n).map (⇑re) x_1 x) * (⇑re ∘ b) x = ∑ x, (∑ x_1, re (b x_1) * re ((T ^ n) x_1 x)) * re (b x) -/ rfl

theorem re_trace (T : Matrix ι ι R) (n : ℕ) : (T.map re ^ n).trace = re (T ^ n).trace := by
  rw [← Matrix.map_pow, AddMonoidHom.map_trace]

theorem co_mul_const (a : R) (c : ℝ) (k : Fin 12) : (a * const c).co k = a.co k * c := by
  rw [mul_comm, ← smul_eq, co_smul, mul_comm]; /-> ⊢ c • co a k = c * co a k -/ rfl

theorem perp_const (Ω : ι → ℝ) : perp (const ∘ Ω) = (perp Ω).map const :=
  Matrix.ext fun i j => by simp [perp, const_sub, const_mul, one_apply, vecMulVec, apply_ite const]

def Good (π : Prop) (p : ι → ℕ) (x : ι → R) : Prop := π → ∀ i, Par (p i) (x i)

theorem Good.dot (H : Good π p w) (G : Good π p x) (h : π) : Par 0 (w ⬝ᵥ x) := .sum fun i => (H h i).mul (G h i)

structure Perp (π : Prop) (p : ι → ℕ) (Ω : ι → ℝ) (x : ι → R) : Prop where
  good : Good π p x
  eq : x ⬝ᵥ const ∘ Ω = 0

theorem Perp.vecMul (H : Perp π p Ω x) (k : Fin 12) (S : Matrix ι ι ℝ) :
    (fun i => (x i).co k) ᵥ* (perp Ω * S * perp Ω) = (fun i => (x i).co k) ᵥ* (S * perp Ω) := by
  have : (fun i => (x i).co k) ⬝ᵥ Ω = 0 := by simpa [dotProduct, co_mul_const] using congrArg (co · k) H.eq
  rw [mul_assoc, ← vecMul_vecMul, vecMul_perp, this, zero_smul, sub_zero]

def Near (π : Prop) (p : ι → ℕ) (Ω : ι → ℝ) (X : R) (w : ι → R) : Prop :=
  ∃ (c : R) (x : ι → R), w = c • (const ∘ Ω + x) ∧ IsUnit c ∧ Perp π p Ω x ∧ JL x X

def Mod (π : Prop) (p : ι → ℕ) (Ω : ι → ℝ) (h i : ℕ) (M : Matrix κ ι R) (w : ι → R) (Y : R) : Prop :=
  ∃ K d, M = K + vecMulVec d w ∧ (∀ j, Perp π p Ω (K j)) ∧ JM (HS h i) K Y


structure Gap (π : Prop) (p : ι → ℕ) (Ω : ι → ℝ) (h : ℕ) (T : Matrix ι ι R) (Θ t : R) : Prop where
  symm : T.IsSymm
  unit : Ω ⬝ᵥ Ω = 1
  good : Good π p (const ∘ Ω)
  par {x : ι → R} : Good π p x → Good π p (x ᵥ* T)
  len : JL ((const ∘ Ω) ᵥ* T - const ∘ Ω) t
  sch (k l) : ∃ S, Sch h S (if l = 0 then Θ.co k else t.co l) ∧ ∀ x, Perp π p Ω x →
    (fun i => (x i).co k) ᵥ* S = (fun i => (x i).co k) ᵥ* (T.map (·.co l) * perp Ω)

theorem jl_iff_row : JL x a ↔ JM (HS h 0) (replicateRow Unit x) a := forall_congr' fun k =>
  Iff.trans (by simp [len_iff, Fr, dotProduct, sq]) ⟨Fr.hs, HS.fr⟩

theorem Mod.mono (H : Mod π p Ω h i M w Y) (g : Y ≤ Y') : Mod π p Ω h i M w Y' :=
  have ⟨K, d, h1, h2, h3⟩ := H
  ⟨K, d, h1, h2, h3.mono g⟩

theorem Mod.gram (H : Mod π p Ω h 0 M w Y) (H' : Mod π p Ω h 0 M' w' Y') (hw : Near π p Ω X w) (hw' : Near π p Ω X w')
    (hΩ : const ∘ Ω ⬝ᵥ const ∘ Ω = 1) (hG : Geo (X * X) G) :
    ∃ g, |g| ≤ Y * Y' * G ∧ M *ᵥ w' ⬝ᵥ M' *ᵥ w = ((M * M'ᵀ).trace - g) * (w ⬝ᵥ w') := by
  obtain ⟨K, d, rfl, h1, h2⟩ := H
  --> K : Matrix κ ι R;  d : κ → R;  h1 : ∀ (j : κ), Perp π p Ω (K j);  h2 : JM (HS h 0) K Y
  --> ⊢ ∃ g, |g| ≤ Y * Y' * G ∧ (K + vecMulVec d w) *ᵥ w' ⬝ᵥ M' *ᵥ w = (((K + vecMulVec d w) * M'ᵀ).trace - g) * w ⬝ᵥ w'
  obtain ⟨K', d', rfl, g1, g2⟩ := H'
  --> K' : Matrix κ ι R;  d' : κ → R;  g1 : ∀ (j : κ), Perp π p Ω (K' j);  g2 : JM (HS h 0) K' Y'
  --> ⊢ ∃ g, |g| ≤ Y * Y' * G ∧ (K + vecMulVec d w) *ᵥ w' ⬝ᵥ (K' + vecMulVec d' w') *ᵥ w = (((K + vecMulVec d w) * (K' + vecMulVec d' w')ᵀ).trace - g) * w ⬝ᵥ w'
  suffices ∃ g, |g| ≤ Y * Y' * G ∧ K *ᵥ w' ⬝ᵥ K' *ᵥ w = ((K * K'ᵀ).trace - g) * (w ⬝ᵥ w') by
    --> this : ∃ g, |g| ≤ Y * Y' * G ∧ K *ᵥ w' ⬝ᵥ K' *ᵥ w = ((K * K'ᵀ).trace - g) * w ⬝ᵥ w'
    refine this.imp fun g => .imp_right fun e => ?_
    --> g : R;  e : K *ᵥ w' ⬝ᵥ K' *ᵥ w = ((K * K'ᵀ).trace - g) * w ⬝ᵥ w'
    --> ⊢ (K + vecMulVec d w) *ᵥ w' ⬝ᵥ (K' + vecMulVec d' w') *ᵥ w = (((K + vecMulVec d w) * (K' + vecMulVec d' w')ᵀ).trace - g) * w ⬝ᵥ w'
    simp only [add_mulVec, vecMulVec_mulVec, op_smul_eq_smul, add_dotProduct, dotProduct_add, smul_dotProduct,
      dotProduct_smul, smul_eq_mul, transpose_add, transpose_vecMulVec, Matrix.mul_add, Matrix.add_mul, vecMulVec_mul,
      mul_vecMulVec, trace_add, trace_vecMulVec, vecMul_transpose, dotProduct_comm w']
    --> ⊢ K *ᵥ w' ⬝ᵥ K' *ᵥ w + w ⬝ᵥ w' * d ⬝ᵥ K' *ᵥ w + w ⬝ᵥ w' * (K *ᵥ w' ⬝ᵥ d' + w ⬝ᵥ w' * d ⬝ᵥ d') = ((K * K'ᵀ).trace + d ⬝ᵥ K' *ᵥ w + (K *ᵥ w' ⬝ᵥ d' + w ⬝ᵥ w' * d ⬝ᵥ d') - g) * w ⬝ᵥ w'
    linear_combination e
  obtain ⟨c, x, rfl, -, h3, h4⟩ := hw
  --> c : R;  x : ι → R;  h3 : Perp π p Ω x;  h4 : JL x X
  --> ⊢ ∃ g, |g| ≤ Y * Y' * G ∧ K *ᵥ w' ⬝ᵥ K' *ᵥ c • (const ∘ Ω + x) = ((K * K'ᵀ).trace - g) * c • (const ∘ Ω + x) ⬝ᵥ w'
  obtain ⟨c', x', rfl, -, g3, g4⟩ := hw'
  --> c' : R;  x' : ι → R;  g3 : Perp π p Ω x';  g4 : JL x' X
  --> ⊢ ∃ g, |g| ≤ Y * Y' * G ∧ K *ᵥ c' • (const ∘ Ω + x') ⬝ᵥ K' *ᵥ c • (const ∘ Ω + x) = ((K * K'ᵀ).trace - g) * c • (const ∘ Ω + x) ⬝ᵥ c' • (const ∘ Ω + x')
  obtain ⟨u, hu, h5⟩ := hG.inv (x := 1 + x ⬝ᵥ x') (abs_congr (h4.dot g4) (add_sub_cancel_left ..) le_rfl)
  --> u : R;  hu : u * (1 + x ⬝ᵥ x') = 1;  h5 : |u| ≤ G
  have h6 := JM.trace (A := K) (B := K') (fun k => (h2 k).fr) fun k => (g2 k).fr
  --> h6 : |(K * K'ᵀ).trace| ≤ Y * Y'
  refine ⟨_, (abs_sub_le' h6 (abs_mul_le ((g4.mulVec (A := K) (h2 · |>.1)).dot (h4.mulVec (A := K') (g2 · |>.1))) h5)).trans
    (le_of_eq_of_le (by ring) (mul_le_mul_of_nonneg_left hG.le ((abs_nonneg _).trans h6))), ?_⟩
  --> ⊢ … = ((K * K'ᵀ).trace - ((K * K'ᵀ).trace - K *ᵥ x' ⬝ᵥ K' *ᵥ x * u)) * …
  have h7 : K *ᵥ (const ∘ Ω) = 0 := funext fun j => (h1 j).eq
  have g7 : K' *ᵥ (const ∘ Ω) = 0 := funext fun j => (g1 j).eq
  simp only [mulVec_smul, mulVec_add, h7, g7, zero_add, add_dotProduct, dotProduct_add, smul_dotProduct, dotProduct_smul,
    smul_eq_mul, hΩ, h3.eq, (dotProduct_comm ..).trans g3.eq]
  --> ⊢ c * (c' * K *ᵥ x' ⬝ᵥ K' *ᵥ x) = … * (c' * (c * (1 + 0) + c * x ⬝ᵥ x'))
  linear_combination -(c * c' * (K *ᵥ x' ⬝ᵥ K' *ᵥ x)) * hu

namespace Gap

variable (H : Gap π p Ω h T Θ t)
include H

theorem one : const ∘ Ω ⬝ᵥ const ∘ Ω = 1 := ((algebraMap ℝ R).map_dotProduct Ω Ω).symm.trans (congrArg const H.unit)

theorem jl : JL (const ∘ Ω) 1 := .const (t := 1) (by simp [len_iff, H.unit])

theorem opn : JM Opn (perp (const ∘ Ω)) 1 := perp_const Ω ▸ JM.const (opn_perp H.unit)

theorem proj (g : JL (w - const ∘ Ω) a) : JL (w ᵥ* perp (const ∘ Ω)) a :=
  (g.vecMul H.opn).congr (by rw [sub_vecMul, vecMul_perp (const ∘ Ω), H.one, one_smul, sub_self, sub_zero]) (mul_one a).le

theorem dot (w : ι → R) : w ᵥ* T ⬝ᵥ const ∘ Ω - w ⬝ᵥ const ∘ Ω = w ⬝ᵥ ((const ∘ Ω) ᵥ* T - const ∘ Ω) := by
  rw [dotProduct_sub, symm_dot H.symm]

theorem contr (h1 : ∀ j, Perp π p Ω (K j)) (h2 : JM (HS h i) K Y) :
    JM (HS h (i - 1)) (K * T * perp (const ∘ Ω)) (had Θ Y + Y * t) := fun k => by
  --> ⊢ HS h (i - 1) ((K * T * perp (const ∘ Ω)).map fun x => co x k) (co (had Θ Y + Y * t) k)
  have key : ∀ k, (pairs k).filter (·.2 = 0) = {(k, 0)} := by decide +kernel
  have e : (K * T * perp (const ∘ Ω)).map (·.co k) = ∑ p ∈ pairs k, K.map (·.co p.1) * (T.map (·.co p.2) * perp Ω) := by
    ext i j; /-> h2 : JM (HS h i✝) K Y;  i : κ;  j : ι  ⊢ (K * T * perp (const ∘ Ω)).map (fun x => co x k) i j = (∑ p ∈ pairs k, …) i j -/ einsum [perp_const, map_apply, Matrix.sum_apply, co_sum, ↓co_mul_const, co_mul (K _ _)]
  have e' : (had Θ Y + Y * t).co k = ∑ p ∈ pairs k, Y.co p.1 * ((if p.2 = 0 then Θ.co p.1 else 0) + t.co p.2) := by
    simp only [had, co_add, co_ofFn, co_mul, mul_add, mul_ite, mul_zero, sum_add_distrib, ← sum_filter, key,
      sum_singleton, mul_comm (Θ.co k)]
  rw [e, e']
  --> ⊢ HS h (i - 1) (∑ p ∈ pairs k, (K.map fun x => co x p.1) * ((T.map fun x => co x p.2) * perp Ω)) (∑ p ∈ pairs k, co Y p.1 * ((if p.2 = 0 then co Θ p.1 else 0) + co t p.2))
  refine Gauge.sum fun p _ => ?_
  --> H : Gap π p✝ Ω h T Θ t;  h1 : ∀ (j : κ), Perp π p✝ Ω (K j);  p : Fin 12 × Fin 12;  x✝ : p ∈ pairs k
  --> ⊢ HS h (i - 1) ((K.map fun x => co x p.1) * …) (co Y p.1 * …)
  obtain ⟨S, g1, g2⟩ := H.sch p.1 p.2
  --> S : Matrix ι ι ℝ;  g1 : Sch h S (if p.2 = 0 then co Θ p.1 else co t p.2)
  --> g2 : ∀ (x : ι → R), Perp π p✝ Ω x → (fun i => co (x i) p.1) ᵥ* S = (fun i => co (x i) p.1) ᵥ* ((T.map fun x => co x p.2) * perp Ω)
  rw [← show K.map (·.co p.1) * S = K.map (·.co p.1) * (T.map (·.co p.2) * perp Ω) from funext fun j => g2 _ (h1 j)]
  --> ⊢ HS h (i - 1) ((K.map fun x => co x p.1) * S) (co Y p.1 * ((if p.2 = 0 then co Θ p.1 else 0) + co t p.2))
  exact (h2 _).step (Gauge.mono g1 (by split_ifs <;> simp [Gauge.nonneg (H.len _)]))

theorem near (h1 : Good π p w) (h2 : |w ⬝ᵥ const ∘ Ω - 1| ≤ d) (h3 : d.c000 < 1) (h4 : JL (w ᵥ* perp (const ∘ Ω)) a)
    (h5 : a + d * X ≤ X) : Near π p Ω X w := by
  have h6 : IsUnit (w ⬝ᵥ const ∘ Ω) := Jet.isUnit fun h => by
    --> H : Gap π p Ω h✝ T Θ t;  h : (w ⬝ᵥ const ∘ Ω).c000 = 0  ⊢ False
    have : |(w ⬝ᵥ const ∘ Ω).c000 - 1| < 1 := (abs_le_iff.1 h2 0).trans_lt h3
    simp [h] at this
  obtain ⟨u, hu⟩ := h6.exists_left_inv
  --> u : R;  hu : u * w ⬝ᵥ const ∘ Ω = 1
  refine ⟨_, u • w - const ∘ Ω, by rw [add_sub_cancel, smul_smul, mul_comm, hu, one_smul], h6,
    ⟨fun h i => (((h1.dot H.good h).inv hu).mul (h1 h i)).sub (H.good h i), by simp [H.one, hu]⟩, ?_⟩
  --> ⊢ JL (u • w - const ∘ Ω) X
  obtain ⟨n, hn⟩ := JL.least (u • w - const ∘ Ω)
  --> n : R;  hn : ∀ (b : R), JL (u • w - const ∘ Ω) b ↔ n ≤ b
  have := (hn _).1 ((h4.sub (((hn n).2 le_rfl).smul h2)).congr
    (by rw [vecMul_perp]; linear_combination (norm := module) hu • w) le_rfl)
  --> this : n ≤ a + d * n
  rw [hn, ← sub_nonpos]
  --> ⊢ n - X ≤ 0
  exact nonpos_of_le_mul ((abs_nonneg _).trans h2) h3 ((sub_le_sub this h5).trans_eq (by ring))

theorem sharp (h0 : Good π p b) (h1 : JL (b - const ∘ Ω) β) (h2 : JL (b ᵥ* T - b) ρ) (h3 : |mom T b 0 - 1| ≤ ε) (hΘ : ∀ k, Θ.co k < 1) :
    JL (b - const ∘ Ω) (had (Θ.map fun x => (1 - x)⁻¹) ((1 + β + β) * t + ρ) + (ε + β * β)) := by
  obtain ⟨n, hn⟩ := JL.least (b ᵥ* perp (const ∘ Ω))
  --> n : R;  hn : ∀ (b_1 : R), JL (b ᵥ* perp (const ∘ Ω)) b_1 ↔ n ≤ b_1
  have e := vecMul_perp b (const ∘ Ω)
  --> e : b ᵥ* perp (const ∘ Ω) = b - (b ⬝ᵥ const ∘ Ω) • const ∘ Ω
  have g1 : Perp π p Ω (b ᵥ* perp (const ∘ Ω)) := e ▸ ⟨fun h i => (h0 h i).sub ((h0.dot H.good h).mul (H.good h i)), by simp [H.one]⟩
  have g2 := (jl_iff_row (x := b ᵥ* perp (const ∘ Ω) ᵥ* T ᵥ* perp (const ∘ Ω))).2 (H.contr (fun _ => g1) (jl_iff_row.1 ((hn n).2 le_rfl)))
  --> g2 : JL (b ᵥ* perp (const ∘ Ω) ᵥ* T ᵥ* perp (const ∘ Ω)) (had Θ n + n * t)
  have g3 : n ≤ had Θ n + ((1 + β + β) * t + ρ) := (hn _).1 <| ((g2.add ((H.proj H.len).smul ((H.jl.add h1).dot H.jl))).sub (h2.vecMul H.opn)).congr
    (by rw [add_sub_cancel, ← smul_vecMul, ← smul_vecMul, ← add_vecMul, ← add_vecMul, ← sub_vecMul, add_eq_of_eq_sub e, sub_sub_cancel])
    (by grw [mul_le_mul_of_nonneg_right ((hn _).1 (H.proj h1)) H.len.nonneg]; /-> ⊢ had Θ n + β * t + (1 + β) * 1 * t + ρ * 1 ≤ had Θ n + ((1 + β + β) * t + ρ) -/ exact le_of_eq (by ring))
  have g4 (x : R) : |x| ≤ |x + x| := fun k => by simp [← two_mul, le_mul_of_one_le_left, ↓co_abs, ↓co_add]
  refine (((hn _).2 fun k => ?_).add (H.jl.smul ((g4 (b ⬝ᵥ const ∘ Ω - 1)).trans (abs_congr (abs_sub_le' h3 (h1.dot h1)) ?_ le_rfl)))).congr
    (by rw [e]; module) (congrArg _ (mul_one _)).le
  --> k : Fin 12  ⊢ co n k ≤ co (had (Jet.map (fun x => (1 - x)⁻¹) Θ) ((1 + β + β) * t + ρ)) k
  · have := g3 k
    --> this : co n k ≤ co (had Θ n + ((1 + β + β) * t + ρ)) k
    rw [co_add, had, co_ofFn] at this
    --> this : co n k ≤ co Θ k * co n k + co ((1 + β + β) * t + ρ) k
    rw [had, co_ofFn, co_map, le_inv_mul_iff₀ (sub_pos.2 (hΘ k))]
    --> ⊢ (1 - co Θ k) * co n k ≤ co ((1 + β + β) * t + ρ) k
    linarith only [this]
  --> ⊢ b ⬝ᵥ const ∘ Ω - 1 + (b ⬝ᵥ const ∘ Ω - 1) = mom T b 0 - 1 - (b - const ∘ Ω) ⬝ᵥ (b - const ∘ Ω)
  · simp only [mom_zero, sub_dotProduct, dotProduct_sub, H.one, dotProduct_comm _ b]; /-> ⊢ b ⬝ᵥ const ∘ Ω - 1 + (b ⬝ᵥ const ∘ Ω - 1) = b ⬝ᵥ b - 1 - (b ⬝ᵥ b - b ⬝ᵥ const ∘ Ω - (b ⬝ᵥ const ∘ Ω - 1)) -/ ring

theorem riccati (hw : Near π p Ω X w) (h1 : (1 + X) * t ≤ d) (h2 : d.c000 < 1) (h3 : had Θ X + d * (1 + X) ≤ X) :
    Near π p Ω X (w ᵥ* T) := by
  obtain ⟨c, x, rfl, hc, g1, g2⟩ := hw
  --> c : R;  x : ι → R;  hc : IsUnit c;  g1 : Perp π p Ω x;  g2 : JL x X
  --> ⊢ Near π p Ω X ((c • (const ∘ Ω + x)) ᵥ* T)
  suffices Near π p Ω X ((const ∘ Ω + x) ᵥ* T) from
    have ⟨c', x', e, hc', g⟩ := this
    ⟨c * c', x', by rw [smul_vecMul, e, smul_smul], hc.mul hc', g⟩
  refine H.near (a := had Θ X + d) (H.par fun h i => (H.good h i).add (g1.good h i))
    (abs_congr ((H.jl.add g2).dot H.len) (by rw [← H.dot, add_dotProduct, H.one, g1.eq, add_zero]) h1) h2 ?_
    (le_of_eq_of_le (by ring) h3)
  --> ⊢ JL ((const ∘ Ω + x) ᵥ* T ᵥ* perp (const ∘ Ω)) (had Θ X + d)
  rw [add_vecMul, add_vecMul]
  --> ⊢ JL (const ∘ Ω ᵥ* T ᵥ* perp (const ∘ Ω) + x ᵥ* T ᵥ* perp (const ∘ Ω)) (had Θ X + d)
  exact ((H.proj H.len).add ((jl_iff_row (x := x ᵥ* T ᵥ* perp (const ∘ Ω))).2
    (H.contr (fun _ => g1) (jl_iff_row.1 g2)))).mono (le_of_eq_of_le (by ring) (add_le_add le_rfl h1))

theorem mod (hw : Near π p Ω X w) (h1 : ∀ j, Good π p (M j)) (h2 : JM (HS h i) (M * perp (const ∘ Ω)) a)
    (h3 : JL (M *ᵥ (const ∘ Ω)) d) : Mod π p Ω h i M w (a + d * X) := by
  obtain ⟨c, x, rfl, hc, g1, g2⟩ := hw
  --> c : R;  x : ι → R;  hc : IsUnit c;  g1 : Perp π p Ω x;  g2 : JL x X
  --> ⊢ Mod π p Ω h i M (c • (const ∘ Ω + x)) (a + d * X)
  obtain ⟨u, hu⟩ := hc.exists_left_inv
  --> u : R;  hu : u * c = 1
  refine ⟨M - vecMulVec (M *ᵥ (const ∘ Ω)) (const ∘ Ω + x), u • M *ᵥ (const ∘ Ω), ?_,
    fun j => ⟨fun h i => (h1 j h i).sub (((h1 j).dot H.good h).mul ((H.good h i).add (g1.good h i))), ?_⟩, ?_⟩
  --> ⊢ M = M - vecMulVec (M *ᵥ const ∘ Ω) (const ∘ Ω + x) + vecMulVec (u • M *ᵥ const ∘ Ω) (c • (const ∘ Ω + x))
  · rw [smul_vecMulVec, vecMulVec_smul, smul_smul, hu, one_smul, sub_add_cancel]
  --> j : κ  ⊢ (M - vecMulVec (M *ᵥ const ∘ Ω) (const ∘ Ω + x)) j ⬝ᵥ const ∘ Ω = 0
  · change (M j - (M j ⬝ᵥ const ∘ Ω) • (const ∘ Ω + x)) ⬝ᵥ _ = _
    --> ⊢ (M j - (M j ⬝ᵥ const ∘ Ω) • (const ∘ Ω + x)) ⬝ᵥ const ∘ Ω = 0
    simp [H.one, g1.eq]
  --> ⊢ JM (HS h i) (M - vecMulVec (M *ᵥ const ∘ Ω) (const ∘ Ω + x)) (a + d * X)
  · convert h2.sub (B := vecMulVec _ x) fun k => (h3.outer g2 k).hs using 1
    --> ⊢ M - vecMulVec (M *ᵥ const ∘ Ω) (const ∘ Ω + x) = M * perp (const ∘ Ω) - vecMulVec (M *ᵥ const ∘ Ω) x
    rw [perp, Matrix.mul_sub, Matrix.mul_one, mul_vecMulVec, vecMulVec_add, sub_sub]

theorem iter (hb : ∀ m : ℕ, Near π p Ω X (b ᵥ* T ^ m)) (hd : (1 + X) * t ≤ d) {Y : ℕ → R}
    (hY : ∀ m, had Θ (Y m) + Y m * d ≤ Y (m + 1)) (h0 : Mod π p Ω h i M (b ᵥ* T ^ 0) (Y 0)) (m : ℕ) :
    Mod π p Ω h (i - m) (M * T ^ m) (b ᵥ* T ^ m) (Y m) := by
  induction m with
  --> ⊢ Mod π p Ω h (i - 0) (M * T ^ 0) (b ᵥ* T ^ 0) (Y 0)
  | zero => rwa [pow_zero, Matrix.mul_one]
  | succ m ih =>
    --> ih : Mod π p Ω h (i - m) (M * T ^ m) (b ᵥ* T ^ m) (Y m)
    --> ⊢ Mod π p Ω h (i - (m + 1)) (M * T ^ (m + 1)) (b ᵥ* T ^ (m + 1)) (Y (m + 1))
    obtain ⟨K, c, e, h1, h2⟩ := ih
    --> K : Matrix κ ι R;  c : κ → R;  e : M * T ^ m = K + vecMulVec c (b ᵥ* T ^ m)
    --> h1 : ∀ (j : κ), Perp π p Ω (K j);  h2 : JM (HS h (i - m)) K (Y m)
    obtain ⟨K', c', e', g1, g2⟩ := H.mod (M := K * T) (hb (m + 1)) (fun j => H.par (h1 j).good) (H.contr h1 h2)
      ((H.len.mulVec (A := K) (h2 · |>.1)).congr (funext fun j => .trans (by rw [(h1 j).eq, sub_zero]; rfl) (H.dot (K j))) le_rfl)
    --> K' : Matrix κ ι R;  c' : κ → R;  e' : K * T = K' + vecMulVec c' (b ᵥ* T ^ (m + 1))
    --> g1 : ∀ (j : κ), Perp π p Ω (K' j)
    --> g2 : JM (HS h (i - m - 1)) K' (had Θ (Y m) + Y m * t + Y m * t * X)
    refine ⟨K', c' + c, ?_, g1, g2.mono (le_trans (le_of_eq_of_le (by ring) (add_le_add le_rfl
      (mul_le_mul_of_nonneg_left hd (nonneg_iff.2 fun k => (h2 k).1.1)))) (hY m))⟩
    --> ⊢ M * T ^ (m + 1) = K' + vecMulVec (c' + c) (b ᵥ* T ^ (m + 1))
    rw [add_vecMulVec, ← add_assoc, ← e', pow_succ, ← Matrix.mul_assoc, e, Matrix.add_mul, vecMulVec_mul, vecMul_vecMul]

end Gap

def Flow (π : Prop) (p : ι → ℕ) (h : ℕ) (T : Matrix ι ι R) (b : ι → R) (Θ X d : R) : Prop :=
  ∃ Ω t, Gap π p Ω h T Θ t ∧ (1 + X) * t ≤ d ∧ JL (b - const ∘ Ω) X ∧ ∀ m : ℕ, Near π p Ω X (b ᵥ* T ^ m)

theorem Flow.decay (H : Flow π p h T b Θ X d) (hG : Geo (X * X) G) {Y : ℕ → R}
    (hY : ∀ m, had Θ (Y m) + Y m * d ≤ Y (m + 1)) (hr : Res p T b ρ) (hε : |mom T b 1 - mom T b 0| ≤ ε)
    (h0 : ρ + (ε + ρ * X) * X ≤ Y 0) (m : ℕ) :
    ∃ g, |g| ≤ Y 0 * Y m * G ∧ mom T b (m + 1) * mom T b (m + 1) = (mom T b (m + 2) - g) * mom T b m := by
  obtain ⟨Ω, t, H, hd, h1, hb⟩ := H
  --> Ω : ι → ℝ;  t : R;  H : Gap π p Ω h T Θ t;  hd : (1 + X) * t ≤ d;  h1 : JL (b - const ∘ Ω) X
  --> hb : ∀ (m : ℕ), Near π p Ω X (b ᵥ* T ^ m)
  obtain ⟨r, g1, g2, g3⟩ := hr
  --> r : ι → R;  g1 : JL r ρ;  g2 : ∀ (i : ι), Par (p i) (r i)
  --> g3 : ∀ (m : ℕ), r ⬝ᵥ b ᵥ* T ^ m = mom T b (m + 1) - mom T b m ∧ r ⬝ᵥ r ᵥ* T ^ m = mom T b (m + 2) - 2 * mom T b (m + 1) + mom T b m
  have h2 : |r ⬝ᵥ const ∘ Ω| ≤ ε + ρ * X := abs_congr (abs_sub_le' hε (g1.dot h1)) (by simp [← (g3 0).1]) le_rfl
  have h3 := (H.mod (M := replicateRow Unit r) (d := ε + ρ * X) (hb 0) (fun _ _ => g2)
    ((jl_iff_row (h := h)).1 ((g1.vecMul H.opn).mono (mul_one ρ).le) :) fun k => by
      --> k : Fin 12  ⊢ Len (fun i => co ((replicateRow Unit r *ᵥ const ∘ Ω) i) k) (co (ε + ρ * X) k)
      simpa [Len, EuclideanSpace.norm_eq, Real.sqrt_sq_eq_abs, mulVec] using abs_le_iff.1 h2 k).mono h0
  --> h3 : Mod π p Ω h 0 (replicateRow Unit r) (b ᵥ* T ^ 0) (Y 0)
  have h4 := H.iter hb hd hY h3 m
  --> h4 : Mod π p Ω h (0 - m) (replicateRow Unit r * T ^ m) (b ᵥ* T ^ m) (Y m)
  rw [m.zero_sub] at h4
  --> h4 : Mod π p Ω h 0 (replicateRow Unit r * T ^ m) (b ᵥ* T ^ m) (Y m)
  refine (h3.gram h4 (hb 0) (hb m) H.one hG).imp fun g => .imp_right fun e => ?_
  --> g : R
  --> e : replicateRow Unit r *ᵥ b ᵥ* T ^ m ⬝ᵥ (replicateRow Unit r * T ^ m) *ᵥ b ᵥ* T ^ 0 = ((replicateRow Unit r * (replicateRow Unit r * T ^ m)ᵀ).trace - g) * b ᵥ* T ^ 0 ⬝ᵥ b ᵥ* T ^ m
  --> ⊢ mom T b (m + 1) * mom T b (m + 1) = (mom T b (m + 2) - g) * mom T b m
  have e1 (x y u v : ι → R) : replicateRow Unit x *ᵥ u ⬝ᵥ replicateRow Unit y *ᵥ v = (x ⬝ᵥ u) * (y ⬝ᵥ v) :=
    Fintype.sum_unique _
  have e2 (x y : ι → R) : (replicateRow Unit x * (replicateRow Unit y)ᵀ).trace = x ⬝ᵥ y := Fintype.sum_unique _
  rw [← replicateRow_vecMul, e1, e2, pow_zero, vecMul_one] at e
  --> e : r ⬝ᵥ b ᵥ* T ^ m * r ᵥ* T ^ m ⬝ᵥ b = (r ⬝ᵥ r ᵥ* T ^ m - g) * b ⬝ᵥ b ᵥ* T ^ m
  rw [← symm_dot (H.symm.pow m), (g3 m).1, (g3 m).2, dotProduct_comm, ← mom] at e
  --> e : (mom T b (m + 1) - mom T b m) * (mom T b (m + 1) - mom T b m) = (mom T b (m + 2) - 2 * mom T b (m + 1) + mom T b m - g) * mom T b m
  linear_combination e

theorem Flow.tail (H : Flow False p h T b Θ X d) (hG : Geo (X * X) G) {Y : ℕ → R}
    (hY : ∀ m, had Θ (Y m) + Y m * d ≤ Y (m + 1)) (h0 : 1 + X ≤ Y 0) :
    ∃ g, |g| ≤ Y h * Y h * G ∧ mom T b (2 * h + 2 * h) = ((T ^ (2 * h)).trace - g) * mom T b (2 * h) := by
  obtain ⟨Ω, t, H, hd, -, hb⟩ := H
  --> Ω : ι → ℝ;  t : R;  H : Gap False p Ω h T Θ t;  hd : (1 + X) * t ≤ d
  --> hb : ∀ (m : ℕ), Near False p Ω X (b ᵥ* T ^ m)
  have := H.iter hb hd hY ((H.mod (M := 1) (i := h) (a := 1) (hb 0) (fun _ => False.elim)
    (by rw [Matrix.one_mul]; exact fun k => (H.opn k).hs) (H.jl.congr (one_mulVec _) le_rfl)).mono (by rwa [one_mul])) h
  --> this : Mod False p Ω h (h - h) (1 * T ^ h) (b ᵥ* T ^ h) (Y h)
  rw [h.sub_self, Matrix.one_mul] at this
  --> this : Mod False p Ω h 0 (T ^ h) (b ᵥ* T ^ h) (Y h)
  simpa only [symm_mulVec (H.symm.pow h), (H.symm.pow h).eq, vecMul_vecMul, ← pow_add, ← mom_add H.symm, two_mul]
    using this.gram this (hb h) (hb h) H.one hG

def Gapped (h : ℕ) (T : Matrix ι ι ℝ) (η θ : ℝ) : Prop :=
  0 ≤ θ ∧ ∃ q, 0 < q ∧ q ≤ h ∧ (T ^ (2 * q)).trace - (1 - 2 * η) ^ (2 * q) ≤ θ ^ (2 * q)

structure Row (h : ℕ) (T : Matrix ι ι R) (b : ι → R) (τ β : R) (η θ : ℝ) : Prop where
  sch : JM (Sch h) T τ
  len : JL b β
  mom : Mom3 (mom (T.map re) (re ∘ b)) (1 - η) (1 + η)
  gap : Gapped h (T.map re) η θ

structure Sects (p : ι → ℕ) (T : Matrix ι ι R) (b : ι → R) : Prop where
  symm : T.IsSymm
  mat (i j : ι) : Par (p i + p j) (T i j)
  vec (i : ι) : Par (p i) (b i)

theorem vecMul_sector (H : ∀ i, Par (p i) (x i)) {k : Fin 12} (hk : par k = 0) :
    (fun i => (x i).co k) ᵥ* sector p = fun i => (x i).co k := funext fun i => by
  --> ⊢ ((fun i => co (x i) k) ᵥ* sector p) i = co (x i) k
  rw [sector, vecMul_diagonal, mul_boole]
  --> ⊢ (if p i % 2 = 0 then co (x i) k else 0) = co (x i) k
  exact ite_eq_left_iff.2 fun h => (H i k (by omega)).symm

theorem Sects.sect (H : Sects p T b) : Sect p (T.map re) (re ∘ b) := by
  refine ⟨H.symm.map _, Matrix.ext fun i j => ?_, vecMul_sector H.vec (k := 0) rfl⟩
  --> i j : ι  ⊢ (sector p * T.map ⇑re) i j = (T.map ⇑re * sector p) i j
  rw [sector, diagonal_mul, mul_diagonal, mul_comm]
  --> ⊢ (T.map (⇑re) i j * if p i % 2 = 0 then 1 else 0) = T.map (⇑re) i j * if p j % 2 = 0 then 1 else 0
  by_cases h : p i % 2 = p j % 2
  --> h : p i % 2 = p j % 2
  · rw [h]
  --> h : ¬p i % 2 = p j % 2
  · rw [show T.map re i j = 0 from H.mat i j 0 (show 0 ≠ _ by omega), zero_mul, zero_mul]

theorem JL.sub_const (H : JL x a) (G : Len (re ∘ x - Ω) δ) : JL (x - Jet.const ∘ Ω) (a.set0 δ) := fun k => by
  --> ⊢ Len (fun i => co ((x - Jet.const ∘ Ω) i) k) (co (set0 a δ) k)
  by_cases hk : k = 0
  --> hk : k = 0
  · exact hk ▸ G
  --> hk : ¬k = 0
  · simpa [co_set0, co_const, hk] using H k


theorem Row.flow (H : Row h T b τ β η θ) (hπ : π → Sects p T b ∧ Gapped h (sector p * T.map re) η θe)
    (hθ : ¬ π → θe = θ) (d0 : 0 ≤ δ) (d1 : η ≤ δ ^ 2) (d2 : 3 * δ ≤ 1) (h1 : (1 + X) * τ.set0 (3 * δ) ≤ d)
    (h2 : d.c000 < 1) (h3 : had (alt θe θ) X + d * (1 + X) ≤ X) (h4 : a.set0 δ * (1 + X) ≤ X) (hX : 0 ≤ X)
    (h5 : ∀ Ω, Gap π p Ω h T (alt θe θ) (τ.set0 (3 * δ)) → JL (b - const ∘ Ω) (β.set0 δ) → JL (b - const ∘ Ω) (a.set0 δ)) :
    Flow π p h T b (alt θe θ) X d := by
  have hs : T.IsSymm := .ext fun i j => ext_co fun k => (H.sch k).symm.apply i j
  obtain ⟨c, c0, hc, -⟩ := exists_len (re ∘ b)
  --> c : ℝ;  c0 : 0 ≤ c;  hc : ⇑re ∘ b ⬝ᵥ ⇑re ∘ b = c ^ 2
  obtain ⟨z0, z1, z2⟩ := H.mom
  --> z0 : CT.mom (T.map ⇑re) (⇑re ∘ b) 0 ≤ 1 + η;  z1 : 1 - η ≤ CT.mom (T.map ⇑re) (⇑re ∘ b) 1
  --> z2 : CT.mom (T.map ⇑re) (⇑re ∘ b) 2 ≤ 1 + η;  ge✝ : 1 - η ≤ CT.mom (T.map ⇑re) (⇑re ∘ b) 0
  have z3 := (isMom (hs.map re) (re ∘ b)).convex
  --> z3 : 2 * CT.mom (T.map ⇑re) (⇑re ∘ b) 1 ≤ CT.mom (T.map ⇑re) (⇑re ∘ b) 0 + CT.mom (T.map ⇑re) (⇑re ∘ b) 2
  rw [mom_zero, hc] at z0 z3
  --> z0 : c ^ 2 ≤ 1 + η;  z3 : 2 * CT.mom (T.map ⇑re) (⇑re ∘ b) 1 ≤ c ^ 2 + CT.mom (T.map ⇑re) (⇑re ∘ b) 2
  have d3 := mul_le_mul_of_nonneg_left d2 d0
  --> d3 : δ * (3 * δ) ≤ δ * 1
  have c1 : 1 - δ ≤ c := le_of_sq_le_sq (by linarith) c0
  have c2 : c ≤ 1 + δ := le_of_sq_le_sq (by linarith) (by linarith)
  have c3 : 0 < c := by linarith
  obtain ⟨Ω, hΩ⟩ : ∃ Ω, re ∘ b = c • Ω := ⟨_, (smul_inv_smul₀ c3.ne' _).symm⟩
  have e (n) : CT.mom (T.map re) (re ∘ b) n = c ^ 2 * CT.mom (T.map re) Ω n := by
    rw [CT.mom, CT.mom, hΩ, smul_vecMul, smul_dotProduct, dotProduct_smul, smul_smul, sq]; /-> ⊢ (c * c) • (Ω ᵥ* T.map ⇑re ^ n ⬝ᵥ Ω) = c * c * Ω ᵥ* T.map ⇑re ^ n ⬝ᵥ Ω -/ rfl
  have c4 := pow_pos c3 2
  --> c4 : 0 < c ^ 2
  rw [← mom_zero (T.map re), e, mom_zero, mul_eq_left₀ c4.ne'] at hc
  --> hc : Ω ⬝ᵥ Ω = 1
  rw [e, mom_one] at z1 z3
  --> z3 : 2 * (c ^ 2 * Ω ᵥ* T.map ⇑re ⬝ᵥ Ω) ≤ c ^ 2 + CT.mom (T.map ⇑re) (⇑re ∘ b) 2
  --> z1 : 1 - η ≤ c ^ 2 * Ω ᵥ* T.map ⇑re ⬝ᵥ Ω
  rw [e, mom_two (hs.map _)] at z2 z3
  --> z2 : c ^ 2 * Ω ᵥ* T.map ⇑re ⬝ᵥ Ω ᵥ* T.map ⇑re ≤ 1 + η
  --> z3 : 2 * (c ^ 2 * Ω ᵥ* T.map ⇑re ⬝ᵥ Ω) ≤ c ^ 2 + c ^ 2 * Ω ᵥ* T.map ⇑re ⬝ᵥ Ω ᵥ* T.map ⇑re
  have e1 : 0 ≤ 1 - 2 * η := by linarith
  have e2 : 1 - 2 * η ≤ Ω ᵥ* T.map re ⬝ᵥ Ω :=
    le_of_mul_le_mul_left (by linarith [mul_le_mul_of_nonneg_left z0 e1, sq_nonneg η]) c4
  have key {S : Matrix ι ι ℝ} {θ} (G : Gapped h S η θ) (hS : S.IsSymm) (e : Ω ᵥ* S = Ω ᵥ* T.map re) :
      Sch h (perp Ω * S * perp Ω) θ := by
    obtain ⟨t0, q, q0, q1, G⟩ := G
    --> t0 : 0 ≤ θ;  q : ℕ;  q0 : 0 < q;  q1 : q ≤ h
    --> G : (S ^ (2 * q)).trace - (1 - 2 * η) ^ (2 * q) ≤ θ ^ (2 * q)
    have := NeZero.of_pos q0
    --> this : NeZero q
    exact (deflate hS hc t0 (by rw [e]; linarith only [G, pow_le_pow_left₀ e1 e2 (2 * q)])).up q1
  have good : Good π p (const ∘ Ω) := fun h i k hk => (co_const ..).trans <| ite_eq_right_iff.2 fun k0 =>
    (mul_eq_zero_iff_left c3.ne').1 ((congrFun hΩ i).symm.trans ((hπ h).1.vec i 0 (k0 ▸ hk)))
  have G : Gap π p Ω h T (alt θe θ) (τ.set0 (3 * δ)) := by
    refine ⟨hs, hc, good, fun g h j => .sum fun i => (g h i).mul ((hπ h).1.mat i j), .sub_const
      (((JL.const (t := 1) (by simp [len_iff, hc])).vecMul (A := T) (H.sch · |>.opn)).mono (one_mul τ).le) ?_, fun k l => ?_⟩
    --> ⊢ Len (⇑re ∘ (const ∘ Ω ᵥ* T) - Ω) (3 * δ)
    · rw [show re ∘ ((const ∘ Ω) ᵥ* T) = Ω ᵥ* T.map re from funext fun _ => map_sum ..]
      --> ⊢ Len (Ω ᵥ* T.map ⇑re - Ω) (3 * δ)
      refine len_iff.2 ⟨by positivity, le_of_mul_le_mul_left ?_ c4⟩
      --> ⊢ c ^ 2 * (Ω ᵥ* T.map ⇑re - Ω) ⬝ᵥ (Ω ᵥ* T.map ⇑re - Ω) ≤ c ^ 2 * (3 * δ) ^ 2
      simp only [sub_dotProduct, dotProduct_sub, hc, dotProduct_comm Ω (_ ᵥ* _)]
      --> ⊢ c ^ 2 * (Ω ᵥ* T.map ⇑re ⬝ᵥ Ω ᵥ* T.map ⇑re - Ω ᵥ* T.map ⇑re ⬝ᵥ Ω - (Ω ᵥ* T.map ⇑re ⬝ᵥ Ω - 1)) ≤ c ^ 2 * (3 * δ) ^ 2
      linarith [mul_nonneg (sq_nonneg δ) (show 0 ≤ 9 * c ^ 2 - 4 by linarith)]
    --> k l : Fin 12
    --> ⊢ ∃ S, Sch h S (if l = 0 then (alt θe θ).co k else co (set0 τ (3 * δ)) l) ∧ ∀ (x : ι → R), Perp π p Ω x → (fun i => co (x i) k) ᵥ* S = (fun i => co (x i) k) ᵥ* ((T.map fun x => co x l) * perp Ω)
    rw [alt, co_ofFn, co_set0]
    --> ⊢ ∃ S, Sch h S (if l = 0 then if par k = 0 then θe else θ else if l = 0 then 3 * δ else co τ l) ∧ …
    by_cases hl : l = 0
    swap
    --> hl : ¬l = 0
    · rw [if_neg hl, if_neg hl]
      --> ⊢ ∃ S, Sch h S (co τ l) ∧ …
      exact ⟨_, deflate (H.sch l).1 hc (H.sch l).2 (le_add_of_le_of_nonneg (H.sch l).3 (even_pow_nonneg ..)),
        fun x hx => hx.vecMul ..⟩
    --> hl : l = 0
    rw [if_pos hl, hl]
    --> ⊢ ∃ S, Sch h S (if par k = 0 then θe else θ) ∧ ∀ (x : ι → R), Perp π p Ω x → (fun i => co (x i) k) ᵥ* S = (fun i => co (x i) k) ᵥ* ((T.map fun x => co x 0) * perp Ω)
    by_cases hk : π ∧ par k = 0
    --> hk : π ∧ par k = 0
    · obtain ⟨g1, g2⟩ := hπ hk.1
      --> g1 : Sects p T b;  g2 : Gapped h (sector p * T.map ⇑re) η θe
      rw [if_pos hk.2]
      --> ⊢ ∃ S, Sch h S θe ∧ …
      refine ⟨_, key g2 g1.sect.isSymm ?_, fun x hx => ?_⟩
      --> ⊢ Ω ᵥ* (sector p * T.map ⇑re) = Ω ᵥ* T.map ⇑re
      · rw [← vecMul_vecMul, show Ω ᵥ* sector p = Ω from vecMul_sector (good hk.1) (k := 0) rfl]
      --> x : ι → R;  hx : Perp π p Ω x
      --> ⊢ (fun i => co (x i) k) ᵥ* (perp Ω * (sector p * T.map ⇑re) * perp Ω) = …
      · rw [hx.vecMul, mul_assoc, ← vecMul_vecMul, vecMul_sector (hx.good hk.1) hk.2]; /-> ⊢ (fun i => co (x i) k) ᵥ* (T.map ⇑re * perp Ω) = (fun i => co (x i) k) ᵥ* ((T.map fun x => co x 0) * perp Ω) -/ rfl
    --> hk : ¬(π ∧ par k = 0)
    · rw [ite_eq_right_iff.2 fun h => hθ (hk ⟨·, h⟩)]
      --> ⊢ ∃ S, Sch h S θ ∧ …
      exact ⟨_, key H.gap (hs.map _) rfl, fun x hx => hx.vecMul ..⟩
  have hb : JL (b - const ∘ Ω) (β.set0 δ) := H.len.sub_const (by
    --> ⊢ Len (⇑re ∘ b - Ω) δ
    rw [hΩ, show c • Ω - Ω = (c - 1) • Ω by rw [sub_smul, one_smul]]
    --> ⊢ Len ((c - 1) • Ω) δ
    exact Gauge.mono (Gauge.smul _ (show Len Ω 1 from G.jl 0)) (by rw [mul_one, abs_le]; /-> ⊢ -δ ≤ c - 1 ∧ c - 1 ≤ δ -/ constructor <;> linarith only [c1, c2]))
  replace hb := h5 Ω G hb
  --> hb : JL (b - const ∘ Ω) (set0 a δ)
  rw [mul_one_add] at h4
  --> h4 : set0 a δ + set0 a δ * X ≤ X
  refine ⟨Ω, _, G, h1, hb.mono (le_of_add_le_of_nonneg_left h4 (mul_nonneg hb.nonneg hX)), fun m => ?_⟩
  --> m : ℕ  ⊢ Near π p Ω X (b ᵥ* T ^ m)
  induction m with
  | zero =>
    --> ⊢ Near π p Ω X (b ᵥ* T ^ 0)
    rw [pow_zero, vecMul_one]
    --> ⊢ Near π p Ω X b
    exact G.near (fun h => (hπ h).1.vec) (abs_congr (hb.dot G.jl) (by rw [sub_dotProduct, G.one]) (mul_one _).le)
      (show δ < 1 by linarith only [d2]) (G.proj hb) h4
  --> ih : Near π p Ω X (b ᵥ* T ^ m)  ⊢ Near π p Ω X (b ᵥ* T ^ (m + 1))
  | succ m ih => rw [pow_succ, ← vecMul_vecMul]; /-> ⊢ Near π p Ω X (b ᵥ* T ^ m ᵥ* T) -/ exact G.riccati ih h1 h2 h3

theorem Res.drift (H : Res p T b ρ) (hT : JM Opn T τ) (hτ : 1 ≤ τ) (hε : ∀ j ≤ 1, |mom T b j - 1| ≤ ε) {j m : ℕ}
    (hj : j ≤ m) : |mom T b j - 1| ≤ (2 * (m - 1) + 1) • ε + (m * (m - 1) / 2) • (ρ * (ρ * τ ^ (m - 2))) := by
  obtain ⟨r, h1, -, h2⟩ := H
  --> r : ι → R;  h1 : JL r ρ
  --> h2 : ∀ (m : ℕ), r ⬝ᵥ b ᵥ* T ^ m = mom T b (m + 1) - mom T b m ∧ r ⬝ᵥ r ᵥ* T ^ m = mom T b (m + 2) - 2 * mom T b (m + 1) + mom T b m
  have h3 (j : ℕ) : JL (r ᵥ* T ^ j) (ρ * τ ^ j) := by
    induction j with
    --> hj : j ≤ m  ⊢ JL (r ᵥ* T ^ 0) (ρ * τ ^ 0)
    | zero => simpa
    --> ih : JL (r ᵥ* T ^ j) (ρ * τ ^ j)  ⊢ JL (r ᵥ* T ^ (j + 1)) (ρ * τ ^ (j + 1))
    | succ j ih => simpa only [pow_succ, vecMul_vecMul, mul_assoc] using ih.vecMul hT
  have e0 := hε 0 zero_le_one
  --> e0 : |mom T b 0 - 1| ≤ ε
  have h4 (j) (hj : j < m) : |mom T b (j + 1) - mom T b j| ≤ ε + ε + j • (ρ * (ρ * τ ^ (m - 2))) ∧
      |mom T b (j + 1) - 1| ≤ (2 * j + 1) • ε + (j + 1).choose 2 • (ρ * (ρ * τ ^ (m - 2))) := by
    induction j with
    --> hj : 0 < m
    --> ⊢ |mom T b (0 + 1) - mom T b 0| ≤ ε + ε + 0 • (ρ * (ρ * τ ^ (m - 2))) ∧ |mom T b (0 + 1) - 1| ≤ (2 * 0 + 1) • ε + (0 + 1).choose 2 • (ρ * (ρ * τ ^ (m - 2)))
    | zero => simpa [hε] using abs_sub_le' (hε 1 le_rfl) e0
    | succ j ih =>
      --> ih : j < m → |mom T b (j + 1) - mom T b j| ≤ ε + ε + j • (ρ * (ρ * τ ^ (m - 2))) ∧ |mom T b (j + 1) - 1| ≤ (2 * j + 1) • ε + (j + 1).choose 2 • (ρ * (ρ * τ ^ (m - 2)))
      --> hj : j + 1 < m
      --> ⊢ |mom T b (j + 1 + 1) - mom T b (j + 1)| ≤ ε + ε + (j + 1) • (ρ * (ρ * τ ^ (m - 2))) ∧ |mom T b (j + 1 + 1) - 1| ≤ (2 * (j + 1) + 1) • ε + (j + 1 + 1).choose 2 • (ρ * (ρ * τ ^ (m - 2)))
      obtain ⟨i1, i2⟩ := ih (by omega)
      --> i1 : |mom T b (j + 1) - mom T b j| ≤ ε + ε + j • (ρ * (ρ * τ ^ (m - 2)))
      --> i2 : |mom T b (j + 1) - 1| ≤ (2 * j + 1) • ε + (j + 1).choose 2 • (ρ * (ρ * τ ^ (m - 2)))
      have := abs_add_le' i1 (h1.dot ((h3 j).mono (mul_le_mul_of_nonneg_left
        (pow_le_pow_right₀ hτ (show j ≤ m - 2 by omega)) h1.nonneg)))
      --> this : |mom T b (j + 1) - mom T b j + r ⬝ᵥ r ᵥ* T ^ j| ≤ ε + ε + j • (ρ * (ρ * τ ^ (m - 2))) + ρ * (ρ * τ ^ (m - 2))
      rw [(h2 j).2] at this
      --> this : |mom T b (j + 1) - mom T b j + (mom T b (j + 2) - 2 * mom T b (j + 1) + mom T b j)| ≤ …
      rw [Nat.choose_succ_succ', Nat.choose_one_right]
      --> ⊢ … ∧ |mom T b (j + 1 + 1) - 1| ≤ (2 * (j + 1) + 1) • ε + (j + 1 + (j + 1).choose (1 + 1)) • (ρ * (ρ * τ ^ (m - 2)))
      exact ⟨abs_congr this (by ring) (le_of_eq (by module)), abs_congr (abs_add_le' this i2) (by ring) (le_of_eq (by module))⟩
  rw [← Nat.choose_two_right]
  --> ⊢ |mom T b j - 1| ≤ (2 * (m - 1) + 1) • ε + m.choose 2 • (ρ * (ρ * τ ^ (m - 2)))
  refine le_trans ?_ (add_le_add (nsmul_le_nsmul_left ((abs_nonneg _).trans e0) (show 2 * (j - 1) + 1 ≤ _ by omega))
    (nsmul_le_nsmul_left (mul_nonneg h1.nonneg (h3 _).nonneg) (Nat.choose_le_choose 2 hj)))
  --> ⊢ |mom T b j - 1| ≤ (2 * (j - 1) + 1) • ε + j.choose 2 • (ρ * (ρ * τ ^ (m - 2)))
  cases j
  --> hj : 0 ≤ m  ⊢ |mom T b 0 - 1| ≤ (2 * (0 - 1) + 1) • ε + Nat.choose 0 2 • (ρ * (ρ * τ ^ (m - 2)))
  exacts [by simpa using e0, (h4 _ hj).2]

end CT
end

section -- CT.Boot
/-! Order zero: the gaps of all rows and rings, from those of the rows of length 0 and 2. -/
set_option maxHeartbeats 60000

namespace CT

noncomputable section

open Finset Matrix Jet

variable {h v x y : Type} [Fintype h] [Fintype v] [Fintype x] [Fintype y] [DecidableEq h] [DecidableEq v]
  [DecidableEq x] [DecidableEq y] {N : Net R h v x y} {S S' : Sd} {m n p q : ℕ} {η θ F W : ℚ}

theorem re_chain (W : Fin n → x → x → R) (i j) :
    re (chain (fun t => Matrix.of (W t)) i j) = chain (fun t => Matrix.of fun i j => re (W t i j)) i j :=
  congrFun₂ (chain_map (re.mapMatrix : Matrix x x R →+* _).toMonoidHom _) i j

theorem Second'.submatrix {P : y → Prop} {T θ} {b : x → ℝ} (H : Second' P T θ) (e : x ≃ y) (h : ∀ i, ¬ P (e i) → b i = 0)
    (g : 0.9 * (b ⬝ᵥ b) < b ᵥ* T.submatrix e e ⬝ᵥ b) : Second P T θ :=
  H (b ∘ e.symm) (fun j hj => h _ (by simpa)) (by simpa [dotProduct, vecMul, ← e.sum_comp] using g)

theorem Net.re_row (N : Net R h v x y) : (N.row n).map re = cap N.left0 (line fun _ => N.a0) N.left0 :=
  Matrix.ext fun _ _ => by simp only [Net.row, cap, line, map_apply, of_apply, map_sum, map_mul, re_chain]; /-> ⊢ ∑ x_1, ∑ x_2, re (N.left x✝¹.1 x_1 x✝.1) * chain (fun t => of fun i j => re (N.a i (x✝¹.2.1 t) j (x✝.2.1 t))) x_1 x_2 * re (N.left x✝¹.2.2 x_2 x✝.2.2) = ∑ l, ∑ r, N.left0 x✝¹.1 l x✝.1 * chain (fun t => of fun l r => N.a0 l (x✝¹.2.1 t) r (x✝.2.1 t)) l r * N.left0 x✝¹.2.2 r x✝.2.2 -/ rfl

theorem Net.re_hoop (N : Net R h v x y) : (hoop m N.a).map re = hoop m N.a0 :=
  Matrix.ext fun _ _ => (map_sum ..).trans (sum_congr rfl fun _ _ => re_chain ..)

theorem Second.submatrix {P : y → Prop} {P' : x → Prop} {T θ} (H : Second P T θ) (e : x ≃ y) (h : ∀ i, P' i → P (e i)) :
    Second P' (T.submatrix e e) θ := by
  obtain ⟨h0, o, ho⟩ := H
  --> h0 : 0 ≤ θ;  o : y → ℝ
  --> ho : ∀ (c : y → ℝ), (∀ (j : y), ¬P j → c j = 0) → ∑ j, o j * c j = 0 → ∑ i, (∑ j, T i j * c j) ^ 2 ≤ θ ^ 2 * ∑ j, c j ^ 2
  refine ⟨h0, o ∘ e, fun c h1 h2 => ?_⟩
  --> c : x → ℝ;  h1 : ∀ (j : x), ¬P' j → c j = 0;  h2 : ∑ j, (o ∘ ⇑e) j * c j = 0
  --> ⊢ ∑ i, (∑ j, T.submatrix (⇑e) (⇑e) i j * c j) ^ 2 ≤ θ ^ 2 * ∑ j, c j ^ 2
  simpa [← e.sum_comp] using ho (c ∘ e.symm) (fun j hj => h1 _ fun g => hj (by simpa using h _ g)) (by simpa [← e.sum_comp])

theorem Few.submatrix {T : Matrix y y ℝ} {t} (H : Few T n t) (e : x ≃ y) : Few (T.submatrix e e) n t := by
  obtain ⟨h0, _, S, o, h1, ho⟩ := H
  --> h0 : 0 ≤ t;  S : Finset w✝;  o : w✝ → y → ℝ;  h1 : #S ≤ n
  --> ho : ∀ (c : y → ℝ), (∀ a ∈ S, o a ⬝ᵥ c = 0) → ∑ i, (∑ j, T i j * c j) ^ 2 ≤ t ^ 2 * ∑ j, c j ^ 2
  refine ⟨h0, _, S, (o · ∘ e), h1, fun c h2 => ?_⟩
  --> c : x → ℝ;  h2 : ∀ a ∈ S, (fun x_1 => o x_1 ∘ ⇑e) a ⬝ᵥ c = 0
  --> ⊢ ∑ i, (∑ j, T.submatrix (⇑e) (⇑e) i j * c j) ^ 2 ≤ t ^ 2 * ∑ j, c j ^ 2
  simpa [← e.sum_comp] using ho (c ∘ e.symm) (by simpa)

structure Chn (j : ℕ) (p : x → ℕ) (T : Matrix x x ℝ) (S : Sd) : Prop where
  all : Second (fun _ => True) T S.θ
  even : Second (p · % 2 = 0) T S.θe
  few : ∀ i ≤ j, ∀ f ∈ S.few i, Few T (f.1 + 1) f.2

theorem Channel.chn {p : y → ℕ} {p' : x → ℕ} {M : y → h → y → ℝ} {T : Matrix x x R} {b} (H : Channel n p M S.toDir) (e : x ≃ y × y)
    (hT : T.map re = (chan M).submatrix e e) (G : Sects p' T b) (g : 0.9 * re (mom T b 0) < re (mom T b 1))
    (h : ∀ i, p' i = p (e i).1 + p (e i).2) : Chn n p' (T.map re) S := by
  simp only [← re_mom] at g
  --> g : 0.9 * mom (T.map ⇑re) (⇑re ∘ b) 0 < mom (T.map ⇑re) (⇑re ∘ b) 1
  simp only [mom_zero, mom_one, hT] at g ⊢
  --> g : 0.9 * ⇑re ∘ b ⬝ᵥ ⇑re ∘ b < ⇑re ∘ b ᵥ* (chan M).submatrix ⇑e ⇑e ⬝ᵥ ⇑re ∘ b
  --> ⊢ Chn n p' ((chan M).submatrix ⇑e ⇑e) S
  exact ⟨(H.all.submatrix e (by simp) g).submatrix e fun _ => id,
    (H.even.submatrix e (fun i g => G.vec i 0 (Ne.symm (h i ▸ g))) g).submatrix e fun i g => h i ▸ g, (H.few · · · · |>.submatrix e)⟩

theorem Half.sects (H : Half N S S') (n : ℕ) : Sects N.parity (N.row n) (N.bvec n) :=
  ⟨H.symm n, (H.gr_row · · |>.par), (H.gr_bvec · |>.par)⟩

def tmp (θ lo hi t d : ℚ) : Option ℚ := do
  need (0 ≤ θ ∧ θ ≤ 1 ∧ θ * hi < lo)
  pure (max 1 (up (1 + min ((1 + θ) * (hi - lo)) ((1 - θ) * (t - lo) / 2 + (1 + θ) * d) / (lo - θ * hi))))

theorem tmp_ok {lo hi t d : ℚ} : Sat (tmp θ lo hi t d) fun Λ => ∀ z, Mom3 z lo hi → z 2 ≤ t → z 0 - 2 * z 1 + z 2 ≤ 2 * d → Temp z θ lo hi Λ :=
  .need fun ⟨a, b, c⟩ => .pure fun z H g h => by
    --> ⊢ Temp z ↑θ ↑lo ↑hi ↑(max 1 (up (1 + min ((1 + θ) * (hi - lo)) ((1 - θ) * (t - lo) / 2 + (1 + θ) * d) / (lo - θ * hi))))
    rify at a b c
    --> a : 0 ≤ ↑θ;  b : ↑θ ≤ 1;  c : ↑θ * ↑hi < ↑lo
    refine ⟨a, c, mod_cast le_max_left .., (div_le_iff₀ (c := (_ : ℝ)) (sub_pos.2 c)).1 ?_⟩
    --> ⊢ (z 2 - (1 + ↑θ) * z 1 + ↑θ * z 0) / (↑lo - ↑θ * ↑hi) ≤ … - 1
    grw [← le_max_right, ← le_up]; push_cast; rw [add_sub_cancel_left]
    --> ⊢ … ≤ min ((1 + ↑θ) * (↑hi - ↑lo)) ((1 - ↑θ) * (↑t - ↑lo) / 2 + (1 + ↑θ) * ↑d) / (↑lo - ↑θ * ↑hi)
    refine div_le_div_of_nonneg_right (le_min (by linear_combination H.3 + (1 + θ : ℝ) * H.2 + (θ : ℝ) * H.1) ?_) (sub_pos.2 c).le
    --> ⊢ z 2 - (1 + ↑θ) * z 1 + ↑θ * z 0 ≤ (1 - ↑θ) * (↑t - ↑lo) / 2 + (1 + ↑θ) * ↑d
    linear_combination mul_le_mul_of_nonneg_left (sub_le_sub g H.4) (sub_nonneg.2 b) / 2 + (1 + θ : ℝ) / 2 * h

theorem le_up' {a : ℝ} (h : a ≤ W) : a ≤ up W := h.trans (mod_cast le_up W)

def low (η : ℚ) (q : ℕ) : ℚ := 1 - 4 * q * η

theorem low_le {a : ℝ} (h : 1 - 2 * η ≤ a) (q : ℕ) : low η q ≤ a ^ (2 * q) := by
  grw [pow_mul, ← one_add_mul_sub_le_pow (by linarith [sq_nonneg a]), ← show -4 * η ≤ a ^ 2 - 1 by linarith [sq_nonneg (a - 1)], low]
  --> ⊢ ↑(1 - 4 * ↑q * η) ≤ 1 + ↑q * (-4 * ↑η)
  push_cast; /-> ⊢ 1 - 4 * ↑q * ↑η ≤ 1 + ↑q * (-4 * ↑η) -/ linarith

/-- `(k, t)` says that at most `k` excited eigenvalues exceed `t`. -/
def rest (F : ℚ) (n : ℕ) (θ : ℚ) : List (ℕ × ℚ) → ℚ
  | [] => F * θ ^ n
  | f :: L => f.1 * |θ ^ (2 * 2 + n) - f.2 ^ (2 * 2 + n)| + rest F n f.2 L

theorem rest_ok {ι : Type} {s : Finset ι} {l : ι → ℝ} (hF : ∑ j ∈ s, l j ^ (2 * 2) ≤ F) (h0 : (0 : ℝ) ≤ θ) {L : List (ℕ × ℚ)}
    (H : ∀ f ∈ L, (0 : ℝ) ≤ f.2 ∧ #{j ∈ s | f.2 < |l j|} ≤ f.1) : ∑ j ∈ s, min |l j| θ ^ (2 * 2 + n) ≤ rest F n θ L := by
  induction L generalizing θ with (rw [rest]; push_cast -failIfUnchanged [-Nat.reduceMul])
  | nil =>
    --> H : ∀ f ∈ [], 0 ≤ ↑f.2 ∧ #({j ∈ s | ↑f.2 < |l j|}) ≤ f.1
    --> ⊢ ∑ j ∈ s, min |l j| ↑θ ^ (2 * 2 + n) ≤ ↑F * ↑θ ^ n
    grw [← hF, Finset.sum_mul]
    --> ⊢ ∑ j ∈ s, min |l j| ↑θ ^ (2 * 2 + n) ≤ ∑ i ∈ s, l i ^ (2 * 2) * ↑θ ^ n
    refine sum_le_sum fun j _ => ?_
    --> j : ι;  x✝ : j ∈ s  ⊢ min |l j| ↑θ ^ (2 * 2 + n) ≤ l j ^ (2 * 2) * ↑θ ^ n
    rw [pow_add, ← (even_two_mul 2).pow_abs (l j)]; /-> ⊢ min |l j| ↑θ ^ (2 * 2) * min |l j| ↑θ ^ n ≤ |l j| ^ (2 * 2) * ↑θ ^ n -/ gcongr <;> simp
  | cons f L ih =>
    --> f : ℕ × ℚ
    --> ih : ∀ {θ : ℚ}, 0 ≤ ↑θ → (∀ f ∈ L, 0 ≤ ↑f.2 ∧ #({j ∈ s | ↑f.2 < |l j|}) ≤ f.1) → ∑ j ∈ s, min |l j| ↑θ ^ (2 * 2 + n) ≤ ↑(rest F n θ L)
    --> H : ∀ f_1 ∈ f :: L, 0 ≤ ↑f_1.2 ∧ #({j ∈ s | ↑f_1.2 < |l j|}) ≤ f_1.1
    --> ⊢ ∑ j ∈ s, min |l j| ↑θ ^ (2 * 2 + n) ≤ ↑f.1 * |↑θ ^ (2 * 2 + n) - ↑f.2 ^ (2 * 2 + n)| + ↑(rest F n f.2 L)
    obtain ⟨⟨h1, h2⟩, H⟩ := List.forall_mem_cons.1 H
    --> H : ∀ x ∈ L, 0 ≤ ↑x.2 ∧ #({j ∈ s | ↑x.2 < |l j|}) ≤ x.1;  h1 : 0 ≤ ↑f.2
    --> h2 : #({j ∈ s | ↑f.2 < |l j|}) ≤ f.1
    grw [← ih h1 H, ← h2, ← nsmul_eq_mul (α := ℝ), ← sum_const, sum_filter, ← sum_add_distrib]
    --> ⊢ ∑ j ∈ s, min |l j| ↑θ ^ (2 * 2 + n) ≤ ∑ x ∈ s, ((if ↑f.2 < |l x| then … else 0) + min |l x| ↑f.2 ^ (2 * 2 + n))
    refine sum_le_sum fun j _ => ?_
    --> j : ι;  x✝ : j ∈ s
    --> ⊢ min |l j| ↑θ ^ (2 * 2 + n) ≤ (if ↑f.2 < |l j| then … else 0) + min |l j| ↑f.2 ^ (2 * 2 + n)
    split_ifs with h
    --> h : ↑f.2 < |l j|
    --> ⊢ min |l j| ↑θ ^ (2 * 2 + n) ≤ |↑θ ^ (2 * 2 + n) - ↑f.2 ^ (2 * 2 + n)| + min |l j| ↑f.2 ^ (2 * 2 + n)
    · grw [min_eq_right h.le, ← le_abs_self (_ - _), sub_add_cancel, min_le_right]
    --> h : ¬↑f.2 < |l j|  ⊢ min |l j| ↑θ ^ (2 * 2 + n) ≤ 0 + min |l j| ↑f.2 ^ (2 * 2 + n)
    · grw [min_eq_left (not_lt.1 h), zero_add, min_le_left]

def high (L : List (ℕ × ℚ)) (θ F η : ℚ) (q : ℕ) : Option ℚ := do
  need (1 < q)
  let Λ ← tmp θ (1 - η) (1 + η) (1 + η) (2 * η)
  pure (up (up (Λ ^ (2 * q)) + rest (F - low η 2) (2 * q - 4) θ L))

theorem high_ok {ι : ℕ → Type} [∀ n, Fintype (ι n)] [∀ n, DecidableEq (ι n)] {T : ∀ n, Matrix (ι n) (ι n) ℝ}
    {b : ∀ n, ι n → ℝ} (h1 : ∀ n, (T n).IsSymm) (h2 : ∀ n ≤ 2, Mom3 (mom (T n) (b n)) (1 - η) (1 + η))
    {L : List (ℕ × ℚ)} (h3 : ∀ n, n = 0 ∨ n = 2 → Second (fun _ => True) (T n) θ ∧ (T n ^ (2 * 2)).trace ≤ F ∧ ∀ f ∈ L, Few (T n) (f.1 + 1) f.2) :
    Sat (high L θ F η q) fun hi => 0 < q ∧ Mom3 (fun n => (T n ^ (2 * q)).trace) (low η q) hi := by
  refine .need fun hq => tmp_ok.bind fun Λ G => .pure ?_
  --> hq : 1 < q;  Λ : ℚ
  --> G : ∀ (z : ℕ → ℝ), Mom3 z ↑(1 - η) ↑(1 + η) → z 2 ≤ ↑(1 + η) → z 0 - 2 * z 1 + z 2 ≤ 2 * ↑(2 * η) → Temp z ↑θ ↑(1 - η) ↑(1 + η) ↑Λ
  --> ⊢ 0 < q ∧ Mom3 (fun n => (T n ^ (2 * q)).trace) ↑(low η q) ↑(up (up (Λ ^ (2 * q)) + rest (F - low η 2) (2 * q - 4) θ L))
  push_cast at G
  --> G : ∀ (z : ℕ → ℝ), Mom3 z (1 - ↑η) (1 + ↑η) → z 2 ≤ 1 + ↑η → z 0 - 2 * z 1 + z 2 ≤ 2 * (2 * ↑η) → Temp z (↑θ) (1 - ↑η) (1 + ↑η) ↑Λ
  replace G (n h) := have H := h2 n h; G _ H H.3 (by linarith only [H.1, H.2, H.3])
  --> G : ∀ n ≤ 2, Temp (mom (T n) (b n)) (↑θ) (1 - ↑η) (1 + ↑η) ↑Λ
  have p1 := (G 2 le_rfl).pos (h2 2 le_rfl).nonneg
  --> p1 : 0 < 1 - ↑η
  have p2 := ((exists_eig (h1 2)).choose_spec.exists_ge (h2 2 le_rfl) p1).1
  --> p2 : 0 < 1 + ↑η
  have lo := low_le (η := η) (a := (1 - η) / (1 + η)) ((le_div_iff₀ p2).2 (by linarith [sq_nonneg (η : ℝ)]))
  --> lo : ∀ (q : ℕ), ↑(low η q) ≤ ((1 - ↑η) / (1 + ↑η)) ^ (2 * q)
  suffices ∀ n, n = 0 ∨ n = 2 → (T n ^ (2 * q)).trace ≤ (up (Λ ^ (2 * q)) + rest (F - low η 2) (2 * q - 4) θ L : ℚ) from
    have g (n h) := (lo q).trans ((h2 n h).le_trace (h1 n) p1 q)
    ⟨hq.pos, le_up' (this 0 (.inl rfl)), g 1 one_le_two, le_up' (this 2 (.inr rfl)), g 0 zero_le_two⟩
  intro n hn
  --> n : ℕ;  hn : n = 0 ∨ n = 2
  replace G := G n (by omega)
  --> G : Temp (mom (T n) (b n)) (↑θ) (1 - ↑η) (1 + ↑η) ↑Λ
  obtain ⟨a, b, c⟩ := h3 n hn
  --> h2 : ∀ n ≤ 2, Mom3 (mom (T n) (b✝ n)) (1 - ↑η) (1 + ↑η)
  --> G : Temp (mom (T n) (b✝ n)) (↑θ) (1 - ↑η) (1 + ↑η) ↑Λ;  a : Second (fun x => True) (T n) ↑θ
  --> b : (T n ^ (2 * 2)).trace ≤ ↑F;  c : ∀ f ∈ L, Few (T n) (f.1 + 1) ↑f.2
  obtain ⟨-, -, l, i, hl, g1, g2, g3, g4⟩ := temple (h1 n) (h2 n (by omega)) G two_pos (sub_le_sub b (lo 2)) (.inl a) 0
  --> l : ι n → ℝ;  i : ι n;  hl : Eig (T n) l;  g1 : ↑θ < l i;  g2 : l i ≤ ↑Λ
  --> g3 : ∀ (j : ι n), j ≠ i → |l j| ≤ ↑θ;  g4 : ∑ j ∈ univ.erase i, l j ^ (2 * 2) ≤ ↑F - ↑(low η 2)
  grw [← le_up, hl.trace, ← add_sum_erase _ _ (mem_univ i), Rat.cast_add, Rat.cast_pow,
    ← rest_ok (g4.trans (Rat.cast_sub ..).ge) G.1 fun f h => ⟨(c f h).1, ?_⟩, pow_le_pow_left₀ (G.1.trans g1.le) g2]
  --> ⊢ ↑Λ ^ (2 * q) + ∑ x ∈ univ.erase i, l x ^ (2 * q) ≤ ↑Λ ^ (2 * q) + ∑ j ∈ univ.erase i, min |l j| ↑θ ^ (2 * 2 + (2 * q - 4))
  · gcongr _ + ∑ j ∈ _, ?_ with j h
    --> j : ι n;  h : j ∈ univ.erase i  ⊢ l j ^ (2 * q) ≤ min |l j| ↑θ ^ (2 * 2 + (2 * q - 4))
    grw [min_eq_left (g3 j (ne_of_mem_erase h)), ← abs_pow, ← le_abs_self, show 2 * 2 + (2 * q - 4) = 2 * q by omega]
  --> f : ℕ × ℚ;  h : f ∈ L  ⊢ #({j ∈ univ.erase i | ↑f.2 < |l j|}) ≤ f.1
  by_cases g : f.2 < |l i|
  --> g : ↑f.2 < |l i|
  · grw [filter_erase, card_erase_of_mem (by simpa), hl.few (c f h)]; /-> ⊢ f.1 + 1 - 1 ≤ f.1 -/ rfl
  --> g : ¬↑f.2 < |l i|
  rw [filter_false_of_mem fun j h e => g (by grw [← le_abs_self, ← g1, ← g3 j (ne_of_mem_erase h), e])]; /-> ⊢ #∅ ≤ f.1 -/ exact Nat.zero_le _

/-- All patches up to `2 × 2` are within `η` of 1. -/
structure Base (N : Net R h v x y) (S S' : Sd) (η : ℚ) : Prop extends Half N S S' where
  z : ∀ i ≤ 2, ∀ j ≤ 2, |re (N.z i j) - 1| ≤ η
  small : (η : ℝ) * 20 ≤ 1

theorem Base.chn (H : Base N S S' η) (hn : n = 0 ∨ n = 2) : Chn (n / 2) N.parity ((N.row n).map re) S := by
  have this (i hi) := abs_le.1 (H.z i hi n (by omega))
  --> this : ∀ i ≤ 2, -↑η ≤ re (N.z i n) - 1 ∧ re (N.z i n) - 1 ≤ ↑η
  have : 0.9 * re (N.z 0 n) < re (N.z 1 n) := by linarith [H.small, (this 0 zero_le_two).2, (this 1 one_le_two).1]
  rcases hn with rfl | rfl
  --> this✝ : ∀ i ≤ 2, -↑η ≤ re (N.z i 0) - 1 ∧ re (N.z i 0) - 1 ≤ ↑η
  --> this : 0.9 * re (N.z 0 0) < re (N.z 1 0)  ⊢ Chn (0 / 2) N.parity ((N.row 0).map ⇑re) S
  · exact H.row.row0.chn _ (N.re_row.trans (cap_zero ..)) (H.sects 0) this (by simp [Net.parity, ends0])
  --> this✝ : ∀ i ≤ 2, -↑η ≤ re (N.z i 2) - 1 ∧ re (N.z i 2) - 1 ≤ ↑η
  --> this : 0.9 * re (N.z 0 2) < re (N.z 1 2)  ⊢ Chn (2 / 2) N.parity ((N.row 2).map ⇑re) S
  · exact H.row.row2.chn _ (N.re_row.trans (cap_two _ fun _ _ _ _ => congrArg c000 (H.row.a_symm ..))) (H.sects 2) this
      fun _ => by simp [Net.parity]; /-> x✝ : y × (Fin 2 → v) × y  ⊢ N.py x✝.1 + (N.pv (x✝.2.1 0) + N.pv (x✝.2.1 1)) + N.py x✝.2.2 = N.py x✝.1 + N.pv (x✝.2.1 0) + (N.py x✝.2.2 + N.pv (x✝.2.1 1)) -/ ring

theorem Base.T (H : Base N S S' η) : Base N.T S' S η := ⟨H.toHalf.T, fun i hi j hj => N.T_z j i ▸ H.z j hj i hi, H.small⟩

theorem Net.mom3 {η : ℝ} (H : ∀ i ≤ 2, |re (N.z i n) - 1| ≤ η) :
    Mom3 (mom ((N.row n).map re) (re ∘ N.bvec n)) (1 - η) (1 + η) := by
  simp only [Net.z, ← re_mom, abs_le] at H
  --> H : ∀ i ≤ 2, -η ≤ mom ((N.row n).map ⇑re) (⇑re ∘ N.bvec n) i - 1 ∧ mom ((N.row n).map ⇑re) (⇑re ∘ N.bvec n) i - 1 ≤ η
  exact ⟨by linarith [(H 0 zero_le_two).2], by linarith [(H 1 one_le_two).1], by linarith [(H 2 le_rfl).2], by linarith [(H 0 zero_le_two).1]⟩

def Net.cyl (N : Net R h v x y) (p n : ℕ) := ((N.row n).map re ^ (2 * p)).trace
def Net.ecyl (N : Net R h v x y) (p n : ℕ) := ((sector N.parity * (N.row n).map re) ^ (2 * p)).trace
def Net.tor (N : Net R h v x y) (p q : ℕ) := (hoop (2 * p) N.a0 ^ (2 * q)).trace

theorem Net.T_tor (N : Net R h v x y) : N.T.tor q p = N.tor p q := hoop_tp N.a0 ..

theorem Net.cyl_eq (N : Net R h v x y) : N.cyl p = mom (hoop (2 * p) N.a0) (re ∘ N.rvec (2 * p)) :=
  funext fun n => by rw [cyl, re_trace, trace_row, ← re_mom, re_hoop]

theorem Base.cyl (H : Base N S S' η) (p) : Sat (high (S.few 0) S.θ S.F η p) fun hi => 0 < p ∧ Mom3 (N.cyl p) (low η p) hi :=
  high_ok (fun n => (H.symm n).map re) (fun n hn => N.mom3 (H.z · · n hn)) fun n hn =>
    ⟨(H.chn hn).all, H.row.F n (by omega), (H.chn hn).few 0 bot_le⟩

theorem Base.cyl2 (H : Base N S S' η) (p) : Sat (high (S.few 1) S.θ S.F η p) fun hi => 0 < p ∧ Mom3 (fun _ => N.cyl p 2) (low η p) hi :=
  have := H.chn (.inr rfl)
  high_ok (fun _ => (H.symm 2).map re) (fun _ _ => N.mom3 (H.z · · 2 le_rfl)) fun _ _ => ⟨this.all, H.row.F 2 le_rfl, this.few 1 le_rfl⟩

theorem Base.ecyl (H : Base N S S' η) (p) : Sat (high [] S.θe S.F η p) fun hi => 0 < p ∧ Mom3 (N.ecyl p) (low η p) hi :=
  have G (n) := (H.sects n).sect
  high_ok (fun n => (G n).isSymm) (fun n hn => (G n).mom ▸ N.mom3 (H.z · · n hn)) fun n hn =>
    ⟨(G n).second (H.chn hn).even, ((G n).trace_le two_pos).trans (H.row.F n (by omega)), nofun⟩

theorem Half.sym0 (H : Half N S S') : Sym4 (tp N.a0) := fun _ _ _ _ => congrArg c000 (H.row.a_symm ..)

theorem Half.twist (H : Half N S S') (hp : 0 < p) : IsMom fun n => 2 * N.ecyl p n - N.cyl p n := by
  have h1 : Sym4 (tp fun l u r d => (-1) ^ N.pv u * pile (fun _ : Fin (2 * p) => N.a) l u r d) := fun u l d r =>
    congrArg (_ * ·) (Sym4.line (fun _ => H.T.ud) u l d r)
  --> h1 : Sym4 (tp fun l u r d => (-1) ^ N.pv u * pile (fun x_1 => N.a) l u r d)
  convert CT.isMom (h1.loop.map re) (re ∘ rv fun g l k => (-1) ^ N.py g * edge (fun _ => N.left) g l k) with n
  --> n : ℕ
  --> ⊢ 2 * N.ecyl p n - N.cyl p n = mom ((loop fun l u r d => (-1) ^ N.pv u * pile (fun x_1 => N.a) l u r d).map ⇑re) (⇑re ∘ rv fun g l k => (-1) ^ N.py g * edge (fun x_1 => N.left) g l k) n
  rw [sub_eq_iff_eq_add', re_mom, ← twisted, ← Net.row, Net.ecyl, (H.sects n).sect.pow (by omega),
    Net.cyl, ← Matrix.map_pow, map_sum, trace, trace, ← sum_add_distrib, Finset.mul_sum]
  --> ⊢ ∑ i, 2 * (sector N.parity * (N.row n ^ (2 * p)).map ⇑re).diag i = ∑ x_1, (((N.row n ^ (2 * p)).map ⇑re).diag x_1 + re (((-1) ^ N.py x_1.1 * ∏ t, (-1) ^ N.pv (x_1.2.1 t)) * (-1) ^ N.py x_1.2.2 * (N.row n ^ (2 * p)) x_1 x_1))
  refine sum_congr rfl fun g _ => ?_
  --> g : y × (Fin n → v) × y;  x✝ : g ∈ univ
  --> ⊢ 2 * … g = ((N.row n ^ (2 * p)).map ⇑re).diag g + re (((-1) ^ N.py g.1 * ∏ t, (-1) ^ N.pv (g.2.1 t)) * (-1) ^ N.py g.2.2 * (N.row n ^ (2 * p)) g g)
  rw [prod_pow_eq_pow_sum, ← pow_add, ← pow_add, ← Net.parity, map_mul, map_pow, map_neg, map_one, neg_one_pow_eq_pow_mod_two, diag_apply,
    sector, diagonal_mul, diag_apply, map_apply]
  --> ⊢ 2 * ((if N.parity g % 2 = 0 then 1 else 0) * re ((N.row n ^ (2 * p)) g g)) = re ((N.row n ^ (2 * p)) g g) + (-1) ^ (N.parity g % 2) * re ((N.row n ^ (2 * p)) g g)
  rcases Nat.mod_two_eq_zero_or_one (N.parity g) with h | h <;> norm_num only [h, if_true, if_false] <;> ring

theorem Half.isMom (H : Half N S S') (hp : 0 < p) : IsMom (N.ecyl p) := by
  obtain ⟨ι, _, l, w, h⟩ := (H.twist hp).add (CT.isMom H.sym0.hoop (re ∘ N.rvec (2 * p)))
  --> N : Net R h✝ v x y;  ι : Type;  w✝ : Fintype ι;  l w : ι → ℝ
  --> h : ∀ (n : ℕ), (fun n => 2 * N.ecyl p n - N.cyl p n + mom (hoop (2 * p) N.a0) (⇑re ∘ N.rvec (2 * p)) n) n = ∑ i, w i ^ 2 * l i ^ n
  exact ⟨ι, ‹_›, l, fun i => √2⁻¹ * w i, by simp [mul_pow, mul_assoc, ← Finset.mul_sum, ← h, ← N.cyl_eq]⟩

structure Rg where
  (p q : ℕ)
  (Λ θ hi : ℚ)

structure Rg.OK (N : Net R h v x y) (η : ℚ) (r : Rg) : Prop where
  pos : 0 < r.p
  one : (1 : ℝ) ≤ r.Λ
  tor : ∀ q ≥ r.q, N.tor r.p q ≤ r.Λ ^ (2 * q) + r.θ ^ (2 * q)
  cyl : ∀ n, N.cyl r.p n ≤ r.hi * r.Λ ^ n
  cyl' : ∀ n, N.cyl r.p n ≤ r.hi * r.Λ ^ (n - 2)

def Rg.new (S : Sd) (η : ℚ) (p q : ℕ) (W : ℚ) : Option Rg := do
  let hi ← high (S.few 0) S.θ S.F η p
  let θ := root (W - low (up ((1 - low η p / hi) / 2)) q) (2 * q)
  let Λ ← tmp θ (low η p) hi (← high (S.few 1) S.θ S.F η p) (2 * ((← high [] S.θe S.F η p) - low η p))
  pure ⟨p, q, Λ, θ, hi⟩

theorem Base.new (H : Base N S S' η) (hq : 0 < q) (hW : N.tor p q ≤ W) : Sat (Rg.new S η p q W) (Rg.OK N η) := by
  refine (H.cyl p).bind fun hi ⟨hp, h1⟩ => (H.cyl2 p).bind fun _ ⟨_, c⟩ => (H.ecyl p).bind fun _ ⟨_, e⟩ => tmp_ok.bind fun Λ G => .pure ?_
  --> hi : ℚ;  x✝⁴ : 0 < p ∧ Mom3 (N.cyl p) ↑(low η p) ↑hi;  hp : 0 < p;  h1 : Mom3 (N.cyl p) ↑(low η p) ↑hi
  --> x✝² : 0 < p ∧ Mom3 (fun x_1 => N.cyl p 2) ↑(low η p) ↑x✝³;  left✝¹ : 0 < p
  --> c : Mom3 (fun x_1 => N.cyl p 2) ↑(low η p) ↑x✝³;  x✝ : 0 < p ∧ Mom3 (N.ecyl p) ↑(low η p) ↑x✝¹
  --> left✝ : 0 < p;  e : Mom3 (N.ecyl p) ↑(low η p) ↑x✝¹;  Λ : ℚ
  --> G : ∀ (z : ℕ → ℝ), Mom3 z ↑(low η p) ↑hi → z 2 ≤ ↑x✝³ → z 0 - 2 * z 1 + z 2 ≤ 2 * ↑(2 * (x✝¹ - low η p)) → Temp z ↑(root (W - low (up ((1 - low η p / hi) / 2)) q) (2 * q)) ↑(low η p) ↑hi ↑Λ
  --> ⊢ Rg.OK N η { p := p, q := q, Λ := Λ, θ := root (W - low (up ((1 - low η p / hi) / 2)) q) (2 * q), hi := hi }
  replace G := G _ h1 c.1 (by push_cast; /-> ⊢ N.cyl p 0 - 2 * N.cyl p 1 + N.cyl p 2 ≤ 2 * (2 * (↑x✝¹ - ↑(low η p))) -/ linarith only [(H.twist hp).convex, e.1, e.2, e.3])
  --> G : Temp (N.cyl p) ↑(root (W - low (up ((1 - low η p / hi) / 2)) q) (2 * q)) ↑(low η p) ↑hi ↑Λ
  rw [N.cyl_eq] at h1 G
  --> h1 : Mom3 (mom (hoop (2 * p) N.a0) (⇑re ∘ N.rvec (2 * p))) ↑(low η p) ↑hi
  --> G : Temp (mom (hoop (2 * p) N.a0) (⇑re ∘ N.rvec (2 * p))) … ↑(low η p) ↑hi ↑Λ
  have h3 := le_up' (W := (1 - low η p / hi) / 2) le_rfl
  --> h3 : ↑((1 - low η p / hi) / 2) ≤ ↑(up ((1 - low η p / hi) / 2))
  push_cast at h3
  --> h3 : (1 - ↑(low η p) / ↑hi) / 2 ≤ ↑(up ((1 - low η p / hi) / 2))
  have := temple H.sym0.hoop h1 G hq (le_trans (by push_cast; /-> ⊢ (hoop (2 * p) N.a0 ^ (2 * q)).trace - (↑(low η p) / ↑hi) ^ (2 * q) ≤ ↑W - ↑(low (up ((1 - low η p / hi) / 2)) q) -/ exact sub_le_sub hW (low_le (by linarith) q))
    (le_root _ (by omega))) (.inr le_rfl)
  refine ⟨hp, G.one, fun n (hn : q ≤ n) => ?_, fun n => N.cyl_eq ▸ (this n).2.1,
    fun n => N.cyl_eq ▸ ((CT.isMom H.sym0.hoop _).le' h1 G.one (this · |>.2.1) n).1⟩
  --> n : ℕ;  hn : q ≤ n
  --> ⊢ N.tor ….p n ≤ ↑{ p := p, q := q, Λ := Λ, θ := root (W - low (up ((1 - low η p / hi) / 2)) q) (2 * q), hi := hi }.Λ ^ (2 * n) + ↑{ p := p, q := q, Λ := Λ, θ := root (W - low (up ((1 - low η p / hi) / 2)) q) (2 * q), hi := hi }.θ ^ (2 * n)
  have := (this (2 * n - 2 * q)).1
  --> this : (hoop (2 * p) N.a0 ^ (2 * q + (2 * n - 2 * q))).trace ≤ ↑Λ ^ (2 * q + (2 * n - 2 * q)) + ↑(root (W - low (up ((1 - low η p / hi) / 2)) q) (2 * q)) ^ (2 * q) * ↑(root (W - low (up ((1 - low η p / hi) / 2)) q) (2 * q)) ^ (2 * n - 2 * q)
  rwa [← pow_add, show 2 * q + (2 * n - 2 * q) = 2 * n by omega] at this

def Rg.tor (r : Rg) (q : ℕ) : Option ℚ := do
  need (r.q ≤ q)
  pure (up (r.Λ ^ (2 * q)) + up (r.θ ^ (2 * q)))

theorem Rg.OK.tor_ok {r : Rg} (H : r.OK N η) (q) : Sat (r.tor q) (N.tor r.p q ≤ ·) :=
  .need fun h => .pure (by grw [← le_up, ← le_up]; /-> ⊢ N.tor r.p q ≤ ↑(r.Λ ^ (2 * q) + r.θ ^ (2 * q)) -/ exact_mod_cast H.tor q h)

def Rg.next (S : Sd) (η : ℚ) (r : Rg) (p : ℕ) : Option Rg := r.tor p >>= Rg.new S η p r.p

theorem Base.next (H : Base N S S' η) {r : Rg} (G : r.OK N.T η) (p) : Sat (r.next S η p) (Rg.OK N η) :=
  (G.tor_ok p).bind fun _ h => H.new G.pos (N.T_tor ▸ h)

def rings (S S' : Sd) (η : ℚ) (a b : Rg) : List ℕ → Option (Rg × Rg)
  | [] => pure (a, b)
  | p :: l => do rings S S' η (← b.next S η (p / 2)) (← a.next S' η (p / 2)) l

theorem Base.rings (H : Base N S S' η) {a b : Rg} (ha : a.OK N η) (hb : b.OK N.T η) :
    ∀ l, Sat (rings S S' η a b l) fun r => r.1.OK N η ∧ r.2.OK N.T η
  | [] => .pure ⟨ha, hb⟩
  | _ :: l => (H.next hb _).bind fun _ h => (H.T.next ha _).bind fun _ g => H.rings h g l

def start (S S' : Sd) (η W : ℚ) (n : ℕ) (l : List ℕ) : Option (Rg × Rg) := do
  need (2 * (n / 2) = n)
  let b ← Rg.new S' η (n / 2) 2 W
  rings S S' η (← b.next S η (n / 2)) b l

theorem Base.start (H : Base N S S' η) (hW : (ring4 N.a0 ^ n).trace ≤ W) (l) :
    Sat (start S S' η W n l) fun r => r.1.OK N η ∧ r.2.OK N.T η :=
  .need fun h => (H.T.new two_pos (by rw [N.T_tor, Net.tor, h]; exact trace_ring4 N.a0 n ▸ hW)).bind fun _ hb =>
    (H.next hb _).bind fun _ ha => H.rings ha hb l

/-- `θ n η` is a gap for rows up to length `n`, and `θe n η` for their even sectors. -/
structure Gaps where
  r : Rg
  (θ θe : ℕ → ℚ → ℚ)

structure Gaps.OK (N : Net R h v x y) (η : ℚ) (p : ℕ) (g : Gaps) : Prop where
  r : g.r.OK N η
  le : g.r.p ≤ p
  all : ∀ n (η : ℚ), ∀ j ≤ n, Gapped p ((N.row j).map re) η (g.θ n η)
  even : ∀ n (η : ℚ), ∀ j ≤ n, Gapped p (sector N.parity * (N.row j).map re) η (g.θe n η)

theorem gapped {T : Matrix x x ℝ} (h0 : 0 < q) (h1 : q ≤ p) (h : (T ^ (2 * q)).trace ≤ W) :
    Gapped p T η (root (W - low η q) (2 * q)) :=
  ⟨root_nonneg .., q, h0, h1, le_trans (by push_cast; exact sub_le_sub h (low_le le_rfl q)) (le_root _ (by omega))⟩

def gaps (S : Sd) (η : ℚ) (b : Rg) (m m' p : ℕ) : Option Gaps := do
  let r ← b.next S η (m / 2)
  let s ← b.next S η (m' / 2)
  let hi ← high [] S.θe S.F η s.p
  need (r.p ≤ p ∧ s.p ≤ p ∧ 0 ≤ r.hi ∧ 0 ≤ hi - low η s.p)
  pure ⟨r, fun n ε => root (r.hi * up (r.Λ ^ (n - 2)) - low ε r.p) (2 * r.p),
    fun n ε => root (hi + n * max 0 ((n - 1 : ℕ) * up (s.Λ ^ n) - 1) * (hi - low η s.p) - low ε s.p) (2 * s.p)⟩

theorem Base.gaps (H : Base N S S' η) {b : Rg} (G : b.OK N.T η) (m m' p) : Sat (gaps S η b m m' p) (Gaps.OK N η p) := by
  refine (H.next G _).bind fun r hr => (H.next G _).bind fun s hs => (H.ecyl _).bind fun hi h =>
    .need fun ⟨h1, h2, h3, h4⟩ => .pure ⟨hr, h1, fun n ε j hj => gapped hr.pos h1 ?_, fun n ε j hj => gapped hs.pos h2 ?_⟩
  --> N : Net R h✝ v x y;  r : Rg;  hr : Rg.OK N η r;  s : Rg;  hs : Rg.OK N η s;  hi : ℚ
  --> h : 0 < s.p ∧ Mom3 (N.ecyl s.p) ↑(low η s.p) ↑hi
  --> x✝ : r.p ≤ p ∧ s.p ≤ p ∧ 0 ≤ r.hi ∧ 0 ≤ hi - low η s.p;  h1 : r.p ≤ p;  h2 : s.p ≤ p;  h3 : 0 ≤ r.hi
  --> h4 : 0 ≤ hi - low η s.p;  n : ℕ;  ε : ℚ;  j : ℕ;  hj : j ≤ n
  --> ⊢ ((N.row j).map ⇑re ^ (2 * r.p)).trace ≤ ↑(r.hi * up (r.Λ ^ (n - 2)))
  · grw [← le_up, ← Net.cyl, hr.cyl']
    --> ⊢ ↑r.hi * ↑r.Λ ^ (j - 2) ≤ ↑(r.hi * r.Λ ^ (n - 2))
    push_cast; gcongr; /-> ⊢ 1 ≤ ↑r.Λ -/ exact hr.one
  --> N : Net R h✝ v x y;  r : Rg;  hr : Rg.OK N η r;  s : Rg;  hs : Rg.OK N η s;  hi : ℚ
  --> h : 0 < s.p ∧ Mom3 (N.ecyl s.p) ↑(low η s.p) ↑hi
  --> x✝ : r.p ≤ p ∧ s.p ≤ p ∧ 0 ≤ r.hi ∧ 0 ≤ hi - low η s.p;  h1 : r.p ≤ p;  h2 : s.p ≤ p;  h3 : 0 ≤ r.hi
  --> h4 : 0 ≤ hi - low η s.p;  n : ℕ;  ε : ℚ;  j : ℕ;  hj : j ≤ n
  --> ⊢ ((sector N.parity * (N.row j).map ⇑re) ^ (2 * s.p)).trace ≤ ↑(hi + ↑n * max 0 (↑(n - 1) * up (s.Λ ^ n) - 1) * (hi - low η s.p))
  · grw [← le_up, ← Net.ecyl, ((H.isMom hs.pos).le' h.2 hs.one (fun n => ((H.sects n).sect.trace_le hs.pos).trans (hs.cyl n)) j).2]
    --> ⊢ ↑hi + ↑j * max 0 (↑(j - 1) * ↑s.Λ ^ j - 1) * (↑hi - ↑(low η s.p)) ≤ ↑(hi + ↑n * max 0 (↑(n - 1) * s.Λ ^ n - 1) * (hi - low η s.p))
    have := hs.one
    --> this : 1 ≤ ↑s.Λ
    rify at h4
    --> h4 : 0 ≤ ↑hi - ↑(low η s.p)
    push_cast; generalize (s.Λ : ℝ) = Λ at *; /-> Λ : ℝ;  this : 1 ≤ Λ  ⊢ ↑hi + ↑j * max 0 (↑(j - 1) * Λ ^ j - 1) * (↑hi - ↑(low η s.p)) ≤ ↑hi + ↑n * max 0 (↑(n - 1) * Λ ^ n - 1) * (↑hi - ↑(low η s.p)) -/ gcongr

end

end CT
end

section -- CT.Walk
/-! From second differences of `log z` to the cross ratio of four large patches, and to the torus. -/

namespace CT

open Finset Jet

variable {x y u v w g a b c G G' : R} {l : ℕ → ℕ → R} {i j k m n : ℕ}

theorem Geo.cross (h : Geo a G) (h' : Geo (2 • (a + a + a * a) * G * G) G') (e : u * v = (y - g) * w) (hg : |g| ≤ b) (hy : |y - 1| ≤ a)
    (hu : |u - 1| ≤ a) (hv : |v - 1| ≤ a) (hw : |w - 1| ≤ a) : |lg y - lg u - lg v + lg w| ≤ b * (G * G') := by
  obtain ⟨c, hc, hG⟩ := h.inv hw
  --> c : R;  hc : c * w = 1;  hG : |c| ≤ G
  obtain ⟨h1, h2⟩ := h.lg_sub (x := y - g) (b := |g|) h' hy (by rw [sub_sub_cancel_left, abs_neg]) (mul_le_mul_of_nonneg_right
    (abs_congr (abs_mul_le (abs_sub_le' (abs_mul_sub_one hy hw) (abs_mul_sub_one hu hv)) hG)
      (by linear_combination c * e - g * hc) (by rw [two_smul])) h.nonneg)
  --> h1 : 0 < (y - g).c000;  h2 : |lg (y - g) - lg y| ≤ |g| * G * G'
  have := congrArg lg e
  --> this : lg (u * v) = lg ((y - g) * w)
  rw [lg_mul (h.pos hu) (h.pos hv), lg_mul h1 (h.pos hw)] at this
  --> this : lg u + lg v = lg (y - g) + lg w
  rw [abs_sub_comm] at h2
  --> h2 : |lg y - lg (y - g)| ≤ |g| * G * G'
  exact abs_congr h2 (by linear_combination -this) ((mul_assoc ..).trans_le <| mul_le_mul_of_nonneg_right hg (mul_nonneg h.nonneg h'.nonneg))

def D (l : ℕ → ℕ → R) (i j : ℕ) : R := l (i + 2) j - l (i + 1) j - l (i + 1) j + l i j

def mix (l : ℕ → ℕ → R) (i j : ℕ) : R := l (i + 1) (j + 1) - l (i + 1) j - l i (j + 1) + l i j

def Box (l : ℕ → ℕ → R) (i j n : ℕ) (t : R) : Prop :=
  ∀ S ⊆ Ico i j, ∀ f : ℕ → ℕ, (∀ k ∈ S, f k ≤ n) → |∑ k ∈ S, D l k (f k)| ≤ t

theorem abs_sum_le' {S : Finset ℕ} {f d : ℕ → R} (h : ∀ k ∈ S, |f k| ≤ d k) : |∑ k ∈ S, f k| ≤ ∑ k ∈ S, d k :=
  (le_sum_of_subadditive abs abs_zero.le abs_add_le S f).trans (sum_le_sum h)

theorem Box.of_le {d : ℕ → R} (h : ∀ k < j, ∀ f ≤ n, |D l k f| ≤ d k) (ha : ∑ k ∈ Ico i j, d k ≤ a) : Box l i j n a :=
  fun _ hS _ hf => (abs_sum_le' fun k g => h k (mem_Ico.1 (hS g)).2 _ (hf k g)).trans
    ((sum_le_sum_of_subset_of_nonneg hS fun k hk _ => (abs_nonneg _).trans (h k (mem_Ico.1 hk).2 n le_rfl)).trans ha)

/-- The contribution of rows shorter than `n` to the diagonal walk. -/
def stair (l : ℕ → ℕ → R) (n : ℕ) : R := ∑ j ∈ range (n - 2), D l j (j + 2) - ∑ j ∈ range n, D l j j

theorem stair_step (h : |stair l m - x| ≤ a) (hm : m ≤ n + 1) (h1 : Box l (m - 2) (n - 1) n b) (h2 : Box l m (n + 1) n c) :
    |stair l (n + 1) - x| ≤ a + b + c := by
  refine abs_congr (abs_sub_le' (abs_add_le' h (h1 _ subset_rfl (· + 2) (by grind))) (h2 _ subset_rfl (·) (by grind))) ?_ le_rfl
  --> ⊢ stair l (n + 1) - x = stair l m - x + ∑ k ∈ Ico (m - 2) (n - 1), D l k (k + 2) - ∑ k ∈ Ico m (n + 1), D l k k
  rw [sum_Ico_eq_sub _ (by omega), sum_Ico_eq_sub _ hm, stair, stair, Nat.add_sub_add_right]
  --> ⊢ ∑ j ∈ range (n - 1), D l j (j + 2) - ∑ j ∈ range (n + 1), D l j j - x = ∑ j ∈ range (m - 2), D l j (j + 2) - ∑ j ∈ range m, D l j j - x + (∑ k ∈ range (n - 1), D l k (k + 2) - ∑ k ∈ range (m - 2), D l k (k + 2)) - (∑ k ∈ range (n + 1), D l k k - ∑ k ∈ range m, D l k k)
  ring

def window (k i n : ℕ) (f : ℕ → ℤ) : ℤ := if i ≤ n ∧ n < k + i then f (n - i) else 0

/-- `φ` moves fourth differences between the two directions. -/
def ways (φ : ℕ → ℕ → ℤ) (k n m : ℕ) : ℤ := (if m + 2 = n then 10000 else 0) - (if m = n then 10000 else 0) +
  window k 0 m fun m => window k 0 n (φ m) - 2 * window k 1 n (φ m) + window k 2 n (φ m)

def detour (l φ k) := ∑ n ∈ range (k + 2), ∑ m ∈ range (k + 2), ways φ k n m • D l m n

theorem detour_eq (φ) : detour l φ k + detour (fun j i => l i j) (fun j i => -φ i j) k =
    10000 • (stair l (k + 2) + stair (fun j i => l i j) (k + 2)) := by
  have w (i) (h : i ≤ 2) (f) (g : ℕ → R) : ∑ n ∈ range (k + 2), window k i n f • g n = ∑ n ∈ range k, f n • g (n + i) := by
    simp only [window, ite_smul, zero_smul, ← mem_Ico, sum_ite_mem]
    --> ⊢ ∑ i_1 ∈ range (k + 2) ∩ Ico i (k + i), f (i_1 - i) • g i_1 = ∑ n ∈ range k, f n • g (n + i)
    simp [inter_eq_right.2 (show Ico i (k + i) ⊆ range (k + 2) by grind), sum_Ico_eq_sum_range, add_comm i]
  have this (l φ) : detour l φ k = 10000 • stair l (k + 2) + ∑ m ∈ range k, ∑ n ∈ range k, φ m n • (D l m n - (2 : ℤ) • D l m (n + 1) + D l m (n + 2)) := by
    simp only [detour, ways, add_smul, sum_add_distrib]
    --> ⊢ ∑ x ∈ range (k + 2), ∑ x_1 ∈ range (k + 2), ((if x_1 + 2 = x then 10000 else 0) - if x_1 = x then 10000 else 0) • D l x_1 x + ∑ x ∈ range (k + 2), ∑ x_1 ∈ range (k + 2), (window k 0 x_1 fun m => window k 0 x (φ m) - 2 * window k 1 x (φ m) + window k 2 x (φ m)) • D l x_1 x = …
    simp only [w 0 zero_le_two]
    --> ⊢ … + ∑ x ∈ range (k + 2), ∑ n ∈ range k, (window k 0 x (φ n) - 2 * window k 1 x (φ n) + window k 2 x (φ n)) • D l (n + 0) x = …
    refine congrArg₂ _ (sum_comm.trans ?_) (sum_comm.trans (sum_congr rfl fun m _ => ?_))
    --> ⊢ ∑ y ∈ range (k + 2), ∑ x ∈ range (k + 2), ((if y + 2 = x then 10000 else 0) - if y = x then 10000 else 0) • D l y x = 10000 • stair l (k + 2)
    · simp +contextual [stair, sum_ite, mul_sub, sub_mul, mul_sum, show {m ∈ range (k + 2) | m < k} = range k by grind]
    --> m : ℕ;  x✝ : m ∈ range k
    --> ⊢ ∑ x ∈ range (k + 2), (window k 0 x (φ m) - 2 * window k 1 x (φ m) + window k 2 x (φ m)) • D l (m + 0) x = …
    · simp only [sum_add_distrib, sum_sub_distrib, ← smul_sum, add_smul, sub_smul, mul_smul, w, zero_le, one_le_two, le_refl, smul_add, smul_sub, smul_comm (φ _ _)]; /-> ⊢ ∑ n ∈ range k, φ m n • D l (m + 0) (n + 0) - 2 • ∑ n ∈ range k, φ m n • D l (m + 0) (n + 1) + ∑ n ∈ range k, φ m n • D l (m + 0) (n + 2) = ∑ x ∈ range k, φ m x • D l m x - 2 • ∑ x ∈ range k, φ m x • D l m (x + 1) + ∑ x ∈ range k, φ m x • D l m (x + 2) -/ rfl
  rw [this, this, add_add_add_comm, sum_comm, smul_add, add_eq_left]
  --> ⊢ ∑ y ∈ range k, ∑ x ∈ range k, φ x y • (D l x y - 2 • D l x (y + 1) + D l x (y + 2)) + ∑ m ∈ range k, ∑ n ∈ range k, -φ n m • (D (fun j i => l i j) m n - 2 • D (fun j i => l i j) m (n + 1) + D (fun j i => l i j) m (n + 2)) = 0
  simp only [← sum_add_distrib]
  --> ⊢ ∑ x ∈ range k, ∑ x_1 ∈ range k, (φ x_1 x • (D l x_1 x - 2 • D l x_1 (x + 1) + D l x_1 (x + 2)) + -φ x_1 x • (D (fun j i => l i j) x x_1 - 2 • D (fun j i => l i j) x (x_1 + 1) + D (fun j i => l i j) x (x_1 + 2))) = 0
  exact sum_eq_zero fun _ _ => sum_eq_zero fun _ _ => by simp only [D]; /-> x✝² : x✝³ ∈ range k;  x✝ : x✝¹ ∈ range k  ⊢ (long) -/ module

def Path (l : ℕ → ℕ → R) (x : R) (k m n : ℕ) (t : R) : Prop := ∀ i j, k ≤ i → i < m → j < n →
  |∑ j ∈ range k, (D l j (j + 2) - D l j j) + 2 * (mix l i j - mix l k j) - x| ≤ t

theorem Box.path (g : Box l k m n b) (h : |stair l (k + 2) - x| ≤ a) (e : k + 2 ≤ min m n) : Path l x k m n (a + 5 • b) := by
  intro i j hk hi hj
  --> i j : ℕ;  hk : k ≤ i;  hi : i < m;  hj : j < n
  --> ⊢ |∑ j ∈ range k, (D l j (j + 2) - D l j j) + 2 * (mix l i j - mix l k j) - x| ≤ a + 5 • b
  have := g _ (Ico_subset_Ico_right hi.le)
  --> this : ∀ (f : ℕ → ℕ), (∀ k_1 ∈ Ico k i, f k_1 ≤ n) → |∑ k ∈ Ico k i, D l k (f k)| ≤ b
  have : |mix l i j - mix l k j| ≤ _ := abs_congr (abs_sub_le' (this (fun _ => j + 1) fun _ _ => hj) (this (fun _ => j) fun _ _ => hj.le))
    (by rw [← sum_Ico_sub (mix l · j) hk, ← sum_sub_distrib]; exact sum_congr rfl fun _ _ => by simp only [mix, D]; ring) le_rfl
  --> this : |mix l i j - mix l k j| ≤ b + b
  refine abs_congr (abs_add_le' (abs_add_le' h (g (Ico k (k + 2)) (by grind) (·) (by grind))) (abs_add_le' this this)) ?_ (le_of_eq (by ring))
  --> ⊢ … = stair l (k + 2) - x + ∑ k ∈ Ico k (k + 2), D l k k + (mix l i j - mix l k j + (mix l i j - mix l k j))
  rw [stair, Nat.add_sub_cancel, sum_Ico_eq_sub _ (by omega), sum_sub_distrib]; /-> ⊢ ∑ x ∈ range k, D l x (x + 2) - ∑ x ∈ range k, D l x x + 2 * (mix l i j - mix l k j) - x = ∑ j ∈ range k, D l j (j + 2) - ∑ j ∈ range (k + 2), D l j j - x + (∑ k ∈ range (k + 2), D l k k - ∑ k ∈ range k, D l k k) + … -/ ring

theorem walk (h0 : mix l 0 0 = 0) (h1 : Path l x k (m + m) (n + n) b) (h2 : Path (fun j i => l i j) y k (n + n) (m + m) c)
    (hm : k ≤ m) (hn : k ≤ n) (hw : |x + y| + b + c ≤ w) (hi : m * n = 2 * i) :
    |l (m + m) (n + n) - l (m + m) n - (l m (n + n) - l m n)| ≤ i • w := by
  have e (k) : 2 * mix l k k = 2 * mix l 0 0 + ∑ j ∈ range k, (D l j (j + 2) - D l j j)
      + ∑ j ∈ range k, (D (fun j i => l i j) j (j + 2) - D (fun j i => l i j) j j) := by
    induction k with
    --> h1 : Path l x k (m + m) (n + n) b;  h2 : Path (fun j i => l i j) y k (n + n) (m + m) c;  hm : k ≤ m
    --> hn : k ≤ n
    --> ⊢ 2 * mix l 0 0 = 2 * mix l 0 0 + ∑ j ∈ range 0, (D l j (j + 2) - D l j j) + ∑ j ∈ range 0, …
    | zero => simp
    --> ih : 2 * mix l k k = 2 * mix l 0 0 + ∑ j ∈ range k, (D l j (j + 2) - D l j j) + ∑ j ∈ range k, (D (fun j i => l i j) j (j + 2) - D (fun j i => l i j) j j)
    --> ⊢ 2 * mix l (k + 1) (k + 1) = 2 * mix l 0 0 + ∑ j ∈ range (k + 1), (D l j (j + 2) - D l j j) + ∑ j ∈ range (k + 1), …
    | succ k ih => simp only [sum_range_succ, mix, D] at ih ⊢; linear_combination ih
  have key (f : ℕ → R) (n) {t} (h : ∀ i < n, |f (n + i + 1) - f (n + i)| ≤ t) : |f (n + n) - f n| ≤ n • t := by
    suffices ∀ i ≤ n, |f (n + i) - f n| ≤ i • t from this n le_rfl
    intro i hi
    --> hi✝ : m * n✝ = 2 * i✝;  hi : i ≤ n
    induction i with
    --> hi : 0 ≤ n  ⊢ |f (n + 0) - f n| ≤ 0 • t
    | zero => simp
    --> ih : i ≤ n → |f (n + i) - f n| ≤ i • t;  hi : i + 1 ≤ n  ⊢ |f (n + (i + 1)) - f n| ≤ (i + 1) • t
    | succ i ih => exact abs_congr (abs_add_le' (ih (by omega)) (h i hi)) (sub_add_sub_cancel' ..).symm (succ_nsmul ..).ge
  suffices |2 • (l (m + m) (n + n) - l (m + m) n - (l m (n + n) - l m n))| ≤ 2 • i • w from
    abs_le_iff.2 fun k => le_of_nsmul_le_nsmul_right two_ne_zero
      (by simpa only [co_smul, abs_nsmul] using abs_le_iff.1 this k)
  rw [smul_smul, ← hi, mul_smul]
  --> ⊢ |2 • (l (m + m) (n + n) - l (m + m) n - (l m (n + n) - l m n))| ≤ m • n • w
  refine abs_congr (key (fun i => 2 * (l i (n + n) - l i n)) m fun i hi => ?_) (by ring) le_rfl
  --> hi✝ : m * n = 2 * i✝;  hi : i < m
  --> ⊢ |2 * (l (m + i + 1) (n + n) - l (m + i + 1) n) - 2 * (l (m + i) (n + n) - l (m + i) n)| ≤ n • w
  refine abs_congr (key (fun j => 2 * (l (m + i + 1) j - l (m + i) j)) n fun j hj => ?_) (by ring) le_rfl
  --> j : ℕ;  hj : j < n
  --> ⊢ |2 * (l (m + i + 1) (n + j + 1) - l (m + i) (n + j + 1)) - 2 * (l (m + i + 1) (n + j) - l (m + i) (n + j))| ≤ w
  refine abs_congr (abs_add_le' (abs_add_le' le_rfl (h1 (m + i) (n + j) (by omega) (by omega) (by omega)))
    (h2 (n + j) k (by omega) (by omega) (by omega))) ?_ hw
  --> ⊢ … = x + y + (∑ j ∈ range k, (D l j (j + 2) - D l j j) + 2 * (mix l (m + i) (n + j) - mix l k (n + j)) - x) + (∑ j ∈ range k, (D (fun j i => l i j) j (j + 2) - D (fun j i => l i j) j j) + 2 * (mix (fun j i => l i j) (n + j) k - mix (fun j i => l i j) k k) - y)
  simp only [mix] at e h0 ⊢
  --> h0 : l (0 + 1) (0 + 1) - l (0 + 1) 0 - l 0 (0 + 1) + l 0 0 = 0
  --> e : ∀ (k : ℕ), 2 * (l (k + 1) (k + 1) - l (k + 1) k - l k (k + 1) + l k k) = 2 * (l (0 + 1) (0 + 1) - l (0 + 1) 0 - l 0 (0 + 1) + l 0 0) + … + …
  --> ⊢ … = x + y + (… + 2 * (l (m + i + 1) (n + j + 1) - l (m + i + 1) (n + j) - l (m + i) (n + j + 1) + l (m + i) (n + j) - (l (k + 1) (n + j + 1) - l (k + 1) (n + j) - l k (n + j + 1) + l k (n + j))) - x) + (… + 2 * (l (k + 1) (n + j + 1) - l k (n + j + 1) - l (k + 1) (n + j) + l k (n + j) - (l (k + 1) (k + 1) - l k (k + 1) - l (k + 1) k + l k k)) - y)
  linear_combination e k + 2 * h0

theorem Geo.ratio (h : Geo a G) (hx : 0 < x.c000) (hy : 0 < y.c000) (hu : 0 < u.c000) (hv : 0 < v.c000)
    (H : |lg x - lg u - (lg v - lg y)| ≤ a) : ∃ g, |g - 1| ≤ a * (1 + a * G) ∧ x * y = u * v * g := by
  have h1 : 0 < (u * v).c000 := mul_pos hu hv
  have h2 : 0 < (x * y).c000 := mul_pos hx hy
  obtain ⟨g, e⟩ : u * v ∣ x * y := (Jet.isUnit h1.ne').dvd
  rw [e] at h2
  --> h2 : 0 < (u * v * g).c000
  have h3 := pos_of_mul_pos_right h2 h1.le
  --> h3 : 0 < g.c000
  have := congrArg lg e
  --> this : lg (x * y) = lg (u * v * g)
  rw [lg_mul hx hy, lg_mul h1 h3, lg_mul hu hv] at this
  --> this : lg x + lg y = lg u + lg v + lg g
  replace h : Geo a (1 + a * G) := ⟨h.1, add_nonneg zero_le_one (mul_nonneg h.1 h.2), add_le_add le_rfl (mul_le_mul_of_nonneg_left h.3 h.1)⟩
  exact ⟨g, h.abs_sub_one h3 (abs_congr H (by linear_combination -this) le_rfl), e⟩

theorem close {Y Y' W t t' : R} (hG : Geo (a + t * (1 + a)) G) (hy : |y - 1| ≤ a) (hu : |u - 1| ≤ a) (py : 0 < y.c000)
    (pv : 0 < v.c000) : (∃ g, |g - 1| ≤ w ∧ x * y = u * v * g) → (∃ g, |g| ≤ t ∧ u = (Y - g) * y) →
    (∃ g, |g| ≤ t ∧ x = (Y' - g) * v) → (∃ g, |g| ≤ t' ∧ Y' = (W - g) * Y) →
    |W - 1| ≤ t' + w + (t + (1 + w) * t) * ((1 + a) * G) := by
  rintro ⟨g, h, e⟩ ⟨g1, h1, rfl⟩ ⟨g2, h2, rfl⟩ ⟨g3, h3, rfl⟩
  --> g : R;  h : |g - 1| ≤ w;  g1 : R;  h1 : |g1| ≤ t;  hu : |(Y - g1) * y - 1| ≤ a;  g2 : R
  --> h2 : |g2| ≤ t;  g3 : R;  h3 : |g3| ≤ t';  e : ((W - g3) * Y - g2) * v * y = (Y - g1) * y * v * g
  obtain ⟨c, e1, hc⟩ := hG.inv (x := Y * y) (abs_congr (abs_add_le' hu (abs_mul_le h1 (abs_le_one_add hy))) (by ring) le_rfl)
  --> c : R;  e1 : c * (Y * y) = 1;  hc : |c| ≤ G
  have e2 : (W - g3) * Y - g2 = (Y - g1) * g :=
    ((Jet.isUnit py.ne').mul (Jet.isUnit pv.ne')).mul_left_cancel (by linear_combination e)
  exact abs_congr (abs_add_le' (abs_add_le' h3 h) (abs_mul_le (abs_sub_le' h2 (abs_mul_le (abs_le_one_add h) h1))
    (abs_mul_le (abs_le_one_add hy) hc))) (by linear_combination y * c * e2 - (W - g3 - g) * e1) le_rfl

end CT
end

section -- CT.Calc
/-! The computations that belong to CT/Decay.lean and CT/Walk.lean. -/
set_option maxHeartbeats 20000

namespace CT

noncomputable section

open Matrix Jet U

variable {ι : Type} [Fintype ι] [DecidableEq ι] {h k m n : ℕ} [NeZero h] {p : ι → ℕ} {T : Matrix ι ι R} {b : ι → R}
  {τ β X ρ ε G : U} {η θe θ : ℚ} {π : Prop} {l : ℕ → ℕ → R}

def kap (τ : U) (η : ℚ) (X : U) := (one +ᵤ X) *ᵤ U.set0 τ (3 * root η 2)

def isBall (τ β : U) (η θe θ : ℚ) (X : U) : Bool :=
  le (U.had (ofJ (alt θe θ)) X +ᵤ kap τ η X *ᵤ (one +ᵤ X)) X && le (U.set0 β (root η 2) *ᵤ (one +ᵤ X)) X &&
    toQ (kap τ η X).c000 < 1 && 3 * root η 2 ≤ 1

def ball (τ β : U) (η θe θ : ℚ) : Option U :=
  fix (fun X => sup (U.had (ofJ (alt (1.001 / (1 - θe)) (1.001 / (1 - θ)))) (kap τ η X *ᵤ (one +ᵤ X)))
    (slack (U.set0 β (root η 2) *ᵤ (one +ᵤ X)))) (isBall τ β η θe θ) 0

theorem Row.ball (H : Row h T b (val τ) (val β) η θ) {B} (hX : isBall τ B η θe θ X)
    (hπ : π → Sects p T b ∧ Gapped h (sector p * T.map re) η θe) (hθ : ¬ π → (θe : ℝ) = θ)
    (hB : ∀ Ω, Gap π p Ω h T (alt θe θ) ((val τ).set0 (3 * root η 2)) →
      JL (b - const ∘ Ω) ((val β).set0 (root η 2)) → JL (b - const ∘ Ω) ((val B).set0 (root η 2))) :
    Flow π p h T b (alt θe θ) (val X) (val (kap τ η X)) := by
  simp only [isBall, Bool.and_eq_true, decide_eq_true_eq] at hX
  --> hX : ((((ofJ (alt θe θ)).had X +ᵤ kap τ η X *ᵤ (U.one +ᵤ X)).le X = true ∧ (B.set0 (root η 2) *ᵤ (U.one +ᵤ X)).le X = true) ∧ toQ (kap τ η X).c000 < 1) ∧ 3 * root η 2 ≤ 1
  obtain ⟨⟨⟨h1, h2⟩, h3⟩, h4⟩ := hX
  --> h4 : 3 * root η 2 ≤ 1;  h3 : toQ (kap τ η X).c000 < 1
  --> h1 : ((ofJ (alt θe θ)).had X +ᵤ kap τ η X *ᵤ (U.one +ᵤ X)).le X = true
  --> h2 : (B.set0 (root η 2) *ᵤ (U.one +ᵤ X)).le X = true
  refine H.flow hπ hθ (root_nonneg η 2) (le_root η two_ne_zero) (mod_cast h4) ?_ (cast_toQ.symm.trans_lt (mod_cast h3))
    (le_trans (by round_up) (of_le h1)) (le_trans (by round_up) (of_le h2)) (nonneg X) hB
  --> ⊢ (1 + X.val) * Jet.set0 τ.val (3 * ↑(root η 2)) ≤ (kap τ η X).val
  rw [kap, show (3 * root η 2 : ℝ) = (3 * root η 2 : ℚ) by push_cast; /-> ⊢ 3 * ↑(root η 2) = 3 * ↑(root η 2) -/ rfl]
  --> ⊢ (1 + X.val) * Jet.set0 τ.val ↑(3 * root η 2) ≤ ((U.one +ᵤ X) *ᵤ τ.set0 (3 * root η 2)).val
  round_up

def U.inf := U.zip fun a b => a.sub (a.sub b)

theorem U.of_inf {k} (P : ℝ → Prop) (h : P ((val X).co k)) (g : P ((val G).co k)) : P ((val (inf X G)).co k) := by
  rw [co_val] at *
  --> h : P (↑(co X k) / ↑S);  g : P (↑(co G k) / ↑S)  ⊢ P (↑(co (X.inf G) k) / ↑S)
  rw [inf, co_zip, Nat.sub_eq, Nat.sub_eq, Nat.sub_sub_eq_min]
  --> ⊢ P (↑(min (co X k) (co G k)) / ↑S)
  exact min_rec' (fun n : ℕ => P (n / S)) h g

attribute [irreducible] U.inf

def trim (τ β ρ ε : U) (η θe θ : ℚ) :=
  let B := U.set0 β (root η 2)
  inf β (U.had (ofJ (alt (1 - θe)⁻¹ (1 - θ)⁻¹)) ((one +ᵤ B +ᵤ B) *ᵤ U.set0 τ (3 * root η 2) +ᵤ ρ) +ᵤ (ε +ᵤ B *ᵤ B))

theorem Gap.trim {Ω} (H : Gap π p Ω h T (alt θe θ) ((val τ).set0 (3 * root η 2))) (h0 : Good π p b) (h2 : JL (b ᵥ* T - b) (val ρ))
    (h3 : |mom T b 0 - 1| ≤ val ε) (h4 : θe < 1 ∧ θ < 1) (h1 : JL (b - const ∘ Ω) ((val β).set0 (root η 2))) :
    JL (b - const ∘ Ω) ((val (trim τ β ρ ε η θe θ)).set0 (root η 2)) := fun k => by
  --> ⊢ Len (fun i => co ((b - const ∘ Ω) i) k) (co (Jet.set0 (CT.trim τ β ρ ε η θe θ).val ↑(root η 2)) k)
  have a := H.sharp h0 h1 h2 h3 fun k => by rw [alt, co_ofFn]; split_ifs; /-> h✝ : Jet.par k = 0  ⊢ ↑θe < 1 -/ exacts [mod_cast h4.1, mod_cast h4.2]
  --> a : JL (b - const ∘ Ω) (had (Jet.map (fun x => (1 - x)⁻¹) (alt ↑θe ↑θ)) ((1 + Jet.set0 β.val ↑(root η 2) + Jet.set0 β.val ↑(root η 2)) * Jet.set0 τ.val (3 * ↑(root η 2)) + ρ.val) + (ε.val + Jet.set0 β.val ↑(root η 2) * Jet.set0 β.val ↑(root η 2)))
  rw [show (3 * root η 2 : ℝ) = (3 * root η 2 : ℚ) by push_cast; rfl,
    show Jet.map _ (alt (θe : ℝ) θ) = alt (((1 - θe)⁻¹ : ℚ) : ℝ) ((1 - θ)⁻¹ : ℚ) by push_cast; rfl] at a
  --> a : JL (b - const ∘ Ω) (had (alt ↑(1 - θe)⁻¹ ↑(1 - θ)⁻¹) (… * Jet.set0 τ.val ↑(3 * root η 2) + ρ.val) + …)
  specialize h1 k
  --> h1 : Len (fun i => co ((b - const ∘ Ω) i) k) (co (Jet.set0 β.val ↑(root η 2)) k)
  rw [co_set0] at *
  --> h1 : Len (fun i => co ((b - const ∘ Ω) i) k) (if k = 0 then ↑(root η 2) else co β.val k)
  --> ⊢ Len (fun i => co ((b - const ∘ Ω) i) k) (if k = 0 then ↑(root η 2) else co (CT.trim τ β ρ ε η θe θ).val k)
  split_ifs at h1 ⊢
  --> h✝ : k = 0;  h1 : Len (fun i => co ((b - const ∘ Ω) i) k) ↑(root η 2)
  --> ⊢ Len (fun i => co ((b - const ∘ Ω) i) k) ↑(root η 2)
  exacts [h1, of_inf _ h1 (a.mono (by round_up) k)]

def orbit (θe θ : ℚ) (d Y : U) := iter Y fun _ Y => U.had (ofJ (alt θe θ)) Y +ᵤ Y *ᵤ d

theorem orbit_ok (θe θ : ℚ) (d Y : U) (m : ℕ) : had (alt θe θ) (val (orbit θe θ d Y m)) + val (orbit θe θ d Y m) * val d
    ≤ val (orbit θe θ d Y (m + 1)) := by rw [orbit, iter_succ]; /-> ⊢ had (alt ↑θe ↑θ) (Y.iter (fun x Y => (ofJ (alt θe θ)).had Y +ᵤ Y *ᵤ d) m).val + (Y.iter (fun x Y => (ofJ (alt θe θ)).had Y +ᵤ Y *ᵤ d) m).val * d.val ≤ ((ofJ (alt θe θ)).had (Y.iter (fun x Y => (ofJ (alt θe θ)).had Y +ᵤ Y *ᵤ d) m) +ᵤ Y.iter (fun x Y => (ofJ (alt θe θ)).had Y +ᵤ Y *ᵤ d) m *ᵤ d).val -/ round_up

def tail (τ β : U) (η θ : ℚ) (h : ℕ) : Option U := do
  let X ← ball τ β η θ θ
  let G ← geom (X *ᵤ X)
  let Y := orbit θ θ (kap τ η X) (one +ᵤ X) h
  pure (Y *ᵤ Y *ᵤ G)

theorem tail_ok (τ β η θ h) [NeZero h] : Sat (tail τ β η θ h) fun t => ∀ {ι : Type} [Fintype ι] [DecidableEq ι]
    {T : Matrix ι ι R} {b}, Row h T b (val τ) (val β) η θ →
    ∃ g, |g| ≤ val t ∧ mom T b (2 * h + 2 * h) = ((T ^ (2 * h)).trace - g) * mom T b (2 * h) :=
  (fix_ok _ _ _).bind fun X hX => (geom_ok _).bind fun G hG => .pure fun H =>
    ((H.ball (p := 0) hX False.elim (fun _ => rfl) fun _ _ => id).tail (hG (mul_nonneg (nonneg X) (nonneg X)) (by round_up))
      (orbit_ok θ θ _ (one +ᵤ X)) (by rw [orbit, iter_zero]; round_up)).imp fun _ => .imp_left (·.trans (by round_up))

structure Dk where
  (P e d G : U)
  (θe θ : ℚ)

def Dk.OK (t : Dk) (x ρ : R) (m : ℕ) : Prop := ∀ Y : ℕ → R, (∀ m, 0 ≤ Y m) → val t.P * ρ + val t.e ≤ Y 0 →
  (∀ m, had (alt t.θe t.θ) (Y m) + Y m * val t.d ≤ Y (m + 1)) → |x| ≤ Y 0 * Y m * val t.G

/-- `ε` bounds `z - 1` for the first two moments, and `ε'` for all that occur. -/
def decay (τ β r ε ε' : U) (η θe θ : ℚ) : Option Dk := do
  need (θe < 1 ∧ θ < 1)
  let X ← ball τ (trim τ β r ε η θe θ) η θe θ
  let G ← geom (X *ᵤ X)
  let G' ← geom ε'
  pure ⟨one +ᵤ X *ᵤ X, (ε +ᵤ ε) *ᵤ X, kap τ η X, G *ᵤ (G' *ᵤ (← geom (2 •ᵤ (ε' +ᵤ ε' +ᵤ ε' *ᵤ ε') *ᵤ G' *ᵤ G'))), θe, θ⟩

theorem decay_ok {r} (τ β ε ε' η θe θ) : Sat (decay τ β r ε ε' η θe θ) fun t => ∀ {ι : Type} [Fintype ι] [DecidableEq ι]
    {T : Matrix ι ι R} {b p m ρ}, Row h T b (val τ) (val β) η θ → Sects p T b → Gapped h (sector p * T.map re) η θe →
    JL (b ᵥ* T - b) (val r) → Res p T b ρ → (∀ i ≤ 1, |mom T b i - 1| ≤ val ε) → (∀ i ≤ m + 2, |mom T b i - 1| ≤ val ε') →
    t.OK (lg (mom T b (m + 2)) - lg (mom T b (m + 1)) - lg (mom T b (m + 1)) + lg (mom T b m)) ρ m := by
  refine .need fun hθ => (fix_ok _ _ _).bind fun X hX => (geom_ok _).bind fun G hG => (geom_ok _).bind fun G' hG' => (geom_ok _).bind fun G2 hG2 =>
    .pure @fun ι _ _ T b p m ρ H h1 h2 hr h3 h4 h5 Y h0 h6 h7 => ?_
  --> hθ : θe < 1 ∧ θ < 1;  X : U;  hX : isBall τ (trim τ β r ε η θe θ) η θe θ X = true;  G : U
  --> hG : ∀ {x : R}, 0 ≤ x → x ≤ (X *ᵤ X).val → Geo x G.val;  G' : U
  --> hG' : ∀ {x : R}, 0 ≤ x → x ≤ ε'.val → Geo x G'.val;  G2 : U
  --> hG2 : ∀ {x : R}, 0 ≤ x → x ≤ (2 •ᵤ (ε' +ᵤ ε' +ᵤ ε' *ᵤ ε') *ᵤ G' *ᵤ G').val → Geo x G2.val;  ι : Type
  --> x✝¹ : Fintype ι;  x✝ : DecidableEq ι;  T : Matrix ι ι R;  b : ι → R;  p : ι → ℕ;  m : ℕ;  ρ : R
  --> H : Row h T b τ.val β.val ↑η ↑θ;  h1 : Sects p T b;  h2 : Gapped h (sector p * T.map ⇑re) ↑η ↑θe
  --> hr : JL (b ᵥ* T - b) r.val;  h3 : Res p T b ρ;  h4 : ∀ i ≤ 1, |mom T b i - 1| ≤ ε.val
  --> h5 : ∀ i ≤ m + 2, |mom T b i - 1| ≤ ε'.val;  Y : ℕ → R;  h0 : ∀ (m : ℕ), 0 ≤ Y m
  --> h6 : { P := U.one +ᵤ X *ᵤ X, e := (ε +ᵤ ε) *ᵤ X, d := kap τ η X, G := G *ᵤ (G' *ᵤ G2), θe := θe, θ := θ }.P.val * ρ + { P := U.one +ᵤ X *ᵤ X, e := (ε +ᵤ ε) *ᵤ X, d := kap τ η X, G := G *ᵤ (G' *ᵤ G2), θe := θe, θ := θ }.e.val ≤ Y 0
  --> h7 : ∀ (m : ℕ), had (alt ↑{ P := U.one +ᵤ X *ᵤ X, e := (ε +ᵤ ε) *ᵤ X, d := kap τ η X, G := G *ᵤ (G' *ᵤ G2), θe := θe, θ := θ }.θe ↑{ P := U.one +ᵤ X *ᵤ X, e := (ε +ᵤ ε) *ᵤ X, d := kap τ η X, G := G *ᵤ (G' *ᵤ G2), θe := θe, θ := θ }.θ) (Y m) + Y m * { P := U.one +ᵤ X *ᵤ X, e := (ε +ᵤ ε) *ᵤ X, d := kap τ η X, G := G *ᵤ (G' *ᵤ G2), θe := θe, θ := θ }.d.val ≤ Y (m + 1)
  --> ⊢ |… + lg (mom T b m)| ≤ Y 0 * Y m * { P := U.one +ᵤ X *ᵤ X, e := (ε +ᵤ ε) *ᵤ X, d := kap τ η X, G := G *ᵤ (G' *ᵤ G2), θe := θe, θ := θ }.G.val
  obtain ⟨g, hg, e⟩ := (H.ball (π := True) hX (fun _ => ⟨h1, h2⟩) (absurd trivial) fun _ G => G.trim (fun _ => h1.vec) hr (h4 0 zero_le_one) hθ).decay (ε := val ε + val ε)
    (hG (mul_nonneg (nonneg X) (nonneg X)) (by round_up)) h7 h3
    (abs_congr (abs_sub_le' (h4 1 le_rfl) (h4 0 zero_le_one)) (sub_sub_sub_cancel_right ..).symm le_rfl)
    (le_trans (le_of_eq_of_le (by ring) (add_le_add (mul_le_mul_of_nonneg_right (Le.one.add ((Le.refl X).mul (.refl X))).le
      h3.choose_spec.1.nonneg) (((Le.refl ε).add (.refl ε)).mul (.refl X)).le)) h6) m
  --> g : R;  hg : |g| ≤ Y 0 * Y m * G.val
  --> e : mom T b (m + 1) * mom T b (m + 1) = (mom T b (m + 2) - g) * mom T b m
  have p0 := nonneg ε'
  --> p0 : 0 ≤ ε'.val
  have p1 := nonneg G'
  --> p1 : 0 ≤ G'.val
  refine ((hG' p0 le_rfl).cross (hG2 (mul_nonneg (mul_nonneg (nsmul_nonneg (by positivity) 2) p1) p1) (by round_up))
    e hg (h5 _ le_rfl) (h5 _ (by omega)) (h5 _ (by omega)) (h5 _ (by omega))).trans ?_
  --> ⊢ Y 0 * Y m * G.val * (G'.val * G2.val) ≤ …
  rw [mul_assoc]
  --> ⊢ Y 0 * Y m * (G.val * (G'.val * G2.val)) ≤ …
  exact mul_le_mul_of_nonneg_left (by round_up) (mul_nonneg (h0 _) (h0 _))

def Dk.far (t : Dk) (ρ : U) := ((t.P *ᵤ ρ +ᵤ t.e) *ᵤ t.G, orbit t.θe t.θ t.d (t.P *ᵤ ρ +ᵤ t.e))

theorem Dk.OK.far {t : Dk} {x} (H : t.OK x (val ρ) m) : |x| ≤ val (t.far ρ).1 * val ((t.far ρ).2 m) :=
  (H _ (fun _ => nonneg _) (by rw [orbit, iter_zero]; round_up) (orbit_ok _ _ _ (t.P *ᵤ ρ +ᵤ t.e))).trans (le_of_eq_of_le
    (by rw [Dk.far, orbit, iter_zero]; ring) (mul_le_mul_of_nonneg_right ((Le.refl _).mul (.refl _)).le (nonneg _)))

def Dk.W (t : Dk) (c : ℕ → ℤ) (m θe θ) := sumU (fun k => if c k = 0 then 0 else (c k).natAbs •ᵤ orbit θe θ t.d one k) 0 m *ᵤ t.G

def grad (W W' Λ Y : U) := evens (Λ *ᵤ Y *ᵤ W) +ᵤ odds (Λ *ᵤ Y *ᵤ W') +ᵤ Λ *ᵤ apU W W' Y

theorem le_grad {W W' Y} {z ρ x : R} (h : Rel ρ (val Y) x) (g : z ≤ ρ * ap (val W) (val W') ρ) (Λ) :
    2 * (val Λ * z).c211 ≤ (val (grad W W' Λ Y) * x).c211 := by
  have e (a b) : (ap a b x).c211 = ((evens a + odds b) * x).c211 := by simp [ap]; ring
  rw [two_mul, ← add_c211, ← mul_add]
  --> ⊢ (Λ.val * (z + z)).c211 ≤ ((grad W W' Λ Y).val * x).c211
  refine (mul_le_mul_of_nonneg_left ((add_le_add g g).trans (h.le (h.ap (nonneg _) (nonneg _)))) (nonneg Λ) 11).trans
    (le_of_eq_of_le ?_ (mul_le_mul_of_nonneg_right (b := evens (val Λ * val Y * val W) + odds (val Λ * val Y * val W') +
      val Λ * ap (val W) (val W') (val Y)) (Le.le (by unfold grad; le_up)) h.nonneg 11))
  --> ⊢ co (Λ.val * (Y.val * ap W.val W'.val x + x * ap W.val W'.val Y.val)) 11 = ((evens (Λ.val * Y.val * W.val) + odds (Λ.val * Y.val * W'.val) + Λ.val * ap W.val W'.val Y.val) * x).co 11
  rw [add_mul, co_add, co_11 (_ * x), ← e, ← co_11, ← co_add]
  --> ⊢ … = (ap (Λ.val * Y.val * W.val) (Λ.val * Y.val * W'.val) x + Λ.val * ap W.val W'.val Y.val * x).co 11
  exact congrArg (co · 11) (by unfold ap; /-> ⊢ Λ.val * (Y.val * (W.val * evens x + W'.val * odds x) + x * (W.val * evens Y.val + W'.val * odds Y.val)) = Λ.val * Y.val * W.val * evens x + Λ.val * Y.val * W'.val * odds x + Λ.val * (W.val * evens Y.val + W'.val * odds Y.val) * x -/ ring)

theorem Dk.row {t : Dk} {ρ} {f : ℕ → R} (H : ∀ k < m, t.OK (f k) ρ k) (h0 : 0 ≤ ρ) (c) : let Y := val t.P * ρ + val t.e
    |∑ k ∈ .range m, c k • f k| ≤ Y * ap (val (t.W c m t.θe t.θ)) (val (t.W c m t.θ t.θe)) Y := by
  intro Y
  --> Y : R  ⊢ |∑ k ∈ Finset.range m, c k • f k| ≤ Y * ap (t.W c m t.θe t.θ).val (t.W c m t.θ t.θe).val Y
  replace h0 : 0 ≤ Y := add_nonneg (mul_nonneg (nonneg _) h0) (nonneg _)
  let o (a b k) := val (orbit a b t.d one k)
  have e : ap (o t.θe t.θ 0) (o t.θ t.θe 0) Y = Y := by simp only [o, orbit, iter_zero, val_one, ap, odds_eq]; /-> ⊢ 1 * evens Y + 1 * (Y - evens Y) = Y -/ ring
  have w (a b) : Le ((∑ k ∈ .Ico 0 m, (c k).natAbs • o a b k) * val t.G) (t.W c m a b) :=
    .mul (.sum' fun k => by split_ifs with h; exacts [by simp [h, Le, nonneg], (Le.refl _).smul]) (.refl _)
  refine le_trans ?_ (mul_le_mul_of_nonneg_left (ap_mono h0 (w _ _).le (w _ _).le) h0)
  --> ⊢ |∑ k ∈ Finset.range m, c k • f k| ≤ Y * ap ((∑ k ∈ Finset.Ico 0 m, (c k).natAbs • o t.θe t.θ k) * t.G.val) ((∑ k ∈ Finset.Ico 0 m, (c k).natAbs • o t.θ t.θe k) * t.G.val) Y
  simp only [ap, Finset.sum_mul, ← Finset.sum_add_distrib, Finset.mul_sum, ← Finset.range_eq_Ico]
  --> ⊢ |∑ k ∈ Finset.range m, c k • f k| ≤ ∑ i ∈ Finset.range m, Y * ((c i).natAbs • o t.θe t.θ i * t.G.val * evens Y + (c i).natAbs • o t.θ t.θe i * t.G.val * odds Y)
  refine abs_sum_le' fun k hk => le_of_eq_of_le (ext_co (by simp [↓co_abs, ↓co_smul])) ((nsmul_le_nsmul_right
    (H k (Finset.mem_range.1 hk) (fun m => ap (o t.θe t.θ m) (o t.θ t.θe m) Y) (fun _ => ((Rel.refl h0).ap (nonneg _) (nonneg _)).nonneg)
    e.ge fun m => le_of_eq_of_le ?_ (ap_mono h0 (orbit_ok _ _ _ _ _) (orbit_ok _ _ _ _ _))) (c k).natAbs).trans_eq ?_)
  --> H : ∀ k < m✝, t.OK (f k) ρ k
  --> w : ∀ (a b : ℚ), Le ((∑ k ∈ Finset.Ico 0 m✝, (c k).natAbs • o a b k) * t.G.val) (t.W c m✝ a b);  k : ℕ
  --> hk : k ∈ Finset.range m✝
  --> ⊢ had (alt ↑t.θe ↑t.θ) (ap (o t.θe t.θ m) (o t.θ t.θe m) Y) + ap (o t.θe t.θ m) (o t.θ t.θe m) Y * t.d.val = ap (had (alt ↑t.θe ↑t.θ) (orbit t.θe t.θ t.d U.one m).val + (orbit t.θe t.θ t.d U.one m).val * t.d.val) (had (alt ↑t.θ ↑t.θe) (orbit t.θ t.θe t.d U.one m).val + (orbit t.θ t.θe t.d U.one m).val * t.d.val) Y
  all_goals simp only [had_ap, e]; unfold ap; ring

def near (f : ℕ → Option Dk) (Y : ℕ → U) (price : (ℕ → U) → ℚ) (Λ : U) (φ : ℕ → ℕ → ℤ) (k : ℕ) : Option ℚ := do
  need ((List.range (k + 2)).all fun n => (f n).isSome)
  let t n := (f n).getD ⟨0, 0, 0, 0, 0, 0⟩
  let W n := (t n).W (ways φ k n) (k + 2)
  let g n := grad (W n (t n).θe (t n).θ) (W n (t n).θ (t n).θe) Λ ((t n).P *ᵤ Y n +ᵤ (t n).e)
  pure ((price (fun n => g n *ᵤ (t n).P) + toQ (sumU (fun n => g n *ᵤ (t n).e) 0 (k + 2)).c211) / 20000)

theorem near_ok {f Y price} {x : ℕ → R} {P : ℕ → R → Prop} (H : ∀ n, Sat (f n) fun t : Dk => ∀ ρ, P n ρ → 0 ≤ ρ ∧ ∀ i < k + 2, t.OK (D l i n) ρ i)
    (h1 : ∀ n, ∃ ρ, P n ρ ∧ Rel ρ (val (Y n)) (x n)) (h2 : ∀ g, (∑ n ∈ .range (k + 2), val (g n) * x n).c211 ≤ (price g : ℚ)) (Λ φ) :
    Sat (near f Y price Λ φ k) fun t => (val Λ * |detour l φ k|).c211 ≤ 10000 * t := by
  refine .need fun h => .pure ?_
  --> h : ((List.range (k + 2)).all fun n => (f n).isSome) = true  ⊢ (long)
  have this (a b : ℝ) (h : 2 * a ≤ b) : a ≤ 10000 * (b / 20000) := by linarith only [h]
  push_cast [cast_toQ]
  refine this _ _ (le_trans ?_ (add_le_add (h2 _) (le_of_abs_le ((Le.sum' fun _ => (Le.refl _).mul (.refl _)).co 11))))
  refine (mul_le_mul_of_nonneg_left (mul_le_mul_of_nonneg_left (abs_sum_le' fun _ _ => le_rfl) (nonneg Λ) 11) zero_le_two).trans ?_
  simp only [co_11, Finset.mul_sum, ↓sum_c211, ← Finset.range_eq_Ico, ← Finset.sum_add_distrib, ← add_c211]
  refine Finset.sum_le_sum fun n hn => ?_
  --> n : ℕ;  hn : n ∈ Finset.range (k + 2)  ⊢ (long)
  obtain ⟨t, e⟩ := Option.isSome_iff_exists.1 (List.all_eq_true.1 h n hn)
  --> t : Dk;  e : f n = some t  ⊢ (long)
  obtain ⟨ρ, a, b⟩ := h1 n
  --> ρ : R;  a : P n ρ;  b : Rel ρ (Y n).val (x n)  ⊢ (long)
  obtain ⟨c, d⟩ := H n t e ρ a
  --> c : 0 ≤ ρ;  d : ∀ i < k + 2, t.OK (D l i n) ρ i  ⊢ (long)
  rw [e, Option.getD_some]
  --> ⊢ 2 * (Λ.val * |∑ m ∈ Finset.range (k + 2), ways φ k n m • D l m n|).c211 ≤ ((grad (t.W (ways φ k n) (k + 2) t.θe t.θ) (t.W (ways φ k n) (k + 2) t.θ t.θe) Λ (t.P *ᵤ Y n +ᵤ t.e) *ᵤ t.P).val * x n + (grad (t.W (ways φ k n) (k + 2) t.θe t.θ) (t.W (ways φ k n) (k + 2) t.θ t.θe) Λ (t.P *ᵤ Y n +ᵤ t.e)).val * t.e.val).c211
  refine (le_grad (((b.mul (nonneg _)).add (.refl (nonneg _))).mono (((Le.refl _).mul (.refl _)).add (.refl _)).le) (t.row d c _) Λ).trans
    (le_def.1 ?_ 11)
  --> ⊢ … * (t.P.val * x n + t.e.val) ≤ (grad (t.W (ways φ k n) (k + 2) t.θe t.θ) (t.W (ways φ k n) (k + 2) t.θ t.θe) Λ (t.P *ᵤ Y n +ᵤ t.e) *ᵤ t.P).val * x n + (grad (t.W (ways φ k n) (k + 2) t.θe t.θ) (t.W (ways φ k n) (k + 2) t.θ t.θe) Λ (t.P *ᵤ Y n +ᵤ t.e)).val * t.e.val
  rw [mul_add, ← mul_assoc]
  --> ⊢ … * t.P.val * x n + … ≤ (grad (t.W (ways φ k n) (k + 2) t.θe t.θ) (t.W (ways φ k n) (k + 2) t.θ t.θe) Λ (t.P *ᵤ Y n +ᵤ t.e) *ᵤ t.P).val * x n + (grad (t.W (ways φ k n) (k + 2) t.θe t.θ) (t.W (ways φ k n) (k + 2) t.θ t.θe) Λ (t.P *ᵤ Y n +ᵤ t.e)).val * t.e.val
  exact add_le_add (mul_le_mul_of_nonneg_right ((Le.refl _).mul (.refl _)).le b.nonneg) le_rfl

/-- `f n m` bounds `D l i j` for `i < m` and `j ≤ n`. -/
def Rows (l : ℕ → ℕ → R) (f : ℕ → ℕ → Option (U × (ℕ → U))) : Prop :=
  ∀ n m, Sat (f n m) fun t => ∀ i < m, ∀ j ≤ n, |D l i j| ≤ val t.1 * val (t.2 i)

variable (f : ℕ → ℕ → Option (U × (ℕ → U)))

def box (i j n m : ℕ) : Option U := do
  let t ← f n m
  pure (t.1 *ᵤ sum t.2 i j)

def diag (k a : ℕ) (t : U) : List ℕ → Option U
  | [] => do need (a = k); pure t
  | n :: l => do
    need (a ≤ n + 1)
    diag k (n + 1) (t +ᵤ (← box f (a - 2) (n - 1) n (n + 1)) +ᵤ (← box f a (n + 1) n (n + 1))) l

def path (a : ℕ) (L : List ℕ) (k m n : ℕ) : Option U := do
  need (k + 2 ≤ min m n)
  pure ((← diag f (k + 2) a 0 (L.filter (· ≤ k) ++ [k + 1])) +ᵤ 5 •ᵤ (← box f k m n m))

variable {f}

theorem Rows.box (H : Rows l f) {i j} (hj : j ≤ m) : Sat (box f i j n m) fun t => Box l i j n (val t) :=
  (H n m).bind fun _ h => .pure (.of_le (fun k hk => h k (by omega))
    (by rw [← Finset.mul_sum]; /-> ⊢ x✝.1.val * ∑ i ∈ Finset.Ico i j, (x✝.2 i).val ≤ (x✝.1 *ᵤ sum x✝.2 i j).val -/ exact ((Le.refl _).mul (.sum _ _ _)).le))

theorem Rows.diag (H : Rows l f) {a t x} (h : Le (stair l a - x) t) : ∀ L, Sat (diag f k a t L) (Le (stair l k - x))
  | [] => .need fun e => .pure (e ▸ h)
  | _ :: L => .need fun e => (H.box (by omega)).bind fun _ h1 => (H.box le_rfl).bind fun _ h2 =>
    H.diag ((stair_step h e h1 h2).trans (by round_up)) L

theorem Rows.path (H : Rows l f) (a L k m n) : Sat (path f a L k m n) fun t => Path l (stair l a) k m n (val t) :=
  .need fun e => (H.diag (x := stair l a) (by simp [Le, nonneg]) _).bind fun _ h1 => (H.box le_rfl).bind fun _ h2 =>
    .pure fun i j a b c => (h2.path h1 e i j a b c).trans (by round_up)

end

end CT
end

section -- CT.Tools
/-! Lemmas that help to prove `Hyp`.  `Frob.s4` and `S4.op` are in CT/Lin.lean. -/
set_option maxHeartbeats 60000

namespace CT

open Finset

variable {K h v x y ι κ : Type} [CommRing K] [Fintype h] [Fintype v] [Fintype x] [Fintype y] [Fintype ι] [Fintype κ]
  {t : ℝ}

/-- Block diagonal matrices. -/
theorem S4.of_sectors {σ : Type} [Fintype σ] [DecidableEq σ] {z : ι → κ → ℝ} (p : ι → σ) (q : κ → σ)
    (hz : ∀ i j, p i ≠ q j → z i j = 0) (ht : 0 ≤ t)
    (H : ∑ c, (∑ i, ∑ j, if q j = c then z i j ^ 2 else 0) ^ 2 ≤ t ^ 4) : S4 z t := by
  refine ⟨ht, le_trans (b := ∑ j, ∑ k, ∑ c, (∑ i, if q j = c then z i j ^ 2 else 0) * ∑ i, if q k = c then z i k ^ 2 else 0)
    (sum_le_sum fun j _ => sum_le_sum fun k _ => ?_) (le_of_eq_of_le (by einsum [sq]) H)⟩
  --> j : κ;  x✝¹ : j ∈ univ;  k : κ;  x✝ : k ∈ univ
  --> ⊢ (∑ i, z i j * z i k) ^ 2 ≤ ∑ c, (∑ i, if q j = c then z i j ^ 2 else 0) * ∑ i, if q k = c then z i k ^ 2 else 0
  by_cases h : q j = q k
  --> h : q j = q k
  · simpa [h] using sum_mul_sq_le_sq_mul_sq univ (z · j) (z · k)
  --> h : ¬q j = q k
  · rw [sum_eq_zero fun i _ => mul_eq_zero.2 ((Ne.ne_or_ne (p i) h).imp (hz i j ·.symm) (hz i k ·.symm)), zero_pow two_ne_zero]
    --> ⊢ 0 ≤ ∑ c, (∑ i, if q j = c then z i j ^ 2 else 0) * ∑ i, if q k = c then z i k ^ 2 else 0
    positivity

theorem S4.of_op {z : ι → κ → ℝ} {o F : ℝ} (ho : Op z o) (hF : Frob z F) (ht : 0 ≤ t) (H : o * F ≤ t ^ 2) :
    S4 z t :=
  (s4_iff (A := .of z)).2 ⟨ht, Gauge.mono (((op_iff (A := .of z)).1 ho).transpose.mul_fr hF) H⟩

theorem sum_sq_contract (A : ι → h → ℝ) (B : h → κ → ℝ) :
    ∑ i, ∑ j, (∑ k, A i k * B k j) ^ 2 ≤ ∑ i, ∑ j, (∑ k, A i k ^ 2) * ∑ k, B k j ^ 2 :=
  sum_le_sum fun _ _ => sum_le_sum fun _ _ => sum_mul_sq_le_sq_mul_sq ..

theorem chan_frob (M : x → v → x → ℝ) : ∑ g, ∑ k, chan M g k ^ 2 ≤ (∑ i, ∑ u, ∑ j, M i u j ^ 2) ^ 2 := by
  refine le_of_eq_of_le ?_ ((sum_sq_contract (fun (g : x × x) u => M g.1 u g.2) fun u (g : x × x) => M g.1 u g.2).trans_eq ?_)
  --> ⊢ ∑ g, ∑ k, chan M g k ^ 2 = ∑ i, ∑ j, (∑ k, M i.1 k i.2 * M j.1 k j.2) ^ 2
  all_goals einsum [chan, sq]

theorem ring4_frob (a : h → v → h → v → ℝ) :
    ∑ l, ∑ r, ring4 a l r ^ 2 ≤ (∑ l, ∑ u, ∑ r, ∑ d, a l u r d ^ 2) ^ 4 := by
  have h1 : ∑ l, ∑ u, ∑ r, ∑ d, stack a a l u r d ^ 2 ≤ (∑ l, ∑ u, ∑ r, ∑ d, a l u r d ^ 2) ^ 2 := by
    refine le_of_eq_of_le ?_ ((sum_sq_contract (fun (g : h × v × h) m => a g.1 g.2.1 g.2.2 m)
      fun m (g : h × h × v) => a g.1 m g.2.1 g.2.2).trans_eq ?_)
    --> ⊢ ∑ l, ∑ u, ∑ r, ∑ d, stack a a l u r d ^ 2 = ∑ i, ∑ j, (∑ k, a i.1 i.2.1 i.2.2 k * a j.1 k j.2.1 j.2.2) ^ 2
    all_goals einsum [stack, sq]
  grw [pow_mul _ 2 2, ← h1, ring4]
  --> ⊢ ∑ l, ∑ r, ring2 (stack a a) l r ^ 2 ≤ (∑ l, ∑ u, ∑ r, ∑ d, stack a a l u r d ^ 2) ^ 2
  generalize stack a a = b
  --> b : h × h → v → h × h → v → ℝ  ⊢ ∑ l, ∑ r, ring2 b l r ^ 2 ≤ (∑ l, ∑ u, ∑ r, ∑ d, b l u r d ^ 2) ^ 2
  refine le_of_eq_of_le ?_ ((sum_sq_contract (fun (g : _ × _) (m : v × v) => b g.1 m.1 g.2 m.2)
    fun m (g : _ × _) => b g.1 m.2 g.2 m.1).trans_eq ?_)
  --> ⊢ ∑ l, ∑ r, ring2 b l r ^ 2 = ∑ i, ∑ j, (∑ k, b i.1 k.1 i.2 k.2 * b j.1 k.2 j.2 k.1) ^ 2
  all_goals einsum [ring2, sq]

theorem HubLe.of_frob {a : h → v → h → v → ℝ} (ht : 0 ≤ t) (H : ∑ l, ∑ u, ∑ r, ∑ d, a l u r d ^ 2 ≤ t ^ 2) :
    HubLe a t :=
  ⟨ht, Frob.s4 ⟨by positivity, by grw [ring4_frob, H, pow_right_comm]⟩⟩

theorem EdgeLe.of_frob {M : x → v → x → ℝ} (ht : 0 ≤ t) (H : ∑ i, ∑ u, ∑ j, M i u j ^ 2 ≤ t ^ 2) :
    EdgeLe M t :=
  ⟨ht, Frob.s4 ⟨by positivity, by grw [chan_frob, H]⟩⟩

/-- For `Hyp.start`. -/
theorem trace_pow_le_of_second [DecidableEq ι] {T : Matrix ι ι ℝ} {Λ θ F : ℝ} (hT : ∀ i j, T i j = T j i)
    (hΛ : Op (fun i j => T i j) Λ) (hθ : Second (fun _ => True) T θ) (hF : ∑ i, ∑ j, T i j ^ 2 ≤ F) (n : ℕ) :
    (T ^ (n + 2)).trace ≤ Λ ^ (n + 2) + F * θ ^ n := by
  have hs : T.IsSymm := .ext fun _ _ => hT ..
  obtain ⟨l, hl⟩ := exists_eig hs
  --> l : ι → ℝ;  hl : Eig T l
  rw [← pow_one T, ← trace_even hs, hl.trace] at hF
  --> hF : ∑ i, l i ^ (2 * 1) ≤ F
  have := hΛ.1; have := hθ.1
  --> this✝ : 0 ≤ Λ;  this : 0 ≤ θ
  rcases (univ : Finset ι).eq_empty_or_nonempty with h | h
  --> h : univ = ∅
  · rw [h, sum_empty] at hF; rw [hl.trace, h, sum_empty]; /-> hF : 0 ≤ F  ⊢ 0 ≤ Λ ^ (n + 2) + F * θ ^ n -/ positivity
  --> h : univ.Nonempty
  obtain ⟨i, -, hm⟩ := exists_max_image univ (|l ·|) h
  --> i : ι;  hm : ∀ x' ∈ univ, |l x'| ≤ |l i|
  rw [hl.trace, add_comm n]
  --> ⊢ ∑ i, l i ^ (2 + n) ≤ Λ ^ (2 + n) + F * θ ^ n
  exact sum_pow_le (q := 1) (hl.opn (op_iff.1 hΛ) i) hθ.1
    (fun j hj => (le_or_gt _ θ).elim (hm j (mem_univ j)).trans (hl.second hθ i j hj))
    ((sum_le_univ_sum_of_nonneg fun _ => even_pow_nonneg ..).trans hF) n

theorem Net.T_Z00 (N : Net K h v x y) : N.T.Z00 = N.Z00 := by einsum [Z00, b0, T]

theorem Net.T_Z10 (N : Net K h v x y) (hM : ∀ i u j, N.top i u j = N.top j u i) : N.T.Z10 = N.Z01 := by
  classical rw [← N.T.z10 hM, T_z, z01]

end CT
end

section -- CT.Hoop
/-! The Schatten 4-norm of a ring.  Hubs move one by one from a line of jets to the rest of the ring, until only a first derivative is left. -/
set_option maxHeartbeats 60000

namespace CT

noncomputable section

open Finset Matrix Jet U

variable {h v w : Type} [Fintype h] [Fintype v] [Fintype w] [DecidableEq h] [DecidableEq v] [DecidableEq w] {n : ℕ} {s t : ℝ} {S : Dir}
  {A B : Matrix h h ℝ} {a : h → v → h → v → R}

def rhoOf (c : ℕ → ℚ) (n : ℕ) : Jet ℚ :=
  if 2 ≤ n ∧ n ≤ 80 then let f k := c k + n * c (k + 1) + (c (k + 2) - 32) / (n + 3); ⟨0, f 3, 0, f 0, 0, 0, f 0, 0, 0, 0, 0, 0⟩ else 0
def Dir.hub (S : Dir) (n : ℕ) (b : U) := if n < 2 then ofJ S.A else U.set0 b S.Λ

/-- `Y * x`, but the constant term of `x` is multiplied by `Z`. -/
def U.mul₂ (Y Z x : U) := Y *ᵤ {x with c000 := 0} +ᵤ U.had Z (ofFn fun _ => x.c000)
def Dir.more (S : Dir) (b Z : U) (n : ℕ) (x : U) := U.zip (fun a b => if a = 1 then b else a) (ofJ (S.ρ (n + 1))) (U.mul₂ (S.hub n b) Z x)
def Dir.arc (S : Dir) (b : U) := iter one fun n => S.more b (S.hub (2 * n) (ofJ S.A)) n
def Dir.ring (S : Dir) (b : U) (n : ℕ) := S.more b (ofJ S.A) (n - 1) (S.arc b (n - 1))

namespace Hoop

def join (a : h → v → h → v → ℝ) (b : h → w → h → w → ℝ) (l) (u : v × w) (r) (d : v × w) := ∑ m, a l u.1 m d.1 * b m u.2 r d.2

theorem ring4_join (a : h → v → h → v → ℝ) (b : h → w → h → w → ℝ) : ring4 (join a b) = ring4 a * ring4 b := by
  ext; /-> i✝ j✝ : (h × h) × h × h  ⊢ ring4 (join a b) i✝ j✝ = (ring4 a * ring4 b) i✝ j✝ -/ einsum [ring4, ring2, stack, join]

def Rest : ℕ → Matrix h h ℝ → ℝ → Prop
  | 0 => (·.trace ≤ ·)
  | 1 => Fr
  | _ => Opn

theorem Rest.opn (H : Rest (n + 1) A t) : Opn A t := by cases n; /-> H : Rest (0 + 1) A t -/ exacts [Fr.opn H, H]

theorem Rest.mul (H : Rest (n + 1) A s) (G : if n < 2 then Fr B t else Opn B t) : Rest n (A * B) (s * t) :=
  match n with
  | 0 => le_of_abs_le (Fr.trace H G)
  | 1 => Opn.mul_fr H G
  | _ + 2 => Opn.mul H G

theorem sch_sub (H : Sch n A t) (e : v ≃ h) : Sch n (A.submatrix e e) t := ⟨H.1.submatrix e, H.2, (trace_submatrix_pow ..).trans_le H.3⟩

theorem pow_le {x X} (H : Le x X) (k) : x.co k ^ 4 ≤ (val X).co k ^ 4 := by grw [← abs_le_iff.1 H k, ← abs_pow, ← le_abs_self]

def Ops (a : h → v → h → v → R) (b : U) := ∀ k, Opn (ring4 (co4 a k)) ((val b).co k ^ 4)

theorem ops {b} (H : ∀ k, Hub 2 2 (co4 a k) ((val b).co k)) : Ops a b := fun k => Sch.opn (h := 2)
  ⟨.ext fun i j => by
    --> ⊢ ring4 (co4 a k) j i = ring4 (co4 a k) i j
    have s (l u r d) : co4 a k l u r d = co4 a k r u l d := (H k).2 ..
    simp only [ring4, ring2, stack, of_apply, s i.1.1, s i.1.2, s i.2.1, s i.2.2], by positivity, (trace_ring4 ..).trans_le (H k).le⟩

theorem hub_ok (H : S.Ring a) {b} (n k) (g : 2 ≤ n → Ops a b) :
    if n < 2 then Fr (ring4 (co4 a k)) ((val (S.hub n b)).co k ^ 4) else Opn (ring4 (co4 a k)) ((val (S.hub n b)).co k ^ 4) := by
  have : Fr (ring4 (co4 a k)) ((real S.A).co k ^ 4) := ⟨by positivity, by
    --> ⊢ ∑ i, ∑ j, ring4 (co4 a k) i j ^ 2 ≤ (co (real S.A) k ^ 4) ^ 2
    grw [ring4_frob, pow_right_comm]; gcongr
    --> ⊢ ∑ l, ∑ u, ∑ r, ∑ d, co4 a k l u r d ^ 2 ≤ co (real S.A) k ^ 2
    exact le_of_eq_of_le (by einsum [co4, sq]) (len_iff.1 (H.A k)).2⟩
  unfold Dir.hub; split_ifs
  --> h✝ : n < 2  ⊢ Fr (ring4 (co4 a k)) (co (ofJ S.A).val k ^ 4)
  · exact Gauge.mono this (pow_le (.real _) k)
  --> h✝ : ¬n < 2  ⊢ Opn (ring4 (co4 a k)) (co (b.set0 S.Λ).val k ^ 4)
  refine Gauge.mono ?_ (pow_le (.set0 (.refl _)) k)
  --> ⊢ Opn (ring4 (co4 a k)) (co (Jet.set0 b.val ↑S.Λ) k ^ 4)
  rw [co_set0]; split_ifs with h
  --> a : h✝¹ → v → h✝¹ → v → R;  h : k = 0  ⊢ Opn (ring4 (co4 a k)) (↑S.Λ ^ 4)
  exacts [h ▸ H.Λ, g (by omega) k]

theorem hub_zero {b} : S.hub 0 b = ofJ S.A := by rw [Dir.hub, if_pos two_pos]

theorem hub_fr (H : S.Ring a) (k) : Fr (ring4 (co4 a k)) ((val (ofJ S.A)).co k ^ 4) := by
  rw [← hub_zero (b := one)]; /-> ⊢ Fr (ring4 (co4 a k)) (co (S.hub 0 U.one).val k ^ 4) -/ exact (if_pos two_pos).mp (hub_ok H 0 k nofun)

theorem val_set (X q) : val (U.set0 X q) = (val X).set0 (ofQ q / U.S) := rfl

def Cap (a : h → v → h → v → R) (n k) (z : h → w → h → w → ℝ) := Sch 2 (loop (tp (join (co4 (line fun _ : Fin n => a) k) z)))

theorem tr (z : h → w → h → w → ℝ) : (loop (tp z) ^ 4).trace = (ring4 z).trace := by
  einsum [loop, tp, ring4, ring2, stack, pow_succ, pow_zero, one_mul]

attribute [local instance high] Jet.decPairs in
theorem pairs_zero : ∀ k, (pairs k).filter (·.2 = 0) = {(k, 0)} ∧ ∀ p ∈ pairs k, (p.2 = 0 → p.1 = k) ∧ (k = 0 → p.2 = 0) := by decide +kernel

theorem le_mul₂ (Y Z x k) : ∑ p ∈ pairs k, (val (if p.2 = 0 then Z else Y)).co p.1 * (val x).co p.2 ≤ (val (U.mul₂ Y Z x)).co k := by
  refine le_of_eq_of_le ?_ ((((Le.refl _).mul (.refl _)).add ((Le.refl _).had (.refl _))).le k)
  --> ⊢ … = co (Y.val * U.val { c000 := 0, c100 := x.c100, c200 := x.c200, c010 := x.c010, c110 := x.c110, c210 := x.c210, c001 := x.c001, c101 := x.c101, c201 := x.c201, c011 := x.c011, c111 := x.c111, c211 := x.c211 } + had Z.val (U.val (ofFn fun x_1 => x.c000))) k
  rw [← sum_filter_not_add_sum_filter _ (·.2 = 0), (pairs_zero k).1, sum_filter, co_add, co_mul,
    show val {x with c000 := 0} = (val x).set0 ((0 : ℕ) / U.S) from rfl]
  --> ⊢ (∑ a ∈ pairs k, if ¬a.2 = 0 then co (if a.2 = 0 then Z else Y).val a.1 * co x.val a.2 else 0) + ∑ x_1 ∈ {(k, 0)}, co (if x_1.2 = 0 then Z else Y).val x_1.1 * co x.val x_1.2 = ∑ p ∈ pairs k, co Y.val p.1 * co (Jet.set0 x.val (↑0 / ↑S)) p.2 + co (had Z.val (U.val (ofFn fun x_1 => x.c000))) k
  refine congrArg₂ _ (sum_congr rfl fun p _ => ?_) (by simp [CT.had, co_val]; /-> ⊢ ↑(co x 0) / ↑S = ↑x.c000 / ↑S ∨ co Z k = 0 ∨ S = 0 -/ exact .inl rfl)
  --> p : Fin 12 × Fin 12;  x✝ : p ∈ pairs k
  --> ⊢ (if ¬p.2 = 0 then co (if p.2 = 0 then Z else Y).val p.1 * co x.val p.2 else 0) = …
  by_cases h : p.2 = 0 <;> simp [co_set0, h]

theorem step (H : S.Ring a) (s : Sym4 a) {k b Z x} {z : h → w → h → w → ℝ} (s' : Sym4 z) (h0 : 0 ≤ t) (G : Opn (ring4 z) (t ^ 4))
    (ih : ∀ p ∈ pairs k, Cap a n p.2 (join z (co4 a p.1)) ((val x).co p.2 * (t * (val (if p.2 = 0 then Z else S.hub n b)).co p.1))) :
    Cap a (n + 1) k z ((val (S.more b Z n x)).co k * t) := by
    rw [Cap, Dir.more, co_val, co_zip]
    --> ⊢ Sch 2 (loop (tp (join (co4 (line fun x => a) k) z))) (↑(if co (ofJ (S.ρ (n + 1))) k = 1 then co ((S.hub n b).mul₂ Z x) k else co (ofJ (S.ρ (n + 1))) k) / ↑U.S * t)
    split_ifs with g <;> rw [← co_val]
    --> g : co (ofJ (S.ρ (n + 1))) k = 1
    --> ⊢ Sch 2 (loop (tp (join (co4 (line fun x => a) k) z))) (co ((S.hub n b).mul₂ Z x).val k * t)
    · refine Gauge.mono ?_ (mul_le_mul_of_nonneg_right (le_mul₂ ..) h0)
      --> ⊢ Sch 2 … ((∑ p ∈ pairs k, co (if p.2 = 0 then Z else S.hub n b).val p.1 * co x.val p.2) * t)
      let e : (Fin (n + 1) → v) × w ≃ (Fin n → v) × w × v :=
        ⟨fun p => (Fin.tail p.1, p.2, p.1 0), fun p => (Fin.cons p.2.2 p.1, p.2.1), fun _ => by simp, fun _ => rfl⟩
      rw [Finset.sum_mul]
      --> ⊢ Sch 2 … (∑ i ∈ pairs k, co (if i.2 = 0 then Z else S.hub n b).val i.1 * co x.val i.2 * t)
      have this (p hp) := Gauge.mono (sch_sub (ih p hp) e) ((mul_rotate' ..).ge.trans (mul_assoc ..).ge)
      --> this : ∀ p ∈ pairs k, Sch 2 ((loop (tp (join (co4 (line fun x => a) p.2) (join z (co4 a p.1))))).submatrix ⇑e ⇑e) (co (if p.2 = 0 then Z else S.hub n b).val p.1 * co x.val p.2 * t)
      refine (congrArg (Sch 2 · _) ?_).mp (Gauge.sum this)
      --> ⊢ ∑ p ∈ pairs k, (loop (tp (join (co4 (line fun x => a) p.2) (join z (co4 a p.1))))).submatrix ⇑e ⇑e = loop …
      ext; /-> i✝ j✝ : (Fin (n + 1) → v) × w  ⊢ (∑ p ∈ pairs k, …) i✝ j✝ = loop … i✝ j✝ -/ einsum [Matrix.sum_apply, submatrix_apply, loop, tp, join, co4, line_succ, co_sum, co_mul, show ∀ p, e p = (Fin.tail p.1, p.2, p.1 0) from fun _ => rfl]
    --> g : ¬co (ofJ (S.ρ (n + 1))) k = 1
    --> ⊢ Sch 2 (loop (tp (join (co4 (line fun x => a) k) z))) (co (ofJ (S.ρ (n + 1))).val k * t)
    refine ⟨Sym4.loop fun _ u _ _ => by simp only [tp, join, co4, s' _ u.2, Sym4.line (fun _ => s) _ u.1], mul_nonneg (co_nonneg (nonneg _) k) h0, ?_⟩
    --> ⊢ (loop (tp (join (co4 (line fun x => a) k) z)) ^ (2 * 2)).trace ≤ (co (ofJ (S.ρ (n + 1))).val k * t) ^ (2 * 2)
    grw [tr, ring4_join, H.ρ _ k (fun h => g (by simp [ofJ, co_zip, h, ofQ])) _ _ G, ← co_real, pow_le (.real _), mul_pow]

theorem sym_join {z : h → w → h → w → ℝ} (s' : Sym4 z) (s : Sym4 a) (k) : Sym4 (join z (co4 a k)) := fun _ u _ _ => by simp only [join, co4, s' _ u.1, s _ u.2]

/-- A line without derivatives is only left once a hub with a derivative has gone, and that has a Frobenius bound anyway. -/
theorem main (H : S.Ring a) (s : Sym4 a) {b} (hb : Ops a b) (k) {z : h → w → h → w → ℝ} (s' : Sym4 z) (h0 : 0 ≤ t)
    (G : Rest (if k = 0 then min n 1 else n) (ring4 z) (t ^ 4)) : Cap a n k z ((val (S.arc b n)).co k * t) := by
  induction n generalizing w t k with
  | zero =>
    --> G : Rest (if k = 0 then min 0 1 else 0) (ring4 z) (t ^ 4)  ⊢ Cap a 0 k z (co (S.arc b 0).val k * t)
    rw [Cap]; rw [Nat.zero_min, ite_self] at G
    --> G : Rest 0 (ring4 z) (t ^ 4)
    --> ⊢ Sch 2 (loop (tp (join (co4 (line fun x => a) k) z))) (co (S.arc b 0).val k * t)
    convert Gauge.smul' (co_nonneg zero_le_one k) (sch_sub (n := 2) ⟨Sym4.loop s', h0, (tr z).trans_le G⟩ (.uniqueProd w (Fin 0 → v)))
    --> ⊢ loop … = co 1 k • (loop fun l u r d => z u l d r).submatrix ⇑(Equiv.uniqueProd w (Fin 0 → v)) ⇑(Equiv.uniqueProd w (Fin 0 → v))
    · ext; /-> i✝ j✝ : (Fin 0 → v) × w  ⊢ loop … i✝ j✝ = (co 1 k • …) i✝ j✝ -/ simp [loop, tp, join, co4, line_zero, apply_ite (co · k), Finset.mul_sum]
    --> ⊢ (S.arc b 0).val = 1
    · rw [Dir.arc, iter_zero, val_one]
  | succ n ih =>
    --> ih : ∀ {w : Type} [inst : Fintype w] [inst_1 : DecidableEq w] {t : ℝ} (k : Fin 12) {z : h → w → h → w → ℝ}, Sym4 z → 0 ≤ t → Rest (if k = 0 then min n 1 else n) (ring4 z) (t ^ 4) → Cap a n k z (co (S.arc b n).val k * t)
    --> G : Rest (if k = 0 then min (n + 1) 1 else n + 1) (ring4 z) (t ^ 4)
    --> ⊢ Cap a (n + 1) k z (co (S.arc b (n + 1)).val k * t)
    rw [Dir.arc, iter_succ, ← Dir.arc]
    --> ⊢ Cap a (n + 1) k z (co (S.more b (S.hub (2 * n) (ofJ S.A)) n (S.arc b n)).val k * t)
    rw [min_eq_right (by omega)] at G
    --> G : Rest (if k = 0 then 1 else n + 1) (ring4 z) (t ^ 4)
    refine step H s s' h0 (by split_ifs at G <;> exact G.opn) fun p hp => ih p.2 (sym_join s' s _) (mul_nonneg h0 (co_nonneg (nonneg _) _)) ?_
    --> p : Fin 12 × Fin 12;  hp : p ∈ pairs k
    --> ⊢ Rest (if p.2 = 0 then min n 1 else n) (ring4 (join z (co4 a p.1))) ((t * co (if p.2 = 0 then S.hub (2 * n) (ofJ S.A) else S.hub n b).val p.1) ^ 4)
    have ⟨e, f⟩ := (pairs_zero k).2 p hp
    --> e : p.2 = 0 → p.1 = k;  f : k = 0 → p.2 = 0
    rw [ring4_join, mul_pow]
    --> ⊢ Rest (if p.2 = 0 then min n 1 else n) (ring4 z * ring4 (co4 a p.1)) (t ^ 4 * … ^ 4)
    by_cases c : p.2 = 0; swap
    --> c : ¬p.2 = 0
    · simp only [c, mt f c, if_false] at G ⊢
      --> G : Rest (n + 1) (ring4 z) (t ^ 4)
      --> ⊢ Rest n (ring4 z * ring4 (co4 a p.1)) (t ^ 4 * co (S.hub n b).val p.1 ^ 4)
      exact G.mul (hub_ok H _ _ fun _ => hb)
    --> c : p.2 = 0
    have A := hub_fr H
    --> A : ∀ (k : Fin 12), Fr (ring4 (co4 a k)) (co (ofJ S.A).val k ^ 4)
    simp only [c, e c, if_true]
    --> ⊢ Rest (min n 1) (ring4 z * ring4 (co4 a k)) (t ^ 4 * co (S.hub (2 * n) (ofJ S.A)).val k ^ 4)
    rcases n with _ | n
    --> ih : ∀ {w : Type} [inst : Fintype w] [inst_1 : DecidableEq w] {t : ℝ} (k : Fin 12) {z : h → w → h → w → ℝ}, Sym4 z → 0 ≤ t → Rest (if k = 0 then min 0 1 else 0) (ring4 z) (t ^ 4) → Cap a 0 k z (co (S.arc b 0).val k * t)
    --> G : Rest (if k = 0 then 1 else 0 + 1) (ring4 z) (t ^ 4)
    --> ⊢ Rest (min 0 1) (ring4 z * ring4 (co4 a k)) (t ^ 4 * co (S.hub (2 * 0) (ofJ S.A)).val k ^ 4)
    · rw [mul_zero, hub_zero]; /-> ⊢ Rest (min 0 1) (ring4 z * ring4 (co4 a k)) (t ^ 4 * co (ofJ S.A).val k ^ 4) -/ exact Rest.mul (n := 0) (by rwa [ite_self] at G) (A k)
    --> ih : ∀ {w : Type} [inst : Fintype w] [inst_1 : DecidableEq w] {t : ℝ} (k : Fin 12) {z : h → w → h → w → ℝ}, Sym4 z → 0 ≤ t → Rest (if k = 0 then min (n + 1) 1 else n + 1) (ring4 z) (t ^ 4) → Cap a (n + 1) k z (co (S.arc b (n + 1)).val k * t)
    --> G : Rest (if k = 0 then 1 else n + 1 + 1) (ring4 z) (t ^ 4)
    --> ⊢ Rest (min (n + 1) 1) (ring4 z * ring4 (co4 a k)) (t ^ 4 * co (S.hub (2 * (n + 1)) (ofJ S.A)).val k ^ 4)
    rw [min_eq_right (by omega)]
    --> ⊢ Rest 1 (ring4 z * ring4 (co4 a k)) (t ^ 4 * co (S.hub (2 * (n + 1)) (ofJ S.A)).val k ^ 4)
    split_ifs at G with c
    --> c : k = 0;  G : Rest 1 (ring4 z) (t ^ 4)
    · exact Fr.mul_opn G ((if_neg (by omega)).mp (hub_ok H _ _ fun _ k => (A k).opn))
    --> c : ¬k = 0;  G : Rest (n + 1 + 1) (ring4 z) (t ^ 4)
    rw [Dir.hub, if_neg (by omega), val_set, co_set0, if_neg c]
    --> ⊢ Rest 1 (ring4 z * ring4 (co4 a k)) (t ^ 4 * co (ofJ S.A).val k ^ 4)
    exact Opn.mul_fr G (A k)

end Hoop

open Hoop in
theorem Dir.Ring.hoop (H : S.Ring a) (s : Sym4 a) {b} (hb : Ops a b) (hn : 2 ≤ n) : JM (Sch 2) (hoop n (tp a)) (val (S.ring b n)) := fun k => by
  --> ⊢ Sch 2 ((CT.hoop n (tp a)).map fun x => co x k) (co (S.ring b n).val k)
  obtain ⟨n, rfl⟩ := Nat.exists_eq_add_of_le' hn
  --> hn : 2 ≤ n + 2  ⊢ Sch 2 ((CT.hoop (n + 2) (tp a)).map fun x => co x k) (co (S.ring b (n + 2)).val k)
  let z (l : h) (_ : Unit) (r : h) (_ : Unit) : ℝ := if l = r then 1 else 0
  have s' : Sym4 z := fun _ _ _ _ => rfl
  have G : Rest (n + 2) (ring4 z) (1 ^ 4) := (congrArg₂ Opn (by
    --> ⊢ ring4 z = 1
    ext; simp [z, ring4, ring2, stack, one_apply, Prod.ext_iff, ← ite_and, and_comm]) (one_pow 4)).mpr Opn.one
  rw [Dir.ring, show n + 2 - 1 = n + 1 by omega]
  --> ⊢ Sch 2 ((CT.hoop (n + 2) (tp a)).map fun x => co x k) (co (S.more b (ofJ S.A) (n + 1) (S.arc b (n + 1))).val k)
  have : Cap a (n + 2) k z ((val (S.more b (ofJ S.A) (n + 1) (S.arc b (n + 1)))).co k * 1) := Hoop.step H s s' zero_le_one G fun p _ =>
    Hoop.main H s hb _ (sym_join s' s _) (mul_nonneg zero_le_one (co_nonneg (nonneg _) _)) <| by
      --> p : Fin 12 × Fin 12;  x✝ : p ∈ pairs k
      --> ⊢ Rest (if p.2 = 0 then min (n + 1) 1 else n + 1) (ring4 (join z (co4 a p.1))) ((1 * co (if p.2 = 0 then ofJ S.A else S.hub (n + 1) b).val p.1) ^ 4)
      rw [ring4_join, mul_pow, min_eq_right (by omega)]; split_ifs
      --> h✝ : p.2 = 0  ⊢ Rest 1 (ring4 z * ring4 (co4 a p.1)) (1 ^ 4 * co (ofJ S.A).val p.1 ^ 4)
      exacts [Opn.mul_fr G (hub_fr H _), G.mul (hub_ok H _ _ fun _ => hb)]
  convert sch_sub this (Equiv.prodPUnit _).symm
  --> ⊢ … = (loop (tp (join (co4 (line fun x => a) k) z))).submatrix ⇑(Equiv.prodPUnit (Fin (n + 2) → v)).symm ⇑(Equiv.prodPUnit (Fin (n + 2) → v)).symm
  · ext; /-> i✝ j✝ : Fin (n + 2) → v  ⊢ (CT.hoop (n + 2) (tp a)).map (fun x => co x k) i✝ j✝ = … (⇑…) (⇑…) i✝ j✝ -/ simp [z, CT.hoop, pile, loop, tp, Hoop.join, co4, co_sum, show tp (tp a) = a from rfl]
  --> ⊢ co … k = co (S.more b (ofJ S.A) (n + 1) (S.arc b (n + 1))).val k * 1
  · rw [mul_one]

end

end CT
end

section -- CT.Descent
/-! From a large torus to a small one.  A ring has an eigenvalue `Λ : R`, and `Tr ring ^ m` is close to `Λ ^ m`. -/
set_option maxHeartbeats 60000

namespace CT.Descent

noncomputable section

open Finset Matrix Jet U

variable {ι : Type} [Fintype ι] [DecidableEq ι] {n q : ℕ} [NeZero n] {p : ι → ℕ} {A : Matrix ι ι ℝ} {T K E : Matrix ι ι R}
  {b : ι → ℝ} {t X Y : R} {θ η c : ℝ}

def lift : Matrix ι ι ℝ →+* Matrix ι ι R := (algebraMap ℝ R).mapMatrix

theorem co_lift (k) : (K * lift A).map (·.co k) = K.map (·.co k) * A ∧ (lift A * K).map (·.co k) = A * K.map (·.co k) := by
  constructor <;> ext <;> einsum [map_apply, co_sum, show ∀ i j, lift A i j = const (A i j) from fun _ _ => rfl, mul_comm (const _) (K ..), co_mul_const]

theorem jm_mul {N N' N'' : _ → _} [Gauge N''] (H : JM N K X) (G : JM N' T Y) (f : ∀ {A B s t}, N A s → N' B t → N'' (A * B) (s * t)) :
    JM N'' (K * T) (X * Y) :=
  .of_ex (fun i j => Ex.sum fun k => (Ex.co (K i k)).mul (.co (T k j)) :) (.mul (.co X) (.co Y)) fun k => (f (H k.1) (G k.2) :)

theorem jm_add {N} [Gauge N] (H : JM N K X) (G : JM N T Y) : JM N (K + T) (X + Y) := fun k => by
  --> ⊢ N ((K + T).map fun x => co x k) (co (X + Y) k)
  rw [Matrix.map_add _ (co_add · · k), co_add]; /-> ⊢ N ((K.map fun x => co x k) + T.map fun x => co x k) (co X k + co Y k) -/ exact Gauge.add (H k) (G k)

structure Ev (p : ι → ℕ) (K : Matrix ι ι R) (X : R) : Prop where
  opn : JM Opn K X
  par (i j) : Par (p i + p j) (K i j)

theorem Ev.add (H : Ev p K X) (G : Ev p T Y) : Ev p (K + T) (X + Y) := ⟨jm_add H.1 G.1, fun i j => (H.2 i j).add (G.2 i j)⟩
theorem Ev.sub (H : Ev p K X) (G : Ev p T Y) : Ev p (K - T) (X + Y) := ⟨H.1.sub G.1, fun i j => (H.2 i j).sub (G.2 i j)⟩
theorem Ev.mul (H : Ev p K X) (G : Ev p T Y) : Ev p (K * T) (X * Y) := ⟨jm_mul H.1 G.1 .mul, fun i j => .sum fun k => (H.2 i k).mul (G.2 k j)⟩

theorem Ev.const (H : Commute (sector p) A) (G : Opn A c) : Ev p (lift A) (const c) := ⟨.const G, fun i j => by
  --> ⊢ Par (p i + p j) (lift A i j)
  by_cases h : A i j = 0
  --> h : A i j = 0
  · exact show Par _ (.const (A i j)) from h ▸ .zero
  --> h : ¬A i j = 0
  have := congr($H.eq i j)
  --> this : (sector p * A) i j = (A * sector p) i j
  rw [sector, diagonal_mul, mul_diagonal, mul_comm, mul_right_inj' h] at this
  --> this : (if p i % 2 = 0 then 1 else 0) = if p j % 2 = 0 then 1 else 0
  exact (Par.const _).congr (by split_ifs at this <;> first | omega | simp at this)⟩

theorem nilpotent (h : t.c000 = 0) : t ^ 5 = 0 := by ext <;> simp [pow_succ, h]

theorem riccati (hE : Ev p E 1) (hP : Ev p (1 - E) 1) (e : E * E = E) (hT : Ev p T t) (t0 : t.c000 = 0) (hK : Ev p K Y) (s : K * E = E * K)
    (hX : (1 + X) * t * (1 + X) * Y ≤ X) (X0 : 0 ≤ X) : ∃ x, (Ev p x X ∧ E * x = x ∧ x * E = 0) ∧ (E + x) * T * (1 - E - x) * K = x := by
  let F (x) := (E + x) * T * (1 - E - x) * K
  let B (x) := Ev p x X ∧ E * x = x ∧ x * E = 0
  have h1 {x} (h : B x) : B (F x) := have := (((hE.add h.1).mul hT).mul (hP.sub h.1)).mul hK
    ⟨⟨this.1.mono hX, this.2⟩, by simp only [F, ← mul_assoc, mul_add E, e, h.2], by
      --> x : Matrix ι ι R;  h : B x;  this : Ev p ((E + x) * T * (1 - E - x) * K) ((1 + X) * t * (1 + X) * Y)
      --> ⊢ F x * E = 0
      simp only [F, mul_assoc _ K, s, ← mul_assoc _ E, mul_assoc _ (_ - x) E, sub_mul, one_mul, e, h.2, sub_self, mul_zero, zero_mul]⟩
  have h2 (j : ℕ) : ∃ x d, B x ∧ Ev p (F x - x) d ∧ t ^ j ∣ d := by
    induction j with
    | zero =>
      --> ⊢ ∃ x d, B x ∧ Ev p (F x - x) d ∧ t ^ 0 ∣ d
      have : B 0 := ⟨⟨(JM.const Gauge.zero).mono X0, fun _ _ => .zero⟩, mul_zero E, zero_mul E⟩
      exact ⟨0, _, this, (h1 this).1.sub this.1, one_dvd _⟩
    | succ j ih =>
      --> ih : ∃ x d, B x ∧ Ev p (F x - x) d ∧ t ^ j ∣ d  ⊢ ∃ x d, B x ∧ Ev p (F x - x) d ∧ t ^ (j + 1) ∣ d
      obtain ⟨x, _, h, g, d, rfl⟩ := ih
      --> x : Matrix ι ι R;  h : B x;  d : R;  g : Ev p (F x - x) (t ^ j * d)
      refine ⟨_, _, h1 h, (congrArg (Ev p · _) ?_).mp ((((g.mul hT).mul (hP.sub (h1 h).1)).sub (((hE.add h.1).mul hT).mul g)).mul hK),
        2 * d * (1 + X) * Y, by ring⟩
      --> ⊢ ((F x - x) * T * (1 - E - F x) - (E + x) * T * (F x - x)) * K = F (F x) - F x
      suffices ∀ y, ((y - x) * T * (1 - E - y) - (E + x) * T * (y - x)) * K = F y - F x from this _
      --> ⊢ ∀ (y : Matrix ι ι R), ((y - x) * T * (1 - E - y) - (E + x) * T * (y - x)) * K = F y - F x
      simp only [F, add_mul, sub_mul, mul_sub]; intro; /-> ⊢ y✝ * T * 1 * K - x * T * 1 * K - (y✝ * T * E * K - x * T * E * K) - (y✝ * T * y✝ * K - x * T * y✝ * K) - (E * T * y✝ * K + x * T * y✝ * K - (E * T * x * K + x * T * x * K)) = E * T * 1 * K + y✝ * T * 1 * K - (E * T * E * K + y✝ * T * E * K) - (E * T * y✝ * K + y✝ * T * y✝ * K) - (E * T * 1 * K + x * T * 1 * K - (E * T * E * K + x * T * E * K) - (E * T * x * K + x * T * x * K)) -/ abel
  obtain ⟨x, _, h, g, d, rfl⟩ := h2 5
  --> x : Matrix ι ι R;  h : B x;  d : R;  g : Ev p (F x - x) (t ^ 5 * d)
  rw [nilpotent t0, zero_mul] at g
  --> g : Ev p (F x - x) 0
  refine ⟨x, h, sub_eq_zero.1 (Matrix.ext fun i j => ext_co fun k => ?_)⟩
  --> i j : ι;  k : Fin 12  ⊢ co (((E + x) * T * (1 - E - x) * K - x) i j) k = co (0 i j) k
  have := (g.1 k).2 (c := Pi.single j 1) le_rfl
  --> this : Len (((F x - x).map fun x => co x k) *ᵥ Pi.single j 1) (co 0 k * ‖WithLp.toLp 2 (Pi.single j 1)‖)
  rw [co_zero, zero_mul, Len, norm_le_zero_iff, mulVec_single_one] at this
  --> this : WithLp.toLp 2 (((F x - x).map fun x => co x k).col j) = 0
  exact congr($this i).trans (co_zero k).symm

theorem ring_step {M : Type} [Ring M] {E x A T μ : M} (e : E * E = E) (h1 : E * x = x) (h2 : x * E = 0) (h3 : E * A = 0) (h4 : A * E = 0)
    (h5 : ∀ x, μ * x = x * μ) (h : (E + x) * T * (1 - E - x) = x * (μ - A)) : let S := E * μ + A + T
    (E + x) * S = E * ((E + x) * S) * E * (E + x) ∧
    ∀ m : ℕ, (A + (1 - E) * T * (1 - E) - (1 - E) * T * x) ^ (m + 1) = (1 - E) * S ^ (m + 1) * (1 - E - x) := by
  intro S
  --> S : M
  --> ⊢ (E + x) * S = E * ((E + x) * S) * E * (E + x) ∧ ∀ (m : ℕ), (A + (1 - E) * T * (1 - E) - (1 - E) * T * x) ^ (m + 1) = (1 - E) * S ^ (m + 1) * (1 - E - x)
  have this {a b c : M} (h : a * b = c) (d) : d * a * b = d * c := by rw [mul_assoc, h]
  have h6 : A * x = 0 := by rw [← this h1, h4, zero_mul]
  have h7 : S * (1 - E - x) = A - x * μ + T * (1 - E - x) := by
    simp only [S, ← h5, add_mul, mul_sub, mul_one, this e, this h1, h4, h6]; /-> ⊢ μ * E + A + T - (μ * E + 0 + T * E) - (μ * x + 0 + T * x) = A - μ * x + (T - T * E - T * x) -/ abel
  have h8 : (E + x) * S * (1 - E - x) = 0 := by
    simp only [this h7, mul_add, mul_sub _ A, ← mul_assoc, h, mul_sub x]
    --> ⊢ (E + x) * A - (E + x) * x * μ + (x * μ - x * A) = 0
    simp [add_mul, h1, h3, ← this h1 x, h2]
  have h9 : A + (1 - E) * T * (1 - E) - (1 - E) * T * x = (1 - E) * S * (1 - E - x) := by
    rw [this h7]; simp only [mul_add, mul_sub, sub_mul, one_mul, mul_one, ← mul_assoc, h1, h3]; /-> ⊢ A + (T - E * T - (T * E - E * T * E)) - (T * x - E * T * x) = A - 0 - (x * μ - x * μ) + (T - E * T - (T * E - E * T * E) - (T * x - E * T * x)) -/ abel
  refine ⟨?_, fun m => ?_⟩
  --> ⊢ (E + x) * S = E * ((E + x) * S) * E * (E + x)
  · rw [sub_sub, mul_sub, mul_one, sub_eq_zero] at h8
    --> h8 : (E + x) * S = (E + x) * S * (E + x)
    rwa [mul_assoc _ E, ← mul_assoc E, mul_add E, e, h1]
  --> m : ℕ
  induction m with
  --> ⊢ (A + (1 - E) * T * (1 - E) - (1 - E) * T * x) ^ (0 + 1) = (1 - E) * S ^ (0 + 1) * (1 - E - x)
  | zero => rwa [pow_one, pow_one]
  | succ m ih =>
    --> ih : (A + (1 - E) * T * (1 - E) - (1 - E) * T * x) ^ (m + 1) = (1 - E) * S ^ (m + 1) * (1 - E - x)
    --> ⊢ (A + (1 - E) * T * (1 - E) - (1 - E) * T * x) ^ (m + 1 + 1) = (1 - E) * S ^ (m + 1 + 1) * (1 - E - x)
    rw [pow_succ, ih, h9, pow_succ S (m + 1)]
    --> ⊢ (1 - E) * S ^ (m + 1) * (1 - E - x) * ((1 - E) * S * (1 - E - x)) = (1 - E) * (S ^ (m + 1) * S) * (1 - E - x)
    simp only [mul_assoc, sub_sub] at h8 ⊢
    --> h8 : (E + x) * (S * (1 - (E + x))) = 0
    --> ⊢ (1 - E) * (S ^ (m + 1) * ((1 - (E + x)) * ((1 - E) * (S * (1 - (E + x)))))) = (1 - E) * (S ^ (m + 1) * (S * (1 - (E + x))))
    rw [← mul_assoc (1 - (E + x)), mul_sub _ 1 E]
    --> ⊢ (1 - E) * (S ^ (m + 1) * (((1 - (E + x)) * 1 - (1 - (E + x)) * E) * (S * (1 - (E + x))))) = …
    simp [sub_mul _ (E + x), h8, add_mul E x E, e, h2]

theorem exists_top (hA : A.IsSymm) (h : c * mom A b 0 < mom A b 1) : ∃ Ω μ, c < μ ∧ Ω ⬝ᵥ Ω = 1 ∧ Ω ᵥ* A = μ • Ω := by
  obtain ⟨V, l, h1, rfl⟩ : ∃ (V : Matrix ι ι ℝ) (l : ι → ℝ), Vᵀ * V = 1 ∧ A = V * diagonal l * Vᵀ :=
    have h := isHermitian_iff_isSymm.2 hA
    ⟨h.eigenvectorUnitary, h.eigenvalues, h.eigenvectorUnitary.2.1, h.spectral_theorem⟩
  --> ⊢ ∃ Ω μ, c < μ ∧ Ω ⬝ᵥ Ω = 1 ∧ Ω ᵥ* (V * diagonal l * Vᵀ) = μ • Ω
  rw [mom_one, mom, pow_zero, ← mul_eq_one_comm.1 h1] at h
  --> h : c * b ᵥ* (V * Vᵀ) ⬝ᵥ b < b ᵥ* (V * diagonal l * Vᵀ) ⬝ᵥ b
  simp only [← vecMul_vecMul, ← dotProduct_mulVec _ Vᵀ, mulVec_transpose] at h
  --> h : c * b ᵥ* V ⬝ᵥ b ᵥ* V < b ᵥ* V ᵥ* diagonal l ⬝ᵥ b ᵥ* V
  obtain ⟨i, -, h⟩ := exists_lt_of_sum_lt ((Finset.mul_sum ..).symm.trans_lt h)
  --> i : ι;  h : c * ((b ᵥ* V) i * (b ᵥ* V) i) < (b ᵥ* V ᵥ* diagonal l) i * (b ᵥ* V) i
  rw [vecMul_diagonal] at h
  --> h : c * ((b ᵥ* V) i * (b ᵥ* V) i) < (b ᵥ* V) i * l i * (b ᵥ* V) i
  refine ⟨Vᵀ i, l i, lt_of_mul_lt_mul_left (by linarith) (sq_nonneg ((b ᵥ* V) i)), congr($h1 i i).trans (one_apply_eq i), funext fun j => ?_⟩
  --> j : ι  ⊢ (Vᵀ i ᵥ* (V * diagonal l * Vᵀ)) j = (l i • Vᵀ i) j
  rw [← mul_apply_eq_vecMul, ← mul_assoc, ← mul_assoc, h1, one_mul, diagonal_mul]; /-> ⊢ l i * Vᵀ i j = (l i • Vᵀ i) j -/ rfl

theorem exists_inv (H : Opn A θ) (h : θ < c) : ∃ B : (Matrix ι ι ℝ)ˣ, B = scalar ι c - A ∧ Opn (B⁻¹).1 (c - θ)⁻¹ := by
  have key {x s} (g : Len ((scalar ι c - A) *ᵥ x) s) : Len x ((c - θ)⁻¹ * s) := by
    have := Gauge.add g (H.2 (c := x) le_rfl)
    --> this : Len (((scalar ι) c - A) *ᵥ x + A *ᵥ x) (s + θ * ‖WithLp.toLp 2 x‖)
    simp [sub_mulVec, Len, norm_smul, abs_of_pos (H.1.trans_lt h)] at this
    --> this : c * ‖WithLp.toLp 2 x‖ ≤ s + θ * ‖WithLp.toLp 2 x‖
    exact (le_inv_mul_iff₀ (sub_pos.2 h)).2 (by linarith)
  obtain ⟨B, e⟩ : IsUnit (scalar ι c - A) := mulVec_injective_iff_isUnit.1 fun x y h => by
    --> x y : ι → ℝ;  h : ((scalar ι) c - A) *ᵥ x = ((scalar ι) c - A) *ᵥ y  ⊢ x = y
    simpa [Len, sub_eq_zero] using @key (x - y) 0 (by rw [mulVec_sub, h, sub_self]; /-> ⊢ Len 0 0 -/ exact Gauge.zero)
  exact ⟨B, e, by simp [h.le], fun x s g => key (by rwa [mulVec_mulVec, ← e, B.mul_inv, one_mulVec])⟩

/-- `θ j` is the gap in the sector of parity `j`. -/
theorem power {G : Matrix ι ι R} {θ : ℕ → ℝ} {Y : ℕ → R} (hG : Ev p (lift A + G) X) (hA : ∀ j < 2, Sch n ((if j = 0 then sector p else 1) * A) (θ j))
    (h : ∀ i (K : Matrix ι ι R) Y, JM (HS n i) K Y → JM (HS n (i - 1)) (K * G) (Y * t)) (j) (h0 : 1 ≤ Y 0)
    (hY : ∀ m, had (ofFn fun k => θ ((j + par k) % 2)) (Y m) + Y m * t ≤ Y (m + 1)) :
    JM Fr (lift (sector (j + p ·)) * (lift A + G) ^ n) (Y n) := by
  suffices ∀ m K, lift (sector (j + p ·)) * (lift A + G) ^ m = K → JM (HS n (n - m)) K (Y m) ∧ ∀ i l, Par (j + p l) (K i l) from
    fun k => (n.sub_self ▸ (this n _ rfl).1 k).fr
  --> ⊢ ∀ (m : ℕ) (K : Matrix ι ι R), lift (sector fun x => j + p x) * (lift A + G) ^ m = K → JM (HS n (n - m)) K (Y m) ∧ ∀ (i l : ι), Par (j + p l) (K i l)
  rintro m _ rfl
  --> m : ℕ
  --> ⊢ JM (HS n (n - m)) (lift (sector fun x => j + p x) * (lift A + G) ^ m) (Y m) ∧ ∀ (i l : ι), Par (j + p l) ((lift (sector fun x => j + p x) * (lift A + G) ^ m) i l)
  induction m with
  | zero =>
    --> ⊢ JM (HS n (n - 0)) (lift (sector fun x => j + p x) * (lift A + G) ^ 0) (Y 0) ∧ ∀ (i l : ι), Par (j + p l) ((lift (sector fun x => j + p x) * (lift A + G) ^ 0) i l)
    rw [pow_zero, mul_one]
    --> ⊢ JM (HS n (n - 0)) (lift (sector fun x => j + p x)) (Y 0) ∧ ∀ (i l : ι), Par (j + p l) (lift (sector fun x => j + p x) i l)
    refine ⟨(JM.const (Opn.hs (opn_iff.2 ⟨zero_le_one, fun c => ?_⟩))).mono h0, fun i l k h => (co_const ..).trans ?_⟩
    --> c : ι → ℝ  ⊢ (sector fun x => j + p x) *ᵥ c ⬝ᵥ (sector fun x => j + p x) *ᵥ c ≤ 1 ^ 2 * c ⬝ᵥ c
    · rw [one_pow, one_mul]
      --> ⊢ (sector fun x => j + p x) *ᵥ c ⬝ᵥ (sector fun x => j + p x) *ᵥ c ≤ c ⬝ᵥ c
      exact sum_le_sum fun i _ => by rw [sector, mulVec_diagonal]; /-> i : ι;  x✝ : i ∈ univ  ⊢ (if (j + p i) % 2 = 0 then 1 else 0) * c i * ((if (j + p i) % 2 = 0 then 1 else 0) * c i) ≤ c i * c i -/ split_ifs <;> simp [mul_self_nonneg]
    --> i l : ι;  k : Fin 12;  h : par k ≠ (j + p l) % 2
    --> ⊢ (if k = 0 then sector (fun x => j + p x) i l else 0) = 0
    · simp only [sector, diagonal_apply, ite_eq_right_iff]
      --> ⊢ k = 0 → i = l → (j + p i) % 2 = 0 → 1 = 0
      rintro rfl rfl g; /-> h : par 0 ≠ (j + p i) % 2;  g : (j + p i) % 2 = 0 -/ exact (h g.symm).elim
  | succ m ih =>
    --> ih : JM (HS n (n - m)) (lift (sector fun x => j + p x) * (lift A + G) ^ m) (Y m) ∧ ∀ (i l : ι), Par (j + p l) ((lift (sector fun x => j + p x) * (lift A + G) ^ m) i l)
    --> ⊢ JM (HS n (n - (m + 1))) (lift (sector fun x => j + p x) * (lift A + G) ^ (m + 1)) (Y (m + 1)) ∧ ∀ (i l : ι), Par (j + p l) ((lift (sector fun x => j + p x) * (lift A + G) ^ (m + 1)) i l)
    rw [pow_succ, ← mul_assoc]
    --> ⊢ JM (HS n (n - (m + 1))) (lift (sector fun x => j + p x) * (lift A + G) ^ m * (lift A + G)) (Y (m + 1)) ∧ ∀ (i l : ι), Par (j + p l) ((lift (sector fun x => j + p x) * (lift A + G) ^ m * (lift A + G)) i l)
    generalize lift (sector _) * (lift A + G) ^ m = K at ih ⊢
    --> K : Matrix ι ι R;  ih : JM (HS n (n - m)) K (Y m) ∧ ∀ (i l : ι), Par (j + p l) (K i l)
    --> ⊢ JM (HS n (n - (m + 1))) (K * (lift A + G)) (Y (m + 1)) ∧ ∀ (i l : ι), Par (j + p l) ((K * (lift A + G)) i l)
    refine ⟨mul_add K .. ▸ (jm_add (fun k => ?_) (h _ _ _ ih.1)).mono (hY m), fun i l => .sum fun a => (ih.2 i a).mul (hG.2 a l)⟩
    --> k : Fin 12
    --> ⊢ HS n (n - m - 1) ((K * lift A).map fun x => co x k) (co (had (ofFn fun k => θ ((j + par k) % 2)) (Y m)) k)
    rw [(co_lift k).1, had, co_ofFn, co_ofFn, mul_comm (θ _)]
    --> ⊢ HS n (n - m - 1) ((K.map fun x => co x k) * A) (co (Y m) k * θ ((j + par k) % 2))
    convert (ih.1 k).step (hA _ (Nat.mod_lt (j + par k) two_pos)) using 1
    --> ⊢ (K.map fun x => co x k) * A = (K.map fun x => co x k) * ((if (j + par k) % 2 = 0 then sector p else 1) * A)
    rw [← mul_assoc]; congr 1
    --> ⊢ (K.map fun x => co x k) = (K.map fun x => co x k) * if (j + par k) % 2 = 0 then sector p else 1
    split_ifs with g
    --> g : (j + par k) % 2 = 0  ⊢ (K.map fun x => co x k) = (K.map fun x => co x k) * sector p
    · ext i l; rw [sector, mul_diagonal, mul_boole]
      --> i l : ι  ⊢ K.map (fun x => co x k) i l = if p l % 2 = 0 then K.map (fun x => co x k) i l else 0
      exact (ite_eq_left_iff.2 fun h => (ih.2 i l k (by omega)).symm).symm
    --> g : ¬(j + par k) % 2 = 0  ⊢ (K.map fun x => co x k) = (K.map fun x => co x k) * 1
    · rw [mul_one]

structure Split (p : ι → ℕ) (n : ℕ) (T A : Matrix ι ι ℝ) (Ω : ι → ℝ) (μ θe θ : ℝ) : Prop where
  unit : Ω ⬝ᵥ Ω = 1
  eq : vecMulVec Ω Ω * scalar ι μ + A = T
  left : vecMulVec Ω Ω * A = 0
  even : Commute (sector p) (vecMulVec Ω Ω)
  comm : Commute (sector p) A
  gap : Sch n A θ
  egap : Sch n (sector p * A) θe

theorem exists_split {θe} (S : Sect p A b) (h : (1 - 2 * η) * mom A b 0 < mom A b 1) (h0 : 0 < 1 - 2 * η) (G : Gapped n A η θ)
    (Ge : Gapped n (sector p * A) η θe) : ∃ B Ω μ, 1 - 2 * η < μ ∧ Split p n A B Ω μ θe θ := by
  obtain ⟨Ω, μ, h1, h2, h3⟩ := exists_top S.isSymm (S.mom ▸ h)
  --> Ω : ι → ℝ;  μ : ℝ;  h1 : 1 - 2 * η < μ;  h2 : Ω ⬝ᵥ Ω = 1;  h3 : Ω ᵥ* (sector p * A) = μ • Ω
  have h4 : Ω ᵥ* sector p = Ω := by
    rw [← inv_smul_smul₀ (h0.trans h1).ne' Ω, ← h3, smul_vecMul, vecMul_vecMul, S.comm.eq, mul_assoc, sector_idem]
  have h5 : Ω ᵥ* A = μ • Ω := by rwa [← vecMul_vecMul, h4] at h3
  have key {S : Matrix ι ι ℝ} {θ} (G : Gapped n S η θ) (hS : S.IsSymm) (e : Ω ᵥ* S = μ • Ω) : Sch n (perp Ω * S * perp Ω) θ := by
    obtain ⟨t0, q, q0, q1, G⟩ := G
    --> t0 : 0 ≤ θ;  q : ℕ;  q0 : 0 < q;  q1 : q ≤ n
    --> G : (S ^ (2 * q)).trace - (1 - 2 * η) ^ (2 * q) ≤ θ ^ (2 * q)
    have := NeZero.of_pos q0
    --> this : NeZero q
    exact (deflate hS h2 t0 (by rw [e, smul_dotProduct, h2, smul_eq_mul, mul_one]; linarith only [G, pow_le_pow_left₀ h0.le h1.le (2 * q)])).up q1
  have c1 : Commute (sector p) (vecMulVec Ω Ω) := by
    rw [commute_iff_eq, mul_vecMulVec, vecMulVec_mul, symm_mulVec (T := sector p) (isSymm_diagonal _), h4]
  have c2 : Commute _ (perp Ω) := .sub_right (.one_right _) c1
  --> c2 : Commute (sector p) (perp Ω)
  refine ⟨_, Ω, μ, h1, h2, ?_, ?_, c1, (c2.mul_right S.comm).mul_right c2, key G S.symm h5, by simpa only [← mul_assoc, c2.eq] using key Ge S.isSymm h3⟩
  --> ⊢ vecMulVec Ω Ω * (scalar ι) μ + perp Ω * A * perp Ω = A
  all_goals simp [perp, mul_sub, sub_mul, vecMulVec_mul, mul_vecMulVec A, symm_mulVec S.symm, h5, vecMul_vecMulVec, h2]

theorem Split.eigen {Ω μ θe} (S : Split p n (T.map re) A Ω μ θe θ) (H : JM (Sch n) T t) (hT : ∀ i j, Par (p i + p j) (T i j))
    (h : θ < μ) (hY : const (μ - θ)⁻¹ ≤ Y) (hX : (1 + X) * t.set0 0 * (1 + X) * Y ≤ X) (X0 : 0 ≤ X) :
    ∃ (Λ : R) (G Z : _), Ev p (lift A + G) Z ∧ (∀ m ≠ 0, (T ^ m).trace - Λ ^ m = ((lift A + G) ^ m).trace) ∧
      ∀ m ≥ n, ∀ i (K : Matrix ι ι R) Y, JM (HS m i) K Y → JM (HS m (i - 1)) (K * G) (Y * ((1 + X) * t.set0 0)) := by
  have e : vecMulVec Ω Ω * vecMulVec Ω Ω = vecMulVec Ω Ω := by rw [vecMulVec_mul_vecMulVec, S.unit, one_smul]
  have r : A * vecMulVec Ω Ω = 0 := by simpa [S.gap.1.eq] using congrArg transpose S.left
  have fr : Fr (vecMulVec Ω Ω) 1 := have : Len Ω 1 := (by simp [len_iff, S.unit]); mul_one (1 : ℝ) ▸ this.outer this
  have hE : Ev p _ 1 := .const S.even fr.opn
  --> hE : Ev p (lift (vecMulVec Ω Ω)) 1
  have hP : Ev p (lift (1 - _)) 1 := .const (.sub_right (.one_right _) S.even) (opn_perp S.unit)
  --> hP : Ev p (lift (1 - vecMulVec Ω Ω)) 1
  rw [map_sub, map_one] at hP
  --> hP : Ev p (1 - lift (vecMulVec Ω Ω)) 1
  have hA := Ev.const S.comm S.gap.opn
  --> hA : Ev p (lift A) (const θ)
  obtain ⟨T', eT, h1, h2⟩ : ∃ T', lift (T.map re) + T' = T ∧ JM (Sch n) T' (t.set0 0) ∧ ∀ i j, Par (p i + p j) (T' i j) := by
    refine ⟨T.map (·.set0 0), Matrix.ext fun i j => ext_co fun k => ?_, fun k => ?_, fun i j k h => by simp [co_set0, hT i j k h]⟩
    --> i j : ι;  k : Fin 12  ⊢ co ((lift (T.map ⇑re) + T.map fun x => Jet.set0 x 0) i j) k = co (T i j) k
    · change (const ((T i j).co 0) + (T i j).set0 0).co k = _
      --> ⊢ (const (co (T i j) 0) + Jet.set0 (T i j) 0).co k = co (T i j) k
      rw [co_add, co_const, co_set0]; split_ifs with h; /-> h : k = 0  ⊢ co (T i j) 0 + 0 = co (T i j) k -/ exacts [h ▸ add_zero _, zero_add _]
    --> k : Fin 12  ⊢ Sch n ((T.map fun x => Jet.set0 x 0).map fun x => co x k) (co (Jet.set0 t 0) k)
    simp only [Matrix.map, of_apply, co_set0]; split_ifs; /-> h✝ : k = 0  ⊢ Sch n (of fun i j => 0) 0 -/ exacts [Gauge.zero (N := Sch n), H k]
  replace hT : Ev p T' _ := ⟨(h1 · |>.opn), h2⟩
  --> hT : Ev p T' (Jet.set0 t 0)
  obtain ⟨B, eB, hB⟩ := exists_inv S.gap.opn h
  --> B : (Matrix ι ι ℝ)ˣ;  eB : ↑B = (scalar ι) μ - A;  hB : Opn (↑B⁻¹) (μ - θ)⁻¹
  have c {M} (h : Commute M A) : Commute M (B⁻¹).1 := .units_inv_right (eB ▸ (scalar_commute μ (.all _) M).symm.sub_right h)
  replace hB := Ev.const (c S.comm) hB
  --> hB : Ev p (lift ↑B⁻¹) (const (μ - θ)⁻¹)
  have m {a b c : Matrix ι ι ℝ} (h : a * b = c) : lift a * lift b = lift c := h ▸ (map_mul ..).symm
  obtain ⟨x, ⟨hx, x1, x2⟩, x3⟩ := riccati hE hP (m e) hT rfl ⟨hB.1.mono hY, hB.2⟩ ((c (S.left.trans r.symm)).symm.map lift) hX X0
  --> x : Matrix ι ι R
  --> x3 : (lift (vecMulVec Ω Ω) + x) * T' * (1 - lift (vecMulVec Ω Ω) - x) * lift ↑B⁻¹ = x;  hx : Ev p x X
  --> x1 : lift (vecMulVec Ω Ω) * x = x;  x2 : x * lift (vecMulVec Ω Ω) = 0
  obtain ⟨g1, g2⟩ := ring_step (μ := lift (scalar ι μ)) (T := T') (m e) x1 x2 (m S.left) (m r)
    (fun x => by ext i j : 1; simp [lift, mul_comm]) (by
      --> ⊢ (lift (vecMulVec Ω Ω) + x) * T' * (1 - lift (vecMulVec Ω Ω) - x) = x * (lift ((scalar ι) μ) - lift A)
      conv_rhs => rw [← map_sub, ← eB, ← x3, mul_assoc, m B.inv_mul, map_one, mul_one])
  --> g1 : (lift (vecMulVec Ω Ω) + x) * (lift (vecMulVec Ω Ω) * lift ((scalar ι) μ) + lift A + T') = lift (vecMulVec Ω Ω) * ((lift (vecMulVec Ω Ω) + x) * (lift (vecMulVec Ω Ω) * lift ((scalar ι) μ) + lift A + T')) * lift (vecMulVec Ω Ω) * (lift (vecMulVec Ω Ω) + x)
  --> g2 : ∀ (m : ℕ), (lift A + (1 - lift (vecMulVec Ω Ω)) * T' * (1 - lift (vecMulVec Ω Ω)) - (1 - lift (vecMulVec Ω Ω)) * T' * x) ^ (m + 1) = (1 - lift (vecMulVec Ω Ω)) * (lift (vecMulVec Ω Ω) * lift ((scalar ι) μ) + lift A + T') ^ (m + 1) * (1 - lift (vecMulVec Ω Ω) - x)
  rw [← map_mul, ← map_add, S.eq, eT] at g1 g2
  --> g1 : (lift (vecMulVec Ω Ω) + x) * T = lift (vecMulVec Ω Ω) * ((lift (vecMulVec Ω Ω) + x) * T) * lift (vecMulVec Ω Ω) * (lift (vecMulVec Ω Ω) + x)
  --> g2 : ∀ (m : ℕ), … = (1 - lift (vecMulVec Ω Ω)) * T ^ (m + 1) * (1 - lift (vecMulVec Ω Ω) - x)
  have sand (Z) : ∃ Λ : R, lift (vecMulVec Ω Ω) * Z * lift (vecMulVec Ω Ω) = Λ • lift (vecMulVec Ω Ω) := by
    rw [show lift (vecMulVec Ω Ω) = vecMulVec (const ∘ Ω) (const ∘ Ω) from Matrix.ext fun _ _ => const_mul .., vecMulVec_mul, vecMulVec_mul_vecMulVec]
    --> ⊢ ∃ Λ, vecMulVec (const ∘ Ω) ((const ∘ Ω ᵥ* Z ⬝ᵥ const ∘ Ω) • const ∘ Ω) = Λ • vecMulVec (const ∘ Ω) (const ∘ Ω)
    exact ⟨_, vecMulVec_smul ..⟩
  have tr : (lift (vecMulVec Ω Ω)).trace = 1 := (map_sum (algebraMap ℝ R) ..).symm.trans (congrArg const S.unit)
  replace h1 : JM (Sch n) (lift (perp Ω) * T' * lift (perp Ω)) (t.set0 0) := fun k => by
    --> k : Fin 12  ⊢ Sch n ((lift (perp Ω) * T' * lift (perp Ω)).map fun x => co x k) (co (Jet.set0 t 0) k)
    rw [(co_lift k).1, (co_lift k).2]
    --> ⊢ Sch n ((perp Ω * T'.map fun x => co x k) * perp Ω) (co (Jet.set0 t 0) k)
    exact deflate (h1 k).1 S.unit (h1 k).2 (le_add_of_le_of_nonneg (h1 k).3 (even_pow_nonneg ..))
  rw [perp, map_sub, map_one] at h1
  --> h1 : JM (Sch n) ((1 - lift (vecMulVec Ω Ω)) * T' * (1 - lift (vecMulVec Ω Ω))) (Jet.set0 t 0)
  replace fr : JM Fr (lift _) 1 := .const fr
  --> fr : JM Fr (lift (vecMulVec Ω Ω)) 1
  replace e := m e
  --> e : lift (vecMulVec Ω Ω) * lift (vecMulVec Ω Ω) = lift (vecMulVec Ω Ω)
  clear x3
  generalize lift (vecMulVec Ω Ω) = E at e h1 tr sand g1 g2 x1 x2 hE hP fr
  --> E : Matrix ι ι R;  e : E * E = E;  h1 : JM (Sch n) ((1 - E) * T' * (1 - E)) (Jet.set0 t 0)
  --> tr : E.trace = 1;  sand : ∀ (Z : Matrix ι ι R), ∃ Λ, E * Z * E = Λ • E
  --> g1 : (E + x) * T = E * ((E + x) * T) * E * (E + x)
  --> g2 : ∀ (m : ℕ), (lift A + (1 - E) * T' * (1 - E) - (1 - E) * T' * x) ^ (m + 1) = (1 - E) * T ^ (m + 1) * (1 - E - x)
  --> x1 : E * x = x;  x2 : x * E = 0;  hE : Ev p E 1;  hP : Ev p (1 - E) 1;  fr : JM Fr E 1
  obtain ⟨Λ, g⟩ := sand ((E + x) * T)
  --> Λ : R;  g : E * ((E + x) * T) * E = Λ • E
  rw [g, Matrix.smul_mul, mul_add, e, x1] at g1
  --> g1 : (E + x) * T = Λ • (E + x)
  rw [add_sub_assoc] at g2
  --> g2 : ∀ (m : ℕ), (lift A + ((1 - E) * T' * (1 - E) - (1 - E) * T' * x)) ^ (m + 1) = (1 - E) * T ^ (m + 1) * (1 - E - x)
  refine ⟨Λ, _, _, hA.add (((hP.mul hT).mul hP).sub ((hP.mul hT).mul hx)), fun | m + 1, _ => ?_, fun m hm i K Y hK => ?_⟩
  --> m : ℕ;  x✝ : m + 1 ≠ 0
  --> ⊢ (T ^ (m + 1)).trace - Λ ^ (m + 1) = ((lift A + ((1 - E) * T' * (1 - E) - (1 - E) * T' * x)) ^ (m + 1)).trace
  · have this (m : ℕ) : (E + x) * T ^ m = Λ ^ m • (E + x) := by
      induction m with
      --> ⊢ (E + x) * T ^ 0 = Λ ^ 0 • (E + x)
      | zero => exact (mul_one _).trans (one_smul ..).symm
      --> ih : (E + x) * T ^ m = Λ ^ m • (E + x)  ⊢ (E + x) * T ^ (m + 1) = Λ ^ (m + 1) • (E + x)
      | succ m ih => rw [pow_succ, ← mul_assoc, ih, Matrix.smul_mul, g1, smul_smul, pow_succ]
    rw [g2, trace_mul_cycle, show (1 - E - x) * (1 - E) = 1 - (E + x) by simp only [mul_sub, sub_mul, mul_one, one_mul, e, x2]; /-> ⊢ 1 - E - x - (E - E - 0) = 1 - (E + x) -/ abel,
      sub_mul, this, trace_sub, trace_smul, trace_add, ← x1, trace_mul_comm E, x2, tr, trace_zero, add_zero, one_mul, smul_eq_mul, mul_one]
  --> hY : const (μ - θ)⁻¹ ≤ Y✝;  hX : (1 + X) * Jet.set0 t 0 * (1 + X) * Y✝ ≤ X;  m : ℕ;  hm : m ≥ n
  --> i : ℕ;  K : Matrix ι ι R;  hK : JM (HS m i) K Y
  --> ⊢ JM (HS m (i - 1)) (K * ((1 - E) * T' * (1 - E) - (1 - E) * T' * x)) (Y * ((1 + X) * Jet.set0 t 0))
  have := NeZero.of_pos ((NeZero.pos n).trans_le hm)
  --> this : NeZero m
  rw [mul_sub, ← mul_assoc _ _ x]
  --> ⊢ JM (HS m (i - 1)) (K * ((1 - E) * T' * (1 - E)) - K * ((1 - E) * T') * x) (Y * ((1 + X) * Jet.set0 t 0))
  exact ((jm_mul hK h1 fun a b => a.step (b.up hm)).sub (jm_mul (N'' := HS _ _) (jm_mul hK (hP.mul hT).1 (·.1.mul))
    (x1 ▸ jm_mul fr hx.1 Fr.mul_opn :) (·.mul_fr · |>.hs))).mono (le_of_eq (by ring))

def excited (τ : U) (η θe θ : ℚ) : Option (ℕ → U) := do
  need (θ < 1 - 2 * η)
  let d X := (one +ᵤ X) *ᵤ U.set0 τ 0
  let f X := d X *ᵤ (one +ᵤ X) *ᵤ ofJ (const (1 - 2 * η - θ)⁻¹)
  let X ← fix (fun X => slack (f X)) (fun X => le (f X) X) 0
  pure fun m => let Y := orbit θe θ (d X) one m +ᵤ orbit θ θe (d X) one m; Y *ᵤ Y

theorem le_const (c : ℚ) : Le (const c) (ofJ (const c)) := by simpa [real, Jet.map, const] using Le.real (const c)

theorem excited_ok {τ b} {η θe θ : ℚ} (H : JM (Sch n) T (val τ)) (S : Sects p T b)
    (h : (1 - 2 * η) * mom (T.map re) (re ∘ b) 0 < mom (T.map re) (re ∘ b) 1) (G : Gapped n (T.map re) η θ) (Ge : Gapped n (sector p * T.map re) η θe) :
    Sat (excited τ η θe θ) fun f => ∃ Λ : R, 0 ≤ re Λ ∧ ∀ m ≥ n, Le ((T ^ (2 * m)).trace - Λ ^ m) (f m) := by
  refine .need fun h0 => (fix_ok _ _ _).bind fun X hX => .pure ?_
  --> h0 : θ < 1 - 2 * η;  X : U
  --> hX : ((fun X => (fun X => (U.one +ᵤ X) *ᵤ τ.set0 0) X *ᵤ (U.one +ᵤ X) *ᵤ ofJ (const (1 - 2 * η - θ)⁻¹)) X).le X = true
  --> ⊢ ∃ Λ, 0 ≤ re Λ ∧ ∀ m ≥ n, Le ((T ^ (2 * m)).trace - Λ ^ m) ((fun m => have Y := orbit θe θ ((fun X => (U.one +ᵤ X) *ᵤ τ.set0 0) X) U.one m +ᵤ orbit θ θe ((fun X => (U.one +ᵤ X) *ᵤ τ.set0 0) X) U.one m; Y *ᵤ Y) m)
  rify at h0
  --> h0 : ↑θ < 1 - 2 * ↑η
  obtain ⟨A, Ω, μ, h1, h2⟩ := exists_split S.sect h (G.1.trans_lt h0) G Ge
  --> A : Matrix ι ι ℝ;  Ω : ι → ℝ;  μ : ℝ;  h1 : 1 - 2 * ↑η < μ;  h2 : Split p n (T.map ⇑re) A Ω μ ↑θe ↑θ
  have hd := (Le.one.add (.refl X)).mul (Le.set0 (q := 0) (.refl τ))
  --> hd : Le ((1 + X.val) * Jet.set0 τ.val ↑0) ((U.one +ᵤ X) *ᵤ τ.set0 0)
  rw [Rat.cast_zero] at hd
  --> hd : Le ((1 + X.val) * Jet.set0 τ.val 0) ((U.one +ᵤ X) *ᵤ τ.set0 0)
  obtain ⟨Λ, K, _, g1, g2, g3⟩ := h2.eigen H S.mat (h0.trans h1)
    (const_le (by push_cast; /-> ⊢ (μ - ↑θ)⁻¹ ≤ (1 - 2 * ↑η - ↑θ)⁻¹ -/ exact inv_anti₀ (sub_pos.2 h0) (sub_le_sub_right h1.le _)))
    (((hd.mul (Le.one.add (.refl X))).mul (le_const (1 - 2 * η - θ)⁻¹)).le.trans (of_le hX)) (nonneg X)
  --> Λ : R;  K : Matrix ι ι R;  w✝ : R;  g1 : Ev p (lift A + K) w✝
  --> g2 : ∀ (m : ℕ), m ≠ 0 → (T ^ m).trace - Λ ^ m = ((lift A + K) ^ m).trace
  --> g3 : ∀ m ≥ n, ∀ (i : ℕ) (K_1 : Matrix ι ι R) (Y : R), JM (HS m i) K_1 Y → JM (HS m (i - 1)) (K_1 * K) (Y * ((1 + X.val) * Jet.set0 τ.val 0))
  refine ⟨Λ ^ 2, map_pow re Λ 2 ▸ sq_nonneg _, fun m hm => ?_⟩
  --> m : ℕ;  hm : m ≥ n  ⊢ Le ((T ^ (2 * m)).trace - (Λ ^ 2) ^ m) …
  have := NeZero.of_pos ((NeZero.pos n).trans_le hm)
  --> this : NeZero m
  have this (j) (a b : ℚ) (e : (ofFn fun k => if (j + par k) % 2 = 0 then (θe : ℝ) else θ) = alt (a : ℝ) b) :=
    power (n := m) (θ := fun j => if j = 0 then θe else θ) (Y := fun m => val (orbit a b ((one +ᵤ X) *ᵤ U.set0 τ 0) one m)) g1
      (fun j _ => by split_ifs; /-> S : Sects p T b✝;  h : (1 - 2 * ↑η) * mom (T.map ⇑re) (⇑re ∘ b✝) 0 < mom (T.map ⇑re) (⇑re ∘ b✝) 1;  a b : ℚ;  e : (ofFn fun k => if (j✝ + par k) % 2 = 0 then ↑θe else ↑θ) = alt ↑a ↑b;  j : ℕ;  x✝ : j < 2;  h✝ : j = 0  ⊢ Sch m (sector p * A) ↑θe -/ exacts [h2.egap.up hm, (one_mul A).symm ▸ h2.gap.up hm])
      (fun i K Y h => (g3 m hm i K Y h).mono (mul_le_mul_of_nonneg_left hd.le (nonneg_iff.2 (h · |>.1.1)))) j
      (by rw [orbit, iter_zero, val_one]) (e ▸ orbit_ok _ _ _ _)
  --> this : ∀ (j : ℕ) (a b : ℚ), (ofFn fun k => if (j + par k) % 2 = 0 then ↑θe else ↑θ) = alt ↑a ↑b → JM Fr (lift (sector fun x => j + p x) * (lift A + K) ^ m) (orbit a b ((U.one +ᵤ X) *ᵤ τ.set0 0) U.one m).val
  have := jm_add (this 0 θe θ rfl) (this 1 θ θe rfl)
  --> this : JM Fr (lift (sector fun x => 0 + p x) * (lift A + K) ^ m + lift (sector fun x => 1 + p x) * (lift A + K) ^ m) ((orbit θe θ ((U.one +ᵤ X) *ᵤ τ.set0 0) U.one m).val + (orbit θ θe ((U.one +ᵤ X) *ᵤ τ.set0 0) U.one m).val)
  rw [← add_mul, ← map_add, sector, sector, diagonal_add, diagonal_eq_one.2 (funext fun i => by split_ifs <;> first | omega | simp), map_one, one_mul] at this
  --> this : JM Fr ((lift A + K) ^ m) …
  rw [← pow_mul, g2 _ (NeZero.ne _), two_mul, pow_add]
  --> ⊢ Le ((lift A + K) ^ m * (lift A + K) ^ m).trace …
  exact (this.trace (B := ((lift A + K) ^ m)ᵀ) (this · |>.transpose)).trans (by round_up)

theorem trace_le (hA : A.IsSymm) (H : Mom3 (mom A b) (1 - η) (1 + η)) (h0 : 70 * η ≤ 1) (h1 : 3 * θ ≤ 2) (G : Gapped q A η θ) :
    2 * (A ^ (2 * q)).trace ≤ mom A b (2 * 2 * q) + 8 * mom A b 0 - 18 * mom A b 1 + 9 * mom A b 2 + 2 + 2450 * η ^ 2 + 2 * θ ^ (2 * q) := by
  obtain ⟨l, hl⟩ := exists_eig hA
  --> l : ι → ℝ;  hl : Eig A l
  obtain ⟨w, hw⟩ := hl.mom b
  --> w : ι → ℝ;  hw : ∀ (n : ℕ), mom A b n = ∑ i, w i ^ 2 * l i ^ n
  obtain ⟨h2, i, h3⟩ := hl.exists_ge H (by linarith)
  --> h2 : 0 < 1 + η;  i : ι;  h3 : (1 - η) / (1 + η) ≤ l i
  obtain ⟨t0, n, n0, hn, G⟩ := G
  --> t0 : 0 ≤ θ;  n : ℕ;  n0 : 0 < n;  hn : n ≤ q
  --> G : (A ^ (2 * n)).trace - (1 - 2 * η) ^ (2 * n) ≤ θ ^ (2 * n)
  have h4 : ∑ j ∈ univ.erase i, l j ^ (2 * n) ≤ θ ^ (2 * n) := by
    rw [sum_erase_eq_sub (mem_univ i), ← hl.trace]
    --> ⊢ (A ^ (2 * n)).trace - l i ^ (2 * n) ≤ θ ^ (2 * n)
    exact (sub_le_sub_left (pow_le_pow_left₀ (by linarith) (((le_div_iff₀ h2).2 (by linarith [sq_nonneg η])).trans h3) _) _).trans G
  have h5 (j) (hj : j ≠ i) : |l j| ≤ θ := abs_le_of_sum_pow n0 t0 h4 (by simpa)
  have h6 := sum_pow_le le_rfl t0 h5 h4 (2 * q - 2 * n)
  --> h6 : ∑ j, l j ^ (2 * n + (2 * q - 2 * n)) ≤ |l i| ^ (2 * n + (2 * q - 2 * n)) + θ ^ (2 * n) * θ ^ (2 * q - 2 * n)
  rw [← pow_add, show 2 * n + (2 * q - 2 * n) = 2 * q by omega, (even_two_mul q).pow_abs, ← hl.trace] at h6
  --> h6 : (A ^ (2 * q)).trace ≤ l i ^ (2 * q) + θ ^ (2 * q)
  have h7 (m) : w i ^ 2 * l i ^ (2 * m) ≤ mom A b (2 * m) :=
    hw _ ▸ single_le_sum (fun i _ => mul_nonneg (sq_nonneg (w i)) (even_pow_nonneg (l i) m)) (mem_univ i)
  have h8 : 18 * mom A b 1 - 8 * mom A b 0 - 9 * mom A b 2 ≤ ∑ j, if j = i then w j ^ 2 else 0 := by
    simp only [hw, Finset.mul_sum, ← sum_sub_distrib]
    --> ⊢ ∑ x, (18 * (w x ^ 2 * l x ^ 1) - 8 * (w x ^ 2 * l x ^ 0) - 9 * (w x ^ 2 * l x ^ 2)) ≤ ∑ j, if j = i then w j ^ 2 else 0
    refine sum_le_sum fun j _ => ?_
    --> j : ι;  x✝ : j ∈ univ
    --> ⊢ 18 * (w j ^ 2 * l j ^ 1) - 8 * (w j ^ 2 * l j ^ 0) - 9 * (w j ^ 2 * l j ^ 2) ≤ if j = i then w j ^ 2 else 0
    split_ifs with h
    --> h : j = i  ⊢ 18 * (w j ^ 2 * l j ^ 1) - 8 * (w j ^ 2 * l j ^ 0) - 9 * (w j ^ 2 * l j ^ 2) ≤ w j ^ 2
    · linarith only [sq_nonneg (w j * (1 - l j))]
    --> h : ¬j = i  ⊢ 18 * (w j ^ 2 * l j ^ 1) - 8 * (w j ^ 2 * l j ^ 0) - 9 * (w j ^ 2 * l j ^ 2) ≤ 0
    linarith only [mul_le_mul_of_nonneg_left (one_le_pow₀ (n := 2) (show 1 ≤ 3 - 3 * l j by linarith only [h1, le_of_abs_le (h5 j h)])) (sq_nonneg (w j))]
  rw [Fintype.sum_ite_eq'] at h8
  --> h8 : 18 * mom A b 1 - 8 * mom A b 0 - 9 * mom A b 2 ≤ w i ^ 2
  have a : 1 - w i ^ 2 ≤ 35 * η := by linarith only [h8, H.1, H.2, H.3]
  have c := sq_le_sq' (by have := (h7 0).trans H.1; rw [pow_zero] at this; linarith only [a, this]) a
  --> c : (1 - w i ^ 2) ^ 2 ≤ (35 * η) ^ 2
  have d : 0 ≤ 2 * w i ^ 2 - 1 := by linarith only [a, h0]
  have : 2 * l i ^ (2 * q) ≤ w i ^ 2 * (l i ^ (2 * q)) ^ 2 - w i ^ 2 + 2 + 2 * (1 - w i ^ 2) ^ 2 := le_of_mul_le_mul_left (a := w i ^ 2)
    (by linarith only [sq_nonneg (w i ^ 2 * l i ^ (2 * q) - 1), mul_nonneg (sq_nonneg (1 - w i ^ 2)) d]) (by linarith only [d])
  linear_combination this + 2 * c + 2 * h6 + h8 + (mul_assoc 2 2 q ▸ h7 (2 * q) : _ * _ ^ (2 * 2 * q) ≤ mom A b (2 * 2 * q))

theorem trace_sector (H : Sect p A b) (h : q ≠ 0) : ∑ i, (-1) ^ p i * (A ^ q) i i = 2 * ((sector p * A) ^ q).trace - (A ^ q).trace := by
  rw [H.pow h, trace, trace, Finset.mul_sum, ← sum_sub_distrib]
  --> ⊢ ∑ i, (-1) ^ p i * (A ^ q) i i = ∑ x, (2 * (sector p * A ^ q).diag x - (A ^ q).diag x)
  refine sum_congr rfl fun i _ => ?_
  --> i : ι;  x✝ : i ∈ univ  ⊢ (-1) ^ p i * (A ^ q) i i = 2 * (sector p * A ^ q).diag i - (A ^ q).diag i
  rw [neg_one_pow_eq_pow_mod_two]
  --> ⊢ (-1) ^ (p i % 2) * (A ^ q) i i = 2 * (sector p * A ^ q).diag i - (A ^ q).diag i
  rcases (p i).mod_two_eq_zero_or_one with h | h <;> simp [sector, h, two_mul]

/-- The spectrum of an odd matrix is symmetric. -/
theorem trace_odd {T : Matrix ι ι ℝ} {t n} (π : ι → ℕ) (hT : T.IsSymm) (ho : ∀ i j, (π i + π j) % 2 = 0 → T i j = 0) (H : (T ^ 4).trace ≤ t) :
    (T ^ (4 * (n + 1))).trace ≤ 2⁻¹ ^ n * t ^ (n + 1) := by
  have e : sector π * T = T - T * sector π := Matrix.ext fun i j => by
    --> i j : ι  ⊢ (sector π * T) i j = (T - T * sector π) i j
    simp only [sector, Matrix.sub_apply, diagonal_mul, mul_diagonal]; have := ho i j; clear * - this; /-> this : (π i + π j) % 2 = 0 → T i j = 0  ⊢ (if π i % 2 = 0 then 1 else 0) * T i j = T i j - T i j * if π j % 2 = 0 then 1 else 0 -/ grind
  have G : Sect π (T ^ 2) 0 := ⟨hT.pow 2, by simp [commute_iff_eq, sq, ← mul_assoc (sector π), e, sub_mul, mul_sub, mul_assoc T], zero_vecMul _⟩
  have k (n : ℕ) : ((sector π * T ^ 2) ^ (2 * (n + 1))).trace = (T ^ (4 * (n + 1))).trace / 2 := by
    have := congr(($e * T ^ (4 * n + 3)).trace)
    --> this : (sector π * T * T ^ (4 * n + 3)).trace = ((T - T * sector π) * T ^ (4 * n + 3)).trace
    rw [sub_mul, trace_sub, ← trace_mul_cycle _ _ T, mul_assoc, mul_assoc, ← pow_succ, ← pow_succ'] at this
    --> this : (sector π * T ^ (4 * n + 3 + 1)).trace = (T ^ (4 * n + 3 + 1)).trace - (sector π * T ^ (4 * n + 3 + 1)).trace
    rw [G.pow (by omega), ← pow_mul, ← mul_assoc 2, eq_div_iff two_ne_zero, mul_two (trace _)]; /-> ⊢ (sector π * T ^ (2 * 2 * (n + 1))).trace + (sector π * T ^ (2 * 2 * (n + 1))).trace = (T ^ (4 * (n + 1))).trace -/ exact add_eq_of_eq_sub this
  obtain ⟨s, a, b⟩ := exists_sch 1 G.isSymm
  --> s : ℝ;  a : Sch 1 (sector π * T ^ 2) s;  b : s ^ (2 * 1) = ((sector π * T ^ 2) ^ (2 * 1)).trace
  have := (a.up (Nat.le_add_left 1 n)).le
  --> this : ((sector π * T ^ 2) ^ (2 * (n + 1))).trace ≤ s ^ (2 * (n + 1))
  grw [k, pow_mul s, (b.trans (k 0)).trans_le (div_le_div_of_nonneg_right H zero_le_two)] at this
  --> this : (T ^ (4 * (n + 1))).trace / 2 ≤ (t / 2) ^ (n + 1)
  linear_combination 2 * this

def paired (k : ℕ) (τ : U) := ofJ (ofFn fun i => (if par i = 0 then 1 else root (2⁻¹ ^ k) (4 * (k + 1))) * toQ (τ.co i))

theorem paired_ok {τ b} (H : JM (Sch 2) T (val τ)) (S : Sects p T b) (h : 2 ≤ n) : JM (Sch n) T (val (paired (n / 2 - 1) τ)) := fun i => by
  --> ⊢ Sch n (T.map fun x => co x i) (co (paired (n / 2 - 1) τ).val i)
  refine Gauge.mono ?_ ((Le.real _).le i)
  --> ⊢ Sch n (T.map fun x => co x i) (co (real (ofFn fun i => (if par i = 0 then 1 else root (2⁻¹ ^ (n / 2 - 1)) (4 * (n / 2 - 1 + 1))) * toQ (co τ i))) i)
  rw [co_real, co_ofFn, Rat.cast_mul, cast_toQ, ← co_val]
  --> ⊢ Sch n (T.map fun x => co x i) (↑… * co τ.val i)
  split_ifs with g
  --> g : par i = 0  ⊢ Sch n (T.map fun x => co x i) (↑1 * co τ.val i)
  · simpa using (H i).up h
  --> g : ¬par i = 0
  --> ⊢ Sch n (T.map fun x => co x i) (↑(root (2⁻¹ ^ (n / 2 - 1)) (4 * (n / 2 - 1 + 1))) * co τ.val i)
  refine .up (h := 2 * (n / 2 - 1 + 1)) ⟨(H i).1, mul_nonneg (root_nonneg ..) (H i).2, ?_⟩ (by omega)
  --> ⊢ ((T.map fun x => co x i) ^ (2 * (2 * (n / 2 - 1 + 1)))).trace ≤ … ^ (2 * (2 * (n / 2 - 1 + 1)))
  grw [← mul_assoc, show 2 * 2 = 4 from rfl, trace_odd p (H i).1 (fun a b e => S.mat a b i (e ▸ g)) (H i).3, mul_pow, ← pow_mul]
  --> ⊢ 2⁻¹ ^ (n / 2 - 1) * co τ.val i ^ (2 * 2 * (n / 2 - 1 + 1)) ≤ … ^ (4 * (n / 2 - 1 + 1)) * co τ.val i ^ (4 * (n / 2 - 1 + 1))
  exact mul_le_mul_of_nonneg_right (le_of_eq_of_le (by simp) (le_root _ (by simp))) (pow_nonneg (H i).2 _)

theorem lg_pow (h : 0 < X.c000) (n : ℕ) : 0 < (X ^ n).c000 ∧ |lg (X ^ n)| = n • |lg X| := by
  have p (n : ℕ) : 0 < re (X ^ n) := map_pow re X n ▸ pow_pos h n
  suffices lg (X ^ n) = n • lg X from ⟨p n, this ▸ ext_co (by simp [↓co_abs, ↓co_smul])⟩
  induction n with
  --> ⊢ lg (X ^ 0) = 0 • lg X
  | zero => simpa using lg_mul h (p 0)
  --> ih : lg (X ^ n) = n • lg X  ⊢ lg (X ^ (n + 1)) = (n + 1) • lg X
  | succ n ih => rw [pow_succ, lg_mul (p n) h, ih, succ_nsmul]

def bump (Z : U) (n : ℕ) (t : U) : Option U := do
  let a := n •ᵤ Z +ᵤ t
  pure (t +ᵤ a *ᵤ (a *ᵤ (← geom a)))

theorem bump_ok {Z} (H : Le |X| Z) (n t) : Sat (bump Z n t) fun u => ∃ G, Geo (n • |X| + val t) G ∧ (n • |X| + val t) * G ≤ n • |X| + val u := by
  have a := (H.smul (n := n)).add (.refl t)
  --> a : Le (n • |X| + t.val) (n •ᵤ Z +ᵤ t)
  refine (geom_ok _).bind fun G h => .pure ?_
  --> G : U;  h : ∀ {x : R}, 0 ≤ x → x ≤ (n •ᵤ Z +ᵤ t).val → Geo x G.val
  --> ⊢ ∃ G_1, Geo (n • |X| + t.val) G_1 ∧ (n • |X| + t.val) * G_1 ≤ n • |X| + (t +ᵤ (n •ᵤ Z +ᵤ t) *ᵤ ((n •ᵤ Z +ᵤ t) *ᵤ G)).val
  replace h := h (add_nonneg (nsmul_nonneg (abs_nonneg X) n) (nonneg t)) a.le
  --> h : Geo (n • |X| + t.val) G.val
  exact ⟨_, ⟨h.1, add_nonneg zero_le_one (mul_nonneg h.1 h.2), add_le_add le_rfl (mul_le_mul_of_nonneg_left h.3 h.1)⟩,
    le_of_eq_of_le (by rw [mul_one_add, add_assoc]) (add_le_add le_rfl ((Le.refl t).add (a.mul (a.mul (.refl G)))).le)⟩

def shrink (f : Option (ℕ → U)) (Z : U) (p n q : ℕ) (t : U) : Option U := do
  let f ← f
  pure ((← bump Z (p * (2 * q)) (ofJ (const (q / n)) *ᵤ (← bump Z (p * (2 * n)) (t +ᵤ f n)))) +ᵤ f q)

def Within (W : ℕ → ℕ → R) (X : R) (p q : ℕ) (t : U) := |W p q - 1| ≤ (p * (2 * q)) • |X| + val t

theorem Within.shrink {W p t f Z k} (H : Within W X p n t) (hZ : Le |X| Z) (G : Sat f fun f : ℕ → U => ∃ Λ : R, 0 ≤ re Λ ∧ ∀ m ≥ k, Le (W p m - Λ ^ m) (f m))
    (q) (hq : k ≤ n ∧ k ≤ q := by omega) : Sat (shrink f Z p n q t) (Within W X p q) := by
  refine G.bind fun f ⟨Λ, h0, h⟩ => (bump_ok hZ _ _).bind fun u ⟨_, a, b⟩ => (bump_ok hZ _ _).bind fun v ⟨_, c, d⟩ => .pure ?_
  --> G : Sat f✝ fun f => ∃ Λ, 0 ≤ re Λ ∧ ∀ m ≥ k, Le (W p m - Λ ^ m) (f m);  f : ℕ → U
  --> x✝² : ∃ Λ, 0 ≤ re Λ ∧ ∀ m ≥ k, Le (W p m - Λ ^ m) (f m);  Λ : R;  h0 : 0 ≤ re Λ
  --> h : ∀ m ≥ k, Le (W p m - Λ ^ m) (f m);  u : U
  --> x✝¹ : ∃ G, Geo ((p * (2 * n)) • |X| + (t +ᵤ f n).val) G ∧ ((p * (2 * n)) • |X| + (t +ᵤ f n).val) * G ≤ (p * (2 * n)) • |X| + u.val
  --> a : Geo ((p * (2 * n)) • |X| + (t +ᵤ f n).val) w✝¹
  --> b : ((p * (2 * n)) • |X| + (t +ᵤ f n).val) * w✝¹ ≤ (p * (2 * n)) • |X| + u.val;  v : U
  --> x✝ : ∃ G, Geo ((p * (2 * q)) • |X| + (ofJ (const (↑q / ↑n)) *ᵤ u).val) G ∧ ((p * (2 * q)) • |X| + (ofJ (const (↑q / ↑n)) *ᵤ u).val) * G ≤ (p * (2 * q)) • |X| + v.val
  --> c : Geo ((p * (2 * q)) • |X| + (ofJ (const (↑q / ↑n)) *ᵤ u).val) w✝
  --> d : ((p * (2 * q)) • |X| + (ofJ (const (↑q / ↑n)) *ᵤ u).val) * w✝ ≤ (p * (2 * q)) • |X| + v.val
  --> ⊢ Within W X p q (v +ᵤ f q)
  have add {x y z : R} {t u : U} (h : |x - 1| ≤ z + val t) (g : |x - y| ≤ val u) : |y - 1| ≤ z + val (t +ᵤ u) :=
    abs_congr (abs_sub_le' h g) (by ring) ((add_assoc ..).trans_le (add_le_add le_rfl (by round_up)))
  have h1 := add H (h n hq.1)
  --> h1 : |Λ ^ n - 1| ≤ (p * (2 * n)) • |X| + (t +ᵤ f n).val
  have h2 := lg_pow (h0.lt_of_ne' (ne_zero_pow (NeZero.ne n) (map_pow re Λ n ▸ (a.pos h1).ne')))
  --> h2 : ∀ (n : ℕ), 0 < (Λ ^ n).c000 ∧ |lg (Λ ^ n)| = n • |lg Λ|
  refine add ((c.abs_sub_one (h2 q).1 ?_).trans d) ((abs_sub_comm ..).trans_le (h q hq.2))
  --> ⊢ |lg (Λ ^ q)| ≤ (p * (2 * q)) • |X| + (ofJ (const (↑q / ↑n)) *ᵤ u).val
  have h3 := mul_le_mul_of_nonneg_left ((a.abs_lg h1).trans b) (const_nonneg (a := (q / n : ℚ)) (by positivity))
  --> h3 : const ↑(↑q / ↑n) * |lg (Λ ^ n)| ≤ const ↑(↑q / ↑n) * ((p * (2 * n)) • |X| + u.val)
  have e : const ((q / n : ℚ) : ℝ) * n = q := (const_mul ..).symm.trans (congrArg const (by simp [NeZero.ne n]))
  rw [(h2 _).2] at h3 ⊢
  --> h3 : const ↑(↑q / ↑n) * n • |lg Λ| ≤ const ↑(↑q / ↑n) * ((p * (2 * n)) • |X| + u.val)
  --> ⊢ q • |lg Λ| ≤ (p * (2 * q)) • |X| + (ofJ (const (↑q / ↑n)) *ᵤ u).val
  refine le_trans ?_ (add_le_add le_rfl ((le_const _).mul (.refl u)).le)
  --> ⊢ q • |lg Λ| ≤ (p * (2 * q)) • |X| + const ↑(↑q / ↑n) * u.val
  simp only [nsmul_eq_mul, Nat.cast_mul, ← e] at h3 ⊢
  --> h3 : const ↑(↑q / ↑n) * (↑n * |lg Λ|) ≤ const ↑(↑q / ↑n) * (↑p * (↑2 * ↑n) * |X| + u.val)
  --> ⊢ const ↑(↑q / ↑n) * ↑n * |lg Λ| ≤ ↑p * (↑2 * (const ↑(↑q / ↑n) * ↑n)) * |X| + const ↑(↑q / ↑n) * u.val
  convert h3 using 1 <;> ring

variable {h v x y : Type} [Fintype h] [Fintype v] [Fintype x] [Fintype y] [DecidableEq h] [DecidableEq v]
  [DecidableEq x] [DecidableEq y] {N : Net R h v x y} {S S' : Sd} {p : ℕ} {η : ℚ} {r : Rg}

def parity (N : Net R h v x y) (l : Fin p → h) := ∑ t, N.ph (l t)

theorem sects (H : Half N S S') (p) : Sects (parity N) (hoop p N.a) (N.rvec p) :=
  ⟨Sym4.hoop H.T.ud, fun l r => .sum fun u => (Gr.chain N.pv N.nv (fun t => N.ph (l t) + N.ph (r t)) (fun _ => False)
    (fun t u d => (H.a (l t) u (r t) d).congr) u u).par.congr (by simp only [sum_add_distrib, parity]; /-> ⊢ (N.pv u + (∑ x_1, N.ph (l x_1) + ∑ x_1, N.ph (r x_1)) + N.pv u) % 2 = (∑ x_1, N.ph (l x_1) + ∑ x_1, N.ph (r x_1)) % 2 -/ omega),
    fun l => .sum fun g => (Gr.chain N.py N.ny _ _ (fun t i j => H.left i (l t) j) g g).par.congr (by rw [parity]; /-> ⊢ (N.py g + ∑ t, N.ph (l t) + N.py g) % 2 = (∑ t, N.ph (l t)) % 2 -/ omega)⟩

def twist (τ : v → ℝ) (a : h → v → h → v → ℝ) (p : ℕ) := loop fun l u r d => τ u * pile (fun _ : Fin p => a) l u r d

theorem trace_twist (τ) (a : h → v → h → v → ℝ) : (twist τ a p ^ q).trace = ∑ u, (∏ t, τ (u t)) * (hoop q (tp a) ^ p) u u := by
  have (a : (Fin p → h) → v → _ → v → ℝ) (l u r d) : line (fun (_ : Fin q) l u r d => τ u * a l u r d) l u r d = (∏ t, τ (u t)) * line (fun _ => a) l u r d :=
    congrFun₂ (chain_smul (fun t => τ (u t)) fun t => Matrix.of fun l r => a l (u t) r (d t)) l r
  --> this : ∀ (a : (Fin p → h) → v → (Fin p → h) → v → ℝ) (l : Fin p → h) (u : Fin q → v) (r : Fin p → h) (d : Fin q → v), line (fun x l u r d => τ u * a l u r d) l u r d = (∏ t, τ (u t)) * line (fun x => a) l u r d
  rw [twist, hoop, loop_pow, loop_pow, ← pile_line]
  --> ⊢ (loop (line fun x l u r d => τ u * pile (fun x => a) l u r d)).trace = ∑ u, (∏ t, τ (u t)) * loop (pile fun s => line fun x => tp a) u u
  exact sum_comm.trans (sum_congr rfl fun _ _ => (sum_congr rfl fun _ _ => this ..).trans (Finset.mul_sum ..).symm)

theorem pow_taylor {t Λ : ℝ} (ht : θ * (1 + t) ≤ t) (t0 : 0 ≤ t) (h1 : 1 ≤ Λ) (z : ℝ) (n : ℕ) : ∃ c, z ^ n = 1 + n * (z - 1) + c * (z - 1) ^ 2 ∧
    (|z| ≤ θ → |c| ≤ (n - 1 : ℕ) + (n - 2 : ℕ) * t) ∧ (|z| ≤ Λ → |c| ≤ n ^ 2 * Λ ^ n) := by
  induction n with
  --> ⊢ ∃ c, z ^ 0 = 1 + ↑0 * (z - 1) + c * (z - 1) ^ 2 ∧ (|z| ≤ θ → |c| ≤ ↑(0 - 1) + ↑(0 - 2) * t) ∧ (|z| ≤ Λ → |c| ≤ ↑0 ^ 2 * Λ ^ 0)
  | zero => exact ⟨0, by simp⟩
  | succ n ih =>
    --> ih : ∃ c, z ^ n = 1 + ↑n * (z - 1) + c * (z - 1) ^ 2 ∧ (|z| ≤ θ → |c| ≤ ↑(n - 1) + ↑(n - 2) * t) ∧ (|z| ≤ Λ → |c| ≤ ↑n ^ 2 * Λ ^ n)
    --> ⊢ ∃ c, z ^ (n + 1) = 1 + ↑(n + 1) * (z - 1) + c * (z - 1) ^ 2 ∧ (|z| ≤ θ → |c| ≤ ↑(n + 1 - 1) + ↑(n + 1 - 2) * t) ∧ (|z| ≤ Λ → |c| ≤ ↑(n + 1) ^ 2 * Λ ^ (n + 1))
    obtain ⟨c, e, a, b⟩ := ih
    --> c : ℝ;  e : z ^ n = 1 + ↑n * (z - 1) + c * (z - 1) ^ 2;  a : |z| ≤ θ → |c| ≤ ↑(n - 1) + ↑(n - 2) * t
    --> b : |z| ≤ Λ → |c| ≤ ↑n ^ 2 * Λ ^ n
    refine ⟨z * c + n, by push_cast; linear_combination z * e, fun h => ?_, fun h => ?_⟩ <;> grw [abs_add_le, abs_mul, n.abs_cast, h]
    --> h : |z| ≤ θ  ⊢ θ * |c| + ↑n ≤ ↑(n + 1 - 1) + ↑(n + 1 - 2) * t
    · have := (abs_nonneg z).trans h
      --> this : 0 ≤ θ
      grw [a h, show n - 2 ≤ n - 1 by omega, show n + 1 - 2 = n - 1 by omega, n.add_sub_cancel]
      --> ⊢ θ * (↑(n - 1) + ↑(n - 1) * t) + ↑n ≤ ↑n + ↑(n - 1) * t
      linear_combination ((n - 1 : ℕ) : ℝ) * ht
    --> h : |z| ≤ Λ  ⊢ Λ * |c| + ↑n ≤ ↑(n + 1) ^ 2 * Λ ^ (n + 1)
    grw [b h]
    --> ⊢ Λ * (↑n ^ 2 * Λ ^ n) + ↑n ≤ ↑(n + 1) ^ 2 * Λ ^ (n + 1)
    push_cast
    --> ⊢ Λ * (↑n ^ 2 * Λ ^ n) + ↑n ≤ (↑n + 1) ^ 2 * Λ ^ (n + 1)
    linear_combination (n : ℝ) * one_le_pow₀ h1 (n := n + 1) + (by positivity : 0 ≤ (n + 1) * Λ ^ (n + 1))

theorem mom_le {t Λ C δ ε : ℝ} (hA : A.IsSymm) (H : Mom3 (mom A b) (1 - ε) (1 + ε)) (h0 : 70 * ε ≤ 1) (G : Gapped q A ε θ) (ht : θ * (1 + t) ≤ t ∧ 0 ≤ t)
    (h1 : 1 ≤ Λ) (hC : ∀ n, mom A b n ≤ C * Λ ^ n) {k : ℕ} (hδ : k ^ 2 * Λ ^ k * (Λ - 1 + 2 * ε) ^ 2 ≤ δ) : mom A b k ≤
    (1 + δ) * mom A b 0 + k * (mom A b 1 - mom A b 0) + ((k - 1 : ℕ) + (k - 2 : ℕ) * t) * (mom A b 0 - 2 * mom A b 1 + mom A b 2) := by
  obtain ⟨l, hl⟩ := exists_eig hA
  --> l : ι → ℝ;  hl : Eig A l
  obtain ⟨w, hw⟩ := hl.mom b
  --> w : ι → ℝ;  hw : ∀ (n : ℕ), mom A b n = ∑ i, w i ^ 2 * l i ^ n
  obtain ⟨h2, i, h3⟩ := hl.exists_ge H (by linarith)
  --> h2 : 0 < 1 + ε;  i : ι;  h3 : (1 - ε) / (1 + ε) ≤ l i
  obtain ⟨t0, n, n0, hn, G⟩ := G
  --> t0 : 0 ≤ θ;  n : ℕ;  n0 : 0 < n;  hn : n ≤ q
  --> G : (A ^ (2 * n)).trace - (1 - 2 * ε) ^ (2 * n) ≤ θ ^ (2 * n)
  have h4 : ∑ j ∈ univ.erase i, l j ^ (2 * n) ≤ θ ^ (2 * n) := by
    rw [sum_erase_eq_sub (mem_univ i), ← hl.trace]
    --> ⊢ (A ^ (2 * n)).trace - l i ^ (2 * n) ≤ θ ^ (2 * n)
    exact (sub_le_sub_left (pow_le_pow_left₀ (by linarith) (((le_div_iff₀ h2).2 (by linarith [sq_nonneg ε])).trans h3) _) _).trans G
  have h5 (j) (hj : j ≠ i) : |l j| ≤ θ := abs_le_of_sum_pow n0 t0 h4 (by simpa)
  have top (i) (w0 : w i ≠ 0) : |l i| ≤ Λ := by
    by_contra! hl
    --> hl : Λ < |l i|  ⊢ False
    rw [← one_lt_div (by positivity)] at hl
    --> hl : 1 < |l i| / Λ
    obtain ⟨m, hm⟩ := pow_unbounded_of_one_lt (C / w i ^ 2) (one_lt_pow₀ hl two_ne_zero)
    --> m : ℕ;  hm : C / w i ^ 2 < ((|l i| / Λ) ^ 2) ^ m
    rw [← pow_mul, div_pow, (even_two_mul m).pow_abs, div_lt_div_iff₀ (by positivity) (by positivity)] at hm
    --> hm : C * Λ ^ (2 * m) < l i ^ (2 * m) * w i ^ 2
    linarith only [hm, hC (2 * m), hw (2 * m),
      single_le_sum (fun i _ => mul_nonneg (sq_nonneg (w i)) (even_pow_nonneg (l i) m)) (mem_univ i)]
  have e0 := H.4.trans H.1
  --> e0 : 1 - ε ≤ 1 + ε
  replace h3 := ((le_div_iff₀ h2 (a := 1 - 2 * ε)).2 (by linarith only [sq_nonneg ε])).trans h3
  --> h3 : 1 - 2 * ε ≤ l i
  simp only [hw, Finset.mul_sum, ← sum_sub_distrib, ← sum_add_distrib]
  --> ⊢ ∑ i, w i ^ 2 * l i ^ k ≤ ∑ x, ((1 + δ) * (w x ^ 2 * l x ^ 0) + ↑k * (w x ^ 2 * l x ^ 1 - w x ^ 2 * l x ^ 0) + (↑(k - 1) + ↑(k - 2) * t) * (w x ^ 2 * l x ^ 0 - 2 * (w x ^ 2 * l x ^ 1) + w x ^ 2 * l x ^ 2))
  refine sum_le_sum fun j _ => if e : w j = 0 then by simp [e] else ?_
  --> j : ι;  x✝ : j ∈ univ;  e : ¬w j = 0
  --> ⊢ w j ^ 2 * l j ^ k ≤ (1 + δ) * (w j ^ 2 * l j ^ 0) + ↑k * (w j ^ 2 * l j ^ 1 - w j ^ 2 * l j ^ 0) + (↑(k - 1) + ↑(k - 2) * t) * (w j ^ 2 * l j ^ 0 - 2 * (w j ^ 2 * l j ^ 1) + w j ^ 2 * l j ^ 2)
  obtain ⟨c, g, a, b⟩ := pow_taylor ht.1 ht.2 h1 (l j) k
  --> H : Mom3 (mom A b✝) (1 - ε) (1 + ε);  hC : ∀ (n : ℕ), mom A b✝ n ≤ C * Λ ^ n
  --> hw : ∀ (n : ℕ), mom A b✝ n = ∑ i, w i ^ 2 * l i ^ n;  c : ℝ
  --> g : l j ^ k = 1 + ↑k * (l j - 1) + c * (l j - 1) ^ 2;  a : |l j| ≤ θ → |c| ≤ ↑(k - 1) + ↑(k - 2) * t
  --> b : |l j| ≤ Λ → |c| ≤ ↑k ^ 2 * Λ ^ k
  suffices c * (l j - 1) ^ 2 ≤ δ + ((k - 1 : ℕ) + (k - 2 : ℕ) * t) * (l j - 1) ^ 2 by linear_combination w j ^ 2 * (g + this)
  have := ht.2
  --> this : 0 ≤ t
  by_cases h : j = i
  --> h : j = i
  · refine le_add_of_le_of_nonneg (le_trans (mul_le_mul (le_of_abs_le (b (top j e))) (sq_le_sq' ?_ ?_) (sq_nonneg _) (by positivity)) hδ) (by positivity) <;>
      linarith only [congrArg l h, h3, h1, e0, le_of_abs_le (top j e)]
  --> h : ¬j = i
  exact le_add_of_nonneg_of_le (le_trans (by positivity) hδ) (by grw [le_of_abs_le (a (h5 j h))])

def even (S : Sd) (η : ℚ) (r : Rg) (q : ℕ) : Option (ℚ × (ℕ → ℚ)) := do
  let hi ← high [] S.θe S.F η r.p
  let ε := (← high (S.few 0) S.θ S.F η r.p) + 1 - 2 * low η r.p
  let θ := root ((← r.tor r.q) - low ε r.q) (2 * r.q)
  need (r.q ≤ q ∧ 0 < r.q ∧ low η r.p ≤ 1 ∧ 70 * ε ≤ 1 ∧ 3 * θ ≤ 2)
  let f (n : ℕ) := (1 + n ^ 2 * up (r.Λ ^ n) * (r.Λ - 1 + 2 * ε) ^ 2) * hi + (n - 2 : ℕ) * (1 + 2 * (θ / (1 - θ))) * (hi - low η r.p)
  pure (1 + (f (2 * 2 * q) + 17 * hi) / 2 - 9 * low η r.p + 1225 * ε ^ 2 + up (θ ^ (2 * q)), f)

theorem even_ok (H : Base N S S' η) (G : r.OK N η) (q) :
    Sat (even S η r q) fun t => ((sector (parity N.T) * (hoop (2 * q) N.T.a).map re) ^ (2 * r.p)).trace ≤ (t.1 : ℝ) ∧ ∀ n, ∀ j ≤ n, N.ecyl r.p j ≤ t.2 n := by
  refine (H.ecyl _).bind fun he ⟨p0, e⟩ => (H.cyl _).bind fun hi ⟨_, c⟩ => (G.tor_ok _).bind fun W hW => .need fun ⟨q1, q0, h0, h1, h2⟩ => .pure ?_
  --> he : ℚ;  x✝² : 0 < r.p ∧ Mom3 (N.ecyl r.p) ↑(low η r.p) ↑he;  p0 : 0 < r.p
  --> e : Mom3 (N.ecyl r.p) ↑(low η r.p) ↑he;  hi : ℚ;  x✝¹ : 0 < r.p ∧ Mom3 (N.cyl r.p) ↑(low η r.p) ↑hi
  --> left✝ : 0 < r.p;  c : Mom3 (N.cyl r.p) ↑(low η r.p) ↑hi;  W : ℚ;  hW : N.tor r.p r.q ≤ ↑W
  --> x✝ : r.q ≤ q ∧ 0 < r.q ∧ low η r.p ≤ 1 ∧ 70 * (hi + 1 - 2 * low η r.p) ≤ 1 ∧ 3 * root (W - low (hi + 1 - 2 * low η r.p) r.q) (2 * r.q) ≤ 2
  --> q1 : r.q ≤ q;  q0 : 0 < r.q;  h0 : low η r.p ≤ 1;  h1 : 70 * (hi + 1 - 2 * low η r.p) ≤ 1
  --> h2 : 3 * root (W - low (hi + 1 - 2 * low η r.p) r.q) (2 * r.q) ≤ 2  ⊢ (long)
  have s (n) := (sects H.T.1 n).sect
  --> s : ∀ (n : ℕ), Sect (parity N.T) ((hoop n N.T.a).map ⇑re) (⇑re ∘ N.T.rvec n)  ⊢ (long)
  have le (n) : N.ecyl r.p n ≤ N.cyl r.p n := (H.sects n).sect.trace_le p0
  have tr (n) := (trace_twist (p := 2 * r.p) (q := n) ((-1) ^ N.pv ·) N.a0).trans <|
    .trans (by simp only [prod_pow_eq_pow_sum, N.T.re_hoop]; rfl) (trace_sector (s n) (q := 2 * r.p) (by omega))
  --> tr : ∀ (n : ℕ), (twist (fun x_1 => (-1) ^ N.pv x_1) N.a0 (2 * r.p) ^ n).trace = 2 * ((sector (parity N.T) * (hoop n N.T.a).map ⇑re) ^ (2 * r.p)).trace - ((hoop n N.T.a).map ⇑re ^ (2 * r.p)).trace
  --> ⊢ (long)
  have mo (n) : _ = 2 * N.ecyl r.p n - N.cyl r.p n := (twisted N.left0 N.a0 ((-1) ^ N.py ·) ((-1) ^ N.pv ·) (2 * r.p) n).symm.trans <|
    .trans (by simp only [prod_pow_eq_pow_sum, ← pow_add, N.re_row]; rfl) (trace_sector (H.sects n).sect (by omega))
  --> mo : ∀ (n : ℕ), mom (loop fun l u r_1 d => (-1) ^ N.pv u * pile (fun x_1 => N.a0) l u r_1 d) (rv fun g l k => (-1) ^ N.py g * edge (fun x_1 => N.left0) g l k) n = 2 * N.ecyl r.p n - N.cyl r.p n
  --> ⊢ (long)
  have tt (n) : ((hoop (2 * n) N.T.a).map re ^ (2 * r.p)).trace = N.tor r.p n := N.T.re_hoop ▸ N.T_tor
  have cv := IsMom.convex (N.cyl_eq (p := r.p) ▸ isMom H.sym0.hoop _)
  --> cv : 2 * N.cyl r.p 1 ≤ N.cyl r.p 0 + N.cyl r.p 2  ⊢ (long)
  obtain ⟨ε, g⟩ : ∃ ε, hi + 1 - 2 * low η r.p = ε := ⟨_, rfl⟩
  rw [g] at h1 h2 ⊢
  --> h2 : 3 * root (W - low ε r.q) (2 * r.q) ≤ 2;  h1 : 70 * ε ≤ 1  ⊢ (long)
  rify at h0 h1 h2 g
  --> h0 : ↑(low η r.p) ≤ 1;  h1 : 70 * ↑ε ≤ 1;  h2 : 3 * ↑(root (W - low ε r.q) (2 * r.q)) ≤ 2
  --> g : ↑hi + 1 - 2 * ↑(low η r.p) = ↑ε  ⊢ (long)
  have ⟨c1, c2⟩ : Mom3 (N.cyl r.p) (1 - ε) (1 + ε) ∧ Mom3 (fun n => 2 * N.ecyl r.p n - N.cyl r.p n) (1 - ε) (1 + ε) := by
    constructor <;> constructor <;> linarith only [g, h0, cv, c.1, e.2, c.3, e.4, le 0, le 1, le 2]
  have ga := gapped (η := ε) q0 q1 hW
  --> ga : Gapped q (hoop (2 * r.p) N.a0) ↑ε ↑(root (W - low ε r.q) (2 * r.q))  ⊢ (long)
  have gb : Gapped q (twist ((-1) ^ N.pv ·) N.a0 (2 * r.p)) ε _ :=
    gapped (W := W) q0 q1 (by linarith only [tr (2 * r.q), tt r.q, hW, (s (2 * r.q)).trace_le p0])
  --> gb : Gapped q (twist (fun x_1 => (-1) ^ N.pv x_1) N.a0 (2 * r.p)) ↑ε ↑(root (W - low ε r.q) (2 * r.q))
  --> ⊢ (long)
  have sy : (twist ((-1) ^ N.pv ·) N.a0 (2 * r.p)).IsSymm := Sym4.loop fun u l d r => congrArg (_ * ·) (Sym4.line (fun _ => H.sym0) u l d r)
  generalize root _ _ = θ at ga gb h2 ⊢
  --> θ : ℚ;  ga : Gapped q (hoop (2 * r.p) N.a0) ↑ε ↑θ
  --> gb : Gapped q (twist (fun x_1 => (-1) ^ N.pv x_1) N.a0 (2 * r.p)) ↑ε ↑θ;  h2 : 3 * ↑θ ≤ 2  ⊢ (long)
  have a := trace_le H.sym0.hoop (N.cyl_eq ▸ c1) h1 h2 ga
  --> a : 2 * (hoop (2 * r.p) N.a0 ^ (2 * q)).trace ≤ mom (hoop (2 * r.p) N.a0) (⇑re ∘ N.rvec (2 * r.p)) (2 * 2 * q) + 8 * mom (hoop (2 * r.p) N.a0) (⇑re ∘ N.rvec (2 * r.p)) 0 - 18 * mom (hoop (2 * r.p) N.a0) (⇑re ∘ N.rvec (2 * r.p)) 1 + 9 * mom (hoop (2 * r.p) N.a0) (⇑re ∘ N.rvec (2 * r.p)) 2 + 2 + 2450 * ↑ε ^ 2 + 2 * ↑θ ^ (2 * q)
  --> ⊢ (long)
  have b := trace_le sy (funext mo ▸ c2) h1 h2 gb
  rw [← N.cyl_eq, ← Net.tor] at a
  --> a : 2 * N.tor r.p q ≤ N.cyl r.p (2 * 2 * q) + 8 * N.cyl r.p 0 - 18 * N.cyl r.p 1 + 9 * N.cyl r.p 2 + 2 + 2450 * ↑ε ^ 2 + 2 * ↑θ ^ (2 * q)
  --> ⊢ (long)
  rw [tr, tt] at b
  simp only [twist, mo] at b
  --> b : 2 * (2 * ((sector (parity N.T) * (hoop (2 * q) N.T.a).map ⇑re) ^ (2 * r.p)).trace - N.tor r.p q) ≤ 2 * N.ecyl r.p (2 * 2 * q) - N.cyl r.p (2 * 2 * q) + 8 * (2 * N.ecyl r.p 0 - N.cyl r.p 0) - 18 * (2 * N.ecyl r.p 1 - N.cyl r.p 1) + 9 * (2 * N.ecyl r.p 2 - N.cyl r.p 2) + 2 + 2450 * ↑ε ^ 2 + 2 * ↑θ ^ (2 * q)
  --> ⊢ (long)
  have ce := (H.isMom p0).convex
  --> ce : 2 * N.ecyl r.p 1 ≤ N.ecyl r.p 0 + N.ecyl r.p 2  ⊢ (long)
  have e0 : 0 ≤ (he : ℝ) - low η r.p := by linarith only [e.1, e.4]
  refine (and_iff_right_of_imp fun h => ?_).2 fun n j hj => ?_
  --> N : Net R h✝ v x y
  --> h : ∀ (n j : ℕ), j ≤ n → N.ecyl r.p j ≤ ↑((1 + ((fun n => (1 + ↑n ^ 2 * up (r.Λ ^ n) * (r.Λ - 1 + 2 * ε) ^ 2) * he + ↑(n - 2) * (1 + 2 * (θ / (1 - θ))) * (he - low η r.p)) (2 * 2 * q) + 17 * he) / 2 - 9 * low η r.p + 1225 * ε ^ 2 + up (θ ^ (2 * q)), fun n => (1 + ↑n ^ 2 * up (r.Λ ^ n) * (r.Λ - 1 + 2 * ε) ^ 2) * he + ↑(n - 2) * (1 + 2 * (θ / (1 - θ))) * (he - low η r.p)).2 n)
  --> ⊢ … ≤ ↑(1 + ((fun n => (1 + ↑n ^ 2 * up (r.Λ ^ n) * (r.Λ - 1 + 2 * ε) ^ 2) * he + ↑(n - 2) * (1 + 2 * (θ / (1 - θ))) * (he - low η r.p)) (2 * 2 * q) + 17 * he) / 2 - 9 * low η r.p + 1225 * ε ^ 2 + up (θ ^ (2 * q)), fun n => (1 + ↑n ^ 2 * up (r.Λ ^ n) * (r.Λ - 1 + 2 * ε) ^ 2) * he + ↑(n - 2) * (1 + 2 * (θ / (1 - θ))) * (he - low η r.p)).1
  · have := h (2 * 2 * q) _ le_rfl
    --> this : N.ecyl r.p (2 * 2 * q) ≤ ↑((1 + ((fun n => (1 + ↑n ^ 2 * up (r.Λ ^ n) * (r.Λ - 1 + 2 * ε) ^ 2) * he + ↑(n - 2) * (1 + 2 * (θ / (1 - θ))) * (he - low η r.p)) (2 * 2 * q) + 17 * he) / 2 - 9 * low η r.p + 1225 * ε ^ 2 + up (θ ^ (2 * q)), fun n => (1 + ↑n ^ 2 * up (r.Λ ^ n) * (r.Λ - 1 + 2 * ε) ^ 2) * he + ↑(n - 2) * (1 + 2 * (θ / (1 - θ))) * (he - low η r.p)).2 (2 * 2 * q))
    dsimp only at this ⊢
    --> this : N.ecyl r.p (2 * 2 * q) ≤ ↑((1 + ↑(2 * 2 * q) ^ 2 * up (r.Λ ^ (2 * 2 * q)) * (r.Λ - 1 + 2 * ε) ^ 2) * he + ↑(2 * 2 * q - 2) * (1 + 2 * (θ / (1 - θ))) * (he - low η r.p))
    --> ⊢ … ≤ ↑(1 + ((1 + ↑(2 * 2 * q) ^ 2 * up (r.Λ ^ (2 * 2 * q)) * (r.Λ - 1 + 2 * ε) ^ 2) * he + ↑(2 * 2 * q - 2) * (1 + 2 * (θ / (1 - θ))) * (he - low η r.p) + 17 * he) / 2 - 9 * low η r.p + 1225 * ε ^ 2 + up (θ ^ (2 * q)))
    grw [← le_up (θ ^ _)]
    --> ⊢ … ≤ ↑(… + θ ^ (2 * q))
    push_cast at this ⊢
    --> this : N.ecyl r.p (4 * q) ≤ (1 + (4 * ↑q) ^ 2 * ↑(up (r.Λ ^ (4 * q))) * (↑r.Λ - 1 + 2 * ↑ε) ^ 2) * ↑he + ↑(4 * q - 2) * (1 + 2 * (↑θ / (1 - ↑θ))) * (↑he - ↑(low η r.p))
    --> ⊢ … ≤ 1 + ((1 + (4 * ↑q) ^ 2 * ↑(up (r.Λ ^ (4 * q))) * (↑r.Λ - 1 + 2 * ↑ε) ^ 2) * ↑he + ↑(4 * q - 2) * (1 + 2 * (↑θ / (1 - ↑θ))) * (↑he - ↑(low η r.p)) + 17 * ↑he) / 2 - 9 * ↑(low η r.p) + 1225 * ↑ε ^ 2 + ↑θ ^ (2 * q)
    linarith only [a, b, this, e.1, e.2, e.3]
  --> n j : ℕ;  hj : j ≤ n
  --> ⊢ N.ecyl r.p j ≤ ↑((1 + ((fun n => (1 + ↑n ^ 2 * up (r.Λ ^ n) * (r.Λ - 1 + 2 * ε) ^ 2) * he + ↑(n - 2) * (1 + 2 * (θ / (1 - θ))) * (he - low η r.p)) (2 * 2 * q) + 17 * he) / 2 - 9 * low η r.p + 1225 * ε ^ 2 + up (θ ^ (2 * q)), fun n => (1 + ↑n ^ 2 * up (r.Λ ^ n) * (r.Λ - 1 + 2 * ε) ^ 2) * he + ↑(n - 2) * (1 + 2 * (θ / (1 - θ))) * (he - low η r.p)).2 n)
  push_cast
  --> ⊢ N.ecyl r.p j ≤ (1 + ↑n ^ 2 * ↑(up (r.Λ ^ n)) * (↑r.Λ - 1 + 2 * ↑ε) ^ 2) * ↑he + ↑(n - 2) * (1 + 2 * (↑θ / (1 - ↑θ))) * (↑he - ↑(low η r.p))
  have t1 : 0 < 1 - (θ : ℝ) := by linarith only [h2]
  have ht : (θ : ℝ) * (1 + θ / (1 - θ)) ≤ θ / (1 - θ) ∧ _ := ⟨le_of_eq (by field_simp; ring), div_nonneg ga.1 t1.le⟩
  --> ht : ↑θ * (1 + ↑θ / (1 - ↑θ)) ≤ ↑θ / (1 - ↑θ) ∧ 0 ≤ ↑θ / (1 - ↑θ)
  have l1 := G.one
  --> l1 : 1 ≤ ↑r.Λ
  have hδ : (j : ℝ) ^ 2 * r.Λ ^ j * (r.Λ - 1 + 2 * ε) ^ 2 ≤ n ^ 2 * up (r.Λ ^ n) * (r.Λ - 1 + 2 * ε) ^ 2 := by
    clear * - l1 hj; grw [← le_up]; push_cast; generalize (r.Λ : ℝ) = Λ at *; /-> Λ : ℝ;  l1 : 1 ≤ Λ  ⊢ ↑j ^ 2 * Λ ^ j * (Λ - 1 + 2 * ↑ε) ^ 2 ≤ ↑n ^ 2 * Λ ^ n * (Λ - 1 + 2 * ↑ε) ^ 2 -/ gcongr
  have d0 := le_trans (by generalize (r.Λ : ℝ) = Λ at l1 ⊢; positivity : (0 : ℝ) ≤ _) hδ
  --> d0 : 0 ≤ ↑n ^ 2 * ↑(up (r.Λ ^ n)) * (↑r.Λ - 1 + 2 * ↑ε) ^ 2
  have a := mom_le H.sym0.hoop (N.cyl_eq ▸ c1) h1 ga ht l1 (N.cyl_eq ▸ G.cyl) hδ
  have b := mom_le (C := r.hi) sy (funext mo ▸ c2) h1 gb ht l1 (fun n => (mo n).trans_le (by linarith only [le n, G.cyl n])) hδ
  rw [← N.cyl_eq] at a
  --> a : N.cyl r.p j ≤ (1 + ↑n ^ 2 * ↑(up (r.Λ ^ n)) * (↑r.Λ - 1 + 2 * ↑ε) ^ 2) * N.cyl r.p 0 + ↑j * (N.cyl r.p 1 - N.cyl r.p 0) + (↑(j - 1) + ↑(j - 2) * (↑θ / (1 - ↑θ))) * (N.cyl r.p 0 - 2 * N.cyl r.p 1 + N.cyl r.p 2)
  simp only [twist, mo] at b
  --> b : 2 * N.ecyl r.p j - N.cyl r.p j ≤ (1 + ↑n ^ 2 * ↑(up (r.Λ ^ n)) * (↑r.Λ - 1 + 2 * ↑ε) ^ 2) * (2 * N.ecyl r.p 0 - N.cyl r.p 0) + ↑j * (2 * N.ecyl r.p 1 - N.cyl r.p 1 - (2 * N.ecyl r.p 0 - N.cyl r.p 0)) + (↑(j - 1) + ↑(j - 2) * (↑θ / (1 - ↑θ))) * (2 * N.ecyl r.p 0 - N.cyl r.p 0 - 2 * (2 * N.ecyl r.p 1 - N.cyl r.p 1) + (2 * N.ecyl r.p 2 - N.cyl r.p 2))
  generalize (θ : ℝ) / _ = t at a b ht ⊢
  --> t : ℝ;  a : N.cyl r.p j ≤ … + (↑(j - 1) + ↑(j - 2) * t) * …
  --> b : 2 * N.ecyl r.p j - N.cyl r.p j ≤ … + (↑(j - 1) + ↑(j - 2) * t) * …;  ht : ↑θ * (1 + t) ≤ t ∧ 0 ≤ t
  --> ⊢ N.ecyl r.p j ≤ … + ↑(n - 2) * (1 + 2 * t) * (↑he - ↑(low η r.p))
  generalize (n : ℝ) ^ 2 * _ * _ = δ at a b d0 ⊢
  --> δ : ℝ;  a : N.cyl r.p j ≤ (1 + δ) * N.cyl r.p 0 + ↑j * (N.cyl r.p 1 - N.cyl r.p 0) + …
  --> b : 2 * N.ecyl r.p j - N.cyl r.p j ≤ (1 + δ) * (2 * N.ecyl r.p 0 - N.cyl r.p 0) + … + …;  d0 : 0 ≤ δ
  --> ⊢ N.ecyl r.p j ≤ (1 + δ) * ↑he + ↑(n - 2) * (1 + 2 * t) * (↑he - ↑(low η r.p))
  have t0 := ht.2
  --> t0 : 0 ≤ t
  grw [← hj]
  --> ⊢ N.ecyl r.p j ≤ (1 + δ) * ↑he + ↑(j - 2) * (1 + 2 * t) * (↑he - ↑(low η r.p))
  have := mul_le_mul_of_nonneg_left e.1 d0
  --> this : δ * N.ecyl r.p 0 ≤ δ * ↑he
  rcases j with _ | _ | j
  --> hj : 0 ≤ n
  --> hδ : ↑0 ^ 2 * ↑r.Λ ^ 0 * (↑r.Λ - 1 + 2 * ↑ε) ^ 2 ≤ ↑n ^ 2 * ↑(up (r.Λ ^ n)) * (↑r.Λ - 1 + 2 * ↑ε) ^ 2
  --> a : N.cyl r.p 0 ≤ (1 + δ) * N.cyl r.p 0 + ↑0 * (N.cyl r.p 1 - N.cyl r.p 0) + (↑(0 - 1) + ↑(0 - 2) * t) * …
  --> b : 2 * N.ecyl r.p 0 - N.cyl r.p 0 ≤ … + ↑0 * … + (↑(0 - 1) + ↑(0 - 2) * t) * …
  --> ⊢ N.ecyl r.p 0 ≤ (1 + δ) * ↑he + ↑(0 - 2) * (1 + 2 * t) * (↑he - ↑(low η r.p))
  iterate 2 norm_num at a b ⊢; linarith only [a, b, this, e.1, e.3, ce]
  --> hj : j + 1 + 1 ≤ n;  hδ : ↑(j + 1 + 1) ^ 2 * ↑r.Λ ^ (j + 1 + 1) * (↑r.Λ - 1 + 2 * ↑ε) ^ 2 ≤ …
  --> a : N.cyl r.p (j + 1 + 1) ≤ (1 + δ) * N.cyl r.p 0 + ↑(j + 1 + 1) * (N.cyl r.p 1 - N.cyl r.p 0) + (↑(j + 1 + 1 - 1) + ↑(j + 1 + 1 - 2) * t) * …
  --> b : 2 * N.ecyl r.p (j + 1 + 1) - N.cyl r.p (j + 1 + 1) ≤ … + ↑(j + 1 + 1) * … + (↑(j + 1 + 1 - 1) + ↑(j + 1 + 1 - 2) * t) * …
  --> ⊢ N.ecyl r.p (j + 1 + 1) ≤ (1 + δ) * ↑he + ↑(j + 1 + 1 - 2) * (1 + 2 * t) * (↑he - ↑(low η r.p))
  push_cast [add_assoc j, show j + 2 - 1 = j + 1 from rfl] at a b ⊢
  --> a : N.cyl r.p (j + 2) ≤ (1 + δ) * N.cyl r.p 0 + (↑j + 2) * (N.cyl r.p 1 - N.cyl r.p 0) + (↑j + 1 + ↑j * t) * …
  --> b : 2 * N.ecyl r.p (j + 2) - N.cyl r.p (j + 2) ≤ … + (↑j + 2) * … + (↑j + 1 + ↑j * t) * …
  --> ⊢ N.ecyl r.p (j + 2) ≤ (1 + δ) * ↑he + ↑j * (1 + 2 * t) * (↑he - ↑(low η r.p))
  linear_combination a / 2 + b / 2 + this + (j * t) * e.1 + (j * (1 + 2 * t)) * e.2 + (j + 1 + j * t) * e.3

def gaps (S : Sd) (η : ℚ) (b : Rg) (m m' p : ℕ) : Option Gaps := do
  let g ← CT.gaps S η b m m' p
  let s ← b.next S η (m' / 2)
  let e ← even S η s s.q
  need (s.p ≤ p)
  pure ⟨g.r, g.θ, fun n ε => root (e.2 n - low ε s.p) (2 * s.p)⟩

theorem _root_.CT.Base.gaps' (H : Base N S S' η) (G : r.OK N.T η) (m m' p) : Sat (gaps S η r m m' p) (Gaps.OK N η p) :=
  (H.gaps G _ _ _).bind fun _ g => (H.next G _).bind fun _ s => (even_ok H s _).bind fun _ e => .need fun h =>
    .pure ⟨g.1, g.2, g.3, fun n _ j hj => gapped s.pos h (e.2 n j hj)⟩

def wrap (S S' : Sd) (η : ℚ) (r s : Rg) (τ : U) (p q : ℕ) : Option (ℕ → U) := do
  let hi ← high (S.few 0) S.θ S.F η p
  let ε := up ((hi - low η p) / 2)
  need (r.p ≤ q ∧ s.p ≤ q ∧ 0 ≤ 1 - 2 * ε ∧ (1 - 2 * ε) * hi < low η p)
  excited (paired (q / 2 - 1) τ) ε (root ((← even S' η s p).1 - low ε s.p) (2 * s.p)) (root ((← r.tor p) - low ε r.p) (2 * r.p))

def W (N : Net R h v x y) (p q : ℕ) := (hoop (2 * p) N.a ^ (2 * q)).trace

theorem wrap_ok {s : Rg} {τ} (H : Base N S S' η) (hr : r.OK N.T η) (hs : s.OK N.T η) (G : JM (Sch 2) (hoop (2 * p) N.a) (val τ)) (hn : 2 ≤ n) :
    Sat (wrap S S' η r s τ p n) fun f => ∃ Λ : R, 0 ≤ re Λ ∧ ∀ m ≥ n, Le (W N p m - Λ ^ m) (f m) :=
  (H.cyl _).bind fun hi ⟨_, c⟩ => .need fun ⟨h1, h2, h3, h4⟩ => (even_ok H.T hs _).bind fun _ a => (hr.tor_ok _).bind fun _ b =>
    excited_ok (paired_ok G (sects H.1 _) hn) (sects H.1 _) (by
      --> ⊢ (1 - 2 * ↑(up ((hi - low η p) / 2))) * mom ((hoop (2 * p) N.a).map ⇑re) (⇑re ∘ N.rvec (2 * p)) 0 < mom ((hoop (2 * p) N.a).map ⇑re) (⇑re ∘ N.rvec (2 * p)) 1
      rw [N.re_hoop, ← N.cyl_eq]; /-> ⊢ (1 - 2 * ↑(up ((hi - low η p) / 2))) * N.cyl p 0 < N.cyl p 1 -/ exact (mul_le_mul_of_nonneg_left c.1 (mod_cast h3)).trans_lt (lt_of_lt_of_le (mod_cast h4) c.2))
      (gapped hr.pos h1 (by rwa [N.re_hoop, ← Net.tor, ← N.T_tor])) (gapped hs.pos h2 a.1)

theorem Within.swap {t} (H : Within (W N) X p q t) : Within (W N.T) X q p t := by
  rwa [Within, show q * (2 * p) = p * (2 * q) by ring, show W N.T q p = W N p q from hoop_tp N.a ..]

def descend (S S' : Sd) (η : ℚ) (r s r' s' : Rg) (a Z : U) (p q k : ℕ) (t : U) : Option U := do
  let f p := shrink (wrap S S' η r' s' (S'.ring a (2 * p)) p q) Z p
  let t ← f (p + k) (q + 11) (q + 2) t
  let t ← shrink (wrap S' S η r s (S.ring a (2 * (q + 2))) (q + 2) p) Z (q + 2) (p + k) p t
  f p (q + 2) q t

variable [NeZero p] [NeZero q]

theorem pad (G : Tame N p q t X Y) (i j) : Tame N (p + i) (q + j) t X Y :=
  ⟨(G.hub · |>.up le_self_add le_self_add), (G.top · |>.up le_self_add), (G.left · |>.up le_self_add)⟩

theorem Within.descend {s r' s' : Rg} {a Z t k M M'} (T : Tame N 2 2 (val a) M M') (H : Within (W N) X (p + k) (q + 11) t) (hZ : Le |X| Z) (B : Base N S S' η)
    (hr : r.OK N η) (hs : s.OK N η) (hr' : r'.OK N.T η) (hs' : s'.OK N.T η) (hp : 2 ≤ p) (hq : 2 ≤ q) :
    Sat (descend S S' η r s r' s' a Z p q k t) (Within (W N) X p q) :=
  have f (i) := wrap_ok (p := p + i) B hr' hs' (B.col.ring.hoop B.T.ud (Hoop.ops T.T.hub) (by omega)) hq
  (H.shrink hZ (f k) _).bind fun _ H => (H.swap.shrink hZ (wrap_ok B.T hr hs (B.row.ring.hoop B.ud (Hoop.ops T.hub) (by omega)) hp) _).bind fun _ H =>
    H.swap.shrink hZ (f 0) _

end

end CT.Descent
end

section -- CT.Thin
/-! At order zero, `E X ^ n Eᵀ` decays, because `Eᵀ E` is even and nearly orthogonal to the top eigenvector of `chan X`. -/
set_option maxHeartbeats 60000

namespace CT

open Finset Matrix Jet

variable {h v x y : Type} [Fintype h] [Fintype v] [Fintype x] [Fintype y] [DecidableEq h] [DecidableEq v]
  [DecidableEq x] [DecidableEq y] {n : ℕ} {θ d : ℝ}

theorem mom_thin {T : Matrix x x ℝ} {a b} {Λ g e : ℝ} (hT : T.IsSymm) (H : Mom3 (mom T b) (1 - 1e-9) (1 + 1e-9))
    (h1 : Second (fun _ => True) T θ) (h2 : θ ≤ 1 / 2) (h3 : Opn T Λ) (h4 : 1 ≤ Λ) (h5 : Len a g) (h6 : |a ⬝ᵥ b| ≤ e * g) :
    mom T a n ≤ (θ ^ n + (1.001 * e + 0.001) ^ 2) * (g ^ 2 * Λ ^ n) := by
  obtain ⟨l, hl⟩ := exists_eig hT
  --> l : x → ℝ;  hl : Eig T l
  obtain ⟨u, w, hu, hw, hd⟩ := hl.dot a b
  --> u w : x → ℝ;  hu : ∀ (n : ℕ), mom T a n = ∑ i, u i ^ 2 * l i ^ n
  --> hw : ∀ (n : ℕ), mom T b n = ∑ i, w i ^ 2 * l i ^ n;  hd : a ⬝ᵥ b = u ⬝ᵥ w
  obtain ⟨-, i, hi⟩ := hl.exists_ge H (by norm_num)
  --> i : x;  hi : (1 - 1e-9) / (1 + 1e-9) ≤ l i
  have k (j) (hj : j ∈ univ.erase i) := hl.second h1 i j (ne_of_mem_erase hj) (lt_abs.2 (.inl (h2.trans_lt (hi.trans_lt' (by norm_num)))))
  --> k : ∀ j ∈ univ.erase i, |l j| ≤ θ
  obtain ⟨g0, h5⟩ := len_iff.1 h5
  --> g0 : 0 ≤ g;  h5 : a ⬝ᵥ a ≤ g ^ 2
  rw [← mom_zero T, hu] at h5
  --> h5 : ∑ i, u i ^ 2 * l i ^ 0 ≤ g ^ 2
  simp only [pow_zero, mul_one] at h5
  --> h5 : ∑ x, u x ^ 2 ≤ g ^ 2
  replace h5 := (sum_le_univ_sum_of_nonneg (s := univ.erase i) fun _ => sq_nonneg _).trans h5
  --> h5 : ∑ x ∈ univ.erase i, u x ^ 2 ≤ g ^ 2
  have B : ∑ j ∈ univ.erase i, w j ^ 2 ≤ 0.0002 ^ 2 := by
    refine le_trans (b := 4 * (mom T b 0 - 2 * mom T b 1 + mom T b 2)) ?_ (by linarith only [H.1, H.2, H.3])
    --> ⊢ ∑ j ∈ univ.erase i, w j ^ 2 ≤ 4 * (mom T b 0 - 2 * mom T b 1 + mom T b 2)
    simp only [hw, Finset.mul_sum, ← sum_sub_distrib, ← sum_add_distrib]
    --> ⊢ ∑ j ∈ univ.erase i, w j ^ 2 ≤ ∑ i, 4 * (w i ^ 2 * l i ^ 0 - 2 * (w i ^ 2 * l i ^ 1) + w i ^ 2 * l i ^ 2)
    refine (sum_le_sum fun j hj => ?_).trans (sum_le_univ_sum_of_nonneg fun j => by linarith only [sq_nonneg (w j * (l j - 1))])
    --> j : x;  hj : j ∈ univ.erase i
    --> ⊢ w j ^ 2 ≤ 4 * (w j ^ 2 * l j ^ 0 - 2 * (w j ^ 2 * l j ^ 1) + w j ^ 2 * l j ^ 2)
    linear_combination 4 * w j ^ 2 * (le_of_abs_le (k j hj) + h2) + sq_nonneg (w j * (2 * l j - 1))
  have C : 0.9999 ≤ |w i| := le_of_sq_le_sq (by
    --> ⊢ 0.9999 ^ 2 ≤ |w i| ^ 2
    have := hw 0
    --> this : mom T b 0 = ∑ i, w i ^ 2 * l i ^ 0
    simp only [pow_zero, mul_one, ← add_sum_erase _ _ (mem_univ i)] at this
    --> this : mom T b 0 = w i ^ 2 + ∑ x ∈ univ.erase i, w x ^ 2
    linarith only [sq_abs (w i), this, B, (isMom hT b).convex, H.2, H.3]) (abs_nonneg _)
  have D : |∑ j ∈ univ.erase i, u j * w j| ≤ g * 0.0002 :=
    abs_le_of_sq_le_sq (by grw [sum_mul_sq_le_sq_mul_sq, h5, B, mul_pow]) (by positivity)
  rw [sum_erase_eq_sub (mem_univ i), ← dotProduct, ← hd, abs_sub_comm] at D
  --> D : |u i * w i - a ⬝ᵥ b| ≤ g * 2e-4
  grw [← abs_sub_abs_le_abs_sub, abs_mul, ← C] at D
  --> D : |u i| * 0.9999 - |a ⬝ᵥ b| ≤ g * 2e-4
  have := h1.1
  --> this : 0 ≤ θ
  have E : ∑ j ∈ univ.erase i, u j ^ 2 * l j ^ n ≤ g ^ 2 * θ ^ n * Λ ^ n := by
    grw [← one_le_pow₀ h4, mul_one, ← h5, Finset.sum_mul]
    --> ⊢ ∑ j ∈ univ.erase i, u j ^ 2 * l j ^ n ≤ ∑ i ∈ univ.erase i, u i ^ 2 * θ ^ n
    exact sum_le_sum fun j hj => by grw [← k j hj, ← abs_pow, ← le_abs_self]
  grw [hu, ← add_sum_erase _ _ (mem_univ i), E, le_abs_self (l i ^ n), abs_pow, hl.opn h3, ← sq_abs,
    show |u i| ≤ (1.001 * e + 0.001) * g by linarith only [D, h6, g0, abs_nonneg (a ⬝ᵥ b)]]
  --> ⊢ ((1.001 * e + 1e-3) * g) ^ 2 * Λ ^ n + g ^ 2 * θ ^ n * Λ ^ n ≤ …
  exact le_of_eq (by ring)

theorem Sect.damp {p : x → ℕ} {q : y → ℕ} {M : y → v → y → ℝ} {L : h → y → R} {T b} {ε : ℚ} (G : Sect p T b) (e : x ≃ y × y)
    (hT : T = (chan M).submatrix e e) (hp : ∀ i, p i = q (e i).1 + q (e i).2) (hb : ∀ i, b i = (∑ g, L g (e i).1 * L g (e i).2).c000)
    (H : Mom3 (CT.mom T b) (1 - 1e-9) (1 + 1e-9)) (h1 : Second (p · % 2 = 0) T θ) (h2 : θ ≤ 1 / 2)
    (h3 : 0 ≤ d ∧ θ ^ n + (1.001 * ε ^ 2 + 0.001) ^ 2 ≤ d ^ 2) : Damp q L M ε n d := by
  rintro - ι _ Z t r ⟨s4, ev, fr⟩ hr hM
  --> ι : Type;  Z : ι → y → ℝ;  t r : ℝ;  s4 : S4 Z t
  --> ev : ∀ (i : ι) (j k : y), (q j + q k) % 2 ≠ 0 → Z i j * Z i k = 0
  --> fr : Frob (fun i g => ∑ j, Z i j * (L g j).c000) (↑ε * t);  hr : 1 ≤ r;  hM : Opn (chan M) (r ^ 2)
  --> ⊢ Len (bv Z (edge fun x => M) Z) (d * (t * r ^ n * t))
  let a (i) := ∑ k, Z k (e i).1 * Z k (e i).2
  have G' : Sect p T a := ⟨G.1, G.2, funext fun i => by
    --> i : x  ⊢ (a ᵥ* sector p) i = a i
    rw [sector, vecMul_diagonal, mul_boole, hp]
    --> ⊢ (if (q (e i).1 + q (e i).2) % 2 = 0 then a i else 0) = a i
    exact ite_eq_left_iff.2 fun h => (sum_eq_zero fun _ _ => ev _ _ _ h).symm⟩
  have s (f : x → ℝ) := (e.symm.sum_comp f).symm
  --> s : ∀ (f : x → ℝ), ∑ i, f i = ∑ i, f (e.symm i)
  have o1 : Opn (sector p) 1 := by
    simpa [opn_iff, sector, dotProduct, mulVec_diagonal] using fun c => sum_le_sum fun i _ => by split_ifs <;> simp [mul_self_nonneg]
  have o2 : Opn T (r ^ 2) := op_iff.1 ⟨hM.1, fun c => by simpa [s, hT] using (op_iff.2 hM).2 (c ∘ e.symm)⟩
  have := mom_thin (a := a) (n := n) (g := t ^ 2) (e := ε ^ 2) G.isSymm (G.mom ▸ H) (G.second h1) h2 (one_mul (r ^ 2) ▸ o1.mul o2)
    (one_le_pow₀ hr) (len_iff.2 ⟨sq_nonneg t, le_of_eq_of_le (by einsum [s, a, e.apply_symm_apply, sq]) (s4.2.trans_eq (pow_mul t 2 2))⟩)
    (mul_pow _ t 2 ▸ le_of_eq_of_le (Eq.trans (congrArg _ (by einsum [s, a, hb, sum_c000, mul_c000, e.apply_symm_apply, sq])) (abs_of_nonneg (by positivity))) fr.2)
  --> this : CT.mom (sector p * T) a n ≤ (θ ^ n + (1.001 * ↑ε ^ 2 + 1e-3) ^ 2) * ((t ^ 2) ^ 2 * (r ^ 2) ^ n)
  grw [G'.mom, h3.2, hT, CT.mom, show (chan M).submatrix e e ^ n = (chan M ^ n).submatrix e e from
    (map_pow (reindexAlgEquiv ℝ ℝ e.symm) (chan M) n).symm, ← chain_const, chain_chan] at this
  --> this : a ᵥ* (chan (edge fun x => M)).submatrix ⇑e ⇑e ⬝ᵥ a ≤ d ^ 2 * ((t ^ 2) ^ 2 * (r ^ 2) ^ n)
  exact len_iff.2 ⟨by have := h3.1; have := s4.1; /-> this✝ : 0 ≤ d;  this : 0 ≤ t  ⊢ 0 ≤ d * (t * r ^ n * t) -/ positivity,
    le_of_eq_of_le (by einsum [s, a, submatrix_apply, e.apply_symm_apply, bv, chan]) (this.trans_eq (by ring))⟩

noncomputable def Sd.damping (S' : Sd) (η : ℚ) (n : ℕ) (ε : ℚ) : ℚ × ℚ :=
  let f (n : ℕ) := S'.θe ^ n + (1.001 * ε ^ 2 + 0.001) ^ 2
  if 0 < n ∧ η ≤ 1e-9 ∧ S'.θe ≤ 1 / 2 ∧ ε ≤ 1 then (root (f n) 2 / root (f 2) 4 ^ min n 2, root (f 2) 4) else (1, 1)

theorem worn_one {p} {L : h → y → R} {M : y → v → y → ℝ} {ε} : Worn p L M ε n (1, 1) := by simp [Worn, Damp]

theorem Sd.worn {p} {L : h → y → R} {M : y → v → y → ℝ} {ε η : ℚ} (S : Sd) (H : (η : ℝ) ≤ 1e-9 → (S.θe : ℝ) ≤ 1 / 2 →
    ∀ n (d : ℝ), 0 ≤ d ∧ S.θe ^ n + (1.001 * ε ^ 2 + 0.001) ^ 2 ≤ d ^ 2 → Damp p L M ε n d) : Worn p L M ε n (S.damping η n ε) := by
  unfold Sd.damping
  --> ⊢ Worn p L M ε n (have f := fun n => S.θe ^ n + (1.001 * ε ^ 2 + 1e-3) ^ 2; if 0 < n ∧ η ≤ 1e-9 ∧ S.θe ≤ 1 / 2 ∧ ε ≤ 1 then (root (f n) 2 / root (f 2) 4 ^ min n 2, root (f 2) 4) else (1, 1))
  extract_lets f
  --> f : ℕ → ℚ  ⊢ Worn p L M ε n (if … then … else (1, 1))
  split_ifs with h
  swap; /-> L : h✝ → y → R;  h : ¬(0 < n ∧ η ≤ 1e-9 ∧ S.θe ≤ 1 / 2 ∧ ε ≤ 1)  ⊢ Worn p L M ε n (1, 1) -/ exact worn_one
  --> L : h✝ → y → R;  h : 0 < n ∧ η ≤ 1e-9 ∧ S.θe ≤ 1 / 2 ∧ ε ≤ 1
  --> ⊢ Worn p L M ε n (root (f n) 2 / root (f 2) 4 ^ min n 2, root (f 2) 4)
  obtain ⟨-, h1, h2, -⟩ := h
  --> h : Type;  L : h → y → R;  h1 : η ≤ 1e-9;  h2 : S.θe ≤ 1 / 2
  rify at h1 h2
  --> h1 : ↑η ≤ 1e-9;  h2 : ↑S.θe ≤ 1 / 2
  have H (n d a) (b : (f n : ℝ) ≤ d ^ 2) := H h1 h2 n d ⟨a, by simpa [f] using b⟩
  --> H : ∀ (n : ℕ) (d : ℝ), 0 ≤ d → ↑(f n) ≤ d ^ 2 → Damp p L M ε n d
  have a := le_root (f 2) four_ne_zero
  --> a : ↑(f 2) ≤ ↑(root (f 2) 4) ^ 4
  refine ⟨?_, H _ _ (sq_nonneg _) (a.trans_eq (pow_mul _ 2 2)), root_nonneg ..⟩
  --> ⊢ Damp p L M ε n (↑….1 * ↑(root (f n) 2 / root (f 2) 4 ^ min n 2, root (f 2) 4).2 ^ min n 2)
  rw [Rat.cast_div, Rat.cast_pow, div_mul_cancel₀ _ (pow_ne_zero _ (ne_zero_pow four_ne_zero (a.trans_lt' (by positivity)).ne'))]
  --> ⊢ Damp p L M ε n ↑(root (f n) 2)
  exact H _ _ (root_nonneg ..) (le_root _ two_ne_zero)

theorem Base.damped {N : Net R h v x y} {S S' η} (H : Base N S S' η) (n) : N.Damped S n (S'.damping η n) := by
  have m (n hn) (h1 : (η : ℝ) ≤ 1e-9) := N.T.mom3 fun i hi => (H.T.z i hi n hn).trans h1
  --> m : ∀ n ≤ 2, ↑η ≤ 1e-9 → Mom3 (mom ((N.T.row n).map ⇑re) (⇑re ∘ N.T.bvec n)) (1 - 1e-9) (1 + 1e-9)
  have l : Sym3 N.left := H.col.top_symm
  refine ⟨S'.worn fun h1 h2 _ _ => (H.T.sects 2).sect.damp _ (N.T.re_row.trans (cap_two _ H.T.sym0)) (fun _ => by simp [Net.parity]; ring) (fun i => ?_)
    (m 2 le_rfl h1) (H.T.chn (.inr rfl)).even h2, S'.worn fun h1 h2 _ _ => (H.T.sects 0).sect.damp _ (N.T.re_row.trans (cap_zero ..))
    (by simp [Net.parity, ends0]) (fun i => ?_) (m 0 zero_le_two h1) (H.T.chn (.inl rfl)).even h2⟩
  --> h1 : ↑η ≤ 1e-9;  h2 : ↑S'.θe ≤ 1 / 2;  x✝ : ℝ;  i : x × (Fin 2 → h) × x
  --> ⊢ (⇑re ∘ N.T.bvec 2) i = (∑ g, N.L0 g (ends2 i).1 * N.L0 g (ends2 i).2).c000
  all_goals refine congrArg c000 ?_
  --> ⊢ N.T.bvec 2 i = ∑ g, N.L0 g (ends2 i).1 * N.L0 g (ends2 i).2
  exacts [.trans (b := ∑ g, (∑ a, N.left a (i.2.1 0) g * N.C a i.1) * N.L0 g (i.2.2, i.2.1 1))
    (by einsum [Net.bvec, bv, edge_succ (n := 1), edge_one, Net.T, Net.L0, Fin.tail, Fin.succ_zero_eq_one])
    (sum_congr rfl fun _ _ => congrArg (· * _) (sum_congr rfl fun _ _ => congrArg (· * _) (l _ _ _))),
    N.T.bvec_zero i]

end CT
end

section -- CT.Pyth
/-! Pythagoras for the part of the residual of a row that is linear in `r0` and `r1`. -/
set_option maxHeartbeats 100000

namespace CT

noncomputable section

open Finset Matrix Jet

variable {K v y ι κ : Type} [CommRing K] [Fintype v] [Fintype y] [Fintype ι] [Fintype κ] [DecidableEq v] [DecidableEq y] {n : ℕ}

def turn (M : Matrix (κ × v) ι K) : Matrix (ι × v) κ K := .of fun g k => M (k, g.2) g.1

def wide (M : Matrix (ι × v) ((Fin n → v) × y) K) : Matrix ι ((Fin (n + 1) → v) × y) K :=
  .of fun g k => M (g, k.1 0) (Fin.tail k.1, k.2)

def rail (V : Matrix (y × v) y K) (n) : Matrix y ((Fin n → v) × y) K := .of fun g k => edge (fun _ i u j => V (j, u) i) g k.1 k.2

theorem rail_succ (V : Matrix (y × v) y K) : rail V (n + 1) = wide (turn V * rail V n) := by ext; /-> i✝ : y;  j✝ : (Fin (n + 1) → v) × y  ⊢ rail V (n + 1) i✝ j✝ = wide (turn V * rail V n) i✝ j✝ -/ einsum [rail, wide, turn, edge_succ]

def lin (V T : Matrix (y × v) y K) (r : Matrix y y K) : ∀ n, Matrix y ((Fin n → v) × y) K
  | 0 => r * rail V 0
  | n + 1 => wide (V * lin V T r n + (T - V * r) * rail V n)

theorem wide_add (A B : Matrix (ι × v) ((Fin n → v) × y) K) : wide A + wide B = wide (A + B) := rfl

theorem wide_sum (S) (c : κ → K) (A : κ → Matrix (ι × v) ((Fin n → v) × y) K) :
    ∑ i ∈ S, c i • wide (A i) = wide (∑ i ∈ S, c i • A i) := by ext; /-> i✝ : ι;  j✝ : (Fin (n + 1) → v) × y  ⊢ (∑ i ∈ S, c i • wide (A i)) i✝ j✝ = wide (∑ i ∈ S, c i • A i) i✝ j✝ -/ simp [wide, Matrix.sum_apply]

theorem lin_sum (V : Matrix (y × v) y K) (c : ι → K) (T : ι → _) (r : ι → _) :
    lin V (∑ i, c i • T i) (∑ i, c i • r i) n = ∑ i, c i • lin V (T i) (r i) n := by
  induction n <;> simp [lin, *, wide_sum, Matrix.sum_mul, Matrix.mul_sum, Matrix.sub_mul, smul_sub, sum_add_distrib]

def ip (A B : Matrix ι κ ℝ) := (Aᵀ * B).trace

section

variable {P A B Q s t : ℝ} {W T : Matrix (y × v) y ℝ} {r : Matrix y y ℝ}

theorem ip_self (A : Matrix ι κ ℝ) : ip A A = ∑ i, ∑ j, A i j ^ 2 := by einsum [ip, sq]

theorem ip_add (A B : Matrix ι κ ℝ) : ip (A + B) (A + B) = ip A A + 2 * ip A B + ip B B := by
  simp only [ip, transpose_add, Matrix.add_mul, Matrix.mul_add, trace_add, ← trace_transpose (Bᵀ * A), transpose_mul, transpose_transpose]
  --> ⊢ (Aᵀ * A).trace + (Aᵀ * B).trace + ((Aᵀ * B).trace + (Bᵀ * B).trace) = (Aᵀ * A).trace + 2 * (Aᵀ * B).trace + (Bᵀ * B).trace
  ring

theorem exists_fr (A : Matrix ι κ ℝ) : ∃ t, ip A A = t ^ 2 ∧ Fr A t :=
  have ⟨t, _, e, h⟩ := exists_len fun p : ι × κ => A p.1 p.2
  ⟨t, Eq.trans (by einsum [ip]) e, fr_iff.2 h⟩

theorem Fr.turn {M : Matrix (κ × v) ι ℝ} (h : Fr M s) : Fr (turn M) s := h.imp_right (le_of_eq_of_le (by einsum [CT.turn, sq]))

theorem Opn.defect [DecidableEq ι] {W : Matrix ι κ ℝ} (h : Opn W 1) : ∃ C : Matrix ι ι ℝ, 1 - W * Wᵀ = Cᵀ * C := by
  have h : PosSemidef (1 - W * Wᵀ) := .of_dotProduct_mulVec_nonneg (by simp [IsHermitian]) fun c => by
    --> c : ι → ℝ  ⊢ 0 ≤ star c ⬝ᵥ (1 - W * Wᵀ) *ᵥ c
    simpa [sub_mulVec, ← mulVec_mulVec, dotProduct_mulVec c W, mulVec_transpose] using (opn_iff.1 h.transpose).2 c
  refine ⟨.of fun i j => √(h.1.eigenvalues i) * h.1.eigenvectorUnitary.1 j i, h.1.spectral_theorem.trans (Matrix.ext fun _ _ => .symm ?_)⟩
  --> x✝¹ x✝ : ι
  --> ⊢ ((of fun i j => √(⋯.eigenvalues i) * ↑⋯.eigenvectorUnitary j i)ᵀ * of fun i j => √(⋯.eigenvalues i) * ↑⋯.eigenvectorUnitary j i) x✝¹ x✝ = ((Unitary.conjStarAlgAut ℝ (Matrix ι ι ℝ)) ⋯.eigenvectorUnitary) (diagonal (RCLike.ofReal ∘ ⋯.eigenvalues)) x✝¹ x✝
  rw [Unitary.conjStarAlgAut_apply, Matrix.mul_apply, Matrix.mul_apply]
  --> ⊢ ∑ j, … x✝¹ j * of (fun i j => …) j x✝ = ∑ j, (↑⋯.eigenvectorUnitary * diagonal (RCLike.ofReal ∘ ⋯.eigenvalues)) x✝¹ j * star (↑⋯.eigenvectorUnitary) j x✝
  refine sum_congr rfl fun i _ => (mul_mul_mul_comm ..).trans ?_
  --> i : ι;  x✝ : i ∈ univ
  --> ⊢ √(⋯.eigenvalues i) * √(⋯.eigenvalues i) * (↑⋯.eigenvectorUnitary x✝² i * ↑⋯.eigenvectorUnitary x✝¹ i) = … x✝² i * star (↑⋯.eigenvectorUnitary) i x✝¹
  rw [Real.mul_self_sqrt (h.eigenvalues_nonneg i), mul_diagonal, mul_left_comm, mul_assoc]; /-> ⊢ ↑⋯.eigenvectorUnitary x✝² i * (⋯.eigenvalues i * ↑⋯.eigenvectorUnitary x✝¹ i) = ↑⋯.eigenvectorUnitary x✝² i * ((RCLike.ofReal ∘ ⋯.eigenvalues) i * star (↑⋯.eigenvectorUnitary) i x✝¹) -/ rfl

structure Pyth (r : Matrix y y ℝ) (z S : Matrix y κ ℝ) (P A B : ℝ) : Prop where
  pos : 0 ≤ P
  fr {ι : Type} [Fintype ι] {c : Matrix ι y ℝ} {s : ℝ} : Fr c s → Fr (c * S) (P * s)
  le (u) {d : Matrix y y ℝ} {s : ℝ} : Fr d s → 2 * ip u (z + d * S) ≤ (ip u u + ip d d + 2 * ip d r) * P + A + s * B

theorem Pyth.sum {z S : ι → Matrix y κ ℝ} {c P A B : ι → ℝ} (T) (h : ∀ i, 0 ≤ c i) (H : ∀ i, Pyth r (z i) (S i) (P i) (A i) (B i)) :
    Pyth r (∑ i ∈ T, c i • z i) (∑ i ∈ T, c i • S i) (∑ i ∈ T, c i * P i) (∑ i ∈ T, c i * A i) (∑ i ∈ T, c i * B i) := by
  refine ⟨sum_nonneg fun i _ => mul_nonneg (h i) (H i).1, fun g => ?_, fun u d s g => ?_⟩
  --> c✝ : Matrix ι✝ y ℝ;  s✝ : ℝ;  g : Fr c✝ s✝
  --> ⊢ Fr (c✝ * ∑ i ∈ T, c i • S i) ((∑ i ∈ T, c i * P i) * s✝)
  · simpa only [Matrix.mul_sum, Matrix.mul_smul, Finset.sum_mul, mul_assoc] using Gauge.sum fun i _ => Gauge.smul' (h i) ((H i).fr g)
  --> u : Matrix y κ ℝ;  d : Matrix y y ℝ;  s : ℝ;  g : Fr d s
  --> ⊢ 2 * ip u (∑ i ∈ T, c i • z i + d * ∑ i ∈ T, c i • S i) ≤ (ip u u + ip d d + 2 * ip d r) * ∑ i ∈ T, c i * P i + ∑ i ∈ T, c i * A i + s * ∑ i ∈ T, c i * B i
  · simp only [ip, Matrix.mul_sum, ← sum_add_distrib, trace_sum, Finset.mul_sum, Matrix.mul_smul, ← smul_add, trace_smul, smul_eq_mul]
    --> ⊢ ∑ i ∈ T, 2 * (c i * (uᵀ * (z i + d * S i)).trace) ≤ ∑ x ∈ T, (((uᵀ * u).trace + (dᵀ * d).trace + 2 * (dᵀ * r).trace) * (c x * P x) + c x * A x + s * (c x * B x))
    exact sum_le_sum fun i _ => by have := mul_le_mul_of_nonneg_left ((H i).le u g) (h i); unfold ip at this; /-> i : ι;  x✝ : i ∈ T;  this : c i * (2 * (uᵀ * (z i + d * S i)).trace) ≤ c i * (((uᵀ * u).trace + (dᵀ * d).trace + 2 * (dᵀ * r).trace) * P i + A i + s * B i)  ⊢ … ≤ … * (c i * P i) + c i * A i + s * (c i * B i) -/ linear_combination this

theorem Pyth.step {z S : Matrix y ((Fin n → v) × y) ℝ} (H : Pyth r z S P A B) (hW : Opn W 1) (h0 : rᵀ = r) (h1 : turn T = T)
    (hQ : Fr (r - Wᵀ * T) Q) : Pyth r (wide (W * z + (T - W * r) * S)) (wide (turn W * S)) P
      (A + Q * B + (ip T T - ip r r) * P) (B + (Q + Q) * P) := by
  have e {ι} (d : Matrix ι y ℝ) : d * wide (turn W * S) = wide (turn (W * dᵀ) * S) := by ext; /-> i✝ : ι;  j✝ : (Fin (n + 1) → v) × y  ⊢ (d * wide (turn W * S)) i✝ j✝ = wide (turn (W * dᵀ) * S) i✝ j✝ -/ einsum [wide, turn]
  have f {ι} [Fintype ι] {d : Matrix ι y ℝ} {s} (h : Fr d s) : Fr (W * dᵀ) s := one_mul s ▸ hW.mul_fr h.transpose
  refine ⟨H.1, fun h => e _ ▸ (H.fr (f h).turn).imp_right (le_of_eq_of_le (by einsum [wide, sq])), fun u d s hd => ?_⟩
  --> u : Matrix y ((Fin (n + 1) → v) × y) ℝ;  d : Matrix y y ℝ;  s : ℝ;  hd : Fr d s
  --> ⊢ 2 * ip u (wide (W * z + (T - W * r) * S) + d * wide (turn W * S)) ≤ (ip u u + ip d d + 2 * ip d r) * P + (A + Q * B + (ip T T - ip r r) * P) + s * (B + (Q + Q) * P)
  obtain ⟨u, rfl⟩ : ∃ u', wide u' = u := ⟨.of fun g k => u g.1 (Fin.cons g.2 k.1, k.2), by ext; /-> i✝ : y;  j✝ : (Fin (n + 1) → v) × y  ⊢ wide (of fun g k => u g.1 (Fin.cons g.2 k.1, k.2)) i✝ j✝ = u i✝ j✝ -/ simp [wide]⟩
  --> ⊢ 2 * ip (wide u) … ≤ (ip (wide u) (wide u) + ip d d + 2 * ip d r) * P + (A + Q * B + (ip T T - ip r r) * P) + s * (B + (Q + Q) * P)
  have w (A) : ip (wide u) (wide A) = ip u A := by einsum [ip, wide]
  obtain ⟨C, hC⟩ := hW.defect
  --> C : Matrix (y × v) (y × v) ℝ;  hC : 1 - W * Wᵀ = Cᵀ * C
  obtain ⟨m, hm⟩ : ∃ m, turn (W * dᵀ) = m - T := ⟨_, (add_sub_cancel_right ..).symm⟩
  have a1 := H.le (Wᵀ * u) (Gauge.sub (hW.transpose.mul_fr (f hd).turn) hQ)
  --> a1 : 2 * ip (Wᵀ * u) (z + (Wᵀ * turn (W * dᵀ) - (r - Wᵀ * T)) * S) ≤ (ip (Wᵀ * u) (Wᵀ * u) + ip (Wᵀ * turn (W * dᵀ) - (r - Wᵀ * T)) (Wᵀ * turn (W * dᵀ) - (r - Wᵀ * T)) + 2 * ip (Wᵀ * turn (W * dᵀ) - (r - Wᵀ * T)) r) * P + A + (1 * s + Q) * B
  rw [hm, Matrix.mul_sub, sub_sub_sub_cancel_right, add_assoc (ip ..), ← sub_eq_of_eq_add (ip_add ..), sub_add_cancel] at a1
  --> a1 : 2 * ip (Wᵀ * u) (z + (Wᵀ * m - r) * S) ≤ (ip (Wᵀ * u) (Wᵀ * u) + (ip (Wᵀ * m) (Wᵀ * m) - ip r r)) * P + A + (1 * s + Q) * B
  obtain ⟨a, ea, ha⟩ := exists_fr (C * u)
  --> a : ℝ;  ea : ip (C * u) (C * u) = a ^ 2;  ha : Fr (C * u) a
  obtain ⟨b, eb, hb⟩ := exists_fr (C * m)
  --> b : ℝ;  eb : ip (C * m) (C * m) = b ^ 2;  hb : Fr (C * m) b
  have a2 : ip _ _ ≤ _ := le_of_abs_le (ha.transpose.trace (H.fr hb))
  --> a2 : ip (C * u) (C * m * S) ≤ a * (P * b)
  have k {κ} [Fintype κ] (A B : Matrix (y × v) κ ℝ) : ip (C * A) (C * B) = ip A B - ip (Wᵀ * A) (Wᵀ * B) := by
    rw [ip, transpose_mul, Matrix.mul_assoc, ← Matrix.mul_assoc Cᵀ, ← hC]
    --> ⊢ (Aᵀ * ((1 - W * Wᵀ) * B)).trace = ip A B - ip (Wᵀ * A) (Wᵀ * B)
    simp [ip, Matrix.mul_assoc, Matrix.sub_mul, Matrix.mul_sub]
  simp only [Matrix.mul_assoc, k] at a2 ea eb
  --> a2 : ip u (m * S) - ip (Wᵀ * u) (Wᵀ * (m * S)) ≤ a * (P * b)
  --> ea : ip u u - ip (Wᵀ * u) (Wᵀ * u) = a ^ 2;  eb : ip m m - ip (Wᵀ * m) (Wᵀ * m) = b ^ 2
  have a3 : ip m m ≤ ip T T + 2 * (ip d r + s * Q) + ip d d := by
    obtain ⟨t, e, h⟩ := exists_fr d
    --> t : ℝ;  e : ip d d = t ^ 2;  h : Fr d t
    have : ip T (W * dᵀ) = ip d r - (d * (r - Wᵀ * T)).trace := by
      rw [mul_sub, trace_sub, ← trace_transpose_mul d r, h0, ← ip, sub_sub_cancel]; /-> ⊢ ip T (W * dᵀ) = (d * (Wᵀ * T)).trace -/ einsum [ip]
    have t (A : Matrix (y × v) y ℝ) : ip (turn A) (turn A) = ip A A := by einsum [ip, turn]
    rw [show m = turn (T + W * dᵀ) from (congr($h1 + $hm).trans (add_sub_cancel ..)).symm, t, ip_add, this, e, ip_self (W * _)]
    --> ⊢ ip T T + 2 * (ip d r - (d * (r - Wᵀ * T)).trace) + ∑ i, ∑ j, (W * dᵀ) i j ^ 2 ≤ ip T T + 2 * (ip d r + s * Q) + t✝ ^ 2
    linarith only [(f h).2, neg_le_of_abs_le (hd.trace hQ)]
  have : ip u (W * z + (T - W * r) * S + (m - T) * S) =
      ip (Wᵀ * u) (z + (Wᵀ * m - r) * S) + (ip u (m * S) - ip (Wᵀ * u) (Wᵀ * (m * S))) := by
    simp only [ip, Matrix.mul_add, Matrix.sub_mul, Matrix.mul_sub, trace_add, trace_sub, transpose_mul, transpose_transpose, Matrix.mul_assoc]
    --> ⊢ (uᵀ * (W * z)).trace + ((uᵀ * (T * S)).trace - (uᵀ * (W * (r * S))).trace) + ((uᵀ * (m * S)).trace - (uᵀ * (T * S)).trace) = (uᵀ * (W * z)).trace + ((uᵀ * (W * (Wᵀ * (m * S)))).trace - (uᵀ * (W * (r * S))).trace) + ((uᵀ * (m * S)).trace - (uᵀ * (W * (Wᵀ * (m * S)))).trace)
    ring
  rw [e, wide_add, w, w, hm, this]
  --> ⊢ 2 * (ip (Wᵀ * u) (z + (Wᵀ * m - r) * S) + (ip u (m * S) - ip (Wᵀ * u) (Wᵀ * (m * S)))) ≤ (ip u u + ip d d + 2 * ip d r) * P + (A + Q * B + (ip T T - ip r r) * P) + s * (B + (Q + Q) * P)
  linear_combination a1 + 2 * a2 + mul_nonneg H.1 (sq_nonneg (a - b)) - P * (ea + eb) + mul_le_mul_of_nonneg_left a3 H.1

end

def cf (k : Fin 12) (A : Matrix ι κ R) : Matrix ι κ ℝ := A.map (·.co k)

theorem cf_mul (k) (A : Matrix ι y R) (B : Matrix y κ R) : cf k (A * B) = ∑ p ∈ pairs k, cf p.1 A * cf p.2 B := by
  ext; /-> i✝ : ι;  j✝ : κ  ⊢ cf k (A * B) i✝ j✝ = (∑ p ∈ pairs k, cf p.1 A * cf p.2 B) i✝ j✝ -/ einsum [cf, map_apply, Matrix.sum_apply, co_sum, co_mul]

theorem cf_const (k) (A : Matrix ι κ ℝ) : cf k (A.map const) = if k = 0 then A else 0 := by
  ext; /-> i✝ : ι;  j✝ : κ  ⊢ cf k (A.map const) i✝ j✝ = (if k = 0 then A else 0) i✝ j✝ -/ split_ifs with h <;> simp [cf, co_const, h]

theorem sum_cf (A : Matrix ι κ R) : ∑ k, (mon k : R) • (cf k A).map const = A :=
  Matrix.ext fun _ _ => (Matrix.sum_apply ..).trans (Ex.co _).symm

def PythJ (r) (z S : Matrix y κ R) (P A B : R) := ∀ k, Pyth r (cf k z) (cf k S) (P.co k) (A.co k) (B.co k)

variable {P A B Q t X Y Z : R} {V : Matrix (y × v) y R}

theorem PythJ.step {z S : Matrix y ((Fin n → v) × y) R} {T r} (H : PythJ r z S P A B) (ht : ∀ l, 0 < t.co l) (hV : JM Opn V t)
    (h0 : rᵀ = r) (h1 : turn T = T) (hQ : ∀ l, Fr (t.co l • r - (t.co l)⁻¹ • ((cf l V)ᵀ * cf l T)) (Q.co l))
    (hX : ∀ l, X.co l = (t.co l)⁻¹ * ip (cf l T) (cf l T) - ip r r * t.co l) :
    PythJ r (wide (V * z + (T - V * r.map const) * S)) (wide (turn V * S)) (t * P) (t * A + Q * B + X * P) (t * B + (Q + Q) * P) := by
  intro k
  --> k : Fin 12
  --> ⊢ Pyth r (cf k …) (cf k (wide (turn V * S))) (co (t * P) k) (co (t * A + Q * B + X * P) k) (co (t * B + (Q + Q) * P) k)
  have i (l) := (inv_pos.2 (ht l)).le
  --> i : ∀ (l : Fin 12), 0 ≤ (co t l)⁻¹
  have n (l) := (ht l).ne'
  --> z S : Matrix y ((Fin n✝ → v) × y) R;  n : ∀ (l : Fin 12), co t l ≠ 0
  have e (l) : cf l (T - V * r.map const) = cf l T - cf l V * r := by
    ext; /-> i✝ : y × v;  j✝ : y  ⊢ cf l (T - V * r.map const) i✝ j✝ = (cf l T - cf l V * r) i✝ j✝ -/ simp [cf, Matrix.mul_apply, mul_comm _ (const _), ← smul_eq, mul_comm (r _ _)]
  convert Pyth.sum (pairs k) (fun p => (ht p.1).le) fun p => (H p.2).step (W := (t.co p.1)⁻¹ • cf p.1 V) (T := (t.co p.1)⁻¹ • cf p.1 T)
    (Q := (t.co p.1)⁻¹ * Q.co p.1) (Gauge.mono (Gauge.smul' (i _) (hV _)) inv_mul_le_one) h0 congr((t.co p.1)⁻¹ • cf p.1 $h1)
    (by simpa [smul_sub, n] using Gauge.smul' (i p.1) (hQ p.1)) using 1
  --> ⊢ cf k … = ∑ i ∈ pairs k, co t i.1 • wide ((co t i.1)⁻¹ • cf i.1 V * cf i.2 z + ((co t i.1)⁻¹ • cf i.1 T - (co t i.1)⁻¹ • cf i.1 V * r) * cf i.2 S)
  iterate 2
    rw [wide_sum, show ∀ A, cf k (wide A) = wide (cf k A) from fun _ => rfl]
    congr 1
    simp [show ∀ A B : Matrix (y × v) (_ × y) R, cf k (A + B) = cf k A + cf k B from Matrix.map_add _ (co_add · · k),
      cf_mul, e, ← smul_sub, n, sum_add_distrib, show ∀ (c : ℝ) l, turn (c • cf l V) = c • cf l (turn V) from fun _ _ => rfl]
  --> ⊢ co (t * P) k = ∑ i ∈ pairs k, co t i.1 * co P i.2
  all_goals
    simp -failIfUnchanged only [co_add, co_mul, ← sum_add_distrib, hX, ip, transpose_smul, Matrix.smul_mul, Matrix.mul_smul, trace_smul, smul_eq_mul]
  --> ⊢ ∑ x ∈ pairs k, (co t x.1 * co A x.2 + co Q x.1 * co B x.2 + ((co t x.1)⁻¹ * ((cf x.1 T)ᵀ * cf x.1 T).trace - (rᵀ * r).trace * co t x.1) * co P x.2) = ∑ x ∈ pairs k, co t x.1 * (co A x.2 + (co t x.1)⁻¹ * co Q x.1 * co B x.2 + ((co t x.1)⁻¹ * ((co t x.1)⁻¹ * ((cf x.1 T)ᵀ * cf x.1 T).trace) - (rᵀ * r).trace) * co P x.2)
  all_goals exact sum_congr rfl fun p _ => by field [n p.1]

def brk (t X Y Z : R) (n : ℕ) : R := const t.c000⁻¹ * (n • X + (n * (n - 1)) • (Z - Y)) + (1 - n) • Y + (n - 1) ^ 2 • (t * Y)

variable (h1 : 1 ≤ t.c000) (ht : ∀ l, 0 < t.co l) (hV : JM Opn V t)
include h1 ht hV

theorem pyth_const {T : Matrix (y × v) y ℝ} {r} (hr : rᵀ = r) (hT : turn T = T) (n) : ∃ B,
    PythJ r (lin V (T.map const) (r.map const) n) (rail V n) (t ^ n)
      (t ^ (n - 1) * brk t (const (ip T T)) (const (ip r r)) (const (ip (r - (cf 0 V)ᵀ * T) (r - (cf 0 V)ᵀ * T))) n) B := by
  obtain ⟨a, ea, ha⟩ := exists_fr r
  --> a : ℝ;  ea : ip r r = a ^ 2;  ha : Fr r a
  obtain ⟨b, eb, hb⟩ := exists_fr (r - (cf 0 V)ᵀ * T)
  --> b : ℝ;  eb : ip (r - (cf 0 V)ᵀ * T) (r - (cf 0 V)ᵀ * T) = b ^ 2;  hb : Fr (r - (cf 0 V)ᵀ * T) b
  have i0 : 0 ≤ t.c000⁻¹ := by positivity
  have J : 0 ≤ t - const t.c000⁻¹ := sub_nonneg.2 fun k => by
    --> k : Fin 12  ⊢ (const t.c000⁻¹).co k ≤ co t k
    rw [co_const]; split_ifs with h; /-> h : k = 0  ⊢ t.c000⁻¹ ≤ co t k -/ exacts [h ▸ (inv_le_one_of_one_le₀ h1).trans h1, (ht k).le]
  let Q := const (t.c000⁻¹ * b) + a • (t - const t.c000⁻¹)
  use n * t ^ (n - 1) * (Q + Q)
  --> ⊢ PythJ r … (rail V n) (t ^ n) … (↑n * t ^ (n - 1) * (Q + Q))
  induction n with
  | zero =>
    --> ⊢ PythJ r (lin V (T.map const) (r.map const) 0) (rail V 0) (t ^ 0) (t ^ (0 - 1) * brk t (const (ip T T)) (const (ip r r)) … 0) (↑0 * t ^ (0 - 1) * (Q + Q))
    have e : rail V 0 = (rail (cf 0 V) 0).map const := by ext1; /-> i✝ : y;  j✝ : (Fin 0 → v) × y  ⊢ rail V 0 i✝ j✝ = (rail (cf 0 V) 0).map const i✝ j✝ -/ simp [rail, edge_zero, apply_ite const]
    have f {ι} [Fintype ι] (c : Matrix ι y ℝ) : ip (c * rail (cf 0 V) 0) (c * rail (cf 0 V) 0) = ip c c := by
      simp [ip_self, Matrix.mul_apply, rail, edge_zero, Fintype.sum_prod_type]
    intro k
    --> k : Fin 12
    --> ⊢ Pyth r (cf k …) (cf k (rail V 0)) (co (t ^ 0) k) (co … k) (co (↑0 * t ^ (0 - 1) * (Q + Q)) k)
    have (A : Matrix y ((Fin 0 → v) × y) ℝ) : (r * A).map const = r.map const * A.map const := Matrix.map_mul (f := algebraMap ℝ R)
    rw [lin, e, ← this, cf_const, cf_const]
    --> ⊢ Pyth r (if k = 0 then r * rail (cf 0 V) 0 else 0) (if k = 0 then rail (cf 0 V) 0 else 0) (co (t ^ 0) k) … (co (↑0 * t ^ (0 - 1) * (Q + Q)) k)
    split_ifs with h <;> simp [brk, co_one, co_const, h]
    --> h : k = 0  ⊢ Pyth r (r * rail (cf 0 V) 0) (rail (cf 0 V) 0) 1 (ip r r) 0
    · refine ⟨zero_le_one, by simp [Fr, ← ip_self, f], fun u d s _ => ?_⟩
      --> u : Matrix y ((Fin 0 → v) × y) ℝ;  d : Matrix y y ℝ;  s : ℝ;  x✝ : Fr d s
      --> ⊢ 2 * ip u (r * rail (cf 0 V) 0 + d * rail (cf 0 V) 0) ≤ (ip u u + ip d d + 2 * ip d r) * 1 + ip r r + s * 0
      obtain ⟨a, ea, ha⟩ := exists_fr u
      --> ea✝ : ip r r = a✝ ^ 2;  ha✝ : Fr r a✝;  ea : ip u u = a ^ 2;  ha : Fr u a
      obtain ⟨b, eb, hb⟩ := exists_fr ((d + r) * rail (cf 0 V) 0)
      --> eb✝ : ip (r - (cf 0 V)ᵀ * T) (r - (cf 0 V)ᵀ * T) = b✝ ^ 2;  hb✝ : Fr (r - (cf 0 V)ᵀ * T) b✝
      --> eb : ip ((d + r) * rail (cf 0 V) 0) ((d + r) * rail (cf 0 V) 0) = b ^ 2
      --> hb : Fr ((d + r) * rail (cf 0 V) 0) b
      rw [f, ip_add] at eb
      --> eb : ip d d + 2 * ip d r + ip r r = b ^ 2
      rw [add_comm, ← Matrix.add_mul, ip]
      --> ⊢ 2 * (uᵀ * ((d + r) * rail (cf 0 V) 0)).trace ≤ (ip u u + ip d d + 2 * ip d r) * 1 + ip r r + s * 0
      linarith only [ea, eb, le_of_abs_le (ha.transpose.trace hb), sq_nonneg (a - b)]
    --> h : ¬k = 0  ⊢ Pyth r 0 0 0 0 0
    · constructor <;> simp [Fr, ip]
  | succ n ih =>
    --> ih : PythJ r (lin V (T.map const) (r.map const) n) (rail V n) (t ^ n) (t ^ (n - 1) * brk t (const (ip T T)) (const (ip r r)) (const (ip (r - (cf 0 V)ᵀ * T) (r - (cf 0 V)ᵀ * T))) n) (↑n * t ^ (n - 1) * (Q + Q))
    --> ⊢ PythJ r (lin V (T.map const) (r.map const) (n + 1)) (rail V (n + 1)) (t ^ (n + 1)) (t ^ (n + 1 - 1) * brk t (const (ip T T)) (const (ip r r)) … (n + 1)) (↑(n + 1) * t ^ (n + 1 - 1) * (Q + Q))
    have mono {z S : Matrix y ((Fin (n + 1) → v) × y) R} {P A B A' B'} (H : PythJ r z S P A B) (h : A ≤ A') (e : B = B') : PythJ r z S P A' B' :=
      fun k => ⟨(H k).1, (H k).2, fun u d s g => by grw [← h k, ← e, (H k).3 u g]⟩
    rw [rail_succ, pow_succ']
    --> ⊢ PythJ r … (wide (turn V * rail V n)) (t * t ^ n) … …
    refine mono (ih.step (Q := Q) (X := const (t.c000⁻¹ * ip T T) - ip r r • t) ht hV hr congr(($hT).map const) (fun l => ?_) fun l => ?_)
      (le_of_sub_nonneg ((nsmul_nonneg (mul_nonneg (mul_nonneg (pow_nonneg (nonneg_iff.2 (ht · |>.le)) (n - 1)) J)
        (const_nonneg (mul_nonneg i0 (sq_nonneg (a - b))))) (2 * n)).trans_eq ?_)) ?_
    --> l : Fin 12  ⊢ Fr (co t l • r - (co t l)⁻¹ • ((cf l V)ᵀ * cf l (T.map const))) (Q.co l)
    · convert Gauge.add (JM.const (Gauge.smul' i0 hb) l) (Gauge.smul' (co_nonneg J l) ha) using 1
      --> ⊢ co t l • r - … = (((t.c000⁻¹ • (r - (cf 0 V)ᵀ * T)).map const).map fun x => co x l) + co (t - const t.c000⁻¹) l • r
      · rw [← cf, cf_const, cf_const, co_sub, co_const]; /-> ⊢ co t l • r - (co t l)⁻¹ • ((cf l V)ᵀ * if l = 0 then T else 0) = (if l = 0 then t.c000⁻¹ • (r - (cf 0 V)ᵀ * T) else 0) + (co t l - if l = 0 then t.c000⁻¹ else 0) • r -/ split_ifs with h <;> simp only [h, co_0, Matrix.mul_zero] <;> module
      --> ⊢ Q.co l = (const (t.c000⁻¹ * b)).co l + co (t - const t.c000⁻¹) l * a
      · rw [co_add, co_smul, mul_comm _ a]; /-> ⊢ (const (t.c000⁻¹ * b)).co l + a • co (t - const t.c000⁻¹) l = (const (t.c000⁻¹ * b)).co l + a * co (t - const t.c000⁻¹) l -/ rfl
    --> l : Fin 12
    --> ⊢ (const (t.c000⁻¹ * ip T T) - ip r r • t).co l = (co t l)⁻¹ * ip (cf l (T.map const)) (cf l (T.map const)) - ip r r * co t l
    · by_cases h : l = 0 <;> simp [cf_const, ↓co_sub, ↓co_const, h, co_0, ip]
    --> ⊢ (2 * n) • (t ^ (n - 1) * (t - const t.c000⁻¹) * const (t.c000⁻¹ * (a - b) ^ 2)) = t ^ (n + 1 - 1) * … - (t * (t ^ (n - 1) * brk t (const (ip T T)) (const (ip r r)) (const (ip (r - (cf 0 V)ᵀ * T) (r - (cf 0 V)ᵀ * T))) n) + Q * (↑n * t ^ (n - 1) * (Q + Q)) + (const (t.c000⁻¹ * ip T T) - ip r r • t) * t ^ n)
    · simp only [Q, brk, ea, eb, smul_eq, const_mul, const_pow, const_sub]
      cases n <;> simp <;> ring
    --> ⊢ t * (↑n * t ^ (n - 1) * (Q + Q)) + (Q + Q) * t ^ n = ↑(n + 1) * t ^ (n + 1 - 1) * (Q + Q)
    · cases n <;> simp; /-> ih : PythJ r (lin V (T.map const) (r.map const) (n✝ + 1)) (rail V (n✝ + 1)) (t ^ (n✝ + 1)) (t ^ (n✝ + 1 - 1) * brk t (const (ip T T)) (const (ip r r)) … (n✝ + 1)) (↑(n✝ + 1) * t ^ (n✝ + 1 - 1) * (Q + Q));  mono : ∀ {z S : Matrix y ((Fin (n✝ + 1 + 1) → v) × y) R} {P A B A' B' : R}, …  ⊢ t * ((↑n✝ + 1) * t ^ n✝ * (Q + Q)) + (Q + Q) * t ^ (n✝ + 1) = (↑n✝ + 1 + 1) * t ^ (n✝ + 1) * (Q + Q) -/ ring

def sqs (A : Matrix ι κ R) : R := ofFn fun k => ip (cf k A) (cf k A)

theorem pyth {T : Matrix (y × v) y R} {r q} {π : Jet ℚ} (hr : rᵀ = r) (hT : turn T = T) (hq : ∀ k, cf k q = cf k r - (cf 0 V)ᵀ * cf k T)
    (hπ : ∀ k, (0 : ℝ) < π.co k) (n) : let B := brk t (quo (sqs T) π) (quo (sqs r) π) (quo (sqs q) π) n
    0 ≤ B ∧ ∃ ρ, JL (fun p : _ × _ => lin V T r n p.1 p.2) ρ ∧ Rel ρ (t ^ n * real π) (t ^ (n - 1) * B) := by
  let b (k) := brk t (const (ip (cf k T) (cf k T))) (const (ip (cf k r) (cf k r))) (const (ip (cf k q) (cf k q))) n
  let z (k) := lin V ((cf k T).map const) ((cf k r).map const) n
  choose ρ e h using fun k l => exists_fr (cf l (z k))
  --> ρ : Fin 12 → Fin 12 → ℝ;  e : ∀ (k l : Fin 12), ip (cf l (z k)) (cf l (z k)) = ρ k l ^ 2
  --> h : ∀ (k l : Fin 12), Fr (cf l (z k)) (ρ k l)
  have t0 := nonneg_iff.2 (ht · |>.le)
  --> t0 : 0 ≤ t
  have H (k) : Rel (ofFn (ρ k)) (t ^ n) (t ^ (n - 1) * b k) := Rel.iff.2 fun u w l => by
    --> k : Fin 12;  u w : ℝ;  l : Fin 12
    --> ⊢ 0 ≤ u ^ 2 * co (t ^ n) l + 2 * u * w * (ofFn (ρ k)).co l + w ^ 2 * co (t ^ (n - 1) * b k) l
    obtain ⟨_, H⟩ := pyth_const h1 ht hV (r := cf k r) (T := cf k T) congr(cf k $hr) congr(cf k $hT) n
    --> H : PythJ (cf k r) (lin V ((cf k T).map const) ((cf k r).map const) n) (rail V n) (t ^ n) (t ^ (n - 1) * brk t (const (ip (cf k T) (cf k T))) (const (ip (cf k r) (cf k r))) (const (ip (cf k r - (cf 0 V)ᵀ * cf k T) (cf k r - (cf 0 V)ᵀ * cf k T))) n) w✝
    have (c : ℝ) : 2 * (c * ρ k l ^ 2) ≤ c * (c * ρ k l ^ 2) * (t ^ n).co l + (t ^ (n - 1) * b k).co l := by
      simpa [← e, ip, b, hq] using (H l).le (c • cf l (z k)) Gauge.zero
    have := this (-u / (w * ρ k l))
    --> this : 2 * (-u / (w * ρ k l) * ρ k l ^ 2) ≤ -u / (w * ρ k l) * (-u / (w * ρ k l) * ρ k l ^ 2) * co (t ^ n) l + co (t ^ (n - 1) * b k) l
    rw [co_ofFn]
    --> ⊢ 0 ≤ u ^ 2 * co (t ^ n) l + 2 * u * w * ρ k l + w ^ 2 * co (t ^ (n - 1) * b k) l
    by_cases g : w * ρ k l = 0
    --> g : w * ρ k l = 0
    · rw [g, div_zero] at this
      --> this : 2 * (0 * ρ k l ^ 2) ≤ 0 * (0 * ρ k l ^ 2) * co (t ^ n) l + co (t ^ (n - 1) * b k) l
      linear_combination w ^ 2 * this + u ^ 2 * (H l).1 - 2 * u * g
    --> g : ¬w * ρ k l = 0
    · obtain ⟨_, _⟩ := mul_ne_zero_iff.1 g
      --> left✝ : w ≠ 0;  right✝ : ρ k l ≠ 0
      exact (mul_nonneg (sq_nonneg w) (sub_nonneg.2 this)).trans_eq (by field)
  intro B
  --> B : R  ⊢ 0 ≤ B ∧ ∃ ρ, JL (fun p => lin V T r n p.1 p.2) ρ ∧ Rel ρ (t ^ n * real π) (t ^ (n - 1) * B)
  have : B = ∑ k, mon k * (const (π.co k : ℝ)⁻¹ * b k) := by
    have this (x) : quo x π = ∑ k, mon k * const (x.co k / π.co k) := (Ex.co _).trans (by simp [quo, algebraMap_eq])
    simp only [B, b, brk, ↓this, ← sum_sub_distrib, smul_sum, Finset.mul_sum, ← sum_add_distrib]
    exact sum_congr rfl fun k _ => by simp only [sqs, co_ofFn, div_eq_mul_inv, const_mul]; /-> k : Fin 12;  x✝ : k ∈ univ  ⊢ (long) -/ ring
  rw [this]
  --> ⊢ 0 ≤ ∑ k, mon k * (const (↑(π.co k))⁻¹ * b k) ∧ ∃ ρ, JL (fun p => lin V T r n p.1 p.2) ρ ∧ Rel ρ (t ^ n * real π) (t ^ (n - 1) * ∑ k, mon k * (const (↑(π.co k))⁻¹ * b k))
  refine ⟨sum_nonneg fun k _ => mul_nonneg (mon_nonneg k) (mul_nonneg (const_nonneg (inv_pos.2 (hπ k)).le) (nonneg_iff.2 fun l => ?_)),
    ∑ k, mon k * ofFn (ρ k), ?_, ?_⟩
  --> k : Fin 12;  x✝ : k ∈ univ;  l : Fin 12  ⊢ 0 ≤ co (b k) l
  · by_cases g : l = 0
    --> g : l = 0
    · exact g ▸ nonneg_of_mul_nonneg_right ((H k).nonneg 0) ((pow_pos (ht 0) _).trans_eq (map_pow re t _).symm)
    --> g : ¬l = 0
    · simp only [b, brk, mul_comm t, ← smul_eq, co_add, co_smul, co_sub, co_const, g, if_false, sub_self, smul_zero, zero_add, ip_self]
      --> ⊢ 0 ≤ (n - 1) ^ 2 • (∑ i, ∑ j, cf k r i j ^ 2) • co t l
      have := ht l; /-> this : 0 < co t l -/ positivity
  --> ⊢ JL (fun p => lin V T r n p.1 p.2) (∑ k, mon k * ofFn (ρ k))
  · rw [← sum_cf T, ← sum_cf r, lin_sum]
    --> ⊢ JL (fun p => (∑ i, mon i • lin V ((cf i T).map const) ((cf i r).map const) n) p.1 p.2) (∑ k, mon k * ofFn (ρ k))
    intro l
    --> l : Fin 12  ⊢ Len (fun i => co (… i) l) (co (∑ k, mon k * ofFn (ρ k)) l)
    simp only [Matrix.sum_apply, co_sum, ← sum_fn]
    --> ⊢ Len (∑ c, fun a => co ((mon c • lin V ((cf c T).map const) ((cf c r).map const) n) a.1 a.2) l) (∑ i, co (mon i * ofFn (ρ i)) l)
    exact Gauge.sum fun k _ => (JL.smul (x := fun p : _ × _ => z k p.1 p.2) (b := ofFn (ρ k)) (abs_of_nonneg (mon_nonneg k)).le
      (fun l => by simpa only [co_ofFn, cf, map_apply] using fr_iff.1 (h k l)) l :)
  --> ⊢ Rel (∑ k, mon k * ofFn (ρ k)) (t ^ n * real π) (t ^ (n - 1) * ∑ k, mon k * (const (↑(π.co k))⁻¹ * b k))
  · convert Rel.sum (fun k => ((H k).scale (hπ k)).mul (mon_nonneg k)) univ using 1
    --> ⊢ t ^ n * real π = ∑ i, mon i * (const ↑(π.co i) * t ^ n)
    · rw [Ex.co (real π)]; /-> ⊢ t ^ n * ∑ p, ↑((fun k => ⟨mon k, ⋯⟩) p) * (algebraMap ℝ R) (co (real π) p) = … -/ einsum [co_real, algebraMap_eq]
    --> ⊢ t ^ (n - 1) * … = ∑ i, mon i * (const (↑(π.co i))⁻¹ * (t ^ (n - 1) * b i))
    · einsum []

end

end CT
end

section -- CT.Rms
/-! On the root mean square of the `e` and `f` coefficients, `V` has a smaller norm `W`. -/
set_option maxHeartbeats 200000

namespace CT

open Finset Matrix Jet

variable {h v x y ι ι' κ : Type} [Fintype ι'] [Fintype h] [Fintype v] [Fintype x] [Fintype y] [Fintype ι] [Fintype κ]
  [DecidableEq h] [DecidableEq v] [DecidableEq x] [DecidableEq y] {n p q r : ℕ} {ν ν' ν'' : Prop} {a b c d : R}

theorem swp_swp : ∀ k, swp (swp k) = k := by decide

def Rms (z : ι → R) (t : R) := ∀ k, Duo (fun ε => Len fun i => symco ε k (z i)) (t.co k)
def RmsLe (a b : R) := ∀ k, a.co k ^ 2 + a.co (swp k) ^ 2 ≤ b.co k ^ 2 + b.co (swp k) ^ 2

theorem symco_mul (k) (a b : R) : let o (k) : ℝ := if swp k = k then 0 else 1; let t (ε δ) (p : _ × _) := symco ε p.1 a * symco δ p.2 b
    symco 1 k (a * b) = ∑ p ∈ pairs k, (t 1 1 p + o p.1 * o p.2 * t (-1) (-1) p) ∧
    symco (-1) k (a * b) = ∑ p ∈ pairs k, ((1 - o p.1) * o p.2 * t 1 (-1) p + o p.1 * (1 - o p.2) * t (-1) 1 p) := by
  fin_cases k <;> constructor <;> simp [pairs, pairList, symco, swp, Jet.co] <;> ring

theorem symco_sum (ε k) (z : ι → R) : symco ε k (∑ i, z i) = ∑ i, symco ε k (z i) := by
  simp only [symco, co_sum, Finset.mul_sum, ← sum_add_distrib, sum_div]

namespace Rms

variable {z z' : ι → R}

theorem add (H : Rms z a) (G : Rms z' b) : Rms (z + z') (a + b) := fun k => by
  --> ⊢ Duo (fun ε => Len fun i => symco ε k ((z + z') i)) (co (a + b) k)
  obtain ⟨c, h1, h2, h3⟩ := H k
  --> c : ℂ;  h1 : Len (fun i => symco 1 k (z i)) c.re;  h2 : Len (fun i => symco (-1) k (z i)) c.im
  --> h3 : ‖c‖ ≤ co a k
  obtain ⟨d, g1, g2, g3⟩ := G k
  --> d : ℂ;  g1 : Len (fun i => symco 1 k (z' i)) d.re;  g2 : Len (fun i => symco (-1) k (z' i)) d.im
  --> g3 : ‖d‖ ≤ co b k
  have this (ε i) : symco ε k ((z + z') i) = symco ε k (z i) + symco ε k (z' i) := by simp only [symco, Pi.add_apply, co_add]; /-> ⊢ (co (z i) k + co (z' i) k + ε * (co (z i) (swp k) + co (z' i) (swp k))) / 2 = (co (z i) k + ε * co (z i) (swp k)) / 2 + (co (z' i) k + ε * co (z' i) (swp k)) / 2 -/ ring
  simp only [this, co_add]
  --> ⊢ Duo (fun ε => Len fun i => symco ε k (z i) + symco ε k (z' i)) (co a k + co b k)
  exact ⟨c + d, Gauge.add (N := Len) h1 g1, Gauge.add (N := Len) h2 g2, norm_add_le_of_le h3 g3⟩

theorem comp (H : Rms z a) {f : κ → ι} (hf : f.Injective) : Rms (z ∘ f) a := fun k => by
  --> ⊢ Duo (fun ε => Len fun i => symco ε k ((z ∘ f) i)) (co a k)
  have g {x : ι → ℝ} {t} (h : Len x t) : Len (fun i => x (f i)) t := len_iff.2 ((len_iff.1 h).imp_right (le_trans
    ((sum_map univ ⟨f, hf⟩ fun i => x i * x i).ge.trans (sum_le_univ_sum_of_nonneg fun _ => mul_self_nonneg _))))
  obtain ⟨c, h1, h2, h3⟩ := H k
  --> c : ℂ;  h1 : Len (fun i => symco 1 k (z i)) c.re;  h2 : Len (fun i => symco (-1) k (z i)) c.im
  --> h3 : ‖c‖ ≤ co a k
  exact ⟨c, (g h1 :), (g h2 :), h3⟩

theorem act {V : ι → κ → R} {z : κ × ι' → R} (H : Rms z b) (G : ∀ k, Duo (fun ε => Opn (.of fun g i => symco ε k (V g i))) (a.co k)) :
    Rms (fun p : _ × _ => ∑ k, V p.1 k * z (k, p.2)) (a * b) := fun k => by
  --> ⊢ Duo (fun ε => Len fun i => symco ε k ((fun p => ∑ k, V p.1 k * z (k, p.2)) i)) (co (a * b) k)
  choose c h1 h2 h3 using G
  --> c : Fin 12 → ℂ;  h1 : ∀ (k : Fin 12), (fun ε => Opn (of fun g i => symco ε k (V g i))) 1 (c k).re
  --> h2 : ∀ (k : Fin 12), (fun ε => Opn (of fun g i => symco ε k (V g i))) (-1) (c k).im
  --> h3 : ∀ (k : Fin 12), ‖c k‖ ≤ co a k
  choose d g1 g2 g3 using H
  --> d : Fin 12 → ℂ;  g1 : ∀ (k : Fin 12), (fun ε => Len fun i => symco ε k (z i)) 1 (d k).re
  --> g2 : ∀ (k : Fin 12), (fun ε => Len fun i => symco ε k (z i)) (-1) (d k).im
  --> g3 : ∀ (k : Fin 12), ‖d k‖ ≤ co b k
  have m {A : ι → κ → ℝ} {z : κ × ι' → ℝ} {s t} (h : Opn (.of A) s) (g : Len z t) : Len (fun p : _ × _ => ∑ k, A p.1 k * z (k, p.2)) (s * t) :=
    (fr_iff.1 (h.mul_fr ((fr_iff (A := .of fun k i => z (k, i))).2 g)) :)
  --> m : ∀ {A : ι → κ → ℝ} {z : κ × ι' → ℝ} {s t : ℝ}, Opn (of A) s → Len z t → Len (fun p => ∑ k, A p.1 k * z (k, p.2)) (s * t)
  have e := symco_mul k
  --> e : ∀ (a b : R), have o := fun k => if swp k = k then 0 else 1; have t := fun ε δ p => symco ε p.1 a * symco δ p.2 b; symco 1 k (a * b) = ∑ p ∈ pairs k, (t 1 1 p + o p.1 * o p.2 * t (-1) (-1) p) ∧ symco (-1) k (a * b) = ∑ p ∈ pairs k, ((1 - o p.1) * o p.2 * t 1 (-1) p + o p.1 * (1 - o p.2) * t (-1) 1 p)
  obtain ⟨o, ho⟩ : ∃ o : _ → ℝ, ∀ k, (if swp k = k then 0 else 1) = o k := ⟨_, fun _ => rfl⟩
  --> o : Fin 12 → ℝ;  ho : ∀ (k : Fin 12), (if swp k = k then 0 else 1) = o k
  simp only [ho] at e
  --> e : ∀ (a b : R), symco 1 k (a * b) = ∑ x ∈ pairs k, (symco 1 x.1 a * symco 1 x.2 b + o x.1 * o x.2 * (symco (-1) x.1 a * symco (-1) x.2 b)) ∧ symco (-1) k (a * b) = ∑ x ∈ pairs k, ((1 - o x.1) * o x.2 * (symco 1 x.1 a * symco (-1) x.2 b) + o x.1 * (1 - o x.2) * (symco (-1) x.1 a * symco 1 x.2 b))
  have A := Gauge.sum fun p (_ : p ∈ pairs k) => Gauge.add (N := Len) (m (h1 p.1) (g1 p.2)) (Gauge.smul (o p.1 * o p.2) (m (h2 p.1) (g2 p.2)))
  --> A : Len (∑ p ∈ pairs k, ((fun p_1 => ∑ k, symco 1 p.1 (V p_1.1 k) * symco 1 p.2 (z (k, p_1.2))) + (o p.1 * o p.2) • fun p_1 => ∑ k, symco (-1) p.1 (V p_1.1 k) * symco (-1) p.2 (z (k, p_1.2)))) (∑ p ∈ pairs k, ((c p.1).re * (d p.2).re + |o p.1 * o p.2| * ((c p.1).im * (d p.2).im)))
  have B := Gauge.sum fun p (_ : p ∈ pairs k) => Gauge.add (N := Len) (Gauge.smul ((1 - o p.1) * o p.2) (m (h1 p.1) (g2 p.2)))
    (Gauge.smul (o p.1 * (1 - o p.2)) (m (h2 p.1) (g1 p.2)))
  --> B : Len (∑ p ∈ pairs k, ((((1 - o p.1) * o p.2) • fun p_1 => ∑ k, symco 1 p.1 (V p_1.1 k) * symco (-1) p.2 (z (k, p_1.2))) + (o p.1 * (1 - o p.2)) • fun p_1 => ∑ k, symco (-1) p.1 (V p_1.1 k) * symco 1 p.2 (z (k, p_1.2)))) (∑ p ∈ pairs k, (|(1 - o p.1) * o p.2| * ((c p.1).re * (d p.2).im) + |o p.1 * (1 - o p.2)| * ((c p.1).im * (d p.2).re)))
  have key {P : ℝ → ℝ → Prop} {f g t} (A : P 1 ((pairs k).sum f)) (B : P (-1) ((pairs k).sum g)) (h : ∀ p, ‖(⟨f p, g p⟩ : ℂ)‖ ≤ t p) : Duo P ((pairs k).sum t) :=
    ⟨∑ p ∈ pairs k, ⟨f p, g p⟩, by rwa [Complex.re_sum], by rwa [Complex.im_sum], norm_sum_le_of_le _ fun p _ => h p⟩
  rw [co_mul]
  --> ⊢ Duo … (∑ p ∈ pairs k, co a p.1 * co b p.2)
  refine key (P := fun _ => Len _) ((congrArg (Len · _) (funext fun _ => ?_)).mp A) ((congrArg (Len · _) (funext fun _ => ?_)).mp B) fun (i, j) => ?_
  --> x✝ : ι × ι'
  --> ⊢ (∑ p ∈ pairs k, ((fun p_1 => ∑ k, symco 1 p.1 (V p_1.1 k) * symco 1 p.2 (z (k, p_1.2))) + (o p.1 * o p.2) • fun p_1 => ∑ k, symco (-1) p.1 (V p_1.1 k) * symco (-1) p.2 (z (k, p_1.2)))) x✝ = symco 1 k (… x✝)
  iterate 2 simp only [symco_sum, e, Finset.sum_apply, Pi.add_apply, Pi.smul_apply, smul_eq_mul, Finset.mul_sum, ← sum_add_distrib]; exact sum_comm
  --> x✝ : Fin 12 × Fin 12;  i j : Fin 12
  --> ⊢ ‖{ re := (c (i, j).1).re * (d (i, j).2).re + |o (i, j).1 * o (i, j).2| * ((c (i, j).1).im * (d (i, j).2).im), im := |(1 - o (i, j).1) * o (i, j).2| * ((c (i, j).1).re * (d (i, j).2).im) + |o (i, j).1 * (1 - o (i, j).2)| * ((c (i, j).1).im * (d (i, j).2).re) }‖ ≤ co a (i, j).1 * co b (i, j).2
  refine le_trans ?_ (norm_mul_le_of_le (h3 i) (g3 j))
  --> ⊢ … ≤ ‖c i * d j‖
  refine Real.sqrt_le_sqrt (show Complex.normSq _ ≤ Complex.normSq _ from ?_)
  --> ⊢ Complex.normSq … ≤ Complex.normSq (c i * d j)
  simp only [map_mul, ← ho]
  --> ⊢ Complex.normSq { re := (c i).re * (d j).re + |(if swp i = i then 0 else 1) * if swp j = j then 0 else 1| * ((c i).im * (d j).im), im := |(1 - if swp i = i then 0 else 1) * if swp j = j then 0 else 1| * ((c i).re * (d j).im) + |(if swp i = i then 0 else 1) * (1 - if swp j = j then 0 else 1)| * ((c i).im * (d j).re) } ≤ Complex.normSq (c i) * Complex.normSq (d j)
  rcases c i with ⟨α, β⟩; rcases d j with ⟨γ, δ⟩
  --> α β γ δ : ℝ
  --> ⊢ Complex.normSq { re := { re := α, im := β }.re * { re := γ, im := δ }.re + … * ({ re := α, im := β }.im * { re := γ, im := δ }.im), im := … * ({ re := α, im := β }.re * { re := γ, im := δ }.im) + … * ({ re := α, im := β }.im * { re := γ, im := δ }.re) } ≤ Complex.normSq { re := α, im := β } * Complex.normSq { re := γ, im := δ }
  split_ifs <;> norm_num <;> linarith only [sq_nonneg (α * δ - β * γ), sq_nonneg (α * δ), sq_nonneg (β * γ), sq_nonneg (β * δ)]

theorem law (z : ι → R) (k) : let q (f : R → ℝ) := (f <| z ·) ⬝ᵥ (f <| z ·); 2 * (q (symco 1 k) + q (symco (-1) k)) = q (·.co k) + q (·.co (swp k)) := by
  simp only [dotProduct, ← sum_add_distrib, Finset.mul_sum, symco]
  --> ⊢ ∑ i, 2 * ((co (z i) k + 1 * co (z i) (swp k)) / 2 * ((co (z i) k + 1 * co (z i) (swp k)) / 2) + (co (z i) k + -1 * co (z i) (swp k)) / 2 * ((co (z i) k + -1 * co (z i) (swp k)) / 2)) = ∑ x, (co (z x) k * co (z x) k + co (z x) (swp k) * co (z x) (swp k))
  exact sum_congr rfl fun _ _ => by ring

theorem jl (H : Rms z a) : ∃ b, JL z b ∧ RmsLe b a := by
  choose b _ e h using fun k => exists_len fun i => (z i).co k
  --> b : Fin 12 → ℝ;  h✝ : ∀ (k : Fin 12), 0 ≤ b k
  --> e : ∀ (k : Fin 12), ((fun i => co (z i) k) ⬝ᵥ fun i => co (z i) k) = b k ^ 2
  --> h : ∀ (k : Fin 12), Len (fun i => co (z i) k) (b k)
  have g (k) : b k ^ 2 + b (swp k) ^ 2 ≤ 2 * a.co k ^ 2 := by
    obtain ⟨c, h1, h2, h3⟩ := H k
    --> c : ℂ;  h1 : Len (fun i => symco 1 k (z i)) c.re;  h2 : Len (fun i => symco (-1) k (z i)) c.im
    --> h3 : ‖c‖ ≤ co a k
    have := law z k
    --> this : have q := fun f => (fun x => f (z x)) ⬝ᵥ fun x => f (z x); 2 * (q (symco 1 k) + q (symco (-1) k)) = (q fun x => co x k) + q fun x => co x (swp k)
    dsimp only at this
    --> this : 2 * (((fun x => symco 1 k (z x)) ⬝ᵥ fun x => symco 1 k (z x)) + (fun x => symco (-1) k (z x)) ⬝ᵥ fun x => symco (-1) k (z x)) = ((fun x => co (z x) k) ⬝ᵥ fun x => co (z x) k) + (fun x => co (z x) (swp k)) ⬝ᵥ fun x => co (z x) (swp k)
    grw [← e, ← e, ← this, ← h3, Complex.sq_norm, Complex.normSq_apply]
    --> ⊢ 2 * (((fun x => symco 1 k (z x)) ⬝ᵥ fun x => symco 1 k (z x)) + (fun x => symco (-1) k (z x)) ⬝ᵥ fun x => symco (-1) k (z x)) ≤ 2 * (c.re * c.re + c.im * c.im)
    linarith only [(len_iff.1 h1).2, (len_iff.1 h2).2]
  exact ⟨ofFn b, by simpa [JL], fun k => by have := g (swp k); simp only [co_ofFn, swp_swp] at this ⊢; /-> k : Fin 12;  this : b (swp k) ^ 2 + b k ^ 2 ≤ 2 * co a (swp k) ^ 2  ⊢ b k ^ 2 + b (swp k) ^ 2 ≤ co a k ^ 2 + co a (swp k) ^ 2 -/ linarith only [g k, this]⟩

theorem of (H : JL z a) : ∃ b, Rms z b ∧ RmsLe b a := by
  choose b _ e h using fun ε k => exists_len fun i => symco ε k (z i)
  --> b : ℝ → Fin 12 → ℝ;  h✝ : ∀ (ε : ℝ) (k : Fin 12), 0 ≤ b ε k
  --> e : ∀ (ε : ℝ) (k : Fin 12), ((fun i => symco ε k (z i)) ⬝ᵥ fun i => symco ε k (z i)) = b ε k ^ 2
  --> h : ∀ (ε : ℝ) (k : Fin 12), Len (fun i => symco ε k (z i)) (b ε k)
  refine ⟨ofFn fun k => ‖(⟨b 1 k, b (-1) k⟩ : ℂ)‖, fun k => ⟨⟨_, _⟩, h 1 k, h (-1) k, by rw [co_ofFn]⟩, fun k => ?_⟩
  --> k : Fin 12
  --> ⊢ (ofFn fun k => ‖{ re := b 1 k, im := b (-1) k }‖).co k ^ 2 + (ofFn fun k => ‖{ re := b 1 k, im := b (-1) k }‖).co (swp k) ^ 2 ≤ co a k ^ 2 + co a (swp k) ^ 2
  have g := law z k; have := law z (swp k)
  --> g : have q := fun f => (fun x => f (z x)) ⬝ᵥ fun x => f (z x); 2 * (q (symco 1 k) + q (symco (-1) k)) = (q fun x => co x k) + q fun x => co x (swp k)
  --> this : have q := fun f => (fun x => f (z x)) ⬝ᵥ fun x => f (z x); 2 * (q (symco 1 (swp k)) + q (symco (-1) (swp k))) = (q fun x => co x (swp k)) + q fun x => co x (swp (swp k))
  simp only [e, swp_swp, co_ofFn, Complex.sq_norm, Complex.normSq_mk] at g this ⊢
  --> g : 2 * (b 1 k ^ 2 + b (-1) k ^ 2) = ((fun x => co (z x) k) ⬝ᵥ fun x => co (z x) k) + (fun x => co (z x) (swp k)) ⬝ᵥ fun x => co (z x) (swp k)
  --> this : 2 * (b 1 (swp k) ^ 2 + b (-1) (swp k) ^ 2) = ((fun x => co (z x) (swp k)) ⬝ᵥ fun x => co (z x) (swp k)) + (fun x => co (z x) k) ⬝ᵥ fun x => co (z x) k
  --> ⊢ b 1 k * b 1 k + b (-1) k * b (-1) k + (b 1 (swp k) * b 1 (swp k) + b (-1) (swp k) * b (-1) (swp k)) ≤ co a k ^ 2 + co a (swp k) ^ 2
  linarith only [g, this, (len_iff.1 (H k)).2, (len_iff.1 (H (swp k))).2]

theorem zero : Rms (0 : ι → R) 0 := fun k => ⟨0, by simp [symco, len_iff]⟩

end Rms

def Msk' (ν : ι → Prop) (z : ι → R) (t : R) : Prop := ∃ z', Rms z' t ∧ ∀ i, Sim (ν i) (z' i) (z i)

namespace Msk'

variable {ν : ι → Prop} {z z' : ι → R}

theorem add : Msk' ν z a → Msk' ν z' b → Msk' ν (z + z') (a + b)
  | ⟨_, h1, h2⟩, ⟨_, g1, g2⟩ => ⟨_, h1.add g1, fun i => (h2 i).add (g2 i)⟩

theorem comp {ν' : κ → Prop} {z' : κ → R} (H : Msk' ν z a) (f : κ → ι) (g : ι → κ) (hz : ∀ i, z' i = z (f i))
    (hg : ∀ i, g (f i) = i) (hν : ∀ i, ν (f i) ↔ ν' i) : Msk' ν' z' a :=
  have ⟨_, h1, h2⟩ := H
  ⟨_, h1.comp (Function.LeftInverse.injective hg), fun i => hz i ▸ (h2 (f i)).mono (hν i).1⟩

end Msk'

namespace Half

variable {N : Net R h v x y} {S S' : Sd} {M M' : R} (H : Half N S S')
include H

theorem act' {ν : κ → Prop} {z : y × (Fin n → v) × κ → R} (G : Msk' (N.nil N.ny ν) z b) :
    Msk' (N.nil N.nyv ν) (fun p => ∑ k, N.V p.1 k * z (k, p.2)) (real S.W * b) := by
  obtain ⟨z', h1, h2⟩ := G
  --> z' : y × (Fin n → v) × κ → R;  h1 : Rms z' b
  --> h2 : ∀ (i : y × (Fin n → v) × κ), Sim (N.nil N.ny ν i) (z' i) (z i)
  refine ⟨_, h1.act H.row.W, fun p => .sum fun k => (h2 _).mul ?_⟩
  --> p : (y × v) × (Fin n → v) × κ;  k : y  ⊢ ¬N.nil N.nyv ν p → N.nil N.ny ν (k, p.2) → s ∣ N.V p.1 k
  simp only [Net.nil, Net.nyv, not_or]
  --> ⊢ (¬N.ny p.1.1 ∧ ¬N.nv p.1.2) ∧ (¬∃ t, N.nv (p.2.1 t)) ∧ ¬ν p.2.2 → N.ny k ∨ (∃ t, N.nv (p.2.1 t)) ∨ ν p.2.2 → s ∣ N.V p.1 k
  refine fun a b => pow_one (s : R) ▸ s_dvd (.inl rfl) fun i hi => H.row.V_graded _ _ k a.1.2 ?_ i (by omega)
  --> h1 : Rms z' b✝;  a : (¬N.ny p.1.1 ∧ ¬N.nv p.1.2) ∧ (¬∃ t, N.nv (p.2.1 t)) ∧ ¬ν p.2.2
  --> b : N.ny k ∨ (∃ t, N.nv (p.2.1 t)) ∨ ν p.2.2;  i : Fin 12;  hi : ↑i % 3 < 1  ⊢ N.ny p.1.1 ↔ ¬N.ny k
  simpa only [a, or_false, false_iff, not_not] using b

theorem step' {ν : κ → Prop} {z u} (e : N.Rec z u) (G : Msk' (N.nil N.ny ν) (z n) b) (G' : Msk' (N.nil N.nyv ν) (u n) c) :
    Msk' (N.nil N.ny ν) (z (n + 1)) (real S.W * b + c) :=
  ((H.act' G).add G').comp (fun p => ((p.1, p.2.1 0), Fin.tail p.2.1, p.2.2))
    (fun p => (p.1.1, Fin.cons p.1.2 p.2.1, p.2.2)) (e n) (fun _ => by simp)
    fun _ => by simp only [Net.nil, Net.nyv, Fin.exists_fin_succ, Fin.tail, or_assoc]

omit H in
theorem flip' {ν : ι → Prop} {ν' : κ → Prop} {z z'} (G : Msk' (N.nil (n := n) ν ν') z b)
    (e : ∀ p : κ × (Fin n → v) × ι, z' p = z (p.2.2, fun t => p.2.1 t.rev, p.1)) : Msk' (N.nil ν' ν) z' b := by
  refine G.comp _ (fun p => (p.2.2, fun t => p.2.1 t.rev, p.1)) e
    (fun _ => by simp) fun p => ?_
  --> p : κ × (Fin n → v) × ι  ⊢ N.nil ν ν' (p.2.2, fun t => p.2.1 t.rev, p.1) ↔ N.nil ν' ν p
  simp only [Net.nil, ← Fin.rev_surjective.exists (p := fun t => N.nv (p.2.1 t))]
  --> ⊢ ν p.2.2 ∨ (∃ y_1, N.nv (p.2.1 y_1)) ∨ ν' p.1 ↔ ν' p.1 ∨ (∃ y_1, N.nv (p.2.1 y_1)) ∨ ν p.2.2
  rw [or_rotate, or_left_comm]

end Half

theorem Msk.rms {ν : ι → Prop} {z} : Msk ν z a → ∃ b, Msk' ν z b ∧ RmsLe b a := fun ⟨_, h, g⟩ => (Rms.of h).imp fun _ => .imp_left (⟨_, ·, g⟩)
theorem Msk'.jl {ν : ι → Prop} {z} : Msk' ν z a → ∃ b, Msk ν z b ∧ RmsLe b a := fun ⟨_, h, g⟩ => h.jl.imp fun _ => .imp_left (⟨_, ·, g⟩)

end CT
end

section -- CT.Price
/-! The largest value of a weighted sum of the squared residuals of the rows. -/
set_option maxHeartbeats 100000

namespace CT

noncomputable section

open Finset Matrix Jet
open U hiding had
open scoped U

variable {h v x y κ : Type} [Fintype h] [Fintype v] [Fintype x] [Fintype y] [Fintype κ] [DecidableEq h] [DecidableEq v]
  [DecidableEq x] [DecidableEq y] {N : Net R h v x y} {S S' : Sd} {m n : ℕ} {V a : R} {W : CT.U} {ρ ν ξ : ℕ → R} {g : ℕ → CT.U}

def acc (V : R) (ρ : ℕ → R) : ℕ → R
  | 0 => 0
  | n + 1 => V * acc V ρ n + ρ n

theorem Rel.acc (hV : 0 ≤ V) (h : ∀ t, Rel (ρ t) (ν t) (ξ t)) : ∀ n, Rel (acc V ρ n) (acc V ν n) (acc V ξ n)
  | 0 => .refl le_rfl
  | n + 1 => ((acc hV h n).mul hV).add (h n)

def fwd (V : CT.U) (f : ℕ → CT.U) := iter 0 fun n x => V *ᵤ x +ᵤ frc n f

def bwd (V : CT.U) (m : ℕ) (g : ℕ → CT.U) (t : ℕ) := frc (m - (t + 1)) (fwd V fun k => frc (m - (k + 1)) g)

theorem U.Le.acc (hV : Le V W) (h : ∀ t, Le (ρ t) (g t)) : ∀ n, Le (acc V ρ n) (fwd W g n)
  | 0 => abs_zero.trans_le (nonneg _)
  | n + 1 => by rw [fwd, iter_succ, frc_eq, ← fwd]; /-> ⊢ Le (CT.acc V ρ (n + 1)) (W *ᵤ fwd W g n +ᵤ g n) -/ exact (hV.mul (hV.acc h n)).add (h n)

theorem le_bwd (hV : Le V W) (h : ∀ n, 0 ≤ acc V ξ n) : ∑ i ∈ range m, U.val (g i) * acc V ξ i ≤ ∑ t ∈ range m, U.val (bwd W m g t) * ξ t := by
  suffices ∀ n k, m = n + k → ∑ i ∈ range n, U.val (g i) * acc V ξ i + U.val (fwd W (fun k => frc (m - (k + 1)) g) k) * acc V ξ n ≤
    ∑ t ∈ range n, U.val (bwd W m g t) * ξ t from le_of_add_le_of_nonneg_left (this m 0 rfl) (mul_nonneg (nonneg _) (h _))
  --> ⊢ ∀ (n k : ℕ), m = n + k → ∑ i ∈ range n, (g i).val * acc V ξ i + (fwd W (fun k => frc (m - (k + 1)) g) k).val * acc V ξ n ≤ ∑ t ∈ range n, (bwd W m g t).val * ξ t
  intro n k e
  --> n k : ℕ;  e : m = n + k
  induction n generalizing k with
  --> e : m = 0 + k
  --> ⊢ ∑ i ∈ range 0, (g i).val * acc V ξ i + … * acc V ξ 0 ≤ ∑ t ∈ range 0, (bwd W m g t).val * ξ t
  | zero => simp [acc]
  | succ n ih =>
    --> ih : ∀ (k : ℕ), m = n + k → ∑ i ∈ range n, (g i).val * acc V ξ i + (fwd W (fun k => frc (m - (k + 1)) g) k).val * acc V ξ n ≤ ∑ t ∈ range n, (bwd W m g t).val * ξ t
    --> e : m = n + 1 + k
    --> ⊢ ∑ i ∈ range (n + 1), (g i).val * acc V ξ i + … * acc V ξ (n + 1) ≤ ∑ t ∈ range (n + 1), (bwd W m g t).val * ξ t
    have := ih (k + 1) (by omega)
    --> this : ∑ i ∈ range n, (g i).val * acc V ξ i + (fwd W (fun k => frc (m - (k + 1)) g) (k + 1)).val * acc V ξ n ≤ ∑ t ∈ range n, (bwd W m g t).val * ξ t
    rw [fwd, iter_succ, ← fwd, frc_eq, frc_eq, show m - (k + 1) = n by omega] at this
    --> this : … + (W *ᵤ fwd W (fun k => frc (m - (k + 1)) g) k +ᵤ g n).val * acc V ξ n ≤ …
    grw [← mul_le_mul_of_nonneg_right ((hV.mul (.refl _)).add (.refl _)).le (h n)] at this
    --> this : … + (V * (fwd W (fun k => frc (m - (k + 1)) g) k).val + (g n).val) * acc V ξ n ≤ …
    grw [sum_range_succ, sum_range_succ, ← this, bwd, frc_eq, show m - (n + 1) = k by omega, acc]
    --> ⊢ ∑ x ∈ range n, (g x).val * acc V ξ x + (g n).val * acc V ξ n + … * (V * acc V ξ n + ξ n) ≤ ∑ i ∈ range n, (g i).val * acc V ξ i + (V * (fwd W (fun k => frc (m - (k + 1)) g) k).val + (g n).val) * acc V ξ n + (fwd W (fun k => frc (m - (k + 1)) g) k).val * ξ n
    exact le_of_eq (by ring)

theorem Net.Rec.sub {z z' u u'} (h : N.Rec (κ := κ) z u) (g : N.Rec z' u') : N.Rec (z - z') (u - u') := fun n p => by
  --> ⊢ (z - z') (n + 1) p = ∑ k, N.V (p.1, p.2.1 0) k * (z - z') n (k, Fin.tail p.2.1, p.2.2) + (u - u') n ((p.1, p.2.1 0), Fin.tail p.2.1, p.2.2)
  simp only [Pi.sub_apply, h n, g n, mul_sub, sum_sub_distrib]; /-> ⊢ ∑ k, N.V (p.1, p.2.1 0) k * z n (k, Fin.tail p.2.1, p.2.2) + u n … - (∑ k, N.V (p.1, p.2.1 0) k * z' n (k, Fin.tail p.2.1, p.2.2) + u' n ((p.1, p.2.1 0), Fin.tail p.2.1, p.2.2)) = ∑ x_1, N.V (p.1, p.2.1 0) x_1 * z n (x_1, Fin.tail p.2.1, p.2.2) - ∑ x_1, N.V (p.1, p.2.1 0) x_1 * z' n (x_1, Fin.tail p.2.1, p.2.2) + (u n ((p.1, p.2.1 0), Fin.tail p.2.1, p.2.2) - u' n ((p.1, p.2.1 0), Fin.tail p.2.1, p.2.2)) -/ ring

theorem Half.acc (H : Half N S S') {ν : κ → Prop} {z u} (e : N.Rec z u) (h0 : ∀ p, Sim (N.nil N.ny ν p) 0 (z 0 p))
    (G : ∀ n, Msk' (N.nil N.nyv ν) (u n) (ρ n)) : ∀ n, Msk' (N.nil N.ny ν) (z n) (acc (real S.W) ρ n)
  | 0 => ⟨_, Rms.zero, h0⟩
  | n + 1 => H.step' e (H.acc e h0 G n) (G n)

theorem Half.mix (H : Half N S S') (G : ∀ t, N.MixLe t (ρ t)) : ∀ n, N.Cross N.ny N.L n (CT.acc (real S.V) ρ (n + 1))
  | 0 => Msk.mono (G 0) (by simp [CT.acc])
  | n + 1 => H.step (z := fun _ => bv N.L (edge fun _ => N.X) N.δ) (u := fun _ => bv N.E (edge fun _ => N.X) N.δ)
    (fun _ => bv_succ N.V (fun _ _ => by rw [Net.E, N.Q_eq]) _) (H.mix G n) (G (n + 1))

theorem Half.rest (H : Half N S S') (G : ∀ t, Msk' (N.nil N.nyv N.nyv) (N.zip t N.E N.E' N.E N.E') (ρ t)) (n) :
    Msk' (N.nil N.ny N.ny) (N.zip n N.L N.C N.L N.C - fun p => lin (of N.V) (of N.r1') (of N.r0) n p.1 p.2) (CT.acc (real S.W) (CT.acc (real S.W) ρ) n) := by
  let E := of N.r1' - of N.V * of N.r0
  have h1 : N.Rec (fun n p => ∑ j, E p.2.2 j * edge (fun _ i u => N.V (i, u)) p.1 p.2.1 j) 0 := fun n p => by
    --> p : y × (Fin (n + 1) → v) × y × v
    --> ⊢ (fun n p => ∑ j, E p.2.2 j * edge (fun x_1 i u => N.V (i, u)) p.1 p.2.1 j) (n + 1) p = ∑ k, N.V (p.1, p.2.1 0) k * (fun n p => ∑ j, E p.2.2 j * edge (fun x_1 i u => N.V (i, u)) p.1 p.2.1 j) n (k, Fin.tail p.2.1, p.2.2) + 0 n ((p.1, p.2.1 0), Fin.tail p.2.1, p.2.2)
    einsum [edge_succ, Pi.zero_apply, add_zero]
  --> h1 : N.Rec (fun n p => ∑ j, E p.2.2 j * edge (fun x_1 i u => N.V (i, u)) p.1 p.2.1 j) 0
  have h2 : N.Rec (fun n p => lin (of N.V) (of N.r1') (of N.r0) n p.1 p.2) fun n p => (E * rail (of N.V) n) p.1 p.2 := fun _ _ => rfl
  refine H.acc (Net.Rec.sub (N.zip_rec _ _) h2)
    (fun p => ?_) (fun n => flip' (H.acc (Net.Rec.sub (N.zip_rec N.E N.E') h1) (fun p => ?_) (by rwa [sub_zero]) n (ν := N.nyv)) fun p => ?_) n
  --> p : y × (Fin 0 → v) × y
  --> ⊢ Sim (N.nil N.ny N.ny p) 0 (((fun x_1 => N.zip x_1 N.L N.C N.L N.C) - fun n p => …) 0 p)
  · simp [N.zip_zero, lin, rail, edge_zero, Matrix.mul_apply, Sim]
  --> p : y × (Fin 0 → v) × y × v
  --> ⊢ Sim (N.nil N.ny N.nyv p) 0 (((fun x_1 => N.zip x_1 N.L N.C N.E N.E') - fun n p => ∑ j, E p.2.2 j * edge (fun x_1 i u => N.V (i, u)) p.1 p.2.1 j) 0 p)
  · simpa [H.zip_flip _ N.E, aux_eq, N.zip_zero, edge_zero, E, Matrix.mul_apply, Net.nil, Net.nyv, or_rotate (a := N.ny p.1), Net.r1']
      using (cutoff_sim (a := N.r1 p.2.2 p.1)
        (ν := N.ny p.2.2.1 ∨ N.nv p.2.2.2 ∨ N.ny p.1)).sub (.rfl (a := N.r1' p.2.2 p.1))
  --> p : (y × v) × (Fin n → v) × y
  --> ⊢ ((fun x_1 => N.zip x_1 N.E N.E' N.L N.C) - fun n p => (E * rail (of N.V) n) p.1 p.2) n p = ((fun x_1 => N.zip x_1 N.L N.C N.E N.E') - fun n p => ∑ j, E p.2.2 j * edge (fun x_1 i u => N.V (i, u)) p.1 p.2.1 j) n (p.2.2, fun t => p.2.1 t.rev, p.1)
  · refine congrArg₂ (· - ·) (H.zip_flip N.E N.L N.E' N.C p) ?_
    --> ⊢ (fun n p => (E * rail (of N.V) n) p.1 p.2) n p = (fun n p => …) n (p.2.2, fun t => p.2.1 t.rev, p.1)
    einsum [edge_rev (M := fun i u => N.V (i, u)) fun _ _ _ => rfl, rail]

theorem SdHyp.oval (H : SdHyp N S) {z : κ → y → R} {lo hi : ℚ} (h : lo ^ 2 ≤ ∑ i, ∑ j, st S.w2 z i j ^ 2)
    (g : ∑ i, ∑ j, st S.w2 z i j ^ 2 ≤ hi ^ 2) : Oval (sqs (of z)) (inv2 S.w2) (lo ^ 2) (hi ^ 2) := by
  rw [show ∑ i, ∑ j, st S.w2 z i j ^ 2 = ∑ k, (sqs (of z)).co k / (inv2 S.w2).co k by
    einsum [st, sqs, inv2, co_ofFn, co_map, ip, cf, map_apply, ← mul_inv, Rat.cast_inv, Rat.cast_mul, div_inv_eq_mul, sq]] at h g
  --> h : ↑lo ^ 2 ≤ ∑ k, co (sqs (of z)) k / ↑((inv2 S.w2).co k)
  --> g : ∑ k, co (sqs (of z)) k / ↑((inv2 S.w2).co k) ≤ ↑hi ^ 2
  exact ⟨fun k => ⟨by rw [sqs, co_ofFn, ip_self]; positivity, by simpa [inv2] using (H.pos k).2.ne'⟩, by simpa, by simpa⟩

/-- `P g` bounds the top coefficient of `∑ g n * ρ n ^ 2 / ν n`, where the quotient is taken coefficientwise. -/
def Cost (m) (ρ : ℕ → R) (ν : ℕ → CT.U) (P : (ℕ → CT.U) → ℚ) :=
  ∃ x : ℕ → R, (∀ n, Rel (ρ n) (U.val (ν n)) (x n)) ∧ ∀ g, (∑ n ∈ range m, U.val (g n) * x n).c211 ≤ P g

theorem Cost.add {ν ν' P Q} : Cost m ρ ν P → Cost m ξ ν' Q → Cost m (fun n => ρ n + ξ n) (fun n => ν n +ᵤ ν' n) fun g => P g + Q g
  | ⟨_, a, b⟩, ⟨_, c, d⟩ => ⟨_, fun n => ((a n).add (c n)).mono (Le.le (by le_up)), fun g => by
    --> ⊢ (∑ n ∈ range m, (g n).val * (w✝¹ n + w✝ n)).c211 ≤ ↑((fun g => P g + Q g) g)
    simpa only [mul_add, sum_add_distrib, Rat.cast_add, add_c211] using add_le_add (b g) (d g)⟩

theorem Cost.acc {ν P} (h : 0 ≤ V) (hV : Le V W) : Cost m ρ ν P → Cost m (acc V ρ) (fwd W ν) fun g => P (bwd W m g)
  | ⟨_, a, b⟩ => ⟨_, fun n => (Rel.acc h a n).mono (hV.acc (fun _ => .refl _) n).le,
    fun _ => (le_bwd hV (Rel.acc h a · |>.nonneg) 11).trans (b _)⟩

theorem Cost.succ {ν P} : Cost (m + 1) ρ ν P → Cost m (fun n => ρ (n + 1)) (fun n => frc (n + 1) ν) fun g => P fun n => Nat.rec 0 (fun n _ => g n) n
  | ⟨_, a, b⟩ => ⟨_, fun n => (congrArg (Rel _ ·.val _) (frc_eq ν)).mpr (a (n + 1)), fun _ => le_of_eq_of_le (congrArg _ (by
    --> ⊢ ∑ n ∈ range m, (x✝ n).val * w✝ (n + 1) = ∑ n ∈ range (m + 1), (Nat.rec 0 (fun n x => x✝ n) n).val * w✝ n
    rw [sum_range_succ']; simp [show U.val 0 = 0 from ext_co (by simp [co_val])])) (b _)⟩

def symU (X : CT.U) : CT.U := zip (fun a b => (a.add (b.sub a)).add (nat_lit 1)) X (X.rec fun a b c d e f g h i j k l => ⟨a, b, c, g, h, i, d, e, f, j, k, l⟩)

theorem symU_ok (X k) : let Y := U.val (symU X); 0 < Y.co k ∧ (U.val X).co k ≤ Y.co k ∧ Y.co (swp k) = Y.co k := by
  have this (k) : (symU X).co k = max (X.co k) (X.co (swp k)) + 1 := by rw [symU, co_zip, ← add_tsub_eq_max]; /-> ⊢ ((co X k).add ((co (Jet.rec (fun a b c d e f g h i j k l => { c000 := a, c100 := b, c200 := c, c010 := g, c110 := h, c210 := i, c001 := d, c101 := e, c201 := f, c011 := j, c111 := k, c211 := l }) X) k).sub (co X k))).add 1 = co X k + (co X (swp k) - co X k) + 1 -/ fin_cases k <;> rfl
  have _ := S_pos
  --> x✝ : 0 < ↑S
  simp only [co_val, this, swp_swp]
  --> ⊢ 0 < ↑(max (co X k) (co X (swp k)) + 1) / ↑S ∧ ↑(co X k) / ↑S ≤ ↑(max (co X k) (co X (swp k)) + 1) / ↑S ∧ ↑(max (co X (swp k)) (co X k) + 1) / ↑S = ↑(max (co X k) (co X (swp k)) + 1) / ↑S
  exact ⟨by positivity, by gcongr; omega, by rw [max_comm]⟩

theorem Cost.rms {ν P} (H : Cost m ρ ν P) (h : ∀ n, RmsLe (ξ n) (ρ n)) : Cost m ξ (fun n => symU (ν n)) fun g => P fun n => symU (g n) := by
  obtain ⟨x, a, b⟩ := H
  --> x : ℕ → R;  a : ∀ (n : ℕ), Rel (ρ n) (ν n).val (x n)
  --> b : ∀ (g : ℕ → U), (∑ n ∈ range m, (g n).val * x n).c211 ≤ ↑(P g)
  have s (n) := symU_ok (ν n)
  --> s : ∀ (n : ℕ) (k : Fin 12), have Y := (symU (ν n)).val; 0 < co Y k ∧ co (ν n).val k ≤ co Y k ∧ co Y (swp k) = co Y k
  dsimp only at s
  --> s : ∀ (n : ℕ) (k : Fin 12), 0 < co (symU (ν n)).val k ∧ co (ν n).val k ≤ co (symU (ν n)).val k ∧ co (symU (ν n)).val (swp k) = co (symU (ν n)).val k
  refine ⟨_, fun n => (rel_quo (ν := ratJ (symU (ν n))) fun k => by rw [← co_real, real_ratJ]; exact (s n k).1).mono real_ratJ.le, fun g => le_trans ?_ (b _)⟩
  --> g : ℕ → U
  --> ⊢ (∑ n ∈ range m, (g n).val * quo (had (ξ n) (ξ n)) (ratJ (symU (ν n)))).c211 ≤ (∑ n ∈ range m, (symU (g n)).val * x n).c211
  simp only [↓sum_c211, ↓top_mul, quo, had, co_ofFn, ← co_real, real_ratJ, ← sq]
  --> ⊢ ∑ x ∈ range m, ∑ x_1, co (g x).val x_1.rev * (co (ξ x) x_1 ^ 2 / co (symU (ν x)).val x_1) ≤ ∑ x_1 ∈ range m, ∑ k, co (symU (g x_1)).val k.rev * co (x x_1) k
  refine sum_le_sum fun n _ => (sum_le_sum fun k _ => mul_le_mul_of_nonneg_right (symU_ok ..).2.1 (div_nonneg (sq_nonneg _) (s n k).1.le)).trans ?_
  --> n : ℕ;  x✝ : n ∈ range m
  --> ⊢ ∑ i, co (symU (g n)).val i.rev * (co (ξ n) i ^ 2 / co (symU (ν n)).val i) ≤ ∑ k, co (symU (g n)).val k.rev * co (x n) k
  have e (f : _ → ℝ) : ∑ k, (U.val (symU (g n))).co (Fin.rev k) * f k = (∑ k, (U.val (symU (g n))).co (Fin.rev k) * (f k + f (swp k))) / 2 := by
    have := (Function.Involutive.bijective swp_swp).sum_comp fun k => (U.val (symU (g n))).co k.rev * f k
    --> this : ∑ i, co (symU (g n)).val (swp i).rev * f (swp i) = ∑ i, co (symU (g n)).val i.rev * f i
    simp only [show ∀ k, (swp k).rev = swp k.rev by decide, (symU_ok ..).2.2] at this
    --> this : ∑ x, co (symU (g n)).val x.rev * f (swp x) = ∑ i, co (symU (g n)).val i.rev * f i
    simp only [mul_add, sum_add_distrib, this, add_self_div_two]
  have l (k) : (ρ n).co k ^ 2 / (U.val (symU (ν n))).co k ≤ (x n).co k :=
    sub_nonneg.1 ((Rel.iff.1 ((a n).mono (s n · |>.2.1)) (-(ρ n).co k / (U.val (symU (ν n))).co k) 1 k).trans_eq (by field [(s n k).1.ne']))
  rw [e, e (x n).co]
  --> ⊢ (∑ k, co (symU (g n)).val k.rev * (co (ξ n) k ^ 2 / co (symU (ν n)).val k + co (ξ n) (swp k) ^ 2 / co (symU (ν n)).val (swp k))) / 2 ≤ (∑ k, co (symU (g n)).val k.rev * (co (x n) k + co (x n) (swp k))) / 2
  refine div_le_div_of_nonneg_right (sum_le_sum fun k _ => mul_le_mul_of_nonneg_left ?_ (symU_ok ..).1.le) zero_le_two
  --> k : Fin 12;  x✝ : k ∈ univ  ⊢ … + … ≤ co (x n) k + co (x n) (swp k)
  grw [← l, ← l, (s n k).2.2, ← add_div, ← add_div]
  --> ⊢ (co (ξ n) k ^ 2 + co (ξ n) (swp k) ^ 2) / co (symU (ν n)).val k ≤ (co (ρ n) k ^ 2 + co (ρ n) (swp k) ^ 2) / co (symU (ν n)).val k
  exact div_le_div_of_nonneg_right (h n k) (s n k).1.le

theorem Cost.box (ν : ℕ → CT.U) : Cost m (U.val <| ν ·) ν fun g => toQ (sumU (fun n => g n *ᵤ ν n) 0 m).c211 :=
  ⟨_, fun _ => .refl (nonneg _), fun _ => range_eq_Ico m ▸ ((Le.sum' fun _ => .mul (.refl _) (.refl _)).le 11).trans cast_toQ.ge⟩

/-- The point around which the quadratic form is bounded. -/
structure Guess where
  π : Jet ℚ
  f : List ℚ
  (ν μ : List (Jet ℚ))

def plus (q : ℚ) : ℚ := if 0 < q then q else 1

theorem plus_pos (q) : 0 < plus q := by unfold plus; /-> ⊢ 0 < if 0 < q then q else 1 -/ split_ifs <;> positivity

def point (l : List (Jet ℚ)) (t) := ofJ (l.getD t 0)

def peak (G X : CT.U) : ℕ := G.rec fun a b c d e f g h i j k l => (zip Nat.mul ⟨l, k, j, i, h, g, f, e, d, c, b, a⟩ X).rec
  fun a b c d e f g h i j k l => [b, c, d, e, f, g, h, i, j, k, l].rec a fun x _ y => x.add (y.sub x)

theorem le_peak (G X : CT.U) (k : Fin 12) : G.co k.rev * X.co k ≤ peak G X := by
  have h {z a} (l : List ℕ) (h : z = a ∨ z ∈ l) : z ≤ l.rec a fun x _ y => x.add (y.sub x) := by
    induction l with
    --> h : z = a ∨ z ∈ []  ⊢ z ≤ List.rec a (fun x x_1 y => x.add (y.sub x)) []
    | nil => exact (h.resolve_right nofun).le
    --> x : ℕ;  ih : z = a ∨ z ∈ tail✝ → z ≤ List.rec a (fun x x_1 y => x.add (y.sub x)) tail✝
    --> h : z = a ∨ z ∈ x :: tail✝  ⊢ z ≤ List.rec a (fun x x_1 y => x.add (y.sub x)) (x :: tail✝)
    | cons x _ ih => exact (or_left_comm.1 (h.imp_right List.mem_cons.1)).elim (le_add_right ·.le) fun h => (ih h).trans le_add_tsub
  --> h : ∀ {z a : ℕ} (l : List ℕ), z = a ∨ z ∈ l → z ≤ List.rec a (fun x x_1 y => x.add (y.sub x)) l
  cases G; cases X
  --> c000✝¹ c100✝¹ c200✝¹ c010✝¹ c110✝¹ c210✝¹ c001✝¹ c101✝¹ c201✝¹ c011✝¹ c111✝¹ c211✝¹ c000✝ c100✝ c200✝ c010✝ c110✝ c210✝ c001✝ c101✝ c201✝ c011✝ c111✝ c211✝ : ℕ
  --> ⊢ (long)
  refine h [_, _, _, _, _, _, _, _, _, _, _] ?_
  fin_cases k
  · exact .inl rfl
  all_goals right; repeat constructor

def bill (l) (s : ℕ → Src) (m) (g : ℕ → CT.U) := toQ (∑ t ∈ range m,
  rnd (rnd (peak (g t) (zip (fun a b => ((a.mul U.S).div b).add (nat_lit 1)) (s t).Q (point l t))) * (s t).m))

theorem Cost.src {s : ℕ → Src} (h : ∀ t, (s t).OK (ρ t)) (l m) : Cost m ρ (point l) (bill l s m) := by
  have p := S_pos
  --> p : 0 < ↑S
  have d (a b : ℕ) : (a / b : ℝ) ≤ (a.div b).add (nat_lit 1) := show _ ≤ ((a / b + 1 : ℕ) : ℝ) by simpa [Nat.floor_div_eq_div] using (Nat.lt_floor_add_one (a / b : ℝ)).le
  refine ⟨_, fun t => (rel_quo (ν := ratJ (point l t)) fun k => ?_).mono real_ratJ.le, fun g => ?_⟩
  --> t : ℕ;  k : Fin 12  ⊢ 0 < ↑((ratJ (point l t)).co k)
  · rw [ratJ, co_map, cast_toQ, point, ofJ, co_zip, co_map, ofQ]; /-> ⊢ 0 < ↑(((l.getD t 0).co k).num.natAbs * S / ((l.getD t 0).co k).den + 1) / ↑S -/ positivity
  --> g : ℕ → U
  --> ⊢ (∑ n ∈ range m, (g n).val * quo (had (ρ n) (ρ n)) (ratJ (point l n))).c211 ≤ ↑(bill l s m g)
  rw [← co_11, co_sum, bill, cast_toQ, Nat.cast_sum, sum_div]
  --> ⊢ ∑ i ∈ range m, co ((g i).val * quo (had (ρ i) (ρ i)) (ratJ (point l i))) 11 ≤ ∑ i ∈ range m, ↑(rnd (rnd (peak (g i) (zip (fun a b => ((a.mul S).div b).add 1) (s i).Q (point l i))) * (s i).m)) / ↑S
  refine sum_le_sum fun t _ => real_ratJ ▸ ((h t).2.worst ..).trans ?_
  --> t : ℕ;  x✝ : t ∈ range m
  --> ⊢ ↑(worst (ratJ (point l t)) (ratJ (s t).Q) 0 (toQ (s t).m) (ratJ (g t))) ≤ ↑(rnd (rnd (peak (g t) (zip … (s t).Q (point l t))) * (s t).m)) / ↑S
  obtain ⟨k, -, e⟩ := exists_mem_eq_sup' univ_nonempty fun k : Fin 12 => (ratJ (g t)).co k.rev * (ratJ (s t).Q).co k / (ratJ (point l t)).co k
  --> k : Fin 12
  --> e : (univ.sup' ⋯ fun k => (ratJ (g t)).co k.rev * (ratJ (s t).Q).co k / (ratJ (point l t)).co k) = (ratJ (g t)).co k.rev * (ratJ (s t).Q).co k / (ratJ (point l t)).co k
  rw [worst, e, mul_zero, Rat.cast_max, Rat.cast_zero]
  --> ⊢ max 0 ↑((ratJ (g t)).co k.rev * (ratJ (s t).Q).co k / (ratJ (point l t)).co k * toQ (s t).m) ≤ …
  refine max_le (by positivity) ?_
  --> ⊢ ↑((ratJ (g t)).co k.rev * (ratJ (s t).Q).co k / (ratJ (point l t)).co k * toQ (s t).m) ≤ ↑(rnd (rnd (peak (g t) (zip (fun a b => ((a.mul S).div b).add 1) (s t).Q (point l t))) * (s t).m)) / ↑S
  grw [rnd, ← d, Nat.cast_mul, rnd, ← d, ← le_peak _ _ k, Nat.cast_mul, co_zip, ← d]
  --> ⊢ … ≤ ↑(co (g t) k.rev) * (↑((co (s t).Q k).mul S) / ↑(co (point l t) k)) / ↑S * ↑(s t).m / ↑S / ↑S
  simp only [ratJ, co_map, Rat.cast_mul, Rat.cast_div, cast_toQ, Nat.mul_eq, Nat.cast_mul]
  --> ⊢ ↑(co (g t) k.rev) / ↑S * (↑(co (s t).Q k) / ↑S) / (↑(co (point l t) k) / ↑S) * (↑(s t).m / ↑S) ≤ ↑(co (g t) k.rev) * (↑(co (s t).Q k) * ↑S / ↑(co (point l t) k)) / ↑S * ↑(s t).m / ↑S / ↑S
  exact le_of_eq (by field_simp)

namespace Guess

variable (G : Guess)

def F (n) := plus (G.f.getD n 1)

def nom₀ (V : CT.U) (n) := ofJ (const (G.F n)) *ᵤ (V ^ᵤ n *ᵤ ofJ (G.π.map plus))

def nom (V W : CT.U) (b : ℕ → CT.U) (n) :=
  let w := frc (n + 1) (fwd V (point G.μ))
  G.nom₀ V n +ᵤ symU (fwd W (fwd W fun t => symU (point G.ν t)) n) +ᵤ (w +ᵤ w) +ᵤ b n

def price₀ (S : Sd) (m : ℕ) (g : ℕ → CT.U) : ℚ :=
  let V := ofJ S.V
  let H (c : ℕ → ℕ) := ratJ (sumU (fun n => c n •ᵤ (g n *ᵤ (ofJ (const (G.F n)⁻¹) *ᵤ frc (n - 1) (pow V)))) 0 m)
  let Z := H (fun n => n * (n - 1)) * const S.V.c000⁻¹
  let w lo hi := worst (G.π.map plus) (inv2 S.w2) (lo ^ 2) (hi ^ 2)
  w 0 S.r1 (H (·) * const S.V.c000⁻¹) + w 0 S.q Z + w S.lo S.r0 (H (1 - ·) + H (fun n => (n - 1) ^ 2) * S.V - Z)

def price (S : Sd) (s s' : ℕ → Src) (b : ℕ → CT.U) (m : ℕ) (g : ℕ → CT.U) : ℚ :=
  let B := bwd (ofJ S.V)
  let w := bill G.μ s' (m + 1) (B (m + 1) fun n => Nat.rec 0 (fun n _ => g n) n)
  G.price₀ S m g + bill G.ν s m (fun t => symU (bwd (ofJ S.W) m (bwd (ofJ S.W) m fun n => symU (g n)) t)) + (w + w) + toQ (sumU (fun n => g n *ᵤ b n) 0 m).c211

end Guess

theorem Half.price₀ (H : Half N S S') (h1 : 1 ≤ S.V.c000) (h2 : ∀ k, 0 < S.V.co k) (G : Guess) (m) :
    ∃ a : ℕ → R, (∀ n, JL (fun p : _ × _ => lin (of N.V) (of N.r1') (of N.r0) n p.1 p.2) (a n)) ∧ Cost m a (G.nom₀ (ofJ S.V)) (G.price₀ S m) := by
  have p (π : Jet ℚ) (k) : (0 : ℝ) < (π.map plus).co k := by simp [plus_pos]
  have e (g u k) : N.r1 (g, u) k = N.r1 (k, u) g := (N.zip_one (g, fun _ => u, k)).symm.trans ((H.zip_flip ..).trans (N.zip_one _))
  choose b0 a a1 a2 using pyth (t := real S.V) (by rwa [real, map_c000, ← Rat.cast_one, Rat.cast_le]) (by simpa) H.row.V
    (T := of N.r1') (r := of N.r0) (q := of N.q) (by ext1; /-> i✝ j✝ : y  ⊢ (of N.r0)ᵀ i✝ j✝ = of N.r0 i✝ j✝ -/ simp [Net.r0, Net.b0, mul_comm])
    (by ext1 ⟨g, u⟩ k; /-> g : y;  u : v;  k : y  ⊢ turn (of N.r1') (g, u) k = of N.r1' (g, u) k -/ simp only [turn, of_apply, Net.r1', e g, or_comm, or_left_comm])
    (fun k => by ext; simp [cf, Net.q, Matrix.mul_apply, co_0]) (p G.π)
  --> b0 : ∀ (n : ℕ), 0 ≤ brk (real S.V) (quo (sqs (of N.r1')) (Jet.map plus G.π)) (quo (sqs (of N.r0)) (Jet.map plus G.π)) (quo (sqs (of N.q)) (Jet.map plus G.π)) n
  --> a : ℕ → R;  a1 : ∀ (n : ℕ), JL (fun p => lin (of N.V) (of N.r1') (of N.r0) n p.1 p.2) (a n)
  --> a2 : ∀ (n : ℕ), Rel (a n) (real S.V ^ n * real (Jet.map plus G.π)) (real S.V ^ (n - 1) * brk (real S.V) (quo (sqs (of N.r1')) (Jet.map plus G.π)) (quo (sqs (of N.r0)) (Jet.map plus G.π)) (quo (sqs (of N.q)) (Jet.map plus G.π)) n)
  refine ⟨a, a1, _, fun n => ((a2 n).scale (t := G.F n) (mod_cast plus_pos _)).mono (Le.le (by rw [← real_const, Guess.nom₀]; le_up)), fun g => ?_⟩
  --> g : ℕ → U
  --> ⊢ (∑ n ∈ range m, (g n).val * (const (↑(G.F n))⁻¹ * (real S.V ^ (n - 1) * brk (real S.V) (quo (sqs (of N.r1')) (Jet.map plus G.π)) (quo (sqs (of N.r0)) (Jet.map plus G.π)) (quo (sqs (of N.q)) (Jet.map plus G.π)) n))).c211 ≤ ↑(G.price₀ S m g)
  obtain ⟨z, z1, z2⟩ := H.row.r1
  --> z : y × v → y → R;  z1 : Frob (st S.w2 z) ↑S.r1
  --> z2 : ∀ (i : y × v) (j : y), Sim ((fun g k => N.ny g.1 ∨ N.nv g.2 ∨ N.ny k) i j) (z i j) (N.r1 i j)
  have z0 {κ} [Fintype κ] (z : κ → y → ℝ) : (0 : ℚ) ^ 2 ≤ ∑ i, ∑ j, z i j ^ 2 := by simp; /-> ⊢ 0 ≤ ∑ i, ∑ j, z i j ^ 2 -/ positivity
  simp only [Guess.price₀, Rat.cast_add]
  refine le_trans ?_ (add_le_add_three ((H.row.oval (z := N.r1') (z0 _)
    ((sum_le_sum fun i _ => sum_le_sum fun j _ => (z2 ..).sq_le ..).trans z1.2)).worst ..)
    ((H.row.oval (z0 _) H.row.q.2).worst ..) ((H.row.oval H.row.lo H.row.r0.2).worst ..))
  --> z0 : ∀ {κ : Type} [inst : Fintype κ] (z : κ → y → ℝ), ↑0 ^ 2 ≤ ∑ i, ∑ j, z i j ^ 2  ⊢ (long)
  simp only [← co_11, ← co_add]
  refine le_def.1 ?_ 11
  simp only [real_ops, real_ratJ, val_sum]
  simp only [Finset.sum_mul, ← sum_add_distrib, ← sum_sub_distrib, frc_eq]
  refine sum_le_sum fun n _ => le_of_eq_of_le ?_ ((mul_le_mul_of_nonneg_right
    ((Le.refl (g n)).mul ((Le.real (const (G.F n)⁻¹)).mul ((Le.real S.V).pow (n := n - 1)))).le (b0 n)).trans_eq ?_)
  --> n : ℕ;  x✝ : n ∈ range m
  --> ⊢ … = (g n).val * (real (const (G.F n)⁻¹) * real S.V ^ (n - 1)) * brk (real S.V) (quo (sqs (of N.r1')) (Jet.map plus G.π)) (quo (sqs (of N.r0)) (Jet.map plus G.π)) (quo (sqs (of N.q)) (Jet.map plus G.π)) n
  all_goals simp only [real_const, Rat.cast_inv, brk, show (real S.V).c000 = S.V.c000 from rfl]; ring

theorem Half.price (H : Half N S S') {s s' : ℕ → Src} {b : ℕ → CT.U} (hs : ∀ t, ∃ ρ, N.SrcLe (t + 2) ρ ∧ (s t).OK ρ)
    (hs' : ∀ t, ∃ ρ, N.MixLe t ρ ∧ (s' t).OK ρ) (hb : ∀ n, N.Cross N.ny N.δ n (U.val (b n))) (h1 : 1 ≤ S.V.c000) (h2 : ∀ k, 0 < S.V.co k)
    (G : Guess) (m) : ∃ ρ, Cost m ρ (G.nom (ofJ S.V) (ofJ S.W) b) (G.price S s s' b m) ∧ ∀ n, N.ResLe n (ρ n) := by
  choose _ s1 s2 using hs
  --> ρ✝ : ℕ → R;  s1 : ∀ (t : ℕ), N.SrcLe (t + 2) (ρ✝ t);  s2 : ∀ (t : ℕ), (s t).OK (ρ✝ t)
  choose _ s3 s4 using hs'
  --> s1 : ∀ (t : ℕ), N.SrcLe (t + 2) (ρ✝¹ t);  s2 : ∀ (t : ℕ), (s t).OK (ρ✝¹ t)
  --> s3 : ∀ (t : ℕ), N.MixLe t (ρ✝ t);  s4 : ∀ (t : ℕ), (s' t).OK (ρ✝ t)
  obtain ⟨_, a1, a2⟩ := H.price₀ h1 h2 G m
  --> a1 : ∀ (n : ℕ), JL (fun p => lin (of N.V) (of N.r1') (of N.r0) n p.1 p.2) (w✝ n)
  --> a2 : Cost m w✝ (G.nom₀ (ofJ S.V)) (G.price₀ S m)
  have A {m ρ ν P} (h : Cost m ρ ν P) := h.acc (V := real S.V) (nonneg_iff.2 (by simp [(h2 _).le])) (.real _)
  --> A : ∀ {m : ℕ} {ρ : ℕ → R} {ν : ℕ → U} {P : (ℕ → U) → ℚ}, Cost m ρ ν P → Cost m (CT.acc (real S.V) ρ) (fwd (ofJ S.V) ν) fun g => P (bwd (ofJ S.V) m g)
  have w := (A (.src s4 G.μ (m + 1))).succ
  --> w : Cost m (fun n => CT.acc (real S.V) ρ✝ (n + 1)) (fun n => frc (n + 1) (fwd (ofJ S.V) (point G.μ))) fun g => bill G.μ s' (m + 1) (bwd (ofJ S.V) (m + 1) fun n => Nat.rec 0 (fun n x => g n) n)
  choose _ r1 r2 using fun t => Msk.rms (s1 t)
  --> r1 : ∀ (t : ℕ), Msk' (N.nil N.nyv N.nyv) (N.zip t N.E N.E' N.E N.E') (b✝ t)
  --> r2 : ∀ (t : ℕ), RmsLe (b✝ t) (ρ✝¹ t)
  choose _ r3 r4 using fun n => (H.rest r1 n).jl
  --> r1 : ∀ (t : ℕ), Msk' (N.nil N.nyv N.nyv) (N.zip t N.E N.E' N.E N.E') (b✝¹ t)
  --> r2 : ∀ (t : ℕ), RmsLe (b✝¹ t) (ρ✝¹ t)
  --> r3 : ∀ (n : ℕ), Msk (N.nil N.ny N.ny) (N.zip n N.L N.C N.L N.C - fun p => lin (of N.V) (of N.r1') (of N.r0) n p.1 p.2) (b✝ n)
  --> r4 : ∀ (n : ℕ), RmsLe (b✝ n) (CT.acc (real S.W) (CT.acc (real S.W) b✝¹) n)
  have B {m ρ ν P} (h : Cost m ρ ν P) := h.acc (V := real S.W) (nonneg_iff.2 fun k => (H.row.W k).elim fun _ h => (norm_nonneg _).trans h.2.2) (.real _)
  --> B : ∀ {m : ℕ} {ρ : ℕ → R} {ν : ℕ → U} {P : (ℕ → U) → ℚ}, Cost m ρ ν P → Cost m (CT.acc (real S.W) ρ) (fwd (ofJ S.W) ν) fun g => P (bwd (ofJ S.W) m g)
  exact ⟨_, (((a2.add ((B (B ((Cost.src s2 G.ν m).rms r2))).rms r4)).add (w.add w)).add (.box b) :), fun n => H.full 
    ((congrArg (Msk _ · _) (add_sub_cancel ..)).mp (Msk.add ⟨_, a1 n, fun _ => .rfl⟩ (r3 n))) (H.mix s3 n) (hb n)⟩

end

end CT
end

section -- CT.Main
/-! The contraction theorem. -/
set_option maxHeartbeats 20000

namespace CT

noncomputable section

open Matrix Jet U

variable {h v x y : Type} [Fintype h] [Fintype v] [Fintype x] [Fintype y] [DecidableEq h] {N : Net R h v x y} {I : Input}

section

variable [DecidableEq v] [DecidableEq x] [DecidableEq y] {i j m n p q : ℕ} [NeZero p] [NeZero q] {ε : U} {η : ℚ} {g g' : Gaps}

/-- Found by `plan` in tools/CT/ct.py. -/
structure Plan where
  (px py qx qy pe pad : ℕ)
  (steps far : List ℕ)
  φ : List (List ℤ)
  (row col : Guess)

def Dir.arm (S : Dir) (M a : U) := iter M fun n x => sup x (U.zip (fun a b => if a = 1 ∨ b ≤ a then b else a) (ofJ (S.H (n + 1))) (x *ᵤ a))

structure Dat where
  (S S' : Sd)
  (a M M' C : U)
  k : ℕ

namespace Dat

variable (d : Dat)

def T : Dat := ⟨d.S', d.S, d.a, d.M', d.M, d.C, d.k⟩
def tau (n : ℕ) := sup one (U.zip (fun a b => if a = 1 then b else a)
  (ofJ (ofFn fun k => (if par k = 0 then 1 else root (2⁻¹ ^ d.k) (4 * (d.k + 1))) * (d.S.τ n).co k)) (d.S.arm d.M' d.a (n / 2) *ᵤ d.S.arm d.M' d.a (n - n / 2)))
def X := sup one (inf (ofJ d.S.X) (d.M *ᵤ d.a))
def beta (n : ℕ) := d.C *ᵤ d.M ^ᵤ n *ᵤ d.C

def box (t : ℚ) := ofJ (const t) *ᵤ ofJ (inv1 d.S.w2)

def part (δ : ℚ × ℚ) (X t c) := U.had (ofJ (damp δ.1)) (frc (min t 2) (pow (U.had (ofJ (damp δ.2)) X)) *ᵤ frc (t - 2) (pow X) *ᵤ ofJ (const c))

def pair := Src.new d.S.w2 (ofJ (inv2 d.S.w1) *ᵤ ofJ (inv2 d.S.w1)) (ofJ (inv1 d.S.w1) *ᵤ ofJ (inv1 d.S.w1))

def src (δ : ℚ → ℚ × ℚ) (t : ℕ) := d.pair (part (δ d.S.ε) d.X t (d.S.E * d.S.E) +ᵤ part (δ d.S.ε') d.M t (d.S.E' * d.S.E'))

def cross (δ c t) := d.pair (part (1, δ) d.X t (c * d.S.δ))

def mixed (δ : ℕ → ℚ) : ℕ → Src
  | 0 => .new d.S.w2 (ofJ (inv2 d.S.w2)) (ofJ (inv1 d.S.w2)) (ofJ (const d.S.P))
  | t + 1 => d.cross (δ t) d.S.E t

def aux := iter (d.box d.S.r1 +ᵤ ofJ d.S.V *ᵤ d.box d.S.r0) fun n u => ofJ d.S.V *ᵤ u +ᵤ (d.src (fun _ => (1, 1)) n).box

def hat := iter (d.box d.S.r0) fun n r => if n = 0 then d.box d.S.r1 else ofJ d.S.V *ᵤ r +ᵤ d.aux n

def full (n) := let w := frc (n + 1) (fwd (ofJ d.S.V) fun t => (d.mixed (fun _ => 1) t).box); d.hat n +ᵤ (w +ᵤ w) +ᵤ (d.cross 1 d.S.δ n).box

def res := iter (frc 0 d.full) fun n r => sup r (frc (n + 1) d.full)

def drift (n : ℕ) (ε : U) (m : ℕ) :=
  (2 * (m - 1) + 1) •ᵤ ε +ᵤ (m * (m - 1) / 2) •ᵤ (d.res n *ᵤ (d.res n *ᵤ d.tau n ^ᵤ (m - 2)))

def rim := d.T.drift 1 0
def eps (n : ℕ) := d.drift n (d.rim n)
def eta (n : ℕ) := toQ (d.eps n 2).c000

def raw (n : ℕ) := d.res n +ᵤ U.had (ofJ ⟨0, 0, 1, 0, 0, 1, 0, 0, 1, 0, 0, 1⟩) (d.beta n *ᵤ d.tau n +ᵤ d.beta n)

def row (g : Gaps) (n m : ℕ) :=
  decay (d.tau n) (d.beta n) (d.raw n) (d.rim n) (d.eps n (m + 1)) (d.eta n) (g.θe n (d.eta n)) (g.θ n (d.eta n))

def rows (g : Gaps) (n m : ℕ) := do pure ((← d.row g n m).far (d.res n))

def near (g : Gaps) (G : Guess) (η Λ φ k) := do
  need (1 ≤ d.S.V.c000 ∧ ∀ k, 0 < d.S.V.co k)
  let δ n := (d.S'.damping η n d.S.ε).2
  let b n := (d.cross (δ n) d.S.δ n).box
  CT.near (d.row g · (k + 2)) (G.nom (ofJ d.S.V) (ofJ d.S.W) b) (G.price d.S (fun n => d.src (d.S'.damping η n) n) (d.mixed δ) b (k + 2)) Λ φ k

structure OK (N : Net R h v x y) (p q : ℕ) : Prop where
  half : Half N d.S d.S'
  tame : Tame N p q (val d.a) (val d.M) (val d.M')
  a : 1 ≤ val d.a
  M : 1 ≤ val d.M
  M' : 1 ≤ val d.M'
  C : JS N.C (val d.C)
  z : ∀ i ≤ 1, ∀ j ≤ 1, N.z i j = 1
  two : 2 * (d.k + 1) ≤ p ∧ 2 * (d.k + 1) ≤ q

end Dat

theorem S4.T {ι κ : Type} [Fintype ι] [Fintype κ] {z : ι → κ → ℝ} {t} (H : S4 z t) : S4 (fun j i => z i j) t :=
  ⟨H.1, le_of_eq_of_le (by einsum [sq]) H.2⟩

theorem one_le_sup : 1 ≤ val (sup one ε) := Le.one.le.trans le_sup.1

theorem S4.trace {T : Matrix x x ℝ} {t} (H : S4 (fun i j => T i j) t) (hT : T.IsSymm) : (T ^ (2 * 2)).trace ≤ t ^ (2 * 2) := by
  simpa only [trace_even hT, hT.eq, sq T] using (s4_iff.1 H).2.2.trans_eq (pow_mul ..).symm

theorem EdgeLe.edg {M : x → v → x → R} {k t r} (h : EdgeLe (fun i u j => (M i u j).co k) t) (s : Sym3 M) (g : t ≤ r) :
    Edg 2 (fun i u j => (M i u j).co k) r :=
  have s : Sym3 fun i u j => (M i u j).co k := fun i u j => congrArg (co · k) (s i u j)
  ⟨s, h.1.trans g, (h.2.trace s.chan).trans (pow_le_pow_left₀ h.2.1 (pow_le_pow_left₀ h.1 g _) _)⟩

section

variable {S : Dir} {a M : U} {M' : R} (H : Tame N p q (val a) M' (val M)) (G : S.OK N) (hp : 2 ≤ p)
include H G hp

theorem Tame.arm (hi : i ≤ n) : JE p (Arm.grow ⟨N.left⟩ N.a i).M (val (S.arm M a n)) := by
  induction n generalizing i with
  --> hi : i ≤ 0
  --> ⊢ JE p ({ ι := y, fin := inst✝⁶, dec := inst✝², M := N.left }.grow N.a i).M (S.arm M a 0).val
  | zero => rw [Nat.le_zero.1 hi, Dir.arm, iter_zero]; /-> ⊢ JE p ({ ι := y, fin := inst✝⁶, dec := inst✝², M := N.left }.grow N.a 0).M M.val -/ exact H.left
  | succ n ih =>
    --> ih : ∀ {i : ℕ}, i ≤ n → JE p ({ ι := y, fin := inst✝⁶, dec := inst✝², M := N.left }.grow N.a i).M (S.arm M a n).val
    --> hi : i ≤ n + 1
    --> ⊢ JE p ({ ι := y, fin := inst✝⁶, dec := inst✝², M := N.left }.grow N.a i).M (S.arm M a (n + 1)).val
    rw [Dir.arm, iter_succ, ← Dir.arm]; intro k
    --> k : Fin 12
    --> ⊢ Edg p (fun i_1 u j => co (… i_1 u j) k) (co ((S.arm M a n).sup (zip (fun a b => if a = 1 ∨ b ≤ a then b else a) (ofJ (S.H (n + 1))) (S.arm M a n *ᵤ a))).val k)
    rcases Nat.of_le_succ hi with h | rfl
    --> N : Net R h✝ v x y;  h : i ≤ n
    · exact (ih h k).mono (le_sup.1 k)
    --> hi : n.succ ≤ n + 1  ⊢ Edg p (fun i u j => co ((… N.a n.succ).M i u j) k) …
    have := (H.grow (ih le_rfl) k).mono (((Le.refl _).mul (.refl _)).le k)
    --> this : Edg p (fun i u j => co (CT.grow ({ ι := y, fin := inst✝⁶, dec := inst✝², M := N.left }.grow N.a n).M N.a i u j) k) (co (S.arm M a n *ᵤ a).val k)
    refine Edg.mono ?_ (le_sup.2 k)
    --> ⊢ Edg p … (co ….val k)
    rw [co_val, co_zip]
    --> ⊢ Edg p … (↑(if co (ofJ (S.H (n + 1))) k = 1 ∨ co (S.arm M a n *ᵤ a) k ≤ co (ofJ (S.H (n + 1))) k then co (S.arm M a n *ᵤ a) k else co (ofJ (S.H (n + 1))) k) / ↑U.S)
    split_ifs with h <;> rw [← co_val]
    --> N : Net R h✝ v x y
    --> h : co (ofJ (S.H (n + 1))) k = 1 ∨ co (S.arm M a n *ᵤ a) k ≤ co (ofJ (S.H (n + 1))) k
    --> ⊢ Edg p … (co (S.arm M a n *ᵤ a).val k)
    · exact this
    --> N : Net R h✝ v x y
    --> h : ¬(co (ofJ (S.H (n + 1))) k = 1 ∨ co (S.arm M a n *ᵤ a) k ≤ co (ofJ (S.H (n + 1))) k)
    --> ⊢ Edg p … (co (ofJ (S.H (n + 1))).val k)
    exact ((G.H (n + 1) k fun g => h (by simp [ofJ, co_zip, g, ofQ])).edg (fun _ _ _ => ext_co fun k => (H.grow (ih le_rfl) k).1 ..)
      ((co_real ..).ge.trans ((Le.real _).le k))).up hp

/-- The hubs of a row join its two edges one by one. -/
theorem Tame.row (k) (h : i ≤ m ∧ j ≤ n ∧ i + j + k ≤ m + n) : JM (Sch p)
    (CT.cap (Arm.grow ⟨N.left⟩ N.a i).M (line fun _ : Fin k => N.a) (Arm.grow ⟨N.left⟩ N.a j).M) (val (S.arm M a m *ᵤ S.arm M a n)) := by
  induction k generalizing i j with
  --> h : i ≤ m ∧ j ≤ n ∧ i + j + 0 ≤ m + n
  | zero => exact (H.cap (H.arm G hp h.1) (H.arm G hp h.2.1)).mono (by rw [pow_zero, mul_one]; /-> ⊢ (S.arm M a m).val * (S.arm M a n).val ≤ (S.arm M a m *ᵤ S.arm M a n).val -/ round_up)
  | succ k ih =>
    --> ih : ∀ {i j : ℕ}, i ≤ m ∧ j ≤ n ∧ i + j + k ≤ m + n → JM (Sch p) (CT.cap ({ ι := y, fin := inst✝⁶, dec := inst✝², M := N.left }.grow N.a i).M (line fun x_1 => N.a) ({ ι := y, fin := inst✝⁶, dec := inst✝², M := N.left }.grow N.a j).M) (S.arm M a m *ᵤ S.arm M a n).val
    --> h : i ≤ m ∧ j ≤ n ∧ i + j + (k + 1) ≤ m + n
    have key {ι κ : Type} [Fintype ι] [Fintype κ] [DecidableEq ι] [DecidableEq κ] {A B t} (h : JM (Sch p) A t) (e : ι ≃ κ)
      (g : ∀ i j, B i j = A (e.1 i) (e.1 j)) : JM (Sch p) B t := Matrix.ext (N := A.submatrix e e) g ▸ (Hoop.sch_sub · e) ∘' h
    by_cases g : i < m
    --> g : i < m
    · refine key (A := CT.cap (CT.grow (Arm.grow ⟨N.left⟩ N.a i).M N.a) _ _) (@ih (i + 1) j (by omega))
        ⟨fun p => ((p.1, p.2.1 0), Fin.tail p.2.1, p.2.2), fun p => (p.1.1, Fin.cons p.1.2 p.2.1, p.2.2), fun _ => by simp, fun _ => rfl⟩ fun _ _ => ?_
      --> x✝¹ x✝ : ({ ι := y, fin := inst✝⁶, dec := inst✝², M := N.left }.grow N.a i).ι × (Fin (k + 1) → v) × ({ ι := y, fin := inst✝⁶, dec := inst✝², M := N.left }.grow N.a j).ι
      --> ⊢ (long)
      einsum [CT.cap, CT.grow, line_succ]
    --> g : ¬i < m
    refine key (A := CT.cap _ _ (CT.grow (Arm.grow ⟨N.left⟩ N.a j).M N.a)) (@ih i (j + 1) (by omega))
      ⟨fun p => (p.1, Fin.init p.2.1, p.2.2, p.2.1 (.last k)), fun p => (p.1, Fin.snoc p.2.1 p.2.2.2, p.2.2.1), fun _ => by simp, fun _ => by simp⟩ fun u d => ?_
    --> u d : ({ ι := y, fin := inst✝⁶, dec := inst✝², M := N.left }.grow N.a i).ι × (Fin (k + 1) → v) × ({ ι := y, fin := inst✝⁶, dec := inst✝², M := N.left }.grow N.a j).ι
    --> ⊢ (long)
    have this (l r d) : N.a l (u.2.1 (.last k)) r d = tp N.a (u.2.1 (.last k)) r d l := ext_co fun k => (H.hub k).2 ..
    conv_rhs => simp only [CT.cap, CT.grow, of_apply, this]
    --> ⊢ CT.cap … (line fun x_1 => N.a) … u d = ∑ x_1, ∑ x_2, ({ ι := y, fin := inst✝⁶, dec := inst✝², M := N.left }.grow N.a i).M u.1 x_1 d.1 * line (fun x_3 => N.a) x_1 (Fin.init u.2.1) x_2 (Fin.init d.2.1) * ∑ x_3, ({ ι := y, fin := inst✝⁶, dec := inst✝², M := N.left }.grow N.a j).M u.2.2 x_3 d.2.2 * tp N.a (u.2.1 (Fin.last k)) x_2 (d.2.1 (Fin.last k)) x_3
    einsum [CT.cap, line, chain_last, tp, Fin.init]

end

theorem le_part {δ X c} : Le (worn δ (val X) n c) (Dat.part δ X n c) := by simp only [Dat.part, frc_eq, worn]; /-> ⊢ Le (had (real (damp δ.1)) (had (real (damp δ.2)) X.val ^ min n 2 * X.val ^ (n - 2) * real (const c))) ((ofJ (damp δ.1)).had ((ofJ (damp δ.2)).had X ^ᵤ min n 2 *ᵤ X ^ᵤ (n - 2) *ᵤ ofJ (const c))) -/ le_up

theorem Dat.pair_ok (d : Dat) {ρ t} (h : d.S.Ell2 ρ t) (g : Le t ε) : (d.pair ε).OK ρ := Ell.src h (by le_up) (by le_up) g

theorem Msk.box {ν : x → Prop} {z} {s : Src} : (∃ ρ, Msk ν z ρ ∧ s.OK ρ) → Msk ν z (val s.box) := fun ⟨_, h, g⟩ => h.mono g.1

theorem undamped {S} (n) : N.Damped S n fun _ => (1, 1) := ⟨worn_one, worn_one⟩

namespace Dat.OK

variable {d : Dat} (H : d.OK N p q)
include H

theorem T : d.T.OK N.T q p :=
  ⟨H.half.T, H.tame.T, H.a, H.M', H.M, (H.C · |>.T), fun i hi j hj => N.T_z j i ▸ H.z j hj i hi, H.two.symm⟩

theorem tau (hj : j ≤ n) : JM (Sch p) (N.row j) (val (d.tau n)) := by
  refine JM.mono (fun k => ?_) le_sup.2
  --> k : Fin 12
  --> ⊢ Sch p ((N.row j).map fun x => co x k) (co (zip (fun a b => if a = 1 then b else a) (ofJ (ofFn fun k => (if par k = 0 then 1 else root (2⁻¹ ^ d.k) (4 * (d.k + 1))) * (d.S.τ n).co k)) (d.S.arm d.M' d.a (n / 2) *ᵤ d.S.arm d.M' d.a (n - n / 2))).val k)
  have : JM (Sch p) (N.row j) _ := H.tame.row (i := 0) (j := 0) (m := n / 2) (n := n - n / 2) H.half.row.toOK (le_of_add_le_right H.two.1) j (by omega)
  --> this : JM (Sch p) (N.row j) (d.S.arm d.M' d.a (n / 2) *ᵤ d.S.arm d.M' d.a (n - n / 2)).val
  rw [co_val, co_zip]
  --> ⊢ Sch p ((N.row j).map fun x => co x k) (↑(if co … k = 1 then co … k else co (ofJ (ofFn fun k => (if par k = 0 then 1 else root (2⁻¹ ^ d.k) (4 * (d.k + 1))) * (d.S.τ n).co k)) k) / ↑U.S)
  split_ifs with h <;> rw [← co_val]
  --> N : Net R h✝ v x y
  --> h : co (ofJ (ofFn fun k => (if par k = 0 then 1 else root (2⁻¹ ^ d.k) (4 * (d.k + 1))) * (d.S.τ n).co k)) k = 1
  --> ⊢ Sch p ((N.row j).map fun x => co x k) (co (d.S.arm d.M' d.a (n / 2) *ᵤ d.S.arm d.M' d.a (n - n / 2)).val k)
  · exact this k
  --> N : Net R h✝ v x y
  --> h : ¬co (ofJ (ofFn fun k => (if par k = 0 then 1 else root (2⁻¹ ^ d.k) (4 * (d.k + 1))) * (d.S.τ n).co k)) k = 1
  --> ⊢ Sch p ((N.row j).map fun x => co x k) (co ….val k)
  refine Sch.up ⟨(this k).1, co_nonneg (nonneg _) _, ?_⟩ H.two.1
  --> ⊢ (((N.row j).map fun x => co x k) ^ (2 * (2 * (d.k + 1)))).trace ≤ co … k ^ (2 * (2 * (d.k + 1)))
  have a := H.half.row.τ n k (fun g => h (by simp [ofJ, co_zip, g, ofQ])) j hj
  --> a : (((N.row j).map fun x => co x k) ^ 4).trace ≤ ↑((d.S.τ n).co k) ^ 4
  grw [← abs_le_iff.1 (Le.real _) k, co_real, ← abs_pow, ← le_abs_self, co_ofFn]
  --> ⊢ … ≤ ↑(… * (d.S.τ n).co k) ^ (2 * (2 * (d.k + 1)))
  split_ifs with h
  --> N : Net R h✝¹ v x y;  h : par k = 0  ⊢ … ≤ ↑(1 * (d.S.τ n).co k) ^ (2 * (2 * (d.k + 1)))
  · rw [one_mul, ← (even_two_mul _).pow_abs (_ : ℝ)]
    --> ⊢ (((N.row j).map fun x => co x k) ^ (2 * (2 * (d.k + 1)))).trace ≤ |↑((d.S.τ n).co k)| ^ (2 * (2 * (d.k + 1)))
    exact (Sch.up (h := 2) ⟨(this k).1, abs_nonneg _, a.trans ((even_two_mul 2).pow_abs _).ge⟩ (Nat.le_add_left ..)).le
  --> N : Net R h✝¹ v x y;  h : ¬par k = 0
  --> ⊢ … ≤ ↑(root (2⁻¹ ^ d.k) (4 * (d.k + 1)) * (d.S.τ n).co k) ^ (2 * (2 * (d.k + 1)))
  grw [← mul_assoc, show 2 * 2 = 4 from rfl, Descent.trace_odd N.parity (this k).1 (fun i j e => (H.half.sects _).mat i j k (e ▸ h)) a, Rat.cast_mul, mul_pow, ← pow_mul]
  --> ⊢ 2⁻¹ ^ d.k * ↑((d.S.τ n).co k) ^ (4 * (d.k + 1)) ≤ ↑(root (2⁻¹ ^ d.k) (4 * (d.k + 1))) ^ (4 * (d.k + 1)) * ↑((d.S.τ n).co k) ^ (4 * (d.k + 1))
  exact mul_le_mul_of_nonneg_right (le_of_eq_of_le (by simp) (le_root _ (by simp))) (by rw [pow_mul]; /-> ⊢ 0 ≤ (↑((d.S.τ n).co k) ^ 4) ^ (d.k + 1) -/ positivity)

theorem X (k) : Edg q (fun i u j => (N.X i u j).co k) ((val d.X).co k) :=
  Edg.mono (of_inf _ (((H.half.row.X k).edg (Sym3.grow H.half.row.top_symm H.half.T.ud) ((co_real ..).ge.trans ((Le.real _).le k))).up
    (le_of_add_le_right H.two.2)) ((H.tame.T.grow H.tame.top k).mono (((Le.refl _).mul (.refl _)).le k))) (le_sup.2 k)

theorem beta (hj : j ≤ n) : JL (N.bvec j) (val (d.beta n)) := (H.tame.bvM H.C j).mono <| le_trans
  (mul_le_mul_of_nonneg_right (mul_le_mul_of_nonneg_left (pow_le_pow_right₀ H.M hj) (nonneg _)) (nonneg _))
  (by unfold Dat.beta; /-> ⊢ d.C.val * d.M.val ^ n * d.C.val ≤ (d.C *ᵤ d.M ^ᵤ n *ᵤ d.C).val -/ round_up)

theorem src {δ} (g : N.Damped d.S n δ) : ∃ ρ, N.SrcLe (n + 2) ρ ∧ (d.src δ n).OK ρ :=
  (H.half.src H.X (one_le_sup 0) g H.tame H.M).imp fun _ => .imp_right (d.pair_ok · (le_part.add le_part))

theorem cross {ι : Type} [Fintype ι] {ν : ι → Prop} {δ A t} (g : N.Damped d.S n δ) (G : Half.Rim N d.S ν A t) : ∃ ρ, N.Cross ν A n ρ ∧ (d.cross (δ d.S.ε).2 t n).OK ρ :=
  (H.half.cross H.X (one_le_sup 0) g G).imp fun _ => .imp_right (d.pair_ok · le_part)

theorem mixed {δ : ℕ → _} (g : ∀ n, N.Damped d.S n (δ n)) : ∀ n, ∃ ρ, N.MixLe n ρ ∧ (d.mixed (fun n => (δ n d.S.ε).2) n).OK ρ
  | 0 => (H.half.row.msk ⟨_, H.half.row.P, fun g k => .rfl (ν := N.ny g ∨ N.ny k)⟩).imp fun _ h =>
    ⟨h.1.comp ends0 _ (by simp [bv, edge_zero, ends0]) ends0.left_inv (by simp [Net.nil, ends0]), Ell.src h.2 (.real _) (.real _) (.real _)⟩
  | n + 1 => H.cross (g n) H.half.E

theorem msk {ι : Type} [Fintype ι] {z : ι → y → R} {ν t} (g : Bound Frob d.S.w2 ν z t) :
    Msk (fun p : ι × y => ν p.1 p.2) (fun p => z p.1 p.2) (val (d.box t)) :=
  have ⟨_, h, g⟩ := H.half.row.msk g; h.mono (g.1.trans ((Le.real _).mul (.real _)).le)

theorem r0 : N.SrcLe 0 (val (d.box d.S.r0)) := H.msk ⟨_, H.half.row.r0, fun g k => .rfl (ν := N.ny g ∨ N.ny k)⟩

theorem aux (n) : N.AuxLe n (val (d.aux n)) := by
  induction n with
  --> ⊢ N.AuxLe 0 (d.aux 0).val
  | zero => exact (H.half.aux_zero H.r0 (H.msk H.half.row.r1)).mono (by rw [Dat.aux, iter_zero]; /-> ⊢ (d.box d.S.r1).val + real d.S.V * (d.box d.S.r0).val ≤ (d.box d.S.r1 +ᵤ ofJ d.S.V *ᵤ d.box d.S.r0).val -/ round_up)
  --> ih : N.AuxLe n (d.aux n).val  ⊢ N.AuxLe (n + 1) (d.aux (n + 1)).val
  | succ n ih => exact (H.half.aux_succ ih (Msk.box (H.src (undamped n)))).mono (by rw [Dat.aux, iter_succ]; /-> ⊢ real d.S.V * ((d.box d.S.r1 +ᵤ ofJ d.S.V *ᵤ d.box d.S.r0).iter (fun n u => ofJ d.S.V *ᵤ u +ᵤ (d.src (fun x => (1, 1)) n).box) n).val + (d.src (fun x => (1, 1)) n).box.val ≤ (ofJ d.S.V *ᵤ (d.box d.S.r1 +ᵤ ofJ d.S.V *ᵤ d.box d.S.r0).iter (fun n u => ofJ d.S.V *ᵤ u +ᵤ (d.src (fun x => (1, 1)) n).box) n +ᵤ (d.src (fun x => (1, 1)) n).box).val -/ round_up)

theorem hat (n) : N.HatLe n (val (d.hat n)) := by
  induction n with
  --> ⊢ N.HatLe 0 (d.hat 0).val
  | zero => rw [Dat.hat, iter_zero]; /-> ⊢ N.HatLe 0 (d.box d.S.r0).val -/ exact Half.res_zero H.r0
  | succ n ih =>
    --> ih : N.HatLe n (d.hat n).val  ⊢ N.HatLe (n + 1) (d.hat (n + 1)).val
    rw [Dat.hat, iter_succ, ← Dat.hat]
    --> ⊢ N.HatLe (n + 1) (if n = 0 then d.box d.S.r1 else ofJ d.S.V *ᵤ d.hat n +ᵤ d.aux n).val
    split_ifs with h
    --> N : Net R h✝ v x y;  h : n = 0  ⊢ N.HatLe (n + 1) (d.box d.S.r1).val
    exacts [h ▸ Half.res_one (H.msk H.half.row.r1), (H.half.step (N.zip_rec _ _) ih (H.aux _)).mono (by round_up)]

theorem full (n) : N.ResLe n (val (frc n d.full)) := by
  refine (H.half.full (H.hat n) (H.half.mix (ρ := fun t => val (d.mixed (fun _ => 1) t).box) (fun t => ?_) n) (Msk.box (H.cross (undamped n) H.half.δ))).mono ?_
  --> t : ℕ  ⊢ N.MixLe t (d.mixed (fun x => 1) t).box.val
  · have := H.mixed undamped t
    --> this : ∃ ρ, N.MixLe t ρ ∧ (d.mixed (fun n => (1, 1).2) t).OK ρ
    cases t <;> exact Msk.box this
  --> ⊢ (d.hat n).val + (acc (real d.S.V) (fun t => (d.mixed (fun x => 1) t).box.val) (n + 1) + acc (real d.S.V) (fun t => (d.mixed (fun x => 1) t).box.val) (n + 1)) + (d.cross (1, 1).2 d.S.δ n).box.val ≤ (frc n d.full).val
  have := (Le.real d.S.V).acc (fun t => .refl (d.mixed (fun _ => 1) t).box) (n + 1)
  --> this : Le (acc (real d.S.V) (fun t => (d.mixed (fun x => 1) t).box.val) (n + 1)) (fwd (ofJ d.S.V) (fun t => (d.mixed (fun x => 1) t).box) (n + 1))
  rw [frc_eq, Dat.full, frc_eq]
  --> ⊢ … ≤ (d.hat n +ᵤ (fwd (ofJ d.S.V) (fun t => (d.mixed (fun x => 1) t).box) (n + 1) +ᵤ fwd (ofJ d.S.V) (fun t => (d.mixed (fun x => 1) t).box) (n + 1)) +ᵤ (d.cross 1 d.S.δ n).box).val
  exact (((Le.refl _).add (this.add this)).add (.refl _)).le

theorem res (hj : j ≤ n) : N.ResLe j (val (d.res n)) := by
  induction n with
  --> hj : j ≤ 0  ⊢ N.ResLe j (d.res 0).val
  | zero => rw [Nat.le_zero.1 hj, Dat.res, iter_zero]; /-> ⊢ N.ResLe 0 (frc 0 d.full).val -/ exact H.full 0
  | succ n ih =>
    --> ih : j ≤ n → N.ResLe j (d.res n).val;  hj : j ≤ n + 1  ⊢ N.ResLe j (d.res (n + 1)).val
    rw [Dat.res, iter_succ, ← Dat.res]
    --> ⊢ N.ResLe j ((d.res n).sup (frc (n + 1) d.full)).val
    rcases Nat.of_le_succ hj with h | rfl
    --> N : Net R h✝ v x y;  h : j ≤ n
    exacts [(ih h).mono le_sup.1, (H.full _).mono le_sup.2]

theorem raw (hj : j ≤ n) : JL (N.bvec j ᵥ* N.row j - N.bvec j) (val (d.raw n)) := by
  obtain ⟨z, a, b⟩ := H.res hj
  --> z : y × (Fin j → v) × y → R;  a : JL z (d.res n).val
  --> b : ∀ (i : y × (Fin j → v) × y), Sim (N.nil N.ny N.ny i) (z i) (N.zip j N.L0 N.C N.L0 N.C i)
  refine .mono (fun k => ?_) ((Le.refl _).add ((Le.real _).had (((Le.refl _).mul (.refl _)).add (.refl _)))).le
  --> k : Fin 12
  --> ⊢ Len (fun i => co ((N.bvec j ᵥ* N.row j - N.bvec j) i) k) (co ((d.res n).val + had (real { c000 := 0, c100 := 0, c200 := 1, c010 := 0, c110 := 0, c210 := 1, c001 := 0, c101 := 0, c201 := 1, c011 := 0, c111 := 0, c211 := 1 }) ((d.beta n).val * (d.tau n).val + (d.beta n).val)) k)
  rw [co_add, CT.had, co_ofFn, co_real, (by decide +kernel : ∀ k, co (⟨0, 0, 1, 0, 0, 1, 0, 0, 1, 0, 0, 1⟩ : Jet ℚ) k = if k.1 % 3 = 2 then 1 else 0)]
  --> ⊢ Len … (co (d.res n).val k + ↑(if ↑k % 3 = 2 then 1 else 0) * co … k)
  split_ifs with h
  --> N : Net R h✝ v x y;  h : ↑k % 3 = 2  ⊢ Len … (co (d.res n).val k + ↑1 * …)
  · rw [Rat.cast_one, one_mul]
    --> ⊢ Len … (co (d.res n).val k + …)
    exact le_add_of_nonneg_of_le (co_nonneg (nonneg _) _) (((H.beta hj).vecMul (H.tau hj · |>.opn)).sub (H.beta hj) k)
  --> N : Net R h✝ v x y;  h : ¬↑k % 3 = 2  ⊢ Len … (co (d.res n).val k + ↑0 * …)
  · simpa only [(b _).co (h ·.1), N.zip_eq H.half.col.top_symm, Rat.cast_zero, zero_mul, add_zero] using a k

theorem drift (h : ∀ i ≤ 1, |N.z i j - 1| ≤ val ε) (hi : i ≤ m) (hj : j ≤ n) : |N.z i j - 1| ≤ val (d.drift n ε m) := by
  refine ((H.half.res (H.res hj)).drift (H.tau hj · |>.opn) one_le_sup h hi).trans ?_
  --> ⊢ (2 * (m - 1) + 1) • ε.val + (m * (m - 1) / 2) • ((d.res n).val * ((d.res n).val * (d.tau n).val ^ (m - 2))) ≤ (d.drift n ε m).val
  unfold Dat.drift; /-> ⊢ … ≤ ((2 * (m - 1) + 1) •ᵤ ε +ᵤ (m * (m - 1) / 2) •ᵤ (d.res n *ᵤ (d.res n *ᵤ d.tau n ^ᵤ (m - 2)))).val -/ round_up

theorem rim (hi : i ≤ 1) (hj : j ≤ n) : |N.z i j - 1| ≤ val (d.rim n) := N.T_z i j ▸ H.T.drift (fun k h => by simp [↓H.T.z k h i hi, nonneg]) hj hi

theorem eps (hi : i ≤ m) (hj : j ≤ n) : |N.z i j - 1| ≤ val (d.eps n m) := H.drift (fun _ h => H.rim h hj) hi hj

theorem eta (hi : i ≤ 2) (hj : j ≤ n) : |re (N.z i j) - 1| ≤ d.eta n := (abs_le_iff.1 (H.eps hi hj) 0).trans cast_toQ.ge

theorem base (h : d.eta 2 * 20 ≤ 1) : Base N d.S d.S' (d.eta 2) := ⟨H.half, fun _ hi _ => H.eta hi, mod_cast h⟩

theorem row (G : g.OK N η p) (hj : j ≤ n) :
    Row p (N.row j) (N.bvec j) (val (d.tau n)) (val (d.beta n)) (d.eta n) (g.θ n (d.eta n)) :=
  ⟨H.tau hj, H.beta hj, N.mom3 fun _ hi => H.eta hi hj, G.all n _ j hj⟩

theorem dk (G : g.OK N η p) (n m) : Sat (d.row g n m) fun t =>
    ∀ i < m, ∀ j ≤ n, ∀ ρ, N.ResLe j ρ → t.OK (D (fun i j => lg (N.z i j)) i j) ρ i :=
  (decay_ok _ _ _ _ _ _ _).mono fun _ h _ _ j hj _ r => h (H.row G hj) (H.half.sects j) (G.even n _ j hj)
    (H.raw hj) (H.half.res r) (fun _ h => H.rim h hj) fun _ _ => H.eps (by omega) hj

theorem rows (G : g.OK N η p) : Rows (fun i j => lg (N.z i j)) (d.rows g) := fun n m =>
  (H.dk G n m).bind fun _ h => .pure fun i hi j hj => (h i hi j hj _ (H.res hj)).far

theorem near (B : Base N d.S d.S' η) (G : g.OK N η p) (P Λ φ k) :
    Sat (d.near g P η Λ φ k) fun t => (val Λ * |detour (fun i j => lg (N.z i j)) φ k|).c211 ≤ 10000 * t := .need fun h =>
  have ⟨_, ⟨_, h1, h2⟩, h3⟩ := H.half.price (fun n => H.src (B.damped n)) (H.mixed B.damped) (fun n => Msk.box (H.cross (B.damped n) H.half.δ)) h.1 h.2 P (k + 2)
  near_ok (fun n => (H.dk G n _).mono fun _ h ρ r => ⟨Exists.choose_spec r |>.1.nonneg, (h · · n le_rfl ρ r)⟩) (fun n => ⟨_, h3 n, h1 n⟩) h2 _ _

end Dat.OK

/-- From bounds `a`, `b`, `c` on the three parts of the walk to the torus with `2 p` rows and `2 q` columns. -/
def Dat.finish (d : Dat) (η : ℚ) (g g' : Gaps) (p q : ℕ) (a b c : U) : Option U := do
  let w := (p * (2 * q)) •ᵤ (a +ᵤ b +ᵤ c)
  let G ← geom w
  let n := 2 * q + 2 * q
  let t ← tail (d.tau n) (d.beta n) (d.eta n) (g.θ n (d.eta n)) p
  let η := max ((← high (d.S.few 0) d.S.θ d.S.F η p) - 1) (1 - low η p)
  let t' ← tail (d.a ^ᵤ (2 * p)) (d.M' ^ᵤ (2 * p)) η (root ((← g'.r.tor p) - low η g'.r.p) (2 * g'.r.p)) q
  let ε := d.eps n (2 * p + 2 * p + 1)
  pure (t' +ᵤ (p * (2 * q)) •ᵤ (b +ᵤ c) +ᵤ w *ᵤ (w *ᵤ G) +ᵤ (t +ᵤ (one +ᵤ w *ᵤ (one +ᵤ w *ᵤ G)) *ᵤ t) *ᵤ ((one +ᵤ ε) *ᵤ (← geom (ε +ᵤ t *ᵤ (one +ᵤ ε)))))

theorem Dat.OK.finish {d : Dat} {a b c : U} {s s' : R} (H : d.OK N p q) (B : Base N d.S d.S' η) (G : g.OK N η p) (G' : g'.OK N.T η q)
    (ha : Le |s + s'| a)
    (hb : Path (fun i j => lg (N.z i j)) s (2 * min p q) (2 * p + 2 * p) (2 * q + 2 * q) (val b))
    (hc : Path (fun i j => lg (N.T.z i j)) s' (2 * min p q) (2 * q + 2 * q) (2 * p + 2 * p) (val c)) :
    Sat (d.finish η g g' p q a b c) fun t => |(hoop (2 * p) N.a ^ (2 * q)).trace - 1| ≤ (p * (2 * q)) • |s + s'| + val t := by
  simp only [N.T_z] at hc
  --> hc : Path (fun i j => lg (N.z j i)) s' (2 * min p q) (2 * q + 2 * q) (2 * p + 2 * p) c.val
  refine (geom_ok _).bind fun G2 h2 => (tail_ok _ _ _ _ _).bind fun t ht =>
    (B.cyl p).bind fun hi ⟨_, hh⟩ => (G'.r.tor_ok p).bind fun W hW => (tail_ok _ _ _ _ _).bind fun t' ht' =>
    (geom_ok _).bind fun G3 h3 => .pure ?_
  --> G2 : U;  h2 : ∀ {x : R}, 0 ≤ x → x ≤ ((p * (2 * q)) •ᵤ (a +ᵤ b +ᵤ c)).val → Geo x G2.val;  t : U
  --> ht : ∀ {ι : Type} [inst : Fintype ι] [inst_1 : DecidableEq ι] {T : Matrix ι ι R} {b : ι → R}, Row p T b (d.tau (2 * q + 2 * q)).val (d.beta (2 * q + 2 * q)).val ↑(d.eta (2 * q + 2 * q)) ↑(g.θ (2 * q + 2 * q) (d.eta (2 * q + 2 * q))) → ∃ g, |g| ≤ t.val ∧ mom T b (2 * p + 2 * p) = ((T ^ (2 * p)).trace - g) * mom T b (2 * p)
  --> hi : ℚ;  x✝ : 0 < p ∧ Mom3 (N.cyl p) ↑(low η p) ↑hi;  left✝ : 0 < p
  --> hh : Mom3 (N.cyl p) ↑(low η p) ↑hi;  W : ℚ;  hW : N.T.tor g'.r.p p ≤ ↑W;  t' : U
  --> ht' : ∀ {ι : Type} [inst : Fintype ι] [inst_1 : DecidableEq ι] {T : Matrix ι ι R} {b : ι → R}, Row q T b (d.a ^ᵤ (2 * p)).val (d.M' ^ᵤ (2 * p)).val ↑(max (hi - 1) (1 - low η p)) ↑(root (W - low (max (hi - 1) (1 - low η p)) g'.r.p) (2 * g'.r.p)) → ∃ g, |g| ≤ t'.val ∧ mom T b (2 * q + 2 * q) = ((T ^ (2 * q)).trace - g) * mom T b (2 * q)
  --> G3 : U
  --> h3 : ∀ {x : R}, 0 ≤ x → x ≤ (d.eps (2 * q + 2 * q) (2 * p + 2 * p + 1) +ᵤ t *ᵤ (U.one +ᵤ d.eps (2 * q + 2 * q) (2 * p + 2 * p + 1))).val → Geo x G3.val
  --> ⊢ … ≤ (p * (2 * q)) • |s + s'| + (t' +ᵤ (p * (2 * q)) •ᵤ (b +ᵤ c) +ᵤ (p * (2 * q)) •ᵤ (a +ᵤ b +ᵤ c) *ᵤ ((p * (2 * q)) •ᵤ (a +ᵤ b +ᵤ c) *ᵤ G2) +ᵤ (t +ᵤ (U.one +ᵤ (p * (2 * q)) •ᵤ (a +ᵤ b +ᵤ c) *ᵤ (U.one +ᵤ (p * (2 * q)) •ᵤ (a +ᵤ b +ᵤ c) *ᵤ G2)) *ᵤ t) *ᵤ ((U.one +ᵤ d.eps (2 * q + 2 * q) (2 * p + 2 * p + 1)) *ᵤ G3)).val
  have w := CT.walk (by simp [mix, H.z]) hb hc (by omega) (by omega) le_rfl (mul_assoc ..)
  --> w : |lg (N.z (2 * p + 2 * p) (2 * q + 2 * q)) - lg (N.z (2 * p + 2 * p) (2 * q)) - (lg (N.z (2 * p) (2 * q + 2 * q)) - lg (N.z (2 * p) (2 * q)))| ≤ (p * (2 * q)) • (|s + s'| + b.val + c.val)
  have this (i : ℕ) (a b c G t u X : R) (h : t + i • (b + c) + i • (a + b + c) * (i • (a + b + c) * G) + u ≤ X) :
    t + i • (a + b + c) * (1 + i • (a + b + c) * G) + u ≤ i • a + X := le_of_eq_of_le (by ring) (add_le_add le_rfl h)
  have g3 := h3 (add_nonneg (nonneg (d.eps (2 * q + 2 * q) (2 * p + 2 * p + 1)))
    (mul_nonneg (nonneg t) (add_nonneg zero_le_one (nonneg _)))) ((Le.refl _).add ((Le.refl _).mul (Le.one.add (.refl _)))).le
  --> g3 : Geo ((d.eps (2 * q + 2 * q) (2 * p + 2 * p + 1)).val + t.val * (1 + (d.eps (2 * q + 2 * q) (2 * p + 2 * p + 1)).val)) G3.val
  have e (i j) (h : i ≤ 2 * p + 2 * p + 1 ∧ j ≤ 2 * q + 2 * q) := H.eps h.1 h.2
  --> e : ∀ (i j : ℕ), i ≤ 2 * p + 2 * p + 1 ∧ j ≤ 2 * q + 2 * q → |N.z i j - 1| ≤ (d.eps (2 * q + 2 * q) (2 * p + 2 * p + 1)).val
  have pos (i j h) := g3.pos (le_add_of_le_of_nonneg (e i j h) (mul_nonneg (nonneg t) (add_nonneg zero_le_one (nonneg _))))
  --> pos : ∀ (i j : ℕ), i ≤ 2 * p + 2 * p + 1 ∧ j ≤ 2 * q + 2 * q → 0 < (N.z i j).c000
  refine (close g3 (e _ _ ?_) (e _ _ ?_) (pos _ _ ?_) (pos _ _ ?_)
    ((h2 ((abs_nonneg _).trans w) (Le.le (by le_up))).ratio (pos _ _ ?_) (pos _ _ ?_) (pos _ _ ?_) (pos _ _ ?_) w)
    (ht (H.row G le_add_self)) (ht (H.row G le_rfl)) (t' := val t') ?_).trans (this _ _ _ _ _ _ _ _ (Le.le (by le_up)))
  --> ⊢ 2 * p ≤ 2 * p + 2 * p + 1 ∧ 2 * q ≤ 2 * q + 2 * q
  iterate 8 clear * -; omega
  --> ⊢ ∃ g, |g| ≤ t'.val ∧ (N.row (2 * q + 2 * q) ^ (2 * p)).trace = ((hoop (2 * p) N.a ^ (2 * q)).trace - g) * (N.row (2 * q) ^ (2 * p)).trace
  rw [N.trace_row, N.trace_row]
  --> ⊢ ∃ g, |g| ≤ t'.val ∧ mom (hoop (2 * p) N.a) (N.rvec (2 * p)) (2 * q + 2 * q) = … * mom (hoop (2 * p) N.a) (N.rvec (2 * p)) (2 * q)
  refine ht' ⟨H.tame.hoop.mono (by round_up), H.tame.rvec.mono (by round_up), ?_, gapped G'.r.pos G'.le ?_⟩ <;> rw [N.re_hoop]
  --> ⊢ Mom3 (mom (hoop (2 * p) N.a0) (⇑re ∘ N.rvec (2 * p))) (1 - ↑(max (hi - 1) (1 - low η p))) (1 + ↑(max (hi - 1) (1 - low η p)))
  · rw [← N.cyl_eq]
    --> ⊢ Mom3 (N.cyl p) (1 - ↑(max (hi - 1) (1 - low η p))) (1 + ↑(max (hi - 1) (1 - low η p)))
    push_cast
    --> ⊢ Mom3 (N.cyl p) (1 - max (↑hi - 1) (1 - ↑(low η p))) (1 + max (↑hi - 1) (1 - ↑(low η p)))
    exact ⟨by grw [← le_max_left, hh.z0, add_sub_cancel], by grw [← le_max_right, ← hh.z1, sub_sub_cancel],
      by grw [← le_max_left, hh.z2, add_sub_cancel], by grw [← le_max_right, ← hh.ge, sub_sub_cancel]⟩
  --> ⊢ (hoop (2 * p) N.a0 ^ (2 * g'.r.p)).trace ≤ ↑W
  · rwa [N.T_tor] at hW

def Dat.new (I : Input) : Dat :=
  ⟨⟨I.row, I.consts.row, I.w1, I.w2⟩, ⟨I.col, I.consts.col, I.w1, I.w2⟩, sup one (ofJ I.consts.a),
    sup one (ofJ I.consts.row.M), sup one (ofJ I.consts.col.M), ofJ I.consts.C, 0⟩


theorem Hyp.ok (H : Hyp N I) (hw : ∀ k, 0 < I.w1.co k ∧ 0 < I.w2.co k) : (Dat.new I).OK N 2 2 := by
  replace hw (k) : (0 : ℝ) < I.w1.co k ∧ 0 < (real I.w2).co k := by simp [hw]
  have G : Half N (Dat.new I).S (Dat.new I).S' :=
    ⟨⟨H.row, H.consts.row, hw⟩, ⟨H.col, H.consts.col, hw⟩, (H.a_graded · · · · |>.gr), (H.C_graded · · |>.gr)⟩
  have h1 (t : Jet ℚ) (k) : t.co k ≤ (val (ofJ t)).co k := co_real t k ▸ (Le.real t).le k
  have h2 (t k) := (h1 t k).trans ((le_sup (X := one)).2 k)
  --> h2 : ∀ (t : Jet ℚ) (k : Fin 12), ↑(t.co k) ≤ co (U.one.sup (ofJ t)).val k
  refine ⟨G, ⟨fun k => ?_, fun k => (G.row.M k).edg H.row.top_symm (h2 ..), fun k => (G.col.M k).edg H.col.top_symm (h2 ..)⟩,
    one_le_sup, one_le_sup, one_le_sup,
    fun k => have h := H.consts.C k; ⟨h.1.trans (h1 ..), h.2.trans (pow_le_pow_left₀ h.1 (h1 ..) _)⟩,
    fun i hi j hj => ?_, le_rfl, le_rfl⟩
  --> k : Fin 12  ⊢ Hub 2 2 (fun l u r d => co (N.a l u r d) k) (co (Dat.new I).a.val k)
  · have s : Sym4 (tp fun l u r d => (N.a l u r d).co k) := fun u l d r => congrArg (co · k) (G.T.ud u l d r)
    have h := H.consts.a k
    --> N : Net R h✝ v x y;  h : HubLe (fun l u r d => co (N.a l u r d) k) ↑(I.consts.a.co k)
    refine ⟨fun l u r d => congrArg (co · k) (G.ud l u r d), s, h.1.trans (h2 ..), (trace_ring4 ..).ge.trans
      ((h.2.trace (.ext fun i j => ?_)).trans (pow_le_pow_left₀ h.2.1 (pow_le_pow_left₀ h.1 (h2 ..) _) _))⟩
    --> i j : (h✝ × h✝) × h✝ × h✝
    --> ⊢ ring4 (fun l u r d => co (N.a l u r d) k) j i = ring4 (fun l u r d => co (N.a l u r d) k) i j
    have s := H.row.a_symm
    --> s : ∀ (l : h✝) (u : v) (r : h✝) (d : v), N.a l u r d = N.a r u l d
    simp only [ring4, ring2, stack, of_apply, s i.1.1, s i.1.2, s i.2.1, s i.2.2]
  --> i : ℕ;  hi : i ≤ 1;  j : ℕ;  hj : j ≤ 1  ⊢ N.z i j = 1
  · interval_cases i <;> interval_cases j <;> simp only [N.z00, N.z01, N.z10 H.col.top_symm, N.z11 H.col.top_symm, H.z]

def Dat.sharp (d : Dat) (η : ℚ) (r : Rg) (q : ℕ) : Option Dat := do
  need (r.p ≤ q)
  pure ⟨d.S, d.S', U.set0 d.a (max 1 (← r.tor r.p)), U.set0 d.M (max 1 (← high (d.S'.few 0) d.S'.θ d.S'.F η r.p)),
    U.set0 d.M' (max 1 (← high (d.S.few 0) d.S.θ d.S.F η r.p)), d.C, 0⟩

theorem Dat.OK.sharp {d : Dat} {r : Rg} (H : d.OK N 2 2) (B : Base N d.S d.S' η) (G : r.OK N η) (hp : r.p ≤ p)
    (p2 : 2 ≤ p) (q2 : 2 ≤ q) : Sat (d.sharp η r q) fun d => d.OK N p q ∧ Base N d.S d.S' η := by
  have := NeZero.of_pos G.pos
  --> this : NeZero r.p
  have key (P : Fin 12 → ℝ → Prop) {X : U} {W : ℚ} (h : ∀ k, P k ((val X).co k)) (g : ∀ t : ℝ, 1 ≤ t → W ≤ t → P 0 t) :
      ∀ k, P k ((val (U.set0 X (max 1 W))).co k) := by
    have := le_of_abs_le (le_ofQ (max 1 W))
    --> this : ↑(max 1 W) ≤ ↑(ofQ (max 1 W)) / ↑U.S
    rw [Rat.cast_max, Rat.cast_one, max_le_iff] at this
    --> this : 1 ≤ ↑(ofQ (max 1 W)) / ↑U.S ∧ ↑W ≤ ↑(ofQ (max 1 W)) / ↑U.S
    intro k
    --> k : Fin 12
    rw [show val (U.set0 X (max 1 W)) = (val X).set0 (ofQ (max 1 W) / U.S) from rfl, co_set0]
    --> ⊢ P k (if k = 0 then ↑(ofQ (max 1 W)) / ↑U.S else co X.val k)
    split_ifs with hk
    --> hk : k = 0  ⊢ P k (↑(ofQ (max 1 W)) / ↑U.S)
    exacts [hk ▸ g _ this.1 this.2, h k]
  have h1 {X W} (h : 1 ≤ val X) : 1 ≤ val (U.set0 X (max 1 W)) := key ((1 : R).co · ≤ ·) h fun _ h _ => h
  have h2 {t : ℝ} (h : 1 ≤ t) (n) [NeZero n] : t ≤ (t ^ n) ^ (2 * r.p) := pow_mul t .. ▸ le_self_pow₀ h (NeZero.ne _)
  refine .need fun hq => (G.tor_ok _).bind fun W hW => (B.T.cyl _).bind fun a ⟨_, ha, _, _, _⟩ =>
    (B.cyl _).bind fun b ⟨_, hb, _, _, _⟩ => .pure ⟨⟨H.half, ?_, h1 H.a, h1 H.M, h1 H.M', H.C, H.z, p2, q2⟩, B⟩
  --> hq : r.p ≤ q;  W : ℚ;  hW : N.tor r.p r.p ≤ ↑W;  a : ℚ
  --> x✝¹ : 0 < r.p ∧ Mom3 (N.T.cyl r.p) ↑(low η r.p) ↑a;  left✝¹ : 0 < r.p;  ha : N.T.cyl r.p 0 ≤ ↑a
  --> z1✝¹ : ↑(low η r.p) ≤ N.T.cyl r.p 1;  z2✝¹ : N.T.cyl r.p 2 ≤ ↑a;  ge✝¹ : ↑(low η r.p) ≤ N.T.cyl r.p 0
  --> b : ℚ;  x✝ : 0 < r.p ∧ Mom3 (N.cyl r.p) ↑(low η r.p) ↑b;  left✝ : 0 < r.p;  hb : N.cyl r.p 0 ≤ ↑b
  --> z1✝ : ↑(low η r.p) ≤ N.cyl r.p 1;  z2✝ : N.cyl r.p 2 ≤ ↑b;  ge✝ : ↑(low η r.p) ≤ N.cyl r.p 0
  --> ⊢ Tame N p q { S := d.S, S' := d.S', a := d.a.set0 (max 1 W), M := d.M.set0 (max 1 a), M' := d.M'.set0 (max 1 b), C := d.C, k := 0 }.a.val { S := d.S, S' := d.S', a := d.a.set0 (max 1 W), M := d.M.set0 (max 1 a), M' := d.M'.set0 (max 1 b), C := d.C, k := 0 }.M.val { S := d.S, S' := d.S', a := d.a.set0 (max 1 W), M := d.M.set0 (max 1 a), M' := d.M'.set0 (max 1 b), C := d.C, k := 0 }.M'.val
  rw [Net.cyl, Net.re_row, cap_zero, trace_submatrix_pow] at ha hb
  --> ha : (chan N.T.left0 ^ (2 * r.p)).trace ≤ ↑a;  hb : (chan N.left0 ^ (2 * r.p)).trace ≤ ↑b
  obtain ⟨t1, t2, t3⟩ := H.tame
  --> t1 : ∀ (k : Fin 12), Hub 2 2 (fun l u r d => co (N.a l u r d) k) (co d.a.val k)
  --> t2 : ∀ (k : Fin 12), Edg 2 (fun i u j => co (N.top i u j) k) (co d.M.val k)
  --> t3 : ∀ (k : Fin 12), Edg 2 (fun i u j => co (N.left i u j) k) (co d.M'.val k)
  exact ⟨key (fun _ => Hub p q _) (t1 · |>.up p2 q2) fun t a b =>
      .up ⟨(t1 0).1, (t1 0).2, zero_le_one.trans a, (hW.trans b).trans (h2 a _)⟩ hp hq,
    key (fun _ => Edg q _) (t2 · |>.up q2) fun t a b => .up ⟨(t2 0).1, zero_le_one.trans a, (ha.trans b).trans (h2 a _)⟩ hq,
    key (fun _ => Edg p _) (t3 · |>.up p2) fun t a b => .up ⟨(t3 0).1, zero_le_one.trans a, (hb.trans b).trans (h2 a _)⟩ hp⟩

def bound (I : Input) (P : Plan) (m n : ℕ) (Λ : U) : Option ℚ := do
  let p := m + P.pad
  let q := n + 11
  let d := Dat.new I
  let η := d.eta 2
  need ((∀ k, 0 < I.w1.co k ∧ 0 < I.w2.co k) ∧ η * 20 ≤ 1 ∧ 2 ≤ m ∧ 2 ≤ n ∧ ∀ k, 0 < Λ.co k)
  let r ← start d.S d.S' η I.consts.w I.consts.n0 P.steps
  let g ← Descent.gaps d.S η r.2 P.py P.pe p
  let g' ← Descent.gaps d.S' η r.1 P.px (P.pe + 2) q
  let f ← Descent.gaps d.S η r.2 P.qy P.pe p
  let f' ← Descent.gaps d.S' η r.1 P.qx (P.pe + 2) q
  need (g.r.p ≤ m)
  let d ← d.sharp η g.r n
  let d := {d with k := min p q / 2 - 1}
  let φ i j := (P.φ.getD i []).getD j 0
  let k := P.φ.length
  let a := (← d.near f P.row η Λ φ k) + (← d.T.near f' P.col η Λ (fun j i => -φ i j) k)
  let Z := ofJ (ofFn fun k => a / toQ (Λ.co k.rev))
  let t ← d.finish η g g' p q Z
    (← path (d.rows g) (k + 2) P.far (2 * min p q) (2 * p + 2 * p) (2 * q + 2 * q))
    (← path (d.T.rows g') (k + 2) P.far (2 * min p q) (2 * q + 2 * q) (2 * p + 2 * p))
  let t ← Descent.descend d.S d.S' η f.r (← r.2.next d.S η (P.pe / 2)) f'.r (← r.1.next d.S' η ((P.pe + 2) / 2)) (Dat.new I).a Z m n P.pad t
  pure ((m * (2 * n)) • a + toQ (Λ *ᵤ t).c211)

theorem le_of_top {z : R} {Λ : U} {a : ℚ} (h : ∀ k, 0 < Λ.co k) (g : (val Λ * |z|).c211 ≤ a) :
    Le |z| (ofJ (ofFn fun k => a / toQ (Λ.co k.rev))) := le_trans (fun k => by
  --> ⊢ co |(|z|)| k ≤ co (real (ofFn fun k => a / toQ (co Λ k.rev))) k
  rw [abs_of_nonneg (abs_nonneg z), co_real, co_ofFn, Rat.cast_div, cast_toQ, le_div_iff₀' (div_pos (mod_cast h _) S_pos), ← co_val]
  --> ⊢ co Λ.val k.rev * co |z| k ≤ ↑a
  exact (Finset.single_le_sum (fun k _ => mul_nonneg (co_nonneg (nonneg Λ) k.rev) (co_nonneg (abs_nonneg z) k))
    (Finset.mem_univ k)).trans (top_mul.ge.trans g)) (Le.real _).le

theorem Hyp.bound (H : Hyp N I) (P p q Λ) :
    Sat (bound I P p q Λ) fun t => (val Λ * |(hoop (2 * p) N.a ^ (2 * q)).trace - 1|).c211 ≤ t := by
  refine .need fun ⟨hw, h, hp, hq, hΛ⟩ => ?_
  --> N : Net R h✝ v x y
  --> x✝ : (∀ (k : Fin 12), 0 < I.w1.co k ∧ 0 < I.w2.co k) ∧ (Dat.new I).eta 2 * 20 ≤ 1 ∧ 2 ≤ p ∧ 2 ≤ q ∧ ∀ (k : Fin 12), 0 < co Λ k
  --> hw : ∀ (k : Fin 12), 0 < I.w1.co k ∧ 0 < I.w2.co k;  h : (Dat.new I).eta 2 * 20 ≤ 1;  hp : 2 ≤ p
  --> hq : 2 ≤ q;  hΛ : ∀ (k : Fin 12), 0 < co Λ k  ⊢ (long)
  have := NeZero.of_gt (α := ℕ) hp
  --> this : NeZero p  ⊢ (long)
  have := NeZero.of_gt (α := ℕ) hq
  --> this : NeZero q  ⊢ (long)
  have B := (H.ok hw).base h
  --> B : Base N (Dat.new I).S (Dat.new I).S' ((Dat.new I).eta 2)  ⊢ (long)
  refine (B.start H.consts.start _).bind fun r hr => (B.gaps' hr.2 _ _ _).bind fun g hg => (B.T.gaps' hr.1 _ _ _).bind fun g' hg' =>
    (B.gaps' hr.2 _ _ _).bind fun f hf => (B.T.gaps' hr.1 _ _ _).bind fun f' hf' =>
    .need fun h => ((H.ok hw).sharp B hg.r h hp hq).bind fun d ⟨h, B⟩ => ?_
  --> N : Net R h✝² v x y;  r : Rg × Rg
  --> hr : Rg.OK N ((Dat.new I).eta 2) r.1 ∧ Rg.OK N.T ((Dat.new I).eta 2) r.2;  g : Gaps
  --> hg : Gaps.OK N ((Dat.new I).eta 2) (p + P.pad) g;  g' : Gaps
  --> hg' : Gaps.OK N.T ((Dat.new I).eta 2) (q + 11) g';  f : Gaps
  --> hf : Gaps.OK N ((Dat.new I).eta 2) (p + P.pad) f;  f' : Gaps
  --> hf' : Gaps.OK N.T ((Dat.new I).eta 2) (q + 11) f';  h✝ : g.r.p ≤ p;  d : Dat
  --> x✝ : d.OK N p q ∧ Base N d.S d.S' ((Dat.new I).eta 2);  h : d.OK N p q
  --> B : Base N d.S d.S' ((Dat.new I).eta 2)  ⊢ (long)
  have hd : Dat.OK {d with k := min (p + P.pad) (q + 11) / 2 - 1} N (p + P.pad) (q + 11) := { h with tame := Descent.pad h.tame .., two := by clear * - hp hq; dsimp only; omega }
  refine (hd.near B hf _ _ _ _).bind fun a ha => (hd.T.near B.T hf' _ _ _ _).bind fun a' ha' =>
    ((hd.rows hg).path _ _ _ _ _).bind fun b hb => ((hd.T.rows hg').path _ _ _ _ _).bind fun c hc => ?_
  --> a : ℚ
  --> ha : (Λ.val * |detour (fun i j => lg (N.z i j)) (fun i j => (P.φ.getD i []).getD j 0) P.φ.length|).c211 ≤ 10000 * ↑a
  --> a' : ℚ
  --> ha' : (Λ.val * |detour (fun i j => lg (N.T.z i j)) (fun j i => -(fun i j => (P.φ.getD i []).getD j 0) i j) P.φ.length|).c211 ≤ 10000 * ↑a'
  --> b : U
  --> hb : Path (fun i j => lg (N.z i j)) (stair (fun i j => lg (N.z i j)) (P.φ.length + 2)) (2 * min (p + P.pad) (q + 11)) (2 * (p + P.pad) + 2 * (p + P.pad)) (2 * (q + 11) + 2 * (q + 11)) b.val
  --> c : U
  --> hc : Path (fun i j => lg (N.T.z i j)) (stair (fun i j => lg (N.T.z i j)) (P.φ.length + 2)) (2 * min (p + P.pad) (q + 11)) (2 * (q + 11) + 2 * (q + 11)) (2 * (p + P.pad) + 2 * (p + P.pad)) c.val
  --> ⊢ (long)
  have key {u w s : R} (e : u + w = 10000 • s) (h : (val Λ * |u|).c211 ≤ 10000 * a) (g : (val Λ * |w|).c211 ≤ 10000 * a') :
      (val Λ * |s|).c211 ≤ (a + a' : ℚ) := by
    have := mul_le_mul_of_nonneg_left (abs_add_le u w) (nonneg Λ) 11
    --> this : co (Λ.val * |u + w|) 11 ≤ co (Λ.val * (|u| + |w|)) 11
    rw [e, show |10000 • s| = 10000 • |s| from ext_co (by simp [↓co_abs, ↓co_smul]), mul_smul_comm, mul_add, co_add, co_smul, nsmul_eq_mul] at this
    --> this : ↑10000 * co (Λ.val * |s|) 11 ≤ co (Λ.val * |u|) 11 + co (Λ.val * |w|) 11
    push_cast [co_11] at this ⊢; /-> this : 10000 * (Λ.val * |s|).c211 ≤ (Λ.val * |u|).c211 + (Λ.val * |w|).c211  ⊢ (Λ.val * |s|).c211 ≤ ↑a + ↑a' -/ linarith only [this, h, g]
  have e := key (s := stair _ _ + stair (fun i j => lg (N.T.z i j)) (P.φ.length + 2)) (by simp only [N.T_z]; exact detour_eq _) ha ha'
  --> e : (Λ.val * |stair (fun i j => lg (N.z i j)) (P.φ.length + 2) + stair (fun i j => lg (N.T.z i j)) (P.φ.length + 2)|).c211 ≤ ↑(a + a')
  --> ⊢ (long)
  refine (hd.finish B hg hg' (le_of_top hΛ e) hb hc).bind fun _ ht => (B.next hr.2 _).bind fun _ hs => (B.T.next hr.1 _).bind fun _ hs' =>
    (Descent.Within.descend (H.ok hw).tame ht (le_of_top hΛ e) B hf.r hs hf'.r hs' hp hq).bind fun t ht => .pure ((mul_le_mul_of_nonneg_left ht (nonneg Λ) 11).trans ?_)
  --> ht✝ : |(hoop (2 * (p + P.pad)) N.a ^ (2 * (q + 11))).trace - 1| ≤ ((p + P.pad) * (2 * (q + 11))) • |stair (fun i j => lg (N.z i j)) (P.φ.length + 2) + stair (fun i j => lg (N.T.z i j)) (P.φ.length + 2)| + x✝².val
  --> x✝¹ : Rg;  hs : Rg.OK N ((Dat.new I).eta 2) x✝¹;  x✝ : Rg;  hs' : Rg.OK N.T ((Dat.new I).eta 2) x✝
  --> t : U
  --> ht : Descent.Within (Descent.W N) (stair (fun i j => lg (N.z i j)) (P.φ.length + 2) + stair (fun i j => lg (N.T.z i j)) (P.φ.length + 2)) p q t
  --> ⊢ co (Λ.val * ((p * (2 * q)) • |stair (fun i j => lg (N.z i j)) (P.φ.length + 2) + stair (fun i j => lg (N.T.z i j)) (P.φ.length + 2)| + t.val)) 11 ≤ ↑((p * (2 * q)) • (a + a') + toQ (Λ *ᵤ t).c211)
  rw [mul_add, mul_smul_comm, co_add, co_smul, Rat.cast_add, cast_toQ]
  --> ⊢ (p * (2 * q)) • co (Λ.val * …) 11 + co (Λ.val * t.val) 11 ≤ ↑((p * (2 * q)) • (a + a')) + ↑(Λ *ᵤ t).c211 / ↑S
  exact add_le_add ((nsmul_le_nsmul_right e _).trans (by simp)) (le_of_abs_le (((Le.refl _).mul (.refl _)).co 11))

end

def check (I : Input) (P : Plan) (m n : ℕ) (out : Jet ℚ) : Bool :=
  (2 ∣ m ∧ 2 ∣ n) && (bound I P (n / 2) (m / 2) (ofJ (ofFn fun k => (out.co k.rev)⁻¹))).any (· ≤ 1)

/-- `hc` is proved by `decide +kernel`. -/
theorem contraction (H : Hyp N I) (P : Plan) (m n : ℕ) [NeZero m] [NeZero n] (out : Jet ℚ)
    (hc : check I P m n out = true) : ∑ k, |(torus N.a m n - 1).co k| / out.co k ≤ 1 := by
  classical
  simp only [check, Bool.and_eq_true, decide_eq_true_eq, Option.any_eq_true] at hc
  --> hc : (2 ∣ m ∧ 2 ∣ n) ∧ ∃ y, bound I P (n / 2) (m / 2) (ofJ (ofFn fun k => (out.co k.rev)⁻¹)) = some y ∧ y ≤ 1
  obtain ⟨⟨⟨q, rfl⟩, p, rfl⟩, t, e, ht⟩ := hc
  --> q p : ℕ;  t : ℚ
  --> e : bound I P (2 * p / 2) (2 * q / 2) (ofJ (ofFn fun k => (out.co k.rev)⁻¹)) = some t;  ht : t ≤ 1
  --> ⊢ ∑ k, |co (torus N.a (2 * q) (2 * p) - 1) k| / ↑(out.co k) ≤ 1
  simp only [Nat.mul_div_right _ two_pos] at e
  --> e : bound I P p q (ofJ (ofFn fun k => (out.co k.rev)⁻¹)) = some t
  refine le_of_eq_of_le ?_ ((mul_le_mul_of_nonneg_right (Le.real _).le (abs_nonneg _) 11).trans ((H.bound P p q _ t e).trans (mod_cast ht)))
  --> ⊢ … = co (real (ofFn fun k => (out.co k.rev)⁻¹) * |(hoop (2 * p) N.a ^ (2 * q)).trace - 1|) 11
  simp only [co_11, top_mul, torus_eq, co_real, co_ofFn, co_abs, Fin.rev_rev, Rat.cast_inv, inv_mul_eq_div]

end

end CT
end

section -- KT.Lin
/-! Spectral calculus for a symmetric operator on `Ω → ℝ`. -/

namespace KT

noncomputable section

open Finset Filter Topology

variable {Ω Ω' : Type} [Fintype Ω] [Fintype Ω']

/-- Without this the search goes through étale algebras, which take minutes to replay. -/
instance (priority := high) piTorsionFree {α : Type} : Module.IsTorsionFree ℝ (α → ℝ) :=
  DivisionSemiring.to_moduleIsTorsionFree

/-- Mathlib's proof needs integration, which takes minutes to replay. -/
lemma tendsto_euler (x : ℝ) : Tendsto (fun n : ℕ => (1 + x / n) ^ n) atTop (𝓝 (Real.exp x)) := by
  have h := (tendsto_const_div_atTop_nhds_zero_nat x).const_add 1
  --> h : Tendsto (fun x_1 => 1 + x / ↑x_1) atTop (𝓝 (1 + 0))
  rw [add_zero] at h
  --> h : Tendsto (fun x_1 => 1 + x / ↑x_1) atTop (𝓝 1)
  have h' := ((h.inv₀ one_ne_zero).const_mul x).rexp
  --> h' : Tendsto (fun x_1 => Real.exp (x * (1 + x / ↑x_1)⁻¹)) atTop (𝓝 (Real.exp (x * 1⁻¹)))
  rw [inv_one, mul_one] at h'
  --> h' : Tendsto (fun x_1 => Real.exp (x * (1 + x / ↑x_1)⁻¹)) atTop (𝓝 (Real.exp x))
  refine h'.squeeze' tendsto_const_nhds ?_ ?_ <;>
    filter_upwards [h.eventually_const_lt one_pos, eventually_gt_atTop 0] with n h1 h2 <;>
    have e : x = n * (1 + x / n - 1) := (by field) <;> generalize 1 + x / n = y at h1 e
  --> n : ℕ;  h2 : 0 < n;  y : ℝ;  h1 : 0 < y;  e : x = ↑n * (y - 1)  ⊢ Real.exp (x * y⁻¹) ≤ y ^ n
  · rw [e, mul_assoc, Real.exp_nat_mul]
    --> ⊢ Real.exp ((y - 1) * y⁻¹) ^ n ≤ y ^ n
    gcongr
    --> ⊢ Real.exp ((y - 1) * y⁻¹) ≤ y
    grw [← inv_le_inv₀ h1 (Real.exp_pos _), ← Real.exp_neg, ← Real.add_one_le_exp]
    --> ⊢ y⁻¹ ≤ -((y - 1) * y⁻¹) + 1
    apply le_of_eq; /-> ⊢ y⁻¹ = -((y - 1) * y⁻¹) + 1 -/ field
  --> n : ℕ;  h2 : 0 < n;  y : ℝ;  h1 : 0 < y;  e : x = ↑n * (y - 1)  ⊢ y ^ n ≤ Real.exp x
  · grw [e, Real.exp_nat_mul]
    --> ⊢ y ^ n ≤ Real.exp (y - 1) ^ n
    gcongr
    --> ⊢ y ≤ Real.exp (y - 1)
    linarith [Real.add_one_le_exp (y - 1)]

abbrev Op (Ω : Type) := Module.End ℝ (Ω → ℝ)

def Symm (A : Op Ω) : Prop := ∀ f g, A f ⬝ᵥ g = f ⬝ᵥ A g

def sp (A : Op Ω) : Finset ℝ := A.finite_hasEigenvalue.toFinset

irreducible_def fn (A : Op Ω) (φ : ℝ → ℝ) : Op Ω :=
  Polynomial.aeval A (Lagrange.interpolate (sp A) id φ)

def pr (A : Op Ω) (μ : ℝ) : Op Ω := fn A fun x => if x = μ then 1 else 0

def ev (A : Op Ω) (τ : ℝ) : Op Ω := fn A fun x => Real.exp (-(τ * x))

/-- The spectrum of `v` is at least `b`. -/
def Above (A : Op Ω) (v : Ω → ℝ) (b : ℝ) : Prop := ∀ μ, pr A μ v ≠ 0 → b ≤ μ

variable {A : Op Ω} {v w : Ω → ℝ} {μ ν : ℝ}

lemma dot_nonneg (v : Ω → ℝ) : 0 ≤ v ⬝ᵥ v := sum_nonneg fun _ _ => mul_self_nonneg _

lemma dot_pos (h : v ≠ 0) : 0 < v ⬝ᵥ v :=
  (dot_nonneg v).lt_of_ne' (mt dotProduct_self_eq_zero.1 h)

lemma mem_sp (h : A v = μ • v) (hv : v ≠ 0) : μ ∈ sp A :=
  (Set.Finite.mem_toFinset _).2
    (Module.End.hasEigenvalue_of_hasEigenvector ⟨Module.End.mem_eigenspace_iff.2 h, hv⟩)

lemma fn_eig (h : A v = μ • v) (φ : ℝ → ℝ) : fn A φ v = φ μ • v := by
  by_cases hv : v = 0
  --> hv : v = 0
  · simp [hv]
  --> hv : ¬v = 0
  rw [fn_def, Module.End.aeval_apply_of_hasEigenvector ⟨Module.End.mem_eigenspace_iff.2 h, hv⟩]
  --> ⊢ Polynomial.eval μ ((Lagrange.interpolate (sp A) id) φ) • v = φ μ • v
  congr 1
  --> ⊢ Polynomial.eval μ ((Lagrange.interpolate (sp A) id) φ) = φ μ
  exact Lagrange.eval_interpolate_at_node (v := id) φ (Set.injOn_id _) (mem_sp h hv)

lemma pr_self (h : A v = μ • v) : pr A μ v = v := by simp [pr, fn_eig h]

namespace Symm

variable (hA : Symm A)
include hA

lemma induct {P : (Ω → ℝ) → Prop} (eig : ∀ (μ : ℝ) v, A v = μ • v → P v)
    (add : ∀ v w, P v → P w → P (v + w)) (v : Ω → ℝ) : P v := by
  let e := WithLp.linearEquiv 2 ℝ (Ω → ℝ)
  have hT : (e.symm.toLinearMap ∘ₗ A ∘ₗ e.toLinearMap).IsSymmetric := fun f g => by
    --> f g : WithLp 2 (Ω → ℝ)  ⊢ inner ℝ ((↑e.symm ∘ₗ A ∘ₗ ↑e) f) g = inner ℝ f ((↑e.symm ∘ₗ A ∘ₗ ↑e) g)
    simpa [e, EuclideanSpace.inner_eq_star_dotProduct] using (hA g.ofLp f.ofLp).symm
  have h := congrArg e ((hT.eigenvectorBasis rfl).sum_repr (e.symm v))
  --> h : e (∑ i, ((hT.eigenvectorBasis ⋯).repr (e.symm v)).ofLp i • (hT.eigenvectorBasis ⋯) i) = e (e.symm v)
  rw [e.apply_symm_apply, map_sum] at h
  --> h : ∑ x, e (((hT.eigenvectorBasis ⋯).repr (e.symm v)).ofLp x • (hT.eigenvectorBasis ⋯) x) = v
  rw [← h]
  --> ⊢ P (∑ x, e (((hT.eigenvectorBasis ⋯).repr (e.symm v)).ofLp x • (hT.eigenvectorBasis ⋯) x))
  refine sum_induction _ P add (eig 0 0 (by simp)) fun i _ => eig (hT.eigenvalues rfl i) _ ?_
  --> i : Fin (Module.finrank ℝ (WithLp 2 (Ω → ℝ)));  x✝ : i ∈ univ
  --> ⊢ A (e (… i • (hT.eigenvectorBasis ⋯) i)) = hT.eigenvalues ⋯ i • e (((hT.eigenvectorBasis ⋯).repr (e.symm v)).ofLp i • (hT.eigenvectorBasis ⋯) i)
  have h2 := congrArg e (hT.apply_eigenvectorBasis rfl i)
  --> h2 : e ((↑e.symm ∘ₗ A ∘ₗ ↑e) ((hT.eigenvectorBasis ⋯) i)) = e (↑(hT.eigenvalues ⋯ i) • (hT.eigenvectorBasis ⋯) i)
  simp only [LinearMap.comp_apply, LinearEquiv.coe_coe, e.apply_symm_apply, map_smul] at h2 ⊢
  --> h2 : A (e ((hT.eigenvectorBasis ⋯) i)) = ↑(hT.eigenvalues ⋯ i) • e ((hT.eigenvectorBasis ⋯) i)
  --> ⊢ … • A (e ((hT.eigenvectorBasis ⋯) i)) = hT.eigenvalues ⋯ i • … • e ((hT.eigenvectorBasis ⋯) i)
  rw [h2, smul_comm]
  --> ⊢ ↑(hT.eigenvalues ⋯ i) • … = hT.eigenvalues ⋯ i • ((hT.eigenvectorBasis ⋯).repr (e.symm v)).ofLp i • e ((hT.eigenvectorBasis ⋯) i)
  rfl

lemma orth (hv : A v = μ • v) (hw : A w = ν • w) : μ = ν ∨ v ⬝ᵥ w = 0 := by
  simpa [hv, hw] using hA v w

lemma fn_comm {B : Op Ω'} (T : (Ω → ℝ) →ₗ[ℝ] (Ω' → ℝ)) (h : ∀ v, B (T v) = T (A v))
    (φ : ℝ → ℝ) : ∀ v, fn B φ (T v) = T (fn A φ v) := by
  refine hA.induct (fun μ v hv => ?_) fun v w a b => by simp only [map_add, a, b]
  --> μ : ℝ;  v : Ω → ℝ;  hv : A v = μ • v
  rw [fn_eig hv, map_smul, fn_eig (by rw [h, hv, map_smul])]

lemma pr_eig (μ : ℝ) : ∀ v, A (pr A μ v) = μ • pr A μ v := by
  refine hA.induct (fun ν v hv => ?_) fun v w a b => by simp only [map_add, a, b, smul_add]
  --> ν : ℝ;  v : Ω → ℝ;  hv : A v = ν • v
  rw [pr, fn_eig hv]
  --> ⊢ A ((if ν = μ then 1 else 0) • v) = μ • (if ν = μ then 1 else 0) • v
  split_ifs with h <;> simp [hv, h]

lemma fn_eq_sum (φ : ℝ → ℝ) : ∀ v, fn A φ v = ∑ μ ∈ sp A, φ μ • pr A μ v := by
  refine hA.induct (fun ν v hv => ?_) fun v w a b => by
    --> v w : Ω → ℝ;  a : (fn A φ) v = ∑ μ ∈ sp A, φ μ • (pr A μ) v
    --> b : (fn A φ) w = ∑ μ ∈ sp A, φ μ • (pr A μ) w
    --> ⊢ (fn A φ) (v + w) = ∑ μ ∈ sp A, φ μ • (pr A μ) (v + w)
    simp only [map_add, a, b, smul_add, sum_add_distrib]
  --> ν : ℝ;  v : Ω → ℝ;  hv : A v = ν • v
  by_cases h : v = 0
  --> h : v = 0
  · simp [h]
  --> h : ¬v = 0
  simp [pr, fn_eig hv, mem_sp hv h]

lemma fn_symm (φ : ℝ → ℝ) : Symm (fn A φ) := by
  refine hA.induct (fun μ v hv => hA.induct (fun ν w hw => ?_) fun v w a b => ?_) fun v w a b g => ?_
  --> μ : ℝ;  v : Ω → ℝ;  hv : A v = μ • v;  ν : ℝ;  w : Ω → ℝ;  hw : A w = ν • w
  --> ⊢ (fn A φ) v ⬝ᵥ w = v ⬝ᵥ (fn A φ) w
  · rcases hA.orth hv hw with h | h <;> simp [fn_eig hv, fn_eig hw, h]
  --> μ : ℝ;  v✝ : Ω → ℝ;  hv : A v✝ = μ • v✝;  v w : Ω → ℝ;  a : (fn A φ) v✝ ⬝ᵥ v = v✝ ⬝ᵥ (fn A φ) v
  --> b : (fn A φ) v✝ ⬝ᵥ w = v✝ ⬝ᵥ (fn A φ) w  ⊢ (fn A φ) v✝ ⬝ᵥ (v + w) = v✝ ⬝ᵥ (fn A φ) (v + w)
  · simp only [map_add, dotProduct_add, a, b]
  --> v w : Ω → ℝ;  a : ∀ (g : Ω → ℝ), (fn A φ) v ⬝ᵥ g = v ⬝ᵥ (fn A φ) g
  --> b : ∀ (g : Ω → ℝ), (fn A φ) w ⬝ᵥ g = w ⬝ᵥ (fn A φ) g;  g : Ω → ℝ
  --> ⊢ (fn A φ) (v + w) ⬝ᵥ g = (v + w) ⬝ᵥ (fn A φ) g
  · simp only [map_add, add_dotProduct, a, b]

lemma dot_pr (μ : ℝ) (v : Ω → ℝ) : v ⬝ᵥ pr A μ v = pr A μ v ⬝ᵥ pr A μ v := by
  conv_lhs => rw [← pr_self (hA.pr_eig μ v)]
  --> ⊢ v ⬝ᵥ (pr A μ) ((pr A μ) v) = (pr A μ) v ⬝ᵥ (pr A μ) v
  exact (hA.fn_symm _ _ _).symm

lemma dot_fn (φ : ℝ → ℝ) (v : Ω → ℝ) :
    v ⬝ᵥ fn A φ v = ∑ μ ∈ sp A, φ μ * (pr A μ v ⬝ᵥ pr A μ v) := by
  simp only [hA.fn_eq_sum, dotProduct_sum, dotProduct_smul, hA.dot_pr, smul_eq_mul]

lemma fn_mono {φ χ : ℝ → ℝ} (h : ∀ μ, pr A μ v ≠ 0 → φ μ ≤ χ μ) :
    v ⬝ᵥ fn A φ v ≤ v ⬝ᵥ fn A χ v := by
  rw [hA.dot_fn, hA.dot_fn]
  --> ⊢ ∑ μ ∈ sp A, φ μ * (pr A μ) v ⬝ᵥ (pr A μ) v ≤ ∑ μ ∈ sp A, χ μ * (pr A μ) v ⬝ᵥ (pr A μ) v
  refine sum_le_sum fun μ _ => ?_
  --> μ : ℝ;  x✝ : μ ∈ sp A  ⊢ φ μ * (pr A μ) v ⬝ᵥ (pr A μ) v ≤ χ μ * (pr A μ) v ⬝ᵥ (pr A μ) v
  by_cases h0 : pr A μ v = 0
  --> h0 : (pr A μ) v = 0
  · simp [h0]
  --> h0 : ¬(pr A μ) v = 0
  exact mul_le_mul_of_nonneg_right (h μ h0) (dot_nonneg _)

lemma fn_const (c : ℝ) : ∀ v, fn A (fun _ => c) v = c • v :=
  hA.induct (fun _ _ hv => fn_eig hv _) fun v w a b => by simp only [map_add, a, b, smul_add]

lemma ev_zero (v : Ω → ℝ) : ev A 0 v = v := by simp [ev, hA.fn_const]

lemma quad {a b c : ℝ} (h : ∀ μ, pr A μ v ≠ 0 → c ≤ a * μ ^ 2 + b * μ) :
    c * (v ⬝ᵥ v) ≤ a * (A v ⬝ᵥ A v) + b * (v ⬝ᵥ A v) := by
  have e : ∀ v, fn A (fun μ => a * μ ^ 2 + b * μ) v = a • A (A v) + b • A v := by
    refine hA.induct (fun μ v hv => ?_) fun v w a b => ?_
    --> h : ∀ (μ : ℝ), (pr A μ) v✝ ≠ 0 → c ≤ a * μ ^ 2 + b * μ;  μ : ℝ;  hv : A v = μ • v
    · simp only [fn_eig hv, hv, map_smul]; /-> ⊢ (a * μ ^ 2 + b * μ) • v = a • μ • μ • v + b • μ • v -/ module
    --> h : ∀ (μ : ℝ), (pr A μ) v✝ ≠ 0 → c ≤ a✝ * μ ^ 2 + b✝ * μ;  w : Ω → ℝ
    --> a : (fn A fun μ => a✝ * μ ^ 2 + b✝ * μ) v = a✝ • A (A v) + b✝ • A v
    --> b : (fn A fun μ => a✝ * μ ^ 2 + b✝ * μ) w = a✝ • A (A w) + b✝ • A w
    --> ⊢ (fn A fun μ => a✝ * μ ^ 2 + b✝ * μ) (v + w) = a✝ • A (A (v + w)) + b✝ • A (v + w)
    · simp only [map_add, a, b]; /-> ⊢ a✝ • A (A v) + b✝ • A v + (a✝ • A (A w) + b✝ • A w) = a✝ • (A (A v) + A (A w)) + b✝ • (A v + A w) -/ module
  simpa [e, hA.fn_const, hA v] using hA.fn_mono h

lemma dot_ev_le {b τ : ℝ} (h : Above A v b) (hτ : 0 ≤ τ) :
    v ⬝ᵥ ev A τ v ≤ Real.exp (-(τ * b)) * (v ⬝ᵥ v) := by
  rw [← smul_eq_mul, ← dotProduct_smul, ← hA.fn_const]
  --> ⊢ v ⬝ᵥ (ev A τ) v ≤ v ⬝ᵥ (fn A fun x => Real.exp (-(τ * b))) v
  exact hA.fn_mono fun μ hμ => by have := h μ hμ; /-> μ : ℝ;  hμ : (pr A μ) v ≠ 0;  this : b ≤ μ  ⊢ Real.exp (-(τ * μ)) ≤ Real.exp (-(τ * b)) -/ gcongr

lemma le_dot_ev (μ τ : ℝ) (v : Ω → ℝ) :
    Real.exp (-(τ * μ)) * (pr A μ v ⬝ᵥ pr A μ v) ≤ v ⬝ᵥ ev A τ v := by
  have h : ∀ μ ∈ sp A, 0 ≤ Real.exp (-(τ * μ)) * (pr A μ v ⬝ᵥ pr A μ v) :=
    fun μ _ => mul_nonneg (Real.exp_pos _).le (dot_nonneg _)
  rw [ev, hA.dot_fn]
  --> ⊢ Real.exp (-(τ * μ)) * (pr A μ) v ⬝ᵥ (pr A μ) v ≤ ∑ μ ∈ sp A, Real.exp (-(τ * μ)) * (pr A μ) v ⬝ᵥ (pr A μ) v
  by_cases h0 : pr A μ v = 0
  --> h0 : (pr A μ) v = 0
  · simpa [h0] using sum_nonneg h
  --> h0 : ¬(pr A μ) v = 0
  exact single_le_sum h (mem_sp (hA.pr_eig μ v) h0)

/-- A set that is closed under the spectral projections has a lowest eigenvector. -/
lemma exists_low {P : (Ω → ℝ) → Prop} (hP : ∀ μ v, P v → P (pr A μ v)) (hv : P v) (h0 : v ≠ 0) :
    ∃ μ : ℝ, (∀ w, P w → Above A w μ) ∧ ∃ w, P w ∧ w ≠ 0 ∧ A w = μ • w := by
  classical
  let s := (sp A).filter fun μ => ∃ w, P w ∧ w ≠ 0 ∧ A w = μ • w
  have hs (w) (hw : P w) (μ) (h : pr A μ w ≠ 0) : μ ∈ s :=
    mem_filter.2 ⟨mem_sp (hA.pr_eig μ w) h, _, hP μ w hw, h, hA.pr_eig μ w⟩
  have hn : s.Nonempty := by
    rw [← one_smul ℝ v, ← hA.fn_const, hA.fn_eq_sum] at h0
    --> h0 : ∑ μ ∈ sp A, 1 • (pr A μ) v ≠ 0
    obtain ⟨μ, -, h⟩ := exists_ne_zero_of_sum_ne_zero h0
    --> μ : ℝ;  h : 1 • (pr A μ) v ≠ 0
    exact ⟨μ, hs v hv μ (by simpa using h)⟩
  exact ⟨s.min' hn, fun w hw μ h => min'_le _ _ (hs w hw μ h), (mem_filter.1 (min'_mem s hn)).2⟩

lemma tendsto_pr (h : Above A v μ) :
    Tendsto (fun τ => Real.exp (τ * μ) • ev A τ v) atTop (𝓝 (pr A μ v)) := by
  rw [pr]
  --> ⊢ Tendsto (fun τ => Real.exp (τ * μ) • (ev A τ) v) atTop (𝓝 ((fn A fun x => if x = μ then 1 else 0) v))
  simp only [ev, hA.fn_eq_sum, smul_sum, smul_smul, ← Real.exp_add]
  --> ⊢ Tendsto (fun τ => ∑ x ∈ sp A, Real.exp (τ * μ + -(τ * x)) • (pr A x) v) atTop (𝓝 (∑ μ_1 ∈ sp A, (if μ_1 = μ then 1 else 0) • (pr A μ_1) v))
  refine tendsto_finsetSum _ fun ν _ => ?_
  --> ν : ℝ;  x✝ : ν ∈ sp A
  --> ⊢ Tendsto (fun τ => Real.exp (τ * μ + -(τ * ν)) • (pr A ν) v) atTop (𝓝 ((if ν = μ then 1 else 0) • (pr A ν) v))
  by_cases h0 : pr A ν v = 0
  --> h0 : (pr A ν) v = 0
  · simp [h0]
  --> h0 : ¬(pr A ν) v = 0
  refine Tendsto.smul_const ?_ _
  --> ⊢ Tendsto (fun τ => Real.exp (τ * μ + -(τ * ν))) atTop (𝓝 (if ν = μ then 1 else 0))
  rcases (h ν h0).eq_or_lt with rfl | h1
  --> x✝ : μ ∈ sp A;  h0 : ¬(pr A μ) v = 0
  --> ⊢ Tendsto (fun τ => Real.exp (τ * μ + -(τ * μ))) atTop (𝓝 (if μ = μ then 1 else 0))
  · simp
  --> h1 : μ < ν
  simp only [if_neg h1.ne', ← sub_eq_add_neg, ← mul_sub]
  --> ⊢ Tendsto (fun τ => Real.exp (τ * (μ - ν))) atTop (𝓝 0)
  exact Real.tendsto_exp_atBot.comp (tendsto_id.atTop_mul_const_of_neg (sub_neg.2 h1))

omit hA in
lemma pow_eig (hv : A v = μ • v) (ε : ℝ) (n : ℕ) : ((1 - ε • A) ^ n) v = (1 - ε * μ) ^ n • v := by
  induction n with
  --> ⊢ ((1 - ε • A) ^ 0) v = (1 - ε * μ) ^ 0 • v
  | zero => simp
  | succ n ih =>
    --> ih : ((1 - ε • A) ^ n) v = (1 - ε * μ) ^ n • v
    --> ⊢ ((1 - ε • A) ^ (n + 1)) v = (1 - ε * μ) ^ (n + 1) • v
    rw [pow_succ', Module.End.mul_apply, ih]
    --> ⊢ (1 - ε • A) ((1 - ε * μ) ^ n • v) = (1 - ε * μ) ^ (n + 1) • v
    simp only [map_smul, LinearMap.sub_apply, LinearMap.smul_apply, Module.End.one_apply, hv]
    --> ⊢ (1 - ε * μ) ^ n • (v - ε • μ • v) = (1 - ε * μ) ^ (n + 1) • v
    module

lemma tendsto_pow (τ : ℝ) :
    ∀ v, Tendsto (fun n : ℕ => ((1 - (τ / n) • A) ^ n) v) atTop (𝓝 (ev A τ v)) := by
  refine hA.induct (fun μ v hv => ?_) fun v w a b => by simpa only [map_add] using a.add b
  --> μ : ℝ;  v : Ω → ℝ;  hv : A v = μ • v
  simp only [pow_eig hv, ev, fn_eig hv]
  --> ⊢ Tendsto (fun n => (1 - τ / ↑n * μ) ^ n • v) atTop (𝓝 (Real.exp (-(τ * μ)) • v))
  refine ((tendsto_euler _).congr fun n => ?_).smul_const _
  --> n : ℕ  ⊢ (1 + -(τ * μ) / ↑n) ^ n = (1 - τ / ↑n * μ) ^ n
  ring

end Symm

lemma tendsto_step {τ : ℝ} (hτ : 0 < τ) : Tendsto (fun n : ℕ => τ / n) atTop (𝓝[>] 0) :=
  tendsto_nhdsWithin_iff.2 ⟨tendsto_const_div_atTop_nhds_zero_nat τ,
    (eventually_gt_atTop 0).mono fun n hn => by simp only [Set.mem_Ioi]; positivity⟩

/-- A closed cone that `c - A` preserves for large `c`. -/
structure Stable (A : Op Ω) (C : Set (Ω → ℝ)) : Prop where
  closed : IsClosed C
  smul : ∀ c : ℝ, 0 < c → ∀ v ∈ C, c • v ∈ C
  step : ∀ᶠ c : ℝ in atTop, ∀ v ∈ C, c • v - A v ∈ C

omit [Fintype Ω] in
lemma step_eq {ε : ℝ} (hε : 0 < ε) (v : Ω → ℝ) : (1 - ε • A) v = ε • (ε⁻¹ • v - A v) := by
  simp [smul_sub, smul_smul, hε.ne']

lemma Stable.ev {C : Set (Ω → ℝ)} (h : Stable A C) (hA : Symm A) {τ : ℝ} (hτ : 0 ≤ τ)
    (hv : v ∈ C) : ev A τ v ∈ C := by
  rcases hτ.eq_or_lt with rfl | hτ
  --> hτ : 0 ≤ 0  ⊢ (KT.ev A 0) v ∈ C
  · rwa [hA.ev_zero]
  --> hτ : 0 < τ
  refine h.closed.mem_of_tendsto (hA.tendsto_pow τ v) ?_
  --> ⊢ ∀ᶠ (x : ℕ) in atTop, ((1 - (τ / ↑x) • A) ^ x) v ∈ C
  have : ∀ᶠ ε : ℝ in 𝓝[>] 0, ∀ n : ℕ, ((1 - ε • A) ^ n) v ∈ C := by
    filter_upwards [tendsto_inv_nhdsGT_zero.eventually h.step, self_mem_nhdsWithin] with ε h1 h2 n
    --> ε : ℝ;  h1 : ∀ v ∈ C, ε⁻¹ • v - A v ∈ C;  h2 : ε ∈ Set.Ioi 0;  n : ℕ
    induction n with
    --> ⊢ ((1 - ε • A) ^ 0) v ∈ C
    | zero => simpa
    | succ n ih =>
      --> ih : ((1 - ε • A) ^ n) v ∈ C  ⊢ ((1 - ε • A) ^ (n + 1)) v ∈ C
      rw [pow_succ', Module.End.mul_apply, step_eq h2]
      --> ⊢ ε • (ε⁻¹ • ((1 - ε • A) ^ n) v - A (((1 - ε • A) ^ n) v)) ∈ C
      exact h.smul _ h2 _ (h1 _ ih)
  exact ((tendsto_step hτ).eventually this).mono fun n hn => hn n

lemma Stable.pr {C : Set (Ω → ℝ)} (h : Stable A C) (hA : Symm A) (hμ : Above A v μ)
    (hv : v ∈ C) : pr A μ v ∈ C :=
  h.closed.mem_of_tendsto (hA.tendsto_pr hμ) <| (eventually_ge_atTop 0).mono fun _ hτ =>
    h.smul _ (Real.exp_pos _) _ (h.ev hA hτ hv)

lemma rate_le {a b c C : ℝ} (hc : 0 < c)
    (h : ∀ τ, 0 < τ → Real.exp (-(τ * a)) * c ≤ Real.exp (-(τ * b)) * C) : b ≤ a := by
  by_contra! hab
  --> hab : a < b  ⊢ False
  have := (Real.tendsto_exp_atBot.comp (tendsto_id.atTop_mul_const_of_neg (sub_neg.2 hab))).mul_const C
  --> this : Tendsto (fun x => (Real.exp ∘ fun x => id x * (a - b)) x * C) atTop (𝓝 (0 * C))
  rw [zero_mul] at this
  --> this : Tendsto (fun x => (Real.exp ∘ fun x => id x * (a - b)) x * C) atTop (𝓝 0)
  refine hc.not_ge (ge_of_tendsto this <| (eventually_gt_atTop 0).mono fun τ hτ => ?_)
  --> τ : ℝ;  hτ : 0 < τ  ⊢ c ≤ (Real.exp ∘ fun x => id x * (a - b)) τ * C
  refine le_of_mul_le_mul_left ((h τ hτ).trans_eq ?_) (Real.exp_pos _)
  --> ⊢ Real.exp (-(τ * b)) * C = Real.exp (-(τ * a)) * ((Real.exp ∘ fun x => id x * (a - b)) τ * C)
  simp only [Function.comp, id, ← mul_assoc, ← Real.exp_add]
  --> ⊢ Real.exp (-(τ * b)) * C = Real.exp (-(τ * a) + τ * (a - b)) * C
  ring_nf

end

end KT
end

section -- KT.Ising
/-! The transverse-field Hamiltonian with any potential: ground state, correlations, subsystems. -/

namespace KT

noncomputable section

open Finset Filter Topology Function

variable {V V' W : Type} [Fintype V] [DecidableEq V] [Fintype V'] [DecidableEq V']
  [Fintype W] [DecidableEq W]

abbrev Fn (V : Type) := (V → Bool) → ℝ

def sg (b : Bool) : ℝ := if b then 1 else -1
def Z (x : V) : Fn V := fun σ => sg (σ x)
def fl (x : V) (σ : V → Bool) : V → Bool := fun y => if y = x then !σ y else σ y
def ng (σ : V → Bool) : V → Bool := fun y => !σ y
def xr (c σ : V → Bool) : V → Bool := fun y => xor (c y) (σ y)
def res (ι : V → W) (σ : W → Bool) : V → Bool := fun x => σ (ι x)

@[simp] lemma sg_true : sg true = 1 := rfl
@[simp] lemma sg_false : sg false = -1 := rfl
@[simp] lemma sg_not (b : Bool) : sg (!b) = -sg b := by cases b <;> simp
@[simp] lemma sg_mul_self (b : Bool) : sg b * sg b = 1 := by cases b <;> simp
@[simp] lemma abs_sg (b : Bool) : |sg b| = 1 := by cases b <;> simp

@[simp] lemma fl_self (x : V) (σ) : fl x σ x = !σ x := if_pos rfl
lemma fl_ne {x y : V} (h : y ≠ x) (σ) : fl x σ y = σ y := if_neg h
@[simp] lemma fl_fl (x : V) (σ) : fl x (fl x σ) = σ := by
  ext y; /-> y : V  ⊢ fl x (fl x σ) y = σ y -/ by_cases h : y = x <;> simp [fl, h]
lemma fl_comm (x y : V) (σ) : fl x (fl y σ) = fl y (fl x σ) := by
  ext z; simp only [fl]; /-> z : V  ⊢ (if z = x then !if z = y then !σ z else σ z else if z = y then !σ z else σ z) = if z = y then !if z = x then !σ z else σ z else if z = x then !σ z else σ z -/ split_ifs <;> rfl
@[simp] lemma ng_ng (σ : V → Bool) : ng (ng σ) = σ := by ext; /-> x✝ : V  ⊢ ng (ng σ) x✝ = σ x✝ -/ simp [ng]

lemma sum_fl (x : V) (f : Fn V) : ∑ σ, f (fl x σ) = ∑ σ, f σ :=
  (Involutive.bijective (fl_fl x)).sum_comp f

lemma sum_le_of_fl (x : V) {f g : Fn V} (h : ∀ σ, f σ + f (fl x σ) ≤ g σ + g (fl x σ)) :
    ∑ σ, f σ ≤ ∑ σ, g σ := by
  have := sum_le_sum fun σ (_ : σ ∈ univ) => h σ
  --> this : ∑ i, (f i + f (fl x i)) ≤ ∑ i, (g i + g (fl x i))
  simp only [sum_add_distrib, sum_fl] at this
  --> this : ∑ x, f x + ∑ x, f x ≤ ∑ x, g x + ∑ x, g x
  linarith

lemma sum_eq_of_fl (x : V) {f g : Fn V} (h : ∀ σ, f σ + f (fl x σ) = g σ + g (fl x σ)) :
    ∑ σ, f σ = ∑ σ, g σ :=
  (sum_le_of_fl x fun σ => (h σ).le).antisymm (sum_le_of_fl x fun σ => (h σ).ge)

/-- Walk from `σ` to `η`, flipping each wrong spin once. -/
lemma fl_induct {P : (V → Bool) → Prop} {σ : V → Bool} (h0 : P σ) (η : V → Bool)
    (h : ∀ ρ x, ρ x = σ x → σ x ≠ η x → P ρ → P (fl x ρ)) : P η := by
  have (s : Finset V) : P fun x => if x ∈ s then η x else σ x := by
    induction s using Finset.induction with
    --> ⊢ P fun x => if x ∈ ∅ then η x else σ x
    | empty => simpa
    | insert x s hx ih =>
      --> x : V;  hx : x ∉ s;  ih : P fun x => if x ∈ s then η x else σ x
      --> ⊢ P fun x_1 => if x_1 ∈ insert x s then η x_1 else σ x_1
      by_cases e : σ x = η x
      --> e : σ x = η x
      · convert ih using 2 with y
        --> y : V  ⊢ (if y ∈ insert x s then η y else σ y) = if y ∈ s then η y else σ y
        by_cases hy : y = x <;> simp [hy, e]
      --> e : ¬σ x = η x
      · convert h _ x (if_neg hx) e ih using 2 with y
        --> y : V  ⊢ (if y ∈ insert x s then η y else σ y) = fl x (fun x => if x ∈ s then η x else σ x) y
        by_cases hy : y = x <;> simp [fl, hy, hx, Bool.eq_not, Ne.symm e]
  simpa using this univ

/-- `Σ (1 - X) - U`. -/
def Ham (U : Fn V) : Op (V → Bool) where
  toFun f σ := ∑ x, (f σ - f (fl x σ)) - U σ * f σ
  map_add' f g := by ext; simp only [Pi.add_apply, sum_sub_distrib, sum_add_distrib]; /-> x✝ : V → Bool  ⊢ ∑ x, f x✝ + ∑ x, g x✝ - (∑ x, f (fl x x✝) + ∑ x, g (fl x x✝)) - U x✝ * (f x✝ + g x✝) = ∑ x, f x✝ - ∑ x, f (fl x x✝) - U x✝ * f x✝ + (∑ x, g x✝ - ∑ x, g (fl x x✝) - U x✝ * g x✝) -/ ring
  map_smul' c f := by
    --> ⊢ (fun σ => ∑ x, ((c • f) σ - (c • f) (fl x σ)) - U σ * (c • f) σ) = (RingHom.id ℝ) c • fun σ => ∑ x, (f σ - f (fl x σ)) - U σ * f σ
    ext; simp only [Pi.smul_apply, smul_eq_mul, RingHom.id_apply, ← mul_sub, ← mul_sum]; /-> x✝ : V → Bool  ⊢ c * ∑ i, (f x✝ - f (fl i x✝)) - U x✝ * (c * f x✝) = c * (∑ x, (f x✝ - f (fl x x✝)) - U x✝ * f x✝) -/ ring

variable {U f φ : Fn V} {e : ℝ}

lemma Ham_apply (U f : Fn V) (σ) : Ham U f σ = ∑ x, (f σ - f (fl x σ)) - U σ * f σ := rfl

lemma sub_Ham (U f : Fn V) (c : ℝ) :
    c • f - Ham U f = (fun σ => U σ + (c - Fintype.card V)) * f + ∑ x, f ∘ fl x := by
  ext σ; simp [Ham_apply]; /-> σ : V → Bool  ⊢ c * f σ - (↑(Fintype.card V) * f σ - ∑ x, f (fl x σ) - U σ * f σ) = (U σ + (c - ↑(Fintype.card V))) * f σ + ∑ x, f (fl x σ) -/ ring

lemma Ham_symm (U : Fn V) : Symm (Ham U) := fun f g => by
  --> ⊢ (Ham U) f ⬝ᵥ g = f ⬝ᵥ (Ham U) g
  simp only [dotProduct, Ham_apply, sub_mul _ (U _ * _), mul_sub _ _ (U _ * _), sum_mul, mul_sum]
  --> ⊢ ∑ i, (∑ i_1, (f i - f (fl i_1 i)) * g i - U i * f i * g i) = ∑ i, (∑ i_1, f i * (g i - g (fl i_1 i)) - f i * (U i * g i))
  rw [sum_sub_distrib, sum_sub_distrib]
  --> ⊢ ∑ x, ∑ i, (f x - f (fl i x)) * g x - ∑ x, U x * f x * g x = ∑ x, ∑ i, f x * (g x - g (fl i x)) - ∑ x, f x * (U x * g x)
  congr 1
  --> ⊢ ∑ x, ∑ i, (f x - f (fl i x)) * g x = ∑ x, ∑ i, f x * (g x - g (fl i x))
  · rw [sum_comm, sum_comm (γ := V → Bool)]
    --> ⊢ ∑ y, ∑ x, (f x - f (fl y x)) * g x = ∑ y, ∑ x, f x * (g x - g (fl y x))
    exact sum_congr rfl fun x _ => sum_eq_of_fl x fun σ => by rw [fl_fl]; /-> x : V;  x✝ : x ∈ univ;  σ : V → Bool  ⊢ (f σ - f (fl x σ)) * g σ + (f (fl x σ) - f σ) * g (fl x σ) = f σ * (g σ - g (fl x σ)) + f (fl x σ) * (g (fl x σ) - g σ) -/ ring
  --> ⊢ ∑ x, U x * f x * g x = ∑ x, f x * (U x * g x)
  · exact sum_congr rfl fun _ _ => by ring

lemma exists_gs (U : Fn V) :
    ∃ (e : ℝ) (ψ : Fn V), (∀ σ, 0 < ψ σ) ∧ ψ ⬝ᵥ ψ = 1 ∧ Ham U ψ = e • ψ := by
  have hA := Ham_symm U
  --> hA : Symm (Ham U)
  obtain ⟨e, he, v, -, v0, hv⟩ := hA.exists_low (P := fun _ => True) (by simp) trivial one_ne_zero
  --> e : ℝ;  he : ∀ (w : (V → Bool) → ℝ), True → Above (Ham U) w e;  v : (V → Bool) → ℝ;  v0 : v ≠ 0
  --> hv : (Ham U) v = e • v
  have st : Stable (Ham U) (Set.Ici 0) := by
    refine ⟨isClosed_Ici, fun c hc v (hv : 0 ≤ v) => smul_nonneg hc.le hv, ?_⟩
    --> ⊢ ∀ᶠ (c : ℝ) in atTop, ∀ v ∈ Set.Ici 0, c • v - (Ham U) v ∈ Set.Ici 0
    filter_upwards [eventually_all.2 fun σ => eventually_ge_atTop (Fintype.card V - U σ)]
      with c hc f hf
    --> c : ℝ;  hc : ∀ (i : V → Bool), ↑(Fintype.card V) - U i ≤ c;  f : (V → Bool) → ℝ;  hf : f ∈ Set.Ici 0
    --> ⊢ c • f - (Ham U) f ∈ Set.Ici 0
    rw [sub_Ham, Set.mem_Ici]
    --> ⊢ 0 ≤ (fun σ => U σ + (c - ↑(Fintype.card V))) * f + ∑ x, f ∘ fl x
    exact add_nonneg (mul_nonneg (fun σ => by simp only [Pi.zero_apply]; linarith [hc σ]) hf)
      (sum_nonneg fun x _ σ => hf (fl x σ))
  have h1 := st.pr hA (he (|v| + v) trivial) (neg_le_iff_add_nonneg.1 (neg_le_abs v))
  --> h1 : (pr (Ham U) e) (|v| + v) ∈ Set.Ici 0
  have h2 := st.pr hA (he (|v| - v) trivial) (sub_nonneg.2 (le_abs_self v))
  --> h2 : (pr (Ham U) e) (|v| - v) ∈ Set.Ici 0
  simp only [map_add, map_sub, pr_self hv] at h1 h2
  --> h1 : (pr (Ham U) e) |v| + v ∈ Set.Ici 0;  h2 : (pr (Ham U) e) |v| - v ∈ Set.Ici 0
  have hw := hA.pr_eig e |v|
  --> hw : (Ham U) ((pr (Ham U) e) |v|) = e • (pr (Ham U) e) |v|
  generalize pr (Ham U) e |v| = w at h1 h2 hw
  --> w : (V → Bool) → ℝ;  h1 : w + v ∈ Set.Ici 0;  h2 : w - v ∈ Set.Ici 0;  hw : (Ham U) w = e • w
  replace h1 : ∀ σ, 0 ≤ w σ + v σ := h1
  replace h2 : ∀ σ, 0 ≤ w σ - v σ := h2
  have h3 (σ) : 0 ≤ w σ := by linarith [h1 σ, h2 σ]
  have h4 (σ) : 0 < w σ := (h3 σ).lt_of_ne' fun h => v0 <| funext fun η => by
    --> σ : V → Bool;  h : w σ = 0;  η : V → Bool  ⊢ v η = 0 η
    have : w η = 0 := fl_induct (P := fun σ => w σ = 0) h η fun ρ x _ _ h => by
      --> ρ : V → Bool;  x : V;  x✝¹ : ρ x = σ x;  x✝ : σ x ≠ η x;  h : w ρ = 0  ⊢ w (fl x ρ) = 0
      have : ∑ x, w (fl x ρ) = 0 := by simpa [Ham_apply, h] using congrFun hw ρ
      exact (sum_eq_zero_iff_of_nonneg fun _ _ => h3 _).1 this x (mem_univ _)
    simp only [Pi.zero_apply]; /-> ⊢ v η = 0 -/ linarith [h1 η, h2 η]
  have h5 : 0 < w ⬝ᵥ w := sum_pos (fun σ _ => mul_pos (h4 σ) (h4 σ)) univ_nonempty
  refine ⟨e, (√(w ⬝ᵥ w))⁻¹ • w, fun σ => mul_pos (by positivity) (h4 σ), ?_, ?_⟩
  --> ⊢ (√(w ⬝ᵥ w))⁻¹ • w ⬝ᵥ (√(w ⬝ᵥ w))⁻¹ • w = 1
  · simp only [dotProduct_smul, smul_dotProduct, smul_eq_mul, ← mul_assoc, ← mul_inv,
      Real.mul_self_sqrt h5.le, inv_mul_cancel₀ h5.ne']
  --> ⊢ (Ham U) ((√(w ⬝ᵥ w))⁻¹ • w) = e • (√(w ⬝ᵥ w))⁻¹ • w
  · rw [map_smul, hw, smul_comm]

def en (U : Fn V) : ℝ := (exists_gs U).choose
def gs (U : Fn V) : Fn V := (exists_gs U).choose_spec.choose
lemma gs_pos (U : Fn V) : ∀ σ, 0 < gs U σ := (exists_gs U).choose_spec.choose_spec.1
lemma gs_norm (U : Fn V) : gs U ⬝ᵥ gs U = 1 := (exists_gs U).choose_spec.choose_spec.2.1
lemma Ham_gs (U : Fn V) : Ham U (gs U) = en U • gs U := (exists_gs U).choose_spec.choose_spec.2.2
attribute [irreducible] en gs

/-- The Hamiltonian minus its ground energy. -/
def HL (U : Fn V) : Op (V → Bool) := Ham fun σ => U σ + en U

lemma HL_symm (U : Fn V) : Symm (HL U) := Ham_symm _

lemma HL_eq (U f : Fn V) : HL U f = Ham U f - en U • f := by
  ext; simp only [HL, Ham_apply, Pi.sub_apply, Pi.smul_apply, smul_eq_mul]; /-> x✝ : V → Bool  ⊢ ∑ x, (f x✝ - f (fl x x✝)) - (U x✝ + en U) * f x✝ = ∑ x, (f x✝ - f (fl x x✝)) - U x✝ * f x✝ - en U * f x✝ -/ ring

lemma HL_gs (U : Fn V) : HL U (gs U) = (0 : ℝ) • gs U := by simp [HL_eq, Ham_gs]

lemma local_en (U : Fn V) (σ) :
    ∑ x, gs U (fl x σ) = (Fintype.card V - en U - U σ) * gs U σ := by
  have := congrFun (Ham_gs U) σ
  --> this : (Ham U) (gs U) σ = (en U • gs U) σ
  simp [Ham_apply] at this
  --> this : ↑(Fintype.card V) * gs U σ - ∑ x, gs U (fl x σ) - U σ * gs U σ = en U * gs U σ
  linarith

lemma exists_mul_gs (U v : Fn V) : ∃ f, v = f * gs U :=
  ⟨v / gs U, funext fun σ => (div_mul_cancel₀ _ (gs_pos U σ).ne').symm⟩

lemma HL_mul (U f : Fn V) (σ) : HL U (f * gs U) σ = ∑ x, gs U (fl x σ) * (f σ - f (fl x σ)) := by
  simp only [mul_sub, sum_sub_distrib, ← sum_mul, local_en, HL, Ham_apply, Pi.mul_apply, sum_const,
    card_univ, nsmul_eq_mul, mul_comm (f _)]
  --> ⊢ ↑(Fintype.card V) * gs U σ * f σ - ∑ x, gs U (fl x σ) * f (fl x σ) - (U σ + en U) * (gs U σ * f σ) = (↑(Fintype.card V) - en U - U σ) * gs U σ * f σ - ∑ x, gs U (fl x σ) * f (fl x σ)
  ring

lemma dirichlet (U f : Fn V) : (f * gs U) ⬝ᵥ HL U (f * gs U) =
    ∑ x, ∑ σ, gs U σ * gs U (fl x σ) * (f σ - f (fl x σ)) ^ 2 / 2 := by
  simp only [dotProduct, HL_mul, mul_sum, Pi.mul_apply]
  --> ⊢ ∑ x, ∑ i, f x * gs U x * (gs U (fl i x) * (f x - f (fl i x))) = …
  rw [sum_comm]
  --> ⊢ ∑ y, ∑ x, f x * gs U x * (gs U (fl y x) * (f x - f (fl y x))) = …
  exact sum_congr rfl fun x _ => sum_eq_of_fl x fun σ => by rw [fl_fl]; /-> x : V;  x✝ : x ∈ univ;  σ : V → Bool  ⊢ f σ * gs U σ * (gs U (fl x σ) * (f σ - f (fl x σ))) + f (fl x σ) * gs U (fl x σ) * (gs U σ * (f (fl x σ) - f σ)) = … + gs U (fl x σ) * gs U σ * (f (fl x σ) - f σ) ^ 2 / 2 -/ ring

lemma HL_nonneg (U v : Fn V) : 0 ≤ v ⬝ᵥ HL U v := by
  obtain ⟨f, rfl⟩ := exists_mul_gs U v
  --> f : Fn V  ⊢ 0 ≤ (f * gs U) ⬝ᵥ (HL U) (f * gs U)
  rw [dirichlet]
  --> ⊢ 0 ≤ ∑ x, ∑ σ, gs U σ * gs U (fl x σ) * (f σ - f (fl x σ)) ^ 2 / 2
  exact sum_nonneg fun x _ => sum_nonneg fun σ _ => by
    --> x : V;  x✝¹ : x ∈ univ;  σ : V → Bool;  x✝ : σ ∈ univ
    --> ⊢ 0 ≤ gs U σ * gs U (fl x σ) * (f σ - f (fl x σ)) ^ 2 / 2
    have := gs_pos U σ; have := gs_pos U (fl x σ); /-> this✝ : 0 < gs U σ;  this : 0 < gs U (fl x σ) -/ positivity

lemma HL_null {v : Fn V} (h : v ⬝ᵥ HL U v = 0) : ∃ c : ℝ, v = c • gs U := by
  obtain ⟨f, rfl⟩ := exists_mul_gs U v
  --> f : Fn V;  h : (f * gs U) ⬝ᵥ (HL U) (f * gs U) = 0  ⊢ ∃ c, f * gs U = c • gs U
  rw [dirichlet, ← Fintype.sum_prod_type', sum_eq_zero_iff_of_nonneg fun p _ => by
    --> h : ∑ x, gs U x.2 * gs U (fl x.1 x.2) * (f x.2 - f (fl x.1 x.2)) ^ 2 / 2 = 0;  p : V × (V → Bool)
    --> x✝ : p ∈ univ  ⊢ 0 ≤ gs U p.2 * gs U (fl p.1 p.2) * (f p.2 - f (fl p.1 p.2)) ^ 2 / 2
    have := gs_pos U p.2; have := gs_pos U (fl p.1 p.2); positivity] at h
  --> h : ∀ i ∈ univ, gs U i.2 * gs U (fl i.1 i.2) * (f i.2 - f (fl i.1 i.2)) ^ 2 / 2 = 0
  refine ⟨f ⊥, funext fun σ => congrArg (· * gs U σ) ?_⟩
  --> σ : V → Bool  ⊢ f σ = f ⊥
  refine fl_induct (P := fun σ => f σ = f ⊥) rfl σ fun ρ x _ _ e => Eq.trans (Eq.symm ?_) e
  --> ρ : V → Bool;  x : V;  x✝¹ : ρ x = ⊥ x;  x✝ : ⊥ x ≠ σ x;  e : f ρ = f ⊥  ⊢ f ρ = f (fl x ρ)
  simpa [(gs_pos U _).ne', sub_eq_zero] using h (x, ρ)

lemma above_zero (U v : Fn V) : Above (HL U) v 0 := fun μ h => by
  --> ⊢ 0 ≤ μ
  have := HL_nonneg U (pr (HL U) μ v)
  --> this : 0 ≤ (pr (HL U) μ) v ⬝ᵥ (HL U) ((pr (HL U) μ) v)
  rw [(HL_symm U).pr_eig, dotProduct_smul] at this
  --> this : 0 ≤ μ • ((pr (HL U) μ) v ⬝ᵥ (pr (HL U) μ) v)
  exact nonneg_of_mul_nonneg_left this (dot_pos h)

lemma pr_zero (U v : Fn V) : pr (HL U) 0 v = (gs U ⬝ᵥ v) • gs U := by
  obtain ⟨c, h⟩ := HL_null (U := U) (v := pr (HL U) 0 v) (by simp [(HL_symm U).pr_eig])
  --> c : ℝ;  h : (pr (HL U) 0) v = c • gs U
  have : pr (HL U) 0 (gs U) ⬝ᵥ v = gs U ⬝ᵥ pr (HL U) 0 v := (HL_symm U).fn_symm _ _ _
  rw [pr_self (HL_gs U)] at this
  --> this : gs U ⬝ᵥ v = gs U ⬝ᵥ (pr (HL U) 0) v
  simp [this, h, gs_norm]

lemma gs_dot_pos (U : Fn V) (h : ∀ σ, 0 < φ σ) : 0 < gs U ⬝ᵥ φ :=
  sum_pos (fun σ _ => mul_pos (gs_pos U σ) (h σ)) univ_nonempty

lemma Stable.gs {C : Set (Fn V)} (h : Stable (HL U) C) (h1 : 1 ∈ C) : gs U ∈ C := by
  have p := gs_dot_pos U (φ := 1) fun _ => one_pos
  --> p : 0 < KT.gs U ⬝ᵥ 1
  have := h.smul _ (inv_pos.2 p) _ (h.pr (HL_symm U) (above_zero U 1) h1)
  --> this : (KT.gs U ⬝ᵥ 1)⁻¹ • (KT.pr (HL U) 0) 1 ∈ C
  rwa [pr_zero, inv_smul_smul₀ p.ne'] at this

lemma gs_unique (hφ : ∀ σ, 0 < φ σ) (h : Ham U φ = e • φ) :
    en U = e ∧ ∃ c : ℝ, 0 < c ∧ gs U = c • φ := by
  have p := gs_dot_pos U hφ
  --> p : 0 < gs U ⬝ᵥ φ
  obtain rfl := ((Ham_symm U).orth (Ham_gs U) h).resolve_right p.ne'
  --> h : (Ham U) φ = en U • φ  ⊢ en U = en U ∧ ∃ c, 0 < c ∧ gs U = c • φ
  refine ⟨rfl, _, inv_pos.2 p, ?_⟩
  --> ⊢ gs U = (gs U ⬝ᵥ φ)⁻¹ • φ
  rw [eq_inv_smul_iff₀ p.ne', ← pr_zero, pr_self (by simp [HL_eq, h])]

lemma en_le (U v : Fn V) : en U * (v ⬝ᵥ v) ≤ v ⬝ᵥ Ham U v := by
  simpa [HL_eq] using HL_nonneg U v

@[simp] lemma en_zero : en (0 : Fn V) = 0 :=
  (gs_unique (φ := 1) (fun _ => one_pos) (by ext; simp [Ham_apply])).1

/-- The ground-state correlation of two diagonal observables, `τ` apart in imaginary time. -/
def corr (U : Fn V) (τ : ℝ) : Fn V →ₗ[ℝ] Fn V →ₗ[ℝ] ℝ :=
  LinearMap.mk₂ ℝ (fun O P => (O * gs U) ⬝ᵥ ev (HL U) τ (P * gs U))
    (by simp [add_mul]) (by simp) (by simp [add_mul]) (by simp)

lemma corr_apply (U O P : Fn V) (τ) : corr U τ O P = (O * gs U) ⬝ᵥ ev (HL U) τ (P * gs U) := rfl

lemma corr_comm (U O P : Fn V) (τ) : corr U τ O P = corr U τ P O :=
  ((HL_symm U).fn_symm _ _ _).symm.trans (dotProduct_comm _ _)

/-- The ground-state Markov chain of `U'` projects by `r` to that of `U`. -/
def Lump (U' : Fn W) (U : Fn V) (r : (W → Bool) → V → Bool) : Prop :=
  ∃ φ : Fn W, gs U' = φ * gs U ∘ r ∧ ∀ f, HL U' (φ * f ∘ r) = φ * HL U f ∘ r

section
variable {U' : Fn W} {r : (W → Bool) → V → Bool}

lemma lump_of {φ : Fn W} (hφ : ∀ σ, 0 < φ σ)
    (h : ∀ f σ, Ham U' (φ * f ∘ r) σ = φ σ * (Ham U f (r σ) + e * f (r σ))) :
    en U' = en U + e ∧ Lump U' U r := by
  obtain ⟨h1, c, -, h2⟩ := gs_unique (U := U') (φ := φ * gs U ∘ r) (e := en U + e)
    (fun σ => mul_pos (hφ σ) (gs_pos U _)) (by ext; simp [h, Ham_gs]; /-> x✝ : W → Bool  ⊢ φ x✝ * (en U * gs U (r x✝) + e * gs U (r x✝)) = (en U + e) * (φ x✝ * gs U (r x✝)) -/ ring)
  --> h1 : en U' = en U + e;  c : ℝ;  h2 : gs U' = c • (φ * gs U ∘ r)
  refine ⟨h1, c • φ, by simp [h2], fun f => ?_⟩
  --> f : (V → Bool) → ℝ  ⊢ (HL U') (c • φ * f ∘ r) = c • φ * (HL U) f ∘ r
  ext; simp [HL_eq, h, h1]; /-> x✝ : W → Bool  ⊢ c * (φ x✝ * ((Ham U) f (r x✝) + e * f (r x✝)) - (en U + e) * (φ x✝ * f (r x✝))) = c * φ x✝ * ((Ham U) f (r x✝) - en U * f (r x✝)) -/ ring

lemma Lump.corr (h : Lump U' U r) (τ O P) : corr U' τ (O ∘ r) (P ∘ r) = corr U τ O P := by
  obtain ⟨φ, h1, h2⟩ := h
  --> φ : Fn W;  h1 : gs U' = φ * gs U ∘ r
  --> h2 : ∀ (f : (V → Bool) → ℝ), (HL U') (φ * f ∘ r) = φ * (HL U) f ∘ r
  let T : Fn V →ₗ[ℝ] Fn W := LinearMap.mulLeft ℝ φ ∘ₗ LinearMap.funLeft ℝ ℝ r
  replace h2 : ∀ f, HL U' (T f) = T (HL U f) := h2
  have h3 : ∀ v, gs U' ⬝ᵥ T v = gs U ⬝ᵥ v := by
    refine (HL_symm U).induct (fun μ v hv => ?_) fun v w a b => by simp [a, b]
    --> μ : ℝ;  v : (V → Bool) → ℝ;  hv : (HL U) v = μ • v
    by_cases h0 : 0 = μ
    --> h0 : 0 = μ
    · obtain ⟨c, rfl⟩ := HL_null (U := U) (v := v) (by simp [hv, ← h0])
      --> c : ℝ;  hv : (HL U) (c • gs U) = μ • c • gs U  ⊢ gs U' ⬝ᵥ T (c • gs U) = gs U ⬝ᵥ c • gs U
      simp [show T (gs U) = gs U' from h1.symm, gs_norm]
    --> h0 : ¬0 = μ
    rw [((HL_symm U).orth (HL_gs U) hv).resolve_left h0]
    --> ⊢ gs U' ⬝ᵥ T v = 0
    exact ((HL_symm U').orth (HL_gs U') (by rw [h2, hv, map_smul])).resolve_left h0
  have h4 : P ∘ r * gs U' = T (P * gs U) := by rw [h1, mul_left_comm]; /-> ⊢ φ * (P ∘ r * gs U ∘ r) = T (P * gs U) -/ rfl
  rw [corr_apply, corr_apply, h4, ev, (HL_symm U).fn_comm T h2, ← ev]
  --> ⊢ (O ∘ r * gs U') ⬝ᵥ T ((ev (HL U) τ) (P * gs U)) = (O * gs U) ⬝ᵥ (ev (HL U) τ) (P * gs U)
  convert h3 (O * ev (HL U) τ (P * gs U)) using 1 <;> refine sum_congr rfl fun σ _ => ?_ <;>
    simp [T] <;> ring

lemma Lump.eig (h : Lump U' U r) (hf : HL U (f * gs U) = e • (f * gs U)) :
    HL U' (f ∘ r * gs U') = e • (f ∘ r * gs U') := by
  obtain ⟨φ, h1, h2⟩ := h
  --> φ : Fn W;  h1 : gs U' = φ * gs U ∘ r
  --> h2 : ∀ (f : (V → Bool) → ℝ), (HL U') (φ * f ∘ r) = φ * (HL U) f ∘ r
  rw [h1, mul_left_comm, ← Pi.mul_comp, h2, hf, ← mul_smul_comm e φ]
  --> ⊢ φ * (e • (f * gs U)) ∘ r = φ * e • (f * gs U) ∘ r
  rfl

end

/-- An automorphism of the hypercube. -/
structure Aut (g : (V → Bool) → V → Bool) : Prop where
  bij : Bijective g
  perm : ∃ p : Equiv.Perm V, ∀ σ x, g (fl (p x) σ) = fl x (g σ)

lemma aut_xr (c : V → Bool) : Aut (xr c) :=
  ⟨Involutive.bijective fun σ => by ext; simp [xr], 1, fun σ x => by
    --> ⊢ xr c (fl (1 x) σ) = fl x (xr c σ)
    ext y; /-> y : V  ⊢ xr c (fl (1 x) σ) y = fl x (xr c σ) y -/ by_cases h : y = x <;> simp [xr, fl, h]⟩

lemma aut_ng : Aut (ng (V := V)) := by convert aut_xr (V := V) fun _ => true; ext; /-> x✝¹ : V → Bool;  x✝ : V  ⊢ ng x✝¹ x✝ = xr (fun x => true) x✝¹ x✝ -/ simp [ng, xr]

lemma aut_fl (x : V) : Aut (fl x) := ⟨Involutive.bijective (fl_fl x), 1, fun _ _ => fl_comm _ _ _⟩

lemma res_fl {ι : V → W} (hι : Injective ι) (x σ) : res ι (fl (ι x) σ) = fl x (res ι σ) := by
  ext; /-> ⊢ res ι (fl (ι x) σ) x✝ = fl x (res ι σ) x✝ -/ simp [res, fl, hι.eq_iff]

lemma res_fl' {ι : V → W} {w} (h : ∀ x, ι x ≠ w) (σ) : res ι (fl w σ) = res ι σ :=
  funext fun x => fl_ne (h x) σ

lemma aut_res (p : Equiv.Perm V) : Aut (res p) :=
  ⟨p.bijective.comp_right, p, fun _ _ => res_fl p.injective _ _⟩

namespace Aut
variable {g g' : (V → Bool) → V → Bool} (h : Aut g)
include h

lemma comp (h' : Aut g') : Aut (g ∘ g') := by
  obtain ⟨p, hp⟩ := h.perm
  --> p : Equiv.Perm V;  hp : ∀ (σ : V → Bool) (x : V), g (fl (p x) σ) = fl x (g σ)
  obtain ⟨q, hq⟩ := h'.perm
  --> q : Equiv.Perm V;  hq : ∀ (σ : V → Bool) (x : V), g' (fl (q x) σ) = fl x (g' σ)
  exact ⟨h.bij.comp h'.bij, q * p, by simp [hp, hq]⟩

lemma adj (f : Fn V) (σ) : ∑ x, f (g (fl x σ)) = ∑ x, f (fl x (g σ)) := by
  obtain ⟨p, hp⟩ := h.perm
  --> p : Equiv.Perm V;  hp : ∀ (σ : V → Bool) (x : V), g (fl (p x) σ) = fl x (g σ)
  rw [← Equiv.sum_comp p]; /-> ⊢ ∑ i, f (g (fl (p i) σ)) = ∑ x, f (fl x (g σ)) -/ simp only [hp]

lemma ham (U f : Fn V) : Ham (U ∘ g) (f ∘ g) = Ham U f ∘ g := by
  ext; /-> x✝ : V → Bool  ⊢ (Ham (U ∘ g)) (f ∘ g) x✝ = ((Ham U) f ∘ g) x✝ -/ simp [Ham_apply, h.adj]

lemma gs (hU : U ∘ g = U) (σ) : gs U (g σ) = gs U σ := by
  have h1 := h.ham U (KT.gs U)
  --> h1 : (Ham (U ∘ g)) (KT.gs U ∘ g) = (Ham U) (KT.gs U) ∘ g
  rw [hU, Ham_gs] at h1
  --> h1 : (Ham U) (KT.gs U ∘ g) = (en U • KT.gs U) ∘ g
  obtain ⟨-, c, -, h2⟩ := gs_unique (fun σ => gs_pos U (g σ)) h1
  --> c : ℝ;  h2 : KT.gs U = c • fun σ => KT.gs U (g σ)
  have h3 := congrArg (fun f : Fn V => ∑ σ, f σ) h2
  --> h3 : ∑ σ, KT.gs U σ = ∑ σ, (c • fun σ => KT.gs U (g σ)) σ
  simp only [Pi.smul_apply, smul_eq_mul, ← mul_sum, h.bij.sum_comp] at h3
  --> h3 : ∑ σ, KT.gs U σ = c * ∑ σ, KT.gs U σ
  rw [(mul_eq_right₀ (sum_pos (fun σ _ => gs_pos U σ) univ_nonempty).ne').1 h3.symm, one_smul] at h2
  --> h2 : KT.gs U = fun σ => KT.gs U (g σ)
  exact (congrFun h2 σ).symm

lemma fn (hU : U ∘ g = U) (φ : ℝ → ℝ) (f : Fn V) : fn (Ham U) φ (f ∘ g) = fn (Ham U) φ f ∘ g :=
  (Ham_symm U).fn_comm (LinearMap.funLeft ℝ ℝ g) (fun v => by have := h.ham U v; rwa [hU] at this) φ f

lemma fnL (hU : U ∘ g = U) (φ : ℝ → ℝ) (f : Fn V) : KT.fn (HL U) φ (f ∘ g) = KT.fn (HL U) φ f ∘ g :=
  h.fn (U := fun σ => U σ + en U) (funext fun σ => congrArg (· + en U) (congrFun hU σ)) φ f

lemma corr (hU : U ∘ g = U) (τ O P) : corr U τ (O ∘ g) (P ∘ g) = corr U τ O P := by
  refine (lump_of (φ := 1) (e := 0) (fun _ => one_pos) fun f σ => ?_).2.corr τ O P
  --> f : (V → Bool) → ℝ;  σ : V → Bool  ⊢ (Ham U) (1 * f ∘ g) σ = 1 σ * ((Ham U) f (g σ) + 0 * f (g σ))
  simpa [hU] using congrFun (h.ham U f) σ

end Aut

lemma sub_lump {ι : V → W} (hι : Injective ι) (U : Fn V) {R : Fn W} (hR : ∀ x, R ∘ fl (ι x) = R) :
    en (U ∘ res ι + R) = en U + en R ∧ Lump (U ∘ res ι + R) U (res ι) := by
  refine lump_of (gs_pos R) fun f σ => ?_
  --> f : (V → Bool) → ℝ;  σ : W → Bool
  --> ⊢ (Ham (U ∘ res ι + R)) (gs R * f ∘ res ι) σ = gs R σ * ((Ham U) f (res ι σ) + en R * f (res ι σ))
  have h1 := HL_mul R (f ∘ res ι) σ
  --> h1 : (HL R) (f ∘ res ι * gs R) σ = ∑ x, gs R (fl x σ) * ((f ∘ res ι) σ - (f ∘ res ι) (fl x σ))
  rw [← Fintype.sum_of_injective ι hι (fun x => gs R σ * (f (res ι σ) - f (fl x (res ι σ)))) _
    (fun w hw => by simp [res_fl' (not_exists.1 hw)])
    (fun x => by simp [res_fl hι, (aut_fl _).gs (hR x)]), ← mul_sum, mul_comm] at h1
  --> h1 : (HL R) (gs R * f ∘ res ι) σ = gs R σ * ∑ i, (f (res ι σ) - f (fl i (res ι σ)))
  simp only [HL, Ham_apply, Pi.add_apply, Pi.mul_apply, comp] at h1 ⊢
  --> h1 : ∑ x, (gs R σ * f (res ι σ) - gs R (fl x σ) * f (res ι (fl x σ))) - (R σ + en R) * (gs R σ * f (res ι σ)) = …
  --> ⊢ ∑ x, (gs R σ * f (res ι σ) - gs R (fl x σ) * f (res ι (fl x σ))) - (U (res ι σ) + R σ) * (gs R σ * f (res ι σ)) = gs R σ * (∑ x, (f (res ι σ) - f (fl x (res ι σ))) - U (res ι σ) * f (res ι σ) + en R * f (res ι σ))
  linarith

lemma res_lump {ι : V → W} (hι : Injective ι) (U : Fn V) :
    en (U ∘ res ι) = en U ∧ Lump (U ∘ res ι) U (res ι) := by
  simpa using sub_lump hι U (R := 0) fun _ => rfl

def Ev (f : Fn V) : Prop := f ∘ ng = f
def Od (f : Fn V) : Prop := f ∘ ng = -f

lemma od_Z (x : V) : Od (Z x) := funext fun _ => sg_not _
lemma Od.add (h : Od f) (h' : Od φ) : Od (f + φ) := by
  unfold Od at *; /-> h : f ∘ ng = -f;  h' : φ ∘ ng = -φ  ⊢ (f + φ) ∘ ng = -(f + φ) -/ rw [Pi.add_comp, h, h', neg_add]
lemma Od.neg (h : Od f) : Od (-f) := by unfold Od at *; /-> h : f ∘ ng = -f  ⊢ (-f) ∘ ng = - -f -/ rw [Pi.neg_comp, h]
lemma Od.sub (h : Od f) (h' : Od φ) : Od (f - φ) := by rw [sub_eq_add_neg]; /-> ⊢ Od (f + -φ) -/ exact h.add h'.neg
lemma Od.mul_gs (h : Od f) (hU : Ev U) : Od (f * gs U) := by
  unfold Od at *; rw [Pi.mul_comp, h, ← neg_mul]; congr 1; /-> h : f ∘ ng = -f  ⊢ gs U ∘ ng = gs U -/ exact funext (aut_ng.gs hU)
lemma Od.pr (h : Od f) (hU : Ev U) (μ) : Od (pr (HL U) μ f) := by
  unfold Od at *; /-> h : f ∘ ng = -f  ⊢ (KT.pr (HL U) μ) f ∘ ng = -(KT.pr (HL U) μ) f -/ rw [KT.pr, ← aut_ng.fnL hU, h, map_neg]

lemma Od.dot_gs (h : Od f) (hU : Ev U) : gs U ⬝ᵥ f = 0 := by
  have := aut_ng.bij.sum_comp (f * gs U)
  --> this : ∑ i, (f * gs U) (ng i) = ∑ i, (f * gs U) i
  rw [show (fun σ => (f * gs U) (ng σ)) = _ from h.mul_gs hU] at this
  --> this : univ.sum (-(f * gs U)) = ∑ i, (f * gs U) i
  simp only [Pi.neg_apply, sum_neg_distrib, neg_eq_self] at this
  --> this : ∑ x, (f * gs U) x = 0
  rwa [dotProduct_comm]

section
variable {ι : V → W} {ι' : V' → W} (hι : Injective ι) (hι' : Injective ι') (hd : ∀ x y, ι' y ≠ ι x)
include hι hd

lemma lump_left (U : Fn V) (U' : Fn V') : en (U ∘ res ι + U' ∘ res ι') = en U + en (U' ∘ res ι') ∧
    Lump (U ∘ res ι + U' ∘ res ι') U (res ι) :=
  sub_lump hι U fun x => funext fun σ => congrArg U' (res_fl' (hd x) σ)

include hι'

lemma corr_add (hU : Ev U) (U' O' P' : Fn V') {O P : Fn V} (hO : Od O) (hP : Od P) (τ : ℝ) :
    corr (U ∘ res ι + U' ∘ res ι') τ (O ∘ res ι + O' ∘ res ι') (P ∘ res ι + P' ∘ res ι') =
      corr U τ O P + corr U' τ O' P' := by
  have h1 := (lump_left hι hd U U').2.corr τ O P
  --> h1 : ((corr (U ∘ res ι + U' ∘ res ι') τ) (O ∘ res ι)) (P ∘ res ι) = ((corr U τ) O) P
  have h2 := (lump_left hι' (fun x y => (hd y x).symm) U' U).2.corr τ O' P'
  --> h2 : ((corr (U' ∘ res ι' + U ∘ res ι) τ) (O' ∘ res ι')) (P' ∘ res ι') = ((corr U' τ) O') P'
  rw [add_comm] at h2
  --> h2 : ((corr (U ∘ res ι + U' ∘ res ι') τ) (O' ∘ res ι')) (P' ∘ res ι') = ((corr U' τ) O') P'
  let c : W → Bool := fun w => ∃ x, ι x = w
  have e1 (f : Fn V) : (f ∘ res ι) ∘ xr c = (f ∘ ng) ∘ res ι :=
    funext fun σ => congrArg f (by ext; /-> f : Fn V;  σ : W → Bool;  x✝ : V  ⊢ res ι (xr c σ) x✝ = ng (res ι σ) x✝ -/ simp [res, xr, ng, c])
  have e2 (f : Fn V') : (f ∘ res ι') ∘ xr c = f ∘ res ι' :=
    funext fun σ => congrArg f (by ext; /-> f : Fn V';  σ : W → Bool;  x✝ : V'  ⊢ res ι' (xr c σ) x✝ = res ι' σ x✝ -/ simp [res, xr, c, fun x y => (hd x y).symm])
  have h3 {O : Fn V} (hO : O ∘ ng = -O) (P' : Fn V') :
      corr (U ∘ res ι + U' ∘ res ι') τ (O ∘ res ι) (P' ∘ res ι') = 0 := by
    have := (aut_xr c).corr (U := U ∘ res ι + U' ∘ res ι') (by rw [Pi.add_comp, e1, e2, hU]) τ
      (O ∘ res ι) (P' ∘ res ι')
    --> this : ((corr (U ∘ res ι + U' ∘ res ι') τ) ((O ∘ res ι) ∘ xr c)) ((P' ∘ res ι') ∘ xr c) = ((corr (U ∘ res ι + U' ∘ res ι') τ) (O ∘ res ι)) (P' ∘ res ι')
    rwa [e1, e2, hO, Pi.neg_comp, map_neg, LinearMap.neg_apply, neg_eq_self] at this
  simp only [map_add, LinearMap.add_apply, h1, h2, h3 hO, corr_comm _ (O' ∘ res ι') (P ∘ res ι),
    h3 hP, add_zero, zero_add]

end

/-- The gap to the odd sector. -/
def gap (U : Fn V) : ℝ := Classical.epsilon fun μ : ℝ =>
  (∀ w, Od w → Above (HL U) w μ) ∧ ∃ w, Od w ∧ w ≠ 0 ∧ HL U w = μ • w

lemma gap_spec [Nonempty V] (hU : Ev U) :
    (∀ w, Od w → Above (HL U) w (gap U)) ∧ ∃ w, Od w ∧ w ≠ 0 ∧ HL U w = gap U • w :=
  Classical.epsilon_spec <| (HL_symm U).exists_low (fun μ _ h => h.pr hU μ)
    (od_Z (Classical.arbitrary V)) fun h => by simpa [Z] using congrFun h fun _ => true

attribute [irreducible] gap

lemma gap_nonneg [Nonempty V] (hU : Ev U) : 0 ≤ gap U := by
  obtain ⟨w, -, h0, h⟩ := (gap_spec hU).2
  --> w : Fn V;  h0 : w ≠ 0;  h : (HL U) w = gap U • w
  exact above_zero U w _ (by rwa [pr_self h])

lemma gap_le [Nonempty V] (hU : Ev U) (h : Od f) : gap U * (f ⬝ᵥ f) ≤ f ⬝ᵥ HL U f := by
  simpa using (HL_symm U).quad (a := 0) (b := 1) (c := gap U) (v := f)
    fun μ hμ => by simpa using (gap_spec hU).1 f h μ hμ

lemma gap_le' [Nonempty V] (hU : Ev U) (f : Fn V) :
    gap U / 2 * (f ⬝ᵥ f - f ⬝ᵥ f ∘ ng) ≤ f ⬝ᵥ HL U f := by
  have h1 := gap_le hU (f := f - f ∘ ng) (by ext; /-> x✝ : V → Bool  ⊢ ((f - f ∘ ng) ∘ ng) x✝ = (-(f - f ∘ ng)) x✝ -/ simp)
  --> h1 : gap U * (f - f ∘ ng) ⬝ᵥ (f - f ∘ ng) ≤ (f - f ∘ ng) ⬝ᵥ (HL U) (f - f ∘ ng)
  have h2 := HL_nonneg U (f + f ∘ ng)
  --> h2 : 0 ≤ (f + f ∘ ng) ⬝ᵥ (HL U) (f + f ∘ ng)
  have h3 (g : Fn V) : (f ∘ ng) ⬝ᵥ (g ∘ ng) = f ⬝ᵥ g := aut_ng.bij.sum_comp (f * g)
  have h4 : HL U (f ∘ ng) = HL U f ∘ ng := by
    rw [HL_eq, HL_eq, Pi.sub_comp, ← aut_ng.ham, hU]; /-> ⊢ (Ham U) (f ∘ ng) - en U • f ∘ ng = (Ham U) (f ∘ ng) - (en U • f) ∘ ng -/ rfl
  simp only [map_add, map_sub, dotProduct_add, add_dotProduct, dotProduct_sub, sub_dotProduct,
    h4, h3, dotProduct_comm (f ∘ ng) f] at h1 h2
  --> h1 : gap U * (f ⬝ᵥ f - f ⬝ᵥ f ∘ ng - (f ⬝ᵥ f ∘ ng - f ⬝ᵥ f)) ≤ f ⬝ᵥ (HL U) f - f ∘ ng ⬝ᵥ (HL U) f - (f ⬝ᵥ (HL U) f ∘ ng - f ⬝ᵥ (HL U) f)
  --> h2 : 0 ≤ f ⬝ᵥ (HL U) f + f ∘ ng ⬝ᵥ (HL U) f + (f ⬝ᵥ (HL U) f ∘ ng + f ⬝ᵥ (HL U) f)
  linarith

end

end KT
end

section -- KT.Trotter
/-! The ground state is a limit of classical partition functions. -/

namespace KT

noncomputable section

open Finset Filter Topology Function

theorem Symm.trotter {Ω : Type} [Fintype Ω] [DecidableEq Ω] {A : Op Ω} (hA : Symm A) {T : ℝ → Op Ω}
    (h0 : ∀ v, T 0 v = v) (hT : ∀ v, HasDerivAt (fun ε => T ε v) (-A v) 0) {τ : ℝ} (hτ : 0 < τ) :
    ∀ v, Tendsto (fun n : ℕ => (T (τ / n) ^ n) v) atTop (𝓝 (ev A τ v)) := by
  replace hT (v) : Tendsto (fun ε => ε⁻¹ • (T ε v - v)) (𝓝[>] 0) (𝓝 (-A v)) := by
    simpa [h0] using (hT v).tendsto_slope_zero_right
  refine hA.induct (fun μ v hv => ?_) fun v w a b => by simpa only [map_add] using a.add b
  --> μ : ℝ;  v : Ω → ℝ;  hv : A v = μ • v
  let b (σ : Ω) : Ω → ℝ := fun j => if σ = j then 1 else 0
  obtain ⟨C, C1, C2⟩ := ((eventually_gt_atTop (∑ σ, ‖-A (b σ)‖)).and (eventually_ge_atTop |μ|)).exists
  --> C : ℝ;  C1 : ∑ σ, ‖-A (b σ)‖ < C;  C2 : |μ| ≤ C
  have C0 : 0 ≤ C := (abs_nonneg _).trans C2
  let r (ε : ℝ) := ε⁻¹ • (T ε v - v) + A v
  have key : ∀ᶠ ε in 𝓝[>] 0, ∀ n : ℕ,
      ‖(T ε ^ n) v - (1 - ε * μ) ^ n • v‖ ≤ n * ε * ‖r ε‖ * (1 + ε * C) ^ n := by
    filter_upwards [(tendsto_finsetSum univ fun σ _ => (hT (b σ)).norm).eventually_le_const C1,
      self_mem_nhdsWithin] with ε h1 (h2 : 0 < ε) n
    --> ε : ℝ;  h1 : ∑ c, ‖ε⁻¹ • ((T ε) (b c) - b c)‖ ≤ C;  h2 : 0 < ε;  n : ℕ
    have h3 (w) : ‖T ε w‖ ≤ (1 + ε * C) * ‖w‖ := by
      have : T ε w = w + ε • ∑ σ, w σ • ε⁻¹ • (T ε (b σ) - b σ) := by
        rw [← show _ = ∑ σ, w σ • ε⁻¹ • (T ε (b σ) - b σ) from (ε⁻¹ • (T ε - 1)).pi_apply_eq_sum_univ w]
        --> ⊢ (T ε) w = w + ε • (ε⁻¹ • (T ε - 1)) w
        simp [h2.ne']
      grw [this, norm_add_le, norm_smul_of_nonneg h2.le, norm_sum_le, sum_le_sum fun σ _ =>
        (norm_smul_le _ _).trans (mul_le_mul_of_nonneg_right (norm_le_pi_norm w σ) (norm_nonneg _)),
        ← mul_sum, h1]
      --> ⊢ ‖w‖ + ε * (‖w‖ * C) ≤ (1 + ε * C) * ‖w‖
      linarith
    induction n with
    --> ⊢ ‖(T ε ^ 0) v - (1 - ε * μ) ^ 0 • v‖ ≤ ↑0 * ε * ‖r ε‖ * (1 + ε * C) ^ 0
    | zero => simp
    | succ n ih =>
      --> ih : ‖(T ε ^ n) v - (1 - ε * μ) ^ n • v‖ ≤ ↑n * ε * ‖r ε‖ * (1 + ε * C) ^ n
      --> ⊢ ‖(T ε ^ (n + 1)) v - (1 - ε * μ) ^ (n + 1) • v‖ ≤ ↑(n + 1) * ε * ‖r ε‖ * (1 + ε * C) ^ (n + 1)
      have : (T ε ^ (n + 1)) v - (1 - ε * μ) ^ (n + 1) • v =
          T ε ((T ε ^ n) v - (1 - ε * μ) ^ n • v) + (1 - ε * μ) ^ n • ε • r ε := by
        simp only [r, smul_add, smul_inv_smul₀ h2.ne', pow_succ', Module.End.mul_apply, map_sub,
          map_smul, hv]
        --> ⊢ (T ε) ((T ε ^ n) v) - ((1 - ε * μ) * (1 - ε * μ) ^ n) • v = (T ε) ((T ε ^ n) v) - (1 - ε * μ) ^ n • (T ε) v + ((1 - ε * μ) ^ n • ((T ε) v - v) + (1 - ε * μ) ^ n • ε • μ • v)
        module
      have h4 : ‖(1 - ε * μ) ^ n‖ ≤ (1 + ε * C) ^ (n + 1) := by
        grw [norm_pow, norm_sub_le, norm_one, norm_mul, Real.norm_of_nonneg h2.le, Real.norm_eq_abs, C2]
        --> ⊢ (1 + ε * C) ^ n ≤ (1 + ε * C) ^ (n + 1)
        exact pow_le_pow_right₀ (by linarith [mul_nonneg h2.le C0]) n.le_succ
      grw [this, norm_add_le, h3, ih, norm_smul, h4, norm_smul_of_nonneg h2.le]
      --> ⊢ (1 + ε * C) * (↑n * ε * ‖r ε‖ * (1 + ε * C) ^ n) + (1 + ε * C) ^ (n + 1) * (ε * ‖r ε‖) ≤ …
      push_cast; apply le_of_eq; /-> ⊢ … = (↑n + 1) * ε * ‖r ε‖ * (1 + ε * C) ^ (n + 1) -/ ring
  refine (hA.tendsto_pow τ v).congr_dist ?_
  --> ⊢ Tendsto (fun x => dist (((1 - (τ / ↑x) • A) ^ x) v) ((T (τ / ↑x) ^ x) v)) atTop (𝓝 0)
  have := ((((hT v).add_const (A v)).norm.comp (tendsto_step hτ)).const_mul τ).mul
    (tendsto_euler (τ * C))
  --> this : Tendsto (fun x => τ * ((fun x => ‖x⁻¹ • ((T x) v - v) + A v‖) ∘ fun n => τ / ↑n) x * (1 + τ * C / ↑x) ^ x) atTop (𝓝 (τ * ‖-A v + A v‖ * Real.exp (τ * C)))
  rw [neg_add_cancel, norm_zero, mul_zero, zero_mul] at this
  --> this : Tendsto … atTop (𝓝 0)
  refine squeeze_zero' (.of_forall fun _ => dist_nonneg) ?_ this
  --> ⊢ ∀ᶠ (t : ℕ) in atTop, dist (((1 - (τ / ↑t) • A) ^ t) v) ((T (τ / ↑t) ^ t) v) ≤ τ * ((fun x => ‖x⁻¹ • ((T x) v - v) + A v‖) ∘ fun n => τ / ↑n) t * (1 + τ * C / ↑t) ^ t
  filter_upwards [(tendsto_step hτ).eventually key, eventually_gt_atTop 0] with n h hn
  --> n : ℕ
  --> h : ∀ (n_1 : ℕ), ‖(T (τ / ↑n) ^ n_1) v - (1 - τ / ↑n * μ) ^ n_1 • v‖ ≤ ↑n_1 * (τ / ↑n) * ‖r (τ / ↑n)‖ * (1 + τ / ↑n * C) ^ n_1
  --> hn : 0 < n  ⊢ dist (((1 - (τ / ↑n) • A) ^ n) v) ((T (τ / ↑n) ^ n) v) ≤ τ * … n * (1 + τ * C / ↑n) ^ n
  grw [dist_eq_norm', Symm.pow_eig hv, h n, mul_div_cancel₀ _ (by positivity), mul_div_right_comm]
  --> ⊢ τ * ‖r (τ / ↑n)‖ * (1 + τ / ↑n * C) ^ n ≤ … * (1 + τ / ↑n * C) ^ n
  rfl

variable {V : Type} [Fintype V] [DecidableEq V]

def Tr (U : Fn V) (ε : ℝ) : Op (V → Bool) := Matrix.mulVecLin <| .of fun σ ρ =>
  (∏ v, if ρ v = σ v then 1 else ε) * Real.exp (ε * U ρ)

lemma Tr_apply (U f : Fn V) (ε σ) :
    Tr U ε f σ = ∑ ρ, (∏ v, if ρ v = σ v then 1 else ε) * Real.exp (ε * U ρ) * f ρ := rfl

lemma Tr_zero (U f : Fn V) : Tr U 0 f = f := by ext; /-> x✝ : V → Bool  ⊢ (Tr U 0) f x✝ = f x✝ -/ simp [Tr_apply, prod_boole, ← funext_iff]

lemma Tr_deriv (U f : Fn V) : HasDerivAt (fun ε => Tr U ε f) (∑ x, f ∘ fl x + U * f) 0 := by
  refine hasDerivAt_pi.2 fun σ => ?_
  --> σ : V → Bool  ⊢ HasDerivAt (fun x => (Tr U x) f σ) ((∑ x, f ∘ fl x + U * f) σ) 0
  have h (ρ : V → Bool) (v) :
      HasDerivAt (fun ε : ℝ => if ρ v = σ v then 1 else ε) (if ρ v = !σ v then 1 else 0) 0 := by
    by_cases e : ρ v = σ v <;> simp [e, Bool.eq_not, hasDerivAt_const, hasDerivAt_id']
  refine (HasDerivAt.fun_sum fun ρ _ => ((HasDerivAt.fun_finsetProd fun v _ => h ρ v).fun_mul
    (hasDerivAt_mul_const (U ρ)).exp).mul_const (f ρ)).congr_deriv ?_
  --> ⊢ ∑ i, ((∑ i_1, (∏ j ∈ univ.erase i_1, if i j = σ j then 1 else 0) • if i i_1 = !σ i_1 then 1 else 0) * Real.exp (0 * U i) + (∏ i_1, if i i_1 = σ i_1 then 1 else 0) * (Real.exp (0 * U i) * U i)) * f i = (∑ x, f ∘ fl x + U * f) σ
  have e (ρ : V → Bool) (x) : (ρ x = !σ x) ∧ (∀ v, ¬v = x → ρ v = σ v) ↔ ρ = fl x σ := by
    simp only [funext_iff, fl]; /-> ⊢ (ρ x = !σ x ∧ ∀ (v : V), ¬v = x → ρ v = σ v) ↔ ∀ (x_1 : V), ρ x_1 = if x_1 = x then !σ x_1 else σ x_1 -/ grind
  simp [prod_boole, ← funext_iff (g := σ), add_mul, sum_add_distrib, -sum_boole, ← ite_and, e, sum_mul]
  --> ⊢ (∑ x, ∑ x_1, if x = fl x_1 σ then f x else 0) = ∑ x, f (fl x σ)
  rw [sum_comm]; /-> ⊢ (∑ y, ∑ x, if x = fl y σ then f x else 0) = ∑ x, f (fl x σ) -/ simp

theorem gs_mem_of_Tr {U : Fn V} {C : Set (Fn V)} (hC : IsClosed C)
    (smul : ∀ c : ℝ, 0 < c → ∀ v ∈ C, c • v ∈ C) (h : ∀ᶠ ε in 𝓝[>] 0, ∀ n : ℕ, (Tr U ε ^ n) 1 ∈ C) :
    gs U ∈ C := by
  have p := gs_dot_pos U (φ := 1) fun _ => one_pos
  --> p : 0 < gs U ⬝ᵥ 1
  rw [← inv_smul_smul₀ p.ne' (gs U), ← pr_zero]
  --> ⊢ (gs U ⬝ᵥ 1)⁻¹ • (pr (HL U) 0) 1 ∈ C
  refine smul _ (inv_pos.2 p) _ <| hC.mem_of_tendsto ((HL_symm U).tendsto_pr (above_zero U 1)) <|
    (eventually_gt_atTop 0).mono fun τ hτ => smul _ (Real.exp_pos _) _ ?_
  --> τ : ℝ;  hτ : 0 < τ  ⊢ (ev (HL U) τ) 1 ∈ C
  refine hC.mem_of_tendsto ((HL_symm U).trotter
    (T := fun ε => Real.exp (ε * (en U - Fintype.card V)) • Tr U ε) (by simp [Tr_zero])
    (fun v => ?_) hτ 1) (((tendsto_step hτ).eventually h).mono fun n hn => ?_)
  --> v : (V → Bool) → ℝ
  --> ⊢ HasDerivAt (fun ε => (Real.exp (ε * (en U - ↑(Fintype.card V))) • Tr U ε) v) (-(HL U) v) 0
  · refine ((hasDerivAt_mul_const _).exp.fun_smul (Tr_deriv U v)).congr_deriv ?_
    --> ⊢ Real.exp (0 * (en U - ↑(Fintype.card V))) • (∑ x, v ∘ fl x + U * v) + (Real.exp (0 * (en U - ↑(Fintype.card V))) * (en U - ↑(Fintype.card V))) • (Tr U 0) v = -(HL U) v
    ext; simp [Tr_zero, HL, Ham_apply]; /-> x✝ : V → Bool  ⊢ ∑ x, v (fl x x✝) + U x✝ * v x✝ + (en U - ↑(Fintype.card V)) * v x✝ = (U x✝ + en U) * v x✝ - (↑(Fintype.card V) * v x✝ - ∑ x, v (fl x x✝)) -/ ring
  --> n : ℕ;  hn : ∀ (n_1 : ℕ), (Tr U (τ / ↑n) ^ n_1) 1 ∈ C
  --> ⊢ ((Real.exp (τ / ↑n * (en U - ↑(Fintype.card V))) • Tr U (τ / ↑n)) ^ n) 1 ∈ C
  · rw [_root_.smul_pow]
    --> ⊢ (Real.exp (τ / ↑n * (en U - ↑(Fintype.card V))) ^ n • Tr U (τ / ↑n) ^ n) 1 ∈ C
    exact smul _ (by positivity) _ (hn n)

end

end KT
end

section -- KT.Gauge
/-! The cones behind the inequalities of Ginibre and of Ellis and Monroe: sums of functions that
transform by a character of a reflection group and are nonnegative on its fundamental domain. -/

namespace KT

noncomputable section

open Finset Filter Topology Function

structure Gauge (W : Type) [DecidableEq W] where
  G : ((W → Bool) → W → Bool) → Prop
  D : (W → Bool) → Prop
  aut : ∀ g, G g → Aut g
  fund : ∀ σ, ∃ g, G g ∧ D (g σ)
  wall : (∀ w, G (fl w)) ∨ ∀ σ w, D σ → ∃ g, G g ∧ g σ = σ ∧ D (g (fl w σ))

namespace Gauge

variable {W : Type} [Fintype W] [DecidableEq W] (Γ : Gauge W)

def Good : Submonoid (Fn W) where
  carrier := {f | (∀ g, Γ.G g → ∃ b, ∀ σ, f (g σ) = sg b * f σ) ∧ ∀ σ, Γ.D σ → 0 ≤ f σ}
  one_mem' := ⟨fun _ _ => ⟨true, by simp⟩, by simp⟩
  mul_mem' {f f'} h h' := by
    --> ⊢ f * f' ∈ {f | (∀ (g : (W → Bool) → W → Bool), Γ.G g → ∃ b, ∀ (σ : W → Bool), f (g σ) = sg b * f σ) ∧ ∀ (σ : W → Bool), Γ.D σ → 0 ≤ f σ}
    refine ⟨fun g hg => ?_, fun σ hσ => mul_nonneg (h.2 σ hσ) (h'.2 σ hσ)⟩
    --> g : (W → Bool) → W → Bool;  hg : Γ.G g  ⊢ ∃ b, ∀ (σ : W → Bool), (f * f') (g σ) = sg b * (f * f') σ
    obtain ⟨a, ha⟩ := h.1 g hg
    --> a : Bool;  ha : ∀ (σ : W → Bool), f (g σ) = sg a * f σ
    obtain ⟨b, hb⟩ := h'.1 g hg
    --> b : Bool;  hb : ∀ (σ : W → Bool), f' (g σ) = sg b * f' σ
    exact ⟨a == b, fun σ => by cases a <;> cases b <;> simp [ha, hb]⟩

def K : Subsemiring (Fn W) := Γ.Good.subsemiringClosure

/-- `v` dominates `f`. -/
def Dm (v f : Fn W) : Prop := v + f ∈ Γ.K ∧ v - f ∈ Γ.K

variable {Γ} {f f' v v' U U' : Fn W} {c : ℝ}

lemma of_good (h : f ∈ Γ.Good) : f ∈ Γ.K := AddSubmonoid.subset_closure h

@[elab_as_elim]
lemma induct {P : Fn W → Prop} (h : f ∈ Γ.K) (good : ∀ f ∈ Γ.Good, P f)
    (add : ∀ f g, P f → P g → P (f + g)) : P f :=
  AddSubmonoid.closure_induction good (good 0 ⟨by simp, by simp⟩) (fun f g _ _ => add f g) h

lemma const_mem (hc : 0 ≤ c) : (fun _ => c) ∈ Γ.K :=
  of_good ⟨fun _ _ => ⟨true, by simp⟩, fun _ _ => hc⟩

lemma smul_mem (hc : 0 ≤ c) (h : f ∈ Γ.K) : c • f ∈ Γ.K := mul_mem (const_mem hc) h

lemma of_eq (c : ℝ) (h : f ∈ Γ.K) (e : ∀ σ, f' σ = c * f σ) (hc : 0 ≤ c := by positivity) :
    f' ∈ Γ.K := funext e ▸ smul_mem hc h

lemma sum_nonneg (h : f ∈ Γ.K) : 0 ≤ ∑ σ, f σ := by
  refine induct h (fun f h => ?_) fun f g a b => by simpa [sum_add_distrib] using add_nonneg a b
  --> h✝ : f✝ ∈ Γ.K;  h : f ∈ Γ.Good
  by_cases h0 : ∑ σ, f σ = 0
  --> h0 : ∑ σ, f σ = 0
  · exact h0.ge
  --> h0 : ¬∑ σ, f σ = 0
  refine Finset.sum_nonneg fun σ _ => ?_
  --> σ : W → Bool;  x✝ : σ ∈ univ  ⊢ 0 ≤ f σ
  obtain ⟨g, hg, hD⟩ := Γ.fund σ
  --> g : (W → Bool) → W → Bool;  hg : Γ.G g;  hD : Γ.D (g σ)
  obtain ⟨b, hb⟩ := h.1 g hg
  --> b : Bool;  hb : ∀ (σ : W → Bool), f (g σ) = sg b * f σ
  have := (Γ.aut g hg).bij.sum_comp f
  --> this : ∑ i, f (g i) = ∑ i, f i
  simp only [hb, ← mul_sum, mul_eq_right₀ h0] at this
  --> this : sg b = 1
  simpa [hb, this] using h.2 _ hD

lemma adj_mem (wall : ∀ σ w, Γ.D σ → ∃ g, Γ.G g ∧ g σ = σ ∧ Γ.D (g (fl w σ))) (h : f ∈ Γ.K) :
    ∑ w, f ∘ fl w ∈ Γ.K := by
  refine induct h (fun f h => ?_) fun f g a b => by
    --> h : f✝ ∈ Γ.K;  g : Fn W;  a : ∑ w, f ∘ fl w ∈ Γ.K;  b : ∑ w, g ∘ fl w ∈ Γ.K
    --> ⊢ ∑ w, (f + g) ∘ fl w ∈ Γ.K
    simpa only [Pi.add_comp, sum_add_distrib] using add_mem a b
  --> h✝ : f✝ ∈ Γ.K;  h : f ∈ Γ.Good
  refine of_good ⟨fun g hg => (h.1 g hg).imp fun b hb σ => ?_, fun σ hσ => ?_⟩
  --> g : (W → Bool) → W → Bool;  hg : Γ.G g;  b : Bool;  hb : ∀ (σ : W → Bool), f (g σ) = sg b * f σ
  --> σ : W → Bool  ⊢ (∑ w, f ∘ fl w) (g σ) = sg b * (∑ w, f ∘ fl w) σ
  · simp [(Γ.aut g hg).adj f σ |>.symm, hb, mul_sum]
  --> σ : W → Bool;  hσ : Γ.D σ  ⊢ 0 ≤ (∑ w, f ∘ fl w) σ
  simp only [Finset.sum_apply, comp]
  --> ⊢ 0 ≤ ∑ x, f (fl x σ)
  by_cases h0 : ∑ w, f (fl w σ) = 0
  --> h0 : ∑ w, f (fl w σ) = 0
  · exact h0.ge
  --> h0 : ¬∑ w, f (fl w σ) = 0
  refine Finset.sum_nonneg fun w _ => ?_
  --> w : W;  x✝ : w ∈ univ  ⊢ 0 ≤ f (fl w σ)
  obtain ⟨g, hg, e, hD⟩ := wall σ w hσ
  --> g : (W → Bool) → W → Bool;  hg : Γ.G g;  e : g σ = σ;  hD : Γ.D (g (fl w σ))
  obtain ⟨b, hb⟩ := h.1 g hg
  --> b : Bool;  hb : ∀ (σ : W → Bool), f (g σ) = sg b * f σ
  have := (Γ.aut g hg).adj f σ
  --> this : ∑ x, f (g (fl x σ)) = ∑ x, f (fl x (g σ))
  simp only [hb, e, ← mul_sum, mul_eq_right₀ h0] at this
  --> this : sg b = 1
  simpa [hb, this] using h.2 _ hD

lemma proj_mem (h : f ∈ Γ.K) {g} (hg : Γ.G g) (a : Bool) : f + sg a • f ∘ g ∈ Γ.K := by
  refine induct h (fun f h => ?_) fun f g a b => of_eq 1 (add_mem a b) fun σ => by simp; /-> h : f✝ ∈ Γ.K;  hg : Γ.G g✝;  g : Fn W;  a : f + sg a✝ • f ∘ g✝ ∈ Γ.K;  b : g + sg a✝ • g ∘ g✝ ∈ Γ.K;  σ : W → Bool  ⊢ f σ + g σ + sg a✝ * (f (g✝ σ) + g (g✝ σ)) = f σ + sg a✝ * f (g✝ σ) + (g σ + sg a✝ * g (g✝ σ)) -/ ring
  --> h✝ : f✝ ∈ Γ.K;  h : f ∈ Γ.Good
  obtain ⟨b, hb⟩ := h.1 g hg
  --> b : Bool;  hb : ∀ (σ : W → Bool), f (g σ) = sg b * f σ
  exact of_eq (1 + sg a * sg b) (of_good h) (fun σ => by simp [hb]; /-> σ : W → Bool  ⊢ f σ + sg a * (sg b * f σ) = (1 + sg a * sg b) * f σ -/ ring)
    (by cases a <;> cases b <;> simp)

lemma lap_mem (h : f ∈ Γ.K) (hc : 2 * Fintype.card W ≤ c) : c • f - Ham 0 f ∈ Γ.K := by
  have : ∑ w, (f + f ∘ fl w) ∈ Γ.K := by
    rcases Γ.wall with w | w
    --> w : ∀ (w : W), Γ.G (fl w)
    · exact sum_mem fun x _ => by simpa using proj_mem h (w x) true
    --> w : ∀ (σ : W → Bool) (w : W), Γ.D σ → ∃ g, Γ.G g ∧ g σ = σ ∧ Γ.D (g (fl w σ))
    · rw [sum_add_distrib]; /-> ⊢ ∑ x, f + ∑ x, f ∘ fl x ∈ Γ.K -/ exact add_mem (sum_mem fun _ _ => h) (adj_mem w h)
  exact of_eq 1 (add_mem this (smul_mem (sub_nonneg.2 hc) h)) fun σ => by
    --> σ : W → Bool  ⊢ (c • f - (Ham 0) f) σ = 1 * (∑ w, (f + f ∘ fl w) + (c - 2 * ↑(Fintype.card W)) • f) σ
    simp [Ham_apply, sum_add_distrib]; /-> ⊢ c * f σ - (↑(Fintype.card W) * f σ - ∑ x, f (fl x σ)) = ↑(Fintype.card W) * f σ + ∑ x, f (fl x σ) + (c - 2 * ↑(Fintype.card W)) * f σ -/ ring

variable (Γ) in
def Kb : Subsemiring (Fn W) := Γ.K.topologicalClosure

lemma toKb (h : f ∈ Γ.K) : f ∈ Γ.Kb := subset_closure h

lemma dot_nonneg (h : f ∈ Γ.Kb) (h' : f' ∈ Γ.Kb) : 0 ≤ f ⬝ᵥ f' :=
  closure_minimal (t := {f : Fn W | 0 ≤ ∑ σ, f σ}) (fun _ => sum_nonneg)
    (isClosed_le (by fun_prop) (by fun_prop)) (mul_mem h h')

lemma stable (hU : (fun σ => U σ + c) ∈ Γ.K) : Stable (HL U) Γ.Kb := by
  refine ⟨isClosed_closure, fun c hc v hv =>
    map_mem_closure (f := (c • ·)) (by fun_prop) hv fun _ => smul_mem hc.le, ?_⟩
  --> ⊢ ∀ᶠ (c : ℝ) in atTop, ∀ v ∈ ↑Γ.Kb, c • v - (HL U) v ∈ ↑Γ.Kb
  filter_upwards [eventually_ge_atTop (c + 2 * Fintype.card W - en U)] with a ha v hv
  --> a : ℝ;  ha : c + 2 * ↑(Fintype.card W) - en U ≤ a;  v : (W → Bool) → ℝ;  hv : v ∈ ↑Γ.Kb
  --> ⊢ a • v - (HL U) v ∈ ↑Γ.Kb
  refine map_mem_closure (f := (a • 1 - HL U : Op _)) (a • 1 - HL U).continuous_of_finiteDimensional hv fun f hf => ?_
  --> f : (W → Bool) → ℝ;  hf : f ∈ ↑Γ.K  ⊢ (a • 1 - HL U) f ∈ ↑Γ.K
  exact of_eq 1 (add_mem (mul_mem hU hf) (lap_mem (c := a + en U - c) hf (by linarith))) fun σ => by
    --> σ : W → Bool
    --> ⊢ (a • 1 - HL U) f σ = 1 * ((fun σ => U σ + c) * f + ((a + en U - c) • f - (Ham 0) f)) σ
    simp [HL, Ham_apply]; /-> ⊢ a * f σ - (↑(Fintype.card W) * f σ - ∑ x, f (fl x σ) - (U σ + en U) * f σ) = (U σ + c) * f σ + ((a + en U - c) * f σ - (↑(Fintype.card W) * f σ - ∑ x, f (fl x σ))) -/ ring

lemma mul_gs_mem (hU : (fun σ => U σ + c) ∈ Γ.K) (hf : f ∈ Γ.K) : f * gs U ∈ Γ.Kb :=
  mul_mem (toKb hf) ((stable hU).gs (one_mem _))

theorem corr_nonneg (hU : (fun σ => U σ + c) ∈ Γ.K) (hf : f ∈ Γ.K) (hf' : f' ∈ Γ.K) {τ : ℝ}
    (hτ : 0 ≤ τ) : 0 ≤ corr U τ f f' :=
  dot_nonneg (mul_gs_mem hU hf) ((stable hU).ev (HL_symm U) hτ (mul_gs_mem hU hf'))

namespace Dm

lemma mem (h : Γ.Dm v f) : v ∈ Γ.K := of_eq (1 / 2) (add_mem h.1 h.2) fun σ => by simp; /-> ⊢ v σ = 2⁻¹ * (v σ + v σ) -/ ring

lemma add (h : Γ.Dm v f) (h' : Γ.Dm v' f') : Γ.Dm (v + v') (f + f') :=
  ⟨by convert add_mem h.1 h'.1 using 1; ring, by convert add_mem h.2 h'.2 using 1; /-> ⊢ v + v' - (f + f') = v - f + (v' - f') -/ ring⟩

lemma mul (h : Γ.Dm v f) (h' : Γ.Dm v' f') : Γ.Dm (v * v') (f * f') :=
  ⟨of_eq (1 / 2) (add_mem (mul_mem h.1 h'.1) (mul_mem h.2 h'.2)) fun σ => by simp; /-> ⊢ v σ * v' σ + f σ * f' σ = 2⁻¹ * ((v σ + f σ) * (v' σ + f' σ) + (v σ - f σ) * (v' σ - f' σ)) -/ ring,
    of_eq (1 / 2) (add_mem (mul_mem h.1 h'.2) (mul_mem h.2 h'.1)) fun σ => by simp; /-> ⊢ v σ * v' σ - f σ * f' σ = 2⁻¹ * ((v σ + f σ) * (v' σ - f' σ) + (v σ - f σ) * (v' σ + f' σ)) -/ ring⟩

lemma proj (h : Γ.Dm v f) {g} (hg : Γ.G g) (a : Bool) (e : f ∘ g = sg a • f) :
    Γ.Dm (fun σ => (v σ + sg a * v (g σ)) / 2) f := by
  replace e : ∀ σ, f (g σ) = sg a * f σ := congrFun e
  exact ⟨of_eq (1 / 2) (proj_mem h.1 hg a) fun σ => by cases a <;> simp [e] <;> ring,
    of_eq (1 / 2) (proj_mem h.2 hg a) fun σ => by cases a <;> simp [e] <;> ring⟩

lemma lap (h : Γ.Dm v f) (hc : 2 * Fintype.card W ≤ c) :
    Γ.Dm (c • v - Ham 0 v) (c • f - Ham 0 f) :=
  ⟨by convert lap_mem h.1 hc using 1; rw [map_add]; /-> ⊢ c • v - (Ham 0) v + (c • f - (Ham 0) f) = c • (v + f) - ((Ham 0) v + (Ham 0) f) -/ module,
    by convert lap_mem h.2 hc using 1; rw [map_sub]; /-> ⊢ c • v - (Ham 0) v - (c • f - (Ham 0) f) = c • (v - f) - ((Ham 0) v - (Ham 0) f) -/ module⟩

lemma self (h : f ∈ Γ.K) : Γ.Dm f f := ⟨add_mem h h, by simp⟩

/-- The diamagnetic inequality. -/
theorem le (hU : Γ.Dm U U') (h : Γ.Dm v f) {μ b : ℝ} (hf : Ham U' f = μ • f) (h0 : f ≠ 0)
    (hb : Above (Ham U) v b) : b ≤ μ := by
  refine rate_le (C := v ⬝ᵥ v) (dot_pos h0) fun τ hτ => le_trans ?_ ((Ham_symm U).dot_ev_le hb hτ.le)
  --> τ : ℝ;  hτ : 0 < τ  ⊢ Real.exp (-(τ * μ)) * f ⬝ᵥ f ≤ v ⬝ᵥ (ev (Ham U) τ) v
  have lim (U v : Fn W) := (Continuous.tendsto (f := (v ⬝ᵥ ·)) (by fun_prop) _).comp
    ((Ham_symm U).tendsto_pow τ v)
  --> lim : ∀ (U v : Fn W), Tendsto ((fun x => v ⬝ᵥ x) ∘ fun n => ((1 - (τ / ↑n) • Ham U) ^ n) v) atTop (𝓝 (v ⬝ᵥ (ev (Ham U) τ) v))
  refine le_trans (by simp [ev, fn_eig hf]) (le_of_tendsto_of_tendsto (lim U' f) (lim U v) ?_)
  --> ⊢ ((fun x => f ⬝ᵥ x) ∘ fun n => ((1 - (τ / ↑n) • Ham U') ^ n) f) ≤ᶠ[atTop] (fun x => v ⬝ᵥ x) ∘ fun n => ((1 - (τ / ↑n) • Ham U) ^ n) v
  have : ∀ᶠ ε : ℝ in 𝓝[>] 0, ∀ n : ℕ, Γ.Dm (((1 - ε • Ham U) ^ n) v) (((1 - ε • Ham U') ^ n) f) := by
    filter_upwards [tendsto_inv_nhdsGT_zero.eventually_ge_atTop (2 * Fintype.card W : ℝ),
      self_mem_nhdsWithin] with ε h1 h2 n
    --> ε : ℝ;  h1 : 2 * ↑(Fintype.card W) ≤ ε⁻¹;  h2 : ε ∈ Set.Ioi 0;  n : ℕ
    induction n with
    --> ⊢ Γ.Dm (((1 - ε • Ham U) ^ 0) v) (((1 - ε • Ham U') ^ 0) f)
    | zero => simpa
    | succ n ih =>
      --> ih : Γ.Dm (((1 - ε • Ham U) ^ n) v) (((1 - ε • Ham U') ^ n) f)
      --> ⊢ Γ.Dm (((1 - ε • Ham U) ^ (n + 1)) v) (((1 - ε • Ham U') ^ (n + 1)) f)
      simp only [pow_succ', Module.End.mul_apply, step_eq h2]
      --> ⊢ Γ.Dm (ε • (ε⁻¹ • ((1 - ε • Ham U) ^ n) v - (Ham U) (((1 - ε • Ham U) ^ n) v))) (ε • (ε⁻¹ • ((1 - ε • Ham U') ^ n) f - (Ham U') (((1 - ε • Ham U') ^ n) f)))
      convert (self (const_mem (le_of_lt h2))).mul ((ih.lap h1).add (hU.mul ih)) using 1 <;>
        ext <;> simp only [Pi.smul_apply, Pi.sub_apply, Pi.mul_apply, Pi.add_apply, Ham_apply,
          Pi.zero_apply, smul_eq_mul] <;> ring
  refine ((tendsto_step hτ).eventually this).mono fun n hn => ?_
  --> n : ℕ;  hn : ∀ (n_1 : ℕ), Γ.Dm (((1 - (τ / ↑n) • Ham U) ^ n_1) v) (((1 - (τ / ↑n) • Ham U') ^ n_1) f)
  --> ⊢ … n ≤ ((fun x => v ⬝ᵥ x) ∘ …) n
  have h1 := dot_nonneg (toKb h.1) (toKb (hn n).2)
  --> h1 : 0 ≤ (v + f) ⬝ᵥ (((1 - (τ / ↑n) • Ham U) ^ n) v - ((1 - (τ / ↑n) • Ham U') ^ n) f)
  have h2 := dot_nonneg (toKb h.2) (toKb (hn n).1)
  --> h2 : 0 ≤ (v - f) ⬝ᵥ (((1 - (τ / ↑n) • Ham U) ^ n) v + ((1 - (τ / ↑n) • Ham U') ^ n) f)
  simp only [dotProduct_add, add_dotProduct, dotProduct_sub, sub_dotProduct, comp] at h1 h2 ⊢
  --> h1 : 0 ≤ v ⬝ᵥ ((1 - (τ / ↑n) • Ham U) ^ n) v + f ⬝ᵥ ((1 - (τ / ↑n) • Ham U) ^ n) v - (v ⬝ᵥ ((1 - (τ / ↑n) • Ham U') ^ n) f + f ⬝ᵥ ((1 - (τ / ↑n) • Ham U') ^ n) f)
  --> h2 : 0 ≤ v ⬝ᵥ ((1 - (τ / ↑n) • Ham U) ^ n) v - f ⬝ᵥ ((1 - (τ / ↑n) • Ham U) ^ n) v + (v ⬝ᵥ ((1 - (τ / ↑n) • Ham U') ^ n) f - f ⬝ᵥ ((1 - (τ / ↑n) • Ham U') ^ n) f)
  --> ⊢ f ⬝ᵥ ((1 - (τ / ↑n) • Ham U') ^ n) f ≤ v ⬝ᵥ ((1 - (τ / ↑n) • Ham U) ^ n) v
  linarith

end Dm

lemma exists_dm {Ξ : Fn W} (h : ∀ w, Γ.Dm Ξ (Z w)) (f : Fn W) : ∃ φ : ℝ → ℝ, Γ.Dm (φ ∘ Ξ) f := by
  let S : Subalgebra ℝ (Fn W) :=
    { carrier := {f | ∃ φ : ℝ → ℝ, Γ.Dm (φ ∘ Ξ) f}
      mul_mem' := fun ⟨φ, h⟩ ⟨φ', h'⟩ => ⟨φ * φ', h.mul h'⟩
      add_mem' := fun ⟨φ, h⟩ ⟨φ', h'⟩ => ⟨φ + φ', h.add h'⟩
      algebraMap_mem' c := ⟨fun _ => |c|, const_mem (neg_le_iff_add_nonneg.1 (neg_le_abs c)),
        const_mem (sub_nonneg.2 (le_abs_self c))⟩ }
  have : ∑ η, f η • ∏ w, (1 / 2 : ℝ) • (1 + sg (η w) • Z w) ∈ S :=
    sum_mem fun η _ => S.smul_mem (prod_mem fun w _ =>
      S.smul_mem (add_mem (one_mem _) (S.smul_mem ⟨id, h w⟩ _)) _) _
  change f ∈ S
  convert this
  --> ⊢ f = ∑ η, f η • ∏ w, (1 / 2) • (1 + sg (η w) • Z w)
  ext σ
  --> σ : W → Bool  ⊢ f σ = (∑ η, f η • ∏ w, (1 / 2) • (1 + sg (η w) • Z w)) σ
  have e (a b) : 1 / 2 * (1 + sg a * sg b) = if a = b then 1 else 0 := by
    cases a <;> cases b <;> norm_num
  simp only [Finset.sum_apply, Pi.smul_apply, Finset.prod_apply, Pi.add_apply, Pi.one_apply, Z,
    smul_eq_mul, e]
  --> ⊢ f σ = ∑ x, f x * ∏ c, if x c = σ c then 1 else 0
  simp [prod_boole, ← funext_iff]

end Gauge

variable {V I : Type} [Fintype V] [DecidableEq V] [Fintype I] [DecidableEq I]

/-- Functions with nonnegative Fourier coefficients. -/
def gauge1 (V : Type) [Fintype V] [DecidableEq V] : Gauge V where
  G g := ∃ c, g = xr c
  D σ := ∀ x, σ x = true
  aut _ := fun ⟨c, h⟩ => h ▸ aut_xr c
  fund σ := ⟨_, ⟨ng σ, rfl⟩, by simp [xr, ng]⟩
  wall := .inl fun w => ⟨(· = w), by ext σ x; /-> σ : V → Bool;  x : V  ⊢ fl w σ x = xr (fun x => decide (x = w)) σ x -/ by_cases h : x = w <;> simp [fl, xr, h]⟩

lemma Z_mem (x : V) : Z x ∈ (gauge1 V).K := by
  refine Gauge.of_good ⟨?_, fun σ h => by simp [Z, h x]⟩
  --> ⊢ ∀ (g : (V → Bool) → V → Bool), (gauge1 V).G g → ∃ b, ∀ (σ : V → Bool), Z x (g σ) = sg b * Z x σ
  rintro _ ⟨c, rfl⟩
  --> c : V → Bool  ⊢ ∃ b, ∀ (σ : V → Bool), Z x (xr c σ) = sg b * Z x σ
  exact ⟨!c x, fun σ => by simp only [Z, xr]; /-> σ : V → Bool  ⊢ sg (c x ^^ σ x) = (sg !c x) * sg (σ x) -/ cases c x <;> simp⟩

lemma sub_fl_mem {f : Fn V} (h : f ∈ (gauge1 V).Kb) (w : V) : f - f ∘ fl w ∈ (gauge1 V).Kb :=
  map_mem_closure (f := fun f : Fn V => f - f ∘ fl w) (by fun_prop) h fun f hf => by
    --> ⊢ (fun f => f - f ∘ fl w) f ∈ ↑(gauge1 V).K
    simpa [sub_eq_add_neg] using Gauge.proj_mem hf (g := fl w)
      ⟨(· = w), by ext σ x; by_cases h : x = w <;> simp [fl, xr, h]⟩ false

def sgz (b : Bool) : ℤ := if b then 1 else -1
@[simp] lemma cast_sgz (b : Bool) : (sgz b : ℝ) = sg b := by cases b <;> simp [sgz]

section
variable [AddGroup I]

def act (k : I × Bool) (q : I → Bool) : I → Bool := fun i => xor k.2 (q (i + k.1))
def lin (w q : I → Bool) : ℤ := ∑ i, sgz (w i) * sgz (q i)

/-- The rows of the Hadamard matrix `w` have nonnegative joint moments, by symmetry. -/
structure Loc (I : Type) [Fintype I] [DecidableEq I] [AddGroup I] where
  w : I → I → Bool
  char : ∀ k a, ∃ b, ∀ q, lin (w a) (act k q) = sgz b * lin (w a) q
  fund : ∀ q, ∃ k, ∀ a, 0 ≤ lin (w a) (act k q)
  wall : ∀ q i, (∀ a, 0 ≤ lin (w a) q) → ∃ k, act k q = q ∧ ∀ a, 0 ≤ lin (w a) (act k (fl i q))
  orth : ∀ q i, ∑ a, sgz (w a i) * lin (w a) q = Fintype.card I * sgz (q i)

def gact (k : V → I × Bool) (σ : V × I → Bool) : V × I → Bool :=
  fun w => xor (k w.1).2 (σ (w.1, w.2 + (k w.1).1))

def Loc.gauge (L : Loc I) (V : Type) [Fintype V] [DecidableEq V] : Gauge (V × I) where
  G g := ∃ k, g = gact k
  D σ := ∀ x a, 0 ≤ lin (L.w a) fun i => σ (x, i)
  aut := by
    --> ⊢ ∀ (g : (V × I → Bool) → V × I → Bool), (∃ k, g = gact k) → Aut g
    rintro _ ⟨k, rfl⟩
    --> k : V → I × Bool  ⊢ Aut (gact k)
    exact (aut_xr fun w : V × I => (k w.1).2).comp
      (aut_res (Equiv.prodCongrRight fun x => Equiv.addRight (k x).1))
  fund σ := by
    --> ⊢ ∃ g, (∃ k, g = gact k) ∧ ∀ (x : V) (a : I), 0 ≤ lin (L.w a) fun i => g σ (x, i)
    choose k hk using L.fund
    --> k : (I → Bool) → I × Bool;  hk : ∀ (q : I → Bool) (a : I), 0 ≤ lin (L.w a) (act (k q) q)
    exact ⟨_, ⟨fun x => k fun i => σ (x, i), rfl⟩, fun x => hk fun i => σ (x, i)⟩
  wall := .inr fun σ w h => by
    --> ⊢ ∃ g, (∃ k, g = gact k) ∧ g σ = σ ∧ ∀ (x : V) (a : I), 0 ≤ lin (L.w a) fun i => g (fl w σ) (x, i)
    choose k h1 h2 using fun x => L.wall _ w.2 (h x)
    --> k : V → I × Bool;  h1 : ∀ (x : V), (act (k x) fun i => σ (x, i)) = fun i => σ (x, i)
    --> h2 : ∀ (x : V) (a : I), 0 ≤ lin (L.w a) (act (k x) (fl w.2 fun i => σ (x, i)))
    refine ⟨_, ⟨k, rfl⟩, funext fun u => congrFun (h1 u.1) u.2, fun x a => ?_⟩
    --> x : V;  a : I  ⊢ 0 ≤ lin (L.w a) fun i => gact k (fl w σ) (x, i)
    by_cases e : x = w.1
    --> e : x = w.1
    · convert h2 x a using 3 with i
      --> i : I  ⊢ gact k (fl w σ) (x, i) = act (k x) (fl w.2 fun i => σ (x, i)) i
      simp [gact, act, fl, Prod.ext_iff, e]
    --> e : ¬x = w.1
    · convert h x a using 3 with i
      --> i : I  ⊢ gact k (fl w σ) (x, i) = σ (x, i)
      simpa [gact, act, fl, Prod.ext_iff, e] using congrFun (h1 x) i

def Loc.xi (L : Loc I) (x : V) (a : I) : Fn (V × I) := fun σ => lin (L.w a) fun i => σ (x, i)

lemma Loc.xi_mem (L : Loc I) (x : V) (a : I) : L.xi x a ∈ (L.gauge V).K := by
  refine Gauge.of_good ⟨?_, fun σ h => Int.cast_nonneg (h x a)⟩
  --> ⊢ ∀ (g : (V × I → Bool) → V × I → Bool), (L.gauge V).G g → ∃ b, ∀ (σ : V × I → Bool), L.xi x a (g σ) = sg b * L.xi x a σ
  rintro _ ⟨k, rfl⟩
  --> k : V → I × Bool  ⊢ ∃ b, ∀ (σ : V × I → Bool), L.xi x a (gact k σ) = sg b * L.xi x a σ
  refine (L.char (k x) a).imp fun b hb σ => ?_
  --> b : Bool;  hb : ∀ (q : I → Bool), lin (L.w a) (act (k x) q) = sgz b * lin (L.w a) q;  σ : V × I → Bool
  rw [← cast_sgz, xi, xi, ← Int.cast_mul, ← hb]
  --> ⊢ ↑(lin (L.w a) fun i => gact k σ (x, i)) = ↑(lin (L.w a) (act (k x) fun i => σ (x, i)))
  rfl

lemma Loc.exists_dm (L : Loc I) (f : Fn (V × I)) :
    ∃ φ : ℝ → ℝ, (L.gauge V).Dm (φ ∘ fun σ => ∑ x, ∑ a, L.xi x a σ) f := by
  refine Gauge.exists_dm (fun ⟨y, i⟩ => ?_) f
  --> x✝ : V × I;  y : V;  i : I  ⊢ (L.gauge V).Dm (fun σ => ∑ x, ∑ a, L.xi x a σ) (Z (y, i))
  have hI : (1 : ℝ) ≤ Fintype.card I := Nat.one_le_cast.2 Fintype.card_pos
  have h (b) : (fun σ => ∑ x, ∑ a, L.xi x a σ) + sg b • Z (y, i) ∈ (L.gauge V).K := by
    have : ∑ x, ∑ a, (1 + if x = y then sg b / Fintype.card I * sg (L.w a i) else 0) • L.xi x a ∈
        (L.gauge V).K := sum_mem fun x _ => sum_mem fun a _ => Gauge.smul_mem (by
      --> x : V;  x✝¹ : x ∈ univ;  a : I;  x✝ : a ∈ univ
      --> ⊢ 0 ≤ 1 + if x = y then sg b / ↑(Fintype.card I) * sg (L.w a i) else 0
      split_ifs
      --> h✝ : x = y  ⊢ 0 ≤ 1 + sg b / ↑(Fintype.card I) * sg (L.w a i)
      · refine neg_le_iff_add_nonneg'.1 (neg_le_of_abs_le ?_)
        --> ⊢ |sg b / ↑(Fintype.card I) * sg (L.w a i)| ≤ 1
        simpa [abs_div] using inv_le_one_of_one_le₀ hI
      --> h✝ : ¬x = y  ⊢ 0 ≤ 1 + 0
      · simp) (L.xi_mem x a)
    refine Gauge.of_eq 1 this fun σ => ?_
    --> σ : V × I → Bool
    --> ⊢ ((fun σ => ∑ x, ∑ a, L.xi x a σ) + sg b • Z (y, i)) σ = 1 * (∑ x, ∑ a, (1 + if x = y then sg b / ↑(Fintype.card I) * sg (L.w a i) else 0) • L.xi x a) σ
    have e : ∑ a, sg (L.w a i) * L.xi y a σ = Fintype.card I * Z (y, i) σ := by
      simpa [xi, Z] using congrArg (Int.cast (R := ℝ)) (L.orth (fun i => σ (y, i)) i)
    simp [add_mul, sum_add_distrib, mul_assoc, ← mul_sum, e]
    --> ⊢ sg b * Z (y, i) σ = sg b / ↑(Fintype.card I) * (↑(Fintype.card I) * Z (y, i) σ)
    field_simp
  exact ⟨by simpa using h true, by simpa [sub_eq_add_neg] using h false⟩

end

def loc2 : Loc Bool where
  w a i := !(a && i)
  char := by decide +kernel
  fund := by decide +kernel
  wall := by decide +kernel
  orth := by decide +kernel

def loc4 : Loc (Bool × Bool) where
  w a i := !((a.1 && i.1) ^^ (a.2 && i.2) ^^ (a.1 && a.2))
  char := by decide +kernel
  fund := by decide +kernel
  wall := by decide +kernel
  orth := by decide +kernel

def rep (i : I) (x : V) : V × I := (x, i)

lemma rep_inj (i : I) : Injective (rep (V := V) i) := Prod.mk_left_injective i

/-- Independent copies of a system. -/
def reps (I : Type) [Fintype I] (U : Fn V) : Fn (V × I) := ∑ i, U ∘ res (rep i)

def ngi (i : I) : (V × I → Bool) → V × I → Bool := xr fun w => w.2 = i

lemma reps_le [Nonempty V] {U : Fn V} (hU : Ev U) (f : Fn (V × I)) :
    ∑ i, (en U * (f ⬝ᵥ f) + gap U / 2 * (f ⬝ᵥ f - f ⬝ᵥ f ∘ ngi i)) ≤ f ⬝ᵥ Ham (reps I U) f := by
  have e : f ⬝ᵥ Ham (reps I U) f =
      ∑ i, ∑ σ, f σ * (∑ x, (f σ - f (fl (x, i) σ)) - U (res (rep i) σ) * f σ) := by
    rw [sum_comm]
    --> ⊢ f ⬝ᵥ (Ham (reps I U)) f = ∑ y, ∑ x, f y * (∑ x_1, (f y - f (fl (x_1, x) y)) - U (res (rep x) y) * f y)
    refine sum_congr rfl fun σ _ => ?_
    --> σ : V × I → Bool;  x✝ : σ ∈ univ
    --> ⊢ f σ * (Ham (reps I U)) f σ = ∑ x, f σ * (∑ x_1, (f σ - f (fl (x_1, x) σ)) - U (res (rep x) σ) * f σ)
    rw [← mul_sum, sum_sub_distrib, Ham_apply, Fintype.sum_prod_type_right, reps, Finset.sum_apply,
      sum_mul]
    --> ⊢ f σ * (∑ y, ∑ x, (f σ - f (fl (x, y) σ)) - ∑ i, (U ∘ res (rep i)) σ * f σ) = f σ * (∑ x, ∑ x_1, (f σ - f (fl (x_1, x) σ)) - ∑ x, U (res (rep x) σ) * f σ)
    rfl
  rw [e]
  --> ⊢ … ≤ ∑ i, ∑ σ, f σ * (∑ x, (f σ - f (fl (x, i) σ)) - U (res (rep i) σ) * f σ)
  refine sum_le_sum fun i _ => ?_
  --> i : I;  x✝ : i ∈ univ  ⊢ en U * f ⬝ᵥ f + … ≤ …
  let put (σ : V × I → Bool) (ρ : V → Bool) : V × I → Bool := fun w => if w.2 = i then ρ w.1 else σ w
  have h1 (σ ρ) : res (rep i) (put σ ρ) = ρ := by ext; /-> x✝ : V  ⊢ res (rep i) (put σ ρ) x✝ = ρ x✝ -/ simp [res, rep, put]
  have h2 (σ ρ x) : fl (x, i) (put σ ρ) = put σ (fl x ρ) := by
    ext ⟨y, j⟩; /-> y : V;  j : I  ⊢ fl (x, i) (put σ ρ) (y, j) = put σ (fl x ρ) (y, j) -/ by_cases h : j = i <;> simp [fl, put, h]
  have h3 (σ ρ) : ngi i (put σ ρ) = put σ (ng ρ) := by
    ext ⟨y, j⟩; /-> y : V;  j : I  ⊢ ngi i (put σ ρ) (y, j) = put σ (ng ρ) (y, j) -/ by_cases h : j = i <;> simp [ngi, xr, ng, put, h]
  have h4 (F : Fn (V × I)) : ∑ σ, F σ = (∑ σ, ∑ ρ, F (put σ ρ)) / 2 ^ Fintype.card V := by
    have : Involutive fun p : _ × _ => (put p.1 p.2, res (rep i) p.1) := fun p => by
      --> p : (V × I → Bool) × (V → Bool)
      --> ⊢ (fun p => (put p.1 p.2, res (rep i) p.1)) ((fun p => (put p.1 p.2, res (rep i) p.1)) p) = p
      refine Prod.ext ?_ (h1 _ _)
      --> ⊢ ((fun p => (put p.1 p.2, res (rep i) p.1)) ((fun p => (put p.1 p.2, res (rep i) p.1)) p)).1 = p.1
      ext ⟨y, j⟩; /-> y : V;  j : I  ⊢ … (y, j) = p.1 (y, j) -/ by_cases h : j = i <;> simp [res, rep, put, h]
    --> this : Involutive fun p => (put p.1 p.2, res (rep i) p.1)
    rw [← Fintype.sum_prod_type', this.bijective.sum_comp fun p => F p.1]
    --> ⊢ ∑ σ, F σ = (∑ i, F i.1) / 2 ^ Fintype.card V
    simp [Fintype.sum_prod_type, ← mul_sum]
  simp only [dotProduct, ← sum_sub_distrib (ι := V × I → Bool), mul_sum (ι := V × I → Bool),
    ← sum_add_distrib]
  --> ⊢ ∑ x, (en U * (f x * f x) + gap U / 2 * (f x * f x - f x * (f ∘ ngi i) x)) ≤ …
  rw [h4]
  --> ⊢ (∑ σ, ∑ ρ, (en U * (f (put σ ρ) * f (put σ ρ)) + gap U / 2 * (f (put σ ρ) * f (put σ ρ) - f (put σ ρ) * (f ∘ ngi i) (put σ ρ)))) / 2 ^ Fintype.card V ≤ …
  conv_rhs => rw [h4]
  --> ⊢ … ≤ (∑ σ, ∑ ρ, f (put σ ρ) * (∑ x, (f (put σ ρ) - f (fl (x, i) (put σ ρ))) - U (res (rep i) (put σ ρ)) * f (put σ ρ))) / 2 ^ Fintype.card V
  gcongr (∑ σ, ?_) / _ with σ
  --> σ : V × I → Bool;  a✝ : σ ∈ univ
  --> ⊢ ∑ ρ, (en U * (f (put σ ρ) * f (put σ ρ)) + gap U / 2 * (f (put σ ρ) * f (put σ ρ) - f (put σ ρ) * (f ∘ ngi i) (put σ ρ))) ≤ ∑ ρ, f (put σ ρ) * (∑ x, (f (put σ ρ) - f (fl (x, i) (put σ ρ))) - U (res (rep i) (put σ ρ)) * f (put σ ρ))
  have := gap_le' hU fun ρ => f (put σ ρ)
  --> this : gap U / 2 * (((fun ρ => f (put σ ρ)) ⬝ᵥ fun ρ => f (put σ ρ)) - (fun ρ => f (put σ ρ)) ⬝ᵥ (fun ρ => f (put σ ρ)) ∘ ng) ≤ (fun ρ => f (put σ ρ)) ⬝ᵥ (HL U) fun ρ => f (put σ ρ)
  rw [HL_eq, dotProduct_sub, dotProduct_smul, le_sub_iff_add_le'] at this
  --> this : en U • … + gap U / 2 * (((fun ρ => f (put σ ρ)) ⬝ᵥ fun ρ => f (put σ ρ)) - …) ≤ (fun ρ => f (put σ ρ)) ⬝ᵥ (Ham U) fun ρ => f (put σ ρ)
  simp only [comp, h1, h2, h3]
  --> ⊢ ∑ x, (en U * (f (put σ x) * f (put σ x)) + gap U / 2 * (f (put σ x) * f (put σ x) - f (put σ x) * f (put σ (ng x)))) ≤ ∑ x, f (put σ x) * (∑ x_1, (f (put σ x) - f (put σ (fl x_1 x))) - U x * f (put σ x))
  rwa [sum_add_distrib, ← mul_sum, ← mul_sum, sum_sub_distrib]

lemma Aut.pr {g : (V → Bool) → V → Bool} (h : Aut g) {U f : Fn V} (hU : U ∘ g = U)
    (hf : f ∘ g = -f) (μ : ℝ) : pr (Ham U) μ f ∘ g = -pr (Ham U) μ f := by
  rw [KT.pr, ← h.fn hU, hf, map_neg]

lemma reps_xr {U : Fn V} (hU : Ev U) (c : I → Bool) : reps I U ∘ xr (fun w => c w.2) = reps I U := by
  ext σ
  --> σ : V × I → Bool  ⊢ (reps I U ∘ xr fun w => c w.2) σ = reps I U σ
  simp only [reps, comp, Finset.sum_apply]
  --> ⊢ ∑ x, U (res (rep x) (xr (fun w => c w.2) σ)) = ∑ x, U (res (rep x) σ)
  refine sum_congr rfl fun i _ => ?_
  --> i : I;  x✝ : i ∈ univ  ⊢ U (res (rep i) (xr (fun w => c w.2) σ)) = U (res (rep i) σ)
  change U (fun x => xor (c i) (res (rep i) σ x)) = _
  --> ⊢ (U fun x => c i ^^ res (rep i) σ x) = U (res (rep i) σ)
  cases c i
  --> ⊢ (U fun x => false ^^ res (rep i) σ x) = U (res (rep i) σ)
  · simp
  --> ⊢ (U fun x => true ^^ res (rep i) σ x) = U (res (rep i) σ)
  · simp only [Bool.true_xor]; /-> ⊢ (U fun x => !res (rep i) σ x) = U (res (rep i) σ) -/ exact congrFun hU _

lemma dot_ngi {f : Fn (V × I)} {g} (h : f ∘ g = -f) (i j : I) (e : g ∘ ngi i = ngi j) :
    f ⬝ᵥ f ∘ ngi j = -(f ⬝ᵥ f ∘ ngi i) := by
  rw [← e, ← comp_assoc, h, Pi.neg_comp, dotProduct_neg]

theorem diamagnetic [Nonempty V] {U : Fn V} (hU : Ev U) {U' f : Fn (V × Bool)}
    (h : (loc2.gauge V).Dm (reps Bool U) U') {μ : ℝ} (hf : Ham U' f = μ • f) (h0 : f ≠ 0) :
    2 * en U ≤ μ ∧ (Od f → 2 * en U + gap U ≤ μ) := by
  obtain ⟨φ, hφ⟩ := loc2.exists_dm f
  --> φ : ℝ → ℝ;  hφ : (loc2.gauge V).Dm (φ ∘ fun σ => ∑ x, ∑ a, loc2.xi x a σ) f
  generalize φ ∘ _ = v at hφ
  --> v : (V × Bool → Bool) → ℝ;  hφ : (loc2.gauge V).Dm v f
  refine ⟨h.le hφ hf h0 fun ν hν => le_of_mul_le_mul_right ?_ (dot_pos hν), fun ho => ?_⟩
  --> ν : ℝ;  hν : (pr (Ham (reps Bool U)) ν) v ≠ 0
  --> ⊢ 2 * en U * (pr (Ham (reps Bool U)) ν) v ⬝ᵥ (pr (Ham (reps Bool U)) ν) v ≤ ν * (pr (Ham (reps Bool U)) ν) v ⬝ᵥ (pr (Ham (reps Bool U)) ν) v
  · have := en_le (reps Bool U) (pr (Ham (reps Bool U)) ν v)
    --> this : en (reps Bool U) * (pr (Ham (reps Bool U)) ν) v ⬝ᵥ (pr (Ham (reps Bool U)) ν) v ≤ (pr (Ham (reps Bool U)) ν) v ⬝ᵥ (Ham (reps Bool U)) ((pr (Ham (reps Bool U)) ν) v)
    have e : en (reps Bool U) = 2 * en U := by
      rw [reps, Fintype.sum_bool, (lump_left (rep_inj _) (by simp [rep]) U U).1,
        (res_lump (rep_inj _) U).1, two_mul]
    rwa [(Ham_symm _).pr_eig, dotProduct_smul, e] at this
  --> ho : Od f  ⊢ 2 * en U + gap U ≤ μ
  refine h.le (hφ.proj (g := ng) ⟨fun _ => (0, true), by ext; simp [ng, gact]⟩ false (by simpa))
    hf h0 fun ν hν => le_of_mul_le_mul_right ?_ (dot_pos hν)
  --> ν : ℝ;  hν : ((pr (Ham (reps Bool U)) ν) fun σ => (v σ + sg false * v (ng σ)) / 2) ≠ 0
  --> ⊢ ((2 * en U + gap U) * ((pr (Ham (reps Bool U)) ν) fun σ => (v σ + sg false * v (ng σ)) / 2) ⬝ᵥ (pr (Ham (reps Bool U)) ν) fun σ => (v σ + sg false * v (ng σ)) / 2) ≤ ν * ((pr (Ham (reps Bool U)) ν) fun σ => (v σ + sg false * v (ng σ)) / 2) ⬝ᵥ (pr (Ham (reps Bool U)) ν) fun σ => (v σ + sg false * v (ng σ)) / 2
  set u : Fn (V × Bool) := fun σ => (v σ + sg false * v (ng σ)) / 2
  --> ⊢ (2 * en U + gap U) * (pr (Ham (reps Bool U)) ν) u ⬝ᵥ (pr (Ham (reps Bool U)) ν) u ≤ ν * (pr (Ham (reps Bool U)) ν) u ⬝ᵥ (pr (Ham (reps Bool U)) ν) u
  have h1 := (aut_xr _).pr (reps_xr hU fun _ => true) (f := u) (by
    --> ⊢ (u ∘ xr fun w => true) = -u
    rw [show xr (fun _ : V × Bool => true) = ng by ext; /-> x✝¹ : V × Bool → Bool;  x✝ : V × Bool  ⊢ xr (fun x => true) x✝¹ x✝ = ng x✝¹ x✝ -/ simp [xr, ng]]
    --> ⊢ u ∘ ng = -u
    ext; simp [u]; ring) ν
  --> h1 : ((pr (Ham (reps Bool U)) ν) u ∘ xr fun w => true) = -(pr (Ham (reps Bool U)) ν) u
  have := reps_le hU (pr (Ham (reps Bool U)) ν u)
  --> this : ∑ i, (en U * (pr (Ham (reps Bool U)) ν) u ⬝ᵥ (pr (Ham (reps Bool U)) ν) u + gap U / 2 * ((pr (Ham (reps Bool U)) ν) u ⬝ᵥ (pr (Ham (reps Bool U)) ν) u - (pr (Ham (reps Bool U)) ν) u ⬝ᵥ (pr (Ham (reps Bool U)) ν) u ∘ ngi i)) ≤ (pr (Ham (reps Bool U)) ν) u ⬝ᵥ (Ham (reps Bool U)) ((pr (Ham (reps Bool U)) ν) u)
  rw [(Ham_symm _).pr_eig, dotProduct_smul, Fintype.sum_bool, smul_eq_mul,
    dot_ngi h1 false true (by ext σ ⟨x, _ | _⟩ <;> simp [ngi, xr])] at this
  --> this : … + gap U / 2 * (… - -((pr (Ham (reps Bool U)) ν) u ⬝ᵥ (pr (Ham (reps Bool U)) ν) u ∘ ngi false)) + (en U * (pr (Ham (reps Bool U)) ν) u ⬝ᵥ (pr (Ham (reps Bool U)) ν) u + gap U / 2 * ((pr (Ham (reps Bool U)) ν) u ⬝ᵥ (pr (Ham (reps Bool U)) ν) u - (pr (Ham (reps Bool U)) ν) u ⬝ᵥ (pr (Ham (reps Bool U)) ν) u ∘ ngi false)) ≤ ν * (pr (Ham (reps Bool U)) ν) u ⬝ᵥ (pr (Ham (reps Bool U)) ν) u
  linarith

lemma lump_reps (U : Fn V) (i : I) : Lump (reps I U) U (res (rep i)) := by
  rw [reps, ← add_sum_erase _ _ (mem_univ i)]
  --> ⊢ Lump (U ∘ res (rep i) + ∑ x ∈ univ.erase i, U ∘ res (rep x)) U (res (rep i))
  refine (sub_lump (rep_inj i) U fun x => funext fun σ => ?_).2
  --> x : V;  σ : V × I → Bool
  --> ⊢ ((∑ x ∈ univ.erase i, U ∘ res (rep x)) ∘ fl (rep i x)) σ = (∑ x ∈ univ.erase i, U ∘ res (rep x)) σ
  simp only [comp, Finset.sum_apply]
  --> ⊢ ∑ x_1 ∈ univ.erase i, U (res (rep x_1) (fl (rep i x) σ)) = ∑ x ∈ univ.erase i, U (res (rep x) σ)
  exact sum_congr rfl fun j hj => congrArg U (res_fl' (by simp [rep, ne_of_mem_erase hj]) σ)

lemma en_reps (U : Fn V) : en (reps I U) = Fintype.card I * en U := by
  rw [reps, ← card_univ]
  --> ⊢ en (∑ i, U ∘ res (rep i)) = ↑(#univ) * en U
  induction (univ : Finset I) using Finset.induction with
  --> ⊢ en (∑ i ∈ ∅, U ∘ res (rep i)) = ↑(#∅) * en U
  | empty => simp
  | insert i s hi ih =>
    --> i : I;  s : Finset I;  hi : i ∉ s;  ih : en (∑ i ∈ s, U ∘ res (rep i)) = ↑(#s) * en U
    --> ⊢ en (∑ i ∈ insert i s, U ∘ res (rep i)) = ↑(#(insert i s)) * en U
    rw [sum_insert hi, (sub_lump (rep_inj i) U fun x => funext fun σ => ?_).1, ih]
    --> ⊢ en U + ↑(#s) * en U = ↑(#(insert i s)) * en U
    · simp [hi]; /-> ⊢ en U + ↑(#s) * en U = (↑(#s) + 1) * en U -/ ring
    --> x : V;  σ : V × I → Bool
    --> ⊢ ((∑ x ∈ s, U ∘ res (rep x)) ∘ fl (rep i x)) σ = (∑ x ∈ s, U ∘ res (rep x)) σ
    simp only [comp, Finset.sum_apply]
    --> ⊢ ∑ x_1 ∈ s, U (res (rep x_1) (fl (rep i x) σ)) = ∑ x ∈ s, U (res (rep x) σ)
    exact sum_congr rfl fun j hj => congrArg U (res_fl' (by simp [rep, ne_of_mem_of_not_mem hj hi]) σ)

/-- There are no even bound states. -/
theorem even_gap [Nonempty V] {U f : Fn V} (hU : Ev U)
    (hK : reps (Bool × Bool) U ∈ (loc4.gauge V).K) (he : Ev f) {μ : ℝ}
    (hf : HL U f = μ • f) (h0 : f ≠ 0) : μ = 0 ∨ 2 * gap U ≤ μ := by
  obtain ⟨F, rfl⟩ := exists_mul_gs U f
  --> F : Fn V;  he : Ev (F * gs U);  hf : (HL U) (F * gs U) = μ • (F * gs U);  h0 : F * gs U ≠ 0
  have hF (σ) : F (ng σ) = F σ := by
    simpa [aut_ng.gs hU, (gs_pos U σ).ne'] using congrFun he σ
  let R := reps (Bool × Bool) U
  let u : Fn (V × Bool × Bool) := ∑ i : Bool × Bool, sg i.1 • (F ∘ res (rep i) * gs R)
  by_cases u0 : u = 0
  --> u0 : u = 0
  · refine .inl (smul_left_injective ℝ h0 ?_)
    --> ⊢ (fun x => x • (F * gs U)) μ = (fun x => x • (F * gs U)) 0
    have h (σ) : F σ = F ⊥ := by
      have := congrFun u0 fun w => if w.2 = (true, true) then σ w.1 else false
      --> this : (u fun w => if w.2 = (true, true) then σ w.1 else false) = 0 fun w => if w.2 = (true, true) then σ w.1 else false
      simp only [u, Fintype.sum_prod_type, Fintype.sum_bool] at this
      --> this : ((sg true • (F ∘ res (rep (true, true)) * gs R) + sg true • (F ∘ res (rep (true, false)) * gs R) + (sg false • (F ∘ res (rep (false, true)) * gs R) + sg false • (F ∘ res (rep (false, false)) * gs R))) …) = …
      change 1 * (F σ * _) + 1 * (F ⊥ * _) + (-1 * (F ⊥ * _) + -1 * (F ⊥ * _)) = (0 : ℝ) at this
      --> this : 1 * (F σ * gs R …) + 1 * (F ⊥ * gs R …) + (-1 * (F ⊥ * gs R fun w => if w.2 = (true, true) then σ w.1 else false) + -1 * (F ⊥ * gs R fun w => if w.2 = (true, true) then σ w.1 else false)) = 0
      exact mul_right_cancel₀ (gs_pos R fun w => if w.2 = (true, true) then σ w.1 else false).ne'
        (by linarith)
    ext σ; simp only [← hf, HL_mul, h σ, h (fl _ σ)]; /-> σ : V → Bool  ⊢ ∑ x, gs U (fl x σ) * (F ⊥ - F ⊥) = (0 • (F * gs U)) σ -/ simp
  --> u0 : ¬u = 0
  have hu : Ham R u = (μ + en R) • u := by
    rw [add_smul, ← sub_eq_iff_eq_add, ← HL_eq]
    --> ⊢ (HL R) u = μ • u
    simp only [u, R, map_sum, map_smul, (lump_reps U _).eig hf, smul_sum, smul_comm μ]
  obtain ⟨φ, hφ⟩ := loc4.exists_dm u
  --> φ : ℝ → ℝ;  hφ : (loc4.gauge V).Dm (φ ∘ fun σ => ∑ x, ∑ a, loc4.xi x a σ) u
  let p : Equiv.Perm (V × Bool × Bool) := .prodCongr (.refl _) (.prodCongr .boolNot (.refl _))
  have hp (σ j i) : res (rep (j, i)) (res p σ) = res (rep (!j, i)) σ := rfl
  have hn (σ : V × Bool × Bool → Bool) (i) : res (rep i) (ng σ) = ng (res (rep i) σ) := rfl
  have hU' : ∀ σ, U (ng σ) = U σ := congrFun hU
  have g1 := (aut_res p).gs (U := R) (by ext; simp [R, reps, Fintype.sum_prod_type, hp]; /-> x✝ : V × Bool × Bool → Bool  ⊢ U (res (rep (false, true)) x✝) + U (res (rep (false, false)) x✝) + (U (res (rep (true, true)) x✝) + U (res (rep (true, false)) x✝)) = U (res (rep (true, true)) x✝) + U (res (rep (true, false)) x✝) + (U (res (rep (false, true)) x✝) + U (res (rep (false, false)) x✝)) -/ ring)
  --> g1 : ∀ (σ : V × Bool × Bool → Bool), gs R (res (⇑p) σ) = gs R σ
  have g2 := aut_ng.gs (U := R) (by ext; /-> x✝ : V × Bool × Bool → Bool  ⊢ (R ∘ ng) x✝ = R x✝ -/ simp [R, reps, hn, hU'])
  --> g2 : ∀ (σ : V × Bool × Bool → Bool), gs R (ng σ) = gs R σ
  have h1 := (hφ.proj (g := res p) ⟨fun _ => ((true, false), false), by
      --> ⊢ res ⇑p = gact fun x => ((true, false), false)
      ext σ ⟨x, _ | _, _ | _⟩ <;> exact (Bool.false_xor _).symm⟩ false
      (by ext; simp [u, Fintype.sum_prod_type, hp, g1]; ring)).proj
    (g := ng) ⟨fun _ => (0, true), by ext; simp [ng, gact]⟩ true (by ext; /-> x✝ : V × Bool × Bool → Bool  ⊢ (u ∘ ng) x✝ = (sg true • u) x✝ -/ simp [u, hn, hF, g2])
  --> h1 : (loc4.gauge V).Dm (fun σ => (((φ ∘ fun σ => ∑ x, ∑ a, loc4.xi x a σ) σ + sg false * (φ ∘ fun σ => ∑ x, ∑ a, loc4.xi x a σ) (res (⇑p) σ)) / 2 + sg true * (((φ ∘ fun σ => ∑ x, ∑ a, loc4.xi x a σ) (ng σ) + sg false * (φ ∘ fun σ => ∑ x, ∑ a, loc4.xi x a σ) (res (⇑p) (ng σ))) / 2)) / 2) u
  refine .inr (le_of_add_le_add_right (a := en R) ?_)
  --> ⊢ 2 * gap U + en R ≤ μ + en R
  refine (Gauge.Dm.self hK).le h1 hu u0 fun ν hν => le_of_mul_le_mul_right ?_ (dot_pos hν)
  --> ν : ℝ
  --> hν : ((pr (Ham (reps (Bool × Bool) U)) ν) fun σ => (((φ ∘ fun σ => ∑ x, ∑ a, loc4.xi x a σ) σ + sg false * (φ ∘ fun σ => ∑ x, ∑ a, loc4.xi x a σ) (res (⇑p) σ)) / 2 + sg true * (((φ ∘ fun σ => ∑ x, ∑ a, loc4.xi x a σ) (ng σ) + sg false * (φ ∘ fun σ => ∑ x, ∑ a, loc4.xi x a σ) (res (⇑p) (ng σ))) / 2)) / 2) ≠ 0
  --> ⊢ (long)
  generalize hv : (fun σ => (_ : ℝ) / 2) = v at hν ⊢
  --> v : (V × Bool × Bool → Bool) → ℝ
  --> hv : (fun σ => (((φ ∘ fun σ => ∑ x, ∑ a, loc4.xi x a σ) σ + sg false * (φ ∘ fun σ => ∑ x, ∑ a, loc4.xi x a σ) (res (⇑p) σ)) / 2 + sg true * (((φ ∘ fun σ => ∑ x, ∑ a, loc4.xi x a σ) (ng σ) + sg false * (φ ∘ fun σ => ∑ x, ∑ a, loc4.xi x a σ) (res (⇑p) (ng σ))) / 2)) / 2) = v
  --> hν : (pr (Ham (reps (Bool × Bool) U)) ν) v ≠ 0
  --> ⊢ (2 * gap U + en R) * (pr (Ham (reps (Bool × Bool) U)) ν) v ⬝ᵥ (pr (Ham (reps (Bool × Bool) U)) ν) v ≤ ν * (pr (Ham (reps (Bool × Bool) U)) ν) v ⬝ᵥ (pr (Ham (reps (Bool × Bool) U)) ν) v
  have h2 (k : Bool) := (aut_xr _).pr (reps_xr hU fun i : Bool × Bool => i.2 = k) (f := v) (by
    --> k : Bool  ⊢ (v ∘ xr fun w => decide (w.2.2 = k)) = -v
    subst hv
    --> hν : ((pr (Ham (reps (Bool × Bool) U)) ν) fun σ => (((φ ∘ fun σ => ∑ x, ∑ a, loc4.xi x a σ) σ + sg false * (φ ∘ fun σ => ∑ x, ∑ a, loc4.xi x a σ) (res (⇑p) σ)) / 2 + sg true * (((φ ∘ fun σ => ∑ x, ∑ a, loc4.xi x a σ) (ng σ) + sg false * (φ ∘ fun σ => ∑ x, ∑ a, loc4.xi x a σ) (res (⇑p) (ng σ))) / 2)) / 2) ≠ 0
    --> ⊢ (long)
    ext σ
    --> σ : V × Bool × Bool → Bool  ⊢ (long)
    cases k <;>
    · simp [Loc.xi, lin, loc4, Fintype.sum_prod_type, xr, ng, res, p, sum_add_distrib]
      ring_nf) ν
  --> h2 : ∀ (k : Bool), ((pr (Ham (reps (Bool × Bool) U)) ν) v ∘ xr fun w => decide (w.2.2 = k)) = -(pr (Ham (reps (Bool × Bool) U)) ν) v
  have h3 (k : Bool) := dot_ngi (h2 k) (false, k) (true, k)
    (by ext σ ⟨x, _ | _, j⟩ <;> simp [ngi, xr])
  --> h3 : ∀ (k : Bool), (pr (Ham (reps (Bool × Bool) U)) ν) v ⬝ᵥ (pr (Ham (reps (Bool × Bool) U)) ν) v ∘ ngi (true, k) = -((pr (Ham (reps (Bool × Bool) U)) ν) v ⬝ᵥ (pr (Ham (reps (Bool × Bool) U)) ν) v ∘ ngi (false, k))
  have := reps_le hU (pr (Ham R) ν v)
  --> this : ∑ i, (en U * (pr (Ham R) ν) v ⬝ᵥ (pr (Ham R) ν) v + gap U / 2 * ((pr (Ham R) ν) v ⬝ᵥ (pr (Ham R) ν) v - (pr (Ham R) ν) v ⬝ᵥ (pr (Ham R) ν) v ∘ ngi i)) ≤ (pr (Ham R) ν) v ⬝ᵥ (Ham (reps (Bool × Bool) U)) ((pr (Ham R) ν) v)
  rw [(Ham_symm _).pr_eig, dotProduct_smul] at this
  --> this : … ≤ ν • ((pr (Ham R) ν) v ⬝ᵥ (pr (Ham (reps (Bool × Bool) U)) ν) v)
  simp only [Fintype.sum_prod_type, Fintype.sum_bool, R, h3, en_reps] at this ⊢
  --> ⊢ (2 * gap U + ↑(Fintype.card (Bool × Bool)) * en U) * … ≤ …
  norm_num at this ⊢
  --> ⊢ (2 * gap U + 4 * en U) * … ≤ …
  linarith

end

end KT
end

section -- KT.Ineq
/-! Comparison of a graph with a subgraph, a double cover, and the two halves that a mirror cuts. -/

namespace KT

noncomputable section

open Finset Filter Topology Function

variable {V V' W : Type} [Fintype V] [DecidableEq V] [Fintype V'] [DecidableEq V']
  [Fintype W] [DecidableEq W]

structure Ferro (J : Matrix V V ℝ) : Prop where
  nonneg : ∀ x y, 0 ≤ J x y
  symm : ∀ x y, J x y = J y x
  diag : ∀ x, J x x = 0

/-- The sum of `F` over the bonds. -/
def bs (J : Matrix V V ℝ) (F : V → V → ℝ) : ℝ := ∑ x, ∑ y, J x y / 2 * F x y

def pot (J : Matrix V V ℝ) : Fn V := fun σ => bs J fun x y => sg (σ x) * sg (σ y)

def GF (J : Matrix V V ℝ) (τ : ℝ) (x y : V) : ℝ := corr (pot J) τ (Z x) (Z y)

variable {J : Matrix V V ℝ} {J' : Matrix V' V' ℝ} {τ : ℝ}

lemma Ferro.smul (h : Ferro J) {l : ℝ} (hl : 0 ≤ l) : Ferro (l • J) :=
  ⟨fun x y => mul_nonneg hl (h.nonneg x y), fun x y => by simp [h.symm x y], by simp [h.diag]⟩

lemma bs_add (J : Matrix V V ℝ) (F G) : bs J (fun x y => F x y + G x y) = bs J F + bs J G := by
  simp only [bs, mul_add, sum_add_distrib]

lemma bs_mul (J : Matrix V V ℝ) (c F) : bs J (fun x y => c * F x y) = c * bs J F := by
  simp only [bs, mul_sum, mul_left_comm c]

lemma bs_smul (J : Matrix V V ℝ) (c : ℝ) (F) : bs (c • J) F = c * bs J F := by
  simp only [bs, mul_sum, Matrix.smul_apply, smul_eq_mul, mul_div_assoc, mul_assoc]

lemma Ferro.bs_le (h : Ferro J) {F G} (e : ∀ x y, F x y ≤ G x y) : bs J F ≤ bs J G :=
  sum_le_sum fun x _ => sum_le_sum fun y _ => by have := h.nonneg x y; /-> this : 0 ≤ J x y  ⊢ J x y / 2 * F x y ≤ J x y / 2 * G x y -/ grw [e]

lemma Ferro.bs_mem (h : Ferro J) {Γ : Gauge W} {F : V → V → Fn W} (e : ∀ x y, J x y ≠ 0 → F x y ∈ Γ.K) :
    (fun σ => bs J fun x y => F x y σ) ∈ Γ.K := by
  refine Gauge.of_eq (f := ∑ x, ∑ y, (J x y / 2) • F x y) 1
    (sum_mem fun x _ => sum_mem fun y _ => ?_) (by simp [bs])
  --> x : V;  x✝¹ : x ∈ univ;  y : V;  x✝ : y ∈ univ  ⊢ (J x y / 2) • F x y ∈ Γ.K
  by_cases h0 : J x y = 0
  --> h0 : J x y = 0
  · simp [h0]
  --> h0 : ¬J x y = 0
  exact Gauge.smul_mem (by have := h.nonneg x y; positivity) (e x y h0)

lemma ev_pot (J : Matrix V V ℝ) : Ev (pot J) := by ext; /-> x✝ : V → Bool  ⊢ (pot J ∘ ng) x✝ = pot J x✝ -/ simp [pot, ng]

lemma bs_perm (p : Equiv.Perm V) (h : ∀ x y, J (p x) (p y) = J x y) (F) :
    bs J (fun x y => F (p x) (p y)) = bs J F :=
  Fintype.sum_equiv p _ _ fun x => Fintype.sum_equiv p _ _ fun y => by rw [h]

lemma pot_perm (p : Equiv.Perm V) (h : ∀ x y, J (p x) (p y) = J x y) : pot J ∘ res p = pot J :=
  funext fun σ => bs_perm p h fun x y => sg (σ x) * sg (σ y)

lemma GF_perm (p : Equiv.Perm V) (h : ∀ x y, J (p x) (p y) = J x y) (τ x y) :
    GF J τ (p x) (p y) = GF J τ x y := (aut_res p).corr (pot_perm p h) τ (Z x) (Z y)

lemma Ferro.pot_mem (h : Ferro J) : (fun σ => pot J σ + 0) ∈ (gauge1 V).K := by
  simp only [add_zero]; /-> ⊢ (fun σ => pot J σ) ∈ (gauge1 V).K -/ exact h.bs_mem fun x y _ => mul_mem (Z_mem x) (Z_mem y)

lemma Ferro.GF_nonneg (h : Ferro J) (hτ : 0 ≤ τ) (x y) : 0 ≤ GF J τ x y :=
  Gauge.corr_nonneg h.pot_mem (Z_mem x) (Z_mem y) hτ

lemma xi2 (x : V) (a σ) : loc2.xi x a σ = sg (σ (x, false)) - sg a * sg (σ (x, true)) := by
  simp [Loc.xi, lin, loc2]; /-> ⊢ -(sg a * sg (σ (x, true))) + sg (σ (x, false)) = sg (σ (x, false)) - sg a * sg (σ (x, true)) -/ ring

lemma xi4 (x : V) (a b σ) : loc4.xi x (a, b) σ = -sg (a && b) * (sg (σ (x, false, false)) -
    sg b * sg (σ (x, false, true)) - sg a * sg (σ (x, true, false)) +
    sg a * sg b * sg (σ (x, true, true))) := by
  cases a <;> cases b <;> simp [Loc.xi, lin, loc4, Fintype.sum_prod_type] <;> ring

lemma Loc.xx {I : Type} [Fintype I] [DecidableEq I] [AddGroup I] (L : Loc I) (x y : V) (a b : I) :
    L.xi x a * L.xi y b ∈ (L.gauge V).K := mul_mem (L.xi_mem x a) (L.xi_mem y b)

theorem griffiths (hJ : Ferro J) (hJ' : Ferro J') {ι : V' → V} (hι : Injective ι)
    (h : ∀ x y, J' x y ≤ J (ι x) (ι y)) (hτ : 0 ≤ τ) (x y) : GF J' τ x y ≤ GF J τ (ι x) (ι y) := by
  have e := corr_add (rep_inj false) ((rep_inj true).comp hι) (by simp [rep]) (ev_pot J) (pot J')
    (Z x) (-Z y) (od_Z (ι x)) (od_Z (ι y)) τ
  --> e : ((corr (pot J ∘ res (rep false) + pot J' ∘ res (rep true ∘ ι)) τ) (Z (ι x) ∘ res (rep false) + Z x ∘ res (rep true ∘ ι))) (Z (ι y) ∘ res (rep false) + (-Z y) ∘ res (rep true ∘ ι)) = ((corr (pot J) τ) (Z (ι x))) (Z (ι y)) + ((corr (pot J') τ) (Z x)) (-Z y)
  rw [map_neg, ← sub_eq_add_neg] at e
  --> e : … = … - ((corr (pot J') τ) (Z x)) (Z y)
  have d (x : V) : (loc2.gauge V).Dm (Z (x, false)) (Z (x, true)) :=
    ⟨Gauge.of_eq 1 (loc2.xi_mem x false) (by simp [xi2, Z]),
      Gauge.of_eq 1 (loc2.xi_mem x true) (by simp [xi2, Z])⟩
  refine sub_nonneg.1 ((Gauge.corr_nonneg (c := 0) ?_ (d (ι x)).1 (d (ι y)).2 hτ).trans_eq e)
  --> ⊢ (fun σ => (pot J ∘ res (rep false) + pot J' ∘ res (rep true ∘ ι)) σ + 0) ∈ (loc2.gauge V).K
  let F (p : V × V) : Fn (V × Bool) := (J p.1 p.2 / 2) • (Z (p.1, false) * Z (p.2, false))
  let j : V' × V' ↪ V × V := ⟨_, hι.prodMap hι⟩
  have : ∑ p, F p + ∑ p : V' × V', (J' p.1 p.2 / 2) • (Z (ι p.1, true) * Z (ι p.2, true)) ∈
      (loc2.gauge V).K := by
    rw [← sum_compl_add_sum (univ.map j), sum_map, add_assoc, ← sum_add_distrib]
    --> ⊢ ∑ i ∈ (Finset.map j univ)ᶜ, F i + ∑ x, (F (j x) + (J' x.1 x.2 / 2) • (Z (ι x.1, true) * Z (ι x.2, true))) ∈ (loc2.gauge V).K
    refine add_mem (sum_mem fun p _ => ?_) (sum_mem fun ⟨x, y⟩ _ => ?_)
    --> p : V × V;  x✝ : p ∈ (Finset.map j univ)ᶜ  ⊢ F p ∈ (loc2.gauge V).K
    · exact Gauge.smul_mem (by linarith [hJ.nonneg p.1 p.2]) ((d _).mul (d _)).mem
    --> e : (… (Z (ι x✝²) ∘ res (rep false) + Z x✝² ∘ res (rep true ∘ ι))) (Z (ι y✝) ∘ res (rep false) + (-Z y✝) ∘ res (rep true ∘ ι)) = ((corr (pot J) τ) (Z (ι x✝²))) (Z (ι y✝)) - ((corr (pot J') τ) (Z x✝²)) (Z y✝)
    --> x✝¹ : V' × V';  x✝ : (x, y) ∈ univ
    --> ⊢ F (j (x, y)) + (J' (x, y).1 (x, y).2 / 2) • (Z (ι (x, y).1, true) * Z (ι (x, y).2, true)) ∈ (loc2.gauge V).K
    have := (d (ι x)).mul (d (ι y))
    --> this : (loc2.gauge V).Dm (Z (ι x, false) * Z (ι y, false)) (Z (ι x, true) * Z (ι y, true))
    exact Gauge.of_eq (1 / 2) (add_mem (Gauge.smul_mem (hJ'.nonneg x y) this.1)
      (Gauge.smul_mem (sub_nonneg.2 (h x y)) this.mem)) fun σ => by simp [F, j]; /-> σ : V × Bool → Bool  ⊢ J (ι x) (ι y) / 2 * (Z (ι x, false) σ * Z (ι y, false) σ) + J' x y / 2 * (Z (ι x, true) σ * Z (ι y, true) σ) = 2⁻¹ * (J' x y * (Z (ι x, false) σ * Z (ι y, false) σ) + J' x y * (Z (ι x, true) σ * Z (ι y, true) σ) + (J (ι x) (ι y) - J' x y) * (Z (ι x, false) σ * Z (ι y, false) σ)) -/ ring
  exact Gauge.of_eq 1 this (by simp [Fintype.sum_prod_type, F, pot, bs, res, rep, Z])

lemma bond4 (x y : V) (i j : Bool) : (fun σ => sg (σ (x, false, i)) * sg (σ (y, false, j)) +
    sg (σ (x, false, !i)) * sg (σ (y, false, !j)) + (sg (σ (x, true, false)) * sg (σ (y, true, false)) +
    sg (σ (x, true, true)) * sg (σ (y, true, true)))) ∈ (loc4.gauge V).K := by
  refine Gauge.of_eq (1 / 4) (add_mem
    (add_mem (loc4.xx x y (false, false) (false, false)) (loc4.xx x y (true, false) (true, false)))
    (add_mem (loc4.xx x y (i, true) (j, true)) (loc4.xx x y (!i, true) (!j, true)))) fun σ => ?_
  --> σ : V × Bool × Bool → Bool
  --> ⊢ … = 1 / 4 * (loc4.xi x (false, false) * loc4.xi y (false, false) + loc4.xi x (true, false) * loc4.xi y (true, false) + (loc4.xi x (i, true) * loc4.xi y (j, true) + loc4.xi x (!i, true) * loc4.xi y (!j, true))) σ
  simp only [Pi.add_apply, Pi.mul_apply, xi4, Bool.and_true, Bool.and_false]
  cases i <;> cases j <;> simp only [sg_true, sg_false, Bool.not_true, Bool.not_false] <;> ring

theorem Ferro.even_gap [Nonempty V] (hJ : Ferro J) {f : Fn V} (he : Ev f) (h0 : gs (pot J) ⬝ᵥ f = 0) :
    Above (HL (pot J)) f (2 * gap (pot J)) := fun μ hμ => by
  --> ⊢ 2 * gap (pot J) ≤ μ
  refine (KT.even_gap (ev_pot J) ?_ ?_ ((HL_symm _).pr_eig μ f) hμ).resolve_left ?_
  --> ⊢ reps (Bool × Bool) (pot J) ∈ (loc4.gauge V).K
  · refine Gauge.of_eq 1 (hJ.bs_mem fun x y _ => bond4 x y false false) fun σ => ?_
    --> σ : V × Bool × Bool → Bool
    --> ⊢ reps (Bool × Bool) (pot J) σ = 1 * bs J fun x y => sg (σ (x, false, false)) * sg (σ (y, false, false)) + sg (σ (x, false, !false)) * sg (σ (y, false, !false)) + (sg (σ (x, true, false)) * sg (σ (y, true, false)) + sg (σ (x, true, true)) * sg (σ (y, true, true)))
    simp [bs_add, reps, Fintype.sum_prod_type, pot, res, rep]; ring
  --> ⊢ Ev ((pr (HL (pot J)) μ) f)
  · rw [Ev, pr, ← aut_ng.fnL (ev_pot J), he]
  --> ⊢ ¬μ = 0
  · rintro rfl; /-> hμ : (pr (HL (pot J)) 0) f ≠ 0  ⊢ False -/ simp [pr_zero, h0] at hμ

lemma en_pot_le (J : Matrix V V ℝ) (l l' : ℝ) :
    en (pot (l' • J)) ≤ en (pot (l • J)) - (l' - l) * bs J (GF (l • J) 0) := by
  have := en_le (pot (l' • J)) (gs (pot (l • J)))
  --> this : en (pot (l' • J)) * gs (pot (l • J)) ⬝ᵥ gs (pot (l • J)) ≤ gs (pot (l • J)) ⬝ᵥ (Ham (pot (l' • J))) (gs (pot (l • J)))
  have e (f) : Ham (pot (l' • J)) f =
      Ham (pot (l • J)) f - (l' - l) • ∑ x, ∑ y, (J x y / 2) • (Z x * Z y * f) := by
    ext; simp only [Ham_apply, pot, bs_smul, Pi.sub_apply]
    --> x✝ : V → Bool
    --> ⊢ ∑ x, (f x✝ - f (fl x x✝)) - (l' * bs J fun x y => sg (x✝ x) * sg (x✝ y)) * f x✝ = ∑ x, (f x✝ - f (fl x x✝)) - (l * bs J fun x y => sg (x✝ x) * sg (x✝ y)) * f x✝ - ((l' - l) • …) x✝
    simp [bs, Z, ← mul_assoc, ← sum_mul]; /-> ⊢ ↑(Fintype.card V) * f x✝ - ∑ x, f (fl x x✝) - (l' * ∑ x, ∑ x_1, J x x_1 / 2 * sg (x✝ x) * sg (x✝ x_1)) * f x✝ = ↑(Fintype.card V) * f x✝ - ∑ x, f (fl x x✝) - (l * ∑ x, ∑ x_1, J x x_1 / 2 * sg (x✝ x) * sg (x✝ x_1)) * f x✝ - ((l' - l) * ∑ i, ∑ i_1, J i i_1 / 2 * sg (x✝ i) * sg (x✝ i_1)) * f x✝ -/ ring
  simp only [e, Ham_gs, dotProduct_sub, dotProduct_smul, gs_norm, dotProduct_sum, smul_eq_mul,
    mul_one] at this
  --> this : en (pot (l' • J)) ≤ en (pot (l • J)) - (l' - l) * ∑ x, ∑ x_1, J x x_1 / 2 * gs (pot (l • J)) ⬝ᵥ (Z x * Z x_1 * gs (pot (l • J)))
  rw [bs]
  --> ⊢ en (pot (l' • J)) ≤ en (pot (l • J)) - (l' - l) * ∑ x, ∑ y, J x y / 2 * GF (l • J) 0 x y
  convert this using 5
  --> x✝¹ : V;  a✝¹ : x✝¹ ∈ univ;  x✝ : V;  a✝ : x✝ ∈ univ
  --> ⊢ J x✝¹ x✝ / 2 * GF (l • J) 0 x✝¹ x✝ = J x✝¹ x✝ / 2 * gs (pot (l • J)) ⬝ᵥ (Z x✝¹ * Z x✝ * gs (pot (l • J)))
  rw [GF, corr_apply, (HL_symm _).ev_zero]
  --> ⊢ J x✝¹ x✝ / 2 * (Z x✝¹ * gs (pot (l • J))) ⬝ᵥ (Z x✝ * gs (pot (l • J))) = …
  congr 1
  --> ⊢ (Z x✝¹ * gs (pot (l • J))) ⬝ᵥ (Z x✝ * gs (pot (l • J))) = gs (pot (l • J)) ⬝ᵥ (Z x✝¹ * Z x✝ * gs (pot (l • J)))
  exact sum_congr rfl fun _ _ => by simp only [Pi.mul_apply]; /-> a✝¹ : x✝³ ∈ univ;  a✝ : x✝² ∈ univ;  x✝¹ : V → Bool  ⊢ Z x✝³ x✝¹ * gs (pot (l • J)) x✝¹ * (Z x✝² x✝¹ * gs (pot (l • J)) x✝¹) = gs (pot (l • J)) x✝¹ * (Z x✝³ x✝¹ * Z x✝² x✝¹ * gs (pot (l • J)) x✝¹) -/ ring

lemma integrate {e e' d d' : ℝ → ℝ} (h : ∀ l l', e l' ≤ e l - (l' - l) * d l)
    (h' : ∀ l ε, 0 ≤ l → 0 ≤ ε → e' (l + ε) ≤ e' l - ε * d' l) (hd : ∀ l, 0 < l → l ≤ 1 → d l ≤ d' l) :
    e' 1 - e 1 ≤ e' 0 - e 0 := by
  have lim := (tendsto_const_div_atTop_nhds_zero_nat (d' 1 - d' 0)).const_add (e' 0 - e 0)
  --> lim : Tendsto (fun x => e' 0 - e 0 + (d' 1 - d' 0) / ↑x) atTop (𝓝 (e' 0 - e 0 + 0))
  rw [add_zero] at lim
  --> lim : Tendsto (fun x => e' 0 - e 0 + (d' 1 - d' 0) / ↑x) atTop (𝓝 (e' 0 - e 0))
  refine ge_of_tendsto lim <| (eventually_gt_atTop 0).mono fun n hn => ?_
  --> n : ℕ;  hn : 0 < n  ⊢ e' 1 - e 1 ≤ e' 0 - e 0 + (d' 1 - d' 0) / ↑n
  have key (k : ℕ) (hk : k ≤ n) : e' (k / n) - e (k / n) ≤ e' 0 - e 0 + (d' (k / n) - d' 0) / n := by
    induction k with
    --> hk : 0 ≤ n  ⊢ e' (↑0 / ↑n) - e (↑0 / ↑n) ≤ e' 0 - e 0 + (d' (↑0 / ↑n) - d' 0) / ↑n
    | zero => simp
    | succ k ih =>
      --> ih : k ≤ n → e' (↑k / ↑n) - e (↑k / ↑n) ≤ e' 0 - e 0 + (d' (↑k / ↑n) - d' 0) / ↑n;  hk : k + 1 ≤ n
      --> ⊢ e' (↑(k + 1) / ↑n) - e (↑(k + 1) / ↑n) ≤ e' 0 - e 0 + (d' (↑(k + 1) / ↑n) - d' 0) / ↑n
      have h1 := hd ((k + 1 : ℕ) / n) (by positivity) (div_le_one_of_le₀ (by gcongr) (by positivity))
      --> h1 : d (↑(k + 1) / ↑n) ≤ d' (↑(k + 1) / ↑n)
      rw [Nat.cast_succ, add_div] at h1 ⊢
      --> h1 : d (↑k / ↑n + 1 / ↑n) ≤ d' (↑k / ↑n + 1 / ↑n)
      --> ⊢ e' (↑k / ↑n + 1 / ↑n) - e (↑k / ↑n + 1 / ↑n) ≤ e' 0 - e 0 + (d' (↑k / ↑n + 1 / ↑n) - d' 0) / ↑n
      linear_combination ih (by omega) + h (k / n + 1 / n) (k / n) + (1 / n : ℝ) * h1 +
        h' (k / n) (1 / n) (by positivity) (by positivity)
  simpa [hn.ne'] using key n le_rfl

/-- Two sheets, labelled by `h` and exchanged by `θ`. -/
structure Sheets (V' V : Type) where
  π : V' → V
  h : V' → Bool
  θ : Equiv.Perm V'
  inj : ∀ u v, π u = π v → h u = h v → u = v
  πθ : ∀ u, π (θ u) = π u
  hθ : ∀ u, h (θ u) = !h u

namespace Sheets

variable (S : Sheets V' V)

lemma θθ (u) : S.θ (S.θ u) = u := S.inj _ _ (by simp [S.πθ]) (by simp [S.hθ])

def emb (j : Bool) (u : V') : V × Bool × Bool := (S.π u, j, S.h u)

lemma emb_inj (j) : Injective (S.emb j) := fun u v => by simpa [emb] using S.inj u v

lemma corr_pm (hθ : ∀ u v, J' (S.θ u) (S.θ v) = J' u v) (u v) :
    corr (pot J') τ (Z u + Z (S.θ u)) (Z v + Z (S.θ v)) = 2 * (GF J' τ u v + GF J' τ u (S.θ v)) ∧
    corr (pot J') τ (Z u - Z (S.θ u)) (Z v - Z (S.θ v)) = 2 * (GF J' τ u v - GF J' τ u (S.θ v)) := by
  have h1 := GF_perm S.θ hθ τ u v
  --> h1 : GF J' τ (S.θ u) (S.θ v) = GF J' τ u v
  have h2 := GF_perm S.θ hθ τ u (S.θ v)
  --> h2 : GF J' τ (S.θ u) (S.θ (S.θ v)) = GF J' τ u (S.θ v)
  simp only [θθ, GF, map_add, map_sub, LinearMap.add_apply, LinearMap.sub_apply] at *
  --> h1 : ((corr (pot J') τ) (Z (S.θ u))) (Z (S.θ v)) = ((corr (pot J') τ) (Z u)) (Z v)
  --> h2 : ((corr (pot J') τ) (Z (S.θ u))) (Z v) = ((corr (pot J') τ) (Z u)) (Z (S.θ v))  ⊢ (long)
  constructor <;> linarith

def cut (J' : Matrix V' V' ℝ) : Matrix V' V' ℝ := .of fun u v => if S.h u = S.h v then J' u v else 0

lemma ferro_cut (hJ : Ferro J') : Ferro (S.cut J') :=
  ⟨fun u v => ite_nonneg (hJ.nonneg u v) le_rfl, fun u v => if_congr eq_comm (hJ.symm u v) rfl,
    by simp [cut, hJ.diag]⟩

/-- The method of images, for a mirror. -/
theorem fold (hJ : Ferro J') (hθ : ∀ u v, J' (S.θ u) (S.θ v) = J' u v)
    (hc : ∀ u v, J' u v ≠ 0 → S.h u ≠ S.h v → v = S.θ u) (hτ : 0 ≤ τ) {u v} (hu : S.h u = false)
    (hv : S.h v = false) : GF J' τ u v ≤ GF (S.cut J') τ u v + GF J' τ u (S.θ v) := by
  have hθ' (u v) : S.cut J' (S.θ u) (S.θ v) = S.cut J' u v := by simp [cut, S.hθ, hθ]
  have od (u) := (od_Z u).sub (od_Z (S.θ u))
  --> od : ∀ (u : V'), Od (Z u - Z (S.θ u))
  have e := corr_add (S.emb_inj true) (S.emb_inj false) (by simp [emb]) (ev_pot (S.cut J')) (pot J')
    (Z u - Z (S.θ u)) (-(Z v - Z (S.θ v))) (od u) (od v) τ
  --> e : ((corr (pot (S.cut J') ∘ res (S.emb true) + pot J' ∘ res (S.emb false)) τ) ((Z u - Z (S.θ u)) ∘ res (S.emb true) + (Z u - Z (S.θ u)) ∘ res (S.emb false))) ((Z v - Z (S.θ v)) ∘ res (S.emb true) + (-(Z v - Z (S.θ v))) ∘ res (S.emb false)) = ((corr (pot (S.cut J')) τ) (Z u - Z (S.θ u))) (Z v - Z (S.θ v)) + ((corr (pot J') τ) (Z u - Z (S.θ u))) (-(Z v - Z (S.θ v)))
  rw [map_neg, (S.corr_pm hθ u v).2, (S.corr_pm hθ' u v).2] at e
  --> e : … = 2 * (GF (S.cut J') τ u v - GF (S.cut J') τ u (S.θ v)) + -(2 * (GF J' τ u v - GF J' τ u (S.θ v)))
  have := (Gauge.corr_nonneg (Γ := loc4.gauge V) (c := bs J' fun _ _ => 1) ?_ ?_ ?_ hτ).trans_eq e
  --> this : 0 ≤ 2 * (GF (S.cut J') τ u v - GF (S.cut J') τ u (S.θ v)) + -(2 * (GF J' τ u v - GF J' τ u (S.θ v)))
  · linarith [(S.ferro_cut hJ).GF_nonneg hτ u (S.θ v)]
  --> ⊢ (fun σ => (pot (S.cut J') ∘ res (S.emb true) + pot J' ∘ res (S.emb false)) σ + bs J' fun x x_1 => 1) ∈ (loc4.gauge V).K
  · let B (j) (σ : V × Bool × Bool → Bool) (u v) := sg (σ (S.emb j u)) * sg (σ (S.emb j v)) +
      sg (σ (S.emb j (S.θ u))) * sg (σ (S.emb j (S.θ v)))
    have hB {J : Matrix V' V' ℝ} (h : ∀ u v, J (S.θ u) (S.θ v) = J u v) (j σ) :
        bs J (B j σ) = 2 * pot J (res (S.emb j) σ) :=
      (bs_add _ _ _).trans <| (congrArg _ (congrFun (pot_perm S.θ h) (res (S.emb j) σ))).trans
        (two_mul _).symm
    refine Gauge.of_eq (1 / 2) (hJ.bs_mem (F := fun u v σ =>
      (if S.h u = S.h v then B true σ u v else 0) + B false σ u v + 2 * 1) fun u v h0 => ?_) fun σ => ?_
    --> hu : S.h u✝ = false;  hv : S.h v✝ = false
    --> e : (… ((Z u✝ - Z (S.θ u✝)) ∘ res (S.emb true) + (Z u✝ - Z (S.θ u✝)) ∘ res (S.emb false))) ((Z v✝ - Z (S.θ v✝)) ∘ res (S.emb true) + (-(Z v✝ - Z (S.θ v✝))) ∘ res (S.emb false)) = 2 * (GF (S.cut J') τ u✝ v✝ - GF (S.cut J') τ u✝ (S.θ v✝)) + -(2 * (GF J' τ u✝ v✝ - GF J' τ u✝ (S.θ v✝)))
    --> h0 : J' u v ≠ 0
    --> ⊢ (fun σ => (if S.h u = S.h v then B true σ u v else 0) + B false σ u v + 2 * 1) ∈ (loc4.gauge V).K
    · split_ifs with h
      --> h : S.h u = S.h v  ⊢ (fun σ => B true σ u v + B false σ u v + 2 * 1) ∈ (loc4.gauge V).K
      · refine Gauge.of_eq 1 (add_mem (bond4 (S.π u) (S.π v) (S.h v) (S.h v))
          (Gauge.const_mem zero_le_two)) fun σ => ?_
        --> σ : V × Bool × Bool → Bool
        --> ⊢ … = 1 * ((fun σ => sg (σ (S.π u, false, S.h v)) * sg (σ (S.π v, false, S.h v)) + sg (σ (S.π u, false, !S.h v)) * sg (σ (S.π v, false, !S.h v)) + (sg (σ (S.π u, true, false)) * sg (σ (S.π v, true, false)) + sg (σ (S.π u, true, true)) * sg (σ (S.π v, true, true)))) + fun x => 2) σ
        simp only [B, emb, S.πθ, S.hθ, h]
        --> ⊢ sg (σ (S.π u, true, S.h v)) * sg (σ (S.π v, true, S.h v)) + sg (σ (S.π u, true, !S.h v)) * sg (σ (S.π v, true, !S.h v)) + (… + …) + 2 * 1 = 1 * ((fun σ => sg (σ (S.π u, false, S.h v)) * sg (σ (S.π v, false, S.h v)) + sg (σ (S.π u, false, !S.h v)) * sg (σ (S.π v, false, !S.h v)) + …) + fun x => 2) σ
        cases S.h v <;> simp <;> ring
      --> h : ¬S.h u = S.h v  ⊢ (fun σ => 0 + B false σ u v + 2 * 1) ∈ (loc4.gauge V).K
      obtain rfl := hc u v h0 h
      --> hv : S.h v = false
      --> e : … ((Z v - Z (S.θ v)) ∘ res (S.emb true) + (-(Z v - Z (S.θ v))) ∘ res (S.emb false)) = 2 * (GF (S.cut J') τ u✝ v - GF (S.cut J') τ u✝ (S.θ v)) + -(2 * (GF J' τ u✝ v - GF J' τ u✝ (S.θ v)))
      --> h0 : J' u (S.θ u) ≠ 0;  h : ¬S.h u = S.h (S.θ u)
      --> ⊢ (fun σ => 0 + B false σ u (S.θ u) + 2 * 1) ∈ (loc4.gauge V).K
      have t := add_mem (loc4.xi_mem (S.π u) (false, false)) (loc4.xi_mem (S.π u) (true, false))
      --> t : loc4.xi (S.π u) (false, false) + loc4.xi (S.π u) (true, false) ∈ (loc4.gauge V).K
      refine Gauge.of_eq (1 / 4) (mul_mem t t) fun σ => ?_
      --> σ : V × Bool × Bool → Bool
      --> ⊢ 0 + B false σ u (S.θ u) + 2 * 1 = 1 / 4 * ((loc4.xi (S.π u) (false, false) + loc4.xi (S.π u) (true, false)) * (loc4.xi (S.π u) (false, false) + loc4.xi (S.π u) (true, false))) σ
      simp only [B, emb, S.πθ, S.hθ]
      --> ⊢ 0 + (sg (σ (S.π u, false, S.h u)) * sg (σ (S.π u, false, !S.h u)) + sg (σ (S.π u, false, !S.h u)) * sg (σ (S.π u, false, !!S.h u))) + 2 * 1 = …
      cases S.h u <;> simp [xi4] <;> linear_combination
        -sg_mul_self (σ (S.π u, false, false)) - sg_mul_self (σ (S.π u, false, true))
    --> σ : V × Bool × Bool → Bool
    --> ⊢ (… + bs J' fun x x_1 => 1) = 1 / 2 * bs J' fun x y => (if S.h x = S.h y then B true σ x y else 0) + B false σ x y + 2 * 1
    have : (bs J' fun u v => if S.h u = S.h v then B true σ u v else 0) = bs (S.cut J') (B true σ) := by
      simp [bs, cut, ite_div]
    rw [bs_add, bs_add, bs_mul, this, hB hθ, hB hθ']
    --> ⊢ … = 1 / 2 * (2 * pot (S.cut J') (res (S.emb true) σ) + 2 * pot J' (res (S.emb false) σ) + 2 * bs J' fun x y => 1)
    simp; /-> ⊢ (pot (S.cut J') (res (S.emb true) σ) + pot J' (res (S.emb false) σ) + bs J' fun x x_1 => 1) = 2⁻¹ * (… + 2 * bs J' fun x x_1 => 1) -/ ring
  --> ⊢ (Z u - Z (S.θ u)) ∘ res (S.emb true) + (Z u - Z (S.θ u)) ∘ res (S.emb false) ∈ (loc4.gauge V).K
  · exact Gauge.of_eq 1 (loc4.xi_mem (S.π u) (false, true)) fun σ => by
      --> σ : V × Bool × Bool → Bool  ⊢ (… + …) σ = 1 * loc4.xi (S.π u) (false, true) σ
      simp [xi4, Z, res, emb, S.πθ, S.hθ, hu]; /-> ⊢ sg (σ (S.π u, true, false)) - sg (σ (S.π u, true, true)) + (sg (σ (S.π u, false, false)) - sg (σ (S.π u, false, true))) = sg (σ (S.π u, false, false)) - sg (σ (S.π u, false, true)) + sg (σ (S.π u, true, false)) + -sg (σ (S.π u, true, true)) -/ ring
  --> ⊢ (Z v - Z (S.θ v)) ∘ res (S.emb true) + (-(Z v - Z (S.θ v))) ∘ res (S.emb false) ∈ (loc4.gauge V).K
  · exact Gauge.of_eq 1 (loc4.xi_mem (S.π v) (true, true)) fun σ => by
      --> σ : V × Bool × Bool → Bool  ⊢ (… + …) σ = 1 * loc4.xi (S.π v) (true, true) σ
      simp [xi4, Z, res, emb, S.πθ, S.hθ, hv]; /-> ⊢ sg (σ (S.π v, true, false)) - sg (σ (S.π v, true, true)) + (sg (σ (S.π v, false, true)) - sg (σ (S.π v, false, false))) = -sg (σ (S.π v, true, true)) + (sg (σ (S.π v, true, false)) - (sg (σ (S.π v, false, false)) - sg (σ (S.π v, false, true)))) -/ ring

structure Cover (J' : Matrix V' V' ℝ) (J : Matrix V V ℝ) : Prop where
  ferro : Ferro J'
  surj : Surjective S.π
  θ : ∀ u v, J' (S.θ u) (S.θ v) = J' u v
  π : ∀ u v, J (S.π u) (S.π v) = J' u v + J' u (S.θ v)

namespace Cover

variable {S} (C : S.Cover J' J)
include C

lemma smul {l : ℝ} (hl : 0 ≤ l) : S.Cover (l • J') (l • J) :=
  ⟨C.ferro.smul hl, C.surj, by simp [C.θ], by simp [C.π, mul_add]⟩

lemma sum_π (F : V → ℝ) : ∑ u, F (S.π u) = 2 * ∑ x, F x := by
  rw [← sum_fiberwise' univ S.π F, mul_sum]
  --> ⊢ ∑ j, ∑ i with S.π i = j, F j = ∑ i, 2 * F i
  refine sum_congr rfl fun x _ => ?_
  --> x : V;  x✝ : x ∈ univ  ⊢ ∑ i with S.π i = x, F x = 2 * F x
  obtain ⟨u, rfl⟩ := C.surj x
  --> u : V';  x✝ : S.π u ∈ univ  ⊢ ∑ i with S.π i = S.π u, F (S.π u) = 2 * F (S.π u)
  have : ({v | S.π v = S.π u} : Finset V') = {u, S.θ u} := by
    ext v
    --> v : V'  ⊢ v ∈ {v | S.π v = S.π u} ↔ v ∈ {u, S.θ u}
    have := S.inj v u; have := S.inj v (S.θ u); have := S.πθ u; have := S.hθ u
    --> this✝² : S.π v = S.π u → S.h v = S.h u → v = u
    --> this✝¹ : S.π v = S.π (S.θ u) → S.h v = S.h (S.θ u) → v = S.θ u;  this✝ : S.π (S.θ u) = S.π u
    --> this : S.h (S.θ u) = !S.h u
    grind
  rw [this, sum_pair fun h => by simpa [← h] using S.hθ u, two_mul]

lemma bs_π (F : V → V → ℝ) : (bs J' fun u v => F (S.π u) (S.π v)) = 2 * bs J F := by
  rw [bs, bs, ← C.sum_π]
  --> ⊢ ∑ x, ∑ y, J' x y / 2 * F (S.π x) (S.π y) = ∑ u, ∑ y, J (S.π u) y / 2 * F (S.π u) y
  refine sum_congr rfl fun u _ => mul_left_cancel₀ two_ne_zero ?_
  --> u : V';  x✝ : u ∈ univ
  --> ⊢ 2 * ∑ y, J' u y / 2 * F (S.π u) (S.π y) = 2 * ∑ y, J (S.π u) y / 2 * F (S.π u) y
  rw [← C.sum_π, two_mul]
  --> ⊢ ∑ y, J' u y / 2 * F (S.π u) (S.π y) + ∑ y, J' u y / 2 * F (S.π u) (S.π y) = ∑ u_1, J (S.π u) (S.π u_1) / 2 * F (S.π u) (S.π u_1)
  nth_rw 2 [← Equiv.sum_comp S.θ]
  --> ⊢ ∑ y, J' u y / 2 * F (S.π u) (S.π y) + ∑ i, J' u (S.θ i) / 2 * F (S.π u) (S.π (S.θ i)) = …
  simp only [C.π, S.πθ, add_div, add_mul, sum_add_distrib]

/-- The method of images. -/
theorem GF_le (hτ : 0 ≤ τ) (u v) : GF J τ (S.π u) (S.π v) ≤ GF J' τ u v + GF J' τ u (S.θ v) := by
  have e1 := corr_add (rep_inj true) (rep_inj false) (by simp [rep]) (ev_pot J) (pot J)
    (Z (S.π u)) (Z (S.π v)) (od_Z (S.π u)) (od_Z (S.π v)) τ
  --> e1 : ((corr (pot J ∘ res (rep true) + pot J ∘ res (rep false)) τ) (Z (S.π u) ∘ res (rep true) + Z (S.π u) ∘ res (rep false))) (Z (S.π v) ∘ res (rep true) + Z (S.π v) ∘ res (rep false)) = ((corr (pot J) τ) (Z (S.π u))) (Z (S.π v)) + ((corr (pot J) τ) (Z (S.π u))) (Z (S.π v))
  have od (u) := (od_Z u).add (od_Z (S.θ u))
  --> od : ∀ (u : V'), Od (Z u + Z (S.θ u))
  let d (f : Fn V) := f ∘ res (rep true) + f ∘ res (rep false)
  have e := corr_add (S.emb_inj false) (ι' := fun w : V × Bool => (w.1, true, w.2))
    (by simp [Injective]) (by simp [emb]) (ev_pot J') (d (pot J))
    (d (Z (S.π u))) (-d (Z (S.π v))) (od u) (od v) τ
  --> e : ((corr (pot J' ∘ res (S.emb false) + d (pot J) ∘ res fun w => (w.1, true, w.2)) τ) ((Z u + Z (S.θ u)) ∘ res (S.emb false) + d (Z (S.π u)) ∘ res fun w => (w.1, true, w.2))) ((Z v + Z (S.θ v)) ∘ res (S.emb false) + (-d (Z (S.π v))) ∘ res fun w => (w.1, true, w.2)) = ((corr (pot J') τ) (Z u + Z (S.θ u))) (Z v + Z (S.θ v)) + ((corr (d (pot J)) τ) (d (Z (S.π u)))) (-d (Z (S.π v)))
  rw [map_neg, (S.corr_pm C.θ u v).1, e1] at e
  --> e : … = 2 * (GF J' τ u v + GF J' τ u (S.θ v)) + -(((corr (pot J) τ) (Z (S.π u))) (Z (S.π v)) + ((corr (pot J) τ) (Z (S.π u))) (Z (S.π v)))
  have := (Gauge.corr_nonneg (Γ := loc4.gauge V) (c := 0) ?_ ?_ ?_ hτ).trans_eq e
  --> this : 0 ≤ 2 * (GF J' τ u v + GF J' τ u (S.θ v)) + -(((corr (pot J) τ) (Z (S.π u))) (Z (S.π v)) + ((corr (pot J) τ) (Z (S.π u))) (Z (S.π v)))
  · rw [GF]; /-> ⊢ ((corr (pot J) τ) (Z (S.π u))) (Z (S.π v)) ≤ GF J' τ u v + GF J' τ u (S.θ v) -/ linarith
  --> ⊢ (fun σ => (pot J' ∘ res (S.emb false) + d (pot J) ∘ res fun w => (w.1, true, w.2)) σ + 0) ∈ (loc4.gauge V).K
  · refine Gauge.of_eq (1 / 2) (C.ferro.bs_mem fun u v _ => bond4 (S.π u) (S.π v) (S.h u) (S.h v))
      fun σ => ?_
    --> σ : V × Bool × Bool → Bool
    --> ⊢ … = 1 / 2 * bs J' fun x y => sg (σ (S.π x, false, S.h x)) * sg (σ (S.π y, false, S.h y)) + sg (σ (S.π x, false, !S.h x)) * sg (σ (S.π y, false, !S.h y)) + (sg (σ (S.π x, true, false)) * sg (σ (S.π y, true, false)) + sg (σ (S.π x, true, true)) * sg (σ (S.π y, true, true)))
    have h1 := congrFun (pot_perm S.θ C.θ) (res (S.emb false) σ)
    --> h1 : (pot J' ∘ res ⇑S.θ) (res (S.emb false) σ) = pot J' (res (S.emb false) σ)
    have h2 (i) := C.bs_π fun x y => sg (σ (x, true, i)) * sg (σ (y, true, i))
    --> h2 : ∀ (i : Bool), (bs J' fun u v => sg (σ (S.π u, true, i)) * sg (σ (S.π v, true, i))) = 2 * bs J fun x y => sg (σ (x, true, i)) * sg (σ (y, true, i))
    simp only [comp, pot, res, emb, S.πθ, S.hθ, d, Pi.add_apply, bs_add, rep, h2] at h1 ⊢
    --> h1 : (bs J' fun x y => sg (σ (S.π x, false, !S.h x)) * sg (σ (S.π y, false, !S.h y))) = bs J' fun x y => sg (σ (S.π x, false, S.h x)) * sg (σ (S.π y, false, S.h y))
    --> ⊢ (long)
    linarith
  --> ⊢ ((Z u + Z (S.θ u)) ∘ res (S.emb false) + d (Z (S.π u)) ∘ res fun w => (w.1, true, w.2)) ∈ (loc4.gauge V).K
  · refine Gauge.of_eq 1 (loc4.xi_mem (S.π u) (false, false)) fun σ => ?_
    --> σ : V × Bool × Bool → Bool  ⊢ … σ = 1 * loc4.xi (S.π u) (false, false) σ
    cases h : S.h u <;> simp [xi4, Z, res, emb, S.πθ, S.hθ, d, rep, h] <;> ring
  --> ⊢ ((Z v + Z (S.θ v)) ∘ res (S.emb false) + (-d (Z (S.π v))) ∘ res fun w => (w.1, true, w.2)) ∈ (loc4.gauge V).K
  · refine Gauge.of_eq 1 (loc4.xi_mem (S.π v) (true, false)) fun σ => ?_
    --> σ : V × Bool × Bool → Bool  ⊢ … σ = 1 * loc4.xi (S.π v) (true, false) σ
    cases h : S.h v <;> simp [xi4, Z, res, emb, S.πθ, S.hθ, d, rep, h] <;> ring

theorem en_ge [Nonempty V'] :
    2 * en (pot J) ≤ en (pot J') ∧ 2 * en (pot J) + gap (pot J) ≤ en (pot J') + gap (pot J') := by
  have : Nonempty V := .map S.π ‹_›
  let ι (u : V') := (S.π u, S.h u)
  obtain ⟨h1, h2⟩ := res_lump (ι := ι) (fun u v => by simpa [ι] using S.inj u v) (pot J')
  --> h1 : en (pot J' ∘ res ι) = en (pot J');  h2 : Lump (pot J' ∘ res ι) (pot J') (res ι)
  have key (b) : reps Bool (pot J) + sg b • pot J' ∘ res ι ∈ (loc2.gauge V).K := by
    have bond (x y : V) (i j) : (fun σ => sg (σ (x, false)) * sg (σ (y, false)) +
        sg (σ (x, true)) * sg (σ (y, true)) + sg b * (sg (σ (x, i)) * sg (σ (y, j)) +
        sg (σ (x, !i)) * sg (σ (y, !j)))) ∈ (loc2.gauge V).K := by
      have p (b) : 0 ≤ 1 + sg b := by cases b <;> simp
      refine Gauge.of_eq (1 / 2) (add_mem (Gauge.smul_mem (p b) (loc2.xx x y false false))
        (Gauge.smul_mem (p (b ^^ i ^^ j)) (loc2.xx x y true true))) fun σ => ?_
      --> σ : V × Bool → Bool
      --> ⊢ … = 1 / 2 * ((1 + sg b) • (loc2.xi x false * loc2.xi y false) + (1 + sg (b ^^ i ^^ j)) • (loc2.xi x true * loc2.xi y true)) σ
      cases i <;> cases j <;> simp [xi2] <;> ring
    refine Gauge.of_eq (1 / 2) (C.ferro.bs_mem fun u v _ => bond (S.π u) (S.π v) (S.h u) (S.h v))
      fun σ => ?_
    --> σ : V × Bool → Bool
    --> ⊢ (reps Bool (pot J) + sg b • pot J' ∘ res ι) σ = 1 / 2 * bs J' fun x y => sg (σ (S.π x, false)) * sg (σ (S.π y, false)) + sg (σ (S.π x, true)) * sg (σ (S.π y, true)) + sg b * (sg (σ (S.π x, S.h x)) * sg (σ (S.π y, S.h y)) + sg (σ (S.π x, !S.h x)) * sg (σ (S.π y, !S.h y)))
    have h1 := congrFun (pot_perm S.θ C.θ) (res ι σ)
    --> h1 : (pot J' ∘ res ⇑S.θ) (res ι σ) = pot J' (res ι σ)
    have h2 (i) := C.bs_π fun x y => sg (σ (x, i)) * sg (σ (y, i))
    --> h2 : ∀ (i : Bool), (bs J' fun u v => sg (σ (S.π u, i)) * sg (σ (S.π v, i))) = 2 * bs J fun x y => sg (σ (x, i)) * sg (σ (y, i))
    simp only [comp, pot, res, ι, S.πθ, S.hθ] at h1
    --> h1 : (bs J' fun x y => sg (σ (S.π x, !S.h x)) * sg (σ (S.π y, !S.h y))) = bs J' fun x y => sg (σ (S.π x, S.h x)) * sg (σ (S.π y, S.h y))
    simp [reps, pot, res, ι, bs_add, bs_mul, rep, h2, h1]; /-> ⊢ (((bs J fun x y => sg (σ (x, true)) * sg (σ (y, true))) + bs J fun x y => sg (σ (x, false)) * sg (σ (y, false))) + sg b * bs J' fun x y => …) = 2⁻¹ * (((2 * bs J fun x y => sg (σ (x, false)) * sg (σ (y, false))) + 2 * bs J fun x y => sg (σ (x, true)) * sg (σ (y, true))) + sg b * ((bs J' fun x y => sg (σ (S.π x, S.h x)) * sg (σ (S.π y, S.h y))) + bs J' fun x y => sg (σ (S.π x, S.h x)) * sg (σ (S.π y, S.h y)))) -/ ring
  have dm : (loc2.gauge V).Dm (reps Bool (pot J)) (pot J' ∘ res ι) :=
    ⟨by simpa using key true, by simpa [sub_eq_add_neg] using key false⟩
  rw [← h1]
  --> ⊢ 2 * en (pot J) ≤ en (pot J' ∘ res ι) ∧ 2 * en (pot J) + gap (pot J) ≤ en (pot J' ∘ res ι) + gap (pot J')
  refine ⟨(diamagnetic (ev_pot J) dm (Ham_gs _) fun h => (gs_pos _ ⊥).ne' (congrFun h _)).1, ?_⟩
  --> ⊢ 2 * en (pot J) + gap (pot J) ≤ en (pot J' ∘ res ι) + gap (pot J')
  obtain ⟨w, ho, h0, hw⟩ := (gap_spec (ev_pot J')).2
  --> w : Fn V';  ho : Od w;  h0 : w ≠ 0;  hw : (HL (pot J')) w = gap (pot J') • w
  obtain ⟨F, rfl⟩ := exists_mul_gs (pot J') w
  --> F : Fn V';  ho : Od (F * gs (pot J'));  h0 : F * gs (pot J') ≠ 0
  --> hw : (HL (pot J')) (F * gs (pot J')) = gap (pot J') • (F * gs (pot J'))
  refine (diamagnetic (ev_pot J) dm (f := F ∘ res ι * gs (pot J' ∘ res ι)) ?_ fun h => h0 ?_).2
    (Od.mul_gs (funext fun σ => ?_) (funext fun σ => congrFun (ev_pot J') (res ι σ)))
  --> ⊢ (Ham (pot J' ∘ res ι)) (F ∘ res ι * gs (pot J' ∘ res ι)) = (en (pot J' ∘ res ι) + gap (pot J')) • (F ∘ res ι * gs (pot J' ∘ res ι))
  · rw [add_smul, ← sub_eq_iff_eq_add', ← HL_eq, h2.eig hw]
  --> h : F ∘ res ι * gs (pot J' ∘ res ι) = 0  ⊢ F * gs (pot J') = 0
  · ext σ
    --> σ : V' → Bool  ⊢ (F * gs (pot J')) σ = 0 σ
    obtain ⟨σ, rfl⟩ := (show Injective ι from fun u v => by
      --> u v : V'  ⊢ ι u = ι v → u = v
      simpa [ι] using S.inj u v).surjective_comp_right σ
    --> σ : V × Bool → Bool  ⊢ (F * gs (pot J')) ((fun g => g ∘ ι) σ) = 0 ((fun g => g ∘ ι) σ)
    exact mul_eq_zero_of_left ((mul_eq_zero.1 (congrFun h σ)).resolve_right (gs_pos _ _).ne') _
  --> σ : V × Bool → Bool  ⊢ ((F ∘ res ι) ∘ ng) σ = (-F ∘ res ι) σ
  · refine mul_right_cancel₀ (gs_pos (pot J') (res ι σ)).ne' ?_
    --> ⊢ ((F ∘ res ι) ∘ ng) σ * gs (pot J') (res ι σ) = (-F ∘ res ι) σ * gs (pot J') (res ι σ)
    change F (ng (res ι σ)) * _ = _
    --> ⊢ F (ng (res ι σ)) * gs (pot J') (res ι σ) = (-F ∘ res ι) σ * gs (pot J') (res ι σ)
    simpa [aut_ng.gs (ev_pot J')] using congrFun ho (res ι σ)

theorem en_le {η : ℝ} (hη : 0 ≤ η) (m : ℕ) (h : ∀ l : ℝ, 0 < l → l ≤ 1 →
    (bs J' fun u v => GF (l • J') 0 u (S.θ v)) ≤ η * (m * l ^ (m - 1))) :
    en (pot J') ≤ 2 * en (pot J) + η := by
  have := integrate (e := fun l => 2 * en (pot (l • J))) (e' := fun l => en (pot (l • J')) - η * l ^ m)
    (d := fun l => 2 * bs J (GF (l • J) 0)) (d' := fun l => bs J' (GF (l • J') 0) + η * (m * l ^ (m - 1)))
    (fun l l' => by linarith [en_pot_le J l l'])
    (fun l ε hl hε => by
      --> l ε : ℝ;  hl : 0 ≤ l;  hε : 0 ≤ ε
      --> ⊢ en (pot ((l + ε) • J')) - η * (l + ε) ^ m ≤ en (pot (l • J')) - η * l ^ m - ε * (bs J' (GF (l • J') 0) + η * (↑m * l ^ (m - 1)))
      linear_combination en_pot_le J' l (l + ε) + η * pow_add_mul_le_add_pow (b := ε) hl (by positivity) m)
    fun l h0 h1 => by
      --> l : ℝ;  h0 : 0 < l;  h1 : l ≤ 1
      --> ⊢ 2 * bs J (GF (l • J) 0) ≤ bs J' (GF (l • J') 0) + η * (↑m * l ^ (m - 1))
      grw [← h l h0 h1, ← C.bs_π, ← bs_add]
      --> ⊢ (bs J' fun u v => GF (l • J) 0 (S.π u) (S.π v)) ≤ bs J' fun x y => GF (l • J') 0 x y + GF (l • J') 0 x (S.θ y)
      exact C.ferro.bs_le ((C.smul h0.le).GF_le le_rfl)
  --> this : en (pot (1 • J')) - η * 1 ^ m - 2 * en (pot (1 • J)) ≤ en (pot (0 • J')) - η * 0 ^ m - 2 * en (pot (0 • J))
  have z {V : Type} [Fintype V] : pot (0 : Matrix V V ℝ) = 0 := by ext; /-> x✝ : V → Bool  ⊢ pot 0 x✝ = 0 x✝ -/ simp [pot, bs]
  simp only [one_smul, zero_smul, z, en_zero, one_pow] at this
  --> this : en (pot J') - η * 1 - 2 * en (pot J) ≤ 0 - η * 0 ^ m - 2 * 0
  linarith [mul_nonneg hη (pow_nonneg le_rfl m)]

end Cover

end Sheets

end

end KT
end

section -- KT.MF
/-! The two-point function is at most that of the free field. -/

namespace KT

noncomputable section

open Finset Filter Topology Function

variable {V : Type} [Fintype V] [DecidableEq V] {J : Matrix V V ℝ} {U u : Fn V} {τ ω : ℝ}

lemma Stable.super {C : Subsemiring (Fn V)} (h : Stable (HL U) C) (hu : HL U u + ω • u ∈ C)
    (hτ : 0 ≤ τ) : Real.exp (τ * ω) • u - KT.ev (HL U) τ u ∈ C := by
  rcases hτ.eq_or_lt with rfl | hτ
  --> hτ : 0 ≤ 0  ⊢ Real.exp (0 * ω) • u - (KT.ev (HL U) 0) u ∈ C
  · simp [(HL_symm U).ev_zero]
  --> hτ : 0 < τ
  refine h.closed.mem_of_tendsto
    (((tendsto_euler _).smul_const u).sub ((HL_symm U).tendsto_pow τ u)) ?_
  --> ⊢ ∀ᶠ (x : ℕ) in atTop, (1 + τ * ω / ↑x) ^ x • u - ((1 - (τ / ↑x) • HL U) ^ x) u ∈ ↑C
  have : ∀ᶠ ε : ℝ in 𝓝[>] 0, ∀ n : ℕ, (1 + ε * ω) ^ n • u - ((1 - ε • HL U) ^ n) u ∈ C := by
    filter_upwards [tendsto_inv_nhdsGT_zero.eventually h.step, self_mem_nhdsWithin,
      tendsto_inv_nhdsGT_zero.eventually_gt_atTop (-ω)] with ε h1 (h2 : 0 < ε) h3 n
    --> ε : ℝ;  h1 : ∀ v ∈ ↑C, ε⁻¹ • v - (HL U) v ∈ ↑C;  h2 : 0 < ε;  h3 : -ω < ε⁻¹;  n : ℕ
    have h4 : 0 < 1 + ε * ω := by linear_combination ε * h3 + mul_inv_cancel₀ h2.ne'
    induction n with
    --> ⊢ (1 + ε * ω) ^ 0 • u - ((1 - ε • HL U) ^ 0) u ∈ C
    | zero => simp
    | succ n ih =>
      --> ih : (1 + ε * ω) ^ n • u - ((1 - ε • HL U) ^ n) u ∈ C
      --> ⊢ (1 + ε * ω) ^ (n + 1) • u - ((1 - ε • HL U) ^ (n + 1)) u ∈ C
      have := h.smul _ h2 _ (h1 _ ih)
      --> this : ε • (ε⁻¹ • ((1 + ε * ω) ^ n • u - ((1 - ε • HL U) ^ n) u) - (HL U) ((1 + ε * ω) ^ n • u - ((1 - ε • HL U) ^ n) u)) ∈ ↑C
      rw [← step_eq h2] at this
      --> this : (1 - ε • HL U) ((1 + ε * ω) ^ n • u - ((1 - ε • HL U) ^ n) u) ∈ ↑C
      convert add_mem this (h.smul _ (mul_pos (pow_pos h4 n) h2) _ hu) using 1
      --> ⊢ … = (1 - ε • HL U) ((1 + ε * ω) ^ n • u - ((1 - ε • HL U) ^ n) u) + ((1 + ε * ω) ^ n * ε) • ((HL U) u + ω • u)
      simp only [pow_succ', Module.End.mul_apply, map_sub, map_smul, LinearMap.sub_apply,
        LinearMap.smul_apply, Module.End.one_apply]
      --> ⊢ ((1 + ε * ω) * (1 + ε * ω) ^ n) • u - (((1 - ε • HL U) ^ n) u - ε • (HL U) (((1 - ε • HL U) ^ n) u)) = (1 + ε * ω) ^ n • (u - ε • (HL U) u) - (((1 - ε • HL U) ^ n) u - ε • (HL U) (((1 - ε • HL U) ^ n) u)) + …
      module
  exact ((tendsto_step hτ).eventually this).mono fun n hn => by rw [mul_div_right_comm]; /-> n : ℕ;  hn : ∀ (n_1 : ℕ), (1 + τ / ↑n * ω) ^ n_1 • u - ((1 - (τ / ↑n) • HL U) ^ n_1) u ∈ C  ⊢ (1 + τ / ↑n * ω) ^ n • u - ((1 - (τ / ↑n) • HL U) ^ n) u ∈ ↑C -/ exact hn n

lemma Stable.resolvent {C : Subsemiring (Fn V)} (h : Stable (HL U) C) (hω : 0 < ω)
    (hu : HL U u + ω • u ∈ C) : u ∈ C := by
  have := ((Real.tendsto_exp_neg_atTop_nhds_zero.comp (tendsto_id.atTop_mul_const hω)).smul
    ((HL_symm U).tendsto_pr (above_zero U u))).const_sub u
  --> this : Tendsto (fun x => u - ((fun x => Real.exp (-x)) ∘ fun x => id x * ω) x • Real.exp (x * 0) • (KT.ev (HL U) x) u) atTop (𝓝 (u - 0 • (KT.pr (HL U) 0) u))
  rw [zero_smul, sub_zero] at this
  --> this : Tendsto … atTop (𝓝 u)
  refine h.closed.mem_of_tendsto this <| (eventually_ge_atTop 0).mono fun τ hτ => ?_
  --> τ : ℝ;  hτ : 0 ≤ τ
  --> ⊢ u - ((fun x => Real.exp (-x)) ∘ fun x => id x * ω) τ • Real.exp (τ * 0) • (KT.ev (HL U) τ) u ∈ ↑C
  simpa [smul_sub, smul_smul, ← Real.exp_add] using
    h.smul _ (Real.exp_pos (-(τ * ω))) _ (h.super hu hτ)

/-- A linear combination of the spins. -/
def Zs (f : V → ℝ) : Fn V := ∑ y, f y • Z y

lemma Zs_apply (f : V → ℝ) (σ) : Zs f σ = ∑ y, f y * sg (σ y) := by simp [Zs, Z]

lemma od_Zs (f : V → ℝ) : Od (Zs f) := by ext; /-> x✝ : V → Bool  ⊢ (Zs f ∘ ng) x✝ = (-Zs f) x✝ -/ simp [Zs_apply, ng]

lemma sg_fl (x y : V) (σ) : sg (fl x σ y) = sg (σ y) - if y = x then 2 * sg (σ x) else 0 := by
  by_cases h : y = x <;> simp [fl, h]; /-> h : y = x  ⊢ -sg (σ x) = sg (σ x) - 2 * sg (σ x) -/ ring

lemma Zs_fl (f : V → ℝ) (x σ) : Zs f (fl x σ) = Zs f σ - f x * (2 * sg (σ x)) := by
  simp [Zs_apply, sg_fl, mul_sub]

lemma Ferro.pot_fl (h : Ferro J) (x σ) : pot J (fl x σ) = pot J σ - 2 * sg (σ x) * Zs (J x) σ := by
  have e (σ) : pot J σ = Zs (fun y => Zs (J y) σ) σ / 2 := by
    simp only [pot, bs, Zs_apply, sum_mul, sum_div]
    --> ⊢ ∑ x, ∑ x_1, J x x_1 / 2 * (sg (σ x) * sg (σ x_1)) = ∑ x, ∑ i, J x i * sg (σ i) * sg (σ x) / 2
    exact sum_congr rfl fun _ _ => sum_congr rfl fun _ _ => by ring
  have e' : Zs (fun y => Zs (J y) σ - J y x * (2 * sg (σ x))) σ =
      Zs (fun y => Zs (J y) σ) σ - 2 * sg (σ x) * Zs (J x) σ := by
    rw [Zs_apply, Zs_apply, Zs_apply, mul_sum, ← sum_sub_distrib]
    --> ⊢ ∑ y, (Zs (J y) σ - J y x * (2 * sg (σ x))) * sg (σ y) = ∑ x_1, (Zs (J x_1) σ * sg (σ x_1) - 2 * sg (σ x) * (J x x_1 * sg (σ x_1)))
    exact sum_congr rfl fun y _ => by rw [h.symm y x]; /-> y : V;  x✝ : y ∈ univ  ⊢ (Zs (J y) σ - J x y * (2 * sg (σ x))) * sg (σ y) = Zs (J y) σ * sg (σ y) - 2 * sg (σ x) * (J x y * sg (σ y)) -/ ring
  simp only [e, Zs_fl, h.diag, e']; /-> ⊢ (Zs (fun y => Zs (J y) σ) σ - 2 * sg (σ x) * Zs (J x) σ - (Zs (J x) σ - 0 * (2 * sg (σ x))) * (2 * sg (σ x))) / 2 = Zs (fun y => Zs (J y) σ) σ / 2 - 2 * sg (σ x) * Zs (J x) σ -/ ring

lemma HL_Z (U : Fn V) (x : V) : HL U (Z x * gs U) = (2 : ℝ) • (Z x * gs U ∘ fl x) := by
  ext; simp [HL_mul, Z, sg_fl]; /-> x✝ : V → Bool  ⊢ gs U (fl x x✝) * (2 * sg (x✝ x)) = 2 * (sg (x✝ x) * gs U (fl x x✝)) -/ ring

lemma Ferro.HL_HL_Z (h : Ferro J) (x : V) : HL (pot J) (HL (pot J) (Z x * gs (pot J))) =
    (4 : ℝ) • (Z x * gs (pot J) - (Zs (J x) * gs (pot J)) ∘ fl x) := by
  ext σ
  --> σ : V → Bool
  --> ⊢ (HL (pot J)) ((HL (pot J)) (Z x * gs (pot J))) σ = (4 • (Z x * gs (pot J) - (Zs (J x) * gs (pot J)) ∘ fl x)) σ
  have := congrFun (HL_Z (pot J) x) (fl x σ)
  --> this : (HL (pot J)) (Z x * gs (pot J)) (fl x σ) = (2 • (Z x * gs (pot J) ∘ fl x)) (fl x σ)
  rw [HL_Z, map_smul]
  --> ⊢ (2 • (HL (pot J)) (Z x * gs (pot J) ∘ fl x)) σ = (4 • (Z x * gs (pot J) - (Zs (J x) * gs (pot J)) ∘ fl x)) σ
  simp [HL, Ham_apply, Z, fl_comm _ x, h.pot_fl, Zs_fl, h.diag, sum_add_distrib] at this ⊢
  --> this : -(↑(Fintype.card V) * (sg (σ x) * gs (pot J) (fl x σ))) + ∑ x_1, sg (fl x_1 σ x) * gs (pot J) (fl x (fl x_1 σ)) + (pot J σ - 2 * sg (σ x) * Zs (J x) σ + en (pot J)) * (sg (σ x) * gs (pot J) (fl x σ)) = -(2 * (sg (σ x) * gs (pot J) σ))
  --> ⊢ 2 * (↑(Fintype.card V) * (sg (σ x) * gs (pot J) (fl x σ)) - ∑ x_1, sg (fl x_1 σ x) * gs (pot J) (fl x (fl x_1 σ)) - (pot J σ + en (pot J)) * (sg (σ x) * gs (pot J) (fl x σ))) = 4 * (sg (σ x) * gs (pot J) σ - Zs (J x) σ * gs (pot J) (fl x σ))
  linear_combination -2 * this - 4 * Zs (J x) σ * gs (pot J) (fl x σ) * sg_mul_self (σ x)

lemma dot_HL_Z (U : Fn V) (x y : V) : (Z x * gs U) ⬝ᵥ HL U (Z y * gs U) ≤ if x = y then 2 else 0 := by
  rw [HL_Z, ← mul_one (ite _ _ _), ← gs_norm U, dotProduct, dotProduct, mul_sum]
  --> ⊢ ∑ i, (Z x * gs U) i * (2 • (Z y * gs U ∘ fl y)) i ≤ ∑ i, (if x = y then 2 else 0) * (gs U i * gs U i)
  refine sum_le_of_fl y fun σ => ?_
  --> σ : V → Bool
  --> ⊢ (Z x * gs U) σ * (2 • (Z y * gs U ∘ fl y)) σ + (Z x * gs U) (fl y σ) * (2 • (Z y * gs U ∘ fl y)) (fl y σ) ≤ (if x = y then 2 else 0) * (gs U σ * gs U σ) + (if x = y then 2 else 0) * (gs U (fl y σ) * gs U (fl y σ))
  by_cases h : x = y
  --> h : x = y
  · cases e : σ y <;> simp [Z, h, e] <;> linarith [sq_nonneg (gs U σ - gs U (fl y σ))]
  --> h : ¬x = y
  · simp [Z, h, fl_ne h]; /-> ⊢ sg (σ x) * gs U σ * (2 * (sg (σ y) * gs U (fl y σ))) ≤ sg (σ x) * gs U (fl y σ) * (2 * (sg (σ y) * gs U σ)) -/ linarith

theorem Ferro.mean_field (h : Ferro J) {f : V → ℝ} {w : ℝ} (hw : 0 < w) (h0 : ∀ x, 0 ≤ f x)
    (hf : ∀ x, ∑ y, J x y * f y ≤ (1 - w ^ 2) * f x) (hτ : 0 ≤ τ) (x : V) :
    ∑ y, f y * GF J τ x y ≤ Real.exp (-(τ * (2 * w))) * (f x / w) := by
  have st := Gauge.stable h.pot_mem
  --> st : Stable (HL (pot J)) ↑(gauge1 V).Kb
  have mem {f : V → ℝ} (h0 : ∀ x, 0 ≤ f x) : Zs f * gs (pot J) ∈ (gauge1 V).Kb :=
    Gauge.mul_gs_mem h.pot_mem (sum_mem fun x _ => Gauge.smul_mem (h0 x) (Z_mem x))
  have h1 : HL (pot J) (Zs f * gs (pot J)) + (-(2 * w)) • (Zs f * gs (pot J)) ∈ (gauge1 V).Kb := by
    refine st.resolvent (ω := 2 * w) (by positivity) ?_
    --> ⊢ (HL (pot J)) ((HL (pot J)) (Zs f * gs (pot J)) + -(2 * w) • (Zs f * gs (pot J))) + (2 * w) • ((HL (pot J)) (Zs f * gs (pot J)) + -(2 * w) • (Zs f * gs (pot J))) ∈ (gauge1 V).Kb
    have := st.smul 4 four_pos _ <| add_mem (mem fun x => sub_nonneg.2 (hf x))
      (sum_mem (t := univ) fun x _ => mul_mem (Gauge.toKb (Gauge.const_mem (h0 x)))
        (sub_fl_mem (mem (h.nonneg x)) x))
    --> this : 4 • ((Zs fun x => (1 - w ^ 2) * f x - ∑ y, J x y * f y) * gs (pot J) + ∑ c, (fun x => f c) * (Zs (J c) * gs (pot J) - (Zs (J c) * gs (pot J)) ∘ fl c)) ∈ ↑(gauge1 V).Kb
    have e : Zs (fun x => (1 - w ^ 2) * f x - ∑ y, J x y * f y) =
        (1 - w ^ 2) • Zs f - ∑ y, f y • Zs (J y) := by
      simp only [Zs, sub_smul _ (∑ _, _), sum_sub_distrib, smul_sum, sum_smul, smul_smul]
      --> ⊢ ∑ x, ((1 - w ^ 2) * f x) • Z x - ∑ x, ∑ i, (J x i * f i) • Z x = ∑ x, ((1 - w ^ 2) * f x) • Z x - ∑ y, ∑ x, (f y * J y x) • Z x
      rw [sum_comm]
      --> ⊢ ∑ x, ((1 - w ^ 2) * f x) • Z x - ∑ y, ∑ x, (J x y * f y) • Z x = …
      congr! 4; /-> a✝¹ : x✝¹ ∈ univ;  a✝ : x✝ ∈ univ  ⊢ J x✝ x✝¹ * f x✝¹ = f x✝¹ * J x✝¹ x✝ -/ rw [h.symm, mul_comm]
    convert! this using 1
    --> ⊢ … = 4 • ((Zs fun x => (1 - w ^ 2) * f x - ∑ y, J x y * f y) * gs (pot J) + ∑ c, (fun x => f c) * (Zs (J c) * gs (pot J) - (Zs (J c) * gs (pot J)) ∘ fl c))
    have c (a : ℝ) (v : Fn V) : (fun _ => a) * v = a • v := rfl
    --> c : ∀ (a : ℝ) (v : Fn V), (fun x => a) * v = a • v
    rw [e, Zs]
    --> ⊢ (HL (pot J)) ((HL (pot J)) ((∑ y, f y • Z y) * gs (pot J)) + -(2 * w) • ((∑ y, f y • Z y) * gs (pot J))) + (2 * w) • ((HL (pot J)) ((∑ y, f y • Z y) * gs (pot J)) + -(2 * w) • ((∑ y, f y • Z y) * gs (pot J))) = 4 • (((1 - w ^ 2) • ∑ y, f y • Z y - ∑ y, f y • Zs (J y)) * gs (pot J) + …)
    simp only [map_add, map_smul, sub_mul, sum_mul, smul_mul_assoc, map_sum, h.HL_HL_Z, c,
      smul_comm (f _) (4 : ℝ), ← smul_sum, smul_sub, sum_sub_distrib]
    --> ⊢ 4 • ∑ x, f x • (Z x * gs (pot J)) - 4 • ∑ x, f x • (Zs (J x) * gs (pot J)) ∘ fl x + -(2 * w) • ∑ x, f x • (HL (pot J)) (Z x * gs (pot J)) + (2 * w) • (∑ x, f x • (HL (pot J)) (Z x * gs (pot J)) + -(2 * w) • ∑ x, f x • (Z x * gs (pot J))) = 4 • ((1 - w ^ 2) • ∑ x, f x • (Z x * gs (pot J)) - ∑ x, f x • (Zs (J x) * gs (pot J)) + (∑ x, f x • (Zs (J x) * gs (pot J)) - ∑ x, f x • (Zs (J x) * gs (pot J)) ∘ fl x))
    module
  have hx := Gauge.mul_gs_mem h.pot_mem (Z_mem x)
  --> hx : Z x * gs (pot J) ∈ (gauge1 V).Kb
  have h2 := Gauge.dot_nonneg hx (st.super h1 hτ)
  --> h2 : 0 ≤ (Z x * gs (pot J)) ⬝ᵥ (Real.exp (τ * -(2 * w)) • (Zs f * gs (pot J)) - (ev (HL (pot J)) τ) (Zs f * gs (pot J)))
  have h3 := Gauge.dot_nonneg hx h1
  --> h3 : 0 ≤ (Z x * gs (pot J)) ⬝ᵥ ((HL (pot J)) (Zs f * gs (pot J)) + -(2 * w) • (Zs f * gs (pot J)))
  have h4 : (Z x * gs (pot J)) ⬝ᵥ HL (pot J) (Zs f * gs (pot J)) ≤ f x * 2 := by
    simpa [Zs, sum_mul, dotProduct_sum] using sum_le_sum (s := univ) fun y _ =>
      mul_le_mul_of_nonneg_left (dot_HL_Z (pot J) x y) (h0 y)
  rw [dotProduct_sub, sub_nonneg, ← corr_apply, dotProduct_smul, mul_neg] at h2
  --> h2 : ((corr (pot J) τ) (Z x)) (Zs f) ≤ Real.exp (-(τ * (2 * w))) • ((Z x * gs (pot J)) ⬝ᵥ (Zs f * gs (pot J)))
  rw [dotProduct_add, dotProduct_smul, smul_eq_mul] at h3
  --> h3 : 0 ≤ (Z x * gs (pot J)) ⬝ᵥ (HL (pot J)) (Zs f * gs (pot J)) + -(2 * w) * (Z x * gs (pot J)) ⬝ᵥ (Zs f * gs (pot J))
  refine le_trans (by simp [Zs, GF]) (h2.trans (mul_le_mul_of_nonneg_left ?_ (Real.exp_pos _).le))
  --> ⊢ (Z x * gs (pot J)) ⬝ᵥ (Zs f * gs (pot J)) ≤ f x / w
  rw [le_div_iff₀ hw]
  --> ⊢ (Z x * gs (pot J)) ⬝ᵥ (Zs f * gs (pot J)) * w ≤ f x
  linarith

end

end KT
end

section -- KT.Rates
/-! The flip rates of the ground-state Markov chain are monotone. -/

namespace KT

noncomputable section

open Finset Filter Topology Function

variable {V : Type} [Fintype V] [DecidableEq V] {J : Matrix V V ℝ} {U : Fn V} {p : V → V → ℝ}

def rate (U : Fn V) (x : V) : Fn V := fun σ => gs U (fl x σ) / gs U σ

lemma rate_pos (U : Fn V) (x σ) : 0 < rate U x σ := div_pos (gs_pos _ _) (gs_pos _ _)

lemma rate_fl (U : Fn V) (x σ) : rate U x (fl x σ) = (rate U x σ)⁻¹ := by simp [rate]

lemma sum_rate (U : Fn V) (σ) : ∑ x, rate U x σ = Fintype.card V - en U - U σ := by
  simp [rate, ← sum_div, local_en, (gs_pos U σ).ne']

def Near (p a b : ℝ) : Prop := a ≤ b ∧ (1 - p) * b ≤ a

def CB (U : Fn V) (x y : V) (p : ℝ) : Prop :=
  ∀ σ, σ x = false → σ y = false → Near p (rate U x σ) (rate U x (fl y σ))

lemma CB.mono {x y : V} {a b : ℝ} (h : CB U x y a) (e : a ≤ b) : CB U x y b := fun σ hx hy =>
  (h σ hx hy).imp_right (le_trans (by have := rate_pos U x (fl y σ); /-> this : 0 < rate U x (fl y σ)  ⊢ (1 - b) * rate U x (fl y σ) ≤ (1 - a) * rate U x (fl y σ) -/ gcongr))

def Hess (U : Fn V) (p : V → V → ℝ) : Prop := ∀ x y, x ≠ y → CB U x y (p x y)

lemma fl_le {σ : V → Bool} {x} (h : σ x = true) : fl x σ ≤ σ := fun y => by
  --> ⊢ fl x σ y ≤ σ y
  by_cases e : y = x <;> simp [fl, e, h]

lemma le_fl {σ : V → Bool} {x} (h : σ x = false) : σ ≤ fl x σ := fun y => by
  --> ⊢ σ y ≤ fl x σ y
  by_cases e : y = x <;> simp [fl, e, h]

namespace Hess

variable (h : Hess U p)
include h

lemma up {x y σ} (hxy : x ≠ y) (hx : σ x = true) (hy : σ y = false) :
    Near (p x y) (rate U x (fl y σ)) (rate U x σ) := by
  have := h x y hxy (fl x σ) (by simpa) (by rwa [fl_ne hxy.symm])
  --> this : Near (p x y) (rate U x (fl x σ)) (rate U x (fl y (fl x σ)))
  have a := rate_pos U x σ
  --> a : 0 < rate U x σ
  have b := rate_pos U x (fl y σ)
  --> b : 0 < rate U x (fl y σ)
  rwa [fl_comm y, rate_fl, rate_fl, Near, inv_le_inv₀ a b, mul_inv_le_iff₀ b, le_inv_mul_iff₀' a] at this

lemma mono {σ η : V → Bool} {x} (e : σ ≤ η) (hx : σ x = η x) :
    sg (σ x) * rate U x η ≤ sg (σ x) * rate U x σ := by
  refine (fl_induct (P := fun ρ => ρ x = σ x ∧ sg (σ x) * rate U x ρ ≤ sg (σ x) * rate U x σ)
    ⟨rfl, le_rfl⟩ η fun ρ y h1 h2 ⟨h3, h4⟩ => ?_).2
  --> ρ : V → Bool;  y : V;  h1 : ρ y = σ y;  h2 : σ y ≠ η y
  --> x✝ : ρ x = σ x ∧ sg (σ x) * rate U x ρ ≤ sg (σ x) * rate U x σ;  h3 : ρ x = σ x
  --> h4 : sg (σ x) * rate U x ρ ≤ sg (σ x) * rate U x σ
  --> ⊢ fl y ρ x = σ x ∧ sg (σ x) * rate U x (fl y ρ) ≤ sg (σ x) * rate U x σ
  have hxy : x ≠ y := fun e => h2 (e ▸ hx)
  have hy : ρ y = false := h1.trans (Bool.lt_iff.1 ((e y).lt_of_ne h2)).1
  refine ⟨by rwa [fl_ne hxy], le_trans ?_ h4⟩
  --> ⊢ sg (σ x) * rate U x (fl y ρ) ≤ sg (σ x) * rate U x ρ
  cases h5 : σ x
  --> h5 : σ x = false  ⊢ sg false * rate U x (fl y ρ) ≤ sg false * rate U x ρ
  · simpa using (h x y hxy ρ (h3.trans h5) hy).1
  --> h5 : σ x = true  ⊢ sg true * rate U x (fl y ρ) ≤ sg true * rate U x ρ
  · simpa using (h.up hxy (h3.trans h5) hy).1

lemma le_rate (hU : Ev U) (x σ) : rate U x ⊤ ≤ rate U x σ := by
  have key (σ) (e : σ x = true) : rate U x ⊤ ≤ rate U x σ := by simpa [e] using h.mono le_top e
  cases e : σ x
  --> e : σ x = false
  · refine (key (ng σ) (by simpa [ng])).trans_eq ?_
    --> ⊢ rate U x (ng σ) = rate U x σ
    rw [rate, show fl x (ng σ) = ng (fl x σ) by ext; simp only [fl, ng]; /-> ⊢ (if x✝ = x then !!σ x✝ else !σ x✝) = !if x✝ = x then !σ x✝ else σ x✝ -/ split_ifs <;> rfl,
      aut_ng.gs hU, aut_ng.gs hU, rate]
  --> e : σ x = true
  · exact key σ e

lemma stable : Stable (HL U) {v | Monotone (v / gs U)} := by
  refine ⟨isClosed_monotone.preimage (continuous_pi fun σ => (continuous_apply σ).div_const _),
    fun c hc v hv σ η e => by simpa [mul_div_assoc, hc] using hv e, ?_⟩
  --> ⊢ ∀ᶠ (c : ℝ) in atTop, ∀ v ∈ {v | Monotone (v / gs U)}, c • v - (HL U) v ∈ {v | Monotone (v / gs U)}
  filter_upwards [eventually_all.2 fun σ => eventually_ge_atTop (2 * ∑ x, rate U x σ)] with c hc v hv σ η e
  --> c : ℝ;  hc : ∀ (i : V → Bool), 2 * ∑ x, rate U x i ≤ c;  v : (V → Bool) → ℝ;  hv : Monotone (v / gs U)
  --> σ η : V → Bool;  e : σ ≤ η  ⊢ ((c • v - (HL U) v) / gs U) σ ≤ ((c • v - (HL U) v) / gs U) η
  obtain ⟨f, rfl⟩ := exists_mul_gs U v
  --> f : Fn V;  hv : Monotone (f * gs U / gs U)
  --> ⊢ ((c • (f * gs U) - (HL U) (f * gs U)) / gs U) σ ≤ ((c • (f * gs U) - (HL U) (f * gs U)) / gs U) η
  have hf : Monotone f := fun σ η e => by simpa [(gs_pos U _).ne'] using hv e
  have e1 (σ) : ((c • (f * gs U) - HL U (f * gs U)) / gs U) σ =
      c * f σ - ∑ x, rate U x σ * (f σ - f (fl x σ)) := by
    simp [HL_mul, sub_div, sum_div, rate, ← mul_assoc, (gs_pos U _).ne', div_mul_eq_mul_div]
  have e2 (x) : rate U x η * (f η - f (fl x η)) ≤
      rate U x σ * (f σ - f (fl x σ)) + (rate U x σ + rate U x η) * (f η - f σ) := by
    have a := rate_pos U x σ
    --> a : 0 < rate U x σ
    have b := rate_pos U x η
    --> b : 0 < rate U x η
    have m {σ' η' : V → Bool} (hx : σ' x ≤ η' x) (hy : ∀ y ≠ x, σ' y = σ y ∧ η' y = η y) : f σ' ≤ f η' :=
      hf fun y => by by_cases y = x <;> simp [*, e y]
    by_cases hx : σ x = η x
    --> hx : σ x = η x
    · have m1 := h.mono e hx
      --> m1 : sg (σ x) * rate U x η ≤ sg (σ x) * rate U x σ
      have := mul_nonneg b.le (sub_nonneg.2 (hf e))
      --> this : 0 ≤ rate U x η * (f η - f σ)
      have m2 := @m (fl x σ) (fl x η) (by simp [hx]) (by simp +contextual [fl])
      --> m2 : f (fl x σ) ≤ f (fl x η)
      cases hη : η x <;> simp only [hx, hη, sg_true, sg_false] at m1
      --> hη : η x = false;  m1 : -1 * rate U x η ≤ -1 * rate U x σ
      · linarith [mul_nonneg a.le (sub_nonneg.2 m2),
          mul_nonneg (sub_nonneg.2 m1) (sub_nonneg.2 (hf (le_fl hη)))]
      --> hη : η x = true;  m1 : 1 * rate U x η ≤ 1 * rate U x σ
      · linarith [mul_nonneg a.le (sub_nonneg.2 m2),
          mul_nonneg (sub_nonneg.2 m1) (sub_nonneg.2 (hf (fl_le hη)))]
    --> hx : ¬σ x = η x
    have m1 := @m σ (fl x η) (by simp [Bool.eq_not.2 hx]) (by simp +contextual [fl])
    --> m1 : f σ ≤ f (fl x η)
    have m2 := @m (fl x σ) η (by simp [Bool.eq_not.2 hx]) (by simp +contextual [fl])
    --> m2 : f (fl x σ) ≤ f η
    linear_combination rate U x η * m1 + rate U x σ * m2
  have e3 := sum_le_sum (s := univ) fun x _ => e2 x
  --> e3 : ∑ i, rate U i η * (f η - f (fl i η)) ≤ ∑ i, (rate U i σ * (f σ - f (fl i σ)) + (rate U i σ + rate U i η) * (f η - f σ))
  rw [sum_add_distrib, ← sum_mul, sum_add_distrib] at e3
  --> e3 : … ≤ ∑ x, rate U x σ * (f σ - f (fl x σ)) + (∑ x, rate U x σ + ∑ x, rate U x η) * (f η - f σ)
  rw [e1, e1]
  --> ⊢ c * f σ - ∑ x, rate U x σ * (f σ - f (fl x σ)) ≤ c * f η - ∑ x, rate U x η * (f η - f (fl x η))
  linarith [mul_nonneg (sub_nonneg.2 (hc σ)) (sub_nonneg.2 (hf e)),
    mul_nonneg (sub_nonneg.2 (hc η)) (sub_nonneg.2 (hf e))]

/-- The magnetisation couples the ground state to the first excited state. -/
theorem overlap [Nonempty V] (hU : Ev U) : pr (HL U) (gap U) (Zs 1 * gs U) ≠ 0 := fun e => by
  --> ⊢ False
  obtain ⟨hA, w, ho, h0, hw⟩ := gap_spec hU
  --> hA : ∀ (w : Fn V), Od w → Above (HL U) w (gap U);  w : Fn V;  ho : Od w;  h0 : w ≠ 0
  --> hw : (HL U) w = gap U • w
  have key {w} (ho : Od w) (hw : HL U w = gap U • w) : Monotone (w / gs U) := by
    have sm : StrictMono (Zs (1 : V → ℝ)) := fun σ η e => by
      --> σ η : V → Bool;  e : σ < η  ⊢ Zs 1 σ < Zs 1 η
      have s : StrictMono sg := by simp [StrictMono, Bool.lt_iff]
      obtain ⟨e, x, hx⟩ := Pi.lt_def.1 e
      --> e : σ ≤ η;  x : V;  hx : σ x < η x
      simpa [Zs_apply] using sum_lt_sum (fun x _ => s.monotone (e x)) ⟨x, mem_univ x, s hx⟩
    have : ∀ᶠ c : ℝ in atTop, Monotone ((c • (Zs 1 * gs U) + w) / gs U) := by
      simp only [monotone_iff_forall_lt, eventually_all]
      --> ⊢ ∀ (i i_1 : V → Bool), i < i_1 → ∀ᶠ (x : ℝ) in atTop, ((x • (Zs 1 * gs U) + w) / gs U) i ≤ ((x • (Zs 1 * gs U) + w) / gs U) i_1
      intro σ η e
      --> σ η : V → Bool;  e : σ < η
      --> ⊢ ∀ᶠ (x : ℝ) in atTop, ((x • (Zs 1 * gs U) + w) / gs U) σ ≤ ((x • (Zs 1 * gs U) + w) / gs U) η
      filter_upwards [(tendsto_id.atTop_mul_const (sub_pos.2 (sm e))).eventually_ge_atTop
        (w σ / gs U σ - w η / gs U η)] with c hc
      --> c : ℝ;  hc : w σ / gs U σ - w η / gs U η ≤ id c * (Zs 1 η - Zs 1 σ)
      --> ⊢ ((c • (Zs 1 * gs U) + w) / gs U) σ ≤ ((c • (Zs 1 * gs U) + w) / gs U) η
      simp [add_div, ← mul_assoc, (gs_pos U _).ne'] at hc ⊢
      --> hc : w σ / gs U σ ≤ c * (Zs 1 η - Zs 1 σ) + w η / gs U η
      --> ⊢ c * Zs 1 σ + w σ / gs U σ ≤ c * Zs 1 η + w η / gs U η
      linarith
    obtain ⟨c, hc⟩ := this.exists
    --> c : ℝ;  hc : Monotone ((c • (Zs 1 * gs U) + w) / gs U)
    have o : Od (c • (Zs 1 * gs U)) :=
      (congrArg (c • ·) ((od_Zs 1).mul_gs hU)).trans (smul_neg _ _)
    simpa [e, pr_self hw] using h.stable.pr (HL_symm U) (hA _ (o.add ho)) hc
  have c (σ) : w σ / gs U σ = w ⊥ / gs U ⊥ :=
    le_antisymm (by simpa [neg_div] using key ho.neg (by simp [hw]) (bot_le (a := σ))) (key ho hw bot_le)
  refine h0 (funext fun σ => ?_)
  --> σ : V → Bool  ⊢ w σ = 0 σ
  simpa [aut_ng.gs hU, show w (ng σ) = _ from congrFun ho σ, neg_div, neg_eq_self, (gs_pos U _).ne']
    using (c (ng σ)).trans (c σ).symm

end Hess

end

end KT
end

section -- KT.Weitz
/-! Weitz's tree: whatever the fields, the influence of one spin on another is at most a sum over
non-backtracking walks.  It bounds the cross-ratios of the ground state. -/

namespace KT

noncomputable section

open Finset Filter Topology Function Real

/-- Symmetric couplings. -/
structure Net (ι : Type) where
  K : ι → ι → ℝ
  symm : ∀ x y, K x y = K y x

namespace Net

variable {ι : Type} [DecidableEq ι] (N : Net ι)

def step (x : ι) (F : (ι → ℝ) → ℝ) (h : ι → ℝ) : ℝ := ∑ b, exp (sg b * h x) * F (h + sg b • N.K x)

instance stepComm : LeftCommutative N.step := ⟨fun x y F => funext fun h => by
  --> ⊢ N.step x (N.step y F) h = N.step y (N.step x F) h
  simp only [step, mul_sum, ← mul_assoc, ← exp_add]
  --> ⊢ ∑ b, ∑ x_1, rexp (sg b * h x + sg x_1 * (h + sg b • N.K x) y) * F (h + sg b • N.K x + sg x_1 • N.K y) = ∑ b, ∑ x_1, rexp (sg b * h y + sg x_1 * (h + sg b • N.K y) x) * F (h + sg b • N.K y + sg x_1 • N.K x)
  rw [sum_comm]
  --> ⊢ ∑ y_1, ∑ x_1, rexp (sg x_1 * h x + sg y_1 * (h + sg x_1 • N.K x) y) * F (h + sg x_1 • N.K x + sg y_1 • N.K y) = …
  congr! 4 with a _ b
  --> a : Bool;  a✝¹ : a ∈ univ;  b : Bool;  a✝ : b ∈ univ
  --> ⊢ sg b * h x + sg a * (h + sg b • N.K x) y = sg a * h y + sg b * (h + sg a • N.K y) x
  · simp [N.symm x y]; /-> ⊢ sg b * h x + sg a * (h y + sg b * N.K y x) = sg a * h y + sg b * (h x + sg a * N.K y x) -/ ring
  --> a : Bool;  a✝¹ : a ∈ univ;  b : Bool;  a✝ : b ∈ univ
  --> ⊢ h + sg b • N.K x + sg a • N.K y = h + sg a • N.K y + sg b • N.K x
  · apply add_right_comm⟩

/-- The partition function of the sites `A`, as a function of the fields. -/
def ZZ (A : Finset ι) : (ι → ℝ) → ℝ := A.val.foldr N.step 1

variable {A : Finset ι} {x y : ι} {k k' : ι → ℝ} {g g' : ℝ}

lemma ZZ_insert (hx : x ∉ A) : N.ZZ (insert x A) = N.step x (N.ZZ A) := by
  rw [ZZ, insert_val_of_notMem hx, Multiset.foldr_cons, ZZ]

lemma ZZ_pos (A h) : 0 < N.ZZ A h := by
  induction A using Finset.induction generalizing h with
  --> ⊢ 0 < N.ZZ ∅ h
  | empty => exact one_pos
  --> x : ι;  hx : x ∉ A;  ih : ∀ (h : ι → ℝ), 0 < N.ZZ A h  ⊢ 0 < N.ZZ (insert x A) h
  | insert x A hx ih => rw [N.ZZ_insert hx]; /-> ⊢ 0 < N.step x (N.ZZ A) h -/ exact sum_pos (fun _ _ => mul_pos (exp_pos _) (ih _)) univ_nonempty

lemma ZZ_congr (e : ∀ x ∈ A, k x = k' x) : N.ZZ A k = N.ZZ A k' := by
  induction A using Finset.induction generalizing k k' with
  --> e : ∀ x ∈ ∅, k x = k' x  ⊢ N.ZZ ∅ k = N.ZZ ∅ k'
  | empty => rfl
  | insert x A hx ih =>
    --> x : ι;  hx : x ∉ A;  ih : ∀ {k k' : ι → ℝ}, (∀ x ∈ A, k x = k' x) → N.ZZ A k = N.ZZ A k'
    --> e : ∀ x_1 ∈ insert x A, k x_1 = k' x_1  ⊢ N.ZZ (insert x A) k = N.ZZ (insert x A) k'
    rw [forall_mem_insert] at e
    --> e : k x = k' x ∧ ∀ x ∈ A, k x = k' x
    rw [N.ZZ_insert hx, step, e.1]
    --> ⊢ ∑ b, rexp (sg b * k' x) * N.ZZ A (k + sg b • N.K x) = N.step x (N.ZZ A) k'
    exact sum_congr rfl fun b _ => congrArg _ (ih fun w hw => by simp [e.2 w hw])

def Zy (A : Finset ι) (y : ι) (b : Bool) (h : ι → ℝ) : ℝ := exp (sg b * h y) * N.ZZ A (h + sg b • N.K y)

lemma Zy_pos (A y b h) : 0 < N.Zy A y b h := mul_pos (exp_pos _) (N.ZZ_pos _ _)

lemma Zy_insert (hx : x ∉ A) (y b h) : N.Zy (insert x A) y b h = N.step x (N.Zy A y b) h := by
  simp only [Zy, N.ZZ_insert hx, step, mul_sum, ← mul_assoc, ← exp_add]
  --> ⊢ ∑ x_1, rexp (sg b * h y + sg x_1 * (h + sg b • N.K y) x) * N.ZZ A (h + sg b • N.K y + sg x_1 • N.K x) = ∑ b_1, rexp (sg b_1 * h x + sg b * (h + sg b_1 • N.K x) y) * N.ZZ A (h + sg b_1 • N.K x + sg b • N.K y)
  congr! 3 with a
  --> a : Bool;  a✝ : a ∈ univ
  --> ⊢ sg b * h y + sg a * (h + sg b • N.K y) x = sg a * h x + sg b * (h + sg a • N.K x) y
  · simp [N.symm x y]; /-> ⊢ sg b * h y + sg a * (h x + sg b * N.K y x) = sg a * h x + sg b * (h y + sg a * N.K y x) -/ ring
  --> a : Bool;  a✝ : a ∈ univ  ⊢ h + sg b • N.K y + sg a • N.K x = h + sg a • N.K x + sg b • N.K y
  · apply add_right_comm

lemma Zy_add (hx : x ∉ A) (y b h) (a : ℝ) :
    N.Zy A y b (h + Pi.single x a) = exp (sg b * (Pi.single x a : ι → ℝ) y) * N.Zy A y b h := by
  rw [Zy, Zy, ← mul_assoc, ← exp_add, ← mul_add, add_comm _ (h y)]
  --> ⊢ rexp (sg b * (h + Pi.single x a) y) * N.ZZ A (h + Pi.single x a + sg b • N.K y) = rexp (sg b * (h y + Pi.single x a y)) * N.ZZ A (h + sg b • N.K y)
  exact congrArg _ (N.ZZ_congr fun w hw => by simp [ne_of_mem_of_not_mem hw hx])

/-- The probability that `y` is up. -/
def P (A : Finset ι) (y : ι) (h : ι → ℝ) : ℝ := N.Zy A y true h / (N.Zy A y true h + N.Zy A y false h)

def R (A : Finset ι) (y : ι) (k : ι → ℝ) (g : ℝ) : Prop :=
  ∀ h, N.P A y (h + k) - N.P A y (h - k) ∈ Set.Icc 0 g

def Infl (A : Finset ι) (y x : ι) (g : ℝ) : Prop := ∀ a, 0 ≤ a → N.R A y (Pi.single x a) (tanh a * g)

variable {N}

lemma R.add (h1 : N.R A y k g) (h2 : N.R A y k' g') : N.R A y (k + k') (g + g') := fun h => by
  --> ⊢ N.P A y (h + (k + k')) - N.P A y (h - (k + k')) ∈ Set.Icc 0 (g + g')
  have a := h1 (h + k')
  --> a : N.P A y (h + k' + k) - N.P A y (h + k' - k) ∈ Set.Icc 0 g
  have b := h2 (h - k)
  --> b : N.P A y (h - k + k') - N.P A y (h - k - k') ∈ Set.Icc 0 g'
  rw [add_right_comm, add_assoc, add_sub_right_comm] at a
  --> a : N.P A y (h + (k + k')) - N.P A y (h - k + k') ∈ Set.Icc 0 g
  rw [sub_sub] at b
  --> b : N.P A y (h - k + k') - N.P A y (h - (k + k')) ∈ Set.Icc 0 g'
  constructor <;> linarith [a.1, a.2, b.1, b.2]

lemma R.mono (h1 : N.R A y k g) (e : g ≤ g') : N.R A y k g' := fun h => ⟨(h1 h).1, (h1 h).2.trans e⟩

lemma R.sum {V : Type} (s : Finset V) {k : V → ι → ℝ} {g : V → ℝ} (h : ∀ v, N.R A y (k v) (g v)) :
    N.R A y (∑ v ∈ s, k v) (∑ v ∈ s, g v) := by
  induction s using Finset.cons_induction with
  --> ⊢ N.R A y (∑ v ∈ ∅, k v) (∑ v ∈ ∅, g v)
  | empty => simp [R]
  --> v : V;  hv : v ∉ s;  ih : N.R A y (∑ v ∈ s, k v) (∑ v ∈ s, g v)
  --> ⊢ N.R A y (∑ v ∈ cons v s hv, k v) (∑ v ∈ cons v s hv, g v)
  | cons v s hv ih => simpa using (h v).add ih

lemma tanh_nn {a : ℝ} (h : 0 ≤ a) : 0 ≤ tanh a := by
  rw [tanh_eq]; exact div_nonneg (by simpa) (by positivity)

lemma tanh_le {a : ℝ} (h : 0 ≤ a) : tanh a ≤ a := by
  rcases le_total 1 a with h1 | h1
  --> h1 : 1 ≤ a
  · exact (tanh_lt_one a).le.trans h1
  --> h1 : a ≤ 1
  have b (x) (e : |x| = a) := abs_le.1 (exp_bound (x := x) (n := 3) (e.trans_le h1) three_pos)
  --> b : ∀ (x : ℝ), |x| = a → -(|x| ^ 3 * (↑(Nat.succ 3) / (↑(Nat.factorial 3) * ↑3))) ≤ rexp x - ∑ m ∈ range 3, x ^ m / ↑m.factorial ∧ rexp x - ∑ m ∈ range 3, x ^ m / ↑m.factorial ≤ |x| ^ 3 * (↑(Nat.succ 3) / (↑(Nat.factorial 3) * ↑3))
  have b1 := (b a (by simpa)).2
  --> b1 : rexp a - ∑ m ∈ range 3, a ^ m / ↑m.factorial ≤ |a| ^ 3 * (↑(Nat.succ 3) / (↑(Nat.factorial 3) * ↑3))
  have b2 := (b (-a) (by simpa)).1
  --> b2 : -(|(-a)| ^ 3 * (↑(Nat.succ 3) / (↑(Nat.factorial 3) * ↑3))) ≤ rexp (-a) - ∑ m ∈ range 3, (-a) ^ m / ↑m.factorial
  norm_num [sum_range_succ, abs_of_nonneg h, Nat.factorial] at b1 b2
  --> b1 : rexp a ≤ a ^ 3 * (2 / 9) + (1 + a + a ^ 2 / 2)
  --> b2 : 1 + -a + a ^ 2 / 2 ≤ rexp (-a) + a ^ 3 * (2 / 9)
  have := sub_nonneg.2 h1
  --> this : 0 ≤ 1 - a
  rw [tanh_eq, div_le_iff₀ (by positivity)]
  --> ⊢ rexp a - rexp (-a) ≤ a * (rexp a + rexp (-a))
  linear_combination (1 - a) * b1 + (1 + a) * b2 + 5 / 9 * a ^ 2 * h

lemma Infl.mono (h1 : N.Infl A y x g) (e : g ≤ g') : N.Infl A y x g' :=
  fun a ha => (h1 a ha).mono (mul_le_mul_of_nonneg_left e (tanh_nn ha))

lemma infl_of (H : ∀ h : ι → ℝ, ∃ u v : Bool → ℝ, 0 < u true + u false ∧ 0 < v true + v false ∧
    u true / (u true + u false) - v true / (v true + v false) ∈ Set.Icc 0 g ∧
    ∀ b (a : ℝ), N.Zy A y b (h + Pi.single x a) = exp a * u b + exp (-a) * v b) : N.Infl A y x g := by
  intro a ha h
  --> a : ℝ;  ha : 0 ≤ a;  h : ι → ℝ
  --> ⊢ N.P A y (h + Pi.single x a) - N.P A y (h - Pi.single x a) ∈ Set.Icc 0 (tanh a * g)
  obtain ⟨u, v, hu, hv, ⟨h1, h2⟩, e⟩ := H h
  --> u v : Bool → ℝ;  hu : 0 < u true + u false;  hv : 0 < v true + v false
  --> e : ∀ (b : Bool) (a : ℝ), N.Zy A y b (h + Pi.single x a) = rexp a * u b + rexp (-a) * v b
  --> h1 : 0 ≤ u true / (u true + u false) - v true / (v true + v false)
  --> h2 : u true / (u true + u false) - v true / (v true + v false) ≤ g
  have hs : 0 ≤ exp a - exp (-a) := by simpa
  simp only [sub_eq_add_neg h, ← Pi.single_neg, P, e, neg_neg, add_add_add_comm _ (_ * v true),
    ← mul_add, tanh_eq]
  --> ⊢ (rexp a * u true + rexp (-a) * v true) / (rexp a * (u true + u false) + rexp (-a) * (v true + v false)) - (rexp (-a) * u true + rexp a * v true) / (rexp (-a) * (u true + u false) + rexp a * (v true + v false)) ∈ Set.Icc 0 ((rexp a - rexp (-a)) / (rexp a + rexp (-a)) * g)
  have hp := exp_pos a
  --> hp : 0 < rexp a
  have hq := exp_pos (-a)
  --> hq : 0 < rexp (-a)
  generalize exp a = p, exp (-a) = q, u true + u false = s, v true + v false = t at *
  --> p q s t : ℝ;  hu : 0 < s;  hv : 0 < t;  h1 : 0 ≤ u true / s - v true / t
  --> h2 : u true / s - v true / t ≤ g;  hs : 0 ≤ p - q;  hp : 0 < p;  hq : 0 < q
  --> ⊢ (p * u true + q * v true) / (p * s + q * t) - (q * u true + p * v true) / (q * s + p * t) ∈ Set.Icc 0 ((p - q) / (p + q) * g)
  have : (p * u true + q * v true) / (p * s + q * t) - (q * u true + p * v true) / (q * s + p * t) =
      (p - q) / (p + q + p * q * (s - t) ^ 2 / ((p + q) * s * t)) * (u true / s - v true / t) := by
    field_simp; /-> ⊢ ((p * u true + q * v true) * (q * s + p * t) - (p * s + q * t) * (u true * q + p * v true)) * (s * t * (p + q) ^ 2 + p * q * (s - t) ^ 2) = (p * s + q * t) * (q * s + p * t) * (p - q) * (p + q) * (u true * t - v true * s) -/ ring
  rw [this]
  --> ⊢ (p - q) / (p + q + p * q * (s - t) ^ 2 / ((p + q) * s * t)) * (u true / s - v true / t) ∈ Set.Icc 0 ((p - q) / (p + q) * g)
  exact ⟨by positivity, by gcongr (_ / ?_) * ?_; /-> ⊢ p + q ≤ p + q + p * q * (s - t) ^ 2 / ((p + q) * s * t) -/ exact le_add_of_nonneg_right (by positivity)⟩

lemma infl_self (hy : y ∉ A) : N.Infl A y y 1 := infl_of fun h =>
  ⟨fun b => if b then N.Zy A y true h else 0, fun b => if b then 0 else N.Zy A y false h, by
    simp [N.Zy_pos, (N.Zy_pos _ _ _ _).ne', N.Zy_add hy]⟩

lemma infl_out (hx : x ∉ A) (hy : x ≠ y) : N.Infl A y x 0 := fun a ha h => by
  --> ⊢ N.P A y (h + Pi.single x a) - N.P A y (h - Pi.single x a) ∈ Set.Icc 0 (tanh a * 0)
  simp [sub_eq_add_neg h, ← Pi.single_neg, P, N.Zy_add hx, hy]

lemma R.infl (H : N.R A y (N.K x) g) (hx : x ∉ A) (hy : x ≠ y) : N.Infl (insert x A) y x g := by
  refine infl_of fun h => ⟨fun b => exp (h x) * N.Zy A y b (h + N.K x),
    fun b => exp (-h x) * N.Zy A y b (h - N.K x), ?_⟩
  --> h : ι → ℝ  ⊢ (long)
  simp only [← mul_add, mul_div_mul_left _ _ (exp_ne_zero _)]
  have p (a h) := mul_pos (exp_pos a) (add_pos (N.Zy_pos A y true h) (N.Zy_pos A y false h))
  --> p : ∀ (a : ℝ) (h : ι → ℝ), 0 < rexp a * (N.Zy A y true h + N.Zy A y false h)  ⊢ (long)
  refine ⟨p _ _, p _ _, H h, fun b a => ?_⟩
  --> b : Bool;  a : ℝ
  --> ⊢ N.Zy (insert x A) y b (h + Pi.single x a) = rexp a * (rexp (h x) * N.Zy A y b (h + N.K x)) + rexp (-a) * (rexp (-h x) * N.Zy A y b (h - N.K x))
  simp [N.Zy_insert hx, step, add_right_comm h (Pi.single x a), N.Zy_add hx, hy, exp_add,
    sub_eq_add_neg]
  --> ⊢ rexp (h x) * rexp a * N.Zy A y b (h + N.K x) + rexp (-a) * rexp (-h x) * N.Zy A y b (h + -N.K x) = … + rexp (-a) * (rexp (-h x) * N.Zy A y b (h + -N.K x))
  ring

end Net

variable {V : Type} [Fintype V] [DecidableEq V] {J : Matrix V V ℝ} {κ ε : ℝ}

/-- The half-space in imaginary time.  The loops at depth 0 play no part. -/
def Ferro.net (hJ : Ferro J) (κ ε : ℝ) : Net (ℕ × V) where
  K p := Pi.single (p.1 - 1, p.2) κ + Pi.single (p.1 + 1, p.2) κ + ∑ w, Pi.single (p.1, w) (ε * J p.2 w)
  symm := fun ⟨n, v⟩ ⟨m, w⟩ => by
    --> ⊢ (Pi.single ((n, v).1 - 1, (n, v).2) κ + Pi.single ((n, v).1 + 1, (n, v).2) κ + ∑ w, Pi.single ((n, v).1, w) (ε * J (n, v).2 w)) (m, w) = (Pi.single ((m, w).1 - 1, (m, w).2) κ + Pi.single ((m, w).1 + 1, (m, w).2) κ + ∑ w_1, Pi.single ((m, w).1, w_1) (ε * J (m, w).2 w_1)) (n, v)
    simp [Pi.single_apply, ite_and, hJ.symm v w]
    --> ⊢ (((if m = n - 1 then if w = v then κ else 0 else 0) + if m = n + 1 then if w = v then κ else 0 else 0) + if m = n then ε * J w v else 0) = ((if n = m - 1 then if v = w then κ else 0 else 0) + if n = m + 1 then if v = w then κ else 0 else 0) + if n = m then ε * J w v else 0
    grind

lemma Ferro.net_K (hJ : Ferro J) (n v m w) : (hJ.net κ ε).K (n + 1, v) (m, w) =
    (if m = n then if w = v then κ else 0 else 0) + (if m = n + 2 then if w = v then κ else 0 else 0) +
      if m = n + 1 then ε * J v w else 0 := by
  simp [net, Pi.single_apply, ite_and]

/-- `u`, `d` and `s` bound the walks whose first step is up, down and sideways. -/
theorem Ferro.walks (hJ : Ferro J) (hκ : 0 ≤ κ) (hε : 0 ≤ ε) {u d s : ℕ → V → ℝ} {y : V}
    (u0 : ∀ n v, 0 ≤ u n v) (d0 : ∀ n v, 0 ≤ d n v) (s0 : ∀ n v, 0 ≤ s n v) (hy : 1 ≤ u 0 y)
    (hu : ∀ n v, tanh κ * (u n v + s n v) ≤ u (n + 1) v)
    (hd : ∀ n v, tanh κ * (d (n + 1) v + s (n + 1) v) ≤ d n v)
    (hs : ∀ n v, ∑ w, ε * J v w * (u n w + d n w + s n w) ≤ s n v)
    (A : Finset (ℕ × V)) (hA : ∀ v, (0, v) ∉ A) (n v) :
    (hJ.net κ ε).Infl A (0, y) (n, v) (u n v + d n v + s n v) ∧
    ((n + 1, v) ∉ A → (hJ.net κ ε).Infl A (0, y) (n, v) (u n v + s n v)) ∧
    ((n - 1, v) ∉ A → (n - 1, v) ≠ (0, y) → (hJ.net κ ε).Infl A (0, y) (n, v) (d n v + s n v)) := by
  induction A using Finset.eraseInduction generalizing n v with | _ A ih
  --> ih : ∀ s_1 ∈ A, (∀ (v : V), (0, v) ∉ A.erase s_1) → ∀ (n : ℕ) (v : V), (hJ.net κ ε).Infl (A.erase s_1) (0, y) (n, v) (u n v + d n v + s n v) ∧ ((n + 1, v) ∉ A.erase s_1 → (hJ.net κ ε).Infl (A.erase s_1) (0, y) (n, v) (u n v + s n v)) ∧ ((n - 1, v) ∉ A.erase s_1 → (n - 1, v) ≠ (0, y) → (hJ.net κ ε).Infl (A.erase s_1) (0, y) (n, v) (d n v + s n v))
  have := u0 n v; have := d0 n v; have := s0 n v
  --> this✝¹ : 0 ≤ u n v;  this✝ : 0 ≤ d n v;  this : 0 ≤ s n v
  by_cases h1 : (n, v) = (0, y)
  --> h1 : (n, v) = (0, y)
  · obtain ⟨rfl, rfl⟩ := h1
    --> this✝¹ : 0 ≤ u 0 y;  this✝ : 0 ≤ d 0 y;  this : 0 ≤ s 0 y
    --> ⊢ (hJ.net κ ε).Infl A (0, y) (0, y) (u 0 y + d 0 y + s 0 y) ∧ ((0 + 1, y) ∉ A → (hJ.net κ ε).Infl A (0, y) (0, y) (u 0 y + s 0 y)) ∧ ((0 - 1, y) ∉ A → (0 - 1, y) ≠ (0, y) → (hJ.net κ ε).Infl A (0, y) (0, y) (d 0 y + s 0 y))
    have h := Net.infl_self (N := hJ.net κ ε) (hA y)
    --> h : (hJ.net κ ε).Infl A (0, y) (0, y) 1
    exact ⟨h.mono (by linarith), fun _ => h.mono (by linarith), by simp⟩
  --> h1 : ¬(n, v) = (0, y)
  by_cases h2 : (n, v) ∈ A
  swap
  --> h2 : (n, v) ∉ A
  · have h := Net.infl_out (N := hJ.net κ ε) h2 h1
    --> h : (hJ.net κ ε).Infl A (0, y) (n, v) 0
    exact ⟨h.mono (by linarith), fun _ => h.mono (by linarith), fun _ _ => h.mono (by linarith)⟩
  --> h2 : (n, v) ∈ A
  obtain _ | n := n
  --> this✝¹ : 0 ≤ u 0 v;  this✝ : 0 ≤ d 0 v;  this : 0 ≤ s 0 v;  h1 : ¬(0, v) = (0, y);  h2 : (0, v) ∈ A
  --> ⊢ (hJ.net κ ε).Infl A (0, y) (0, v) (u 0 v + d 0 v + s 0 v) ∧ ((0 + 1, v) ∉ A → (hJ.net κ ε).Infl A (0, y) (0, v) (u 0 v + s 0 v)) ∧ ((0 - 1, v) ∉ A → (0 - 1, v) ≠ (0, y) → (hJ.net κ ε).Infl A (0, y) (0, v) (d 0 v + s 0 v))
  · exact (hA v h2).elim
  --> this✝¹ : 0 ≤ u (n + 1) v;  this✝ : 0 ≤ d (n + 1) v;  this : 0 ≤ s (n + 1) v
  --> h1 : ¬(n + 1, v) = (0, y);  h2 : (n + 1, v) ∈ A
  --> ⊢ (hJ.net κ ε).Infl A (0, y) (n + 1, v) (u (n + 1) v + d (n + 1) v + s (n + 1) v) ∧ ((n + 1 + 1, v) ∉ A → (hJ.net κ ε).Infl A (0, y) (n + 1, v) (u (n + 1) v + s (n + 1) v)) ∧ ((n + 1 - 1, v) ∉ A → (n + 1 - 1, v) ≠ (0, y) → (hJ.net κ ε).Infl A (0, y) (n + 1, v) (d (n + 1) v + s (n + 1) v))
  replace ih := ih _ h2 (by simp [hA])
  --> ih : ∀ (n_1 : ℕ) (v_1 : V), (hJ.net κ ε).Infl (A.erase (n + 1, v)) (0, y) (n_1, v_1) (u n_1 v_1 + d n_1 v_1 + s n_1 v_1) ∧ ((n_1 + 1, v_1) ∉ A.erase (n + 1, v) → (hJ.net κ ε).Infl (A.erase (n + 1, v)) (0, y) (n_1, v_1) (u n_1 v_1 + s n_1 v_1)) ∧ ((n_1 - 1, v_1) ∉ A.erase (n + 1, v) → (n_1 - 1, v_1) ≠ (0, y) → (hJ.net κ ε).Infl (A.erase (n + 1, v)) (0, y) (n_1, v_1) (d n_1 v_1 + s n_1 v_1))
  have up := ((ih n v).2.1 (by simp) κ hκ).mono (hu n v)
  --> up : (hJ.net κ ε).R (A.erase (n + 1, v)) (0, y) (Pi.single (n, v) κ) (u (n + 1) v)
  have dn := ((ih (n + 2) v).2.2 (by simp) (by simp) κ hκ).mono (hd _ v)
  --> dn : (hJ.net κ ε).R (A.erase (n + 1, v)) (0, y) (Pi.single (n + 2, v) κ) (d (n + 1) v)
  have sd := (Net.R.sum univ fun w =>
    have p := mul_nonneg hε (hJ.nonneg v w)
    ((ih (n + 1) w).1 _ p).mono <| mul_le_mul_of_nonneg_right (Net.tanh_le p)
      (add_nonneg (add_nonneg (u0 _ _) (d0 _ _)) (s0 _ _))).mono (hs _ v)
  --> sd : (hJ.net κ ε).R (A.erase (n + 1, v)) (0, y) (∑ v_1, Pi.single (n + 1, v_1) (ε * J v v_1)) (s (n + 1) v)
  have all {a b} (ha : (hJ.net κ ε).R (A.erase (n + 1, v)) (0, y) (Pi.single (n, v) κ) a)
      (hb : (hJ.net κ ε).R (A.erase (n + 1, v)) (0, y) (Pi.single (n + 2, v) κ) b) :
      (hJ.net κ ε).Infl A (0, y) (n + 1, v) (a + b + s (n + 1) v) := by
    rw [← insert_erase h2]
    --> ⊢ (hJ.net κ ε).Infl (insert (n + 1, v) (A.erase (n + 1, v))) (0, y) (n + 1, v) (a + b + s (n + 1) v)
    exact Net.R.infl ((ha.add hb).add sd) (by simp) h1
  exact ⟨all up dn, fun h => (all up (Net.infl_out (by simp [h]) (by simp) κ hκ)).mono (by simp),
    fun h h' => (all (Net.infl_out (mt mem_of_mem_erase h) h' κ hκ) dn).mono (by simp)⟩

lemma Ferro.slice (hJ : Ferro J) {A : Finset (ℕ × V)} {n : ℕ} (hA : ∀ v, (n + 1, v) ∉ A)
    (s : Finset V) (h) : (hJ.net κ ε).ZZ (s.image (n + 1, ·) ∪ A) h =
      ∑ ρ : V → Bool, 2 ^ #s / 2 ^ Fintype.card V *
        exp (∑ v ∈ s, sg (ρ v) * (h (n + 1, v) + ∑ w ∈ s, sg (ρ w) * (ε * J w v) / 2)) *
        (hJ.net κ ε).ZZ A (h + ∑ v ∈ s, sg (ρ v) • (hJ.net κ ε).K (n + 1, v)) := by
  induction s using Finset.induction generalizing h with
  --> ⊢ (hJ.net κ ε).ZZ (image (fun x => (n + 1, x)) ∅ ∪ A) h = ∑ ρ, 2 ^ #∅ / 2 ^ Fintype.card V * rexp (∑ v ∈ ∅, sg (ρ v) * (h (n + 1, v) + ∑ w ∈ ∅, sg (ρ w) * (ε * J w v) / 2)) * (hJ.net κ ε).ZZ A (h + ∑ v ∈ ∅, …)
  | empty => simp
  | insert x s hx ih =>
    --> x : V;  hx : x ∉ s
    --> ih : ∀ (h : ℕ × V → ℝ), (hJ.net κ ε).ZZ (image (fun x => (n + 1, x)) s ∪ A) h = ∑ ρ, 2 ^ #s / 2 ^ Fintype.card V * rexp (∑ v ∈ s, sg (ρ v) * (h (n + 1, v) + ∑ w ∈ s, sg (ρ w) * (ε * J w v) / 2)) * (hJ.net κ ε).ZZ A (h + ∑ v ∈ s, sg (ρ v) • (hJ.net κ ε).K (n + 1, v))
    --> ⊢ (hJ.net κ ε).ZZ (image (fun x => (n + 1, x)) (insert x s) ∪ A) h = ∑ ρ, 2 ^ #(insert x s) / 2 ^ Fintype.card V * rexp (∑ v ∈ insert x s, sg (ρ v) * (h (n + 1, v) + ∑ w ∈ insert x s, sg (ρ w) * (ε * J w v) / 2)) * (hJ.net κ ε).ZZ A (h + ∑ v ∈ insert x s, …)
    let F (b : Bool) (ρ : V → Bool) := exp (sg b * h (n + 1, x)) * (2 ^ #s / 2 ^ Fintype.card V *
      exp (∑ v ∈ s, sg (ρ v) * ((h + sg b • (hJ.net κ ε).K (n + 1, x)) (n + 1, v) +
        ∑ w ∈ s, sg (ρ w) * (ε * J w v) / 2)) * (hJ.net κ ε).ZZ A
        (h + sg b • (hJ.net κ ε).K (n + 1, x) + ∑ v ∈ s, sg (ρ v) • (hJ.net κ ε).K (n + 1, v)))
    have e (ρ) (v) (hv : v ∈ s) := fl_ne (ne_of_mem_of_not_mem hv hx) ρ
    --> e : ∀ (ρ : V → Bool), ∀ v ∈ s, fl x ρ v = ρ v
    have hF (b ρ) : F b (fl x ρ) = F b ρ := by simp +contextual only [F, e]
    rw [image_insert, insert_union, Net.ZZ_insert _ (by simp [hx, hA])]
    --> ⊢ (hJ.net κ ε).step (n + 1, x) ((hJ.net κ ε).ZZ (image (fun x => (n + 1, x)) s ∪ A)) h = …
    calc _ = ∑ ρ, ∑ b, F b ρ := by simp only [Net.step, ih, mul_sum _ _ (exp _)]; /-> ⊢ ∑ x_1, ∑ i, rexp (sg x_1 * h (n + 1, x)) * (2 ^ #s / 2 ^ Fintype.card V * rexp (∑ v ∈ s, sg (i v) * ((h + sg x_1 • (hJ.net κ ε).K (n + 1, x)) (n + 1, v) + ∑ w ∈ s, sg (i w) * (ε * J w v) / 2)) * (hJ.net κ ε).ZZ A (h + sg x_1 • (hJ.net κ ε).K (n + 1, x) + ∑ v ∈ s, sg (i v) • (hJ.net κ ε).K (n + 1, v))) = ∑ ρ, ∑ b, F b ρ -/ exact sum_comm
      _ = ∑ ρ, 2 * F (ρ x) ρ := sum_eq_of_fl x fun ρ => by
        --> ρ : V → Bool  ⊢ ∑ b, F b ρ + ∑ b, F b (fl x ρ) = 2 * F (ρ x) ρ + 2 * F (fl x ρ x) (fl x ρ)
        simp only [hF, fl_self]; /-> ⊢ ∑ b, F b ρ + ∑ b, F b ρ = 2 * F (ρ x) ρ + 2 * F (!ρ x) ρ -/ cases ρ x <;> simp <;> ring
      _ = _ := sum_congr rfl fun ρ _ => by
        --> ρ : V → Bool;  x✝ : ρ ∈ univ  ⊢ 2 * F (ρ x) ρ = …
        have (a b c p q z : ℝ) (h : a + b = c) : 2 * (exp a * (p / q * exp b * z)) = p * 2 / q * exp c * z := by
          rw [← h, exp_add]; /-> ⊢ 2 * (rexp a * (p / q * rexp b * z)) = p * 2 / q * (rexp a * rexp b) * z -/ ring
        simp only [F, sum_insert hx, card_insert_of_notMem hx, pow_succ, add_assoc h]
        apply this
        --> ⊢ sg (ρ x) * h (n + 1, x) + ∑ v ∈ s, sg (ρ v) * ((h + sg (ρ x) • (hJ.net κ ε).K (n + 1, x)) (n + 1, v) + ∑ w ∈ s, sg (ρ w) * (ε * J w v) / 2) = sg (ρ x) * (h (n + 1, x) + (sg (ρ x) * (ε * J x x) / 2 + ∑ w ∈ s, sg (ρ w) * (ε * J w x) / 2)) + ∑ x_1 ∈ s, sg (ρ x_1) * (h (n + 1, x_1) + (sg (ρ x) * (ε * J x x_1) / 2 + ∑ w ∈ s, sg (ρ w) * (ε * J w x_1) / 2))
        simp only [hJ.diag, mul_zero, zero_div, zero_add, mul_add (sg (ρ x)), mul_sum _ _ (sg (ρ x)),
          add_assoc, ← sum_add_distrib]
        --> ⊢ … = sg (ρ x) * h (n + 1, x) + ∑ x_1 ∈ s, (sg (ρ x) * (sg (ρ x_1) * (ε * J x_1 x) / 2) + …)
        congr! 2 with v
        --> v : V;  a✝ : v ∈ s
        --> ⊢ … = sg (ρ x) * (sg (ρ v) * (ε * J v x) / 2) + sg (ρ v) * (h (n + 1, v) + (sg (ρ x) * (ε * J x v) / 2 + ∑ w ∈ s, sg (ρ w) * (ε * J w v) / 2))
        simp [hJ.net_K, hJ.symm x v]; /-> ⊢ sg (ρ v) * (h (n + 1, v) + sg (ρ x) * (ε * J v x) + ∑ w ∈ s, sg (ρ w) * (ε * J w v) / 2) = … + sg (ρ v) * (h (n + 1, v) + (sg (ρ x) * (ε * J v x) / 2 + ∑ w ∈ s, sg (ρ w) * (ε * J w v) / 2)) -/ ring

lemma Ferro.slab (hJ : Ferro J) (hκ : exp (-κ) = exp κ * ε) (k n : ℕ) (σ : V → Bool) (h : ℕ × V → ℝ)
    (hh : ∀ m v, n < m → h (m, v) = if m = n + 1 then sg (σ v) * κ else 0) :
    (hJ.net κ ε).ZZ (Ioc n (n + k) ×ˢ univ) h = (exp κ ^ Fintype.card V) ^ k * (Tr (pot J) ε ^ k) 1 σ := by
  induction k generalizing n σ h with
  --> ⊢ (hJ.net κ ε).ZZ (Ioc n (n + 0) ×ˢ univ) h = (rexp κ ^ Fintype.card V) ^ 0 * (Tr (pot J) ε ^ 0) 1 σ
  | zero => simp [Net.ZZ]
  | succ k ih =>
    --> ih : ∀ (n : ℕ) (σ : V → Bool) (h : ℕ × V → ℝ), (∀ (m : ℕ) (v : V), n < m → h (m, v) = if m = n + 1 then sg (σ v) * κ else 0) → (hJ.net κ ε).ZZ (Ioc n (n + k) ×ˢ univ) h = (rexp κ ^ Fintype.card V) ^ k * (Tr (pot J) ε ^ k) 1 σ
    --> ⊢ (hJ.net κ ε).ZZ (Ioc n (n + (k + 1)) ×ˢ univ) h = (rexp κ ^ Fintype.card V) ^ (k + 1) * (Tr (pot J) ε ^ (k + 1)) 1 σ
    have : Ioc n (n + (k + 1)) ×ˢ (univ : Finset V) =
        univ.image (n + 1, ·) ∪ Ioc (n + 1) (n + 1 + k) ×ˢ univ := by ext ⟨m, v⟩; simp; /-> m : ℕ;  v : V  ⊢ n < m ∧ m ≤ n + (k + 1) ↔ n + 1 = m ∨ n + 1 < m ∧ m ≤ n + 1 + k -/ omega
    rw [this, hJ.slice (by simp), pow_succ' (Tr _ _), Module.End.mul_apply, Tr_apply, mul_sum]
    --> ⊢ ∑ ρ, 2 ^ #univ / 2 ^ Fintype.card V * rexp (∑ v, sg (ρ v) * (h (n + 1, v) + ∑ w, sg (ρ w) * (ε * J w v) / 2)) * (hJ.net κ ε).ZZ (Ioc (n + 1) (n + 1 + k) ×ˢ univ) (h + ∑ v, sg (ρ v) • (hJ.net κ ε).K (n + 1, v)) = ∑ i, (rexp κ ^ Fintype.card V) ^ (k + 1) * ((∏ v, if i v = σ v then 1 else ε) * rexp (ε * pot J i) * (Tr (pot J) ε ^ k) 1 i)
    refine sum_congr rfl fun ρ _ => ?_
    --> ρ : V → Bool;  x✝ : ρ ∈ univ
    --> ⊢ … = (rexp κ ^ Fintype.card V) ^ (k + 1) * ((∏ v, if ρ v = σ v then 1 else ε) * rexp (ε * pot J ρ) * (Tr (pot J) ε ^ k) 1 ρ)
    have e (a b) : exp (sg a * (sg b * κ)) = exp κ * if a = b then 1 else ε := by
      cases a <;> cases b <;> simp [hκ]
    have e' : ∑ v, sg (ρ v) * ∑ w, sg (ρ w) * (ε * J w v) / 2 = ε * pot J ρ := by
      simp only [pot, bs, mul_sum]
      --> ⊢ ∑ x, ∑ i, sg (ρ x) * (sg (ρ i) * (ε * J i x) / 2) = ∑ x, ∑ i, ε * (J x i / 2 * (sg (ρ x) * sg (ρ i)))
      congr! 2 with v _ w; rw [hJ.symm v w]; /-> v : V;  a✝¹ : v ∈ univ;  w : V;  a✝ : w ∈ univ  ⊢ sg (ρ v) * (sg (ρ w) * (ε * J w v) / 2) = ε * (J w v / 2 * (sg (ρ v) * sg (ρ w))) -/ ring
    rw [ih (n + 1) ρ _ fun m v hm => by simp [hh m v (by omega), hJ.net_K, hm.ne', show m ≠ n by omega]]
    --> ⊢ … * ((rexp κ ^ Fintype.card V) ^ k * (Tr (pot J) ε ^ k) 1 ρ) = …
    simp only [mul_add, sum_add_distrib, e', exp_add, exp_sum, hh _ _ n.lt_add_one, if_true, e,
      prod_mul_distrib, prod_const, card_univ]
    --> ⊢ 2 ^ Fintype.card V / 2 ^ Fintype.card V * ((rexp κ ^ Fintype.card V * ∏ x, if ρ x = σ x then 1 else ε) * rexp (ε * pot J ρ)) * … = (rexp κ ^ Fintype.card V) ^ (k + 1) * ((∏ x, if ρ x = σ x then 1 else ε) * rexp (ε * pot J ρ) * (Tr (pot J) ε ^ k) 1 ρ)
    rw [div_self (by positivity)]; /-> ⊢ 1 * ((rexp κ ^ Fintype.card V * ∏ x, if ρ x = σ x then 1 else ε) * rexp (ε * pot J ρ)) * ((rexp κ ^ Fintype.card V) ^ k * (Tr (pot J) ε ^ k) 1 ρ) = (rexp κ ^ Fintype.card V) ^ (k + 1) * ((∏ x, if ρ x = σ x then 1 else ε) * rexp (ε * pot J ρ) * (Tr (pot J) ε ^ k) 1 ρ) -/ ring

/-- The influence of `x` on `y` is in `[0, t]`, whatever the other spins and the field at `y`. -/
def Infls (x y : V) (t : ℝ) : Set (Fn V) := {ψ | ∀ σ, σ x = false → σ y = false → ∀ r, 0 < r →
  0 ≤ r * (ψ (fl x (fl y σ)) * ψ σ - ψ (fl x σ) * ψ (fl y σ)) ∧
  r * (ψ (fl x (fl y σ)) * ψ σ - ψ (fl x σ) * ψ (fl y σ)) ≤
    t * ((r * ψ (fl x (fl y σ)) + ψ (fl x σ)) * (r * ψ (fl y σ) + ψ σ))}

lemma infls_smul {x y : V} {t : ℝ} (c : ℝ) {ψ} (h : ψ ∈ Infls x y t) : c • ψ ∈ Infls x y t := by
  intro σ hx hy r hr
  --> σ : V → Bool;  hx : σ x = false;  hy : σ y = false;  r : ℝ;  hr : 0 < r
  --> ⊢ 0 ≤ r * ((c • ψ) (fl x (fl y σ)) * (c • ψ) σ - (c • ψ) (fl x σ) * (c • ψ) (fl y σ)) ∧ r * ((c • ψ) (fl x (fl y σ)) * (c • ψ) σ - (c • ψ) (fl x σ) * (c • ψ) (fl y σ)) ≤ t * ((r * (c • ψ) (fl x (fl y σ)) + (c • ψ) (fl x σ)) * (r * (c • ψ) (fl y σ) + (c • ψ) σ))
  obtain ⟨h1, h2⟩ := h σ hx hy r hr
  --> h1 : 0 ≤ r * (ψ (fl x (fl y σ)) * ψ σ - ψ (fl x σ) * ψ (fl y σ))
  --> h2 : r * (ψ (fl x (fl y σ)) * ψ σ - ψ (fl x σ) * ψ (fl y σ)) ≤ t * ((r * ψ (fl x (fl y σ)) + ψ (fl x σ)) * (r * ψ (fl y σ) + ψ σ))
  simp only [Pi.smul_apply, smul_eq_mul]
  --> ⊢ 0 ≤ r * (c * ψ (fl x (fl y σ)) * (c * ψ σ) - c * ψ (fl x σ) * (c * ψ (fl y σ))) ∧ r * (c * ψ (fl x (fl y σ)) * (c * ψ σ) - c * ψ (fl x σ) * (c * ψ (fl y σ))) ≤ t * ((r * (c * ψ (fl x (fl y σ))) + c * ψ (fl x σ)) * (r * (c * ψ (fl y σ)) + c * ψ σ))
  exact ⟨by linear_combination c ^ 2 * h1, by linear_combination c ^ 2 * h2⟩

lemma Ferro.infls_Tr (hJ : Ferro J) (hκ : exp (-κ) = exp κ * ε) {k : ℕ} {x y : V} {t : ℝ} (hxy : x ≠ y)
    (H : (hJ.net κ ε).R (Ioc 0 (0 + k) ×ˢ univ) (0, y) (Pi.single (1, x) κ) t) :
    (Tr (pot J) ε ^ k) 1 ∈ Infls x y t := by
  intro σ hx hy r hr
  --> σ : V → Bool;  hx : σ x = false;  hy : σ y = false;  r : ℝ;  hr : 0 < r
  --> ⊢ 0 ≤ r * ((Tr (pot J) ε ^ k) 1 (fl x (fl y σ)) * (Tr (pot J) ε ^ k) 1 σ - (Tr (pot J) ε ^ k) 1 (fl x σ) * (Tr (pot J) ε ^ k) 1 (fl y σ)) ∧ r * ((Tr (pot J) ε ^ k) 1 (fl x (fl y σ)) * (Tr (pot J) ε ^ k) 1 σ - (Tr (pot J) ε ^ k) 1 (fl x σ) * (Tr (pot J) ε ^ k) 1 (fl y σ)) ≤ t * ((r * (Tr (pot J) ε ^ k) 1 (fl x (fl y σ)) + (Tr (pot J) ε ^ k) 1 (fl x σ)) * (r * (Tr (pot J) ε ^ k) 1 (fl y σ) + (Tr (pot J) ε ^ k) 1 σ))
  let h : ℕ × V → ℝ := fun p => if p.1 = 0 then log r / 2 else
    if p.1 = 1 ∧ p.2 ≠ x ∧ p.2 ≠ y then sg (σ p.2) * κ else 0
  let c := exp (-(log r / 2)) * (exp κ ^ Fintype.card V) ^ k
  have hc : 0 < c := by positivity
  have e (a b) : (hJ.net κ ε).Zy (Ioc 0 (0 + k) ×ˢ univ) (0, y) b (h + sg a • Pi.single (1, x) κ) =
      c * (cond b r 1 * (Tr (pot J) ε ^ k) 1 (cond a (fl x) id (cond b (fl y) id σ))) := by
    rw [Net.Zy, hJ.slab hκ k 0 (cond a (fl x) id (cond b (fl y) id σ))]
    --> ⊢ rexp (sg b * (h + sg a • Pi.single (1, x) κ) (0, y)) * ((rexp κ ^ Fintype.card V) ^ k * …) = c * ((bif b then r else 1) * (Tr (pot J) ε ^ k) 1 ((bif a then fl x else id) ((bif b then fl y else id) σ)))
    · have : exp (log r / 2) = exp (-(log r / 2)) * exp (log r) := by rw [← exp_add]; /-> ⊢ rexp (log r / 2) = rexp (-(log r / 2) + log r) -/ ring_nf
      cases b <;> simp [h, c, this, exp_log hr] <;> ring
    --> ⊢ ∀ (m : ℕ) (v : V), 0 < m → (h + sg a • Pi.single (1, x) κ + sg b • (hJ.net κ ε).K (0, y)) (m, v) = if m = 0 + 1 then sg ((bif a then fl x else id) ((bif b then fl y else id) σ) v) * κ else 0
    intro m v hm
    --> m : ℕ;  v : V;  hm : 0 < m
    by_cases h1 : m = 1
    swap
    --> h1 : ¬m = 1
    · simp [h, net, hm.ne', h1]
    --> h1 : m = 1
    by_cases h2 : v = x
    --> h2 : v = x
    · cases a <;> cases b <;> simp [h, net, h1, h2, fl, hxy, hx]
    --> h2 : ¬v = x
    by_cases h3 : v = y <;> cases a <;> cases b <;> simp [h, net, h1, h2, h3, fl, hxy.symm, hy]
  have p (a b) := (mul_pos_iff_of_pos_left hc).1 (e a b ▸ Net.Zy_pos ..)
  --> p : ∀ (a b : Bool), 0 < (bif b then r else 1) * (Tr (pot J) ε ^ k) 1 ((bif a then fl x else id) ((bif b then fl y else id) σ))
  have H := H h
  --> H : (hJ.net κ ε).P (Ioc 0 (0 + k) ×ˢ univ) (0, y) (h + Pi.single (1, x) κ) - (hJ.net κ ε).P (Ioc 0 (0 + k) ×ˢ univ) (0, y) (h - Pi.single (1, x) κ) ∈ Set.Icc 0 t
  have e1 := e true; have e2 := e false
  --> e1 : ∀ (b : Bool), (hJ.net κ ε).Zy (Ioc 0 (0 + k) ×ˢ univ) (0, y) b (h + sg true • Pi.single (1, x) κ) = c * ((bif b then r else 1) * (Tr (pot J) ε ^ k) 1 ((bif true then fl x else id) ((bif b then fl y else id) σ)))
  --> e2 : ∀ (b : Bool), (hJ.net κ ε).Zy (Ioc 0 (0 + k) ×ˢ univ) (0, y) b (h + sg false • Pi.single (1, x) κ) = c * ((bif b then r else 1) * (Tr (pot J) ε ^ k) 1 ((bif false then fl x else id) ((bif b then fl y else id) σ)))
  have p1 := add_pos (p true true) (p true false)
  --> p1 : 0 < (bif true then r else 1) * (Tr (pot J) ε ^ k) 1 ((bif true then fl x else id) ((bif true then fl y else id) σ)) + (bif false then r else 1) * (Tr (pot J) ε ^ k) 1 ((bif true then fl x else id) ((bif false then fl y else id) σ))
  have p2 := add_pos (p false true) (p false false)
  --> p2 : 0 < (bif true then r else 1) * (Tr (pot J) ε ^ k) 1 ((bif false then fl x else id) ((bif true then fl y else id) σ)) + (bif false then r else 1) * (Tr (pot J) ε ^ k) 1 ((bif false then fl x else id) ((bif false then fl y else id) σ))
  simp only [sg_true, sg_false, one_smul, neg_smul, ← sub_eq_add_neg] at e1 e2
  --> e1 : ∀ (b : Bool), (hJ.net κ ε).Zy (Ioc 0 (0 + k) ×ˢ univ) (0, y) b (h + Pi.single (1, x) κ) = …
  --> e2 : ∀ (b : Bool), (hJ.net κ ε).Zy (Ioc 0 (0 + k) ×ˢ univ) (0, y) b (h - Pi.single (1, x) κ) = …
  simp only [Net.P, e1, e2, ← mul_add, mul_div_mul_left _ _ hc.ne'] at H
  rw [div_sub_div _ _ p1.ne' p2.ne', Set.mem_Icc, le_div_iff₀ (mul_pos p1 p2),
    div_le_iff₀ (mul_pos p1 p2)] at H
  simp only [cond_true, cond_false, id] at H
  exact ⟨by linear_combination H.1, by linear_combination H.2⟩

/-- Matrices with nonnegative entries. -/
def MatPos (V : Type) [Fintype V] [DecidableEq V] : Subsemiring (Matrix V V ℝ) where
  carrier := {A | ∀ x y, 0 ≤ A x y}
  mul_mem' a b x y := sum_nonneg fun z _ => mul_nonneg (a x z) (b z y)
  add_mem' a b x y := add_nonneg (a x y) (b x y)
  one_mem' := Matrix.zero_le_one_elem
  zero_mem' _ _ := le_rfl

lemma matPos_smul {A : Matrix V V ℝ} {c : ℝ} (hc : 0 ≤ c) (h : A ∈ MatPos V) : c • A ∈ MatPos V :=
  fun x y => mul_nonneg hc (h x y)

theorem Ferro.weitz (hJ : Ferro J) {t : Matrix V V ℝ} (t0 : t ∈ MatPos V)
    (ht : ∀ x y, 0 < ((4 : ℝ) • t - (1 + t) * (J * (1 + t))) x y) {x y : V} (hxy : x ≠ y) :
    gs (pot J) ∈ Infls x y (t x y) := by
  have small (F : ℝ → Matrix V V ℝ) (hF : Continuous F) (h : ∀ x y, 0 < F 0 x y) :
      ∀ᶠ ε in 𝓝[>] 0, ∀ x y, 0 < F ε x y := nhdsWithin_le_nhds <| eventually_all.2 fun x =>
    eventually_all.2 fun y => ((hF.matrix_elem x y).tendsto 0).eventually_const_lt (h x y)
  obtain ⟨N, N1, N2⟩ : ∃ N, (∀ x y, 0 < (N - J * (1 + t)) x y) ∧
      ∀ x y, 0 < ((4 : ℝ) • t - (1 + t) * N) x y := by
    obtain ⟨δ, h1, h2⟩ := ((small (fun δ => (4 : ℝ) • t - (1 + t) * (J * (1 + t) + δ • .of 1))
      (by fun_prop) (by simpa using ht)).and self_mem_nhdsWithin).exists
    --> δ : ℝ;  h1 : ∀ (x y : V), 0 < (4 • t - (1 + t) * (J * (1 + t) + δ • Matrix.of 1)) x y;  h2 : 0 < δ
    exact ⟨_, by simp [h2], h1⟩
  have N0 : N ∈ MatPos V := fun x y =>
    (mul_mem (s := MatPos V) hJ.nonneg (add_mem (one_mem _) t0) x y).trans (sub_pos.1 (N1 x y)).le
  refine gs_mem_of_Tr ?_ (fun c _ _ => infls_smul c) ?_
  --> ⊢ IsClosed (Infls x y (t x y))
  · simp only [Infls, Set.ofPred_forall]
    --> ⊢ IsClosed (⋂ i, ⋂ (_ : i x = false), ⋂ (_ : i y = false), ⋂ i_1, ⋂ (_ : 0 < i_1), {x_3 | 0 ≤ i_1 * (x_3 (fl x (fl y i)) * x_3 i - x_3 (fl x i) * x_3 (fl y i)) ∧ i_1 * (x_3 (fl x (fl y i)) * x_3 i - x_3 (fl x i) * x_3 (fl y i)) ≤ t x y * ((i_1 * x_3 (fl x (fl y i)) + x_3 (fl x i)) * (i_1 * x_3 (fl y i) + x_3 i))})
    iterate 5 refine isClosed_iInter fun _ => ?_
    --> x✝⁴ : V → Bool;  x✝³ : x✝⁴ x = false;  x✝² : x✝⁴ y = false;  x✝¹ : ℝ;  x✝ : 0 < x✝¹
    --> ⊢ IsClosed {x_1 | 0 ≤ x✝¹ * (x_1 (fl x (fl y x✝⁴)) * x_1 x✝⁴ - x_1 (fl x x✝⁴) * x_1 (fl y x✝⁴)) ∧ x✝¹ * (x_1 (fl x (fl y x✝⁴)) * x_1 x✝⁴ - x_1 (fl x x✝⁴) * x_1 (fl y x✝⁴)) ≤ t x y * ((x✝¹ * x_1 (fl x (fl y x✝⁴)) + x_1 (fl x x✝⁴)) * (x✝¹ * x_1 (fl y x✝⁴) + x_1 x✝⁴))}
    apply IsClosed.and <;> apply isClosed_le <;> fun_prop
  --> ⊢ ∀ᶠ (ε : ℝ) in 𝓝[>] 0, ∀ (n : ℕ), (Tr (pot J) ε ^ n) 1 ∈ Infls x y (t x y)
  filter_upwards [Ioo_mem_nhdsGT one_pos,
    small (fun ε => N - J * (1 + t + ε • N)) (by fun_prop) (by simpa using N1),
    small (fun ε => (4 : ℝ) • t - (1 - ε) ^ 2 • ((1 + t + ε • N) * N)) (by fun_prop) (by simpa using N2)]
    with ε ⟨ε0, ε1⟩ h1 h2 k
  --> ε : ℝ;  ε0 : 0 < ε;  ε1 : ε < 1;  h1 : ∀ (x y : V), 0 < (N - J * (1 + t + ε • N)) x y
  --> h2 : ∀ (x y : V), 0 < (4 • t - (1 - ε) ^ 2 • ((1 + t + ε • N) * N)) x y;  k : ℕ
  --> ⊢ (Tr (pot J) ε ^ k) 1 ∈ Infls x y (t x y)
  obtain ⟨κ, κ0, hκ⟩ : ∃ κ, 0 ≤ κ ∧ exp (-κ) = exp κ * ε :=
    ⟨-log ε / 2, by linarith [log_neg ε0 ε1], by nth_rw 3 [← exp_log ε0]; rw [← exp_add]; /-> ⊢ rexp (-(-log ε / 2)) = rexp (-log ε / 2 + log ε) -/ ring_nf⟩
  have hθ : tanh κ = (1 - ε) / (1 + ε) := by rw [tanh_eq, hκ]; /-> ⊢ (rexp κ - rexp κ * ε) / (rexp κ + rexp κ * ε) = (1 - ε) / (1 + ε) -/ field_simp
  let R := tanh κ • (1 + ε • N)
  have R0 (n) : R ^ n ∈ MatPos V :=
    pow_mem (matPos_smul (Net.tanh_nn κ0) (add_mem (one_mem _) (matPos_smul ε0.le N0))) n
  have hd (n) : t * R ^ n - tanh κ • (t * R ^ (n + 1) + ε • N * R ^ (n + 1)) ∈ MatPos V := by
    convert mul_mem (matPos_smul (c := ε / (1 + ε) ^ 2) (by positivity) fun x y => (h2 x y).le) (R0 n) using 1
    --> ⊢ … = (ε / (1 + ε) ^ 2) • (4 • t - (1 - ε) ^ 2 • ((1 + t + ε • N) * N)) * R ^ n
    rw [pow_succ' R]
    --> ⊢ t * R ^ n - tanh κ • (t * (R * R ^ n) + ε • N * (R * R ^ n)) = …
    generalize R ^ n = M
    --> M : Matrix V V ℝ  ⊢ t * M - tanh κ • (t * (R * M) + ε • N * (R * M)) = … * M
    simp only [R, hθ, smul_mul_assoc, mul_smul_comm, add_mul, mul_add, sub_mul, one_mul, mul_assoc]
    --> ⊢ t * M - ((1 - ε) / (1 + ε)) • (((1 - ε) / (1 + ε)) • (t * M + ε • (t * (N * M))) + ((1 - ε) / (1 + ε)) • (ε • (N * M) + ε • ε • (N * (N * M)))) = (ε / (1 + ε) ^ 2) • (4 • (t * M) - (1 - ε) ^ 2 • (N * M + t * (N * M) + ε • (N * (N * M))))
    match_scalars <;> field
  have hs (n) : ε • N * R ^ n - ε • J * (R ^ n + t * R ^ n + ε • N * R ^ n) ∈ MatPos V := by
    convert mul_mem (matPos_smul ε0.le fun x y => (h1 x y).le) (R0 n) using 1
    --> ⊢ ε • N * R ^ n - ε • J * (R ^ n + t * R ^ n + ε • N * R ^ n) = ε • (N - J * (1 + t + ε • N)) * R ^ n
    simp only [smul_mul_assoc, add_mul, sub_mul, one_mul, mul_assoc, smul_sub]
  refine hJ.infls_Tr hκ hxy (.mono ?_ (sub_nonneg.1 (hd 0 x y) |>.trans_eq (by simp)))
  --> ⊢ (hJ.net κ ε).R (Ioc 0 (0 + k) ×ˢ univ) (0, y) (Pi.single (1, x) κ) ((tanh κ • (t * R ^ (0 + 1) + ε • N * R ^ (0 + 1))) x y)
  exact (hJ.walks κ0 ε0.le (fun n v => R0 n v y) (fun n v => mul_mem t0 (R0 n) v y)
    (fun n v => mul_mem (matPos_smul ε0.le N0) (R0 n) v y) (by simp)
    (fun n v => by rw [pow_succ' R, smul_mul_assoc (tanh κ), add_mul, one_mul]; /-> n : ℕ;  v : V  ⊢ tanh κ * ((R ^ n) v y + (ε • N * R ^ n) v y) ≤ (tanh κ • (R ^ n + ε • N * R ^ n)) v y -/ rfl)
    (fun n v => sub_nonneg.1 (hd n v y)) (fun n v => sub_nonneg.1 (hs n v y)) _ (by simp) 1 x).2.2
    (by simp) (by simp [hxy]) κ κ0

lemma cb_of_infls {U : Fn V} {x y : V} {t : ℝ} (t0 : 0 ≤ t) (h : gs U ∈ Infls x y t) :
    CB U x y (4 * t) := fun σ hx hy => by
  --> ⊢ Near (4 * t) (rate U x σ) (rate U x (fl y σ))
  replace h := h σ hx hy
  --> h : ∀ (r : ℝ), 0 < r → 0 ≤ r * (gs U (fl x (fl y σ)) * gs U σ - gs U (fl x σ) * gs U (fl y σ)) ∧ r * (gs U (fl x (fl y σ)) * gs U σ - gs U (fl x σ) * gs U (fl y σ)) ≤ t * ((r * gs U (fl x (fl y σ)) + gs U (fl x σ)) * (r * gs U (fl y σ) + gs U σ))
  have d0 := gs_pos U σ; have b0 := gs_pos U (fl x σ); have c0 := gs_pos U (fl y σ)
  --> d0 : 0 < gs U σ;  b0 : 0 < gs U (fl x σ);  c0 : 0 < gs U (fl y σ)
  have a0 := gs_pos U (fl x (fl y σ))
  --> a0 : 0 < gs U (fl x (fl y σ))
  rw [Near, rate, rate, ← mul_div_assoc, div_le_div_iff₀ d0 c0, div_le_div_iff₀ c0 d0]
  --> ⊢ gs U (fl x σ) * gs U (fl y σ) ≤ gs U (fl x (fl y σ)) * gs U σ ∧ (1 - 4 * t) * gs U (fl x (fl y σ)) * gs U σ ≤ gs U (fl x σ) * gs U (fl y σ)
  generalize gs U σ = d, gs U (fl x σ) = b, gs U (fl y σ) = c, gs U (fl x (fl y σ)) = a at *
  --> d b c a : ℝ
  --> h : ∀ (r : ℝ), 0 < r → 0 ≤ r * (a * d - b * c) ∧ r * (a * d - b * c) ≤ t * ((r * a + b) * (r * c + d))
  --> d0 : 0 < d;  b0 : 0 < b;  c0 : 0 < c;  a0 : 0 < a  ⊢ b * c ≤ a * d ∧ (1 - 4 * t) * a * d ≤ b * c
  have r0 := div_pos b0 a0
  --> r0 : 0 < b / a
  have h1 := nonneg_of_mul_nonneg_right (h _ r0).1 r0
  --> h1 : 0 ≤ a * d - b * c
  have h2 : a * d - b * c ≤ 2 * t * (a * d + b * c) :=
    le_of_mul_le_mul_left ((h _ r0).2.trans_eq (by field)) r0
  exact ⟨by linarith, by linear_combination h2 + 2 * t * h1⟩

lemma matPos_row {A B : Matrix V V ℝ} {a b : ℝ} (h : A ∈ MatPos V) (ha : ∀ x, ∑ y, A x y ≤ a)
    (hb : ∀ x, ∑ y, B x y ≤ b) (b0 : 0 ≤ b) (x) : ∑ y, (A * B) x y ≤ a * b := by
  simp only [Matrix.mul_apply]
  --> ⊢ ∑ y, ∑ j, A x j * B j y ≤ a * b
  grw [sum_comm, ← ha x, sum_mul]
  --> ⊢ ∑ y, ∑ x_1, A x y * B y x_1 ≤ ∑ i, A x i * b
  exact sum_le_sum fun y _ => mul_sum _ _ (A x y) ▸ mul_le_mul_of_nonneg_left (hb y) (h x y)

/-- Above any subsolution of the Riccati equation there is a strict supersolution. -/
theorem Ferro.exists_hess [Nonempty V] (hJ : Ferro J) (hr : ∀ x, ∑ y, J x y ≤ 0.8) {s : Matrix V V ℝ}
    (s0 : s ∈ MatPos V) (s1 : ∀ x, ∑ y, s x y ≤ 0.381967)
    (s2 : (1 / 4 : ℝ) • ((1 + s) * (J * (1 + s))) - s ∈ MatPos V) :
    ∃ t : Matrix V V ℝ, t - s ∈ MatPos V ∧ (∀ x, ∑ y, t x y ≤ 0.381967) ∧ Hess (pot J) fun x y => 4 * t x y := by
  have η0 : 0 < 1e-7 / (Fintype.card V : ℝ) := by positivity
  let η : Matrix V V ℝ := .of fun _ _ => 1e-7 / Fintype.card V
  let F (t : Matrix V V ℝ) := (1 / 4 : ℝ) • ((1 + t) * (J * (1 + t))) + η
  have J0 : J ∈ MatPos V := hJ.nonneg
  have key (n) : F^[n] s - s ∈ MatPos V ∧ (∀ x, ∑ y, F^[n] s x y ≤ 0.381967) ∧
      F (F^[n] s) - F^[n] s ∈ MatPos V := by
    induction n with
    --> ⊢ F^[0] s - s ∈ MatPos V ∧ (∀ (x : V), ∑ y, F^[0] s x y ≤ 0.381967) ∧ F (F^[0] s) - F^[0] s ∈ MatPos V
    | zero => exact ⟨by simp, s1, add_sub_right_comm _ η _ ▸ add_mem s2 fun _ _ => η0.le⟩
    | succ n ih =>
      --> ih : F^[n] s - s ∈ MatPos V ∧ (∀ (x : V), ∑ y, F^[n] s x y ≤ 0.381967) ∧ F (F^[n] s) - F^[n] s ∈ MatPos V
      --> ⊢ F^[n + 1] s - s ∈ MatPos V ∧ (∀ (x : V), ∑ y, F^[n + 1] s x y ≤ 0.381967) ∧ F (F^[n + 1] s) - F^[n + 1] s ∈ MatPos V
      rw [iterate_succ_apply']
      --> ⊢ F (F^[n] s) - s ∈ MatPos V ∧ (∀ (x : V), ∑ y, F (F^[n] s) x y ≤ 0.381967) ∧ F (F (F^[n] s)) - F (F^[n] s) ∈ MatPos V
      generalize F^[n] s = t at ih
      --> t : Matrix V V ℝ;  ih : t - s ∈ MatPos V ∧ (∀ (x : V), ∑ y, t x y ≤ 0.381967) ∧ F t - t ∈ MatPos V
      --> ⊢ F t - s ∈ MatPos V ∧ (∀ (x : V), ∑ y, F t x y ≤ 0.381967) ∧ F (F t) - F t ∈ MatPos V
      obtain ⟨h1, h2, h3⟩ := ih
      --> h1 : t - s ∈ MatPos V;  h2 : ∀ (x : V), ∑ y, t x y ≤ 0.381967;  h3 : F t - t ∈ MatPos V
      have h4 := sub_add_sub_cancel _ t _ ▸ add_mem h3 h1
      --> h4 : F t - s ∈ MatPos V
      have p {t} (h : t - s ∈ MatPos V) : 1 + t ∈ MatPos V :=
        add_mem (one_mem _) (by simpa using add_mem h s0)
      have r (x) : ∑ y, (1 + t) x y ≤ 1 + 0.381967 := by simpa [sum_add_distrib, Matrix.one_apply] using h2 x
      refine ⟨h4, fun x => ?_, ?_⟩
      --> x : V  ⊢ ∑ y, F t x y ≤ 0.381967
      · have := matPos_row (p h1) r (matPos_row J0 hr r (by norm_num)) (by norm_num) x
        --> this : ∑ y, ((1 + t) * (J * (1 + t))) x y ≤ (1 + 0.381967) * (0.8 * (1 + 0.381967))
        simp [F, η, sum_add_distrib, ← mul_sum, mul_div_cancel₀]
        --> ⊢ 4⁻¹ * ∑ i, ((1 + t) * (J * (1 + t))) x i + 1e-7 ≤ 0.381967
        linarith
      --> ⊢ F (F t) - F t ∈ MatPos V
      convert matPos_smul (c := 1 / 4) (by norm_num)
        (add_mem (mul_mem h3 (mul_mem J0 (p h4))) (mul_mem (p h1) (mul_mem J0 h3))) using 1
      --> ⊢ F (F t) - F t = (1 / 4) • ((F t - t) * (J * (1 + F t)) + (1 + t) * (J * (F t - t)))
      rw [add_sub_add_right_eq_sub, ← smul_sub]
      --> ⊢ (1 / 4) • ((1 + F t) * (J * (1 + F t)) - (1 + t) * (J * (1 + t))) = …
      generalize F t = u
      --> u : Matrix V V ℝ
      --> ⊢ (1 / 4) • ((1 + u) * (J * (1 + u)) - (1 + t) * (J * (1 + t))) = (1 / 4) • ((u - t) * (J * (1 + u)) + (1 + t) * (J * (u - t)))
      congr 1; /-> ⊢ (1 + u) * (J * (1 + u)) - (1 + t) * (J * (1 + t)) = (u - t) * (J * (1 + u)) + (1 + t) * (J * (u - t)) -/ noncomm_ring
  have lim (x y) : ∃ t, Tendsto (fun n => F^[n] s x y) atTop (𝓝 t) := by
    refine ⟨_, tendsto_atTop_ciSup (monotone_nat_of_le_succ fun n => ?_) ⟨0.381967, ?_⟩⟩
    --> n : ℕ  ⊢ F^[n] s x y ≤ F^[n + 1] s x y
    · rw [iterate_succ_apply']; /-> ⊢ F^[n] s x y ≤ F (F^[n] s) x y -/ exact sub_nonneg.1 ((key n).2.2 x y)
    --> ⊢ 0.381967 ∈ upperBounds (Set.range fun n => F^[n] s x y)
    rintro _ ⟨n, rfl⟩
    --> n : ℕ  ⊢ (fun n => F^[n] s x y) n ≤ 0.381967
    exact (single_le_sum (fun y _ => (s0 x y).trans (sub_nonneg.1 ((key n).1 x y))) (mem_univ y)).trans
      ((key n).2.1 x)
  choose t ht using lim
  --> t : V → V → ℝ;  ht : ∀ (x y : V), Tendsto (fun n => F^[n] s x y) atTop (𝓝 (t x y))
  have lim : Tendsto (fun n => F^[n] s) atTop (𝓝 (.of t)) :=
    tendsto_pi_nhds.2 fun x => tendsto_pi_nhds.2 (ht x)
  have fix : F _ = _ := isFixedPt_of_tendsto_iterate lim (Continuous.continuousAt (by fun_prop))
  --> fix : F (Matrix.of t) = Matrix.of t
  have h1 (x y) : s x y ≤ t x y := ge_of_tendsto' (ht x y) fun n => sub_nonneg.1 ((key n).1 x y)
  have t0 : .of t ∈ MatPos V := fun x y => (s0 x y).trans (h1 x y)
  refine ⟨.of t, fun x y => sub_nonneg.2 (h1 x y),
    fun x => le_of_tendsto' (tendsto_finsetSum _ fun y _ => ht x y) fun n => (key n).2.1 x,
    fun x y hxy => cb_of_infls (t0 x y) (hJ.weitz t0 (fun x y => ?_) hxy)⟩
  --> x✝ y✝ : V;  hxy : x✝ ≠ y✝;  x y : V
  --> ⊢ 0 < (4 • Matrix.of t - (1 + Matrix.of t) * (J * (1 + Matrix.of t))) x y
  have := congrFun₂ fix x y
  --> this : F (Matrix.of t) x y = Matrix.of t x y
  simp only [F, η, Matrix.sub_apply, Matrix.add_apply, Matrix.smul_apply, Matrix.of_apply,
    smul_eq_mul] at this ⊢
  --> this : 1 / 4 * ((1 + Matrix.of t) * (J * (1 + Matrix.of t))) x y + 1e-7 / ↑(Fintype.card V) = t x y
  --> ⊢ 0 < 4 * t x y - ((1 + Matrix.of t) * (J * (1 + Matrix.of t))) x y
  linarith

end

end KT
end

section -- KT.Pin
/-! A state that does not depend on the spin at `x` loses the energy of the bonds at `x`. -/

namespace KT

noncomputable section

open Finset Function

variable {V : Type} [Fintype V] [DecidableEq V] [Nonempty V] {J J' : Matrix V V ℝ}

theorem Ferro.gap_anti (hJ : Ferro J) (hJ' : Ferro J') (hr : ∀ x, ∑ y, J x y ≤ 0.8) (h : ∀ x y, J' x y ≤ J x y) :
    gap (pot J) ≤ gap (pot J') := by
  obtain ⟨t, -, -, H⟩ := hJ'.exists_hess (fun x => (sum_le_sum fun y _ => h x y).trans (hr x)) (zero_mem _)
    (by norm_num) (by simpa using matPos_smul (by norm_num) hJ'.nonneg)
  --> t : Matrix V V ℝ;  H : Hess (pot J') fun x y => 4 * t x y
  refine rate_le (dot_pos (H.overlap (ev_pot _))) fun τ hτ => ((HL_symm _).le_dot_ev _ _ _).trans <| le_trans ?_
    ((HL_symm _).dot_ev_le ((gap_spec (ev_pot J)).1 _ ((od_Zs 1).mul_gs (ev_pot J))) hτ.le)
  --> τ : ℝ;  hτ : 0 < τ
  --> ⊢ (Zs 1 * gs (pot J')) ⬝ᵥ (ev (HL (pot J')) τ) (Zs 1 * gs (pot J')) ≤ (Zs 1 * gs (pot J)) ⬝ᵥ (ev (HL (pot J)) τ) (Zs 1 * gs (pot J))
  simp only [← corr_apply]
  --> ⊢ ((corr (pot J') τ) (Zs 1)) (Zs 1) ≤ ((corr (pot J) τ) (Zs 1)) (Zs 1)
  simp only [Zs, Pi.one_apply, one_smul, map_sum, LinearMap.sum_apply]
  --> ⊢ ∑ x, ∑ d, ((corr (pot J') τ) (Z d)) (Z x) ≤ ∑ x, ∑ d, ((corr (pot J) τ) (Z d)) (Z x)
  exact sum_le_sum fun _ _ => sum_le_sum fun _ _ => griffiths hJ hJ' injective_id h hτ.le _ _

omit [Nonempty V] in
lemma Ferro.en_star (hJ : Ferro J) {x} (hx : pot J ∘ fl x = pot J) {j : V → ℝ} (j0 : ∀ y, 0 ≤ j y) (jx : j x = 0)
    (hj : 0.1636 ≤ ∑ y, j y ^ 2) : en (pot J + Z x * Zs j) + 0.0404 ≤ en (pot J) := by
  have g := (aut_fl x).gs hx
  --> g : ∀ (σ : V → Bool), gs (pot J) (fl x σ) = gs (pot J) σ
  have h1 := en_le (pot J + Z x * Zs j) ((4 + Z x * Zs j) * gs (pot J))
  --> h1 : en (pot J + Z x * Zs j) * ((4 + Z x * Zs j) * gs (pot J)) ⬝ᵥ ((4 + Z x * Zs j) * gs (pot J)) ≤ ((4 + Z x * Zs j) * gs (pot J)) ⬝ᵥ (Ham (pot J + Z x * Zs j)) ((4 + Z x * Zs j) * gs (pot J))
  have h2 := dirichlet (pot J) (4 + Z x * Zs j)
  --> h2 : ((4 + Z x * Zs j) * gs (pot J)) ⬝ᵥ (HL (pot J)) ((4 + Z x * Zs j) * gs (pot J)) = ∑ x_1, ∑ σ, gs (pot J) σ * gs (pot J) (fl x_1 σ) * ((4 + Z x * Zs j) σ - (4 + Z x * Zs j) (fl x_1 σ)) ^ 2 / 2
  have h3 : ∑ y, j y ^ 2 ≤ corr (pot J) 0 (Zs j) (Zs j) := by
    simp only [Zs, map_sum, map_smul, LinearMap.sum_apply, LinearMap.smul_apply, smul_eq_mul, mul_sum]
    --> ⊢ ∑ y, j y ^ 2 ≤ ∑ x, ∑ i, j x * (j i * ((corr (pot J) 0) (Z i)) (Z x))
    refine sum_le_sum fun y _ => le_of_eq_of_le ?_ (single_le_sum
      (fun z _ => mul_nonneg (j0 y) (mul_nonneg (j0 z) (hJ.GF_nonneg le_rfl z y))) (mem_univ y))
    --> y : V;  x✝ : y ∈ univ  ⊢ j y ^ 2 = j y * (j y * GF J 0 y y)
    suffices GF J 0 y y = 1 by rw [this]; /-> this : GF J 0 y y = 1  ⊢ j y ^ 2 = j y * (j y * 1) -/ ring
    rw [GF, corr_apply, (HL_symm _).ev_zero, ← gs_norm (pot J)]
    --> ⊢ (Z y * gs (pot J)) ⬝ᵥ (Z y * gs (pot J)) = gs (pot J) ⬝ᵥ gs (pot J)
    exact sum_congr rfl fun σ _ => by cases e : σ y <;> simp [Z, e]
  rw [corr_apply, (HL_symm _).ev_zero] at h3
  --> h3 : ∑ y, j y ^ 2 ≤ (Zs j * gs (pot J)) ⬝ᵥ (Zs j * gs (pot J))
  have n := gs_norm (pot J)
  --> n : gs (pot J) ⬝ᵥ gs (pot J) = 1
  rw [HL_eq, dotProduct_sub, dotProduct_smul, smul_eq_mul] at h2
  --> h2 : ((4 + Z x * Zs j) * gs (pot J)) ⬝ᵥ (Ham (pot J)) ((4 + Z x * Zs j) * gs (pot J)) - en (pot J) * ((4 + Z x * Zs j) * gs (pot J)) ⬝ᵥ ((4 + Z x * Zs j) * gs (pot J)) = …
  generalize gs (pot J) = ψ at *
  --> ψ : Fn V;  g : ∀ (σ : V → Bool), ψ (fl x σ) = ψ σ
  --> h1 : en (pot J + Z x * Zs j) * ((4 + Z x * Zs j) * ψ) ⬝ᵥ ((4 + Z x * Zs j) * ψ) ≤ ((4 + Z x * Zs j) * ψ) ⬝ᵥ (Ham (pot J + Z x * Zs j)) ((4 + Z x * Zs j) * ψ)
  --> h2 : ((4 + Z x * Zs j) * ψ) ⬝ᵥ (Ham (pot J)) ((4 + Z x * Zs j) * ψ) - en (pot J) * ((4 + Z x * Zs j) * ψ) ⬝ᵥ ((4 + Z x * Zs j) * ψ) = ∑ x_1, ∑ σ, ψ σ * ψ (fl x_1 σ) * … / 2
  --> h3 : ∑ y, j y ^ 2 ≤ (Zs j * ψ) ⬝ᵥ (Zs j * ψ);  n : ψ ⬝ᵥ ψ = 1
  generalize hW : (Zs j * ψ) ⬝ᵥ (Zs j * ψ) = W at h3
  --> W : ℝ;  hW : (Zs j * ψ) ⬝ᵥ (Zs j * ψ) = W;  h3 : ∑ y, j y ^ 2 ≤ W
  generalize hv : (4 + Z x * Zs j) * ψ = v at h1 h2
  --> v : Fn V;  hv : (4 + Z x * Zs j) * ψ = v
  --> h1 : en (pot J + Z x * Zs j) * v ⬝ᵥ v ≤ v ⬝ᵥ (Ham (pot J + Z x * Zs j)) v
  --> h2 : v ⬝ᵥ (Ham (pot J)) v - en (pot J) * v ⬝ᵥ v = …
  have h4 : v ⬝ᵥ v = 16 * (ψ ⬝ᵥ ψ) + W ∧ v ⬝ᵥ Ham (pot J) v = v ⬝ᵥ Ham (pot J + Z x * Zs j) v + 8 * W := by
    simp only [← hW, dotProduct, mul_sum, ← sum_add_distrib, Ham_apply]
    --> ⊢ ∑ i, v i * v i = ∑ x, (16 * (ψ x * ψ x) + (Zs j * ψ) x * (Zs j * ψ) x) ∧ ∑ i, v i * (∑ x, (v i - v (fl x i)) - pot J i * v i) = ∑ x_1, (v x_1 * (∑ x, (v x_1 - v (fl x x_1)) - (pot J + Z x * Zs j) x_1 * v x_1) + 8 * ((Zs j * ψ) x_1 * (Zs j * ψ) x_1))
    constructor <;> refine sum_eq_of_fl x fun σ => ?_ <;>
      simp only [← hv, Pi.add_apply, Pi.mul_apply, Pi.ofNat_apply, g, Zs_fl, jx, Z, fl_self] <;>
      cases σ x <;> simp only [Bool.not_true, Bool.not_false, sg_true, sg_false] <;> ring
  have h5 := h2.trans_le <| sum_le_sum (g := fun y => 2 * j y ^ 2 * (ψ ⬝ᵥ ψ) + (if y = x then 2 else 0) * W) fun y _ => by
    --> y : V;  x✝ : y ∈ univ
    --> ⊢ ∑ σ, ψ σ * ψ (fl y σ) * ((4 + Z x * Zs j) σ - (4 + Z x * Zs j) (fl y σ)) ^ 2 / 2 ≤ 2 * j y ^ 2 * ψ ⬝ᵥ ψ + (if y = x then 2 else 0) * W
    simp only [← hW, dotProduct, mul_sum, ← sum_add_distrib]
    --> ⊢ … ≤ ∑ x_1, (2 * j y ^ 2 * (ψ x_1 * ψ x_1) + (if y = x then 2 else 0) * ((Zs j * ψ) x_1 * (Zs j * ψ) x_1))
    refine sum_le_of_fl y fun σ => ?_
    --> σ : V → Bool
    --> ⊢ … + ψ (fl y σ) * ψ (fl y (fl y σ)) * ((4 + Z x * Zs j) (fl y σ) - (4 + Z x * Zs j) (fl y (fl y σ))) ^ 2 / 2 ≤ 2 * j y ^ 2 * (ψ σ * ψ σ) + (if y = x then 2 else 0) * ((Zs j * ψ) σ * (Zs j * ψ) σ) + (2 * j y ^ 2 * (ψ (fl y σ) * ψ (fl y σ)) + (if y = x then 2 else 0) * ((Zs j * ψ) (fl y σ) * (Zs j * ψ) (fl y σ)))
    simp only [Pi.add_apply, Pi.mul_apply, Pi.ofNat_apply, Zs_fl, Z, fl_fl]
    split_ifs with e
    --> e : y = x
    --> ⊢ ψ σ * ψ (fl y σ) * (4 + sg (σ x) * Zs j σ - (4 + sg (fl y σ x) * (Zs j σ - j y * (2 * sg (σ y))))) ^ 2 / 2 + ψ (fl y σ) * ψ σ * (4 + sg (fl y σ x) * (Zs j σ - j y * (2 * sg (σ y))) - (4 + sg (σ x) * Zs j σ)) ^ 2 / 2 ≤ 2 * j y ^ 2 * (ψ σ * ψ σ) + 2 * (Zs j σ * ψ σ * (Zs j σ * ψ σ)) + (… + 2 * ((Zs j σ - j y * (2 * sg (σ y))) * ψ (fl y σ) * ((Zs j σ - j y * (2 * sg (σ y))) * ψ (fl y σ))))
    · simp only [e, g, jx, fl_self]
      --> ⊢ ψ σ * ψ σ * (4 + sg (σ x) * Zs j σ - (4 + (sg !σ x) * (Zs j σ - 0 * (2 * sg (σ x))))) ^ 2 / 2 + ψ σ * ψ σ * (4 + (sg !σ x) * (Zs j σ - 0 * (2 * sg (σ x))) - (4 + sg (σ x) * Zs j σ)) ^ 2 / 2 ≤ 2 * 0 ^ 2 * (ψ σ * ψ σ) + 2 * (Zs j σ * ψ σ * (Zs j σ * ψ σ)) + (2 * 0 ^ 2 * (ψ σ * ψ σ) + 2 * ((Zs j σ - 0 * (2 * sg (σ x))) * ψ σ * ((Zs j σ - 0 * (2 * sg (σ x))) * ψ σ)))
      cases σ x <;> simp only [Bool.not_true, Bool.not_false, sg_true, sg_false] <;> linarith only
    --> e : ¬y = x
    --> ⊢ ψ σ * ψ (fl y σ) * (4 + sg (σ x) * Zs j σ - (4 + sg (fl y σ x) * (Zs j σ - j y * (2 * sg (σ y))))) ^ 2 / 2 + ψ (fl y σ) * ψ σ * (4 + sg (fl y σ x) * (Zs j σ - j y * (2 * sg (σ y))) - (4 + sg (σ x) * Zs j σ)) ^ 2 / 2 ≤ 2 * j y ^ 2 * (ψ σ * ψ σ) + 0 * (Zs j σ * ψ σ * (Zs j σ * ψ σ)) + (… + 0 * ((Zs j σ - j y * (2 * sg (σ y))) * ψ (fl y σ) * ((Zs j σ - j y * (2 * sg (σ y))) * ψ (fl y σ))))
    · rw [fl_ne (Ne.symm e)]
      --> ⊢ ψ σ * ψ (fl y σ) * (4 + sg (σ x) * Zs j σ - (4 + sg (σ x) * (Zs j σ - j y * (2 * sg (σ y))))) ^ 2 / 2 + ψ (fl y σ) * ψ σ * (4 + sg (σ x) * (Zs j σ - j y * (2 * sg (σ y))) - (4 + sg (σ x) * Zs j σ)) ^ 2 / 2 ≤ …
      cases σ x <;> cases σ y <;> simp only [sg_true, sg_false] <;> linear_combination 2 * sq_nonneg (j y * (ψ σ - ψ (fl y σ)))
  --> h5 : v ⬝ᵥ (Ham (pot J)) v - en (pot J) * v ⬝ᵥ v ≤ ∑ i, (2 * j i ^ 2 * ψ ⬝ᵥ ψ + (if i = x then 2 else 0) * W)
  simp only [h4, n, mul_one, sum_add_distrib, ← mul_sum, ← sum_mul, Fintype.sum_ite_eq'] at h1 h5
  --> h1 : en (pot J + Z x * Zs j) * (16 + W) ≤ v ⬝ᵥ (Ham (pot J + Z x * Zs j)) v
  --> h5 : v ⬝ᵥ (Ham (pot J + Z x * Zs j)) v + 8 * W - en (pot J) * (16 + W) ≤ 2 * ∑ i, j i ^ 2 + 2 * W
  exact le_of_mul_le_mul_right (a := 16 + W) (by linarith only [h1, h3, h5, hj]) (by linarith only [h3, hj])

theorem Ferro.pinned (hJ : Ferro J) (hr : ∀ x, ∑ y, J x y ≤ 0.8) {x} (hj : 0.1636 ≤ ∑ y, J x y ^ 2) :
    ∃ o, ∀ g, Ev g → (∀ σ, g (fl x σ) = g σ) → o ⬝ᵥ g = 0 →
      (2 * gap (pot J) + 0.0404) * (g ⬝ᵥ g) ≤ g ⬝ᵥ HL (pot J) g := by
  let J' : Matrix V V ℝ := .of fun y z => if y = x ∨ z = x then 0 else J y z
  have hJ' : Ferro J' := ⟨fun y z => ite_nonneg le_rfl (hJ.nonneg y z),
    fun y z => if_congr or_comm rfl (hJ.symm y z), by simp [J', hJ.diag]⟩
  have h1 := hJ.gap_anti hJ' hr fun y z => by dsimp [J']; split_ifs; /-> y z : V;  h✝ : y = x ∨ z = x  ⊢ 0 ≤ J y z -/ exacts [hJ.nonneg y z, le_rfl]
  --> h1 : gap (pot J) ≤ gap (pot J')
  have e : pot J = pot J' + Z x * Zs (J x) := funext fun σ => by
    --> σ : V → Bool  ⊢ pot J σ = (pot J' + Z x * Zs (J x)) σ
    have this (y z) : J y z / 2 * (sg (σ y) * sg (σ z)) = J' y z / 2 * (sg (σ y) * sg (σ z)) +
        sg (σ x) / 2 * ((if y = x then J x z * sg (σ z) else 0) + if z = x then J x y * sg (σ y) else 0) := by
      by_cases a : y = x <;> by_cases b : z = x <;> simp [J', a, b, hJ.diag, hJ.symm x y] <;> ring
    simp only [pot, bs, this, sum_add_distrib, ← mul_sum, Pi.add_apply]
    --> ⊢ ∑ x, ∑ x_1, J' x x_1 / 2 * (sg (σ x) * sg (σ x_1)) + sg (σ x) / 2 * ((∑ x_1, ∑ x_2, if x_1 = x then J x x_2 * sg (σ x_2) else 0) + ∑ x_1, ∑ x_2, if x_2 = x then J x x_1 * sg (σ x_1) else 0) = ∑ x, ∑ x_1, J' x x_1 / 2 * (sg (σ x) * sg (σ x_1)) + (Z x * Zs (J x)) σ
    simp [Z, Zs_apply]; /-> ⊢ sg (σ x) / 2 * (∑ x_1, J x x_1 * sg (σ x_1) + ∑ x_1, J x x_1 * sg (σ x_1)) = sg (σ x) * ∑ x_1, J x x_1 * sg (σ x_1) -/ ring
  have h2 := hJ'.en_star (x := x) (funext fun σ => by
    --> σ : V → Bool  ⊢ (pot J' ∘ fl x) σ = pot J' σ
    have := hJ.pot_fl x σ
    --> this : pot J (fl x σ) = pot J σ - 2 * sg (σ x) * Zs (J x) σ
    simp [e, Z, Zs_fl, hJ.diag] at this ⊢; linarith) (hJ.nonneg x) (hJ.diag x) hj
  --> h2 : en (pot J' + Z x * Zs (J x)) + 404e-4 ≤ en (pot J')
  refine ⟨gs (pot J'), fun g h3 h4 h5 => ?_⟩
  --> g : Fn V;  h3 : Ev g;  h4 : ∀ (σ : V → Bool), g (fl x σ) = g σ;  h5 : gs (pot J') ⬝ᵥ g = 0
  have h6 := (HL_symm _).quad (a := 0) (b := 1) fun μ hμ => (hJ'.even_gap h3 h5 μ hμ).trans (by simp)
  --> h6 : 2 * gap (pot J') * g ⬝ᵥ g ≤ 0 * (HL (pot J')) g ⬝ᵥ (HL (pot J')) g + 1 * g ⬝ᵥ (HL (pot J')) g
  have h7 : g ⬝ᵥ Ham (pot J) g = g ⬝ᵥ Ham (pot J') g := sum_eq_of_fl x fun σ => by
    --> σ : V → Bool
    --> ⊢ g σ * (Ham (pot J)) g σ + g (fl x σ) * (Ham (pot J)) g (fl x σ) = g σ * (Ham (pot J')) g σ + g (fl x σ) * (Ham (pot J')) g (fl x σ)
    simp only [Ham_apply, e, Pi.add_apply, Pi.mul_apply, h4, Zs_fl, hJ.diag, Z, fl_self, sg_not]; /-> ⊢ g σ * (∑ x, (g σ - g (fl x σ)) - (pot J' σ + sg (σ x) * Zs (J x) σ) * g σ) + g σ * (∑ x_1, (g σ - g (fl x_1 (fl x σ))) - (pot J' (fl x σ) + -sg (σ x) * (Zs (J x) σ - 0 * (2 * sg (σ x)))) * g σ) = g σ * (∑ x, (g σ - g (fl x σ)) - pot J' σ * g σ) + g σ * (∑ x_1, (g σ - g (fl x_1 (fl x σ))) - pot J' (fl x σ) * g σ) -/ ring
  have := dot_nonneg g
  --> this : 0 ≤ g ⬝ᵥ g
  simp only [HL_eq, dotProduct_sub _ (Ham _ g), dotProduct_smul, smul_eq_mul, ← e] at h2 h6 ⊢
  --> h2 : en (pot J) + 404e-4 ≤ en (pot J')
  --> h6 : 2 * gap (pot J') * g ⬝ᵥ g ≤ 0 * (((Ham (pot J')) g - en (pot J') • g) ⬝ᵥ (Ham (pot J')) g - en (pot J') * ((Ham (pot J')) g - en (pot J') • g) ⬝ᵥ g) + 1 * (g ⬝ᵥ (Ham (pot J')) g - en (pot J') * g ⬝ᵥ g)
  --> ⊢ (2 * gap (pot J) + 404e-4) * g ⬝ᵥ g ≤ g ⬝ᵥ (Ham (pot J)) g - en (pot J) * g ⬝ᵥ g
  linear_combination g ⬝ᵥ g * (2 * h1 + h2) + h6 - h7

end

end KT
end

section -- KT.Drift
/-! Maximum principles for the cross-ratios of the ground state, with the rates as a Lyapunov function. -/

namespace KT

noncomputable section

open Finset

variable {V : Type} [Fintype V] [DecidableEq V] {J : Matrix V V ℝ} {U : Fn V} {p : V → V → ℝ} {x y w : V}

/-- The corners of the square through `σ` in the directions `x`, `y`. -/
def cnr (x y : V) (b c : Bool) (σ : V → Bool) (v : V) : Bool := if v = x then b else if v = y then c else σ v

def cross (U : Fn V) (x y : V) (σ : V → Bool) : ℝ := gs U (cnr x y true false σ) * gs U (cnr x y false true σ) /
  (gs U (cnr x y true true σ) * gs U (cnr x y false false σ))

def mixed (U : Fn V) (x y w : V) (σ : V → Bool) : ℝ := ∑ b, ∑ c, sg b * sg c * rate U w (cnr x y b c σ)

/-- The largest rate of `w` on the square. -/
def peak (U : Fn V) (x y w : V) (σ : V → Bool) : ℝ := rate U w (cnr x y (!σ w) (!σ w) σ)

def Bud (J : Matrix V V ℝ) : Prop := ∀ w σ, rate (pot J) w σ * (2.8 + sg (σ w) * Zs (J w) σ) ≤ 3.22

lemma cross_pos (U : Fn V) (x y σ) : 0 < cross U x y σ := by simp [cross, gs_pos]

lemma fl_cnr (b c σ) : fl x (cnr x y b c σ) = cnr x y (!b) c σ := by ext; /-> ⊢ fl x (cnr x y b c σ) x✝ = cnr x y (!b) c σ x✝ -/ grind [fl, cnr]

lemma fl_cnr' (e : x ≠ y) (b c σ) : fl y (cnr x y b c σ) = cnr x y b (!c) σ := by ext; /-> ⊢ fl y (cnr x y b c σ) x✝ = cnr x y b (!c) σ x✝ -/ grind [fl, cnr]

lemma cnr_out (hw : w ∈ ({x, y} : Finset V)ᶜ) : w ≠ x ∧ w ≠ y ∧
    ∀ b c σ, cnr x y b c σ w = σ w ∧ cnr x y b c (fl w σ) = fl w (cnr x y b c σ) := by
  simp at hw
  --> hw : ¬w = x ∧ ¬w = y
  exact ⟨hw.1, hw.2, fun _ _ _ => ⟨by simp [cnr, hw], by ext; /-> x✝³ x✝² : Bool;  x✝¹ : V → Bool  ⊢ cnr x y x✝³ x✝² (fl w x✝¹) x✝ = fl w (cnr x y x✝³ x✝² x✝¹) x✝ -/ grind [fl, cnr]⟩⟩

lemma cross_rate (e : x ≠ y) {σ} (h : σ x = σ y) : rate U x σ = cross U x y σ * rate U x (fl y σ) := by
  have k (b) : rate U x (cnr x y b b σ) = cross U x y σ * rate U x (fl y (cnr x y b b σ)) := by
    cases b <;> simp [rate, cross, fl_cnr, fl_cnr' e] <;> field [(gs_pos U _).ne']
  simpa only [show cnr x y (σ x) (σ x) σ = σ by ext; grind [cnr]] using k (σ x)

lemma cross_diag (e : x ≠ y) (hw : w = x ∨ w = y) (σ) :
    rate U w (cnr x y true true σ) * rate U w (cnr x y false false σ) = cross U x y σ := by
  rcases hw with rfl | rfl <;> simp [rate, cross, fl_cnr, fl_cnr' e] <;> ring

lemma Ferro.sum_mixed (hJ : Ferro J) (e : x ≠ y) (σ) : ∑ w ∈ {x, y}ᶜ, mixed (pot J) x y w σ =
    (∑ b, rate (pot J) x (cnr x y b b σ) + ∑ b, rate (pot J) y (cnr x y b b σ)) *
      ((cross (pot J) x y σ)⁻¹ - 1) - 4 * J x y := by
  have : ∑ w, mixed (pot J) x y w σ = -(4 * J x y) := by
    have a (c) := fl_cnr (x := x) (y := y) false c σ
    --> a : ∀ (c : Bool), fl x (cnr x y false c σ) = cnr x y (!false) c σ
    have b := fl_cnr' e false false σ
    --> b : fl y (cnr x y false false σ) = cnr x y false (!false) σ
    simp only [Bool.not_false] at a b
    --> a : ∀ (c : Bool), fl x (cnr x y false c σ) = cnr x y true c σ
    --> b : fl y (cnr x y false false σ) = cnr x y false true σ
    simp [mixed, sum_add_distrib, sum_rate, ← a, hJ.pot_fl]
    --> ⊢ 2 * sg (cnr x y false true σ x) * Zs (J x) (cnr x y false true σ) + -(2 * sg (cnr x y false false σ x) * Zs (J x) (cnr x y false false σ)) = -(4 * J x y)
    simp [← b, Zs_fl, fl_ne e, cnr, e.symm]
    --> ⊢ -(2 * (Zs (J x) (cnr x y false false σ) + J x y * 2)) + 2 * Zs (J x) (cnr x y false false σ) = -(4 * J x y)
    ring
  rw [sub_eq_add_neg _ (4 * _), ← this, ← sum_compl_add_sum {x, y}, sum_pair e]
  --> ⊢ … = … + (∑ i ∈ {x, y}ᶜ, mixed (pot J) x y i σ + (mixed (pot J) x y x σ + mixed (pot J) x y y σ))
  generalize ∑ w ∈ {x, y}ᶜ, mixed (pot J) x y w σ = s
  --> s : ℝ
  --> ⊢ s = (∑ b, rate (pot J) x (cnr x y b b σ) + ∑ b, rate (pot J) y (cnr x y b b σ)) * ((cross (pot J) x y σ)⁻¹ - 1) + (s + (mixed (pot J) x y x σ + mixed (pot J) x y y σ))
  simp [mixed, rate, cross, fl_cnr, fl_cnr' e]
  field [(gs_pos (pot J) _).ne']

lemma rate_max (hq : ∀ x σ, 0.6212 ≤ rate U x σ) (x σ) : rate U x σ ≤ 1.61 := by
  grw [← inv_inv (rate _ _ _), ← rate_fl, ← hq]; /-> ⊢ 0.6212⁻¹ ≤ 1.61 -/ norm_num

def infl (p : ℝ) : ℝ := p * (1 + 0.2147 * p + 0.154 * p ^ 2)

lemma infl_mul {p q n : ℝ} (hp : p ∈ Set.Icc 0 0.263) (hq : q ∈ Set.Icc 0 0.263) (n0 : 0 ≤ n) :
    p * q * (1.23947 + 0.10363 * (((1 - p) * (1 - q))⁻¹ + 1.61 * (1.1054 + 2.9 * n) * (p + q))) ≤
      (1.3431 + 0.23 * n) * (infl p * infl q) := by
  have k {p : ℝ} (h : p ≤ 0.263) : (1 - p)⁻¹ ≤ 1 + p + 1.357 * p ^ 2 := by
    rw [inv_le_iff_one_le_mul₀ (by linarith only [h])]
    --> ⊢ 1 ≤ (1 + p + 1.357 * p ^ 2) * (1 - p)
    linarith only [mul_le_mul_of_nonneg_left h (sq_nonneg p), sq_nonneg p]
  obtain ⟨p0, p1⟩ := hp
  --> p0 : 0 ≤ p;  p1 : p ≤ 0.263
  obtain ⟨q0, q1⟩ := hq
  --> q0 : 0 ≤ q;  q1 : q ≤ 0.263
  have a : p * q * ((1 + 1.357 * p) * (1 + 1.357 * q)) ≤ p * q * (1.357 * 1.357) := by gcongr <;> linarith
  have : 0 < 1 - q := by linarith only [q1]
  grw [infl, infl, mul_mul_mul_comm, mul_left_comm _ (p * q), mul_inv, k p1, k q1]
  --> ⊢ p * q * (1.23947 + 0.10363 * ((1 + p + 1.357 * p ^ 2) * (1 + q + 1.357 * q ^ 2) + 1.61 * (1.1054 + 2.9 * n) * (p + q))) ≤ p * q * ((1.3431 + 0.23 * n) * ((1 + 0.2147 * p + 0.154 * p ^ 2) * (1 + 0.2147 * q + 0.154 * q ^ 2)))
  gcongr p * q * ?_
  --> ⊢ 1.23947 + … ≤ (1.3431 + 0.23 * n) * …
  have m (i j : ℕ) := mul_nonneg (pow_nonneg p0 i) (pow_nonneg q0 j)
  --> m : ∀ (i j : ℕ), 0 ≤ p ^ i * q ^ j
  have l (i j) := mul_nonneg n0 (m i j)
  --> l : ∀ (i j : ℕ), 0 ≤ n * (p ^ i * q ^ j)
  linarith [sq_nonneg (p - q), m 1 1, m 1 2, m 2 1, m 2 2, l 1 1, l 1 2, l 2 1, l 2 2, l 0 2, l 2 0,
    mul_le_mul_of_nonneg_left (add_le_add p1 q1) n0]

lemma cross_ge {ρ φ r s : ℝ} (ρ0 : 0 < ρ) (ρ1 : ρ ≤ 1) (ρ2 : 0.858 ≤ ρ) (φ0 : 0 ≤ φ) (h : ρ⁻¹ - ρ + 1.012 * φ ≤ r)
    (s0 : 0 ≤ s) (hs : r ^ 2 * (1 - s) ≤ s ^ 2) : 1 - s ≤ ρ ^ 2 / (1 + φ) := by
  have P := sub_nonneg.2 (pow_le_one₀ (n := 2) ρ0.le ρ1)
  --> P : 0 ≤ 1 - ρ ^ 2
  have a : (1 + ρ ^ 2) / 2 ≤ 1.012 * ρ := by nlinarith only [ρ1, ρ2]
  have b : (1 - ρ ^ 2 + (1 + ρ ^ 2) / 2 * φ) / ρ ≤ r := by grw [a, ← h]; /-> ⊢ (1 - ρ ^ 2 + 1.012 * ρ * φ) / ρ ≤ ρ⁻¹ - ρ + 1.012 * φ -/ exact le_of_eq (by field)
  by_contra! c
  --> c : ρ ^ 2 / (1 + φ) < 1 - s  ⊢ False
  refine hs.not_gt ((pow_lt_pow_left₀ (lt_sub_comm.1 c) s0 two_ne_zero).trans_le ?_)
  --> ⊢ (1 - ρ ^ 2 / (1 + φ)) ^ 2 ≤ r ^ 2 * (1 - s)
  grw [← c, ← b]
  --> ⊢ (1 - ρ ^ 2 / (1 + φ)) ^ 2 ≤ ((1 - ρ ^ 2 + (1 + ρ ^ 2) / 2 * φ) / ρ) ^ 2 * (ρ ^ 2 / (1 + φ))
  exact (le_add_of_nonneg_right (b := (φ / (1 + φ)) ^ 2 * ((1 - ρ ^ 2 + φ) * ρ ^ 2 + (1 - ρ ^ 2) ^ 2 * (1 + φ) / 4))
    (by positivity)).trans_eq (by field)

lemma diag_le {ρ : ℝ} {r : Bool → ℝ} (ρ0 : 0 < ρ) (ρ1 : ρ ≤ 1) (h : r true * r false = ρ ^ 2) (r0 : ∀ b, 0 < r b) :
    ∃ n, 0 ≤ n ∧ ∑ b, r b = ρ * (2 + n) ∧ ∀ b, r b ≤ 1.1054 + 2.9 * n := by
  have k (b) (u v w : ℝ) (u0 : 0 ≤ u) (v0 : 0 ≤ v) (e : w ^ 2 ≤ 4 * u * v) : w ≤ (u * r b + v * r !b) / ρ := by
    have := r0 b; have := r0 !b
    --> this✝ : 0 < r b;  this : 0 < r !b
    grw [le_div_iff₀ ρ0]
    --> ⊢ w * ρ ≤ u * r b + v * r !b
    refine le_of_sq_le_sq ?_ (by positivity)
    --> ⊢ (w * ρ) ^ 2 ≤ (u * r b + v * r !b) ^ 2
    grw [mul_pow, e, ← h, ← four_mul_le_sq_add]
    --> ⊢ 4 * u * v * (r true * r false) ≤ 4 * (u * r b) * (v * r !b)
    cases b <;> simp only [Bool.not_true, Bool.not_false] <;> linarith
  have e (b) : ∑ b, r b = r b + r !b := by cases b <;> simp [add_comm]
  refine ⟨(∑ b, r b) / ρ - 2, ?_, by field, fun b => (le_div_self (r0 b).le ρ0 ρ1).trans ?_⟩
  --> ⊢ 0 ≤ (∑ b, r b) / ρ - 2
  · simpa using k true 1 1 2 (by simp) (by simp) (by norm_num)
  --> b : Bool  ⊢ r b / ρ ≤ 1.1054 + 2.9 * ((∑ b, r b) / ρ - 2)
  rw [e b]
  --> ⊢ r b / ρ ≤ 1.1054 + 2.9 * ((r b + r !b) / ρ - 2)
  linear_combination k b 1.9 2.9 4.6946 (by norm_num) (by norm_num) (by norm_num)

namespace Hess

lemma near (h : Hess U p) (e : x ≠ y) (σ) (hσ : σ x = σ y) : Near (p x y) (rate U x σ) (rate U x (fl y σ)) := by
  cases hy : σ y
  --> hy : σ y = false
  · exact h x y e σ (hσ.trans hy) hy
  --> hy : σ y = true
  · simpa using h.up e (σ := fl y σ) (by rw [fl_ne e, hσ, hy]) (by simpa)

lemma anti (h : Hess U p) (e : x ≠ y) (σ) (hσ : σ x = !σ y) : Near (p x y) (rate U x (fl y σ)) (rate U x σ) := by
  simpa using h.near e (fl y σ) (by rwa [fl_ne e, fl_self])

lemma ratio (h : Hess U p) (e : x ≠ y) (σ) : 1 - p x y ≤ cross U x y σ ∧ cross U x y σ ≤ 1 := by
  have a : cnr x y true true σ x = cnr x y true true σ y := by simp [cnr]
  have c (b c) : cnr x y b c (cnr x y true true σ) = cnr x y b c σ := by ext; /-> ⊢ cnr x y b c (cnr x y true true σ) x✝ = cnr x y b c σ x✝ -/ grind [cnr]
  simpa [cross_rate e a, rate_pos, cross, c] using (h.near e _ a).symm

lemma side (h : Hess U p) (e : x ≠ y) (hw : w ∈ ({x, y} : Finset V)ᶜ) (σ b) :
    Near (p w x) (rate U w (cnr x y (σ w) b σ)) (rate U w (cnr x y (!σ w) b σ)) ∧
    Near (p w y) (rate U w (cnr x y b (σ w) σ)) (rate U w (cnr x y b (!σ w) σ)) := by
  obtain ⟨wx, wy, -⟩ := cnr_out hw
  --> wx : w ≠ x;  wy : w ≠ y
  rw [← fl_cnr, ← fl_cnr' e]
  --> ⊢ Near (p w x) (rate U w (cnr x y (σ w) b σ)) (rate U w (fl x (cnr x y (σ w) b σ))) ∧ Near (p w y) (rate U w (cnr x y b (σ w) σ)) (rate U w (fl y (cnr x y b (σ w) σ)))
  exact ⟨h.near wx _ (by simp [cnr, wx, wy]), h.near wy _ (by simp [cnr, wx, wy, e.symm])⟩

lemma mixed_eq (h : Hess U p) (e : x ≠ y) (hw : w ∈ ({x, y} : Finset V)ᶜ) (σ) : ∃ t, 0 ≤ t ∧ t ≤ p w x * p w y ∧
    mixed U x y w σ = peak U x y w σ * (1 - cross U x y (fl w σ) / cross U x y σ * (1 - t)) := by
  have k {p σ η} (h : Near p (rate U w σ) (rate U w η)) :
      0 ≤ 1 - rate U w σ / rate U w η ∧ 1 - rate U w σ / rate U w η ≤ p := by
    rwa [sub_nonneg, sub_le_comm, div_le_one (rate_pos ..), le_div_iff₀ (rate_pos ..)]
  obtain ⟨a, b⟩ := (h.side e hw σ (σ w)).imp k k
  --> a : 0 ≤ 1 - rate U w (cnr x y (σ w) (σ w) σ) / rate U w (cnr x y (!σ w) (σ w) σ) ∧ 1 - rate U w (cnr x y (σ w) (σ w) σ) / rate U w (cnr x y (!σ w) (σ w) σ) ≤ p w x
  --> b : 0 ≤ 1 - rate U w (cnr x y (σ w) (σ w) σ) / rate U w (cnr x y (σ w) (!σ w) σ) ∧ 1 - rate U w (cnr x y (σ w) (σ w) σ) / rate U w (cnr x y (σ w) (!σ w) σ) ≤ p w y
  refine ⟨_, mul_nonneg a.1 b.1, mul_le_mul a.2 b.2 b.1 (a.1.trans a.2), ?_⟩
  --> ⊢ mixed U x y w σ = peak U x y w σ * (1 - … * (1 - (1 - rate U w (cnr x y (σ w) (σ w) σ) / rate U w (cnr x y (!σ w) (σ w) σ)) * (1 - rate U w (cnr x y (σ w) (σ w) σ) / rate U w (cnr x y (σ w) (!σ w) σ))))
  rw [peak]
  --> ⊢ mixed U x y w σ = rate U w (cnr x y (!σ w) (!σ w) σ) * …
  cases σ w <;> simp [mixed, rate, cross, cnr_out hw] <;> field [(gs_pos U _).ne']

variable (h : Hess (pot J) p) (hJ : Ferro J) (hq : ∀ x σ, 0.6212 ≤ rate (pot J) x σ)
include h hJ hq

theorem min_principle (e : x ≠ y) (hj : J x y = 0 ∨ 0.17 ≤ J x y) (η) : cross (pot J) x y η * (1 + J x y) ≤ 1 := by
  obtain ⟨σ, hσ⟩ := Finite.exists_max (cross (pot J) x y)
  --> σ : V → Bool;  hσ : ∀ (x_1 : V → Bool), cross (pot J) x y x_1 ≤ cross (pot J) x y σ
  have j0 := hJ.nonneg x y
  --> j0 : 0 ≤ J x y
  have c0 := cross_pos (pot J) x y σ
  --> c0 : 0 < cross (pot J) x y σ
  have c1 := (h.ratio e σ).2
  --> c1 : cross (pot J) x y σ ≤ 1
  grw [hσ]
  --> ⊢ cross (pot J) x y σ * (1 + J x y) ≤ 1
  rcases hj with hj | hj
  --> hj : J x y = 0
  · simpa [hj]
  --> hj : 0.17 ≤ J x y
  have k (w) (hw : w = x ∨ w = y) : ∑ b, rate (pot J) w (cnr x y b b σ) ≤ 0.6212 + 1.61 * KT.cross (pot J) x y σ := by
    rw [Fintype.sum_bool]
    --> ⊢ rate (pot J) w (cnr x y true true σ) + rate (pot J) w (cnr x y false false σ) ≤ 0.6212 + 1.61 * cross (pot J) x y σ
    linarith [cross_diag (U := pot J) e hw σ,
      mul_nonneg (sub_nonneg.2 (hq w (cnr x y true true σ))) (sub_nonneg.2 (hq w (cnr x y false false σ)))]
  have : 0 ≤ ∑ w ∈ {x, y}ᶜ, mixed (pot J) x y w σ := sum_nonneg fun w hw => by
    --> w : V;  hw : w ∈ {x, y}ᶜ  ⊢ 0 ≤ mixed (pot J) x y w σ
    obtain ⟨t, t0, -, e⟩ := h.mixed_eq e hw σ
    --> t : ℝ;  t0 : 0 ≤ t
    --> e : mixed (pot J) x y w σ = peak (pot J) x y w σ * (1 - cross (pot J) x y (fl w σ) / cross (pot J) x y σ * (1 - t))
    exact e ▸ mul_nonneg (rate_pos ..).le (sub_nonneg.2 ((mul_le_of_le_one_right (div_pos (cross_pos ..) c0).le
      (sub_le_self _ t0)).trans ((div_le_one c0).2 (hσ _))))
  have c2 := sub_nonneg.2 ((one_le_inv₀ c0).2 c1)
  --> c2 : 0 ≤ (cross (pot J) x y σ)⁻¹ - 1
  grw [hJ.sum_mixed e, k x (.inl rfl), k y (.inr rfl)] at this
  --> this : 0 ≤ (0.6212 + 1.61 * cross (pot J) x y σ + (0.6212 + 1.61 * cross (pot J) x y σ)) * ((cross (pot J) x y σ)⁻¹ - 1) - 4 * J x y
  generalize KT.cross (pot J) x y σ = c at *
  --> c : ℝ;  hσ : ∀ (x_1 : V → Bool), cross (pot J) x y x_1 ≤ c;  c0 : 0 < c;  c1 : c ≤ 1
  --> k : ∀ (w : V), w = x ∨ w = y → ∑ b, rate (pot J) w (cnr x y b b σ) ≤ 0.6212 + 1.61 * c
  --> this : 0 ≤ (0.6212 + 1.61 * c + (0.6212 + 1.61 * c)) * (c⁻¹ - 1) - 4 * J x y;  c2 : 0 ≤ c⁻¹ - 1
  --> ⊢ c * (1 + J x y) ≤ 1
  have : 0 ≤ (1.2424 + 3.22 * c) * (1 - c) - 4 * J x y * c := (mul_nonneg c0.le this).trans_eq (by field)
  have : c ≤ 0.855 := by nlinarith only [this, hj, c0]
  nlinarith

theorem budget (hj : ∀ x y, J x y = 0 ∨ 0.17 ≤ J x y) (hr : ∀ x, ∑ y, J x y = 0.8) : Bud J := fun w σ => by
  --> ⊢ rate (pot J) w σ * (2.8 + sg (σ w) * Zs (J w) σ) ≤ 3.22
  have k (s : Finset V) (σ) (hs : ∀ z ∈ s, w ≠ z ∧ σ w = σ z) : rate (pot J) w σ * (1 + ∑ z ∈ s, J w z) ≤ 1.61 := by
    induction s using Finset.induction generalizing σ with
    --> hs : ∀ z ∈ ∅, w ≠ z ∧ σ w = σ z  ⊢ rate (pot J) w σ * (1 + ∑ z ∈ ∅, J w z) ≤ 1.61
    | empty => simpa using rate_max hq w σ
    | insert z s hz ih =>
      --> z : V;  hz : z ∉ s
      --> ih : ∀ (σ : V → Bool), (∀ z ∈ s, w ≠ z ∧ σ w = σ z) → rate (pot J) w σ * (1 + ∑ z ∈ s, J w z) ≤ 1.61
      --> hs : ∀ z_1 ∈ insert z s, w ≠ z_1 ∧ σ w = σ z_1
      --> ⊢ rate (pot J) w σ * (1 + ∑ z ∈ insert z s, J w z) ≤ 1.61
      obtain ⟨e, a⟩ := hs z (by simp)
      --> e : w ≠ z;  a : σ w = σ z
      have := rate_pos (pot J) w (fl z σ); have := cross_pos (pot J) w z σ; have := hJ.nonneg w z
      --> this✝¹ : 0 < rate (pot J) w (fl z σ);  this✝ : 0 < cross (pot J) w z σ;  this : 0 ≤ J w z
      have := sum_nonneg (s := s) fun z _ => hJ.nonneg w z
      --> this : 0 ≤ ∑ i ∈ s, J w i
      refine le_trans ?_ (ih (fl z σ) fun v hv => by have := hs v (by simp [hv]); /-> v : V;  hv : v ∈ s;  this : w ≠ v ∧ σ w = σ v  ⊢ w ≠ v ∧ fl z σ w = fl z σ v -/ grind [fl])
      --> ⊢ rate (pot J) w σ * (1 + ∑ z ∈ insert z s, J w z) ≤ rate (pot J) w (fl z σ) * (1 + ∑ z ∈ s, J w z)
      grw [← mul_le_of_le_one_right (a := rate _ w (fl z σ)) (by positivity) (h.min_principle hJ hq e (hj ..) σ)]
      --> ⊢ … ≤ rate (pot J) w (fl z σ) * (cross (pot J) w z σ * (1 + J w z)) * (1 + ∑ z ∈ s, J w z)
      rw [cross_rate e a, sum_insert hz, ← sub_nonneg]; ring_nf; /-> ⊢ 0 ≤ rate (pot J) w (fl z σ) * cross (pot J) w z σ * J w z * ∑ z ∈ s, J w z -/ positivity
  have := k {z | w ≠ z ∧ σ w = σ z} σ (by simp)
  --> this : rate (pot J) w σ * (1 + ∑ z with w ≠ z ∧ σ w = σ z, J w z) ≤ 1.61
  rw [sum_filter, sum_congr rfl (g := fun z => (J w z + sg (σ w) * (J w z * sg (σ z))) / 2) fun z _ => by
    --> this : rate (pot J) w σ * (1 + ∑ a, if w ≠ a ∧ σ w = σ a then J w a else 0) ≤ 1.61;  z : V
    --> x✝ : z ∈ univ
    --> ⊢ (if w ≠ z ∧ σ w = σ z then J w z else 0) = (J w z + sg (σ w) * (J w z * sg (σ z))) / 2
    by_cases e : w = z
    --> e : w = z
    · simp [e, hJ.diag]
    --> e : ¬w = z
    cases σ w <;> cases σ z <;> simp [e], ← sum_div, sum_add_distrib, ← mul_sum, hr, ← Zs_apply] at this
  --> this : rate (pot J) w σ * (1 + (0.8 + sg (σ w) * Zs (J w) σ) / 2) ≤ 1.61
  linear_combination 2 * this

variable (hB : Bud J) (hp : ∀ x y, p x y ∈ Set.Icc 0 0.263) (e : x ≠ y)
include hB hp e

lemma drift (hw : w ∈ ({x, y} : Finset V)ᶜ) {σ} {t : ℝ}
    (ht : ∀ v, v = x ∨ v = y → ∀ b, rate (pot J) v (cnr x y b b σ) ≤ t) :
    ∑ z ∈ {x, y}ᶜ, peak (pot J) x y z σ * (peak (pot J) x y w (fl z σ) - peak (pot J) x y w σ) ≤
      5.44 - 5.6 * peak (pot J) x y w σ + ((1 - p w x) * (1 - p w y))⁻¹ + 1.61 * t * (p w x + p w y) := by
  obtain ⟨wx, wy, o⟩ := cnr_out hw
  --> wx : w ≠ x;  wy : w ≠ y
  --> o : ∀ (b c : Bool) (σ : V → Bool), cnr x y b c σ w = σ w ∧ cnr x y b c (fl w σ) = fl w (cnr x y b c σ)
  obtain ⟨η, hη⟩ : ∃ η, cnr x y (!σ w) (!σ w) σ = η := ⟨_, rfl⟩
  have R := rate_pos (pot J)
  --> R : ∀ (x : V) (σ : V → Bool), 0 < rate (pot J) x σ
  let L (z) := rate (pot J) z η * (rate (pot J) w (fl z η) - rate (pot J) w η)
  have h1 : ∑ z, L z = rate (pot J) w η * ∑ z, (rate (pot J) z (fl w η) - rate (pot J) z η) := by
    rw [mul_sum]; congr! 1 with z
    --> z : V;  a✝ : z ∈ univ  ⊢ L z = rate (pot J) w η * (rate (pot J) z (fl w η) - rate (pot J) z η)
    simp only [L, rate, fl_comm z]; /-> ⊢ gs (pot J) (fl z η) / gs (pot J) η * (gs (pot J) (fl w (fl z η)) / gs (pot J) (fl z η) - gs (pot J) (fl w η) / gs (pot J) η) = gs (pot J) (fl w η) / gs (pot J) η * (gs (pot J) (fl w (fl z η)) / gs (pot J) (fl w η) - gs (pot J) (fl z η) / gs (pot J) η) -/ field [(gs_pos (pot J) _).ne']
  rw [sum_sub_distrib, sum_rate, sum_rate, hJ.pot_fl, ← sum_compl_add_sum {x, y}, sum_pair e] at h1
  --> h1 : ∑ i ∈ {x, y}ᶜ, L i + (L x + L y) = rate (pot J) w η * (↑(Fintype.card V) - en (pot J) - (pot J η - 2 * sg (η w) * Zs (J w) η) - (↑(Fintype.card V) - en (pot J) - pot J η))
  have h2 (v) (hv : v = x ∨ v = y) : -L v ≤ t * (p w v * 1.61) := by
    have := (h.anti (x := w) (y := v) (by grind) η (by subst hη; grind [cnr])).2
    --> this : (1 - p w v) * rate (pot J) w η ≤ rate (pot J) w (fl v η)
    have a := (hp w v).1; have b := R v η
    --> a : 0 ≤ p w v;  b : 0 < rate (pot J) v η
    grw [← show rate _ v η ≤ t from hη ▸ ht v hv _, ← rate_max hq w η]
    --> ⊢ -L v ≤ rate (pot J) v η * (p w v * rate (pot J) w η)
    linear_combination rate (pot J) v η * this
  have h3 (z) (hz : z ∈ ({x, y} : Finset V)ᶜ) :
      peak (pot J) x y z σ * (peak (pot J) x y w (fl z σ) - peak (pot J) x y w σ) ≤
      L z + if w = z then ((1 - p w x) * (1 - p w y))⁻¹ - 1 else 0 := by
    have s := h.side e hz σ
    --> s : ∀ (b : Bool), Near (p z x) (rate (pot J) z (cnr x y (σ z) b σ)) (rate (pot J) z (cnr x y (!σ z) b σ)) ∧ Near (p z y) (rate (pot J) z (cnr x y b (σ z) σ)) (rate (pot J) z (cnr x y b (!σ z) σ))
    split_ifs with c
    --> c : w = z  ⊢ … ≤ L z + (((1 - p w x) * (1 - p w y))⁻¹ - 1)
    · subst c hη
      --> hz : w ∈ {x, y}ᶜ
      --> s : ∀ (b : Bool), Near (p w x) (rate (pot J) w (cnr x y (σ w) b σ)) (rate (pot J) w (cnr x y (!σ w) b σ)) ∧ Near (p w y) (rate (pot J) w (cnr x y b (σ w) σ)) (rate (pot J) w (cnr x y b (!σ w) σ))
      --> h1 : ∑ i ∈ {x, y}ᶜ, L i + (L x + L y) = rate (pot J) w (cnr x y (!σ w) (!σ w) σ) * (↑(Fintype.card V) - en (pot J) - (pot J (cnr x y (!σ w) (!σ w) σ) - 2 * sg (cnr x y (!σ w) (!σ w) σ w) * Zs (J w) (cnr x y (!σ w) (!σ w) σ)) - (↑(Fintype.card V) - en (pot J) - pot J (cnr x y (!σ w) (!σ w) σ)))
      --> ⊢ peak (pot J) x y w σ * (peak (pot J) x y w (fl w σ) - peak (pot J) x y w σ) ≤ L w + (((1 - p w x) * (1 - p w y))⁻¹ - 1)
      have a (v) : 0 < 1 - p w v := by linarith [(hp w v).2]
      have := (mul_le_mul_of_nonneg_left (s _).2.2 (a x).le).trans (s _).1.2
      --> this : (1 - p w x) * ((1 - p w y) * rate (pot J) w (cnr x y (!σ w) (!σ w) σ)) ≤ rate (pot J) w (cnr x y (σ w) (σ w) σ)
      rw [← mul_assoc, ← le_inv_mul_iff₀ (mul_pos (a x) (a y)), ← mul_inv_le_iff₀ (R ..)] at this
      --> this : … * (rate (pot J) w (cnr x y (σ w) (σ w) σ))⁻¹ ≤ ((1 - p w x) * (1 - p w y))⁻¹
      simp only [L, peak, o, fl_self, Bool.not_not, rate_fl, mul_sub (rate ..), mul_inv_cancel₀ (R ..).ne']
      --> ⊢ rate (pot J) w (cnr x y (!σ w) (!σ w) σ) * (rate (pot J) w (cnr x y (σ w) (σ w) σ))⁻¹ - rate (pot J) w (cnr x y (!σ w) (!σ w) σ) * rate (pot J) w (cnr x y (!σ w) (!σ w) σ) ≤ 1 - rate (pot J) w (cnr x y (!σ w) (!σ w) σ) * rate (pot J) w (cnr x y (!σ w) (!σ w) σ) + (((1 - p w x) * (1 - p w y))⁻¹ - 1)
      linarith only [this]
    --> c : ¬w = z  ⊢ peak (pot J) x y z σ * (peak (pot J) x y w (fl z σ) - peak (pot J) x y w σ) ≤ L z + 0
    simp only [peak, fl_ne c, cnr_out hz, hη, add_zero, L]
    --> ⊢ rate (pot J) z (cnr x y (!σ z) (!σ z) σ) * (rate (pot J) w (fl z η) - rate (pot J) w η) ≤ rate (pot J) z η * (rate (pot J) w (fl z η) - rate (pot J) w η)
    rcases Bool.eq_or_eq_not (σ w) (σ z) with a | a
    --> a : σ w = σ z
    · rw [← a, hη]
    --> a : σ w = !σ z
    refine mul_le_mul_of_nonpos_right ?_ (sub_nonpos.2 (h.anti c η (by simp only [← hη, o, cnr_out hz, a])).1)
    --> ⊢ rate (pot J) z η ≤ rate (pot J) z (cnr x y (!σ z) (!σ z) σ)
    simpa [← hη, a] using (s _).1.1.trans (s _).2.1
  grw [sum_le_sum h3, sum_add_distrib, sum_ite_eq_of_mem _ _ _ hw, peak, hη]
  --> ⊢ ∑ x ∈ {x, y}ᶜ, L x + (((1 - p w x) * (1 - p w y))⁻¹ - 1) ≤ 5.44 - 5.6 * rate (pot J) w η + ((1 - p w x) * (1 - p w y))⁻¹ + 1.61 * t * (p w x + p w y)
  linear_combination h1 + h2 x (.inl rfl) + h2 y (.inr rfl) + 2 * hB w η

/-- Look at the minimum of `cross / (1 + φ)`. -/
theorem max_principle {C r s : ℝ} (hC : ∑ w, infl (p w x) * infl (p w y) ≤ C)
    (hr : J x y + 0.3358 * C + 0.0413 * C ^ 2 ≤ r) (s0 : 0 ≤ s) (hs : r ^ 2 * (1 - s) ≤ s ^ 2) : CB (pot J) x y s := by
  let W : Finset V := {x, y}ᶜ
  let π (w) := p w x * p w y
  let a := peak (pot J) x y
  let φ (σ) := 0.10363 * ∑ w ∈ W, π w * (1.61 - a w σ)
  have π0 (w) : 0 ≤ π w := mul_nonneg (hp ..).1 (hp ..).1
  have a1 (w σ) : a w σ ≤ 1.61 := rate_max hq ..
  have π1 (w) : π w ≤ infl (p w x) * infl (p w y) := by
    have := (hp w x).1; have := (hp w y).1
    --> this✝ : 0 ≤ p w x;  this : 0 ≤ p w y
    rw [← sub_nonneg]; unfold π infl; ring_nf; /-> ⊢ 0 ≤ p w x * p w y ^ 2 * (2147 / 10000) + p w x * p w y ^ 3 * (77 / 500) + p w x ^ 2 * p w y * (2147 / 10000) + p w x ^ 2 * p w y ^ 2 * (4609609 / 100000000) + p w x ^ 2 * p w y ^ 3 * (165319 / 5000000) + p w x ^ 3 * p w y * (77 / 500) + p w x ^ 3 * p w y ^ 2 * (165319 / 5000000) + p w x ^ 3 * p w y ^ 3 * (5929 / 250000) -/ positivity
  replace hC := (sum_le_univ_sum_of_nonneg (s := W) fun w => (π0 w).trans (π1 w)).trans hC
  --> hC : ∑ x_1 ∈ W, infl (p x_1 x) * infl (p x_1 y) ≤ C
  have π2 := (sum_le_sum fun w _ => π1 w).trans hC
  --> π2 : ∑ i ∈ W, π i ≤ C
  have C0 := (sum_nonneg fun w _ => π0 w).trans π2
  --> C0 : 0 ≤ C
  have φ0 (σ) : 0 ≤ φ σ := mul_nonneg (by norm_num) (sum_nonneg fun w _ => mul_nonneg (π0 w) (sub_nonneg.2 (a1 ..)))
  have φ1 (σ) : φ σ ≤ 0.1025 * C := by
    grw [← π2, mul_sum]
    --> ⊢ φ σ ≤ ∑ i ∈ W, 0.1025 * π i
    exact (mul_sum ..).trans_le (sum_le_sum fun w _ => by nlinarith only [π0 w, show _ ≤ a w σ from hq ..])
  obtain ⟨σ, hσ⟩ := Finite.exists_min fun σ => cross (pot J) x y σ / (1 + φ σ)
  --> σ : V → Bool
  --> hσ : ∀ (x_1 : V → Bool), cross (pot J) x y σ / (1 + φ σ) ≤ cross (pot J) x y x_1 / (1 + φ x_1)
  suffices 1 - s ≤ cross (pot J) x y σ / (1 + φ σ) from fun η h1 h2 => ⟨(h x y e η h1 h2).1,
    (mul_le_mul_of_nonneg_right (this.trans ((hσ η).trans (div_le_self (cross_pos ..).le (le_add_of_nonneg_right (φ0 η)))))
      (rate_pos ..).le).trans (cross_rate e (h1.trans h2.symm)).ge⟩
  have c0 := cross_pos (pot J) x y σ
  --> c0 : 0 < cross (pot J) x y σ
  have f0 := φ0 σ
  --> f0 : 0 ≤ φ σ
  have h1 (z) (hz : z ∈ W) : (1 + φ σ) * mixed (pot J) x y z σ ≤ π z * a z σ + π z * (1.61 * (0.1025 * C)) +
      0.10363 * ∑ w ∈ W, π w * (a z σ * (a w (fl z σ) - a w σ)) := by
    obtain ⟨t, -, t1 : t ≤ π z, e⟩ := h.mixed_eq e hz σ
    --> t : ℝ;  t1 : t ≤ π z
    --> e : mixed (pot J) x y z σ = peak (pot J) x y z σ * (1 - cross (pot J) x y (fl z σ) / cross (pot J) x y σ * (1 - t))
    have := φ0 (fl z σ); have := π0 z
    --> this✝ : 0 ≤ φ (fl z σ);  this : 0 ≤ π z
    have : 0 < a z σ := rate_pos ..
    have : 0 ≤ 1 - t := by have := (hp z y).1; grw [t1]; unfold π; grw [(hp z x).2, (hp z y).2]; /-> this : 0 ≤ p z y  ⊢ 0 ≤ 1 - 0.263 * 0.263 -/ norm_num
    have k : (1 + φ (fl z σ)) / (1 + φ σ) ≤ cross (pot J) x y (fl z σ) / cross (pot J) x y σ := by
      have := hσ (fl z σ)
      --> this : cross (pot J) x y σ / (1 + φ σ) ≤ cross (pot J) x y (fl z σ) / (1 + φ (fl z σ))
      rw [div_le_div_iff₀ (by positivity) (by positivity)] at this ⊢
      --> this : cross (pot J) x y σ * (1 + φ (fl z σ)) ≤ cross (pot J) x y (fl z σ) * (1 + φ σ)
      --> ⊢ (1 + φ (fl z σ)) * cross (pot J) x y σ ≤ cross (pot J) x y (fl z σ) * (1 + φ σ)
      rwa [mul_comm]
    have l : 0.10363 * ∑ w ∈ W, π w * (a z σ * (a w (fl z σ) - a w σ)) = a z σ * (φ σ - φ (fl z σ)) := by
      simp only [φ, mul_sum, ← sum_sub_distrib]; congr! 1; /-> a✝ : x✝ ∈ W  ⊢ 0.10363 * (π x✝ * (a z σ * (a x✝ (fl z σ) - a x✝ σ))) = a z σ * (0.10363 * (π x✝ * (1.61 - a x✝ σ)) - 0.10363 * (π x✝ * (1.61 - a x✝ (fl z σ)))) -/ ring
    grw [e, ← k, t1, l, ← a1 z σ, ← φ1 (fl z σ)]
    --> ⊢ (1 + φ σ) * (peak (pot J) x y z σ * (1 - (1 + φ (fl z σ)) / (1 + φ σ) * (1 - π z))) ≤ π z * a z σ + π z * (a z σ * φ (fl z σ)) + a z σ * (φ σ - φ (fl z σ))
    exact le_of_eq (by unfold a; /-> ⊢ … = π z * peak (pot J) x y z σ + π z * (peak (pot J) x y z σ * φ (fl z σ)) + peak (pot J) x y z σ * (φ σ - φ (fl z σ)) -/ field)
  obtain ⟨ρ, ρ0, hρ⟩ : ∃ ρ, 0 < ρ ∧ cross (pot J) x y σ = ρ ^ 2 := ⟨_, Real.sqrt_pos.2 c0, (Real.sq_sqrt c0.le).symm⟩
  obtain ⟨c1, c2⟩ := hρ ▸ h.ratio e σ
  --> c1 : 1 - p x y ≤ ρ ^ 2;  c2 : ρ ^ 2 ≤ 1
  have ρ1 : ρ ≤ 1 := (sq_le_one_iff₀ ρ0.le).1 c2
  have k (v hv) := diag_le (r := fun b => rate (pot J) v (cnr x y b b σ)) ρ0 ρ1 ((cross_diag e hv σ).trans hρ)
    fun _ => rate_pos ..
  --> k : ∀ (v : V), v = x ∨ v = y → ∃ n, 0 ≤ n ∧ ∑ b, rate (pot J) v (cnr x y b b σ) = ρ * (2 + n) ∧ ∀ (b : Bool), rate (pot J) v (cnr x y b b σ) ≤ 1.1054 + 2.9 * n
  obtain ⟨m, m0, m1, m2⟩ := k x (.inl rfl)
  --> m : ℝ;  m0 : 0 ≤ m;  m1 : ∑ b, rate (pot J) x (cnr x y b b σ) = ρ * (2 + m)
  --> m2 : ∀ (b : Bool), rate (pot J) x (cnr x y b b σ) ≤ 1.1054 + 2.9 * m
  obtain ⟨n, n0, n1, n2⟩ := k y (.inr rfl)
  --> n : ℝ;  n0 : 0 ≤ n;  n1 : ∑ b, rate (pot J) y (cnr x y b b σ) = ρ * (2 + n)
  --> n2 : ∀ (b : Bool), rate (pot J) y (cnr x y b b σ) ≤ 1.1054 + 2.9 * n
  have h2 (w) (hw : w ∈ W) : π w * a w σ + 0.10363 * ∑ z ∈ W, π w * (a z σ * (a w (fl z σ) - a w σ)) +
      0.419672 * (π w * (1.61 - a w σ)) ≤ (1.3431 + 0.23 * (m + n)) * (infl (p w x) * infl (p w y)) := by
    have := π0 w
    --> this : 0 ≤ π w
    have k := h.drift hJ hq hB hp e hw (σ := σ) (t := 1.1054 + 2.9 * (m + n)) (by
      --> ⊢ ∀ (v : V), v = x ∨ v = y → ∀ (b : Bool), rate (pot J) v (cnr x y b b σ) ≤ 1.1054 + 2.9 * (m + n)
      rintro v (rfl | rfl) b <;> linarith only [m2 b, n2 b, m0, n0])
    --> k : ∑ z ∈ {x, y}ᶜ, peak (pot J) x y z σ * (peak (pot J) x y w (fl z σ) - peak (pot J) x y w σ) ≤ 5.44 - 5.6 * peak (pot J) x y w σ + ((1 - p w x) * (1 - p w y))⁻¹ + 1.61 * (1.1054 + 2.9 * (m + n)) * (p w x + p w y)
    grw [← mul_sum, k, ← infl_mul (hp ..) (hp ..) (add_nonneg m0 n0)]
    --> ⊢ π w * a w σ + 0.10363 * (π w * (5.44 - 5.6 * peak (pot J) x y w σ + ((1 - p w x) * (1 - p w y))⁻¹ + 1.61 * (1.1054 + 2.9 * (m + n)) * (p w x + p w y))) + 0.419672 * (π w * (1.61 - a w σ)) ≤ p w x * p w y * (1.23947 + 0.10363 * (((1 - p w x) * (1 - p w y))⁻¹ + 1.61 * (1.1054 + 2.9 * (m + n)) * (p w x + p w y)))
    unfold π a at *; linarith only [this]
  replace h1 := sum_le_sum h1
  --> h1 : ∑ i ∈ W, (1 + φ σ) * mixed (pot J) x y i σ ≤ ∑ i ∈ W, (π i * a i σ + π i * (1.61 * (0.1025 * C)) + 0.10363 * ∑ w ∈ W, π w * (a i σ * (a w (fl i σ) - a w σ)))
  replace h2 := sum_le_sum h2
  --> h2 : ∑ i ∈ W, (π i * a i σ + 0.10363 * ∑ z ∈ W, π i * (a z σ * (a i (fl z σ) - a i σ)) + 0.419672 * (π i * (1.61 - a i σ))) ≤ ∑ i ∈ W, (1.3431 + 0.23 * (m + n)) * (infl (p i x) * infl (p i y))
  simp only [sum_add_distrib] at h1 h2
  --> h1 : … ≤ ∑ x ∈ W, π x * a x σ + ∑ x ∈ W, π x * (1.61 * (0.1025 * C)) + ∑ x ∈ W, 0.10363 * ∑ w ∈ W, π w * (a x σ * (a w (fl x σ) - a w σ))
  --> h2 : ∑ x ∈ W, π x * a x σ + ∑ x ∈ W, 0.10363 * ∑ z ∈ W, π x * (a z σ * (a x (fl z σ) - a x σ)) + ∑ x ∈ W, 0.419672 * (π x * (1.61 - a x σ)) ≤ …
  rw [← mul_sum, ← mul_sum, ← sum_mul, sum_comm, hJ.sum_mixed e, m1, n1, hρ,
    show (ρ * (2 + m) + ρ * (2 + n)) * ((ρ ^ 2)⁻¹ - 1) = (4 + (m + n)) * (ρ⁻¹ - ρ) by field] at h1
  --> h1 : (1 + φ σ) * ((4 + (m + n)) * (ρ⁻¹ - ρ) - 4 * J x y) ≤ ∑ x ∈ W, π x * a x σ + (∑ i ∈ W, π i) * (1.61 * (0.1025 * C)) + 0.10363 * ∑ y ∈ W, ∑ x ∈ W, π y * (a x σ * (a y (fl x σ) - a y σ))
  grw [π2] at h1
  --> h1 : … ≤ ∑ x ∈ W, π x * a x σ + C * (1.61 * (0.1025 * C)) + …
  grw [← mul_sum, ← mul_sum, ← mul_sum, hC] at h2
  --> h2 : ∑ x ∈ W, π x * a x σ + 0.10363 * ∑ i ∈ W, ∑ z ∈ W, π i * (a z σ * (a i (fl z σ) - a i σ)) + 0.419672 * ∑ i ∈ W, π i * (1.61 - a i σ) ≤ (1.3431 + 0.23 * (m + n)) * C
  refine hρ ▸ cross_ge ρ0 ρ1 (by nlinarith only [c1, ρ0, (hp x y).2]) f0 (not_lt.1 fun c => ?_) s0 hs
  --> c : r < ρ⁻¹ - ρ + 1.012 * φ σ  ⊢ False
  have f1 := φ1 σ
  --> f1 : φ σ ≤ 0.1025 * C
  have g : 0.23 * C ≤ ρ⁻¹ - ρ := by linarith only [c, hr, f1, C0, sq_nonneg C, hJ.nonneg x y]
  have mn := add_nonneg m0 n0
  --> mn : 0 ≤ m + n
  have k : φ σ = 0.10363 * ∑ w ∈ W, π w * (1.61 - a w σ) := rfl
  generalize φ σ = f at k h1 c f0 f1
  --> f : ℝ;  k : f = 0.10363 * ∑ w ∈ W, π w * (1.61 - a w σ)
  --> h1 : (1 + f) * ((4 + (m + n)) * (ρ⁻¹ - ρ) - 4 * J x y) ≤ ∑ x ∈ W, π x * a x σ + C * (1.61 * (0.1025 * C)) + 0.10363 * ∑ y ∈ W, ∑ x ∈ W, π y * (a x σ * (a y (fl x σ) - a y σ))
  --> c : r < ρ⁻¹ - ρ + 1.012 * f;  f0 : 0 ≤ f;  f1 : f ≤ 0.1025 * C
  refine lt_irrefl (0 : ℝ) ?_
  --> ⊢ 0 < 0
  linear_combination h1 + h2 + (1 + f) * (m + n) * g + 4 * (1 + f) * hr.trans_lt c + 0.419672 / 0.10363 * k +
    (by positivity : 0 ≤ f * C * (1.3432 - 4.048 * 0.1025 + 0.23 * (m + n) + 0.1652 * C) + 0.0001 * C + 0.000175 * C ^ 2 +
      (0.419672 / 0.10363 - 4.048) * f) + 4.048 * f * f1

end Hess

end

end KT
end

section -- KT.Bochner
/-! Bochner's identity bounds the second odd level at zero momentum. -/

namespace KT

noncomputable section

open Finset Filter Topology Function

variable {V : Type} [Fintype V] [DecidableEq V] {J : Matrix V V ℝ} {U : Fn V} {p : V → V → ℝ}

def kap₁ (p : ℝ) : ℝ := p / 2 + 0.0705 * p ^ 2
def kap₂ (p j : ℝ) : ℝ := max 0 (p ^ 2 * (0.5 + 0.73 * p) - j / 10)

def Cheap (J p : V → V → ℝ) : Prop := ∀ x, ∑ y, kap₁ (p x y) ≤ 0.54415 ∧ ∑ y, kap₂ (p x y) (J x y) ≤ 0.01626

/-- What a cross-ratio `1 - p` costs on an edge with squared amplitudes `A`, `C`, if the two spins have product `τ` at `A`. -/
def kap (p j τ A C : ℝ) : ℝ := kap₁ p * (A + C) + kap₂ p j * max A C + j * ((A + C) / 20) + j * τ * ((C - A) / 20)

lemma kap_neg (p j τ A C) : kap p j (-τ) A C = kap p j τ C A := by rw [kap, kap, max_comm]; /-> ⊢ kap₁ p * (A + C) + kap₂ p j * max C A + j * ((A + C) / 20) + j * -τ * ((C - A) / 20) = kap₁ p * (C + A) + kap₂ p j * max C A + j * ((C + A) / 20) + j * τ * ((A - C) / 20) -/ ring

lemma kap_ge {r p j A C : ℝ} (h0 : 0 < r) (h1 : r ≤ 1) (hp : 1 - r ^ 2 ≤ p) (hp' : p ≤ 0.217) :
    (1 - r) * (3 + r) / 4 * (A ^ 2 + C ^ 2 / r ^ 2) ≤ kap p j 1 (A ^ 2) (C ^ 2) := by
  have c : 0 ≤ 1 - r ^ 2 := sub_nonneg.2 (pow_le_one₀ h0.le h1)
  have := c.trans hp
  --> this : 0 ≤ p
  have d : 0.8848 ≤ r := by nlinarith only [h0, hp, hp']
  have a : (1 - r) * (3 + r) / 4 ≤ kap₁ (1 - r ^ 2) := by
    rw [kap₁]; /-> ⊢ (1 - r) * (3 + r) / 4 ≤ (1 - r ^ 2) / 2 + 705e-4 * (1 - r ^ 2) ^ 2 -/ linear_combination (1 - r) ^ 2 * (by grw [← d]; norm_num : 0.25 ≤ 0.0705 * (1 + r) ^ 2)
  have b : kap₁ (1 - r ^ 2) / r ^ 2 ≤ kap₁ p + (kap₂ p j + j / 10) := by
    grw [kap₁, kap₁, kap₂, ← le_max_right, ← hp, div_le_iff₀ (by positivity)]
    --> ⊢ (1 - r ^ 2) / 2 + 705e-4 * (1 - r ^ 2) ^ 2 ≤ ((1 - r ^ 2) / 2 + 705e-4 * (1 - r ^ 2) ^ 2 + ((1 - r ^ 2) ^ 2 * (0.5 + 0.73 * p) - j / 10 + j / 10)) * r ^ 2
    linear_combination (1 - r ^ 2) ^ 3 * (0.73 * (hp + hp') + 0.00109 * zero_le_one (α := ℝ)) +
      0.73 * r ^ 2 * (1 - r ^ 2) ^ 2 * hp
  have : 0 ≤ kap₂ p j := le_max_left ..
  grw [a, mul_add, mul_div_left_comm, b, kap, ← le_max_right, show kap₁ (1 - r ^ 2) ≤ kap₁ p by unfold kap₁; /-> ⊢ (1 - r ^ 2) / 2 + 705e-4 * (1 - r ^ 2) ^ 2 ≤ p / 2 + 705e-4 * p ^ 2 -/ gcongr]
  --> ⊢ kap₁ p * A ^ 2 + C ^ 2 * (kap₁ p + (kap₂ p j + j / 10)) ≤ kap₁ p * (A ^ 2 + C ^ 2) + kap₂ p j * C ^ 2 + j * ((A ^ 2 + C ^ 2) / 20) + j * 1 * ((C ^ 2 - A ^ 2) / 20)
  linarith only

lemma kap_sum {A C τ : ℝ} (a : 0 < A) (c : 0 < C) (h1 : C / A * (2.8 + τ) ≤ 3.22) (h2 : A / C * (2.8 + -τ) ≤ 3.22) :
    0.08415 * (A ^ 2 + C ^ 2) + 0.01626 * max (A ^ 2) (C ^ 2) + τ * (C ^ 2 - A ^ 2) / 20 ≤ 0.1887 * (A * C) := by
  wlog e : A ≤ C generalizing A C τ
  --> this : ∀ {A C τ : ℝ}, 0 < A → 0 < C → C / A * (2.8 + τ) ≤ 3.22 → A / C * (2.8 + -τ) ≤ 3.22 → A ≤ C → 8415e-5 * (A ^ 2 + C ^ 2) + 1626e-5 * max (A ^ 2) (C ^ 2) + τ * (C ^ 2 - A ^ 2) / 20 ≤ 0.1887 * (A * C)
  --> e : ¬A ≤ C
  · rw [max_comm]; /-> ⊢ 8415e-5 * (A ^ 2 + C ^ 2) + 1626e-5 * max (C ^ 2) (A ^ 2) + τ * (C ^ 2 - A ^ 2) / 20 ≤ 0.1887 * (A * C) -/ linear_combination this c a h2 (by rwa [neg_neg]) (le_of_not_ge e)
  --> e : A ≤ C
  have k : A ^ 2 ≤ C ^ 2 := by gcongr
  have := sub_nonneg.2 k
  --> this : 0 ≤ C ^ 2 - A ^ 2
  grw [max_eq_right k, le_sub_left_of_add_le ((le_div_iff₀' (div_pos c a)).2 h1)]
  --> ⊢ 8415e-5 * (A ^ 2 + C ^ 2) + 1626e-5 * C ^ 2 + (3.22 / (C / A) - 2.8) * (C ^ 2 - A ^ 2) / 20 ≤ 0.1887 * (A * C)
  have q := sq_nonneg (C - 1.16 * A)
  --> q : 0 ≤ (C - 1.16 * A) ^ 2
  field_simp
  --> ⊢ C * (8415e-5 * (A ^ 2 + C ^ 2) + C ^ 2 * 1626e-5) * 20 + (A * 3.22 - C * 2.8) * (C ^ 2 - A ^ 2) ≤ A * C ^ 2 * 20 * 0.1887
  linarith only [mul_nonneg c.le q, mul_nonneg a.le q, mul_nonneg a.le (sq_nonneg (C - 1.15 * A)),
    mul_nonneg a.le (sq_nonneg (C - 1.17 * A)), pow_pos a 3]

/-- The conductance of a square. -/
lemma conduct {a b : ℝ} (a0 : 0 < a) (b0 : 0 < b) (A B C D : ℝ) : 2 * (A - D) ^ 2 ≤
    (a + b) * (A - B) ^ 2 + (a⁻¹ + b) * (D - B) ^ 2 + ((a + b⁻¹) * (A - C) ^ 2 + (a⁻¹ + b⁻¹) * (D - C) ^ 2) := by
  have ser {x y : ℝ} (h : 0 < x + y) (B) : x * y / (x + y) * (A - D) ^ 2 ≤ x * (A - B) ^ 2 + y * (D - B) ^ 2 := by
    rw [div_mul_eq_mul_div, div_le_iff₀ h]
    --> ⊢ x * y * (A - D) ^ 2 ≤ (x * (A - B) ^ 2 + y * (D - B) ^ 2) * (x + y)
    linear_combination sq_nonneg (x * (A - B) + y * (D - B))
  grw [← ser (by positivity), ← ser (by positivity), ← add_mul]
  --> ⊢ 2 * (A - D) ^ 2 ≤ ((a + b) * (a⁻¹ + b) / (a + b + (a⁻¹ + b)) + (a + b⁻¹) * (a⁻¹ + b⁻¹) / (a + b⁻¹ + (a⁻¹ + b⁻¹))) * (A - D) ^ 2
  gcongr
  --> ⊢ 2 ≤ (a + b) * (a⁻¹ + b) / (a + b + (a⁻¹ + b)) + (a + b⁻¹) * (a⁻¹ + b⁻¹) / (a + b⁻¹ + (a⁻¹ + b⁻¹))
  exact (le_add_of_nonneg_right (b := (b - 1) ^ 2 / b * ((a + a⁻¹) ^ 2 + 4 + (a + a⁻¹) * ((b - 1) ^ 2 / b)) /
    (a + b + (a⁻¹ + b)) / (a + b⁻¹ + (a⁻¹ + b⁻¹))) (by positivity)).trans_eq (by field)

lemma square {a b c d p q : ℝ} (a0 : 0 < a) (b0 : 0 < b) (c0 : 0 < c) (d0 : 0 < d)
    (h : Near p (b ^ 2 / d ^ 2) (a ^ 2 / c ^ 2)) (h' : Near q (b ^ 2 / d ^ 2) (a ^ 2 / c ^ 2))
    (hp : p ≤ 0.217) (hq : q ≤ 0.217) (i j A B C D : ℝ) : 0 ≤ a * d - b * c ∧
    (a * d - b * c) * (3 * a * d + b * c) / 2 * (A - D) ^ 2 ≤
      kap q j 1 ((a ^ 2) ^ 2) ((b ^ 2) ^ 2) * (A - B) ^ 2 + kap p i 1 ((d ^ 2) ^ 2) ((b ^ 2) ^ 2) * (D - B) ^ 2 +
      kap p i 1 ((a ^ 2) ^ 2) ((c ^ 2) ^ 2) * (A - C) ^ 2 + kap q j 1 ((d ^ 2) ^ 2) ((c ^ 2) ^ 2) * (D - C) ^ 2 := by
  have e : (b * c / (a * d)) ^ 2 = b ^ 2 / d ^ 2 / (a ^ 2 / c ^ 2) := by field
  have h1 : b * c / (a * d) ≤ 1 :=
    (sq_le_one_iff₀ (by positivity)).1 (e ▸ div_le_one_of_le₀ h.1 (by positivity))
  have h2 := sub_nonneg.2 ((div_le_one (by positivity)).1 h1)
  --> h2 : 0 ≤ a * d - b * c
  have k {p j A C} (h : Near p (b ^ 2 / d ^ 2) (a ^ 2 / c ^ 2)) :=
    @kap_ge _ p j A C (by positivity) h1 (sub_le_comm.1 (e ▸ (le_div_iff₀ (by positivity)).2 h.2))
  --> k : ∀ {p j A C : ℝ}, Near p (b ^ 2 / d ^ 2) (a ^ 2 / c ^ 2) → p ≤ 0.217 → (1 - b * c / (a * d)) * (3 + b * c / (a * d)) / 4 * (A ^ 2 + C ^ 2 / (b * c / (a * d)) ^ 2) ≤ kap p j 1 (A ^ 2) (C ^ 2)
  refine ⟨h2, ?_⟩
  --> ⊢ (a * d - b * c) * (3 * a * d + b * c) / 2 * (A - D) ^ 2 ≤ kap q j 1 ((a ^ 2) ^ 2) ((b ^ 2) ^ 2) * (A - B) ^ 2 + kap p i 1 ((d ^ 2) ^ 2) ((b ^ 2) ^ 2) * (D - B) ^ 2 + kap p i 1 ((a ^ 2) ^ 2) ((c ^ 2) ^ 2) * (A - C) ^ 2 + kap q j 1 ((d ^ 2) ^ 2) ((c ^ 2) ^ 2) * (D - C) ^ 2
  grw [← k h hp, ← k h hp, ← k h' hq, ← k h' hq]
  exact le_of_eq_of_le (by ring) <| (mul_le_mul_of_nonneg_left (a := (a * d - b * c) * (3 * a * d + b * c) / 4)
    (conduct (a := a ^ 2 / d ^ 2) (b := b ^ 2 / c ^ 2) (by positivity) (by positivity) A B C D)
    (by positivity)).trans_eq (by field)

lemma CB.symm {x y p} (h : CB U x y p) : CB U y x p := by
  intro σ hy hx
  --> σ : V → Bool;  hy : σ y = false;  hx : σ x = false  ⊢ Near p (rate U y σ) (rate U y (fl x σ))
  have := h σ hx hy
  --> this : Near p (rate U x σ) (rate U x (fl y σ))
  simp only [Near, rate, ← mul_div_assoc, div_le_div_iff₀ (gs_pos _ _) (gs_pos _ _), fl_comm y x] at this ⊢
  --> this : gs U (fl x σ) * gs U (fl y σ) ≤ gs U (fl x (fl y σ)) * gs U σ ∧ (1 - p) * gs U (fl x (fl y σ)) * gs U σ ≤ gs U (fl x σ) * gs U (fl y σ)
  --> ⊢ gs U (fl y σ) * gs U (fl x σ) ≤ gs U (fl x (fl y σ)) * gs U σ ∧ (1 - p) * gs U (fl x (fl y σ)) * gs U σ ≤ gs U (fl y σ) * gs U (fl x σ)
  exact ⟨by linarith [this.1], by linarith [this.2]⟩

lemma sum_square {x y : V} (hxy : x ≠ y) {F : Fn V} (h : ∀ σ, σ x = false → σ y = false →
    0 ≤ F σ + F (fl x σ) + F (fl y σ) + F (fl x (fl y σ))) : 0 ≤ ∑ σ, F σ := by
  have : 0 ≤ ∑ σ, (F σ + F (fl x σ) + F (fl y σ) + F (fl x (fl y σ))) := sum_nonneg fun σ _ => by
    --> σ : V → Bool;  x✝ : σ ∈ univ  ⊢ 0 ≤ F σ + F (fl x σ) + F (fl y σ) + F (fl x (fl y σ))
    have := h (cond (σ x) (fl x) id (cond (σ y) (fl y) id σ))
    cases hx : σ x <;> cases hy : σ y <;>
      simp [hx, hy, fl_ne hxy, fl_ne hxy.symm, fl_comm y x] at this <;> linarith
  simp only [sum_add_distrib, sum_fl, sum_fl y fun σ => F (fl x σ)] at this
  --> this : 0 ≤ ∑ x, F x + ∑ x, F x + ∑ x, F x + ∑ x, F x
  linarith

/-- The gradient, as a wave function. -/
def grad (U f : Fn V) (x : V) : Fn V :=
  fun σ => √(gs U σ) * √(gs U (fl x σ)) * sg (σ x) * (f σ - f (fl x σ))

lemma grad_fl (U f : Fn V) (x σ) : grad U f x (fl x σ) = grad U f x σ := by simp [grad]; /-> ⊢ -(√(gs U (fl x σ)) * √(gs U σ) * sg (σ x) * (f (fl x σ) - f σ)) = √(gs U σ) * √(gs U (fl x σ)) * sg (σ x) * (f σ - f (fl x σ)) -/ ring

lemma grad_sq (U f : Fn V) (x σ) :
    grad U f x σ * grad U f x σ = gs U σ * gs U (fl x σ) * (f σ - f (fl x σ)) ^ 2 := by
  simp only [← sq, grad, mul_pow, Real.sq_sqrt (gs_pos _ _).le]
  --> ⊢ gs U σ * gs U (fl x σ) * sg (σ x) ^ 2 * (f σ - f (fl x σ)) ^ 2 = …
  simp [sq]

theorem Hess.bochner (h : Hess U p) (hU : U = pot J) (hJ : Ferro J) (hr : ∀ x, ∑ y, J x y ≤ 0.8)
    (hp : ∀ x y, p x y ∈ Set.Icc 0 0.217) (hq : Bud J)
    (hS : Cheap J p) {g : ℝ} (f : Fn V)
    (hg : ∀ x, g * (grad U f x ⬝ᵥ grad U f x) ≤ grad U f x ⬝ᵥ HL U (grad U f x)) :
    (g + 0.8113) * ((f * gs U) ⬝ᵥ HL U (f * gs U)) ≤ HL U (f * gs U) ⬝ᵥ HL U (f * gs U) := by
  let K (x y σ) := kap (p x y) (J x y) (sg (σ y) * sg (σ x)) (gs U σ ^ 2) (gs U (fl x σ) ^ 2)
  let t (x σ) := gs U (fl x σ) * (f σ - f (fl x σ))
  let Q (x y σ) := 2 * (t x σ * t y σ) -
    grad U f x σ * (rate U y σ * grad U f x σ - grad U f x (fl y σ)) +
    (K x y σ - if x = y then (gs U σ + gs U (fl x σ)) ^ 2 / 2 else 0) * (f σ - f (fl x σ)) ^ 2
  have key (x y) : 0 ≤ ∑ σ, (Q x y σ + Q y x σ) := by
    obtain rfl | hxy := eq_or_ne x y
    --> ⊢ 0 ≤ ∑ σ, (Q x x σ + Q x x σ)
    · refine le_trans (by simp) (sum_le_of_fl (f := 0) x fun σ => ?_)
      --> σ : V → Bool  ⊢ 0 σ + 0 (fl x σ) ≤ Q x x σ + Q x x σ + (Q x x (fl x σ) + Q x x (fl x σ))
      simp only [Q, t, grad_fl, ← sub_one_mul, mul_left_comm (grad U f x σ), grad_sq, rate, fl_fl,
        Pi.zero_apply, add_zero, if_true]
      have := gs_pos U σ; have := gs_pos U (fl x σ); have := (hp x x).1
      --> this✝¹ : 0 < gs U σ;  this✝ : 0 < gs U (fl x σ);  this : 0 ≤ p x x  ⊢ (long)
      have k (σ) : 0 ≤ K x x σ := by simp only [K, kap, kap₁, kap₂, hJ.diag, zero_mul]; /-> ⊢ 0 ≤ (p x x / 2 + 705e-4 * p x x ^ 2) * (gs U σ ^ 2 + gs U (fl x σ) ^ 2) + max 0 (p x x ^ 2 * (0.5 + 0.73 * p x x) - 0 / 10) * max (gs U σ ^ 2) (gs U (fl x σ) ^ 2) + 0 + 0 -/ positivity
      have := k σ; have := k (fl x σ)
      --> this✝ : 0 ≤ K x x σ;  this : 0 ≤ K x x (fl x σ)  ⊢ (long)
      have : 0 ≤ 2 * (K x x σ + K x x (fl x σ)) * (f σ - f (fl x σ)) ^ 2 := by positivity
      exact this.trans_eq (by field)
    --> hxy : x ≠ y
    refine sum_square hxy fun σ hx hy => ?_
    --> σ : V → Bool;  hx : σ x = false;  hy : σ y = false
    --> ⊢ 0 ≤ Q x y σ + Q y x σ + (Q x y (fl x σ) + Q y x (fl x σ)) + (Q x y (fl y σ) + Q y x (fl y σ)) + (Q x y (fl x (fl y σ)) + Q y x (fl x (fl y σ)))
    obtain ⟨φ, φ0, e1, e2⟩ : ∃ φ : Fn V, (∀ σ, 0 < φ σ) ∧ (∀ σ, √(φ σ ^ 2) = φ σ) ∧ ∀ σ, gs U σ = φ σ ^ 2 :=
      ⟨fun σ => √(gs U σ), by simp [gs_pos, (gs_pos _ _).le]⟩
    have h1 := h x y hxy σ hx hy
    --> h1 : Near (p x y) (rate U x σ) (rate U x (fl y σ))
    have h2 := (h y x hxy.symm).symm σ hx hy
    --> h2 : Near (p y x) (rate U x σ) (rate U x (fl y σ))
    simp only [rate, e2] at h1 h2
    --> h1 : Near (p x y) (φ (fl x σ) ^ 2 / φ σ ^ 2) (φ (fl x (fl y σ)) ^ 2 / φ (fl y σ) ^ 2)
    --> h2 : Near (p y x) (φ (fl x σ) ^ 2 / φ σ ^ 2) (φ (fl x (fl y σ)) ^ 2 / φ (fl y σ) ^ 2)
    obtain ⟨h0, h1⟩ := square (φ0 _) (φ0 _) (φ0 _) (φ0 _) h1 h2 (hp ..).2 (hp ..).2 (J x y) (J y x)
      (f (fl x (fl y σ))) (f (fl x σ)) (f (fl y σ)) (f σ)
    --> h0 : 0 ≤ φ (fl x (fl y σ)) * φ σ - φ (fl x σ) * φ (fl y σ)
    simp only [Q, t, grad, rate, e1, e2, fl_comm y x, fl_fl, hxy, hxy.symm, if_false, fl_self,
      fl_ne hxy, fl_ne hxy.symm, hx, hy, Bool.not_false, sg_true, sg_false, K, mul_neg, mul_one, neg_neg, kap_neg]
    have := φ0 σ; have := φ0 (fl x σ); have := φ0 (fl y σ); have := φ0 (fl x (fl y σ))
    --> this✝² : 0 < φ σ;  this✝¹ : 0 < φ (fl x σ);  this✝ : 0 < φ (fl y σ);  this : 0 < φ (fl x (fl y σ))
    --> ⊢ (long)
    generalize φ σ = d, φ (fl x σ) = b, φ (fl y σ) = c, φ (fl x (fl y σ)) = a at *
    --> d b c a : ℝ;  h1✝ : Near (p x y) (b ^ 2 / d ^ 2) (a ^ 2 / c ^ 2)
    --> h2 : Near (p y x) (b ^ 2 / d ^ 2) (a ^ 2 / c ^ 2);  h0 : 0 ≤ a * d - b * c
    --> h1 : (a * d - b * c) * (3 * a * d + b * c) / 2 * (f (fl x (fl y σ)) - f σ) ^ 2 ≤ kap (p y x) (J y x) 1 ((a ^ 2) ^ 2) ((b ^ 2) ^ 2) * (f (fl x (fl y σ)) - f (fl x σ)) ^ 2 + kap (p x y) (J x y) 1 ((d ^ 2) ^ 2) ((b ^ 2) ^ 2) * (f σ - f (fl x σ)) ^ 2 + kap (p x y) (J x y) 1 ((a ^ 2) ^ 2) ((c ^ 2) ^ 2) * (f (fl x (fl y σ)) - f (fl y σ)) ^ 2 + kap (p y x) (J y x) 1 ((d ^ 2) ^ 2) ((c ^ 2) ^ 2) * (f σ - f (fl y σ)) ^ 2
    --> this✝² : 0 < d;  this✝¹ : 0 < b;  this✝ : 0 < c;  this : 0 < a  ⊢ (long)
    have : 0 ≤ (a * d - b * c) * ((a * d + 3 * b * c) * (f (fl x σ) - f (fl y σ)) ^ 2 +
      (a * d - b * c) * (f (fl x (fl y σ)) - f (fl x σ) - f (fl y σ) + f σ) ^ 2) := by positivity
    exact (add_nonneg this (sub_nonneg.2 (add_le_add h1 h1))).trans_eq (by field)
  have h1 := sum_nonneg (s := univ) fun x _ => sum_nonneg (s := univ) fun y _ => key x y
  --> h1 : 0 ≤ ∑ i, ∑ i_1, ∑ σ, (Q i i_1 σ + Q i_1 i σ)
  simp only [sum_add_distrib] at h1
  --> h1 : 0 ≤ ∑ x, ∑ x_1, ∑ x_2, Q x x_1 x_2 + ∑ x, ∑ x_1, ∑ x_2, Q x_1 x x_2
  rw [sum_comm (f := fun x y => ∑ σ, Q y x σ)] at h1
  --> h1 : 0 ≤ ∑ x, ∑ x_1, ∑ x_2, Q x x_1 x_2 + ∑ y, ∑ x, ∑ σ, Q y x σ
  have h2 (x) : ∑ y, ∑ σ, Q x y σ ≤
      2 * (t x ⬝ᵥ HL U (f * gs U)) - (g + 0.8113) * (grad U f x ⬝ᵥ grad U f x) := by
    have e (v : Fn V) (σ) : ∑ y, (rate U y σ * v σ - v (fl y σ)) = HL U v σ := by
      simp [HL, Ham_apply, ← sum_mul, sum_rate]; /-> ⊢ (↑(Fintype.card V) - en U - U σ) * v σ - ∑ x, v (fl x σ) = ↑(Fintype.card V) * v σ - ∑ x, v (fl x σ) - (U σ + en U) * v σ -/ ring
    have e' (σ) : ∑ y, t y σ = _ := (HL_mul U f σ).symm
    --> e' : ∀ (σ : V → Bool), ∑ y, t y σ = (HL U) (f * gs U) σ
    have := sum_le_sum (s := univ) fun σ _ => show (∑ y, K x y σ -
        (gs U σ + gs U (fl x σ)) ^ 2 / 2) * (f σ - f (fl x σ)) ^ 2 ≤ -0.8113 * (grad U f x σ * grad U f x σ) by
      subst hU
      --> h : Hess (pot J) p
      --> hg : ∀ (x : V), g * grad (pot J) f x ⬝ᵥ grad (pot J) f x ≤ grad (pot J) f x ⬝ᵥ (HL (pot J)) (grad (pot J) f x)
      --> e : ∀ (v : Fn V) (σ : V → Bool), ∑ y, (rate (pot J) y σ * v σ - v (fl y σ)) = (HL (pot J)) v σ
      --> e' : ∀ (σ : V → Bool), ∑ y, t y σ = (HL (pot J)) (f * gs (pot J)) σ
      --> ⊢ (∑ y, K x y σ - (gs (pot J) σ + gs (pot J) (fl x σ)) ^ 2 / 2) * (f σ - f (fl x σ)) ^ 2 ≤ -0.8113 * (grad (pot J) f x σ * grad (pot J) f x σ)
      have := kap_sum (gs_pos ..) (gs_pos ..) (hq x σ) (by simpa [rate, Zs_fl, hJ.diag] using hq x (fl x σ))
      --> this : 8415e-5 * (gs (pot J) σ ^ 2 + gs (pot J) (fl x σ) ^ 2) + 1626e-5 * max (gs (pot J) σ ^ 2) (gs (pot J) (fl x σ) ^ 2) + sg (σ x) * Zs (J x) σ * (gs (pot J) (fl x σ) ^ 2 - gs (pot J) σ ^ 2) / 20 ≤ 0.1887 * (gs (pot J) σ * gs (pot J) (fl x σ))
      simp only [K, kap, ← mul_assoc (J _ _), sum_add_distrib, ← sum_mul, ← Zs_apply]
      --> ⊢ ((∑ i, kap₁ (p x i)) * (gs (pot J) σ ^ 2 + gs (pot J) (fl x σ) ^ 2) + (∑ i, kap₂ (p x i) (J x i)) * max (gs (pot J) σ ^ 2) (gs (pot J) (fl x σ) ^ 2) + (∑ i, J x i) * ((gs (pot J) σ ^ 2 + gs (pot J) (fl x σ) ^ 2) / 20) + Zs (J x) σ * sg (σ x) * ((gs (pot J) (fl x σ) ^ 2 - gs (pot J) σ ^ 2) / 20) - …) * (f σ - f (fl x σ)) ^ 2 ≤ …
      grw [(hS x).1, (hS x).2, hr, grad_sq]
      --> ⊢ (0.54415 * … + 1626e-5 * … + 0.8 * … + … - …) * (f σ - f (fl x σ)) ^ 2 ≤ -0.8113 * (gs (pot J) σ * gs (pot J) (fl x σ) * (f σ - f (fl x σ)) ^ 2)
      linear_combination (f σ - f (fl x σ)) ^ 2 * this
    --> this : ∑ i, (∑ y, K x y i - (gs U i + gs U (fl x i)) ^ 2 / 2) * (f i - f (fl x i)) ^ 2 ≤ ∑ i, -0.8113 * (grad U f x i * grad U f x i)
    rw [sum_comm]
    --> ⊢ ∑ y, ∑ x_1, Q x x_1 y ≤ 2 * t x ⬝ᵥ (HL U) (f * gs U) - (g + 0.8113) * grad U f x ⬝ᵥ grad U f x
    simp only [Q, sum_add_distrib, sum_sub_distrib, ← mul_sum, ← sum_mul, ↓e, e', Fintype.sum_ite_eq,
      dotProduct] at this hg ⊢
    --> hg : ∀ (x : V), g * ∑ i, grad U f x i * grad U f x i ≤ ∑ i, grad U f x i * (HL U) (grad U f x) i
    --> this : … ≤ -0.8113 * ∑ i, grad U f x i * grad U f x i
    --> ⊢ 2 * ∑ i, t x i * (HL U) (f * gs U) i - ∑ x_1, grad U f x x_1 * (HL U) (grad U f x) x_1 + ∑ x_1, (∑ x_2, K x x_2 x_1 - (gs U x_1 + gs U (fl x x_1)) ^ 2 / 2) * (f x_1 - f (fl x x_1)) ^ 2 ≤ 2 * ∑ i, t x i * (HL U) (f * gs U) i - (g + 0.8113) * ∑ i, grad U f x i * grad U f x i
    linarith [hg x]
  have h3 := sum_le_sum (s := univ) fun x _ => h2 x
  --> h3 : ∑ i, ∑ y, ∑ σ, Q i y σ ≤ ∑ i, (2 * t i ⬝ᵥ (HL U) (f * gs U) - (g + 0.8113) * grad U f i ⬝ᵥ grad U f i)
  rw [sum_sub_distrib, ← mul_sum, ← mul_sum, ← sum_dotProduct,
    show ∑ x, t x = HL U (f * gs U) by ext; simp [HL_mul, t]] at h3
  --> h3 : ∑ i, ∑ y, ∑ σ, Q i y σ ≤ 2 * (HL U) (f * gs U) ⬝ᵥ (HL U) (f * gs U) - (g + 0.8113) * ∑ i, grad U f i ⬝ᵥ grad U f i
  rw [dirichlet]
  --> ⊢ (g + 0.8113) * ∑ x, ∑ σ, gs U σ * gs U (fl x σ) * (f σ - f (fl x σ)) ^ 2 / 2 ≤ …
  simp only [dotProduct, grad_sq, ← sum_div] at h3 ⊢
  --> h3 : ∑ i, ∑ y, ∑ σ, Q i y σ ≤ 2 * ∑ i, (HL U) (f * gs U) i * (HL U) (f * gs U) i - (g + 0.8113) * ∑ i, ∑ x, gs U x * gs U (fl i x) * (f x - f (fl i x)) ^ 2
  --> ⊢ (g + 0.8113) * ((∑ i, ∑ i_1, gs U i_1 * gs U (fl i i_1) * (f i_1 - f (fl i i_1)) ^ 2) / 2) ≤ ∑ i, (HL U) (f * gs U) i * (HL U) (f * gs U) i
  linarith

variable [AddCommGroup V]

/-- Translation-invariant. -/
def TI (f : Fn V) : Prop := ∀ a, f ∘ res (Equiv.addRight a) = f

lemma TI.gs (h : TI U) : TI (gs U) := fun a => funext ((aut_res _).gs (h a))

lemma TI.pr {f} (hf : TI f) (h : TI U) (μ) : TI (pr (HL U) μ f) := fun a => by
  --> ⊢ (KT.pr (HL U) μ) f ∘ res ⇑(Equiv.addRight a) = (KT.pr (HL U) μ) f
  rw [KT.pr, ← (aut_res _).fnL (h a), hf]

lemma TI.apply {f : Fn V} (h : TI f) (a σ) :
    f (res (Equiv.addRight a) σ) = f σ ∧ f (fl 0 (res (Equiv.addRight a) σ)) = f (fl a σ) := by
  rw [← res_fl (Equiv.injective _), show Equiv.addRight a 0 = a from zero_add a]
  --> ⊢ f (res (⇑(Equiv.addRight a)) σ) = f σ ∧ f (res (⇑(Equiv.addRight a)) (fl a σ)) = f (fl a σ)
  exact ⟨congrFun (h a) _, congrFun (h a) _⟩

lemma TI.rate_top (h : TI U) (x) : Fintype.card V * rate U x ⊤ = Fintype.card V - en U - U ⊤ := by
  have e (x) : rate U x ⊤ = rate U 0 ⊤ := congrArg (· / _) (h.gs.apply x ⊤).2.symm
  rw [← sum_rate, sum_congr rfl fun x _ => e x, e]
  --> ⊢ ↑(Fintype.card V) * rate U 0 ⊤ = ∑ x, rate U 0 ⊤
  simp

theorem Ferro.odd_gap (hJ : Ferro J) (hr : ∀ x, ∑ y, J x y ≤ 0.8) (hj : 0.1636 ≤ ∑ y, J 0 y ^ 2)
    (hT : TI (pot J)) (h : Hess (pot J) p) (hp : ∀ x y, p x y ∈ Set.Icc 0 0.217) (hq : Bud J)
    (hS : Cheap J p) {μ : ℝ} {v : Fn V} (ho : Od v) (hv : TI v)
    (n2 : pr (HL (pot J)) μ v ≠ 0) : gap (pot J) = μ ∨ 2 * gap (pot J) + 0.8517 ≤ μ := by
  have hU := ev_pot J
  --> hU : Ev (pot J)
  have hA := HL_symm (pot J)
  --> hA : Symm (HL (pot J))
  have hM : TI (Zs 1 * gs (pot J)) := fun a => by
    --> a : V  ⊢ (Zs 1 * gs (pot J)) ∘ res ⇑(Equiv.addRight a) = Zs 1 * gs (pot J)
    rw [Pi.mul_comp, hT.gs]; congr 1; ext σ
    --> σ : V → Bool  ⊢ (Zs 1 ∘ res ⇑(Equiv.addRight a)) σ = Zs 1 σ
    simpa [Zs_apply, res] using Equiv.sum_comp (Equiv.addRight a) fun x => sg (σ x)
  have oM := (od_Zs 1).mul_gs hU
  --> oM : Od (Zs 1 * gs (pot J))
  have n1 := h.overlap hU
  --> n1 : (pr (HL (pot J)) (gap (pot J))) (Zs 1 * gs (pot J)) ≠ 0
  have g0 : 0 < gap (pot J) := (gap_nonneg hU).lt_of_ne' fun e => by
    --> e : gap (pot J) = 0  ⊢ False
    simp [e, pr_zero, oM.dot_gs hU] at n1
  have g1 := (gap_spec hU).1 v ho μ n2
  --> g1 : gap (pot J) ≤ μ
  have ex {w} (ho : Od w) (hw : TI w) : ∃ f, w = f * gs (pot J) ∧ (∀ σ, f (ng σ) = -f σ) ∧ TI f :=
    ⟨w / gs (pot J), funext fun σ => (div_mul_cancel₀ _ (gs_pos _ σ).ne').symm,
      fun σ => by simp [aut_ng.gs hU, show w (ng σ) = _ from congrFun ho σ, neg_div],
      fun a => by rw [Pi.div_comp, hw, hT.gs]⟩
  obtain ⟨f1, e1, o1, t1⟩ := ex (oM.pr hU (gap (pot J))) (hM.pr hT _)
  --> f1 : Fn V;  e1 : (pr (HL (pot J)) (gap (pot J))) (Zs 1 * gs (pot J)) = f1 * gs (pot J)
  --> o1 : ∀ (σ : V → Bool), f1 (ng σ) = -f1 σ;  t1 : TI f1
  obtain ⟨f2, e2, o2, t2⟩ := ex (ho.pr hU μ) (hv.pr hT _)
  --> f2 : Fn V;  e2 : (pr (HL (pot J)) μ) v = f2 * gs (pot J);  o2 : ∀ (σ : V → Bool), f2 (ng σ) = -f2 σ
  --> t2 : TI f2
  have w1 := hA.pr_eig (gap (pot J)) (Zs 1 * gs (pot J))
  --> w1 : (HL (pot J)) ((pr (HL (pot J)) (gap (pot J))) (Zs 1 * gs (pot J))) = gap (pot J) • (pr (HL (pot J)) (gap (pot J))) (Zs 1 * gs (pot J))
  have w2 := hA.pr_eig μ v
  --> w2 : (HL (pot J)) ((pr (HL (pot J)) μ) v) = μ • (pr (HL (pot J)) μ) v
  rw [e1] at w1 n1
  --> n1 : f1 * gs (pot J) ≠ 0;  w1 : (HL (pot J)) (f1 * gs (pot J)) = gap (pot J) • (f1 * gs (pot J))
  rw [e2] at w2 n2
  --> n2 : f2 * gs (pot J) ≠ 0;  w2 : (HL (pot J)) (f2 * gs (pot J)) = μ • (f2 * gs (pot J))
  refine (hA.orth w1 w2).imp_right fun o => ?_
  --> o : (f1 * gs (pot J)) ⬝ᵥ (f2 * gs (pot J)) = 0  ⊢ 2 * gap (pot J) + 0.8517 ≤ μ
  have ex (l1 l2 : ℝ) : ∃ a b, (a ≠ 0 ∨ b ≠ 0) ∧ a * l1 + b * l2 = 0 := by
    by_cases h : l1 = 0
    --> h : l1 = 0
    exacts [⟨1, 0, by simpa⟩, ⟨-l2, l1, .inr h, by ring⟩]
  obtain ⟨l, hl⟩ := hJ.pinned hr hj
  --> l : (V → Bool) → ℝ
  --> hl : ∀ (g : Fn V), Ev g → (∀ (σ : V → Bool), g (fl 0 σ) = g σ) → l ⬝ᵥ g = 0 → (2 * gap (pot J) + 404e-4) * g ⬝ᵥ g ≤ g ⬝ᵥ (HL (pot J)) g
  obtain ⟨a, b, h0, hab⟩ := ex (l ⬝ᵥ grad (pot J) f1 0) (l ⬝ᵥ grad (pot J) f2 0)
  --> a b : ℝ;  h0 : a ≠ 0 ∨ b ≠ 0;  hab : a * l ⬝ᵥ grad (pot J) f1 0 + b * l ⬝ᵥ grad (pot J) f2 0 = 0
  have key := h.bochner rfl hJ hr hp hq hS (a • f1 + b • f2) fun x => by
    --> x : V
    --> ⊢ ?m.656 * grad (pot J) (a • f1 + b • f2) x ⬝ᵥ grad (pot J) (a • f1 + b • f2) x ≤ grad (pot J) (a • f1 + b • f2) x ⬝ᵥ (HL (pot J)) (grad (pot J) (a • f1 + b • f2) x)
    have A := aut_res (Equiv.addRight x)
    --> A : Aut (res ⇑(Equiv.addRight x))
    have e (u w : Fn V) : u ∘ res (Equiv.addRight x) ⬝ᵥ w ∘ res (Equiv.addRight x) = u ⬝ᵥ w := A.bij.sum_comp (u * w)
    rw [show grad (pot J) (a • f1 + b • f2) x = grad (pot J) (a • f1 + b • f2) 0 ∘ res (Equiv.addRight x) by
      ext; simp only [grad, comp, Pi.add_apply, Pi.smul_apply, hT.gs.apply, t1.apply, t2.apply]; /-> x✝ : V → Bool  ⊢ √(gs (pot J) x✝) * √(gs (pot J) (fl x x✝)) * sg (x✝ x) * (a • f1 x✝ + b • f2 x✝ - (a • f1 (fl x x✝) + b • f2 (fl x x✝))) = √(gs (pot J) x✝) * √(gs (pot J) (fl x x✝)) * sg (res (⇑(Equiv.addRight x)) x✝ 0) * (a • f1 x✝ + b • f2 x✝ - (a • f1 (fl x x✝) + b • f2 (fl x x✝))) -/ simp [res],
      ← show HL (pot J ∘ res (Equiv.addRight x)) = HL (pot J) by rw [hT], HL, congrArg en (hT x)]
    --> ⊢ ?m.656 * grad (pot J) (a • f1 + b • f2) 0 ∘ res ⇑(Equiv.addRight x) ⬝ᵥ grad (pot J) (a • f1 + b • f2) 0 ∘ res ⇑(Equiv.addRight x) ≤ grad (pot J) (a • f1 + b • f2) 0 ∘ res ⇑(Equiv.addRight x) ⬝ᵥ (Ham fun σ => (pot J ∘ res ⇑(Equiv.addRight x)) σ + en (pot J)) (grad (pot J) (a • f1 + b • f2) 0 ∘ res ⇑(Equiv.addRight x))
    erw [A.ham fun σ => pot J σ + _, e, e]
    --> ⊢ ?m.656 * grad (pot J) (a • f1 + b • f2) 0 ⬝ᵥ grad (pot J) (a • f1 + b • f2) 0 ≤ grad (pot J) (a • f1 + b • f2) 0 ⬝ᵥ (Ham fun σ => pot J σ + en (pot J)) (grad (pot J) (a • f1 + b • f2) 0)
    refine hl _ ?_ (grad_fl _ _ _) ?_
    --> ⊢ Ev (grad (pot J) (a • f1 + b • f2) 0)
    · ext σ
      --> σ : V → Bool  ⊢ (grad (pot J) (a • f1 + b • f2) 0 ∘ ng) σ = grad (pot J) (a • f1 + b • f2) 0 σ
      simp [grad, show fl 0 (ng σ) = ng (fl 0 σ) by ext; simp only [fl, ng]; /-> ⊢ (if x✝ = 0 then !!σ x✝ else !σ x✝) = !if x✝ = 0 then !σ x✝ else σ x✝ -/ split_ifs <;> rfl,
        aut_ng.gs hU, o1, o2, ng]
      --> ⊢ -(√(gs (pot J) σ) * √(gs (pot J) (fl 0 σ)) * sg (σ 0) * (-(a * f1 σ) + -(b * f2 σ) - (-(a * f1 (fl 0 σ)) + -(b * f2 (fl 0 σ))))) = √(gs (pot J) σ) * √(gs (pot J) (fl 0 σ)) * sg (σ 0) * (a * f1 σ + b * f2 σ - (a * f1 (fl 0 σ) + b * f2 (fl 0 σ)))
      ring
    --> ⊢ l ⬝ᵥ grad (pot J) (a • f1 + b • f2) 0 = 0
    simp only [← hab, dotProduct, mul_sum, ← sum_add_distrib]
    --> ⊢ ∑ i, l i * grad (pot J) (a • f1 + b • f2) 0 i = ∑ x, (a * (l x * grad (pot J) f1 0 x) + b * (l x * grad (pot J) f2 0 x))
    exact sum_congr rfl fun σ _ => by simp [grad]; /-> σ : V → Bool;  x✝ : σ ∈ univ  ⊢ l σ * (√(gs (pot J) σ) * √(gs (pot J) (fl 0 σ)) * sg (σ 0) * (a * f1 σ + b * f2 σ - (a * f1 (fl 0 σ) + b * f2 (fl 0 σ)))) = a * (l σ * (√(gs (pot J) σ) * √(gs (pot J) (fl 0 σ)) * sg (σ 0) * (f1 σ - f1 (fl 0 σ)))) + b * (l σ * (√(gs (pot J) σ) * √(gs (pot J) (fl 0 σ)) * sg (σ 0) * (f2 σ - f2 (fl 0 σ)))) -/ ring
  --> key : (2 * gap (pot J) + 404e-4 + 0.8113) * ((a • f1 + b • f2) * gs (pot J)) ⬝ᵥ (HL (pot J)) ((a • f1 + b • f2) * gs (pot J)) ≤ (HL (pot J)) ((a • f1 + b • f2) * gs (pot J)) ⬝ᵥ (HL (pot J)) ((a • f1 + b • f2) * gs (pot J))
  simp only [add_mul (a • f1), smul_mul_assoc, map_add, map_smul, w1, w2, dotProduct_add,
    add_dotProduct, dotProduct_smul, smul_dotProduct, o, (dotProduct_comm _ _).trans o, smul_eq_mul] at key
  --> key : (2 * gap (pot J) + 404e-4 + 0.8113) * (a * (gap (pot J) * (a * (f1 * gs (pot J)) ⬝ᵥ (f1 * gs (pot J)) + b * 0)) + b * (μ * (a * 0 + b * (f2 * gs (pot J)) ⬝ᵥ (f2 * gs (pot J))))) ≤ a * (gap (pot J) * (a * (gap (pot J) * (f1 * gs (pot J)) ⬝ᵥ (f1 * gs (pot J))) + b * (μ * 0))) + b * (μ * (a * (gap (pot J) * 0) + b * (μ * (f2 * gs (pot J)) ⬝ᵥ (f2 * gs (pot J)))))
  by_contra! c
  --> c : μ < 2 * gap (pot J) + 0.8517  ⊢ False
  have p1 := mul_pos (mul_pos g0 (sub_pos.2 (g1.trans_lt c))) (dot_pos n1)
  --> p1 : 0 < gap (pot J) * (2 * gap (pot J) + 0.8517 - gap (pot J)) * (f1 * gs (pot J)) ⬝ᵥ (f1 * gs (pot J))
  have p2 := mul_pos (mul_pos (g0.trans_le g1) (sub_pos.2 c)) (dot_pos n2)
  --> p2 : 0 < μ * (2 * gap (pot J) + 0.8517 - μ) * (f2 * gs (pot J)) ⬝ᵥ (f2 * gs (pot J))
  rcases h0 with h0 | h0
  --> h0 : a ≠ 0
  · exact key.not_gt (by linear_combination a ^ 2 * p1 + b ^ 2 * p2.le)
  --> h0 : b ≠ 0
  · exact key.not_gt (by linear_combination a ^ 2 * p1.le + b ^ 2 * p2)

end

end KT
end

section -- KT.Defs
/-! The Hamiltonian on an `m × n` torus.  `m` is the direction of the coupling 23/100. -/

namespace KT

noncomputable section

variable (m n : ℕ) [NeZero m] [NeZero n]

def Hop (ψ : Finset (ZMod m × ZMod n) → ℝ) (S : Finset (ZMod m × ZMod n)) : ℝ :=
  -∑ x : ZMod m × ZMod n, (ψ (symmDiff S {x})
    + (23 / 100 * (if (x ∈ S ↔ x + (1, 0) ∈ S) then 1 else -1)
      + 17 / 100 * (if (x ∈ S ↔ x + (0, 1) ∈ S) then 1 else -1)) * ψ S)

/-- Some translation-invariant state of parity `p` has mean energy `E` and variance at most `v`. -/
def Trial (p E v : ℝ) : Prop :=
  ∃ ψ : Finset (ZMod m × ZMod n) → ℝ, (∀ S, ψ Sᶜ = p * ψ S) ∧ (∀ a S, ψ (S.image (· + a)) = ψ S) ∧
    0 < ∑ S, ψ S ^ 2 ∧ ∑ S, ψ S * Hop m n ψ S = E * ∑ S, ψ S ^ 2 ∧
    ∑ S, Hop m n ψ S ^ 2 ≤ (E ^ 2 + v) * ∑ S, ψ S ^ 2

/-- The ground energy is at least `F`. -/
def Floor (F : ℝ) : Prop :=
  ∀ ψ : Finset (ZMod m × ZMod n) → ℝ, F * ∑ S, ψ S ^ 2 ≤ ∑ S, ψ S * Hop m n ψ S

end

end KT
end

section -- KT.Torus
/-! How the gap of a torus depends on its size. -/

namespace KT

noncomputable section

open Finset Filter Topology Function

variable {m n M L : ℕ} [NeZero m] [NeZero n] [NeZero M] [NeZero L] {a b r w τ : ℝ}

lemma val_add_cases (x y : ZMod m) : (x + y).val = x.val + y.val ∨ (x + y).val + m = x.val + y.val :=
  (lt_or_ge (x.val + y.val) m).imp ZMod.val_add_of_lt fun h => (ZMod.val_add_val_of_le h).symm

lemma eq_iff_val {x y : ZMod m} : x = y ↔ x.val = y.val := (ZMod.val_injective m).eq_iff.symm

lemma eq_succ_iff (hm : 1 < m) {x y : ZMod m} :
    y = x + 1 ↔ y.val = x.val + 1 ∨ y.val + m = x.val + 1 := by
  have := val_add_cases x 1; have := (x + 1).val_lt; have := y.val_lt; have := x.val_lt
  --> this✝² : (x + 1).val = x.val + ZMod.val 1 ∨ (x + 1).val + m = x.val + ZMod.val 1
  --> this✝¹ : (x + 1).val < m;  this✝ : y.val < m;  this : x.val < m
  have := ZMod.val_one'' hm.ne'
  --> this : ZMod.val 1 = 1
  rw [eq_iff_val]; /-> ⊢ y.val = (x + 1).val ↔ y.val = x.val + 1 ∨ y.val + m = x.val + 1 -/ omega

def cyc (x y : ZMod m) : ℕ := (if y = x + 1 then 1 else 0) + if x = y + 1 then 1 else 0

def tor (a b : ℝ) (m n : ℕ) : Matrix (ZMod m × ZMod n) (ZMod m × ZMod n) ℝ := .of fun u v =>
  a * (if u.2 = v.2 then cyc u.1 v.1 else 0 : ℕ) + b * (if u.1 = v.1 then cyc u.2 v.2 else 0 : ℕ)

lemma tor_add (c u v) : tor a b m n (u + c) (v + c) = tor a b m n u v := by
  simp [tor, cyc, add_right_comm _ c.1, add_right_comm _ c.2]

lemma tor_smul (l : ℝ) : l • tor a b m n = tor (l * a) (l * b) m n := by
  ext; simp only [tor, Matrix.smul_apply, Matrix.of_apply, smul_eq_mul]; /-> i✝ j✝ : ZMod m × ZMod n  ⊢ l * (a * ↑(if i✝.2 = j✝.2 then cyc i✝.1 j✝.1 else 0) + b * ↑(if i✝.1 = j✝.1 then cyc i✝.2 j✝.2 else 0)) = l * a * ↑(if i✝.2 = j✝.2 then cyc i✝.1 j✝.1 else 0) + l * b * ↑(if i✝.1 = j✝.1 then cyc i✝.2 j✝.2 else 0) -/ ring

lemma sum_tor (f : ZMod m × ZMod n → ℝ) (u) : ∑ v, tor a b m n u v * f v =
    a * (f (u.1 + 1, u.2) + f (u.1 - 1, u.2)) + b * (f (u.1, u.2 + 1) + f (u.1, u.2 - 1)) := by
  simp [tor, cyc, Fintype.sum_prod_type, add_mul, mul_add, sum_add_distrib,
    ← sub_eq_iff_eq_add (a := u.1), ← sub_eq_iff_eq_add (a := u.2)]

lemma ti_tor : TI (pot (tor a b m n)) := fun c => pot_perm _ (tor_add c)

structure Ok (a b : ℝ) (m n : ℕ) : Prop where
  a0 : 0 ≤ a
  b0 : 0 ≤ b
  ab : a + b ≤ 0.4
  m1 : 1 < m
  n1 : 1 < n

def dec (r : ℝ) (x : ZMod m) : ℝ := r ^ x.val + r ^ (m - x.val)

lemma dec_eq {i j : ℕ} (h : i + j = m) {x : ZMod m} (e : x = i) : dec r x = r ^ i + r ^ j := by
  subst e
  --> ⊢ dec r ↑i = r ^ i + r ^ j
  obtain rfl | hj := j.eq_zero_or_pos
  --> h : i + 0 = m  ⊢ dec r ↑i = r ^ i + r ^ 0
  · simp [dec, show i = m from h, add_comm]
  --> hj : j > 0
  rw [dec, ZMod.val_cast_of_lt (by omega), ← h, Nat.add_sub_cancel_left]

lemma dec_super (r0 : 0 < r) (r1 : r ≤ 1) (x : ZMod m) :
    dec r (x + 1) + dec r (x - 1) ≤ (r + r⁻¹) * dec r x := by
  obtain ⟨i, hi, rfl⟩ : ∃ i < m, x = i := ⟨x.val, x.val_lt, by simp⟩
  --> ⊢ dec r (↑i + 1) + dec r (↑i - 1) ≤ (r + r⁻¹) * dec r ↑i
  obtain ⟨j, hj⟩ := Nat.exists_eq_add_of_lt hi
  --> j : ℕ;  hj : m = i + j + 1
  rw [dec_eq (i := i + 1) (j := j) (by omega) (by simp), dec_eq (j := j + 1) hj.symm rfl]
  --> ⊢ r ^ (i + 1) + r ^ j + dec r (↑i - 1) ≤ (r + r⁻¹) * (r ^ i + r ^ (j + 1))
  obtain _ | i := i
  --> hi : 0 < m;  hj : m = 0 + j + 1
  --> ⊢ r ^ (0 + 1) + r ^ j + dec r (↑0 - 1) ≤ (r + r⁻¹) * (r ^ 0 + r ^ (j + 1))
  · rw [dec_eq (i := j) (j := 1) (by omega) (by
      --> ⊢ ↑0 - 1 = ↑j
      rw [sub_eq_iff_eq_add]; /-> ⊢ ↑0 = ↑j + 1 -/ simpa using congrArg (Nat.cast (R := ZMod m)) hj)]
    --> ⊢ r ^ (0 + 1) + r ^ j + (r ^ j + r ^ 1) ≤ (r + r⁻¹) * (r ^ 0 + r ^ (j + 1))
    have := sub_nonneg.2 r1
    --> this : 0 ≤ 1 - r
    have : 0 ≤ (1 - r) * (1 + r) * (1 - r ^ (j + 1)) / r := by
      have := sub_nonneg.2 (pow_le_one₀ (n := j + 1) r0.le r1); /-> this : 0 ≤ 1 - r ^ (j + 1) -/ positivity
    exact (le_add_of_nonneg_right this).trans_eq (by field)
  --> hi : i + 1 < m;  hj : m = i + 1 + j + 1
  --> ⊢ r ^ (i + 1 + 1) + r ^ j + dec r (↑(i + 1) - 1) ≤ (r + r⁻¹) * (r ^ (i + 1) + r ^ (j + 1))
  · rw [dec_eq (i := i) (j := j + 2) (by omega) (by simp)]
    --> ⊢ r ^ (i + 1 + 1) + r ^ j + (r ^ i + r ^ (j + 2)) ≤ (r + r⁻¹) * (r ^ (i + 1) + r ^ (j + 1))
    apply le_of_eq; /-> ⊢ r ^ (i + 1 + 1) + r ^ j + (r ^ i + r ^ (j + 2)) = (r + r⁻¹) * (r ^ (i + 1) + r ^ (j + 1)) -/ field

def Dl (a b : ℝ) (m n : ℕ) [NeZero m] [NeZero n] : ℝ := gap (pot (tor a b m n))

def chi (a b : ℝ) (m n : ℕ) [NeZero m] [NeZero n] (τ : ℝ) : ℝ := ∑ v, GF (tor a b m n) τ 0 v

lemma chi_eq (u) : chi a b m n τ = ∑ v, GF (tor a b m n) τ u v :=
  Fintype.sum_equiv (.addRight u) _ _ fun v => by
    --> ⊢ GF (tor a b m n) τ 0 v = GF (tor a b m n) τ u ((Equiv.addRight u) v)
    simpa using (GF_perm (.addRight u) (tor_add u) τ 0 v).symm

lemma corr_mag : corr (pot (tor a b m n)) τ (Zs 1) (Zs 1) = m * n * chi a b m n τ := by
  simp only [Zs, Pi.one_apply, one_smul, map_sum, LinearMap.sum_apply]
  --> ⊢ ∑ x, ∑ d, ((corr (pot (tor a b m n)) τ) (Z d)) (Z x) = ↑m * ↑n * chi a b m n τ
  exact sum_comm.trans <| (sum_congr rfl fun u _ => (chi_eq u).symm).trans (by simp)

lemma size_pos : (0 : ℝ) < m * n := by have := NeZero.pos m; have := NeZero.pos n; positivity

section
variable (hM : M = 2 * m)
include hM

lemma val_half (x : ZMod M) : x.val < M ∧ (x + m).val < M ∧ (x.val : ZMod m).val < m ∧
    ((x + m).val = x.val + m ∨ (x + m).val + m = x.val) ∧
    ((x.val : ZMod m).val = x.val ∨ (x.val : ZMod m).val + m = x.val) := by
  have := NeZero.pos m; have := x.val_lt
  --> this✝ : 0 < m;  this : x.val < M
  refine ⟨x.val_lt, ZMod.val_lt _, ZMod.val_lt _, ?_, ?_⟩
  --> ⊢ (x + ↑m).val = x.val + m ∨ (x + ↑m).val + m = x.val
  · have := val_add_cases x m
    --> this : (x + ↑m).val = x.val + (↑m).val ∨ (x + ↑m).val + M = x.val + (↑m).val
    rw [ZMod.val_cast_of_lt (by omega)] at this; /-> this : (x + ↑m).val = x.val + m ∨ (x + ↑m).val + M = x.val + m -/ omega
  --> ⊢ (↑x.val).val = x.val ∨ (↑x.val).val + m = x.val
  refine (lt_or_ge x.val m).imp ZMod.val_cast_of_lt fun h => ?_
  --> h : m ≤ x.val  ⊢ (↑x.val).val + m = x.val
  rw [ZMod.val_natCast, Nat.mod_eq_sub_mod h, Nat.mod_eq_of_lt] <;> omega

def wrap (n : ℕ) : Sheets (ZMod M × ZMod n) (ZMod m × ZMod n) where
  π u := (u.1.val, u.2)
  h u := m ≤ u.1.val
  θ := .addRight (m, 0)
  inj u v := by
    --> ⊢ (↑u.1.val, u.2) = (↑v.1.val, v.2) → decide (m ≤ u.1.val) = decide (m ≤ v.1.val) → u = v
    have := val_half hM u.1; have := val_half hM v.1
    --> this✝ : u.1.val < M ∧ (u.1 + ↑m).val < M ∧ (↑u.1.val).val < m ∧ ((u.1 + ↑m).val = u.1.val + m ∨ (u.1 + ↑m).val + m = u.1.val) ∧ ((↑u.1.val).val = u.1.val ∨ (↑u.1.val).val + m = u.1.val)
    --> this : v.1.val < M ∧ (v.1 + ↑m).val < M ∧ (↑v.1.val).val < m ∧ ((v.1 + ↑m).val = v.1.val + m ∨ (v.1 + ↑m).val + m = v.1.val) ∧ ((↑v.1.val).val = v.1.val ∨ (↑v.1.val).val + m = v.1.val)
    simp only [Prod.ext_iff, eq_iff_val (m := m), eq_iff_val (m := M), decide_eq_decide]
    --> ⊢ (↑u.1.val).val = (↑v.1.val).val ∧ u.2 = v.2 → (m ≤ u.1.val ↔ m ≤ v.1.val) → u.1.val = v.1.val ∧ u.2 = v.2
    exact fun h _ => ⟨by omega, h.2⟩
  πθ u := by
    --> ⊢ (↑((Equiv.addRight (↑m, 0)) u).1.val, ((Equiv.addRight (↑m, 0)) u).2) = (↑u.1.val, u.2)
    have := val_half hM u.1; have := val_half hM (u.1 + m)
    --> this✝ : u.1.val < M ∧ (u.1 + ↑m).val < M ∧ (↑u.1.val).val < m ∧ ((u.1 + ↑m).val = u.1.val + m ∨ (u.1 + ↑m).val + m = u.1.val) ∧ ((↑u.1.val).val = u.1.val ∨ (↑u.1.val).val + m = u.1.val)
    --> this : (u.1 + ↑m).val < M ∧ (u.1 + ↑m + ↑m).val < M ∧ (↑(u.1 + ↑m).val).val < m ∧ ((u.1 + ↑m + ↑m).val = (u.1 + ↑m).val + m ∨ (u.1 + ↑m + ↑m).val + m = (u.1 + ↑m).val) ∧ ((↑(u.1 + ↑m).val).val = (u.1 + ↑m).val ∨ (↑(u.1 + ↑m).val).val + m = (u.1 + ↑m).val)
    exact Prod.ext (eq_iff_val.2 (by dsimp; omega)) (add_zero _)
  hθ u := by
    --> ⊢ decide (m ≤ ((Equiv.addRight (↑m, 0)) u).1.val) = !decide (m ≤ u.1.val)
    have := val_half hM u.1
    --> this : u.1.val < M ∧ (u.1 + ↑m).val < M ∧ (↑u.1.val).val < m ∧ ((u.1 + ↑m).val = u.1.val + m ∨ (u.1 + ↑m).val + m = u.1.val) ∧ ((↑u.1.val).val = u.1.val ∨ (↑u.1.val).val + m = u.1.val)
    rw [← decide_not, decide_eq_decide]; dsimp; /-> ⊢ m ≤ (u.1 + ↑m).val ↔ ¬m ≤ u.1.val -/ omega

omit hM in
lemma val_mirror (x : ZMod M) : (-1 - x).val + x.val + 1 = M := by
  obtain ⟨j, hj⟩ := Nat.exists_eq_add_of_lt x.val_lt
  --> j : ℕ;  hj : M = x.val + j + 1
  have : (0 : ZMod M) = x + j + 1 := by simpa using congrArg (Nat.cast (R := ZMod M)) hj
  rw [show -1 - x = j by linear_combination this, ZMod.val_cast_of_lt] <;> omega

def mirror (n : ℕ) : Sheets (ZMod M × ZMod n) (ZMod M × ZMod n) where
  π u := (if m ≤ u.1.val then -1 - u.1 else u.1, u.2)
  h u := m ≤ u.1.val
  θ := .prodCongr (.subLeft (-1)) (.refl _)
  inj u v := by by_cases h : m ≤ u.1.val <;> by_cases h' : m ≤ v.1.val <;> simp [h, h', Prod.ext_iff]
  πθ u := by
    --> ⊢ (if m ≤ (((Equiv.subLeft (-1)).prodCongr (Equiv.refl (ZMod n))) u).1.val then -1 - (((Equiv.subLeft (-1)).prodCongr (Equiv.refl (ZMod n))) u).1 else (((Equiv.subLeft (-1)).prodCongr (Equiv.refl (ZMod n))) u).1, (((Equiv.subLeft (-1)).prodCongr (Equiv.refl (ZMod n))) u).2) = (if m ≤ u.1.val then -1 - u.1 else u.1, u.2)
    have := val_mirror u.1
    --> this : (-1 - u.1).val + u.1.val + 1 = M
    simp only [Equiv.prodCongr_apply, Prod.map_fst, Equiv.subLeft_apply]
    --> ⊢ (if m ≤ (-1 - u.1).val then -1 - (-1 - u.1) else -1 - u.1, (Prod.map (⇑(Equiv.subLeft (-1))) (⇑(Equiv.refl (ZMod n))) u).2) = …
    split_ifs <;> first | omega | simp
  hθ u := by
    --> ⊢ decide (m ≤ (((Equiv.subLeft (-1)).prodCongr (Equiv.refl (ZMod n))) u).1.val) = !decide (m ≤ u.1.val)
    have := val_mirror u.1
    --> this : (-1 - u.1).val + u.1.val + 1 = M
    rw [← decide_not, decide_eq_decide, Equiv.prodCongr_apply, Prod.map_fst, Equiv.subLeft_apply]; /-> ⊢ m ≤ (-1 - u.1).val ↔ ¬m ≤ u.1.val -/ omega

end

namespace Ok

variable (h : Ok a b m n)
include h

lemma resize (hL : 1 < L) : Ok a b L n := {h with m1 := hL}

lemma swap : Ok b a n m := ⟨h.b0, h.a0, add_comm a b ▸ h.ab, h.n1, h.m1⟩

lemma smul {l : ℝ} (l0 : 0 ≤ l) (l1 : l ≤ 1) : Ok (l * a) (l * b) m n :=
  ⟨mul_nonneg l0 h.a0, mul_nonneg l0 h.b0, by linear_combination l * h.ab + 2 / 5 * l1, h.m1, h.n1⟩

lemma ferro : Ferro (tor a b m n) where
  nonneg u v := by have := h.a0; have := h.b0; dsimp only [tor, Matrix.of_apply]; /-> this✝ : 0 ≤ a;  this : 0 ≤ b  ⊢ 0 ≤ a * ↑(if u.2 = v.2 then cyc u.1 v.1 else 0) + b * ↑(if u.1 = v.1 then cyc u.2 v.2 else 0) -/ positivity
  symm u v := by simp only [tor, Matrix.of_apply, cyc, eq_comm, add_comm]
  diag u := by have := Fact.mk h.m1; have := Fact.mk h.n1; /-> this✝ : Fact (1 < m);  this : Fact (1 < n)  ⊢ tor a b m n u u = 0 -/ simp [tor, cyc]

lemma row (u) : ∑ v, tor a b m n u v ≤ 0.8 := by
  have := sum_tor (a := a) (b := b) (fun _ => 1) u
  --> this : ∑ v, tor a b m n u v * 1 = a * (1 + 1) + b * (1 + 1)
  simp only [mul_one] at this
  --> this : ∑ x, tor a b m n u x = a * (1 + 1) + b * (1 + 1)
  linarith [h.ab]

theorem GF_le (r0 : 0 < r) (r1 : r ≤ 1) (w0 : 0 < w) (hw : a * (r + r⁻¹) + 2 * b ≤ 1 - w ^ 2)
    (hτ : 0 ≤ τ) (u v) : GF (tor a b m n) τ u v ≤ dec r (v.1 - u.1) / w := by
  have p (x : ZMod m) : 0 ≤ dec r x := by unfold dec; /-> ⊢ 0 ≤ r ^ x.val + r ^ (m - x.val) -/ positivity
  have G := h.ferro.GF_nonneg hτ v
  --> G : ∀ (y : ZMod m × ZMod n), 0 ≤ GF (tor a b m n) τ v y
  have := h.ferro.mean_field (f := fun x => dec r (x.1 - u.1)) w0 (fun _ => p _) (fun x => by
    --> x : ZMod m × ZMod n  ⊢ ∑ y, tor a b m n x y * dec r (y.1 - u.1) ≤ (1 - w ^ 2) * dec r (x.1 - u.1)
    have := p (x.1 - u.1); have := h.a0
    --> this✝ : 0 ≤ dec r (x.1 - u.1);  this : 0 ≤ a
    rw [sum_tor, add_sub_right_comm, sub_right_comm _ 1]
    --> ⊢ a * (dec r (x.1 - u.1 + 1) + dec r (x.1 - u.1 - 1)) + b * (dec r ((x.1, x.2 + 1).1 - u.1) + dec r ((x.1, x.2 - 1).1 - u.1)) ≤ (1 - w ^ 2) * dec r (x.1 - u.1)
    linear_combination a * dec_super r0 r1 (x.1 - u.1) + dec r (x.1 - u.1) * hw) hτ v
  --> this : ∑ y, dec r (y.1 - u.1) * GF (tor a b m n) τ v y ≤ Real.exp (-(τ * (2 * w))) * (dec r (v.1 - u.1) / w)
  rw [GF, corr_comm, ← GF]
  --> ⊢ GF (tor a b m n) τ v u ≤ dec r (v.1 - u.1) / w
  refine le_trans (le_trans ?_ (single_le_sum (fun y _ => mul_nonneg (p _) (G y)) (mem_univ u)))
    (this.trans (mul_le_of_le_one_left (div_nonneg (p _) w0.le) (by simp; /-> ⊢ 0 ≤ τ * (2 * w) -/ positivity)))
  --> ⊢ GF (tor a b m n) τ v u ≤ dec r (u.1 - u.1) * GF (tor a b m n) τ v u
  exact le_mul_of_one_le_left (G u) (by simp [dec]; /-> ⊢ 0 ≤ r ^ m -/ positivity)

lemma chi_mf (hτ : 0 ≤ τ) : chi a b m n τ ≤ Real.exp (-(τ * (2 * 0.447))) * (1 / 0.447) := by
  simpa [chi] using h.ferro.mean_field (f := 1) (w := 0.447) (by norm_num) (by simp)
    (fun x => by simp; linarith [h.row x]) hτ 0

lemma chi_le (hτ : 0 ≤ τ) : chi a b m n τ ≤ Real.exp (-(τ * Dl a b m n)) * (1 / 0.447) := by
  have hU := ev_pot (tor a b m n)
  --> hU : Ev (pot (tor a b m n))
  have := (HL_symm _).dot_ev_le ((gap_spec hU).1 _ ((od_Zs 1).mul_gs hU)) hτ
  --> this : (Zs 1 * gs (pot (tor a b m n))) ⬝ᵥ (ev (HL (pot (tor a b m n))) τ) (Zs 1 * gs (pot (tor a b m n))) ≤ Real.exp (-(τ * gap (pot (tor a b m n)))) * (Zs 1 * gs (pot (tor a b m n))) ⬝ᵥ (Zs 1 * gs (pot (tor a b m n)))
  conv at this => enter [2, 2, 2]; rw [← (HL_symm (pot (tor a b m n))).ev_zero (_ * _)]
  --> this : … ≤ … * (Zs 1 * gs (pot (tor a b m n))) ⬝ᵥ (ev (HL (pot (tor a b m n))) 0) (Zs 1 * gs (pot (tor a b m n)))
  grw [← corr_apply, ← corr_apply, corr_mag, corr_mag, h.chi_mf le_rfl, mul_left_comm] at this
  --> this : ↑m * ↑n * chi a b m n τ ≤ ↑m * ↑n * (… * (Real.exp (-(0 * (2 * 0.447))) * (1 / 0.447)))
  simpa [Dl] using le_of_mul_le_mul_left this size_pos

lemma le_chi : ∃ c, 0 < c ∧ ∀ τ, Real.exp (-(τ * Dl a b m n)) * c ≤ chi a b m n τ := by
  obtain ⟨t, -, -, H⟩ := h.ferro.exists_hess h.row (zero_mem _) (by norm_num)
    (by simpa using matPos_smul (by norm_num) h.ferro.nonneg)
  --> t : Matrix (ZMod m × ZMod n) (ZMod m × ZMod n) ℝ;  H : Hess (pot (tor a b m n)) fun x y => 4 * t x y
  refine ⟨_ / (m * n : ℝ), div_pos (dot_pos (H.overlap (ev_pot _))) size_pos, fun τ => ?_⟩
  --> τ : ℝ
  --> ⊢ Real.exp (-(τ * Dl a b m n)) * ((pr (HL (pot (tor a b m n))) (gap (pot (tor a b m n)))) (Zs 1 * gs (pot (tor a b m n))) ⬝ᵥ (pr (HL (pot (tor a b m n))) (gap (pot (tor a b m n)))) (Zs 1 * gs (pot (tor a b m n))) / (↑m * ↑n)) ≤ chi a b m n τ
  rw [← mul_div_assoc, div_le_iff₀' size_pos, ← corr_mag]
  --> ⊢ Real.exp (-(τ * Dl a b m n)) * … ≤ ((corr (pot (tor a b m n)) τ) (Zs 1)) (Zs 1)
  exact (HL_symm _).le_dot_ev _ _ _

theorem gap_ge : 2 * 0.447 ≤ Dl a b m n :=
  have ⟨_, c0, hc⟩ := h.le_chi
  rate_le c0 fun τ hτ => (hc τ).trans (h.chi_mf hτ.le)

lemma gap_swap : Dl b a n m ≤ Dl a b m n := by
  obtain ⟨c, c0, hc⟩ := h.le_chi
  --> c : ℝ;  c0 : 0 < c;  hc : ∀ (τ : ℝ), Real.exp (-(τ * Dl a b m n)) * c ≤ chi a b m n τ
  refine rate_le c0 fun τ hτ => (hc τ).trans (le_trans ?_ (h.swap.chi_le hτ.le))
  --> τ : ℝ;  hτ : 0 < τ  ⊢ chi a b m n τ ≤ chi b a n m τ
  rw [chi, chi, ← Equiv.sum_comp (.prodComm (ZMod m) (ZMod n))]
  --> ⊢ ∑ v, GF (tor a b m n) τ 0 v ≤ ∑ i, GF (tor b a n m) τ 0 ((Equiv.prodComm (ZMod m) (ZMod n)) i)
  exact sum_le_sum fun v _ => griffiths h.swap.ferro h.ferro Prod.swap_injective
    (fun _ _ => (add_comm _ _).le) hτ.le 0 v

section
variable (hM : M = 2 * m)
include hM

lemma double : Ok a b M n := h.resize (by have := h.m1; /-> this : 1 < m  ⊢ 1 < M -/ omega)

lemma cover : (wrap hM n).Cover (tor a b M n) (tor a b m n) := by
  let π := ZMod.castHom (Dvd.intro_left 2 hM.symm) (ZMod m)
  have hπ (x : ZMod M) : (x.val : ZMod m) = π x := by simp [π]
  have key (x y) (c : ℕ) : (if π x = π y then c else 0) =
      (if x = y then c else 0) + if x = y + m then c else 0 := by
    have := val_half hM x; have := val_half hM y
    --> this✝ : x.val < M ∧ (x + ↑m).val < M ∧ (↑x.val).val < m ∧ ((x + ↑m).val = x.val + m ∨ (x + ↑m).val + m = x.val) ∧ ((↑x.val).val = x.val ∨ (↑x.val).val + m = x.val)
    --> this : y.val < M ∧ (y + ↑m).val < M ∧ (↑y.val).val < m ∧ ((y + ↑m).val = y.val + m ∨ (y + ↑m).val + m = y.val) ∧ ((↑y.val).val = y.val ∨ (↑y.val).val + m = y.val)
    simp only [← hπ, eq_iff_val]
    --> ⊢ (if (↑x.val).val = (↑y.val).val then c else 0) = (if x.val = y.val then c else 0) + if x.val = (y + ↑m).val then c else 0
    split_ifs <;> omega
  refine ⟨(h.double hM).ferro, fun u => ?_, tor_add _, fun u v => ?_⟩
  --> u : ZMod m × ZMod n  ⊢ ∃ a, (wrap hM n).π a = u
  · obtain ⟨x, hx⟩ := ZMod.ringHom_surjective π u.1
    --> x : ZMod M;  hx : π x = u.1
    exact ⟨(x, u.2), Prod.ext ((hπ x).trans hx) rfl⟩
  --> u v : ZMod M × ZMod n
  --> ⊢ tor a b m n ((wrap hM n).π u) ((wrap hM n).π v) = tor a b M n u v + tor a b M n u ((wrap hM n).θ v)
  have e (x y) : cyc (π x) (π y) = cyc x y + cyc x (y + m) := by
    simp only [cyc, eq_comm (b := π x + 1), eq_comm (b := x + 1), add_right_comm y m]
    --> ⊢ ((if π x + 1 = π y then 1 else 0) + if π x = π y + 1 then 1 else 0) = ((if x + 1 = y then 1 else 0) + if x = y + 1 then 1 else 0) + ((if x + 1 = y + ↑m then 1 else 0) + if x = y + 1 + ↑m then 1 else 0)
    rw [← π.map_one, ← π.map_add, ← π.map_add, key, key]; /-> ⊢ ((if x + 1 = y then 1 else 0) + if x + 1 = y + ↑m then 1 else 0) + ((if x = y + 1 then 1 else 0) + if x = y + 1 + ↑m then 1 else 0) = … -/ ring
  simp only [tor, wrap, Matrix.of_apply, hπ, key, e, Equiv.coe_addRight, Prod.fst_add, Prod.snd_add,
    add_zero, ite_add_zero, Nat.cast_add]
  --> ⊢ a * (↑(if u.2 = v.2 then cyc u.1 v.1 else 0) + ↑(if u.2 = v.2 then cyc u.1 (v.1 + ↑m) else 0)) + b * (↑(if u.1 = v.1 then cyc u.2 v.2 else 0) + ↑(if u.1 = v.1 + ↑m then cyc u.2 v.2 else 0)) = a * ↑(if u.2 = v.2 then cyc u.1 v.1 else 0) + b * ↑(if u.1 = v.1 then cyc u.2 v.2 else 0) + (a * ↑(if u.2 = v.2 then cyc u.1 (v.1 + ↑m) else 0) + b * ↑(if u.1 = v.1 + ↑m then cyc u.2 v.2 else 0))
  ring

lemma chi_double (hτ : 0 ≤ τ) : chi a b m n τ ≤ chi a b M n τ := by
  have := sum_le_sum (s := univ) fun v _ => (h.cover hM).GF_le hτ 0 v
  --> this : ∑ i, GF (tor a b m n) τ ((wrap hM n).π 0) ((wrap hM n).π i) ≤ ∑ i, (GF (tor a b M n) τ 0 i + GF (tor a b M n) τ 0 ((wrap hM n).θ i))
  rw [(h.cover hM).sum_π, sum_add_distrib, Equiv.sum_comp (wrap hM n).θ, ← chi_eq, ← chi_eq] at this
  --> this : 2 * chi a b m n τ ≤ chi a b M n τ + chi a b M n τ
  linarith

theorem gap_double (r0 : 0 < r) (r1 : r ≤ 1) (w0 : 0 < w) (hw : a * (r + r⁻¹) + 2 * b ≤ 1 - w ^ 2) :
    Dl a b m n ≤ Dl a b M n + 2 * n * r ^ m / w := by
  have := (h.cover hM).en_le (η := 2 * n * r ^ m / w) (by positivity) m fun l l0 l1 => ?_
  --> this : en (pot (tor a b M n)) ≤ 2 * en (pot (tor a b m n)) + 2 * ↑n * r ^ m / w
  · unfold Dl; /-> ⊢ gap (pot (tor a b m n)) ≤ gap (pot (tor a b M n)) + 2 * ↑n * r ^ m / w -/ linarith [(h.cover hM).en_ge.2]
  --> l : ℝ;  l0 : 0 < l;  l1 : l ≤ 1
  --> ⊢ (bs (tor a b M n) fun u v => GF (l • tor a b M n) 0 u ((wrap hM n).θ v)) ≤ 2 * ↑n * r ^ m / w * (↑m * l ^ (m - 1))
  have := h.a0; have := h.b0
  --> this✝ : 0 ≤ a;  this : 0 ≤ b
  have hl : l * a * (l * r + (l * r)⁻¹) + 2 * (l * b) ≤ 1 - w ^ 2 :=
    calc _ = a * (l * l * r + r⁻¹) + 2 * (l * b) := by field
      _ ≤ _ := by grw [l1, l1]; /-> ⊢ a * (1 * 1 * r + r⁻¹) + 2 * (1 * b) ≤ 1 - w ^ 2 -/ simpa
  rw [tor_smul]
  --> ⊢ (bs (tor a b M n) fun u v => GF (tor (l * a) (l * b) M n) 0 u ((wrap hM n).θ v)) ≤ …
  refine ((h.double hM).ferro.bs_le fun u v => ((h.double hM).smul l0.le l1).GF_le (mul_pos l0 r0)
    (mul_le_one₀ l1 r0.le r1) w0 hl le_rfl _ _).trans ?_
  --> ⊢ (bs (tor a b M n) fun u v => dec (l * r) (((wrap hM n).θ v).1 - u.1) / w) ≤ …
  obtain ⟨k, hk⟩ := Nat.exists_eq_add_one.2 (NeZero.pos m)
  --> k : ℕ;  hk : m = k + 1
  simp only [bs, div_mul_eq_mul_div _ (2 : ℝ), sum_tor, ← sum_div, wrap, Equiv.coe_addRight, Prod.fst_add]
  --> ⊢ (∑ i, (a * (dec (l * r) (i.1 + 1 + ↑m - i.1) / w + dec (l * r) (i.1 - 1 + ↑m - i.1) / w) + b * (dec (l * r) (i.1 + ↑m - i.1) / w + dec (l * r) (i.1 + ↑m - i.1) / w))) / 2 ≤ …
  have e1 (x : ZMod M) := dec_eq (r := l * r) (i := m + 1) (j := k) (m := M) (x := x + 1 + m - x) (by omega) (by simp; /-> x : ZMod M  ⊢ x + 1 + ↑m - x = ↑m + 1 -/ ring)
  --> e1 : ∀ (x : ZMod M), dec (l * r) (x + 1 + ↑m - x) = (l * r) ^ (m + 1) + (l * r) ^ k
  have e2 (x : ZMod M) := dec_eq (r := l * r) (i := k) (j := m + 1) (m := M) (x := x - 1 + m - x) (by omega) (by simp [hk])
  --> e2 : ∀ (x : ZMod M), dec (l * r) (x - 1 + ↑m - x) = (l * r) ^ k + (l * r) ^ (m + 1)
  have e3 (x : ZMod M) := dec_eq (r := l * r) (i := m) (j := m) (m := M) (x := x + m - x) (by omega) (by simp)
  --> e3 : ∀ (x : ZMod M), dec (l * r) (x + ↑m - x) = (l * r) ^ m + (l * r) ^ m
  simp only [e1, e2, e3, sum_const, card_univ, Fintype.card_prod, ZMod.card, nsmul_eq_mul]
  --> ⊢ ↑(M * n) * (a * (((l * r) ^ (m + 1) + (l * r) ^ k) / w + ((l * r) ^ k + (l * r) ^ (m + 1)) / w) + b * (((l * r) ^ m + (l * r) ^ m) / w + ((l * r) ^ m + (l * r) ^ m) / w)) / 2 ≤ …
  refine le_of_eq_of_le ?_ (mul_le_of_le_one_right (by positivity) (hl.trans (sub_le_self _ (sq_nonneg w))))
  --> ⊢ … = … * (l * a * (l * r + (l * r)⁻¹) + 2 * (l * b))
  simp only [hM, hk, Nat.add_sub_cancel]
  --> ⊢ ↑(2 * (k + 1) * n) * (a * (((l * r) ^ (k + 1 + 1) + (l * r) ^ k) / w + ((l * r) ^ k + (l * r) ^ (k + 1 + 1)) / w) + b * (((l * r) ^ (k + 1) + (l * r) ^ (k + 1)) / w + ((l * r) ^ (k + 1) + (l * r) ^ (k + 1)) / w)) / 2 = 2 * ↑n * r ^ (k + 1) / w * (↑(k + 1) * l ^ k) * …
  push_cast; /-> ⊢ 2 * (↑k + 1) * ↑n * … / 2 = 2 * ↑n * r ^ (k + 1) / w * ((↑k + 1) * l ^ k) * … -/ field

lemma chi_fold {k : ℕ} (hk : m = 2 * k) (hL : M ≤ L) (hτ : 0 ≤ τ) :
    chi a b M n τ ≤ chi a b L n τ + M * n * (20 * 0.6 ^ k) := by
  have H := h.double hM
  --> H : Ok a b M n
  have HL := h.resize (H.m1.trans_le hL)
  --> HL : Ok a b L n
  let S := mirror hM n
  let u : ZMod M × ZMod n := (k, 0)
  have := h.m1
  --> this : 1 < m
  have hu : u.1.val = k := ZMod.val_cast_of_lt (by omega)
  have far (v) (hv : S.h v = true) : GF (tor a b M n) τ u v ≤ 20 * 0.6 ^ k := by
    replace hv := of_decide_eq_true hv
    --> hv : m ≤ v.1.val
    have := val_add_cases (v.1 - u.1) u.1
    --> this : (v.1 - u.1 + u.1).val = (v.1 - u.1).val + u.1.val ∨ (v.1 - u.1 + u.1).val + M = (v.1 - u.1).val + u.1.val
    have := (v.1 - u.1).val_lt; have := v.1.val_lt
    --> this✝ : (v.1 - u.1).val < M;  this : v.1.val < M
    rw [sub_add_cancel] at *
    --> this✝¹ : v.1.val = (v.1 - u.1).val + u.1.val ∨ v.1.val + M = (v.1 - u.1).val + u.1.val
    have p {i} (h : k ≤ i) : (0.6 : ℝ) ^ i ≤ 0.6 ^ k := pow_le_pow_of_le_one (by norm_num) (by norm_num) h
    grw [H.GF_le (r := 0.6) (w := 0.1) (by norm_num) (by norm_num) (by norm_num)
      (by linarith [h.ab, h.b0]) hτ, dec, @p (M - _) (by omega), @p (ZMod.val _) (by omega)]
    --> ⊢ (0.6 ^ k + 0.6 ^ k) / 0.1 ≤ 20 * 0.6 ^ k
    apply le_of_eq; /-> ⊢ (0.6 ^ k + 0.6 ^ k) / 0.1 = 20 * 0.6 ^ k -/ ring
  let ι (v : ZMod M × ZMod n) : ZMod L × ZMod n := (v.1.val, v.2)
  have hv (x : ZMod M) : (x.val : ZMod L).val = x.val := ZMod.val_cast_of_lt (x.val_lt.trans_le hL)
  have hι : Injective ι := fun u v => by simp only [ι, Prod.ext_iff, eq_iff_val, hv, imp_self]
  have G := HL.ferro.GF_nonneg hτ (ι u)
  --> G : ∀ (y : ZMod L × ZMod n), 0 ≤ GF (tor a b L n) τ (ι u) y
  have key (v) : GF (tor a b M n) τ u v ≤ GF (tor a b L n) τ (ι u) (ι v) + 20 * 0.6 ^ k := by
    cases e : S.h v
    swap
    --> e : S.h v = true
    · exact le_add_of_nonneg_of_le (G _) (far v e)
    --> e : S.h v = false
    refine (S.fold H.ferro (fun u v => ?_) (fun u v => ?_) hτ (decide_eq_false (by omega)) e).trans
      (add_le_add (griffiths HL.ferro (S.ferro_cut H.ferro) hι (fun u v => ?_) hτ _ _)
        (far _ (by simp [S.hθ, e])))
    --> hu : u✝.1.val = k
    --> far : ∀ (v : ZMod M × ZMod n), S.h v = true → GF (tor a b M n) τ u✝ v ≤ 20 * 0.6 ^ k
    --> G : ∀ (y : ZMod L × ZMod n), 0 ≤ GF (tor a b L n) τ (ι u✝) y;  e : S.h v✝ = false
    --> ⊢ tor a b M n (S.θ u) (S.θ v) = tor a b M n u v
    · have e (x y : ZMod M) : -1 - y = -1 - x + 1 ↔ x = y + 1 := by
        constructor <;> intro h <;> linear_combination h
      simp [S, mirror, tor, cyc, e, add_comm (ite (u.1 = _) _ _)]
    --> hu : u✝.1.val = k
    --> far : ∀ (v : ZMod M × ZMod n), S.h v = true → GF (tor a b M n) τ u✝ v ≤ 20 * 0.6 ^ k
    --> G : ∀ (y : ZMod L × ZMod n), 0 ≤ GF (tor a b L n) τ (ι u✝) y;  e : S.h v✝ = false
    --> ⊢ tor a b M n u v ≠ 0 → S.h u ≠ S.h v → v = S.θ u
    · have := val_mirror u.1; have := v.1.val_lt
      --> this✝ : (-1 - u.1).val + u.1.val + 1 = M;  this : v.1.val < M
      refine fun h1 h2 => by_contra fun h3 => h1 ?_
      --> h1 : tor a b M n u v ≠ 0;  h2 : S.h u ≠ S.h v;  h3 : ¬v = S.θ u  ⊢ tor a b M n u v = 0
      replace h2 := mt decide_eq_decide.2 h2
      --> h2 : ¬(m ≤ u.1.val ↔ m ≤ v.1.val)
      have h4 : u.1 ≠ v.1 := fun h => h2 (by rw [h])
      by_cases h5 : u.2 = v.2
      swap
      --> h5 : ¬u.2 = v.2
      · simp [tor, h4, h5]
      --> h5 : u.2 = v.2
      have : v.1.val ≠ (-1 - u.1).val := fun h => h3 (Prod.ext (eq_iff_val.2 h) h5.symm)
      have : cyc u.1 v.1 = 0 := by simp only [cyc, eq_succ_iff H.m1]; /-> ⊢ ((if v.1.val = u.1.val + 1 ∨ v.1.val + M = u.1.val + 1 then 1 else 0) + if u.1.val = v.1.val + 1 ∨ u.1.val + M = v.1.val + 1 then 1 else 0) = 0 -/ split_ifs <;> omega
      simp [tor, h4, this]
    --> hu : u✝.1.val = k
    --> far : ∀ (v : ZMod M × ZMod n), S.h v = true → GF (tor a b M n) τ u✝ v ≤ 20 * 0.6 ^ k
    --> G : ∀ (y : ZMod L × ZMod n), 0 ≤ GF (tor a b L n) τ (ι u✝) y;  e : S.h v✝ = false
    --> ⊢ S.cut (tor a b M n) u v ≤ tor a b L n (ι u) (ι v)
    · dsimp only [Sheets.cut, Matrix.of_apply]
      --> ⊢ (if S.h u = S.h v then tor a b M n u v else 0) ≤ tor a b L n (ι u) (ι v)
      split_ifs with h1
      swap
      --> h1 : ¬S.h u = S.h v  ⊢ 0 ≤ tor a b L n (ι u) (ι v)
      · exact HL.ferro.nonneg _ _
      --> h1 : S.h u = S.h v  ⊢ tor a b M n u v ≤ tor a b L n (ι u) (ι v)
      replace h1 := decide_eq_decide.1 h1
      --> h1 : m ≤ u.1.val ↔ m ≤ v.1.val
      have : cyc u.1 v.1 ≤ cyc (u.1.val : ZMod L) v.1.val := by
        have := u.1.val_lt; have := v.1.val_lt
        --> this✝ : u.1.val < M;  this : v.1.val < M
        simp only [cyc, eq_succ_iff H.m1, eq_succ_iff HL.m1, hv]
        --> ⊢ ((if v.1.val = u.1.val + 1 ∨ v.1.val + M = u.1.val + 1 then 1 else 0) + if u.1.val = v.1.val + 1 ∨ u.1.val + M = v.1.val + 1 then 1 else 0) ≤ (if v.1.val = u.1.val + 1 ∨ v.1.val + L = u.1.val + 1 then 1 else 0) + if u.1.val = v.1.val + 1 ∨ u.1.val + L = v.1.val + 1 then 1 else 0
        gcongr <;> split_ifs <;> omega
      simp only [tor, Matrix.of_apply, ι, eq_iff_val, hv]
      --> ⊢ a * ↑(if u.2.val = v.2.val then cyc u.1 v.1 else 0) + b * ↑(if u.1.val = v.1.val then cyc u.2 v.2 else 0) ≤ a * ↑(if u.2.val = v.2.val then cyc ↑u.1.val ↑v.1.val else 0) + b * ↑(if u.1.val = v.1.val then cyc u.2 v.2 else 0)
      gcongr a * (?_ : ℕ) + _
      --> ⊢ 0 ≤ a
      exacts [h.a0, by split_ifs <;> omega]
  grw [chi_eq u, chi_eq (ι u), key, sum_add_distrib]
  --> ⊢ ∑ x, GF (tor a b L n) τ (ι u) (ι x) + ∑ x, 20 * 0.6 ^ k ≤ ∑ v, GF (tor a b L n) τ (ι u) v + ↑M * ↑n * (20 * 0.6 ^ k)
  exact add_le_add ((sum_image hι.injOn).ge.trans (sum_le_univ_sum_of_nonneg G)) (by simp)

end

/-- No torus has a smaller gap than the long ones. -/
theorem le_gap {μ : ℝ} (H : ∀ M : ℕ, ∃ (L : ℕ) (_ : NeZero L), M ≤ L ∧ μ ≤ Dl a b L n) : μ ≤ Dl a b m n := by
  obtain ⟨c, c0, hc⟩ := h.le_chi
  --> c : ℝ;  c0 : 0 < c;  hc : ∀ (τ : ℝ), Real.exp (-(τ * Dl a b m n)) * c ≤ chi a b m n τ
  refine rate_le (C := 1 / 0.447) c0 fun τ hτ => (hc τ).trans ?_
  --> τ : ℝ;  hτ : 0 < τ  ⊢ chi a b m n τ ≤ Real.exp (-(τ * μ)) * (1 / 0.447)
  have ok (j : ℕ) : Ok a b (2 ^ j * m) n := h.resize (Nat.one_lt_mul_iff.2 (by simp [h.m1, NeZero.pos]))
  have h1 (j : ℕ) : chi a b m n τ ≤ chi a b (2 ^ j * m) n τ := by
    induction j with
    --> ⊢ chi a b m n τ ≤ chi a b (2 ^ 0 * m) n τ
    | zero => simp
    --> ih : chi a b m n τ ≤ chi a b (2 ^ j * m) n τ  ⊢ chi a b m n τ ≤ chi a b (2 ^ (j + 1) * m) n τ
    | succ j ih => exact ih.trans ((ok j).chi_double (by ring) hτ.le)
  have lim := (((tendsto_self_mul_const_pow_of_lt_one (r := 0.6) (by norm_num) (by norm_num)).comp
    ((tendsto_pow_atTop_atTop_of_one_lt one_lt_two).atTop_mul_const' (NeZero.pos m))).const_mul
    (80 * n : ℝ)).const_add (Real.exp (-(τ * μ)) * (1 / 0.447))
  --> lim : Tendsto (fun x => Real.exp (-(τ * μ)) * (1 / 0.447) + 80 * ↑n * ((fun n => ↑n * 0.6 ^ n) ∘ fun x => 2 ^ x * m) x) atTop (𝓝 (Real.exp (-(τ * μ)) * (1 / 0.447) + 80 * ↑n * 0))
  rw [mul_zero, add_zero] at lim
  --> lim : Tendsto … atTop (𝓝 (Real.exp (-(τ * μ)) * (1 / 0.447)))
  refine ge_of_tendsto' lim fun j => ?_
  --> j : ℕ
  --> ⊢ chi a b m n τ ≤ Real.exp (-(τ * μ)) * (1 / 0.447) + 80 * ↑n * ((fun n => ↑n * 0.6 ^ n) ∘ fun x => 2 ^ x * m) j
  obtain ⟨L, _, hL, hμ⟩ := H (2 ^ (j + 2) * m)
  --> L : ℕ;  w✝ : NeZero L;  hL : 2 ^ (j + 2) * m ≤ L;  hμ : μ ≤ Dl a b L n
  grw [h1 (j + 2), (ok (j + 1)).chi_fold (k := 2 ^ j * m) (by ring) (by ring) hL hτ.le,
    (h.resize ((ok _).m1.trans_le hL)).chi_le hτ.le, hμ]
  --> ⊢ Real.exp (-(τ * Dl a b L n)) * (1 / 0.447) + ↑(2 ^ (j + 2) * m) * ↑n * (20 * 0.6 ^ (2 ^ j * m)) ≤ Real.exp (-(τ * Dl a b L n)) * (1 / 0.447) + …
  apply le_of_eq; simp; /-> ⊢ 2 ^ (j + 2) * ↑m * ↑n * (20 * 0.6 ^ (2 ^ j * m)) = 80 * ↑n * (2 ^ j * ↑m * 0.6 ^ (2 ^ j * m)) -/ ring

theorem gap_step (r0 : 0 < r) (r1 : r ≤ 1 / 2) (w0 : 0 < w) (hw : a * (r + r⁻¹) + 2 * b ≤ 1 - w ^ 2)
    (hm : 10 ≤ m) (hL : 1 < L) : Dl a b m n - 2.01 * n / w * r ^ m ≤ Dl a b L n := by
  have key (j : ℕ) : Dl a b m n - 2.01 * n / w * r ^ m ≤
      Dl a b (2 ^ j * m) n - 2.01 * n / w * r ^ (2 ^ j * m) := by
    induction j with
    --> ⊢ Dl a b m n - 2.01 * ↑n / w * r ^ m ≤ Dl a b (2 ^ 0 * m) n - 2.01 * ↑n / w * r ^ (2 ^ 0 * m)
    | zero => simp
    | succ j ih =>
      --> ih : Dl a b m n - 2.01 * ↑n / w * r ^ m ≤ Dl a b (2 ^ j * m) n - 2.01 * ↑n / w * r ^ (2 ^ j * m)
      --> ⊢ Dl a b m n - 2.01 * ↑n / w * r ^ m ≤ Dl a b (2 ^ (j + 1) * m) n - 2.01 * ↑n / w * r ^ (2 ^ (j + 1) * m)
      have h0 : 10 ≤ 2 ^ j * m := hm.trans (Nat.le_mul_of_pos_left _ (by positivity))
      have h1 := (h.resize (L := 2 ^ j * m) (by omega)).gap_double (M := 2 ^ (j + 1) * m) (by ring)
        r0 (by linarith) w0 hw
      --> h1 : Dl a b (2 ^ j * m) n ≤ Dl a b (2 ^ (j + 1) * m) n + 2 * ↑n * r ^ (2 ^ j * m) / w
      have h2 : r ^ (2 ^ j * m) ≤ 1 / 201 := by
        grw [pow_le_pow_of_le_one r0.le (by linarith) h0, r1]; /-> ⊢ (1 / 2) ^ 10 ≤ 1 / 201 -/ norm_num
      linear_combination ih + h1 + 2.01 * n / w * r ^ (2 ^ j * m) * h2
  exact (h.resize hL).le_gap fun M => ⟨_, _, M.lt_two_pow_self.le.trans
    (Nat.le_mul_of_pos_right _ (NeZero.pos m)), (key M).trans (sub_le_self _ (by positivity))⟩

end Ok

end

end KT
end

section -- KT.Stencil
/-! Products of symmetric stencils of radius 7 on a torus of sides at least 29, for the kernel. -/

namespace KT

noncomputable section

open Finset Function

variable {m n : ℕ} [NeZero m] [NeZero n]

def cd (x : ZMod m) : ℕ := min x.val (m - x.val)
def ds (a b : ℕ) : ℕ := Nat.add (Nat.sub a b) (Nat.sub b a)
def sm (k : ℕ) (f : ℕ → ℕ) : ℕ := Nat.rec 0 (fun i s => Nat.add s (f i)) k

lemma ds_eq (a b) : ds a b = a - b + (b - a) := rfl

lemma sm_eq (k f) : sm k f = ∑ i ∈ range k, f i := by
  induction k with
  | zero => rfl
  | succ k ih => rw [sum_range_succ, ← ih]; rfl

lemma cd_neg (x : ZMod m) : cd (-x) = cd x := by
  simp only [cd, ← ZMod.valMinAbs_natAbs_eq_min, ZMod.natAbs_valMinAbs_neg]

lemma cd_cases (x : ZMod m) : x = cd x ∨ x = -cd x := by
  rcases min_choice x.val (m - x.val) with h | h <;> simp [cd, h, x.val_le]

lemma cd_cast {k : ℕ} (h : k < m) : cd (k : ZMod m) = min k (m - k) := by rw [cd, ZMod.val_cast_of_lt h]

lemma cd_sub {a b : ℕ} (ha : a < m) (hb : b < m) : cd (a - b : ZMod m) = min (ds a b) (m - ds a b) := by
  rcases le_total a b with h | h
  --> h : a ≤ b
  · rw [← cd_neg, neg_sub, ← Nat.cast_sub h, cd_cast, ds_eq] <;> omega
  --> h : b ≤ a
  · rw [← Nat.cast_sub h, cd_cast, ds_eq] <;> omega

lemma cd_eq_zero {x : ZMod m} : cd x = 0 ↔ x = 0 := by
  have := x.val_lt; rw [cd, ← ZMod.val_eq_zero]; /-> this : x.val < m  ⊢ min x.val (m - x.val) = 0 ↔ x.val = 0 -/ omega

@[simp] lemma cd_zero : cd (0 : ZMod m) = 0 := cd_eq_zero.2 rfl

lemma sum_near {r : ℕ} (hr : 2 * r < m) {F : ZMod m → ℕ} (hF : ∀ x, r < cd x → F x = 0) :
    ∑ x, F x = ∑ u ∈ range (2 * r + 1), F (u - r) := by
  refine (sum_of_injOn (fun u : ℕ => (u - r : ZMod m)) (fun u hu v hv e => ?_) (by simp)
    (fun x _ hx => hF x (not_le.1 fun h => hx ?_)) fun _ _ => rfl).symm
  --> u : ℕ;  hu : u ∈ ↑(range (2 * r + 1));  v : ℕ;  hv : v ∈ ↑(range (2 * r + 1))
  --> e : (fun u => ↑u - ↑r) u = (fun u => ↑u - ↑r) v  ⊢ u = v
  · simp only [coe_range, Set.mem_Iio, sub_left_inj] at hu hv e
    --> hu : u < 2 * r + 1;  hv : v < 2 * r + 1;  e : ↑u = ↑v
    rw [eq_iff_val, ZMod.val_cast_of_lt, ZMod.val_cast_of_lt] at e <;> omega
  --> x : ZMod m;  x✝ : x ∈ univ;  hx : x ∉ (fun u => ↑u - ↑r) '' ↑(range (2 * r + 1));  h : cd x ≤ r
  --> ⊢ x ∈ (fun u => ↑u - ↑r) '' ↑(range (2 * r + 1))
  rcases cd_cases x with e | e
  --> e : x = ↑(cd x)
  · exact ⟨r + cd x, by simp; omega, by simp [← e]⟩
  --> e : x = -↑(cd x)
  · exact ⟨r - cd x, by simp; omega, by simp [h, ← e]⟩

def rs1 (F : ℕ → ℕ) : ℕ := F 0 + 2 * sm 14 fun i => F (i + 1)

def cv1 (r i : ℕ) (F : ℕ → ℕ → ℕ) : ℕ :=
  sm (min (2 * r + 1) (r + 8 - i)) fun u => F (ds u r) (ds (Nat.add i u) r)

lemma sum_cd (hm : 29 ≤ m) (F : ℕ → ℕ) (hF : ∀ i, 14 < i → F i = 0) (u : ZMod m) :
    ∑ x, F (cd (x - u)) = rs1 F := by
  rw [← Equiv.sum_comp (.addRight u)]
  --> ⊢ ∑ i, F (cd ((Equiv.addRight u) i - u)) = rs1 F
  simp only [Equiv.coe_addRight, add_sub_cancel_right]
  --> ⊢ ∑ x, F (cd x) = rs1 F
  rw [sum_near (r := 14) hm fun x => hF _, sum_congr rfl (g := fun u => F (ds u 14)) fun u hu =>
    congrArg F (by rw [mem_range] at hu; /-> u : ℕ;  hu : u < 2 * 14 + 1  ⊢ cd (↑u - ↑14) = ds u 14 -/ rw [cd_sub, ds_eq] <;> omega)]
  --> ⊢ ∑ u ∈ range (2 * 14 + 1), F (ds u 14) = rs1 F
  simp [rs1, sm_eq, sum_range_succ, ds_eq]; /-> ⊢ F 14 + F 13 + F 12 + F 11 + F 10 + F 9 + F 8 + F 7 + F 6 + F 5 + F 4 + F 3 + F 2 + F 1 + F 0 + F 1 + F 2 + F 3 + F 4 + F 5 + F 6 + F 7 + F 8 + F 9 + F 10 + F 11 + F 12 + F 13 + F 14 = F 0 + 2 * (F 1 + F 2 + F 3 + F 4 + F 5 + F 6 + F 7 + F 8 + F 9 + F 10 + F 11 + F 12 + F 13 + F 14) -/ ring

lemma sum_cd₂ (hm : 29 ≤ m) {r : ℕ} (hr : r ≤ 7) (F : ℕ → ℕ → ℕ) (hF : ∀ i j, r < i ∨ 7 < j → F i j = 0)
    (u v : ZMod m) : ∑ x, F (cd (x - u)) (cd (v - x)) = cv1 r (cd (v - u)) F := by
  have h : 2 * cd (v - u) ≤ m := by rw [cd]; /-> ⊢ 2 * min (v - u).val (m - (v - u).val) ≤ m -/ omega
  have e := cd_cases (v - u)
  --> e : v - u = ↑(cd (v - u)) ∨ v - u = -↑(cd (v - u))
  generalize cd (v - u) = i at *
  --> i : ℕ;  h : 2 * i ≤ m;  e : v - u = ↑i ∨ v - u = -↑i  ⊢ ∑ x, F (cd (x - u)) (cd (v - x)) = cv1 r i F
  trans ∑ x : ZMod m, F (cd x) (cd (i + x : ZMod m))
  --> ⊢ ∑ x, F (cd (x - u)) (cd (v - x)) = ∑ x, F (cd x) (cd (↑i + x))
  · rcases e with e | e
    --> e : v - u = ↑i
    · exact Fintype.sum_equiv (.subLeft u) _ _ fun x => by simp [← e, ← cd_neg (x - u)]
    --> e : v - u = -↑i
    · refine Fintype.sum_equiv (.subRight u) _ _ fun x => congrArg _ ?_
      --> x : ZMod m  ⊢ cd (v - x) = cd (↑i + (Equiv.subRight u) x)
      rw [← cd_neg, Equiv.subRight_apply]; congr 1; /-> ⊢ -(v - x) = ↑i + (x - u) -/ linear_combination -e
  --> ⊢ ∑ x, F (cd x) (cd (↑i + x)) = cv1 r i F
  rw [sum_near (r := r) (by omega) fun x h => hF _ _ (.inl h), cv1, sm_eq,
    sum_subset (range_subset_range.2 (min_le_left _ _)) fun u h1 h2 => hF _ _ (by
      --> e : v - u✝ = ↑i ∨ v - u✝ = -↑i;  u : ℕ;  h1 : u ∈ range (2 * r + 1)
      --> h2 : u ∉ range (min (2 * r + 1) (r + 8 - i))  ⊢ r < ds u r ∨ 7 < ds (i.add u) r
      simp only [mem_range, ds_eq, Nat.add_eq] at *; /-> h1 : u < 2 * r + 1;  h2 : ¬u < min (2 * r + 1) (r + 8 - i)  ⊢ r < u - r + (r - u) ∨ 7 < i + u - r + (r - (i + u)) -/ omega)]
  --> ⊢ ∑ u ∈ range (2 * r + 1), F (cd (↑u - ↑r)) (cd (↑i + (↑u - ↑r))) = ∑ x ∈ range (2 * r + 1), F (ds x r) (ds (i.add x) r)
  refine sum_congr rfl fun u hu => ?_
  --> e : v - u✝ = ↑i ∨ v - u✝ = -↑i;  u : ℕ;  hu : u ∈ range (2 * r + 1)
  --> ⊢ F (cd (↑u - ↑r)) (cd (↑i + (↑u - ↑r))) = F (ds u r) (ds (i.add u) r)
  rw [mem_range] at hu
  --> hu : u < 2 * r + 1
  rw [add_sub, ← Nat.cast_add, cd_sub (by omega) (by omega), cd_sub (by omega) (by omega),
    min_eq_left (by rw [ds_eq]; omega), Nat.add_eq]
  --> ⊢ F (ds u r) (min (ds (i + u) r) (m - ds (i + u) r)) = F (ds u r) (ds (i + u) r)
  have := ds_eq (i + u) r
  --> this : ds (i + u) r = i + u - r + (r - (i + u))
  by_cases h : 7 < ds (i + u) r
  --> h : 7 < ds (i + u) r
  · rw [hF _ _ (.inr h), hF]; /-> ⊢ r < ds u r ∨ 7 < min (ds (i + u) r) (m - ds (i + u) r) -/ omega
  --> h : ¬7 < ds (i + u) r
  · rw [min_eq_left]; /-> ⊢ ds (i + u) r ≤ m - ds (i + u) r -/ omega

def tb (N i j : ℕ) : ℕ := Bool.rec (nat_lit 0) (Nat.mod (Nat.shiftRight N
  (Nat.add (Nat.mul (nat_lit 256) i) (Nat.mul (nat_lit 32) j))) (nat_lit 4294967296))
  (Nat.ble (Nat.lor i j) (nat_lit 7))

def Rad (r N : ℕ) : Prop := ∀ i j, r < i ∨ r < j → tb N i j = 0

lemma rad7 (N) : Rad 7 N := fun i j h => by
  --> ⊢ tb N i j = 0
  have : i ≤ Nat.lor i j := Nat.left_le_or
  have : j ≤ Nat.lor i j := Nat.right_le_or
  rw [tb, Bool.eq_false_iff.2 (mt Nat.le_of_ble_eq_true (show ¬Nat.lor i j ≤ 7 by omega))]

lemma all_box {P : ℕ → ℕ → Prop} (h : ∀ i < 8, ∀ j < 8, P i j)
    (h' : ∀ i j, 7 < i ∨ 7 < j → P i j) (i j) : P i j :=
  if c : 7 < i ∨ 7 < j then h' i j c else h i (by omega) j (by omega)

def cv (r A B i j : ℕ) : ℕ := cv1 r i fun a b => cv1 r j fun c d => Nat.mul (tb A a c) (tb B b d)

def rs (F : ℕ → ℕ → ℕ) : ℕ := rs1 fun i => rs1 (F i)

lemma cv_far (A B) {i j} (h : 14 < i ∨ 14 < j) : cv 7 A B i j = 0 := by
  rcases h with h | h <;> simp [cv, cv1, sm_eq, Nat.sub_eq_zero_of_le h]

/-- The circulant matrix of a stencil. -/
def cm (F : ℕ → ℕ → ℕ) (u v : ZMod m × ZMod n) : ℕ := F (cd (v.1 - u.1)) (cd (v.2 - u.2))

lemma cm_symm (F) (u v : ZMod m × ZMod n) : cm F u v = cm F v u := by
  rw [cm, cm, ← neg_sub u.1, ← neg_sub u.2, cd_neg, cd_neg]

@[simp] lemma cm_self (F) (u : ZMod m × ZMod n) : cm F u u = F 0 0 := by simp [cm]

lemma eq_iff_cd {u v : ZMod m × ZMod n} : cd (v.1 - u.1) + cd (v.2 - u.2) = 0 ↔ u = v := by
  simp only [Nat.add_eq_zero_iff, cd_eq_zero, sub_eq_zero, ← Prod.ext_iff]; /-> ⊢ v = u ↔ u = v -/ exact eq_comm

abbrev JJ (m n : ℕ) := tor (23 / 100) (17 / 100) m n

lemma tb_J : ∀ i j, tb tabJ i j = 23000000 * (if j = 0 then if i = 1 then 1 else 0 else 0) +
    17000000 * (if i = 0 then if j = 1 then 1 else 0 else 0) :=
  all_box (by decide +kernel) fun i j h => by rw [rad7 _ _ _ h]; /-> ⊢ 0 = (23000000 * if j = 0 then if i = 1 then 1 else 0 else 0) + 17000000 * if i = 0 then if j = 1 then 1 else 0 else 0 -/ split_ifs <;> omega

lemma ok (hm : 1 < m) (hn : 1 < n) : Ok (23 / 100) (17 / 100) m n :=
  ⟨by norm_num, by norm_num, by norm_num, hm, hn⟩

variable (hm : 29 ≤ m) (hn : 29 ≤ n)
include hm

lemma cyc_eq (x y : ZMod m) : cyc x y = if cd (y - x) = 1 then 1 else 0 := by
  have := val_add_cases (y - x) x; have := (y - x).val_lt; have := y.val_lt; have := x.val_lt
  --> this✝² : (y - x + x).val = (y - x).val + x.val ∨ (y - x + x).val + m = (y - x).val + x.val
  --> this✝¹ : (y - x).val < m;  this✝ : y.val < m;  this : x.val < m
  rw [sub_add_cancel] at *
  --> this✝² : y.val = (y - x).val + x.val ∨ y.val + m = (y - x).val + x.val
  have : cd (y - x) = min _ _ := rfl
  --> this : cd (y - x) = min (y - x).val (m - (y - x).val)
  simp only [cyc, eq_succ_iff (show 1 < m by omega)]
  --> ⊢ ((if y.val = x.val + 1 ∨ y.val + m = x.val + 1 then 1 else 0) + if x.val = y.val + 1 ∨ x.val + m = y.val + 1 then 1 else 0) = if cd (y - x) = 1 then 1 else 0
  split_ifs <;> omega

include hn

lemma JJ_eq (u v) : JJ m n u v = cm (tb tabJ) u v / 10 ^ 8 := by
  simp only [JJ, tor, Matrix.of_apply, cyc_eq hm, cyc_eq hn, cm, tb_J, cd_eq_zero, sub_eq_zero,
    eq_comm (a := v.1), eq_comm (a := v.2), Nat.cast_add, Nat.cast_mul]
  --> ⊢ 23 / 100 * ↑(if u.2 = v.2 then if cd (v.1 - u.1) = 1 then 1 else 0 else 0) + 17 / 100 * ↑(if u.1 = v.1 then if cd (v.2 - u.2) = 1 then 1 else 0 else 0) = (↑23000000 * ↑(if u.2 = v.2 then if cd (v.1 - u.1) = 1 then 1 else 0 else 0) + ↑17000000 * ↑(if u.1 = v.1 then if cd (v.2 - u.2) = 1 then 1 else 0 else 0)) / 10 ^ 8
  ring

lemma sum_cm (F) (hF : ∀ i j, 14 < i ∨ 14 < j → F i j = 0) (u : ZMod m × ZMod n) :
    ∑ v, (cm F u v : ℝ) = rs F := by
  rw [← Nat.cast_sum, Nat.cast_inj, Fintype.sum_prod_type, rs,
    ← sum_cd hm _ (fun i h => by simp [rs1, sm_eq, hF i _ (.inl h)]) u.1]
  --> ⊢ ∑ x, ∑ y, cm F u (x, y) = ∑ x, rs1 (F (cd (x - u.1)))
  exact sum_congr rfl fun x _ => sum_cd hn (F (cd (x - u.1))) (fun j h => hF _ _ (.inr h)) _

lemma JJ_sq (x) : 0.1636 ≤ ∑ y, JJ m n x y ^ 2 := by
  have := sum_cm hm hn (tb tabJ · · ^ 2) (fun i j h => by rw [rad7 _ i j (by omega)]; rfl) x
  --> this : ∑ v, ↑(cm (fun x1 x2 => tb tabJ x1 x2 ^ 2) x v) = ↑(rs fun x1 x2 => tb tabJ x1 x2 ^ 2)
  rw [show rs (tb tabJ · · ^ 2) = 1636 * 10 ^ 12 by decide +kernel] at this
  --> this : ∑ v, ↑(cm (fun x1 x2 => tb tabJ x1 x2 ^ 2) x v) = ↑(1636 * 10 ^ 12)
  simp only [JJ_eq hm hn, div_pow, ← sum_div, cm, Nat.cast_pow] at this ⊢
  --> this : ∑ v, ↑(tb tabJ (cd (v.1 - x.1)) (cd (v.2 - x.2))) ^ 2 = ↑(1636 * 10 ^ 12)
  --> ⊢ 0.1636 ≤ (∑ i, ↑(tb tabJ (cd (i.1 - x.1)) (cd (i.2 - x.2))) ^ 2) / (10 ^ 8) ^ 2
  rw [this]; /-> ⊢ 0.1636 ≤ ↑(1636 * 10 ^ 12) / (10 ^ 8) ^ 2 -/ norm_num

lemma sum_cm₂ {r A : ℕ} (hr : r ≤ 7) (hA : Rad r A) (B) (u v : ZMod m × ZMod n) :
    ∑ x, (cm (tb A) u x * cm (tb B) x v : ℝ) = cm (cv r A B) u v := by
  norm_cast
  --> ⊢ ∑ x, cm (tb A) u x * cm (tb B) x v = cm (cv r A B) u v
  rw [Fintype.sum_prod_type, cm, cv, ← sum_cd₂ hm hr]
  --> ⊢ ∑ x, ∑ y, cm (tb A) u (x, y) * cm (tb B) (x, y) v = ∑ x, cv1 r (cd (v.2 - u.2)) fun c d => (tb A (cd (x - u.1)) c).mul (tb B (cd (v.1 - x)) d)
  · refine sum_congr rfl fun x _ => sum_cd₂ hn hr
      (fun c d => tb A (cd (x - u.1)) c * tb B (cd (v.1 - x)) d) (fun i j h => ?_) _ _
    --> x : ZMod m;  x✝ : x ∈ univ;  i j : ℕ;  h : r < i ∨ 7 < j
    --> ⊢ tb A (cd (x - u.1)) i * tb B (cd (v.1 - x)) j = 0
    exact mul_eq_zero.2 (h.imp (hA _ _ ∘ .inr) (rad7 _ _ _ ∘ .inr))
  --> ⊢ ∀ (i j : ℕ), r < i ∨ 7 < j → (cv1 r (cd (v.2 - u.2)) fun c d => (tb A i c).mul (tb B j d)) = 0
  intro i j h
  --> i j : ℕ;  h : r < i ∨ 7 < j
  rw [cv1, sm_eq]
  --> ⊢ ∑ i_1 ∈ range (min (2 * r + 1) (r + 8 - cd (v.2 - u.2))), (tb A i (ds i_1 r)).mul (tb B j (ds ((cd (v.2 - u.2)).add i_1) r)) = 0
  exact sum_eq_zero fun _ _ => mul_eq_zero.2 (h.imp (hA _ _ ∘ .inl) (rad7 _ _ _ ∘ .inl))

omit hm hn in
lemma sos_bound {V : Type} [Fintype V] [DecidableEq V] (J : Matrix V V ℝ) (B : V → V → ℝ) {β c : ℝ}
    (hB : ∀ x, 2 * B x x * β = 1) (h : ∀ y, ∑ z, |∑ x, B x y * B x z + J y z / 2| ≤ c) :
    -(c + β ^ 2) * Fintype.card V ≤ en (pot J) - Fintype.card V := by
  have h1 (x) : ∑ σ, gs (pot J) σ * gs (pot J) (fl x σ) ≤ ∑ σ, (Zs (B x) σ ^ 2 + β ^ 2) * gs (pot J) σ ^ 2 := by
    refine sum_le_of_fl x fun σ => ?_
    --> σ : V → Bool
    --> ⊢ gs (pot J) σ * gs (pot J) (fl x σ) + gs (pot J) (fl x σ) * gs (pot J) (fl x (fl x σ)) ≤ … + (Zs (B x) (fl x σ) ^ 2 + β ^ 2) * gs (pot J) (fl x σ) ^ 2
    rw [fl_fl, Zs_fl]
    --> ⊢ gs (pot J) σ * gs (pot J) (fl x σ) + gs (pot J) (fl x σ) * gs (pot J) σ ≤ … + ((Zs (B x) σ - B x x * (2 * sg (σ x))) ^ 2 + β ^ 2) * gs (pot J) (fl x σ) ^ 2
    generalize gs (pot J) σ = u, gs (pot J) (fl x σ) = v, Zs (B x) σ = α
    --> u v α : ℝ
    --> ⊢ u * v + v * u ≤ (α ^ 2 + β ^ 2) * u ^ 2 + ((α - B x x * (2 * sg (σ x))) ^ 2 + β ^ 2) * v ^ 2
    have := add_nonneg (sq_nonneg (α * u - sg (σ x) * β * v))
      (sq_nonneg (sg (σ x) * β * u + (α - B x x * (2 * sg (σ x))) * v))
    --> this : 0 ≤ (α * u - sg (σ x) * β * v) ^ 2 + (sg (σ x) * β * u + (α - B x x * (2 * sg (σ x))) * v) ^ 2
    cases e : σ x <;> simp only [e, sg_true, sg_false] at this ⊢ <;>
      linear_combination this - 2 * u * v * hB x
  have h2 (σ) : ∑ x, Zs (B x) σ ^ 2 + pot J σ ≤ Fintype.card V * c := calc
    _ = ∑ y, ∑ z, (∑ x, B x y * B x z + J y z / 2) * (sg (σ y) * sg (σ z)) := by
      simp only [add_mul, sum_add_distrib, pot, bs, Zs_apply, sq, sum_mul_sum]
      --> ⊢ ∑ x, ∑ i, ∑ j, B x i * sg (σ i) * (B x j * sg (σ j)) + ∑ x, ∑ x_1, J x x_1 / 2 * (sg (σ x) * sg (σ x_1)) = ∑ x, ∑ x_1, (∑ x_2, B x_2 x * B x_2 x_1) * (sg (σ x) * sg (σ x_1)) + ∑ x, ∑ x_1, J x x_1 / 2 * (sg (σ x) * sg (σ x_1))
      simp only [sum_mul, mul_mul_mul_comm _ (sg _)]
      --> ⊢ ∑ x, ∑ x_1, ∑ x_2, B x x_1 * B x x_2 * (sg (σ x_1) * sg (σ x_2)) + … = ∑ x, ∑ x_1, ∑ i, B i x * B i x_1 * (sg (σ x) * sg (σ x_1)) + …
      rw [← sum_comm_cycle]
    _ ≤ ∑ y : V, c := sum_le_sum fun y _ => (sum_le_sum fun z _ => (le_abs_self _).trans (by simp)).trans (h y)
    _ = _ := by simp
  have h3 := sum_le_sum (s := univ) fun x _ => h1 x
  --> h3 : ∑ i, ∑ σ, gs (pot J) σ * gs (pot J) (fl i σ) ≤ ∑ i, ∑ σ, (Zs (B i) σ ^ 2 + β ^ 2) * gs (pot J) σ ^ 2
  rw [sum_comm, sum_comm (γ := V), ← sub_nonneg, ← sum_sub_distrib] at h3
  --> h3 : 0 ≤ ∑ x, (∑ x_1, (Zs (B x_1) x ^ 2 + β ^ 2) * gs (pot J) x ^ 2 - ∑ x_1, gs (pot J) x * gs (pot J) (fl x_1 x))
  rw [← sub_nonneg, ← mul_one (_ - _ * _), ← gs_norm (pot J), dotProduct, mul_sum]
  --> ⊢ 0 ≤ ∑ i, (en (pot J) - ↑(Fintype.card V) - -(c + β ^ 2) * ↑(Fintype.card V)) * (gs (pot J) i * gs (pot J) i)
  refine h3.trans (sum_le_sum fun σ _ => ?_)
  --> σ : V → Bool;  x✝ : σ ∈ univ
  --> ⊢ ∑ x, (Zs (B x) σ ^ 2 + β ^ 2) * gs (pot J) σ ^ 2 - ∑ x, gs (pot J) σ * gs (pot J) (fl x σ) ≤ … * (gs (pot J) σ * gs (pot J) σ)
  simp only [← mul_sum, ← sum_mul, local_en, sum_add_distrib, sum_const, card_univ, nsmul_eq_mul]
  --> ⊢ (∑ x, Zs (B x) σ ^ 2 + ↑(Fintype.card V) * β ^ 2) * gs (pot J) σ ^ 2 - gs (pot J) σ * ((↑(Fintype.card V) - en (pot J) - pot J σ) * gs (pot J) σ) ≤ …
  linear_combination gs (pot J) σ ^ 2 * h2 σ

omit hm hn in
lemma cast_ds (a b : ℕ) : (ds a b : ℝ) = |(a : ℝ) - b| := by
  exact_mod_cast congrArg (Int.cast (R := ℝ)) (show (ds a b : ℤ) = |(a : ℤ) - b| by rw [ds_eq]; /-> ⊢ ↑(a - b + (b - a)) = |↑a - ↑b| -/ grind)

def resid (i j : ℕ) : ℕ := ds ((if i + j = 0 then 143200000 ^ 2 else 0) + cv 7 tabA tabA i j +
  50000000 * tb tabJ i j) (286400000 * tb tabA i j)

omit hm hn in
lemma resid_le : rs resid ≤ 5340400000000000 := by decide +kernel

theorem en_crude : -1.0217 * (m * n) ≤ en (pot (JJ m n)) - m * n := by
  have := sos_bound (JJ m n) (fun x y => (if x = y then 1.432 else 0) - cm (tb tabA) x y / 10 ^ 8)
    (β := 1 / 1.432) (c := 0.53404) (fun x => ?_) fun y => ?_
  --> this : -(0.53404 + (1 / 1.432) ^ 2) * ↑(Fintype.card (ZMod m × ZMod n)) ≤ en (pot (JJ m n)) - ↑(Fintype.card (ZMod m × ZMod n))
  · simp only [Fintype.card_prod, ZMod.card, Nat.cast_mul] at this
    --> this : -(0.53404 + (1 / 1.432) ^ 2) * (↑m * ↑n) ≤ en (pot (JJ m n)) - ↑m * ↑n
    exact le_trans (by gcongr; norm_num) this
  --> x : ZMod m × ZMod n
  --> ⊢ 2 * ((if x = x then 1.432 else 0) - ↑(cm (tb tabA) x x) / 10 ^ 8) * (1 / 1.432) = 1
  · rw [cm_self, show tb tabA 0 0 = 71600000 by decide +kernel]; /-> ⊢ 2 * ((if x = x then 1.432 else 0) - ↑71600000 / 10 ^ 8) * (1 / 1.432) = 1 -/ norm_num
  --> y : ZMod m × ZMod n
  --> ⊢ ∑ z, |∑ x, ((if x = y then 1.432 else 0) - ↑(cm (tb tabA) x y) / 10 ^ 8) * ((if x = z then 1.432 else 0) - ↑(cm (tb tabA) x z) / 10 ^ 8) + JJ m n y z / 2| ≤ 0.53404
  calc _ = (∑ z, (cm resid y z : ℝ)) / 10 ^ 16 := by
        rw [sum_div]
        --> ⊢ … = ∑ i, ↑(cm resid y i) / 10 ^ 16
        refine sum_congr rfl fun z _ => ?_
        --> z : ZMod m × ZMod n;  x✝ : z ∈ univ  ⊢ … = ↑(cm resid y z) / 10 ^ 16
        simp only [sub_mul, mul_sub, sum_sub_distrib, ite_mul, mul_ite, mul_zero, zero_mul,
          Fintype.sum_ite_eq', div_mul_div_comm, ← sum_div, cm_symm _ _ y,
          sum_cm₂ hm hn le_rfl (rad7 _), JJ_eq hm hn]
        --> ⊢ |(if z = y then 1.432 * 1.432 else 0) - ↑(cm (tb tabA) y z) / 10 ^ 8 * 1.432 - (1.432 * (↑(cm (tb tabA) y z) / 10 ^ 8) - ↑(cm (cv 7 tabA tabA) y z) / (10 ^ 8 * 10 ^ 8)) + ↑(cm (tb tabJ) y z) / 10 ^ 8 / 2| = ↑(cm resid y z) / 10 ^ 16
        rw [← abs_of_pos (show (0 : ℝ) < 10 ^ 16 by norm_num)]
        --> ⊢ … = ↑(cm resid y z) / |10 ^ 16|
        simp only [cm, resid, cast_ds, eq_iff_cd, ← abs_div, eq_comm (a := z)]
        congr 1
        split_ifs <;> push_cast <;> ring
    _ ≤ _ := by
      grw [sum_cm hm hn _ fun i j h => ?_, resid_le]
      --> ⊢ ↑5340400000000000 / 10 ^ 16 ≤ 0.53404
      · norm_num
      --> i j : ℕ;  h : 14 < i ∨ 14 < j  ⊢ resid i j = 0
      rw [resid, cv_far _ _ h, rad7, rad7, if_neg] <;> first | omega | rfl

def selfCv (F i j : ℕ) : ℕ := cv 7 F F i j + 75440 * (tb F 1 0 + 37720)

/-- One application of the maximum principle.  The high half of a table bounds `infl` of the low half. -/
def Improve (S S' : ℕ) : Prop := ∀ i < 8, ∀ j < 8, tb S i j ≤ 26250000 ∧ tb (S >>> 2048) i j ≤ tb (S >>> 2048) 1 0 ∧
  tb S i j * (10 ^ 20 + 214700000000 * tb S i j + 1540 * tb S i j ^ 2) ≤ 10 ^ 20 * tb (S >>> 2048) i j ∧
  (tb S i j ≤ tb S' i j ∨ (fun r => r ^ 2 * 10 ^ 8 ≤ r ^ 2 * tb S' i j + tb S' i j ^ 2 * 10 ^ 64)
    ((fun C => 10 ^ 28 * tb tabJ i j + 3358 * 10 ^ 16 * C + 413 * C ^ 2) (selfCv (S >>> 2048) i j)))

instance decImprove : DecidableRel Improve := fun _ _ => by unfold Improve; /-> ⊢ Decidable (∀ i < 8, ∀ j < 8, tb x✝¹ i j ≤ 26250000 ∧ tb (x✝¹ >>> 2048) i j ≤ tb (x✝¹ >>> 2048) 1 0 ∧ tb x✝¹ i j * (10 ^ 20 + 214700000000 * tb x✝¹ i j + 1540 * tb x✝¹ i j ^ 2) ≤ 10 ^ 20 * tb (x✝¹ >>> 2048) i j ∧ (tb x✝¹ i j ≤ tb x✝ i j ∨ (fun r => r ^ 2 * 10 ^ 8 ≤ r ^ 2 * tb x✝ i j + tb x✝ i j ^ 2 * 10 ^ 64) ((fun C => 10 ^ 28 * tb tabJ i j + 3358 * 10 ^ 16 * C + 413 * C ^ 2) (selfCv (x✝¹ >>> 2048) i j)))) -/ infer_instance

omit hm hn in
lemma chain_S : (tabS0 :: (tabS ++ [tabS1])).IsChain Improve := by decide +kernel

omit hm hn in
lemma sums_S : rs (fun i j => tb tabS1 i j * (500000000000 + 705 * tb tabS1 i j)) ≤ 543972 * 10 ^ 14 ∧
    rs (fun i j => tb tabS1 i j ^ 2 * (5000000000 + 73 * tb tabS1 i j) - 10 ^ 17 * tb tabJ i j) ≤ 16155 * 10 ^ 20 := by decide +kernel

omit hm hn in
lemma sub_T : ∀ i j, tb tabQ i j * 10 ^ 8 ≤ cv 1 tabJ tabT i j ∧
    4 * 10 ^ 8 * tb tabT i j ≤ cv 7 tabT tabQ i j + (if i + j = 0 then 4 * 10 ^ 16 else 0) ∧
    (i + j ≠ 0 → tb tabS0 i j = 4 * tb tabT i j) ∧ tb tabS1 i j ≤ 21654000 :=
  all_box (by decide +kernel) fun i j h => by simp [rad7 _ i j h]

lemma exists_rest : ∃ δ : ZMod m × ZMod n → ZMod m × ZMod n → ℝ, (∀ x y, 0 ≤ δ x y) ∧
    (∀ x, ∑ y, δ x y ≤ 0.000328) ∧ Hess (pot (JJ m n)) fun x y => cm (tb tabS0) x y / 10 ^ 8 + δ x y := by
  have h : Ok _ _ m n := ok (by omega) (by omega)
  --> h : Ok (23 / 100) (17 / 100) m n
  let T : Matrix (ZMod m × ZMod n) _ ℝ := .of fun x y => cm (tb tabT) x y / 10 ^ 8
  obtain ⟨k1, k2, k3⟩ : 10 ^ 8 ≤ tb tabT 0 0 ∧ 138188500 ≤ rs (tb tabT) ∧ rs (tb tabT) ≤ 138196700 := by
    decide +kernel
  rify at k1 k2 k3
  --> k1 : 10 ^ 8 ≤ ↑(tb tabT 0 0);  k2 : 138188500 ≤ ↑(rs (tb tabT));  k3 : ↑(rs (tb tabT)) ≤ 138196700
  have row (x) : ∑ y, (T - 1) x y = rs (tb tabT) / 10 ^ 8 - 1 := by
    simp [T, Matrix.one_apply, ← sum_div, sum_cm hm hn _ fun i j h => rad7 tabT i j (by omega)]
  obtain ⟨t, h1, h2, h3⟩ := h.ferro.exists_hess h.row (s := T - 1) (fun x y => by
    --> x y : ZMod m × ZMod n  ⊢ 0 ≤ (T - 1) x y
    by_cases e : x = y <;> simp [T, e]; linarith; positivity) (fun x => by rw [row]; linarith) fun x y => by
    --> x y : ZMod m × ZMod n
    --> ⊢ 0 ≤ ((1 / 4) • ((1 + (T - 1)) * (tor (23 / 100) (17 / 100) m n * (1 + (T - 1)))) - (T - 1)) x y
    have q (x) : cm (tb tabQ) x y / 10 ^ 8 ≤ (JJ m n * T) x y := by
      simp only [Matrix.mul_apply, JJ_eq hm hn, T, Matrix.of_apply, div_mul_div_comm, ← sum_div]
      --> ⊢ ↑(cm (tb tabQ) x y) / 10 ^ 8 ≤ (∑ i, ↑(cm (tb tabJ) x i) * ↑(cm (tb tabT) i y)) / (10 ^ 8 * 10 ^ 8)
      rw [sum_cm₂ hm hn (r := 1) (by omega) fun i j h => by rw [tb_J]; /-> i j : ℕ;  h : 1 < i ∨ 1 < j  ⊢ ((23000000 * if j = 0 then if i = 1 then 1 else 0 else 0) + 17000000 * if i = 0 then if j = 1 then 1 else 0 else 0) = 0 -/ split_ifs <;> omega]
      --> ⊢ ↑(cm (tb tabQ) x y) / 10 ^ 8 ≤ ↑(cm (cv 1 tabJ tabT) x y) / (10 ^ 8 * 10 ^ 8)
      have : cm (tb tabQ) x y * 10 ^ 8 ≤ cm (cv 1 tabJ tabT) x y := (sub_T _ _).1
      rify at this; /-> this : ↑(cm (tb tabQ) x y) * 10 ^ 8 ≤ ↑(cm (cv 1 tabJ tabT) x y) -/ linarith
    rw [add_sub_cancel, Matrix.sub_apply, Matrix.smul_apply, smul_eq_mul, Matrix.mul_apply]
    --> ⊢ 0 ≤ 1 / 4 * ∑ j, T x j * (tor (23 / 100) (17 / 100) m n * T) j y - (T - 1) x y
    grw [← sum_le_sum fun z _ => mul_le_mul_of_nonneg_left (q z) (show 0 ≤ T x z by simp [T]; /-> ⊢ 0 ≤ ↑(cm (tb tabT) x z) / 10 ^ 8 -/ positivity)]
    --> ⊢ 0 ≤ 1 / 4 * ∑ i, T x i * (↑(cm (tb tabQ) i y) / 10 ^ 8) - (T - 1) x y
    simp only [T, Matrix.sub_apply, Matrix.one_apply, Matrix.of_apply, div_mul_div_comm, ← sum_div,
      sum_cm₂ hm hn le_rfl (rad7 _)]
    --> ⊢ 0 ≤ 1 * ↑(cm (cv 7 tabT tabQ) x y) / (4 * (10 ^ 8 * 10 ^ 8)) - (↑(cm (tb tabT) x y) / 10 ^ 8 - if x = y then 1 else 0)
    have := (sub_T (cd (y.1 - x.1)) (cd (y.2 - x.2))).2.1
    --> this : 4 * 10 ^ 8 * tb tabT (cd (y.1 - x.1)) (cd (y.2 - x.2)) ≤ cv 7 tabT tabQ (cd (y.1 - x.1)) (cd (y.2 - x.2)) + if cd (y.1 - x.1) + cd (y.2 - x.2) = 0 then 4 * 10 ^ 16 else 0
    simp only [eq_iff_cd, cm] at this ⊢
    --> this : … ≤ … + if x = y then 4 * 10 ^ 16 else 0
    --> ⊢ 0 ≤ 1 * ↑(cv 7 tabT tabQ (cd (y.1 - x.1)) (cd (y.2 - x.2))) / (4 * (10 ^ 8 * 10 ^ 8)) - (↑(tb tabT (cd (y.1 - x.1)) (cd (y.2 - x.2))) / 10 ^ 8 - if x = y then 1 else 0)
    split_ifs at this ⊢ <;> rify at this <;> linarith
  --> t : Matrix (ZMod m × ZMod n) (ZMod m × ZMod n) ℝ;  h1 : t - (T - 1) ∈ MatPos (ZMod m × ZMod n)
  --> h2 : ∀ (x : ZMod m × ZMod n), ∑ y, t x y ≤ 0.381967
  --> h3 : Hess (pot (tor (23 / 100) (17 / 100) m n)) fun x y => 4 * t x y
  refine ⟨fun x y => 4 * (t x y - (T - 1) x y), fun x y => mul_nonneg zero_le_four (h1 x y),
    fun x => ?_, fun x y e => (h3 x y e).mono ?_⟩
  --> x : ZMod m × ZMod n  ⊢ ∑ y, (fun x y => 4 * (t x y - (T - 1) x y)) x y ≤ 328e-6
  · rw [← mul_sum, sum_sub_distrib, row]; /-> ⊢ 4 * (∑ x_1, t x x_1 - (↑(rs (tb tabT)) / 10 ^ 8 - 1)) ≤ 328e-6 -/ linarith [h2 x]
  --> x y : ZMod m × ZMod n;  e : x ≠ y
  --> ⊢ (fun x y => 4 * t x y) x y ≤ (fun x y => ↑(cm (tb tabS0) x y) / 10 ^ 8 + (fun x y => 4 * (t x y - (T - 1) x y)) x y) x y
  simp [cm, T, e, (sub_T _ _).2.2.1 (mt eq_iff_cd.1 e)]; /-> ⊢ 4 * t x y ≤ 4 * ↑(tb tabT (cd (y.1 - x.1)) (cd (y.2 - x.2))) / 10 ^ 8 + 4 * (t x y - ↑(tb tabT (cd (y.1 - x.1)) (cd (y.2 - x.2))) / 10 ^ 8) -/ linarith

omit hm hn in
lemma cubic_add {s d M : ℝ} (s0 : 0 ≤ s) (d0 : 0 ≤ d) (h : s + d ≤ M) :
    (s + d) ^ 2 ≤ s ^ 2 + 2 * M * d ∧ (s + d) ^ 3 ≤ s ^ 3 + 3 * M ^ 2 * d := by
  constructor <;> grw [← h, ← sub_nonneg] <;> ring_nf <;> positivity

theorem exists_hess_tor (hE : en (pot (JJ m n)) - m * n ≤ -1.0212 * (m * n)) :
    ∃ p, Hess (pot (JJ m n)) p ∧ (∀ x y, p x y ∈ Set.Icc 0 0.217) ∧
      Bud (JJ m n) ∧ Cheap (JJ m n) p := by
  have h : Ok _ _ m n := ok (by omega) (by omega)
  --> h : Ok (23 / 100) (17 / 100) m n
  obtain ⟨δ, δ0, δ1, H⟩ := exists_rest hm hn
  --> δ : ZMod m × ZMod n → ZMod m × ZMod n → ℝ;  δ0 : ∀ (x y : ZMod m × ZMod n), 0 ≤ δ x y
  --> δ1 : ∀ (x : ZMod m × ZMod n), ∑ y, δ x y ≤ 328e-6
  --> H : Hess (pot (JJ m n)) fun x y => ↑(cm (tb tabS0) x y) / 10 ^ 8 + δ x y
  have δ2 (x y) := (single_le_sum (fun y _ => δ0 x y) (mem_univ y)).trans (δ1 x)
  --> δ2 : ∀ (x y : ZMod m × ZMod n), δ x y ≤ 328e-6
  have p0 (S x y) : 0 ≤ cm (tb S) x y / 10 ^ 8 + δ x y := add_nonneg (by positivity) (δ0 x y)
  have lo (x σ) : 0.6212 ≤ rate (pot (JJ m n)) x σ := by
    refine le_trans (le_of_mul_le_mul_left ?_ (size_pos (m := m) (n := n))) (H.le_rate (ev_pot _) x σ)
    --> ⊢ ↑m * ↑n * 0.6212 ≤ ↑m * ↑n * rate (pot (JJ m n)) x ⊤
    have h1 := TI.rate_top (U := pot (JJ m n)) ti_tor x
    --> h1 : ↑(Fintype.card (ZMod m × ZMod n)) * rate (pot (JJ m n)) x ⊤ = ↑(Fintype.card (ZMod m × ZMod n)) - en (pot (JJ m n)) - pot (JJ m n) ⊤
    have h2 := sum_le_sum (s := univ) fun x _ => h.row x
    --> h2 : ∑ i, ∑ v, tor (23 / 100) (17 / 100) m n i v ≤ ∑ i, 0.8
    simp [pot, bs, ← sum_div] at h1 h2
    --> h1 : ↑m * ↑n * rate (pot (JJ m n)) x ⊤ = ↑m * ↑n - en (pot (JJ m n)) - (∑ i, ∑ i_1, JJ m n i i_1) / 2
    --> h2 : ∑ i, ∑ v, tor (23 / 100) (17 / 100) m n i v ≤ ↑m * ↑n * 0.8
    linarith
  have B := H.budget h.ferro lo (fun x y => by rw [JJ_eq hm hn, cm, tb_J]; split_ifs <;> norm_num) fun x => by
    --> x : ZMod m × ZMod n  ⊢ ∑ y, JJ m n x y = 0.8
    simp only [JJ_eq hm hn, ← sum_div, sum_cm hm hn _ fun i j h => rad7 tabJ i j (by omega)]
    --> ⊢ ↑(rs (tb tabJ)) / 10 ^ 8 = 0.8
    rw [show rs (tb tabJ) = 80000000 by decide +kernel]; /-> ⊢ ↑80000000 / 10 ^ 8 = 0.8 -/ norm_num
  --> B : Bud (JJ m n)
  have p1 (x y) : cm (tb tabS1) x y / 10 ^ 8 + δ x y ≤ 0.2169 := by grw [δ2, cm, (sub_T _ _).2.2.2]; /-> ⊢ ↑21654000 / 10 ^ 8 + 328e-6 ≤ 0.2169 -/ norm_num
  refine ⟨fun x y => cm (tb tabS1) x y / 10 ^ 8 + δ x y, ?_, fun x y => ⟨p0 .., (p1 ..).trans (by norm_num)⟩, B, fun x => ?_⟩
  --> ⊢ Hess (pot (JJ m n)) fun x y => ↑(cm (tb tabS1) x y) / 10 ^ 8 + δ x y
  · refine chain_S.induction (fun S => Hess (pot (JJ m n)) fun x y => cm (tb S) x y / 10 ^ 8 + δ x y) _
      (fun S S' I H x y e => ?_) (fun _ => H) _ (by simp)
    --> S S' : ℕ;  I : Improve S S';  H : Hess (pot (JJ m n)) fun x y => ↑(cm (tb S) x y) / 10 ^ 8 + δ x y
    --> x y : ZMod m × ZMod n;  e : x ≠ y
    --> ⊢ CB (pot (JJ m n)) x y ((fun x y => ↑(cm (tb S') x y) / 10 ^ 8 + δ x y) x y)
    replace I := all_box I fun i j h => by simp [rad7 _ i j h]
    --> I : ∀ (i j : ℕ), tb S i j ≤ 26250000 ∧ tb (S >>> 2048) i j ≤ tb (S >>> 2048) 1 0 ∧ tb S i j * (10 ^ 20 + 214700000000 * tb S i j + 1540 * tb S i j ^ 2) ≤ 10 ^ 20 * tb (S >>> 2048) i j ∧ (tb S i j ≤ tb S' i j ∨ (fun r => r ^ 2 * 10 ^ 8 ≤ r ^ 2 * tb S' i j + tb S' i j ^ 2 * 10 ^ 64) ((fun C => 10 ^ 28 * tb tabJ i j + 3358 * 10 ^ 16 * C + 413 * C ^ 2) (selfCv (S >>> 2048) i j)))
    clear p1
    generalize S >>> 2048 = F at I
    --> F : ℕ
    --> I : ∀ (i j : ℕ), tb S i j ≤ 26250000 ∧ tb F i j ≤ tb F 1 0 ∧ … ≤ 10 ^ 20 * tb F i j ∧ (tb S i j ≤ tb S' i j ∨ … (… (selfCv F i j)))
    replace I (x y : ZMod m × ZMod n) := I (cd (y.1 - x.1)) (cd (y.2 - x.2))
    have b (x y) : cm (tb S) x y / 10 ^ 8 + δ x y ≤ 0.263 := by grw [δ2, cm, (I x y).1]; /-> ⊢ ↑26250000 / 10 ^ 8 + 328e-6 ≤ 0.263 -/ norm_num
    have f (x y) : infl (cm (tb S) x y / 10 ^ 8 + δ x y) ≤ cm (tb F) x y / 10 ^ 8 + 1.15 * δ x y := by
      have a := cubic_add (by positivity) (δ0 x y) (b x y)
      --> a : (↑(cm (tb S) x y) / 10 ^ 8 + δ x y) ^ 2 ≤ (↑(cm (tb S) x y) / 10 ^ 8) ^ 2 + 2 * 0.263 * δ x y ∧ (↑(cm (tb S) x y) / 10 ^ 8 + δ x y) ^ 3 ≤ (↑(cm (tb S) x y) / 10 ^ 8) ^ 3 + 3 * 0.263 ^ 2 * δ x y
      have c := (I x y).2.2.1
      --> c : tb S (cd (y.1 - x.1)) (cd (y.2 - x.2)) * (10 ^ 20 + 214700000000 * tb S (cd (y.1 - x.1)) (cd (y.2 - x.2)) + 1540 * tb S (cd (y.1 - x.1)) (cd (y.2 - x.2)) ^ 2) ≤ 10 ^ 20 * tb F (cd (y.1 - x.1)) (cd (y.2 - x.2))
      rify at c
      --> c : ↑(tb S (cd (y.1 - x.1)) (cd (y.2 - x.2))) * (10 ^ 20 + 214700000000 * ↑(tb S (cd (y.1 - x.1)) (cd (y.2 - x.2))) + 1540 * ↑(tb S (cd (y.1 - x.1)) (cd (y.2 - x.2))) ^ 2) ≤ 10 ^ 20 * ↑(tb F (cd (y.1 - x.1)) (cd (y.2 - x.2)))
      unfold infl cm at *
      --> H✝ : Hess (pot (JJ m n)) fun x y => ↑(tb tabS0 (cd (y.1 - x.1)) (cd (y.2 - x.2))) / 10 ^ 8 + δ x y
      --> p0 : ∀ (S : ℕ) (x y : ZMod m × ZMod n), 0 ≤ ↑(tb S (cd (y.1 - x.1)) (cd (y.2 - x.2))) / 10 ^ 8 + δ x y
      --> H : Hess (pot (JJ m n)) fun x y => ↑(tb S (cd (y.1 - x.1)) (cd (y.2 - x.2))) / 10 ^ 8 + δ x y
      --> b : ∀ (x y : ZMod m × ZMod n), ↑(tb S (cd (y.1 - x.1)) (cd (y.2 - x.2))) / 10 ^ 8 + δ x y ≤ 0.263
      --> a : (↑(tb S (cd (y.1 - x.1)) (cd (y.2 - x.2))) / 10 ^ 8 + δ x y) ^ 2 ≤ (↑(tb S (cd (y.1 - x.1)) (cd (y.2 - x.2))) / 10 ^ 8) ^ 2 + 2 * 0.263 * δ x y ∧ (↑(tb S (cd (y.1 - x.1)) (cd (y.2 - x.2))) / 10 ^ 8 + δ x y) ^ 3 ≤ (↑(tb S (cd (y.1 - x.1)) (cd (y.2 - x.2))) / 10 ^ 8) ^ 3 + 3 * 0.263 ^ 2 * δ x y
      --> ⊢ (↑(tb S (cd (y.1 - x.1)) (cd (y.2 - x.2))) / 10 ^ 8 + δ x y) * (1 + 0.2147 * (↑(tb S (cd (y.1 - x.1)) (cd (y.2 - x.2))) / 10 ^ 8 + δ x y) + 0.154 * (↑(tb S (cd (y.1 - x.1)) (cd (y.2 - x.2))) / 10 ^ 8 + δ x y) ^ 2) ≤ ↑(tb F (cd (y.1 - x.1)) (cd (y.2 - x.2))) / 10 ^ 8 + 1.15 * δ x y
      linear_combination c / 10 ^ 28 + 0.2147 * a.1 + 0.154 * a.2 + 0.005111722 * δ0 x y
    rcases (I x y).2.2.2 with c | c
    --> c : tb S (cd (y.1 - x.1)) (cd (y.2 - x.2)) ≤ tb S' (cd (y.1 - x.1)) (cd (y.2 - x.2))
    · exact (H x y e).mono (by dsimp only; gcongr; /-> ⊢ cm (tb S) x y ≤ cm (tb S') x y -/ exact c)
    --> c : (fun C => 10 ^ 28 * tb tabJ (cd (y.1 - x.1)) (cd (y.2 - x.2)) + 3358 * 10 ^ 16 * C + 413 * C ^ 2) (selfCv F (cd (y.1 - x.1)) (cd (y.2 - x.2))) ^ 2 * 10 ^ 8 ≤ (fun C => 10 ^ 28 * tb tabJ (cd (y.1 - x.1)) (cd (y.2 - x.2)) + 3358 * 10 ^ 16 * C + 413 * C ^ 2) (selfCv F (cd (y.1 - x.1)) (cd (y.2 - x.2))) ^ 2 * tb S' (cd (y.1 - x.1)) (cd (y.2 - x.2)) + tb S' (cd (y.1 - x.1)) (cd (y.2 - x.2)) ^ 2 * 10 ^ 64
    refine CB.mono (Hess.max_principle (fun x y e => (H y x e.symm).symm) h.ferro lo B (fun _ _ => ⟨p0 .., b ..⟩) e
      (C := cm (selfCv F) x y / 10 ^ 16) ?_ le_rfl (by positivity) ?_) (le_add_of_nonneg_right (δ0 x y))
    --> ⊢ ∑ w, infl ((fun x y => ↑(cm (tb S) x y) / 10 ^ 8 + δ x y) x w) * infl ((fun x y => ↑(cm (tb S) x y) / 10 ^ 8 + δ x y) y w) ≤ ↑(cm (selfCv F) x y) / 10 ^ 16
    · have k (w) : infl (cm (tb S) x w / 10 ^ 8 + δ x w) * infl (cm (tb S) y w / 10 ^ 8 + δ y w) ≤
          cm (tb F) x w * cm (tb F) w y / 10 ^ 16 + 1.15e-8 * (tb F 1 0 + 37720) * (δ x w + δ y w) := by
        have h1 := δ0 x w; have h2 := δ0 y w
        --> h1 : 0 ≤ δ x w;  h2 : 0 ≤ δ y w
        have b (x) : (cm (tb F) x w : ℝ) ≤ tb F 1 0 := mod_cast (I x w).2.1
        grw [mul_le_mul (f ..) (f ..) (by unfold infl; positivity) (by positivity), cm_symm _ w]
        --> ⊢ (↑(cm (tb F) x w) / 10 ^ 8 + 1.15 * δ x w) * (↑(cm (tb F) y w) / 10 ^ 8 + 1.15 * δ y w) ≤ ↑(cm (tb F) x w) * ↑(cm (tb F) y w) / 10 ^ 16 + …
        linear_combination 1.15e-8 * (δ y w * b x + δ x w * b y) + 1.3225 * (δ x w * δ2 y w + 0.000328 * h2)
      grw [sum_le_sum fun w _ => k w, sum_add_distrib, ← mul_sum, sum_add_distrib, ← sum_div,
        sum_cm₂ hm hn le_rfl (rad7 _), δ1, δ1]
      --> ⊢ ↑(cm (cv 7 F F) x y) / 10 ^ 16 + 115e-10 * (↑(tb F 1 0) + 37720) * (328e-6 + 328e-6) ≤ ↑(cm (selfCv F) x y) / 10 ^ 16
      push_cast [cm, selfCv]
      --> ⊢ ↑(cv 7 F F (cd (y.1 - x.1)) (cd (y.2 - x.2))) / 10 ^ 16 + … ≤ (↑(cv 7 F F (cd (y.1 - x.1)) (cd (y.2 - x.2))) + 75440 * (↑(tb F 1 0) + 37720)) / 10 ^ 16
      linear_combination
    --> ⊢ (JJ m n x y + 0.3358 * (↑(cm (selfCv F) x y) / 10 ^ 16) + 413e-4 * (↑(cm (selfCv F) x y) / 10 ^ 16) ^ 2) ^ 2 * (1 - ↑(cm (tb S') x y) / 10 ^ 8) ≤ (↑(cm (tb S') x y) / 10 ^ 8) ^ 2
    · rw [JJ_eq hm hn, cm, cm, cm]
      --> ⊢ (↑(tb tabJ (cd (y.1 - x.1)) (cd (y.2 - x.2))) / 10 ^ 8 + 0.3358 * (↑(selfCv F (cd (y.1 - x.1)) (cd (y.2 - x.2))) / 10 ^ 16) + 413e-4 * (↑(selfCv F (cd (y.1 - x.1)) (cd (y.2 - x.2))) / 10 ^ 16) ^ 2) ^ 2 * (1 - ↑(tb S' (cd (y.1 - x.1)) (cd (y.2 - x.2))) / 10 ^ 8) ≤ (↑(tb S' (cd (y.1 - x.1)) (cd (y.2 - x.2))) / 10 ^ 8) ^ 2
      rify at c
      --> c : (10 ^ 28 * ↑(tb tabJ (cd (y.1 - x.1)) (cd (y.2 - x.2))) + 3358 * 10 ^ 16 * ↑… + 413 * ↑… ^ 2) ^ 2 * 10 ^ 8 ≤ (10 ^ 28 * ↑(tb tabJ (cd (y.1 - x.1)) (cd (y.2 - x.2))) + 3358 * 10 ^ 16 * ↑(selfCv F (cd (y.1 - x.1)) (cd (y.2 - x.2))) + 413 * ↑(selfCv F (cd (y.1 - x.1)) (cd (y.2 - x.2))) ^ 2) ^ 2 * ↑(tb S' (cd (y.1 - x.1)) (cd (y.2 - x.2))) + ↑(tb S' (cd (y.1 - x.1)) (cd (y.2 - x.2))) ^ 2 * 10 ^ 64
      linear_combination c / 10 ^ 80
  --> x : ZMod m × ZMod n
  --> ⊢ ∑ y, kap₁ ((fun x y => ↑(cm (tb tabS1) x y) / 10 ^ 8 + δ x y) x y) ≤ 0.54415 ∧ ∑ y, kap₂ ((fun x y => ↑(cm (tb tabS1) x y) / 10 ^ 8 + δ x y) x y) (JJ m n x y) ≤ 1626e-5
  have k {K : _ → ℝ} {F : ℕ → ℕ → ℕ} {N} (u c : ℕ) (h : rs F ≤ N) (hF : ∀ i j, (∀ S, tb S i j = 0) → F i j = 0)
      (hK : ∀ y, K y ≤ cm F x y / 10 ^ u + c / 10000 * δ x y) : ∑ y, K y ≤ N / 10 ^ u + c / 10000 * 0.000328 := by
    grw [sum_le_sum fun y _ => hK y, sum_add_distrib, ← mul_sum, δ1, ← sum_div,
      sum_cm hm hn _ fun i j h => hF i j fun S => rad7 S i j (by omega), h]
  have a (y) := cubic_add (by positivity) (δ0 x y) (p1 x y)
  --> a : ∀ (y : ZMod m × ZMod n), (↑(cm (tb tabS1) x y) / 10 ^ 8 + δ x y) ^ 2 ≤ (↑(cm (tb tabS1) x y) / 10 ^ 8) ^ 2 + 2 * 0.2169 * δ x y ∧ (↑(cm (tb tabS1) x y) / 10 ^ 8 + δ x y) ^ 3 ≤ (↑(cm (tb tabS1) x y) / 10 ^ 8) ^ 3 + 3 * 0.2169 ^ 2 * δ x y
  refine sums_S.imp (fun h => (k 20 5306 h (fun _ _ h => by simp [h]) fun y => ?_).trans (by norm_num))
    fun h => (k 26 3200 h (fun _ _ h => by simp [h]) fun y => ?_).trans (by norm_num)
  --> h : (rs fun i j => tb tabS1 i j * (500000000000 + 705 * tb tabS1 i j)) ≤ 543972 * 10 ^ 14
  --> y : ZMod m × ZMod n
  --> ⊢ … ≤ ↑(cm (fun i j => tb tabS1 i j * (500000000000 + 705 * tb tabS1 i j)) x y) / 10 ^ 20 + ↑5306 / 10000 * δ x y
  all_goals obtain ⟨a, b⟩ := a y; have := δ0 x y
  --> a : (↑(cm (tb tabS1) x y) / 10 ^ 8 + δ x y) ^ 2 ≤ (↑(cm (tb tabS1) x y) / 10 ^ 8) ^ 2 + 2 * 0.2169 * δ x y
  --> b : (↑(cm (tb tabS1) x y) / 10 ^ 8 + δ x y) ^ 3 ≤ (↑(cm (tb tabS1) x y) / 10 ^ 8) ^ 3 + 3 * 0.2169 ^ 2 * δ x y
  --> this : 0 ≤ δ x y
  · push_cast [cm, kap₁] at a ⊢
    --> a : (↑(tb tabS1 (cd (y.1 - x.1)) (cd (y.2 - x.2))) / 10 ^ 8 + δ x y) ^ 2 ≤ (↑(tb tabS1 (cd (y.1 - x.1)) (cd (y.2 - x.2))) / 10 ^ 8) ^ 2 + 2 * 0.2169 * δ x y
    --> ⊢ (↑(tb tabS1 (cd (y.1 - x.1)) (cd (y.2 - x.2))) / 10 ^ 8 + δ x y) / 2 + 705e-4 * (↑(tb tabS1 (cd (y.1 - x.1)) (cd (y.2 - x.2))) / 10 ^ 8 + δ x y) ^ 2 ≤ ↑(tb tabS1 (cd (y.1 - x.1)) (cd (y.2 - x.2))) * (500000000000 + 705 * ↑(tb tabS1 (cd (y.1 - x.1)) (cd (y.2 - x.2)))) / 10 ^ 20 + 5306 / 10000 * δ x y
    linarith only [a, this]
  --> h : (rs fun i j => tb tabS1 i j ^ 2 * (5000000000 + 73 * tb tabS1 i j) - 10 ^ 17 * tb tabJ i j) ≤ 16155 * 10 ^ 20
  --> a : (↑(cm (tb tabS1) x y) / 10 ^ 8 + δ x y) ^ 2 ≤ (↑(cm (tb tabS1) x y) / 10 ^ 8) ^ 2 + 2 * 0.2169 * δ x y
  --> b : (↑(cm (tb tabS1) x y) / 10 ^ 8 + δ x y) ^ 3 ≤ (↑(cm (tb tabS1) x y) / 10 ^ 8) ^ 3 + 3 * 0.2169 ^ 2 * δ x y
  --> this : 0 ≤ δ x y
  --> ⊢ kap₂ … (JJ m n x y) ≤ ↑(cm (fun i j => tb tabS1 i j ^ 2 * (5000000000 + 73 * tb tabS1 i j) - 10 ^ 17 * tb tabJ i j) x y) / 10 ^ 26 + ↑3200 / 10000 * δ x y
  refine max_le (by positivity) ?_
  --> ⊢ … x y ^ 2 * (0.5 + 0.73 * (fun x y => ↑(cm (tb tabS1) x y) / 10 ^ 8 + δ x y) x y) - JJ m n x y / 10 ≤ …
  have c (a b : ℕ) : (a - b : ℝ) ≤ (a - b : ℕ) := sub_le_iff_le_add.2 (mod_cast le_tsub_add)
  simp only [JJ_eq hm hn, cm] at a b ⊢
  --> a : (↑(tb tabS1 (cd (y.1 - x.1)) (cd (y.2 - x.2))) / 10 ^ 8 + δ x y) ^ 2 ≤ (↑(tb tabS1 (cd (y.1 - x.1)) (cd (y.2 - x.2))) / 10 ^ 8) ^ 2 + 2 * 0.2169 * δ x y
  --> b : (↑(tb tabS1 (cd (y.1 - x.1)) (cd (y.2 - x.2))) / 10 ^ 8 + δ x y) ^ 3 ≤ (↑(tb tabS1 (cd (y.1 - x.1)) (cd (y.2 - x.2))) / 10 ^ 8) ^ 3 + 3 * 0.2169 ^ 2 * δ x y
  --> ⊢ (↑(tb tabS1 (cd (y.1 - x.1)) (cd (y.2 - x.2))) / 10 ^ 8 + δ x y) ^ 2 * (0.5 + 0.73 * (↑(tb tabS1 (cd (y.1 - x.1)) (cd (y.2 - x.2))) / 10 ^ 8 + δ x y)) - ↑(tb tabJ (cd (y.1 - x.1)) (cd (y.2 - x.2))) / 10 ^ 8 / 10 ≤ ↑(tb tabS1 (cd (y.1 - x.1)) (cd (y.2 - x.2)) ^ 2 * (5000000000 + 73 * tb tabS1 (cd (y.1 - x.1)) (cd (y.2 - x.2))) - 10 ^ 17 * tb tabJ (cd (y.1 - x.1)) (cd (y.2 - x.2))) / 10 ^ 26 + ↑3200 / 10000 * δ x y
  grw [← c]
  --> ⊢ … ≤ (↑(… * …) - ↑(10 ^ 17 * …)) / 10 ^ 26 + ↑3200 / 10000 * δ x y
  push_cast
  --> ⊢ … ≤ (↑(tb tabS1 (cd (y.1 - x.1)) (cd (y.2 - x.2))) ^ 2 * (5000000000 + 73 * ↑(tb tabS1 (cd (y.1 - x.1)) (cd (y.2 - x.2)))) - 100000000000000000 * ↑(tb tabJ (cd (y.1 - x.1)) (cd (y.2 - x.2)))) / 10 ^ 26 + 3200 / 10000 * δ x y
  linarith only [a, b, this]

end

end KT
end

section -- KT.Limit
/-! `value` is within `ferr m n` of the gap of any torus. -/

namespace KT

noncomputable section

open Finset Filter Topology Function

variable {m n : ℕ} [NeZero m] [NeZero n]

abbrev DD (m n : ℕ) [NeZero m] [NeZero n] : ℝ := Dl (23 / 100) (17 / 100) m n

def E0 (m n : ℕ) [NeZero m] [NeZero n] : ℝ := en (pot (JJ m n)) - m * n

def ferr (m n : ℕ) : ℝ := 31 * n * 0.41 ^ m + 30 * m * 0.36 ^ n

lemma DD_step (hm : 10 ≤ m) (hn : 10 ≤ n) {M N : ℕ} [NeZero M] [NeZero N] (hM : 1 < M) (hN : 1 < N) :
    DD m n ≤ DD M N + (30 * n * 0.41 ^ m + 25 * M * 0.36 ^ n) := by
  have h : Ok _ _ m n := ok (by omega) (by omega)
  --> h : Ok (23 / 100) (17 / 100) m n
  have h1 := h.gap_step (r := 0.41) (w := 0.067) (by norm_num) (by norm_num) (by norm_num)
    (by norm_num) hm hM
  --> h1 : Dl (23 / 100) (17 / 100) m n - 2.01 * ↑n / 67e-3 * 0.41 ^ m ≤ Dl (23 / 100) (17 / 100) M n
  have h2 := (h.resize hM).swap.gap_step (r := 0.36) (w := 0.0804) (by norm_num) (by norm_num)
    (by norm_num) (by norm_num) hn hN
  --> h2 : Dl (17 / 100) (23 / 100) n M - 2.01 * ↑M / 804e-4 * 0.36 ^ n ≤ Dl (17 / 100) (23 / 100) N M
  linear_combination h1 + h2 + (h.resize hM).swap.gap_swap + (ok hM hN).gap_swap

theorem DD_le (hm : 29 ≤ m) (hn : 29 ≤ n) {M N : ℕ} [NeZero M] [NeZero N] (hM : 1 < M) (hN : 1 < N) :
    DD m n ≤ DD M N + ferr m n := by
  induction h : M - m using Nat.strong_induction_on generalizing m n with | _ k ih
  --> k : ℕ
  --> ih : ∀ m < k, ∀ {m_1 n : ℕ} [inst : NeZero m_1] [inst_1 : NeZero n], 29 ≤ m_1 → 29 ≤ n → M - m_1 = m → DD m_1 n ≤ DD M N + ferr m_1 n
  --> h : M - m = k
  have a : (0 : ℝ) ≤ 0.41 ^ m := by positivity
  have b : (0 : ℝ) ≤ 0.36 ^ n := by positivity
  have a' := mul_le_mul_of_nonneg_right (show (29 : ℝ) ≤ n from mod_cast hn) a
  --> a' : 29 * 0.41 ^ m ≤ ↑n * 0.41 ^ m
  have b' := mul_le_mul_of_nonneg_right (show (29 : ℝ) ≤ m from mod_cast hm) b
  --> b' : 29 * 0.36 ^ n ≤ ↑m * 0.36 ^ n
  by_cases c : M ≤ m
  --> c : M ≤ m
  · grw [DD_step (m := m) (by omega) (by omega) hM hN, Nat.cast_le (α := ℝ) |>.2 c, ferr]
    --> ⊢ DD M N + (30 * ↑n * 0.41 ^ m + 25 * ↑m * 0.36 ^ n) ≤ DD M N + (31 * ↑n * 0.41 ^ m + 30 * ↑m * 0.36 ^ n)
    linarith only [a, b, a', b']
  --> c : ¬M ≤ m
  have h1 := @ih (M - (m + 5)) (by omega) (m + 5) (n + 5) _ _ (by omega) (by omega) rfl
  --> h1 : DD (m + 5) (n + 5) ≤ DD M N + ferr (m + 5) (n + 5)
  have h2 := DD_step (m := m) (n := n) (M := m + 5) (N := n + 5) (by omega) (by omega) (by omega) (by omega)
  --> h2 : DD m n ≤ DD (m + 5) (n + 5) + (30 * ↑n * 0.41 ^ m + 25 * ↑(m + 5) * 0.36 ^ n)
  simp only [ferr, pow_add] at h1 ⊢
  --> h1 : DD (m + 5) (n + 5) ≤ DD M N + (31 * ↑(n + 5) * (0.41 ^ m * 0.41 ^ 5) + 30 * ↑(m + 5) * (0.36 ^ n * 0.36 ^ 5))
  --> ⊢ DD m n ≤ DD M N + (31 * ↑n * 0.41 ^ m + 30 * ↑m * 0.36 ^ n)
  push_cast at h1 h2
  --> h1 : DD (m + 5) (n + 5) ≤ DD M N + (31 * (↑n + 5) * (0.41 ^ m * 0.41 ^ 5) + 30 * (↑m + 5) * (0.36 ^ n * 0.36 ^ 5))
  --> h2 : DD m n ≤ DD (m + 5) (n + 5) + (30 * ↑n * 0.41 ^ m + 25 * (↑m + 5) * 0.36 ^ n)
  linarith only [a, b, a', b', h1, h2]

def ofB {V : Type} [Fintype V] [DecidableEq V] : (V → Bool) ≃ Finset V where
  toFun σ := {x | σ x}
  invFun S x := x ∈ S
  left_inv σ := by simp
  right_inv S := by simp

section
variable {V : Type} [Fintype V] [DecidableEq V]

@[simp] lemma mem_ofB (x : V) (σ) : x ∈ ofB σ ↔ σ x := by simp [ofB]

lemma ofB_ng (σ : V → Bool) : ofB (ng σ) = (ofB σ)ᶜ := by ext; /-> a✝ : V  ⊢ a✝ ∈ ofB (ng σ) ↔ a✝ ∈ (ofB σ)ᶜ -/ simp [ng]

lemma ofB_fl (x : V) (σ) : ofB (fl x σ) = symmDiff (ofB σ) {x} := by
  ext y; /-> y : V  ⊢ y ∈ ofB (fl x σ) ↔ y ∈ symmDiff (ofB σ) {x} -/ by_cases h : y = x <;> simp [fl, mem_symmDiff, h]

lemma sum_ofB (f g : Finset V → ℝ) : ∑ S, f S * g S = (f ∘ ofB) ⬝ᵥ (g ∘ ofB) :=
  (Equiv.sum_comp ofB _).symm

end

lemma Hop_ofB (ψ) : Hop m n ψ ∘ ofB = HL (pot (JJ m n)) (ψ ∘ ofB) + E0 m n • (ψ ∘ ofB) := by
  ext σ
  --> σ : ZMod m × ZMod n → Bool
  --> ⊢ (Hop m n ψ ∘ ⇑ofB) σ = ((HL (pot (JJ m n))) (ψ ∘ ⇑ofB) + E0 m n • ψ ∘ ⇑ofB) σ
  have e (a b : Bool) : (if (a = true ↔ b = true) then 1 else -1) = sg a * sg b := by
    cases a <;> cases b <;> simp
  have s (c) : ∑ x, sg (σ x) * sg (σ (x - c)) = ∑ x, sg (σ x) * sg (σ (x + c)) :=
    Fintype.sum_equiv (.subRight c) _ _ (by simp [mul_comm])
  have s1 := s (1, 0); have s2 := s (0, 1)
  --> s1 : ∑ x, sg (σ x) * sg (σ (x - (1, 0))) = ∑ x, sg (σ x) * sg (σ (x + (1, 0)))
  --> s2 : ∑ x, sg (σ x) * sg (σ (x - (0, 1))) = ∑ x, sg (σ x) * sg (σ (x + (0, 1)))
  simp only [comp, Hop, mem_ofB, e, HL, Ham_apply, Pi.add_apply, pot, bs, div_mul_eq_mul_div _ (2 : ℝ),
    ← sum_div, sum_tor, sum_add_distrib, ← sum_mul, ← mul_sum _ _ (_ / _), Prod.add_def, Prod.sub_def,
    add_zero, sub_zero] at s1 s2 ⊢
  --> s1 : ∑ x, sg (σ x) * sg (σ (x.1 - 1, x.2)) = ∑ x, sg (σ x) * sg (σ (x.1 + 1, x.2))
  --> s2 : ∑ x, sg (σ x) * sg (σ (x.1, x.2 - 1)) = ∑ x, sg (σ x) * sg (σ (x.1, x.2 + 1))  ⊢ (long)
  simp [s1, s2, ofB_fl, E0]; ring

lemma lowest_eq {p g : ℝ} (h : ∀ f, f ∘ ng = p • f → g * (f ⬝ᵥ f) ≤ f ⬝ᵥ HL (pot (JJ m m)) f) {w}
    (hp : w ∘ ng = p • w) (h0 : w ≠ 0) (hw : HL (pot (JJ m m)) w = g • w) :
    Problem.lowest m p = g + E0 m m := by
  have e (ψ) : Problem.energy m ψ = ∑ S, ψ S * Hop m m ψ S := by
    simp only [Problem.energy, Hop, mul_neg, sum_neg_distrib, mul_sum]
    --> ⊢ -∑ x, ∑ S, ψ S * (ψ (symmDiff S {x}) + (23 / 100 * Problem.aligned m S x (x + (1, 0)) + 17 / 100 * Problem.aligned m S x (x + (0, 1))) * ψ S) = -∑ x, ∑ i, ψ x * (ψ (symmDiff x {i}) + ((23 / 100 * if i ∈ x ↔ i + (1, 0) ∈ x then 1 else -1) + 17 / 100 * if i ∈ x ↔ i + (0, 1) ∈ x then 1 else -1) * ψ x)
    rw [sum_comm]; /-> ⊢ -∑ y, ∑ x, ψ y * (ψ (symmDiff y {x}) + (23 / 100 * Problem.aligned m y x (x + (1, 0)) + 17 / 100 * Problem.aligned m y x (x + (0, 1))) * ψ y) = … -/ rfl
  have p := dot_pos h0
  --> h : ∀ (f : (ZMod m × ZMod m → Bool) → ℝ), f ∘ ng = p✝ • f → g * f ⬝ᵥ f ≤ f ⬝ᵥ (HL (pot (JJ m m))) f
  --> hp : w ∘ ng = p✝ • w;  p : 0 < w ⬝ᵥ w  ⊢ Problem.lowest m p✝ = g + E0 m m
  obtain ⟨c, hc⟩ : ∃ c, c * (c * (w ⬝ᵥ w)) = 1 :=
    ⟨√(w ⬝ᵥ w)⁻¹, by rw [← mul_assoc, Real.mul_self_sqrt (by positivity), inv_mul_cancel₀ p.ne']⟩
  refine IsLeast.csInf_eq ⟨⟨(c • w) ∘ ofB.symm, ⟨?_, ofB.surjective.forall.2 fun σ => ?_⟩, ?_⟩, ?_⟩
  --> ⊢ ∑ S, ((c • w) ∘ ⇑ofB.symm) S ^ 2 = 1
  · simp only [sq, sum_ofB]; /-> ⊢ ((c • w) ∘ ⇑ofB.symm) ∘ ⇑ofB ⬝ᵥ ((c • w) ∘ ⇑ofB.symm) ∘ ⇑ofB = 1 -/ simpa [comp_assoc]
  --> σ : Problem.Site m → Bool  ⊢ ((c • w) ∘ ⇑ofB.symm) (ofB σ)ᶜ = p✝ * ((c • w) ∘ ⇑ofB.symm) (ofB σ)
  · simp [← ofB_ng, show w (ng σ) = _ from congrFun hp σ, mul_left_comm]
  --> ⊢ Problem.energy m ((c • w) ∘ ⇑ofB.symm) = g + E0 m m
  · rw [e, sum_ofB, Hop_ofB]
    --> ⊢ ((c • w) ∘ ⇑ofB.symm) ∘ ⇑ofB ⬝ᵥ ((HL (pot (JJ m m))) (((c • w) ∘ ⇑ofB.symm) ∘ ⇑ofB) + E0 m m • ((c • w) ∘ ⇑ofB.symm) ∘ ⇑ofB) = g + E0 m m
    simp [comp_assoc, hw]
    --> ⊢ c * (g * (c * w ⬝ᵥ w)) + E0 m m * (c * (c * w ⬝ᵥ w)) = g + E0 m m
    linear_combination (g + E0 m m) * hc
  --> ⊢ g + E0 m m ∈ lowerBounds (Problem.energy m '' {ψ | ∑ S, ψ S ^ 2 = 1 ∧ ∀ (S : Finset (Problem.Site m)), ψ Sᶜ = p✝ * ψ S})
  rintro _ ⟨ψ, ⟨h1, h2⟩, rfl⟩
  --> ψ : Finset (Problem.Site m) → ℝ;  h1 : ∑ S, ψ S ^ 2 = 1
  --> h2 : ∀ (S : Finset (Problem.Site m)), ψ Sᶜ = p✝ * ψ S  ⊢ g + E0 m m ≤ Problem.energy m ψ
  simp only [sq, sum_ofB] at h1
  --> h1 : ψ ∘ ⇑ofB ⬝ᵥ ψ ∘ ⇑ofB = 1
  simpa [e, sum_ofB, Hop_ofB, h1] using h (ψ ∘ ofB) (by ext; /-> x✝ : ZMod m × ZMod m → Bool  ⊢ ((ψ ∘ ⇑ofB) ∘ ng) x✝ = (p✝ • ψ ∘ ⇑ofB) x✝ -/ simp [ofB_ng, h2])

lemma value_eq : value = limsup (fun k : ℕ => DD (k + 1) (k + 1)) atTop := by
  refine congrArg (limsup · _) (funext fun k => ?_)
  --> k : ℕ  ⊢ Problem.lowest (k + 1) (-1) - Problem.lowest (k + 1) 1 = DD (k + 1) (k + 1)
  have hU := ev_pot (JJ (k + 1) (k + 1))
  --> hU : Ev (pot (JJ (k + 1) (k + 1)))
  obtain ⟨w, h1, h2, h3⟩ := (gap_spec hU).2
  --> w : Fn (ZMod (k + 1) × ZMod (k + 1));  h1 : Od w;  h2 : w ≠ 0
  --> h3 : (HL (pot (JJ (k + 1) (k + 1)))) w = gap (pot (JJ (k + 1) (k + 1))) • w
  rw [lowest_eq (fun f h => gap_le hU (by simpa using! h)) (by simpa) h2 h3,
    lowest_eq (fun f _ => by simpa using HL_nonneg _ f) (by ext; /-> x✝ : ZMod (k + 1) × ZMod (k + 1) → Bool  ⊢ (gs (pot (JJ (k + 1) (k + 1))) ∘ ng) x✝ = (1 • gs (pot (JJ (k + 1) (k + 1)))) x✝ -/ simp [aut_ng.gs hU])
      (fun h => (gs_pos _ ⊥).ne' (congrFun h _)) (HL_gs _)]
  --> ⊢ gap (pot (JJ (k + 1) (k + 1))) + E0 (k + 1) (k + 1) - (0 + E0 (k + 1) (k + 1)) = DD (k + 1) (k + 1)
  simp [Dl]

theorem value_mem (hm : 1 < m) (hn : 1 < n) :
    value ≤ DD m n ∧ ∀ b, (∀ k, 1 ≤ k → b ≤ DD (k + 1) (k + 1)) → b ≤ value := by
  have lim : Tendsto (fun k : ℕ => DD m n + ferr (k + 1) (k + 1)) atTop (𝓝 (DD m n)) := by
    have t (c r : ℝ) (h : |r| < 1) := (tendsto_self_mul_const_pow_of_abs_lt_one h).const_mul c
    --> t : ∀ (c r : ℝ), |r| < 1 → Tendsto (fun x => c * (↑x * r ^ x)) atTop (𝓝 (c * 0))
    rw [tendsto_add_atTop_iff_nat (f := fun k => DD m n + ferr k k)]
    --> ⊢ Tendsto (fun k => DD m n + ferr k k) atTop (𝓝 (DD m n))
    simpa [ferr, mul_assoc] using
      ((t 31 0.41 (by norm_num)).add (t 30 0.36 (by norm_num))).const_add (DD m n)
  have h : ∀ᶠ k in atTop, DD (k + 1) (k + 1) ≤ DD m n + ferr (k + 1) (k + 1) :=
    (eventually_ge_atTop 29).mono fun k hk => DD_le (by omega) (by omega) hm hn
  rw [value_eq]
  --> ⊢ limsup (fun k => DD (k + 1) (k + 1)) atTop ≤ DD m n ∧ ∀ (b : ℝ), … → b ≤ limsup (fun k => DD (k + 1) (k + 1)) atTop
  exact ⟨(limsup_le_limsup h (isCoboundedUnder_le_of_le _ fun _ => gap_nonneg (ev_pot _))
    lim.isBoundedUnder_le).trans_eq lim.limsup_eq, fun b hb =>
    le_limsup_of_frequently_le ((eventually_ge_atTop 1).mono hb).frequently (lim.isBoundedUnder_le.mono_le h)⟩

lemma Trial.temple {p E v lo hi : ℝ} (h : Trial m n p E v)
    (H : ∀ f, f ∘ ng = p • f → TI f → ∀ μ, pr (HL (pot (JJ m n))) μ f ≠ 0 → lo ≤ μ ∧ (lo = μ ∨ hi ≤ μ)) :
    lo ≤ E - E0 m n ∧ (E - E0 m n - lo) * (hi - (E - E0 m n)) ≤ v := by
  obtain ⟨ψ, h1, h2, h3, h4, h5⟩ := h
  --> ψ : Finset (ZMod m × ZMod n) → ℝ;  h1 : ∀ (S : Finset (ZMod m × ZMod n)), ψ Sᶜ = p * ψ S
  --> h2 : ∀ (a : ZMod m × ZMod n) (S : Finset (ZMod m × ZMod n)), ψ (image (fun x => x + a) S) = ψ S
  --> h3 : 0 < ∑ S, ψ S ^ 2;  h4 : ∑ S, ψ S * Hop m n ψ S = E * ∑ S, ψ S ^ 2
  --> h5 : ∑ S, Hop m n ψ S ^ 2 ≤ (E ^ 2 + v) * ∑ S, ψ S ^ 2
  replace H := H (ψ ∘ ofB) (by ext; simp [ofB_ng, h1]) fun a =>
    funext fun σ => (h2 a _).symm.trans (congrArg ψ (by ext; /-> a : ZMod m × ZMod n;  σ : ZMod m × ZMod n → Bool;  a✝ : ZMod m × ZMod n  ⊢ a✝ ∈ image (fun x => x + a) (ofB (res (⇑(Equiv.addRight a)) σ)) ↔ a✝ ∈ ofB σ -/ simp [res]))
  --> H : ∀ (μ : ℝ), (pr (HL (pot (JJ m n))) μ) (ψ ∘ ⇑ofB) ≠ 0 → lo ≤ μ ∧ (lo = μ ∨ hi ≤ μ)
  simp only [sq (ψ _), sq (Hop ..), sum_ofB, Hop_ofB] at h3 h4 h5
  --> h3 : 0 < ψ ∘ ⇑ofB ⬝ᵥ ψ ∘ ⇑ofB
  --> h4 : ψ ∘ ⇑ofB ⬝ᵥ ((HL (pot (JJ m n))) (ψ ∘ ⇑ofB) + E0 m n • ψ ∘ ⇑ofB) = E * ψ ∘ ⇑ofB ⬝ᵥ ψ ∘ ⇑ofB
  --> h5 : ((HL (pot (JJ m n))) (ψ ∘ ⇑ofB) + E0 m n • ψ ∘ ⇑ofB) ⬝ᵥ ((HL (pot (JJ m n))) (ψ ∘ ⇑ofB) + E0 m n • ψ ∘ ⇑ofB) ≤ (E ^ 2 + v) * ψ ∘ ⇑ofB ⬝ᵥ ψ ∘ ⇑ofB
  generalize ψ ∘ ofB = f at *
  --> f : (ZMod m × ZMod n → Bool) → ℝ
  --> H : ∀ (μ : ℝ), (pr (HL (pot (JJ m n))) μ) f ≠ 0 → lo ≤ μ ∧ (lo = μ ∨ hi ≤ μ);  h3 : 0 < f ⬝ᵥ f
  --> h4 : f ⬝ᵥ ((HL (pot (JJ m n))) f + E0 m n • f) = E * f ⬝ᵥ f
  --> h5 : ((HL (pot (JJ m n))) f + E0 m n • f) ⬝ᵥ ((HL (pot (JJ m n))) f + E0 m n • f) ≤ (E ^ 2 + v) * f ⬝ᵥ f
  have hA := HL_symm (pot (JJ m n))
  --> hA : Symm (HL (pot (JJ m n)))
  simp only [dotProduct_add, add_dotProduct, dotProduct_smul, smul_dotProduct, smul_eq_mul, hA f f] at h4 h5
  --> h4 : f ⬝ᵥ (HL (pot (JJ m n))) f + E0 m n * f ⬝ᵥ f = E * f ⬝ᵥ f
  --> h5 : (HL (pot (JJ m n))) f ⬝ᵥ (HL (pot (JJ m n))) f + E0 m n * f ⬝ᵥ (HL (pot (JJ m n))) f + E0 m n * (f ⬝ᵥ (HL (pot (JJ m n))) f + E0 m n * f ⬝ᵥ f) ≤ (E ^ 2 + v) * f ⬝ᵥ f
  have q1 := hA.quad (v := f) (a := 0) (b := 1) (c := lo) fun μ h => by simpa using (H μ h).1
  --> q1 : lo * f ⬝ᵥ f ≤ 0 * (HL (pot (JJ m n))) f ⬝ᵥ (HL (pot (JJ m n))) f + 1 * f ⬝ᵥ (HL (pot (JJ m n))) f
  have q2 := hA.quad (v := f) (a := 1) (b := -(lo + hi)) (c := -(lo * hi)) fun μ h => by
    --> μ : ℝ;  h : (pr (HL (pot (JJ m n))) μ) f ≠ 0  ⊢ -(lo * hi) ≤ 1 * μ ^ 2 + -(lo + hi) * μ
    obtain ⟨a, rfl | b⟩ := H μ h
    --> h : (pr (HL (pot (JJ m n))) lo) f ≠ 0;  a : lo ≤ lo  ⊢ -(lo * hi) ≤ 1 * lo ^ 2 + -(lo + hi) * lo
    · linarith only
    --> a : lo ≤ μ;  b : hi ≤ μ
    · linarith only [mul_nonneg (sub_nonneg.2 a) (sub_nonneg.2 b)]
  --> q2 : -(lo * hi) * f ⬝ᵥ f ≤ 1 * (HL (pot (JJ m n))) f ⬝ᵥ (HL (pot (JJ m n))) f + -(lo + hi) * f ⬝ᵥ (HL (pot (JJ m n))) f
  exact ⟨le_of_mul_le_mul_right (by linarith only [q1, h4]) h3,
    le_of_mul_le_mul_right (by linear_combination q2 + h5 - (lo + hi + 2 * E0 m n) * h4) h3⟩

lemma Trial.even {E v : ℝ} (hm : 1 < m) (hn : 1 < n) (h : Trial m n 1 E v) :
    0 ≤ E - E0 m n ∧ (E - E0 m n - 0) * (2 * DD m n - (E - E0 m n)) ≤ v := by
  refine h.temple fun f hf _ μ hμ => ⟨above_zero _ _ _ hμ, ?_⟩
  --> f : (ZMod m × ZMod n → Bool) → ℝ;  hf : f ∘ ng = 1 • f;  x✝ : TI f;  μ : ℝ
  --> hμ : (pr (HL (pot (JJ m n))) μ) f ≠ 0  ⊢ 0 = μ ∨ 2 * DD m n ≤ μ
  have e := (HL_symm (pot (JJ m n))).pr_eig μ f
  --> e : (HL (pot (JJ m n))) ((pr (HL (pot (JJ m n))) μ) f) = μ • (pr (HL (pot (JJ m n))) μ) f
  refine ((HL_symm _).orth (HL_gs _) e).imp_right fun o => (ok hm hn).ferro.even_gap ?_ o μ (by rwa [pr_self e])
  --> o : gs (pot (tor (23 / 100) (17 / 100) m n)) ⬝ᵥ (pr (HL (pot (JJ m n))) μ) f = 0
  --> ⊢ Ev ((pr (HL (pot (JJ m n))) μ) f)
  rw [Ev, pr, ← aut_ng.fnL (ev_pot _), hf, one_smul]

lemma floor_iff {F : ℝ} : Floor m n F ↔ F ≤ E0 m n := by
  simp only [Floor, sq, sum_ofB, Hop_ofB]
  --> ⊢ (∀ (ψ : Finset (ZMod m × ZMod n) → ℝ), F * ψ ∘ ⇑ofB ⬝ᵥ ψ ∘ ⇑ofB ≤ ψ ∘ ⇑ofB ⬝ᵥ ((HL (pot (JJ m n))) (ψ ∘ ⇑ofB) + E0 m n • ψ ∘ ⇑ofB)) ↔ F ≤ E0 m n
  refine ⟨fun h => by simpa [comp_assoc, HL_gs, gs_norm] using h (gs (pot (JJ m n)) ∘ ofB.symm), fun h ψ => ?_⟩
  --> h : F ≤ E0 m n;  ψ : Finset (ZMod m × ZMod n) → ℝ
  --> ⊢ F * ψ ∘ ⇑ofB ⬝ᵥ ψ ∘ ⇑ofB ≤ ψ ∘ ⇑ofB ⬝ᵥ ((HL (pot (JJ m n))) (ψ ∘ ⇑ofB) + E0 m n • ψ ∘ ⇑ofB)
  rw [dotProduct_add, dotProduct_smul]
  --> ⊢ F * ψ ∘ ⇑ofB ⬝ᵥ ψ ∘ ⇑ofB ≤ ψ ∘ ⇑ofB ⬝ᵥ (HL (pot (JJ m n))) (ψ ∘ ⇑ofB) + E0 m n • (ψ ∘ ⇑ofB ⬝ᵥ ψ ∘ ⇑ofB)
  exact le_add_of_nonneg_of_le (HL_nonneg _ _) (mul_le_mul_of_nonneg_right h (dot_nonneg _))

theorem floor_double' {M N : ℕ} [NeZero M] [NeZero N] {E v : ℝ} (hm : 1 < m) (hn : 1 < n)
    (hM : M = 2 * m) (hN : N = 2 * n) (h : Trial m n 1 E v) (hF : Floor m n (E - 1.28)) :
    Floor M N (4 * (E - 2 * v)) := by
  rw [floor_iff] at hF ⊢
  --> hF : E - 1.28 ≤ E0 m n  ⊢ 4 * (E - 2 * v) ≤ E0 M N
  obtain ⟨h1, h2⟩ := h.even hm hn
  --> h1 : 0 ≤ E - E0 m n;  h2 : (E - E0 m n - 0) * (2 * DD m n - (E - E0 m n)) ≤ v
  have o := ok hm hn
  --> o : Ok (23 / 100) (17 / 100) m n
  have h3 := (mul_le_mul_of_nonneg_left (b := 1 / 2) (by linarith [o.gap_ge]) (sub_nonneg.2 h1)).trans h2
  --> h3 : (E - E0 m n - 0) * (1 / 2) ≤ v
  have sw (m n : ℕ) [NeZero m] [NeZero n] : en (pot (tor (17 / 100) (23 / 100) n m)) = en (pot (JJ m n)) := by
    rw [← (res_lump Prod.swap_injective _).1]
    --> ⊢ en (pot (tor (17 / 100) (23 / 100) n m) ∘ res Prod.swap) = en (pot (JJ m n))
    exact congrArg en <| funext fun σ => Fintype.sum_equiv (.prodComm _ _) _ _ fun u =>
      Fintype.sum_equiv (.prodComm _ _) _ _ fun v => congrArg (· / 2 * _) (add_comm _ _)
  have c1 := (o.cover hM).en_ge.1
  --> c1 : 2 * en (pot (tor (23 / 100) (17 / 100) m n)) ≤ en (pot (tor (23 / 100) (17 / 100) M n))
  have c2 := ((o.double hM).swap.cover hN).en_ge.1
  --> c2 : 2 * en (pot (tor (17 / 100) (23 / 100) n M)) ≤ en (pot (tor (17 / 100) (23 / 100) N M))
  rw [sw, sw] at c2
  --> c2 : 2 * en (pot (JJ M n)) ≤ en (pot (JJ M N))
  have : (M * N : ℝ) = 4 * (m * n) := by simp [hM, hN]; /-> ⊢ 2 * ↑m * (2 * ↑n) = 4 * (↑m * ↑n) -/ ring
  unfold E0 at *
  --> hF : E - 1.28 ≤ en (pot (JJ m n)) - ↑m * ↑n;  h1 : 0 ≤ E - (en (pot (JJ m n)) - ↑m * ↑n)
  --> h2 : (E - (en (pot (JJ m n)) - ↑m * ↑n) - 0) * (2 * DD m n - (E - (en (pot (JJ m n)) - ↑m * ↑n))) ≤ v
  --> h3 : (E - (en (pot (JJ m n)) - ↑m * ↑n) - 0) * (1 / 2) ≤ v
  --> ⊢ 4 * (E - 2 * v) ≤ en (pot (JJ M N)) - ↑M * ↑N
  linarith only [h3, c1, c2, this]

theorem floor_self {E v : ℝ} (hm : 1 < m) (hn : 1 < n) (h : Trial m n 1 E v)
    (hF : Floor m n (E - 1.7)) : 0 ≤ v ∧ Floor m n (E - 12 * v) := by
  rw [floor_iff] at hF ⊢
  --> hF : E - 1.7 ≤ E0 m n  ⊢ 0 ≤ v ∧ E - 12 * v ≤ E0 m n
  obtain ⟨h1, h2⟩ := h.even hm hn
  --> h1 : 0 ≤ E - E0 m n;  h2 : (E - E0 m n - 0) * (2 * DD m n - (E - E0 m n)) ≤ v
  have g : _ ≤ DD m n := (ok hm hn).gap_ge
  --> g : 2 * 0.447 ≤ DD m n
  have := (mul_le_mul_of_nonneg_left (b := 1 / 12) (by linarith) (sub_nonneg.2 h1)).trans h2
  --> this : (E - E0 m n - 0) * (1 / 12) ≤ v
  constructor <;> linarith only [this, h1]

theorem upper' {E v E' v' : ℝ} (hm : 1 < m) (hn : 1 < n) (h0 : Trial m n 1 E v)
    (h1 : Trial m n (-1) E' v') (hF : Floor m n (E - 2.16)) (v0 : 0 ≤ v) (hv : v ≤ 1e-7)
    (hD : 1.0851 ≤ E' - E) : value ≤ E' - E + v / 2.17 := by
  obtain ⟨a1, a2⟩ := h0.even hm hn
  --> a1 : 0 ≤ E - E0 m n;  a2 : (E - E0 m n - 0) * (2 * DD m n - (E - E0 m n)) ≤ v
  obtain ⟨b1, -⟩ := h1.temple (lo := DD m n) (hi := 0) fun f hf _ μ hμ =>
    ⟨(gap_spec (ev_pot _)).1 f (by simpa using! hf) μ hμ, .inr (above_zero _ _ _ hμ)⟩
  --> b1 : DD m n ≤ E' - E0 m n
  rw [floor_iff] at hF
  --> hF : E - 2.16 ≤ E0 m n
  replace a2 (c) (h : c ≤ _) := (mul_le_mul_of_nonneg_left h (sub_nonneg.2 a1)).trans a2
  --> a2 : ∀ c ≤ 2 * DD m n - (E - E0 m n), (E - E0 m n - 0) * c ≤ v
  refine (value_mem hm hn).1.trans (not_lt.1 fun h => ?_)
  --> h : E' - E + v / 2.17 < DD m n  ⊢ False
  have : 1.0851 ≤ DD m n := by linear_combination hD + h + 100 / 217 * v0
  have a3 := a2 0.01 (by linarith only [this, hF])
  --> a3 : (E - E0 m n - 0) * 1e-2 ≤ v
  have a4 := a2 2.17 (by linarith only [this, a3, hv])
  --> a4 : (E - E0 m n - 0) * 2.17 ≤ v
  exact h.not_ge (by linear_combination 100 / 217 * a4 + b1)

theorem lower' {E v E' v' : ℝ} (hm : 29 ≤ m) (hn : 29 ≤ n)
    (h0 : Trial m n 1 E v) (h1 : Trial m n (-1) E' v') (hF : Floor m n (E - 1.3))
    (hE : E ≤ -1.0212 * (m * n)) (hv' : v' ≤ 1e-7) (hD : |E' - E - 1.0852| ≤ 1e-4) :
    E' - E - v' / 1.9367 - ferr m n ≤ value := by
  have m1 : 1 < m := by omega
  have n1 : 1 < n := by omega
  obtain ⟨a1, -⟩ := h0.even m1 n1
  --> a1 : 0 ≤ E - E0 m n
  obtain ⟨p, H, hp, hq, hS⟩ := exists_hess_tor hm hn ((sub_nonneg.1 a1).trans hE)
  --> p : ZMod m × ZMod n → ZMod m × ZMod n → ℝ;  H : Hess (pot (JJ m n)) p
  --> hp : ∀ (x y : ZMod m × ZMod n), p x y ∈ Set.Icc 0 0.217;  hq : Bud (JJ m n);  hS : Cheap (JJ m n) p
  obtain ⟨b1, b2⟩ := h1.temple (lo := DD m n) (hi := 2 * DD m n + 0.8517) fun f hf ht μ hμ =>
    have o : Od f := by simpa using! hf
    ⟨(gap_spec (ev_pot _)).1 f o μ hμ, (ok m1 n1).ferro.odd_gap (ok m1 n1).row (JJ_sq hm hn 0) ti_tor H hp hq hS o ht hμ⟩
  --> b1 : DD m n ≤ E' - E0 m n;  b2 : (E' - E0 m n - DD m n) * (2 * DD m n + 0.8517 - (E' - E0 m n)) ≤ v'
  have v2 := (value_mem m1 n1).2 (DD m n - ferr m n) fun k hk =>
    sub_le_iff_le_add.2 (DD_le hm hn (by omega) (by omega))
  --> v2 : DD m n - ferr m n ≤ value
  have g : _ ≤ DD m n := (ok m1 n1).gap_ge
  --> g : 2 * 0.447 ≤ DD m n
  rw [floor_iff] at hF
  --> hF : E - 1.3 ≤ E0 m n
  obtain ⟨d1, d2⟩ := abs_le.1 hD
  --> d1 : -1e-4 ≤ E' - E - 1.0852;  d2 : E' - E - 1.0852 ≤ 1e-4
  replace b2 (c) (h : c ≤ _) := (mul_le_mul_of_nonneg_left h (sub_nonneg.2 b1)).trans b2
  --> b2 : ∀ c ≤ 2 * DD m n + 0.8517 - (E' - E0 m n), (E' - E0 m n - DD m n) * c ≤ v'
  have b3 := b2 0.02 (by linarith)
  --> b3 : (E' - E0 m n - DD m n) * 2e-2 ≤ v'
  have b4 := b2 1.9367 (by linarith)
  --> b4 : (E' - E0 m n - DD m n) * 1.9367 ≤ v'
  linear_combination 10000 / 19367 * b4 + v2 + a1

end

end KT
end

section -- KT.Spec
namespace KT

/-- The finite-size error.  (These three constants may improve later; use them by name.) -/
def err (m n : ℕ) : ℚ := 31 * n * 0.41 ^ m + 30 * m * 0.36 ^ n
def G0 : ℚ := 2.17
def G1 : ℚ := 1.9367

variable {m n : ℕ} [NeZero m] [NeZero n]

theorem Floor.mono {F F' : ℝ} (h : Floor m n F) (hF : F' ≤ F) : Floor m n F' :=
  fun ψ => le_trans (mul_le_mul_of_nonneg_right hF (by positivity)) (h ψ)

/-- Good enough for `bracket` by itself when `m * n ≤ 3800`. -/
theorem floor_crude (hm : 29 ≤ m) (hn : 29 ≤ n) : Floor m n (-1.0217 * (m * n)) :=
  floor_iff.2 (en_crude hm hn)

/-- For larger tori: go through the torus of half the size. -/
theorem floor_double {M N : ℕ} [NeZero M] [NeZero N] {E v : ℝ} (hm : 29 ≤ m) (hn : 29 ≤ n)
    (hM : M = 2 * m) (hN : N = 2 * n) (h : Trial m n 1 E v) (hF : Floor m n (E - 1.28)) :
    Floor M N (4 * (E - 2 * v)) := floor_double' (by omega) (by omega) hM hN h hF

/-- The upper side needs no bound on the odd variance. -/
theorem upper {E v E' v' : ℝ} (hm : 1 < m) (hn : 1 < n) (h0 : Trial m n 1 E v)
    (h1 : Trial m n (-1) E' v') (hF : Floor m n (E - 2.16)) (v0 : 0 ≤ v) (hv : v ≤ 1e-7)
    (hD : 1.0851 ≤ E' - E) : value ≤ E' - E + v / G0 := by
  simpa only [G0, Rat.cast_ofScientific] using upper' hm hn h0 h1 hF v0 hv hD

/-- The lower side needs no bound on the even variance. -/
theorem lower {E v E' v' : ℝ} (hm : 29 ≤ m) (hn : 29 ≤ n)
    (h0 : Trial m n 1 E v) (h1 : Trial m n (-1) E' v') (hF : Floor m n (E - 1.3))
    (hE : E ≤ -1.0212 * (m * n)) (hv' : v' ≤ 1e-7) (hD : |E' - E - 1.0852| ≤ 1e-4) :
    E' - E - v' / G1 - err m n ≤ value := by
  simpa only [err, G1, ferr, Rat.cast_add, Rat.cast_mul, Rat.cast_pow, Rat.cast_ofScientific,
    Rat.cast_natCast, Rat.cast_ofNat] using lower' hm hn h0 h1 hF hE hv' hD

theorem bracket {E v E' v' : ℝ} (hm : 29 ≤ m) (hn : 29 ≤ n)
    (h0 : Trial m n 1 E v) (h1 : Trial m n (-1) E' v') (hF : Floor m n (E - 1.7))
    (hE : E ≤ -1.0212 * (m * n)) (hv : v ≤ 1e-7) (hv' : v' ≤ 1e-7)
    (hD : |E' - E - 1.0852| ≤ 1e-4) :
    E' - E - v' / G1 - err m n ≤ value ∧ value ≤ E' - E + v / G0 := by
  obtain ⟨v0, h⟩ := floor_self (by omega) (by omega) h0 hF
  --> v0 : 0 ≤ v;  h : Floor m n (E - 12 * v)
  exact ⟨lower hm hn h0 h1 (h.mono (by linarith only [hv])) hE hv' hD,
    upper (by omega) (by omega) h0 h1 (h.mono (by linarith only [hv])) v0 hv
      (by linarith only [(abs_le.1 hD).1])⟩

theorem value_ge : 0.894 ≤ value := (value_mem (m := 2) (n := 2) one_lt_two one_lt_two).2 _ fun k hk =>
  le_trans (by norm_num) (ok (by omega) (by omega)).gap_ge

end KT
end

section -- KT.First
/-! A stand-alone hand-in.  It mentions the whole interface, so that the checker replays all of KT. -/
end

section -- VM.Spec
/-! What the machine computes (helper6).  Everything is exact, with all 12 coefficients, and indexed by `ℕ`.

`vm(p, z)` is a top-level numerics function that runs one round.  For odd `p < 2^28` (VM/Main.lean):
    `vm p z < p → (vm p z : ZMod p) = ∑ j ∈ range jobs, (job p z j).result (data _)`.
`job p z j` reads these numerics functions, which MA defines in the part MA.Prog (any `Nat`; I reduce mod `p`):
    jobs,  jobInt(j, f)  with f = 0..6: kind, side, flip, t₁, n₁, t₂, n₂,    nodeOp(j, n),  nodeT(j, n),
    termSrc(j, n, c),  termLo(j, n, c),  termHi(j, n, c),  termSkip(j, n, c),  termMat(p, z, j, n, c, k, k2),
    probe(p, z, j, i),  weight(p, z, j, o, k, k2, q),  rowMix(p, z, u). -/

namespace VM

open CT Finset

variable {K : Type} [CommRing K]

/-- The coefficient of `s^(k/4) * (1,u,v,w)[k%4]`. -/
def co (x : Jet K) : ℕ → K
  | 0 => x.c000 | 1 => x.c010 + x.c001 | 2 => x.c010 - x.c001 | 3 => 2 * x.c011
  | 4 => x.c100 | 5 => x.c110 + x.c101 | 6 => x.c110 - x.c101 | 7 => 2 * x.c111
  | 8 => x.c200 | 9 => x.c210 + x.c201 | 10 => x.c210 - x.c201 | 11 => 2 * x.c211
  | _ => 0

/-- The inverse of `co`, when `2 * h = 1`. -/
def mk (h : K) (c : ℕ → K) : Jet K :=
  ⟨c 0, c 4, c 8, h * (c 1 + c 2), h * (c 5 + c 6), h * (c 9 + c 10),
    h * (c 1 - c 2), h * (c 5 - c 6), h * (c 9 - c 10), h * c 3, h * c 7, h * c 11⟩

/-- A polynomial in `s`. -/
def ser (c : ℕ → K) : Jet K := ⟨c 0, c 1, c 2, 0, 0, 0, 0, 0, 0, 0, 0, 0⟩

/-- `4 nil + charge` of a leg state. -/
def legType (D m : ℕ) : ℕ :=
  let P := D * (D + 1) / 2
  let n := D * D
  if m < P then 0 else if m < 2 * P then 1 else if m < n + P then 2 else if m < 2 * n then 3
  else if m < 2 * n + P then 4 else if m < 3 * n then 5 else if m + P < 4 * n then 6 else 7

def jetCharge (k : ℕ) : ℕ := if k % 4 = 2 then 3 else k % 4 % 3

/-- edge index, leg index.  A vector lives on the leg index 0. -/
abbrev Arr (K : Type) := ℕ → ℕ → Jet K

/-- The axis `x` is 0 for `h` and 1 for `v`. -/
structure Data (K : Type) where
  half : K
  /-- Bounds for all edge indices, and for all leg indices.  `T` and `g` vanish outside their own shapes. -/
  (chi legs : ℕ)
  D : (x : ℕ) → ℕ
  T : (t i m j : ℕ) → Jet K
  g : (x m m' s : ℕ) → K
  /-- `J = 0` for `H`, and `1` for `J` -/
  H : (J x ρ i j m s : ℕ) → K
  (A B : (l u r d : ℕ) → K)

namespace Data

variable (S : Data K)

def side (t : ℕ) (X : Arr K) : Arr K := fun i m => ∑ j ∈ range S.chi, S.T t i 0 j * X j m
def up (t : ℕ) (X : Arr K) (i m r : ℕ) : Jet K := ∑ j ∈ range S.chi, S.T t i m j * X j r
def down (t : ℕ) (X : Arr K) (i : ℕ) : Jet K := ∑ m ∈ range S.legs, S.up t X i m m
def down₀ (t : ℕ) (X : Arr K) (i : ℕ) : Jet K :=
  ∑ m ∈ range S.legs, ∑ j ∈ range S.chi, Jet.const (S.T t i m j).c000 * X j m
def leg (x : ℕ) (X : Arr K) : Arr K := fun i m => ∑ n ∈ range S.legs, ser (S.g x m n) * X i n

def op (o t : ℕ) (X : Arr K) : Arr K := fun i m =>
  if o = 1 then S.side t X i m else if o = 2 then S.up t X i m 0
  else if o = 3 then (if m = 0 then S.down t X i else 0) else if o = 4 then S.leg t X i m
  else if o = 5 then (if m = 0 then S.down₀ t X i else 0) else 0

def turn (σ : ℕ) (A : ℕ → ℕ → ℕ → ℕ → K) (l u r d : ℕ) : K := if σ = 0 then A l u r d else A u l d r

def ket (σ l u r d : ℕ) : Jet K := ⟨turn σ S.A l u r d, 0, 0, turn σ S.B l u r d, 0, 0, 0, 0, 0, 0, 0, 0⟩
def bra (σ ρ l u r d : ℕ) : Jet K := ⟨turn σ S.A l u r d, 0, 0, 0, 0, 0, (-1) ^ ρ * turn σ S.B l u r d, 0, 0, 0, 0, 0⟩

def hop (ρ : ℕ) : Jet K := if ρ = 0 then ⟨1, -1, 1, 0, 0, 0, 0, 0, 0, 0, 0, 0⟩ else ⟨0, 1, -1, 0, 0, 0, 0, 0, 0, 0, 0, 0⟩

def raw (J x ρ m : ℕ) (F : ℕ → ℕ → Jet K) : Jet K :=
  ∑ i ∈ range (S.D x), ∑ j ∈ range (S.D x), ser (S.H J x ρ i j m) * F i j

/-- `hub(H,H,H,H)` or `hub(H,H,J,J)` of the side `σ`, with the ket spin fixed to be up. -/
def hubUp (σ J l u r d : ℕ) : Jet K := ∑ ρ ∈ range 2, hop ρ *
  S.raw J (1 - σ) ρ d fun d d' => S.raw J σ ρ r fun r r' => S.raw 0 (1 - σ) ρ u fun u u' => S.raw 0 σ ρ l fun l l' =>
    S.bra σ ρ l' u' r' d' * S.ket σ l u r d

/-- The part whose degree in `e, f` has the parity of `n`. -/
def _root_.VM.part (n : ℕ) (x : Jet K) : Jet K :=
  if n % 2 = 0 then ⟨x.c000, x.c100, x.c200, 0, 0, 0, 0, 0, 0, x.c011, x.c111, x.c211⟩
  else ⟨0, 0, 0, x.c010, x.c110, x.c210, x.c001, x.c101, x.c201, 0, 0, 0⟩

def ty (x m : ℕ) : ℕ := legType (S.D x) m

/-- Equal to `exp(-s) Peps.hub` when the raw index `μ` is `flip m`. -/
def hub (σ J l u r d : ℕ) : Jet K := part (S.ty σ l + S.ty (1 - σ) u + S.ty σ r + S.ty (1 - σ) d) (S.hubUp σ J l u r d)

def applyHub (σ J : ℕ) (X : ℕ → ℕ → Jet K) (r d : ℕ) : Jet K :=
  ∑ l ∈ range (4 * S.D σ * S.D σ), ∑ u ∈ range (4 * S.D (1 - σ) * S.D (1 - σ)), S.hub σ J l u r d * X l u

end Data

/-- Rows `lo ≤ i < hi` of the value `src`, with `mat` applied to the coefficients.  Use `hi = 0` for no term.
`skip = x + 1` first drops the coefficients of `s²` on the nil states of the axis `x`. -/
structure Term (K : Type) where
  (src lo hi skip : ℕ)
  mat : (k k' : ℕ) → K

/-- Values: 0 is the probe, and `n + 1` is `op n` of the sum `n < 15`, except that 14 is `row` of the sum 13.
The nodes 8 and 9 must have op 0 or 4 (`leg`), and no other node may have op 4.
A sum has three terms, whose sources must come from earlier layers: [0-3] [4, 5] [6, 7] [8, 9] [10, 11] [12] [13] [14].
kind 0: dots `o < 6` of the sums `15 + 2o` and `16 + 2o`, whose leg is on the axis `t (15 + 2o)`.
kind 1: the same, and the value 14 exists.
kind 2: for `o < 2`, the norm of `Q(sum 13) - up (t (15 + o)) (sum (15 + o))` on the rows `< n₁`, combined in fours. -/
structure Job (K : Type) where
  (kind side flip t₁ n₁ t₂ n₂ : ℕ)
  (op t : ℕ → ℕ)
  term : (n c : ℕ) → Term K
  probe : ℕ → K
  weight : (o k k' q : ℕ) → K
  mix : ℕ → K

namespace Job

variable (P : Job K) (S : Data K)

def sum (n : ℕ) (V : ℕ → Arr K) : Arr K := fun i m => VM.mk S.half fun k =>
  ∑ c ∈ range 3, let t := P.term n c
    if t.lo ≤ i ∧ i < t.hi then
      ∑ k' ∈ range (if t.skip ≠ 0 ∧ 4 ≤ S.ty (t.skip - 1) m then 8 else 12), t.mat k k' * co (V t.src i m) k' else 0

/-- One flip sector of `L M hub X`, with `t₁ = M`, `n₁ = b`, `t₂ = L`, `n₂ = G`. -/
def row (X : Arr K) : Arr K := fun g d => if P.kind = 1 ∧ g < P.n₂ then part (P.flip + g + S.ty (1 - P.side) d)
  (S.down P.t₂ (fun a r => if a < P.n₁ then S.applyHub P.side 0 (fun l u => S.up P.t₁ X a u l) r d else 0) g) else 0

/-- The values `≤ n`; the others are 0. -/
def values : ℕ → ℕ → Arr K
  | 0 => fun v i m => if v = 0 ∧ m = 0 then Jet.const (P.probe i) else 0
  | n + 1 => fun v => if v = n + 1 then (if n = 13 then P.row S else S.op (P.op n) (P.t n)) (P.sum S n (values n))
      else values n v

/-- `q` is the xor of the indices' charges.  Coefficients of `s²` are skipped if `nil`. -/
def dot (o q : ℕ) (nil : Prop) [Decidable nil] (x y : Jet K) : K :=
  let n := if nil then 8 else 12
  ∑ k ∈ range n, ∑ k' ∈ range n, P.weight o k k' ((q ^^^ jetCharge k) % 4) * (co x k * co y k')

def result : K :=
  let X n := P.sum S n (P.values S (min n 15))
  let σ := P.side
  if P.kind = 2 then
    ∑ g ∈ range (P.n₁ / 4), ∑ o ∈ range 2, ∑ r ∈ range (4 * S.D σ * S.D σ), ∑ d ∈ range (4 * S.D (1 - σ) * S.D (1 - σ)),
      let E k := ∑ u ∈ range 4, P.mix u * co (S.applyHub σ 1 (S.up P.t₁ (X 13) (g / 4 * 16 + u * 4 + g % 4)) r d
        - S.up (P.t (15 + o)) (X (15 + o)) (g / 4 * 16 + u * 4 + g % 4) d r) k
      ∑ k ∈ range (if 4 ≤ S.ty σ r ∨ 4 ≤ S.ty (1 - σ) d then 8 else 12),
        P.weight o k k ((g ^^^ S.ty (1 - σ) d) % 4) * (E k * E k)
  else ∑ o ∈ range 6, ∑ m ∈ range S.legs, ∑ i ∈ range S.chi, let y := S.ty (P.t (15 + 2 * o)) m
    P.dot o (i ^^^ y) (4 ≤ y) (X (15 + 2 * o) i m) (X (16 + 2 * o) i m)

end Job

end VM
end

section -- VM.Stub
--<num (generated by parts.py)

--num>
class VM.Stub : Prop extends MA.Prog where
end

section -- VM.Defs
namespace VM

open Numerics

set_option allowUnsafeReducibility true in
attribute [irreducible] jobInt nodeOp nodeT termSrc termLo termHi termSkip termMat probe weight rowMix

variable {K : Type} [CommRing K]

def res (h : K) (w : ℕ) : K := w * h ^ 55 - 256

noncomputable def data (h : K) : Data K where
  half := h
  chi := maxChi
  legs := maxLegs
  D := bondD
  T t i m j := mk h fun k => res h (entryOf t i m k j)
  g x m n s := if m < legs x ∧ n < legs x then res h (wordG 0 x s m n) + res h (wordG 1 x s m n) * h ^ 55 else 0
  H J x ρ i j m s := if m < legs x then res h (wordH J x s ρ i j m) else 0
  A l u r d := res h (wordA 0 l u r d)
  B l u r d := res h (wordA 1 l u r d)

noncomputable def job (p z j : ℕ) : Job (ZMod p) where
  kind := jobInt j 0
  side := jobInt j 1
  flip := jobInt j 2
  t₁ := jobInt j 3
  n₁ := jobInt j 4
  t₂ := jobInt j 5
  n₂ := jobInt j 6
  op := nodeOp j
  t := nodeT j
  term n c := ⟨termSrc j n c, termLo j n c, termHi j n c, termSkip j n c, fun k l => termMat p z j n c k l⟩
  probe i := probe p z j i
  weight o k l q := weight p z j o k l q
  mix u := rowMix p z u

end VM
end

section -- NET.Evol
/-! The symmetric Trotter product equals `exp(-sH)` modulo `s³`. -/

namespace NET

open CT CT.Jet Finset

noncomputable section

/-- `a + b s + c s²`. -/
@[simps] def sj (a b c : ℝ) : R := ⟨a, b, c, 0, 0, 0, 0, 0, 0, 0, 0, 0⟩

theorem sj_mul (a b c a' b' c' : ℝ) :
    sj a b c * sj a' b' c' = sj (a * a') (a * b' + b * a') (a * c' + b * b' + c * a') := by
  change Jet.mk .. = _
  simp only [sj, mul_zero, zero_mul, add_zero]

theorem sj_add (a b c a' b' c' : ℝ) : sj a b c + sj a' b' c' = sj (a + a') (b + b') (c + c') := by
  change Jet.mk .. = _
  simp only [sj, add_zero]

theorem sj_sub (a b c a' b' c' : ℝ) : sj a b c - sj a' b' c' = sj (a - a') (b - b') (c - c') := by
  change Jet.mk .. = _
  simp only [sj, sub_zero]

theorem const_eq_sj (a : ℝ) : const a = sj a 0 0 := rfl
theorem one_eq_sj : 1 = sj 1 0 0 := rfl

theorem sj_congr {a b c a' b' c' : ℝ} (ha : a = a') (hb : b = b') (hc : c = c') : sj a b c = sj a' b' c' := by
  rw [ha, hb, hc]

theorem sj_sum {ι : Type} (P : Finset ι) (a b c : ι → ℝ) :
    ∑ i ∈ P, sj (a i) (b i) (c i) = sj (∑ i ∈ P, a i) (∑ i ∈ P, b i) (∑ i ∈ P, c i) := by
  induction P using cons_induction with
  --> ⊢ ∑ i ∈ ∅, sj (a i) (b i) (c i) = sj (∑ i ∈ ∅, a i) (∑ i ∈ ∅, b i) (∑ i ∈ ∅, c i)
  | empty => rfl
  --> i : ι;  hi : i ∉ P
  --> ih : ∑ i ∈ P, sj (a i) (b i) (c i) = sj (∑ i ∈ P, a i) (∑ i ∈ P, b i) (∑ i ∈ P, c i)
  --> ⊢ ∑ i ∈ cons i P hi, sj (a i) (b i) (c i) = sj (∑ i ∈ cons i P hi, a i) (∑ i ∈ cons i P hi, b i) (∑ i ∈ cons i P hi, c i)
  | cons i P hi ih => simp only [sum_cons, ih, sj_add]

/-- `exp (c s)`. -/
def ex (c : ℝ) : R := sj 1 c (c ^ 2 / 2)

/-- Split off the hub's scalar so that the rest is near 1, where additive errors are relative ones. -/
noncomputable def bulk : R := ex (-5 / 8) * .const (128 / 257)

theorem ex_zero : ex 0 = 1 := sj_congr rfl rfl (by norm_num)

theorem ex_add (a b : ℝ) : ex (a + b) = ex a * ex b := by
  rw [ex, ex, ex, sj_mul]
  --> ⊢ sj 1 (a + b) ((a + b) ^ 2 / 2) = sj (1 * 1) (1 * b + a * 1) (1 * (b ^ 2 / 2) + a * b + a ^ 2 / 2 * 1)
  apply sj_congr <;> ring

theorem ex_sum {ι : Type} (P : Finset ι) (a : ι → ℝ) : ex (∑ i ∈ P, a i) = ∏ i ∈ P, ex (a i) := by
  induction P using cons_induction with
  --> ⊢ ex (∑ i ∈ ∅, a i) = ∏ i ∈ ∅, ex (a i)
  | empty => exact ex_zero
  --> i : ι;  hi : i ∉ P;  ih : ex (∑ i ∈ P, a i) = ∏ i ∈ P, ex (a i)
  --> ⊢ ex (∑ i ∈ cons i P hi, a i) = ∏ i ∈ cons i P hi, ex (a i)
  | cons i P hi ih => rw [sum_cons, prod_cons, ex_add, ih]

/-- `cosh s` for equal spins and `sinh s` for unequal ones. -/
def hop (differ : Bool) : R := bif differ then sj 0 1 0 else sj 1 0 (1 / 2)

section flip

variable {X : Type} [DecidableEq X]

theorem hop_powerset (φ : Finset X → R) (P S : Finset X) :
    ∑ D ∈ P.powerset, (∏ p ∈ P, hop (p ∈ D)) * φ (symmDiff S D) =
      φ S + sj 0 1 0 * ∑ x ∈ P, φ (symmDiff S {x})
        + sj 0 0 (1 / 2) * ∑ x ∈ P, ∑ y ∈ P, φ (symmDiff (symmDiff S {x}) {y}) := by
  induction P using Finset.induction_on generalizing S with
  --> ⊢ ∑ D ∈ ∅.powerset, (∏ p ∈ ∅, hop (decide (p ∈ D))) * φ (symmDiff S D) = φ S + sj 0 1 0 * ∑ x ∈ ∅, φ (symmDiff S {x}) + sj 0 0 (1 / 2) * ∑ x ∈ ∅, ∑ y ∈ ∅, φ (symmDiff (symmDiff S {x}) {y})
  | empty => simp [show symmDiff S ∅ = S from symmDiff_bot S]
  | insert a P ha ih =>
    --> a : X;  ha : a ∉ P
    --> ih : ∀ (S : Finset X), ∑ D ∈ P.powerset, (∏ p ∈ P, hop (decide (p ∈ D))) * φ (symmDiff S D) = φ S + sj 0 1 0 * ∑ x ∈ P, φ (symmDiff S {x}) + sj 0 0 (1 / 2) * ∑ x ∈ P, ∑ y ∈ P, φ (symmDiff (symmDiff S {x}) {y})
    --> ⊢ ∑ D ∈ (insert a P).powerset, (∏ p ∈ insert a P, hop (decide (p ∈ D))) * φ (symmDiff S D) = φ S + sj 0 1 0 * ∑ x ∈ insert a P, φ (symmDiff S {x}) + sj 0 0 (1 / 2) * ∑ x ∈ insert a P, ∑ y ∈ insert a P, φ (symmDiff (symmDiff S {x}) {y})
    have h0 : ∀ D ∈ P.powerset, (∏ p ∈ insert a P, hop (p ∈ D)) * φ (symmDiff S D) =
        hop false * ((∏ p ∈ P, hop (p ∈ D)) * φ (symmDiff S D)) := fun D hD => by
      --> D : Finset X;  hD : D ∈ P.powerset
      --> ⊢ … = hop false * ((∏ p ∈ P, hop (decide (p ∈ D))) * φ (symmDiff S D))
      rw [prod_insert ha, mul_assoc, decide_eq_false fun h => ha (mem_powerset.1 hD h)]
    have h1 : ∀ D ∈ P.powerset, (∏ p ∈ insert a P, hop (p ∈ insert a D)) * φ (symmDiff S (insert a D)) =
        sj 0 1 0 * ((∏ p ∈ P, hop (p ∈ D)) * φ (symmDiff (symmDiff S {a}) D)) := fun D hD => by
      --> D : Finset X;  hD : D ∈ P.powerset
      --> ⊢ (∏ p ∈ insert a P, hop (decide (p ∈ insert a D))) * φ (symmDiff S (insert a D)) = sj 0 1 0 * ((∏ p ∈ P, hop (decide (p ∈ D))) * φ (symmDiff (symmDiff S {a}) D))
      have : symmDiff {a} D = insert a D :=
        (disjoint_singleton_left.2 fun h => ha (mem_powerset.1 hD h)).symmDiff_eq_sup
      rw [prod_insert ha, mul_assoc, symmDiff_assoc, this, decide_eq_true (mem_insert_self a D)]
      --> ⊢ hop true * ((∏ x ∈ P, hop (decide (x ∈ insert a D))) * φ (symmDiff S (insert a D))) = sj 0 1 0 * ((∏ p ∈ P, hop (decide (p ∈ D))) * φ (symmDiff S (insert a D)))
      congr 2
      --> ⊢ ∏ x ∈ P, hop (decide (x ∈ insert a D)) = ∏ p ∈ P, hop (decide (p ∈ D))
      exact prod_congr rfl fun p hp => by simp [ne_of_mem_of_not_mem hp ha]
    have e0 : hop false = 1 + sj 0 0 (1 / 2) := by simp [hop, one_eq_sj, sj_add]
    have e1 : sj 0 1 0 * sj 0 1 0 = sj 0 0 (1 / 2) + sj 0 0 (1 / 2) := by norm_num [sj_mul, sj_add]
    have e2 : sj 0 1 0 * sj 0 0 (1 / 2) = 0 := by simp [sj_mul, ← const_eq_sj]
    have e3 : sj 0 0 (1 / 2) * sj 0 0 (1 / 2) = 0 := by simp [sj_mul, ← const_eq_sj]
    rw [sum_powerset_insert ha, sum_congr rfl h0, sum_congr rfl h1, ← mul_sum, ← mul_sum, ih, ih, e0]
    --> ⊢ (1 + sj 0 0 (1 / 2)) * (φ S + sj 0 1 0 * ∑ x ∈ P, φ (symmDiff S {x}) + sj 0 0 (1 / 2) * ∑ x ∈ P, ∑ y ∈ P, φ (symmDiff (symmDiff S {x}) {y})) + sj 0 1 0 * (φ (symmDiff S {a}) + sj 0 1 0 * ∑ x ∈ P, φ (symmDiff (symmDiff S {a}) {x}) + sj 0 0 (1 / 2) * ∑ x ∈ P, ∑ y ∈ P, φ (symmDiff (symmDiff (symmDiff S {a}) {x}) {y})) = …
    simp only [sum_insert ha, sum_add_distrib, symmDiff_symmDiff_cancel_right]
    --> ⊢ … = φ S + sj 0 1 0 * (φ (symmDiff S {a}) + ∑ x ∈ P, φ (symmDiff S {x})) + sj 0 0 (1 / 2) * (φ S + ∑ x ∈ P, φ (symmDiff (symmDiff S {a}) {x}) + (∑ x ∈ P, φ (symmDiff (symmDiff S {x}) {a}) + ∑ x ∈ P, ∑ y ∈ P, φ (symmDiff (symmDiff S {x}) {y})))
    rw [sum_congr rfl fun x _ => congrArg φ (symmDiff_right_comm S {x} {a})]
    --> ⊢ … = … + sj 0 0 (1 / 2) * (… + (∑ x ∈ P, φ (symmDiff (symmDiff S {a}) {x}) + …))
    generalize ∑ x ∈ P, φ (symmDiff S {x}) = x1
    --> x1 : R
    --> ⊢ (1 + sj 0 0 (1 / 2)) * (φ S + sj 0 1 0 * x1 + …) + … = φ S + sj 0 1 0 * (φ (symmDiff S {a}) + x1) + …
    generalize ∑ x ∈ P, φ (symmDiff (symmDiff S {a}) {x}) = y1
    --> y1 : R
    --> ⊢ … + sj 0 1 0 * (φ (symmDiff S {a}) + sj 0 1 0 * y1 + …) = … + sj 0 0 (1 / 2) * (φ S + y1 + (y1 + …))
    generalize ∑ x ∈ P, ∑ y ∈ P, φ (symmDiff (symmDiff S {x}) {y}) = x2
    --> x2 : R
    --> ⊢ (1 + sj 0 0 (1 / 2)) * (φ S + sj 0 1 0 * x1 + sj 0 0 (1 / 2) * x2) + … = … + sj 0 0 (1 / 2) * (φ S + y1 + (y1 + x2))
    generalize ∑ x ∈ P, ∑ y ∈ P, φ (symmDiff (symmDiff (symmDiff S {a}) {x}) {y}) = y2
    --> y2 : R  ⊢ … + sj 0 1 0 * (φ (symmDiff S {a}) + sj 0 1 0 * y1 + sj 0 0 (1 / 2) * y2) = …
    linear_combination y1 * e1 + (x1 + y2) * e2 + x2 * e3

variable [Fintype X]

theorem hop_sum (φ : Finset X → R) (S : Finset X) :
    ∑ T : Finset X, (∏ p, hop (decide (p ∈ S) ^^ decide (p ∈ T))) * φ T =
      φ S + sj 0 1 0 * ∑ x, φ (symmDiff S {x})
        + sj 0 0 (1 / 2) * ∑ x, ∑ y, φ (symmDiff (symmDiff S {x}) {y}) := by
  rw [← hop_powerset, powerset_univ, ← (symmDiff_right_involutive S).bijective.sum_comp]
  --> ⊢ ∑ i, (∏ p, hop (decide (p ∈ S) ^^ decide (p ∈ symmDiff S i))) * φ (symmDiff S i) = ∑ D, (∏ p, hop (decide (p ∈ D))) * φ (symmDiff S D)
  refine sum_congr rfl fun D _ => congrArg (· * _) (prod_congr rfl fun p _ => congrArg hop ?_)
  --> D : Finset X;  x✝¹ : D ∈ univ;  p : X;  x✝ : p ∈ univ
  --> ⊢ (decide (p ∈ S) ^^ decide (p ∈ symmDiff S D)) = decide (p ∈ D)
  by_cases h : p ∈ S <;> simp [mem_symmDiff, h]

/-- `-ΣX - V`. -/
def ham (V ψ : Finset X → ℝ) (S : Finset X) : ℝ := -(∑ x, ψ (symmDiff S {x}) + V S * ψ S)

/-- `exp(-sH) ψ`. -/
def evol (V ψ : Finset X → ℝ) (S : Finset X) : R := sj (ψ S) (-ham V ψ S) (ham V (ham V ψ) S / 2)

theorem trotter (V ψ : Finset X → ℝ) (S : Finset X) :
    ex (V S / 2) * ∑ T : Finset X, (∏ p, hop (decide (p ∈ S) ^^ decide (p ∈ T))) * (ex (V T / 2) * const (ψ T))
      = evol V ψ S := by
  have h (T) : ex (V T / 2) * const (ψ T) = sj (ψ T) (V T * ψ T / 2) (V T ^ 2 * ψ T / 8) := by
    rw [ex, const_eq_sj, sj_mul]
    --> ⊢ sj (1 * ψ T) (1 * 0 + V T / 2 * ψ T) (1 * 0 + V T / 2 * 0 + (V T / 2) ^ 2 / 2 * ψ T) = …
    apply sj_congr <;> ring
  simp only [h]
  --> ⊢ ex (V S / 2) * ∑ x, (∏ p, hop (decide (p ∈ S) ^^ decide (p ∈ x))) * sj (ψ x) (V x * ψ x / 2) (V x ^ 2 * ψ x / 8) = evol V ψ S
  simp only [hop_sum, ex, sj_sum, sj_mul, sj_add, evol, ham, sum_neg_distrib, sum_add_distrib, ← sum_div]
  apply sj_congr <;> ring

theorem ham_symm (V φ ψ : Finset X → ℝ) : ∑ S, φ S * ham V ψ S = ∑ S, ψ S * ham V φ S := by
  simp only [ham, mul_neg, sum_neg_distrib, mul_add, sum_add_distrib, mul_sum]
  --> ⊢ -(∑ x, ∑ i, φ x * ψ (symmDiff x {i}) + ∑ x, φ x * (V x * ψ x)) = -(∑ x, ∑ i, ψ x * φ (symmDiff x {i}) + ∑ x, ψ x * (V x * φ x))
  congr 2
  --> ⊢ ∑ x, ∑ i, φ x * ψ (symmDiff x {i}) = ∑ x, ∑ i, ψ x * φ (symmDiff x {i})
  · rw [sum_comm, sum_comm (s := (univ : Finset (Finset X)))]
    --> ⊢ ∑ y, ∑ x, φ x * ψ (symmDiff x {y}) = ∑ y, ∑ x, ψ x * φ (symmDiff x {y})
    refine sum_congr rfl fun x _ => ?_
    --> x : X;  x✝ : x ∈ univ  ⊢ ∑ x_1, φ x_1 * ψ (symmDiff x_1 {x}) = ∑ x_1, ψ x_1 * φ (symmDiff x_1 {x})
    rw [← (symmDiff_left_involutive {x}).bijective.sum_comp]
    --> ⊢ ∑ i, φ (symmDiff i {x}) * ψ (symmDiff (symmDiff i {x}) {x}) = ∑ x_1, ψ x_1 * φ (symmDiff x_1 {x})
    simp only [symmDiff_symmDiff_cancel_right, mul_comm]
  --> ⊢ ∑ x, φ x * (V x * ψ x) = ∑ x, ψ x * (V x * φ x)
  · exact sum_congr rfl fun S _ => by ring

def Parity (p : ℝ) (ψ : Finset X → ℝ) : Prop := ∀ S, ψ Sᶜ = p * ψ S

theorem Parity.ham {p : ℝ} {V ψ : Finset X → ℝ} (h : Parity p ψ) (hV : ∀ S, V Sᶜ = V S) :
    Parity p (ham V ψ) := fun S => by
  --> ⊢ NET.ham V ψ Sᶜ = p * NET.ham V ψ S
  have hc (x : X) : symmDiff Sᶜ {x} = (symmDiff S {x})ᶜ := by
    simp only [← hnot_eq_compl, ← top_symmDiff, symmDiff_assoc]
  simp only [NET.ham, hc, h _, hV, ← mul_sum]
  --> ⊢ -(p * ∑ i, ψ (symmDiff S {i}) + V S * (p * ψ S)) = p * -(∑ i, ψ (symmDiff S {i}) + V S * ψ S)
  ring

theorem Parity.orth {p q : ℝ} {φ ψ : Finset X → ℝ} (hφ : Parity p φ) (hψ : Parity q ψ) (h : p * q = -1) :
    ∑ S, φ S * ψ S = 0 := by
  have := compl_bijective.sum_comp fun S => φ S * ψ S
  --> this : ∑ i, φ iᶜ * ψ iᶜ = ∑ i, φ i * ψ i
  simp only [hφ _, hψ _, mul_mul_mul_comm p, h, ← mul_sum] at this
  --> this : -1 * ∑ i, φ i * ψ i = ∑ i, φ i * ψ i
  linarith

theorem sum_evol (V φ ψ : Finset X → ℝ) : ∑ S, const (φ S) * evol V ψ S =
    sj (∑ S, φ S * ψ S) (-∑ S, φ S * ham V ψ S) ((∑ S, φ S * ham V (ham V ψ) S) / 2) := by
  simp only [evol, const_eq_sj, sj_mul, sj_sum, zero_mul, add_zero, mul_neg, sum_neg_distrib, sum_div,
    mul_div_assoc, neg_zero]

theorem Parity.sum_evol {p q : ℝ} {V φ ψ : Finset X → ℝ} (hφ : Parity p φ) (hψ : Parity q ψ) (h : p * q = -1)
    (hV : ∀ S, V Sᶜ = V S) : ∑ S, const (φ S) * evol V ψ S = 0 := by
  rw [NET.sum_evol, hφ.orth hψ h, hφ.orth (hψ.ham hV) h, hφ.orth ((hψ.ham hV).ham hV) h, neg_zero, zero_div]
  --> ⊢ sj 0 0 0 = 0
  rfl

end flip

variable {m n : ℕ} [NeZero m] [NeZero n]

def pot (S : Finset (ZMod m × ZMod n)) : ℝ :=
  ∑ x, (23 / 100 * (if (x ∈ S ↔ x + (1, 0) ∈ S) then 1 else -1)
    + 17 / 100 * (if (x ∈ S ↔ x + (0, 1) ∈ S) then 1 else -1))

theorem pot_compl (S : Finset (ZMod m × ZMod n)) : pot Sᶜ = pot S := by
  simp only [pot, mem_compl, not_iff_not]

theorem ham_pot : ham pot = KT.Hop m n := by
  ext ψ S
  --> ψ : Finset (ZMod m × ZMod n) → ℝ;  S : Finset (ZMod m × ZMod n)  ⊢ ham pot ψ S = KT.Hop m n ψ S
  rw [KT.Hop, sum_add_distrib, ← sum_mul]
  --> ⊢ ham pot ψ S = -(∑ x, ψ (symmDiff S {x}) + (∑ i, ((23 / 100 * if i ∈ S ↔ i + (1, 0) ∈ S then 1 else -1) + 17 / 100 * if i ∈ S ↔ i + (0, 1) ∈ S then 1 else -1)) * ψ S)
  rfl

/-- `⟨ψ|exp(-sH)|ψ⟩`. -/
def moments (ψ : Finset (ZMod m × ZMod n) → ℝ) : R :=
  sj (∑ S, ψ S ^ 2) (-∑ S, ψ S * KT.Hop m n ψ S) ((∑ S, KT.Hop m n ψ S ^ 2) / 2)

theorem sum_evol_self (ψ : Finset (ZMod m × ZMod n) → ℝ) : ∑ S, const (ψ S) * evol pot ψ S = moments ψ := by
  rw [sum_evol, ham_symm pot ψ (ham pot ψ)]
  --> ⊢ sj (∑ S, ψ S * ψ S) (-∑ S, ψ S * ham pot ψ S) ((∑ S, ham pot ψ S * ham pot ψ S) / 2) = moments ψ
  simp only [moments, ham_pot, sq]

theorem sandwich {ψ φ : Finset (ZMod m × ZMod n) → ℝ} (hψ : Parity 1 ψ) (hφ : Parity (-1) φ) :
    ∑ S, ∑ T, (∏ p, hop (decide (p ∈ S) ^^ decide (p ∈ T))) *
      (ex (pot S / 2) * (const (ψ S) + e * const (φ S)) * (ex (pot T / 2) * (const (ψ T) + f * const (φ T))))
      = moments ψ + e * f * moments φ := by
  trans ∑ S, (const (ψ S) * evol pot ψ S + e * f * (const (φ S) * evol pot φ S)
    + e * (const (φ S) * evol pot ψ S) + f * (const (ψ S) * evol pot φ S))
  --> ⊢ … = ∑ S, (const (ψ S) * evol pot ψ S + e * f * (const (φ S) * evol pot φ S) + e * (const (φ S) * evol pot ψ S) + f * (const (ψ S) * evol pot φ S))
  · refine sum_congr rfl fun S _ => ?_
    --> S : Finset (ZMod m × ZMod n);  x✝ : S ∈ univ  ⊢ … = … + f * (const (ψ S) * evol pot φ S)
    simp only [← trotter, mul_sum, ← sum_add_distrib]
    exact sum_congr rfl fun T _ => by ring
  --> ⊢ ∑ S, (const (ψ S) * evol pot ψ S + e * f * (const (φ S) * evol pot φ S) + e * (const (φ S) * evol pot ψ S) + f * (const (ψ S) * evol pot φ S)) = moments ψ + e * f * moments φ
  · simp only [sum_add_distrib, ← mul_sum, sum_evol_self, hψ.sum_evol hφ (one_mul _) pot_compl,
      hφ.sum_evol hψ (mul_one _) pot_compl, mul_zero, add_zero]

end

end NET
end

section -- NET.Model
/-! The double layer of any nearest-neighbour hidden-variable ansatz generates the moments of `H`. -/

namespace NET

open CT CT.Jet Finset

noncomputable section

variable {K X T J h v : Type} [CommRing K] [Fintype X] [DecidableEq X] [Fintype T] [Fintype J] [Fintype h]
  [Fintype v] {m n : ℕ} [NeZero m] [NeZero n]

def State (p : ℝ) (ψ : Finset (ZMod m × ZMod n) → ℝ) : Prop :=
  Parity p ψ ∧ ∀ a S, ψ (S.image (· + a)) = ψ S

/-- All that the final theorem needs to know about the hub. -/
def IsHub (a : h → v → h → v → R) (z : R) : Prop :=
  ∀ (m n : ℕ) [NeZero m] [NeZero n], ∃ ψ φ : Finset (ZMod m × ZMod n) → ℝ, State 1 ψ ∧ State (-1) φ ∧
    torus a m n = (z * ex (-2 / 5)) ^ (m * n) * (moments ψ + e * f * moments φ)

theorem pow_eq_prod (z : K) : z ^ (m * n) = ∏ _p : ZMod m × ZMod n, z := by
  simp

theorem IsHub.mul {a : h → v → h → v → R} {z : R} (H : IsHub a z) (c : R) :
    IsHub (fun l u r d => c * a l u r d) (c * z) := fun m n _ _ => by
  --> ⊢ ∃ ψ φ, State 1 ψ ∧ State (-1) φ ∧ torus (fun l u r d => c * a l u r d) m n = (c * z * ex (-2 / 5)) ^ (m * n) * (moments ψ + e * f * moments φ)
  obtain ⟨ψ, φ, hψ, hφ, H⟩ := H m n
  --> ψ φ : Finset (ZMod m × ZMod n) → ℝ;  hψ : State 1 ψ;  hφ : State (-1) φ
  --> H : torus a m n = (z * ex (-2 / 5)) ^ (m * n) * (moments ψ + e * f * moments φ)
  refine ⟨ψ, φ, hψ, hφ, ?_⟩
  --> ⊢ torus (fun l u r d => c * a l u r d) m n = (c * z * ex (-2 / 5)) ^ (m * n) * (moments ψ + e * f * moments φ)
  rw [mul_assoc c, mul_pow c, mul_assoc, ← H]
  --> ⊢ torus (fun l u r d => c * a l u r d) m n = c ^ (m * n) * torus a m n
  simp only [torus, prod_mul_distrib, ← pow_eq_prod, mul_sum]

theorem bond_sum [AddCommGroup X] (a b : X → h → K) (c : X) :
    ∏ p, ∑ l, b p l * a (p + c) l = ∑ i : X → h, ∏ p, a p (i (p - c)) * b p (i p) := by
  rw [Fintype.prod_sum]
  --> ⊢ ∑ x, ∏ i, b i (x i) * a (i + c) (x i) = ∑ i, ∏ p, a p (i (p - c)) * b p (i p)
  refine sum_congr rfl fun i _ => ?_
  --> i : X → h;  x✝ : i ∈ univ
  --> ⊢ ∏ i_1, b i_1 (i i_1) * a (i_1 + c) (i i_1) = ∏ p, a p (i (p - c)) * b p (i p)
  rw [prod_mul_distrib, prod_mul_distrib, mul_comm, ← Equiv.prod_comp (.addRight c) fun p => a p (i (p - c))]
  --> ⊢ (∏ x, a (x + c) (i x)) * ∏ x, b x (i x) = (∏ i_1, a ((Equiv.addRight c) i_1) (i ((Equiv.addRight c) i_1 - c))) * ∏ x, b x (i x)
  simp only [Equiv.coe_addRight, add_sub_cancel_right]

theorem torus_factor (W : T → K) (Gl Gr : T → h → K) (Gu Gd : T → v → K) :
    torus (fun l u r d => ∑ t, W t * (Gl t l * Gu t u * Gr t r * Gd t d)) m n =
      ∑ t : ZMod m × ZMod n → T, ∏ p, W (t p) *
        ((∑ l, Gr (t p) l * Gl (t (p + (1, 0))) l) * ∑ u, Gd (t p) u * Gu (t (p + (0, 1))) u) := by
  simp only [torus, Fintype.prod_sum]
  --> ⊢ ∑ x, ∑ x_1, ∑ x_2, ∏ i, W (x_2 i) * (Gl (x_2 i) (x (i - (1, 0))) * Gu (x_2 i) (x_1 (i - (0, 1))) * Gr (x_2 i) (x i) * Gd (x_2 i) (x_1 i)) = …
  rw [sum_congr rfl fun _ _ => sum_comm, sum_comm]
  --> ⊢ ∑ y, ∑ x, ∑ x_1, ∏ i, W (y i) * (Gl (y i) (x (i - (1, 0))) * Gu (y i) (x_1 (i - (0, 1))) * Gr (y i) (x i) * Gd (y i) (x_1 i)) = …
  refine sum_congr rfl fun t _ => ?_
  --> t : ZMod m × ZMod n → T;  x✝ : t ∈ univ
  --> ⊢ ∑ x, ∑ x_1, ∏ i, W (t i) * (Gl (t i) (x (i - (1, 0))) * Gu (t i) (x_1 (i - (0, 1))) * Gr (t i) (x i) * Gd (t i) (x_1 i)) = …
  rw [prod_mul_distrib, prod_mul_distrib, bond_sum (fun p => Gl (t p)), bond_sum (fun p => Gu (t p)), sum_mul_sum]
  --> ⊢ … = (∏ x, W (t x)) * ∑ i, ∑ j, (∏ p, Gl (t p) (i (p - (1, 0))) * Gr (t p) (i p)) * ∏ p, Gu (t p) (j (p - (0, 1))) * Gd (t p) (j p)
  simp only [mul_sum, ← prod_mul_distrib]
  --> ⊢ … = ∑ x, ∑ x_1, ∏ x_2, W (t x_2) * (Gl (t x_2) (x (x_2 - (1, 0))) * Gr (t x_2) (x x_2) * (Gu (t x_2) (x_1 (x_2 - (0, 1))) * Gd (t x_2) (x_1 x_2)))
  exact sum_congr rfl fun i _ => sum_congr rfl fun j _ => prod_congr rfl fun p _ => by ring

theorem sum_fun_prod (F : (X → T × J) → K) : ∑ t, F t = ∑ a : X → T, ∑ b : X → J, F fun p => (a p, b p) := by
  rw [← Fintype.sum_prod_type']
  --> ⊢ ∑ t, F t = ∑ x, F fun p => (x.1 p, x.2 p)
  exact Fintype.sum_equiv (Equiv.arrowProdEquivProdArrow ..) _ _ fun _ => rfl

theorem sum_fun_bool (F : (X → Bool) → K) : ∑ t, F t = ∑ S : Finset X, F fun p => p ∈ S :=
  (Function.Bijective.sum_comp (e := fun (S : Finset X) p => decide (p ∈ S))
    ⟨fun S T h => by ext p; simpa using congrFun h p, fun t => ⟨univ.filter (t ·), by simp⟩⟩ F).symm

def sg (σ : Bool) : ℝ := bif σ then -1 else 1

/-- Each site has a spin and a hidden variable in `J`.  The first argument of a kernel says whether the spins differ. -/
structure Model (J : Type) where
  (A B : J → ℝ)
  (Kx Ky : Bool → J → J → ℝ)

def bond (c : ℝ) (k : Bool → J → J → ℝ) (a b : Bool × J) : R :=
  const (k (a.1 ^^ b.1) a.2 b.2) * ex (bif a.1 ^^ b.1 then -c else 0)

omit [Fintype J] in
theorem bond_eq (c : ℝ) (k : Bool → J → J → ℝ) (p q : Prop) [Decidable p] [Decidable q] (i j : J) :
    bond c k (p, i) (q, j) = const (k (p ^^ q) i j) * (ex (-c / 2) * ex (c * (if (p ↔ q) then 1 else -1) / 2)) := by
  rw [bond, ← ex_add]
  --> ⊢ const (k ((decide p, i).1 ^^ (decide q, j).1) (decide p, i).2 (decide q, j).2) * ex (bif (decide p, i).1 ^^ (decide q, j).1 then -c else 0) = … * ex (-c / 2 + (c * if p ↔ q then 1 else -1) / 2)
  congr 2
  --> ⊢ (bif (decide p, i).1 ^^ (decide q, j).1 then -c else 0) = -c / 2 + (c * if p ↔ q then 1 else -1) / 2
  by_cases hp : p <;> by_cases hq : q <;> simp [hp, hq] <;> ring

namespace Model

variable (P : Model J)

def site (ε : R) (a : Bool × J) : R := const (P.A a.2) + ε * const (sg a.1 * P.B a.2)

def amp (ε : R) (S : Finset (ZMod m × ZMod n)) : R :=
  ∑ j : ZMod m × ZMod n → J, ∏ p, P.site ε (p ∈ S, j p) *
    (const (P.Kx (decide (p ∈ S) ^^ decide (p + (1, 0) ∈ S)) (j p) (j (p + (1, 0)))) *
      const (P.Ky (decide (p ∈ S) ^^ decide (p + (0, 1) ∈ S)) (j p) (j (p + (0, 1)))))

theorem amp_compl (ε : R) (S : Finset (ZMod m × ZMod n)) : P.amp ε Sᶜ = P.amp (-ε) S := by
  have h (σ j) : P.site ε (!σ, j) = P.site (-ε) (σ, j) := by
    cases σ <;> simp [site, sg, Jet.const_neg]
  simp only [amp, mem_compl, decide_not, Bool.not_xor_not, h]

theorem amp_image (ε : R) (a : ZMod m × ZMod n) (S : Finset (ZMod m × ZMod n)) :
    P.amp ε (S.image (· + a)) = P.amp ε S := by
  refine Fintype.sum_equiv (Equiv.arrowCongr (Equiv.addRight a).symm (.refl J)) _ _ fun j => ?_
  --> j : ZMod m × ZMod n → J  ⊢ (long)
  rw [← Equiv.prod_comp (.addRight a)]
  simp only [Equiv.coe_addRight, add_right_comm _ a, (add_left_injective a).mem_finset_image]
  rfl

theorem amp_affine (S : Finset (ZMod m × ZMod n)) :
    ∃ a b : ℝ, ∀ ε : R, ε ^ 2 = 0 → P.amp ε S = const a + ε * const b := by
  let Q (F : R → R) : Prop := ∃ a b : ℝ, ∀ ε : R, ε ^ 2 = 0 → F ε = const a + ε * const b
  have hc (a : ℝ) : Q fun _ => const a := ⟨a, 0, by simp⟩
  --> hc : ∀ (a : ℝ), Q fun x => const a
  have ha : ∀ F G, Q F → Q G → Q (F + G) := fun F G ⟨a, b, h⟩ ⟨c, d, k⟩ => ⟨a + c, b + d, fun ε hε => by
    --> F G : R → R;  x✝¹ : Q F;  x✝ : Q G;  a b : ℝ;  h : ∀ (ε : R), ε ^ 2 = 0 → F ε = const a + ε * const b
    --> c d : ℝ;  k : ∀ (ε : R), ε ^ 2 = 0 → G ε = const c + ε * const d;  ε : R;  hε : ε ^ 2 = 0
    --> ⊢ (F + G) ε = const (a + c) + ε * const (b + d)
    simp only [Pi.add_apply, h ε hε, k ε hε, Jet.const_add]
    --> ⊢ const a + ε * const b + (const c + ε * const d) = const a + const c + ε * (const b + const d)
    ring⟩
  have hm : ∀ F G, Q F → Q G → Q (F * G) := fun F G ⟨a, b, h⟩ ⟨c, d, k⟩ => ⟨a * c, a * d + b * c, fun ε hε => by
    --> F G : R → R;  x✝¹ : Q F;  x✝ : Q G;  a b : ℝ;  h : ∀ (ε : R), ε ^ 2 = 0 → F ε = const a + ε * const b
    --> c d : ℝ;  k : ∀ (ε : R), ε ^ 2 = 0 → G ε = const c + ε * const d;  ε : R;  hε : ε ^ 2 = 0
    --> ⊢ (F * G) ε = const (a * c) + ε * const (a * d + b * c)
    simp only [Pi.mul_apply, h ε hε, k ε hε, Jet.const_add, Jet.const_mul]
    --> ⊢ (const a + ε * const b) * (const c + ε * const d) = const a * const c + ε * (const a * const d + const b * const c)
    linear_combination const b * const d * hε⟩
  change Q fun ε => P.amp ε S
  unfold amp
  --> ⊢ Q fun ε => ∑ j, ∏ p, P.site ε (decide (p ∈ S), j p) * (const (P.Kx (decide (p ∈ S) ^^ decide (p + (1, 0) ∈ S)) (j p) (j (p + (1, 0)))) * const (P.Ky (decide (p ∈ S) ^^ decide (p + (0, 1) ∈ S)) (j p) (j (p + (0, 1)))))
  rw [← sum_fn]
  --> ⊢ Q (∑ c, fun ε => ∏ p, P.site ε (decide (p ∈ S), c p) * (const (P.Kx … (c p) (c (p + (1, 0)))) * const (P.Ky … (c p) (c (p + (0, 1))))))
  refine sum_induction _ Q ha (hc 0) fun j _ => ?_
  --> j : ZMod m × ZMod n → J;  x✝ : j ∈ univ
  --> ⊢ Q fun ε => ∏ p, P.site ε (decide (p ∈ S), j p) * (const (P.Kx … (j p) (j (p + (1, 0)))) * const (P.Ky … (j p) (j (p + (0, 1)))))
  rw [← prod_fn]
  --> ⊢ Q (∏ c, fun ε => P.site ε (decide (c ∈ S), j c) * (const (P.Kx (decide (c ∈ S) ^^ decide (c + (1, 0) ∈ S)) (j c) (j (c + (1, 0)))) * const (P.Ky (decide (c ∈ S) ^^ decide (c + (0, 1) ∈ S)) (j c) (j (c + (0, 1))))))
  exact prod_induction _ Q hm (hc 1) fun p _ => hm _ _ ⟨_, _, fun _ _ => rfl⟩ (hm _ _ (hc _) (hc _))

theorem amp_states : ∃ ψ φ : Finset (ZMod m × ZMod n) → ℝ, State 1 ψ ∧ State (-1) φ ∧
    ∀ S, ∀ ε : R, ε ^ 2 = 0 → P.amp ε S = const (ψ S) + ε * const (φ S) := by
  choose ψ φ H using P.amp_affine (m := m) (n := n)
  --> ψ φ : Finset (ZMod m × ZMod n) → ℝ
  --> H : ∀ (S : Finset (ZMod m × ZMod n)) (ε : R), ε ^ 2 = 0 → P.amp ε S = const (ψ S) + ε * const (φ S)
  have key {a b c d : ℝ} (h : const a + e * const b = const c + e * const d) : a = c ∧ b = d :=
    ⟨by simpa using congrArg c000 h, by simpa using congrArg c010 h⟩
  have h1 (S) : ψ Sᶜ = 1 * ψ S ∧ φ Sᶜ = -1 * φ S := key <| by
    --> S : Finset (ZMod m × ZMod n)
    --> ⊢ const (ψ Sᶜ) + e * const (φ Sᶜ) = const (1 * ψ S) + e * const (-1 * φ S)
    rw [← H _ _ e_sq, amp_compl, H _ _ (by rw [neg_sq, e_sq])]
    --> ⊢ const (ψ S) + -e * const (φ S) = const (1 * ψ S) + e * const (-1 * φ S)
    simp [Jet.const_neg]
  have h2 (a S) : ψ (image (· + a) S) = ψ S ∧ φ (image (· + a) S) = φ S := key <| by
    --> a : ZMod m × ZMod n;  S : Finset (ZMod m × ZMod n)
    --> ⊢ const (ψ (image (fun x => x + a) S)) + e * const (φ (image (fun x => x + a) S)) = const (ψ S) + e * const (φ S)
    rw [← H _ _ e_sq, amp_image, H _ _ e_sq]
  exact ⟨ψ, φ, ⟨fun S => (h1 S).1, fun a S => (h2 a S).1⟩, ⟨fun S => (h1 S).2, fun a S => (h2 a S).2⟩, H⟩

/-- `t.1` is the state of a site in the ket, and `t.2` in the bra. -/
theorem isHub (Gl Gr : (Bool × J) × Bool × J → h → R) (Gu Gd : (Bool × J) × Bool × J → v → R)
    (hx : ∀ t t', ∑ l, Gr t l * Gl t' l = bond (23 / 100) P.Kx t.1 t'.1 * bond (23 / 100) P.Kx t.2 t'.2)
    (hy : ∀ t t', ∑ u, Gd t u * Gu t' u = bond (17 / 100) P.Ky t.1 t'.1 * bond (17 / 100) P.Ky t.2 t'.2) :
    IsHub (fun l u r d => ∑ t : (Bool × J) × Bool × J,
      hop (t.1.1 ^^ t.2.1) * P.site e t.1 * P.site f t.2 * (Gl t l * Gu t u * Gr t r * Gd t d)) 1 := by
  intro m n _ _
  --> m n : ℕ
  --> ⊢ ∃ ψ φ, State 1 ψ ∧ State (-1) φ ∧ torus … m n = (1 * ex (-2 / 5)) ^ (m * n) * (moments ψ + e * f * moments φ)
  obtain ⟨ψ, φ, hψ, hφ, H⟩ := P.amp_states (m := m) (n := n)
  --> ψ φ : Finset (ZMod m × ZMod n) → ℝ;  hψ : State 1 ψ;  hφ : State (-1) φ
  --> H : ∀ (S : Finset (ZMod m × ZMod n)) (ε : R), ε ^ 2 = 0 → P.amp ε S = const (ψ S) + ε * const (φ S)
  refine ⟨ψ, φ, hψ, hφ, ?_⟩
  --> ⊢ torus (fun l u r d => ∑ t, hop (t.1.1 ^^ t.2.1) * P.site e t.1 * P.site f t.2 * (Gl t l * Gu t u * Gr t r * Gd t d)) m n = (1 * ex (-2 / 5)) ^ (m * n) * (moments ψ + e * f * moments φ)
  rw [torus_factor, ← sandwich hψ.1 hφ.1, sum_fun_prod, sum_fun_prod, sum_fun_bool, mul_sum]
  refine sum_congr rfl fun S _ => ?_
  --> S : Finset (ZMod m × ZMod n);  x✝ : S ∈ univ  ⊢ (long)
  rw [sum_comm, sum_fun_prod, sum_fun_bool, mul_sum]
  refine sum_congr rfl fun T _ => ?_
  --> T : Finset (ZMod m × ZMod n);  x✝ : T ∈ univ  ⊢ (long)
  rw [← H _ _ e_sq, ← H _ _ f_sq, amp, amp, show (-2 / 5 : ℝ) =
    -(23 / 100) / 2 + -(23 / 100) / 2 + -(17 / 100) / 2 + -(17 / 100) / 2 by norm_num]
  simp only [hx, hy, mul_sum]
  refine sum_congr rfl fun j _ => ?_
  --> j : ZMod m × ZMod n → J;  x✝ : j ∈ univ  ⊢ (long)
  simp only [sum_mul, mul_sum]
  refine sum_congr rfl fun i _ => ?_
  --> i : ZMod m × ZMod n → J;  x✝ : i ∈ univ  ⊢ (long)
  simp only [pow_eq_prod, pot, sum_div, ex_sum, ← prod_mul_distrib]
  refine prod_congr rfl fun p _ => ?_
  --> p : ZMod m × ZMod n;  x✝ : p ∈ univ  ⊢ (long)
  simp only [bond_eq, add_div, ex_add]
  ring

end Model

end

end NET
end

section -- NET.Hub
/-! The hub of the conditional PEPS.  `ρ` says that the bra and ket spins differ.
A raw leg state is `(μ, i, j)`: spin-flip parity, ket index, bra index. -/

namespace NET

open CT CT.Jet Finset

noncomputable section

structure Peps (ι κ : Type) where
  (A B : ι → κ → ι → κ → ℝ)
  kx : ι → ℝ
  ky : κ → ℝ

variable {ι κ h v : Type}

def Peps.core (P : Peps ι κ) (ρ : Bool) (l : Bool × ι × ι) (u : Bool × κ × κ) (r : Bool × ι × ι)
    (d : Bool × κ × κ) : R :=
  let ket (T : ι → κ → ι → κ → ℝ) := const (T l.2.1 u.2.1 r.2.1 d.2.1)
  let bra (T : ι → κ → ι → κ → ℝ) := const (T l.2.2 u.2.2 r.2.2 d.2.2)
  bif l.1 ^^ u.1 ^^ r.1 ^^ d.1 then e * ket P.B * bra P.A + const (sg ρ) * f * ket P.A * bra P.B
  else ket P.A * bra P.A + const (sg ρ) * e * f * ket P.B * bra P.B

/-- `(1 ± p p')/2` or `(p' ± p)/2`, with `p = k exp(-cs)`. -/
def gram (c k k' : ℝ) (μ δ : Bool) : R :=
  bif δ then const ((k' + sg μ * k) / 2) * ex (-c) else const (1 / 2) + const (sg μ * k * k' / 2) * ex (-2 * c)

variable [DecidableEq ι] [DecidableEq κ] [Fintype h] [Fintype v]

/-- Any leg basis `h` will do. -/
def Leg (c : ℝ) (k : ι → ℝ) (G : Bool → Bool × ι × ι → h → R) : Prop :=
  ∀ ρ ρ' a b, ∑ l, G ρ a l * G ρ' b l = if a = b then gram c (k a.2.1) (k a.2.2) a.1 (ρ ^^ ρ') else 0

def spinLeg (G : Bool → Bool × ι × ι → h → R) (σ τ : Bool) (i j : ι) (l : h) : R :=
  ∑ μ, const (sg (σ && μ)) * G (σ ^^ τ) (μ, i, j) l

def kern (k : ι → ℝ) (δ : Bool) (i j : ι) : ℝ := if i = j then (bif δ then k i else 1) else 0

theorem gram_sum (c k k' : ℝ) (a b : Bool) : gram c k k' false (a ^^ b) + const (sg a) * gram c k k' true (a ^^ b) =
    const (bif a then k else 1) * ex (bif a then -c else 0) *
      (const (bif b then k' else 1) * ex (bif b then -c else 0)) := by
  cases a <;> cases b <;>
    simp only [gram, sg, Bool.xor_false, Bool.xor_true, Bool.not, cond, ex, const_eq_sj, sj_mul, sj_add] <;>
    apply sj_congr <;> ring

theorem Leg.spin {c : ℝ} {k : ι → ℝ} {G : Bool → Bool × ι × ι → h → R} (H : Leg c k G) (σ τ σ' τ' : Bool)
    (i j i' j' : ι) : ∑ l, spinLeg G σ τ i j l * spinLeg G σ' τ' i' j' l =
      bond c (kern k) (σ, i) (σ', i') * bond c (kern k) (τ, j) (τ', j') := by
  simp only [spinLeg, Fintype.sum_bool, add_mul, mul_add, mul_mul_mul_comm (const _) (G _ _ _), sum_add_distrib,
    ← mul_sum, H _ _ _ _, bond, kern]
  by_cases hi : i = i'
  --> hi : i = i'  ⊢ (long)
  · by_cases hj : j = j'
    --> hj : j = j'  ⊢ (long)
    · rw [if_pos hi, if_pos hj, ← gram_sum]
      cases σ <;> cases σ' <;> simp [hi, hj, sg, Jet.const_neg, add_comm]
    --> hj : ¬j = j'  ⊢ (long)
    · simp [hj]
  --> hi : ¬i = i'  ⊢ (long)
  · simp [hi]

variable [Fintype ι] [Fintype κ]

def Peps.hub (P : Peps ι κ) (Gx : Bool → Bool × ι × ι → h → R) (Gy : Bool → Bool × κ × κ → v → R)
    (l : h) (u : v) (r : h) (d : v) : R :=
  ∑ ρ, ∑ a, ∑ b, ∑ c, ∑ g, hop ρ * P.core ρ a b c g * (Gx ρ a l * Gy ρ b u * Gx ρ c r * Gy ρ g d)

/-- Use `IsHub.mul` for the normalisation. -/
theorem Peps.isHub (P : Peps ι κ) {Gx : Bool → Bool × ι × ι → h → R} {Gy : Bool → Bool × κ × κ → v → R}
    (hx : Leg (23 / 100) P.kx Gx) (hy : Leg (17 / 100) P.ky Gy) : IsHub (P.hub Gx Gy) (const (1 / 2)) := by
  let M : Model (ι × κ × ι × κ) := ⟨fun (l, u, r, d) => P.A l u r d, fun (l, u, r, d) => P.B l u r d,
    fun δ a b => kern P.kx δ a.2.2.1 b.1, fun δ a b => kern P.ky δ a.2.2.2 b.2.1⟩
  have H := (M.isHub (fun (a, b) => spinLeg Gx a.1 b.1 a.2.1 b.2.1) (fun (a, b) => spinLeg Gx a.1 b.1 a.2.2.2.1 b.2.2.2.1)
    (fun (a, b) => spinLeg Gy a.1 b.1 a.2.2.1 b.2.2.1) (fun (a, b) => spinLeg Gy a.1 b.1 a.2.2.2.2 b.2.2.2.2)
    (fun _ _ => hx.spin ..) fun _ _ => hy.spin ..).mul (const (1 / 2))
  rw [mul_one] at H
  convert H using 1
  funext l u r d
  --> l : h;  u : v;  r : h;  d : v  ⊢ (long)
  have half (x y : R) (h : x + x = y) : x = const (1 / 2) * y := by
    rw [← h, mul_add, ← add_mul, ← Jet.const_add, add_halves, Jet.const_one, one_mul]
  let I := (ι × ι) × (κ × κ) × (ι × ι) × κ × κ
  let e1 : I × Bool × Bool × Bool × Bool × Bool ≃ Bool × (Bool × ι × ι) × (Bool × κ × κ) × (Bool × ι × ι) × Bool × κ × κ :=
    ⟨fun ((a, b, c, d), ρ, p, q, r, t) => (ρ, (p, a), (q, b), (r, c), t, d),
      fun (ρ, (p, a), (q, b), (r, c), t, d) => ((a, b, c, d), ρ, p, q, r, t), fun _ => rfl, fun _ => rfl⟩
  let e2 : I × Bool × Bool ≃ (Bool × ι × κ × ι × κ) × Bool × ι × κ × ι × κ :=
    ⟨fun ((a, b, c, d), σ, τ) => ((σ, a.1, b.1, c.1, d.1), τ, a.2, b.2, c.2, d.2),
      fun ((σ, a, b, c, d), τ, p, q, r, t) => (((a, p), (b, q), (c, r), d, t), σ, τ), fun _ => rfl, fun _ => rfl⟩
  apply half
  simp only [hub, ← Fintype.sum_prod_type']
  rw [← e1.sum_comp, ← e2.sum_comp, Fintype.sum_prod_type (α₁ := I), Fintype.sum_prod_type (α₁ := I),
    ← sum_add_distrib]
  refine sum_congr rfl fun ((a, a'), (b, b'), (c, c'), g, g') _ => ?_
  --> x✝¹ : I;  a a' : ι;  b b' : κ;  c c' : ι;  g g' : κ;  x✝ : ((a, a'), (b, b'), (c, c'), g, g') ∈ univ
  --> ⊢ (long)
  simp only [Fintype.sum_prod_type, e1, e2, Equiv.coe_fn_mk, M, Model.site, Jet.const_mul]
  simp only [Fintype.sum_bool, core, spinLeg, sg, Bool.xor_false, Bool.xor_true, Bool.and, Bool.not, cond,
    Jet.const_neg, Jet.const_one]
  ring

/-! Ways to make a `Leg`. -/

omit [Fintype ι] in
theorem Leg.rotate [DecidableEq h] {c : ℝ} {k : ι → ℝ} {G : Bool → Bool × ι × ι → h → R} (H : Leg c k G)
    (O : h → v → R) (hO : ∀ l r, ∑ u, O l u * O r u = if l = r then 1 else 0) :
    Leg c k fun ρ a u => ∑ l, G ρ a l * O l u := fun ρ ρ' a b => by
  --> ⊢ ∑ l, (fun ρ a u => ∑ l, G ρ a l * O l u) ρ a l * (fun ρ a u => ∑ l, G ρ a l * O l u) ρ' b l = if a = b then gram c (k a.2.1) (k a.2.2) a.1 (ρ ^^ ρ') else 0
  simp only [← H ρ ρ' a b, sum_mul_sum]
  --> ⊢ ∑ x, ∑ i, ∑ j, G ρ a i * O i x * (G ρ' b j * O j x) = ∑ l, G ρ a l * G ρ' b l
  rw [sum_comm]
  --> ⊢ ∑ y, ∑ x, ∑ j, G ρ a y * O y x * (G ρ' b j * O j x) = ∑ l, G ρ a l * G ρ' b l
  refine sum_congr rfl fun l _ => ?_
  --> l : h;  x✝ : l ∈ univ  ⊢ ∑ x, ∑ j, G ρ a l * O l x * (G ρ' b j * O j x) = G ρ a l * G ρ' b l
  rw [sum_comm]
  --> ⊢ ∑ y, ∑ x, G ρ a l * O l x * (G ρ' b y * O y x) = G ρ a l * G ρ' b l
  simp [mul_mul_mul_comm (G ρ a l), ← mul_sum, hO]

/-- The Cholesky factor.  `l.1` says that the state is nilpotent. -/
def chol (α β γ : Bool × ι × ι → R) (ρ : Bool) (a : Bool × ι × ι) (l : Bool × Bool × ι × ι) : R :=
  if a = l.2 then (bif ρ then (bif l.1 then γ a else β a) else bif l.1 then 0 else α a) else 0

theorem leg_chol {c : ℝ} {k : ι → ℝ} {α β γ : Bool × ι × ι → R}
    (h1 : ∀ a, α a * α a = gram c (k a.2.1) (k a.2.2) a.1 false)
    (h2 : ∀ a, α a * β a = gram c (k a.2.1) (k a.2.2) a.1 true)
    (h3 : ∀ a, γ a * γ a + β a * β a = α a * α a) : Leg c k (chol α β γ) := fun ρ ρ' a b => by
  --> ⊢ ∑ l, chol α β γ ρ a l * chol α β γ ρ' b l = if a = b then gram c (k a.2.1) (k a.2.2) a.1 (ρ ^^ ρ') else 0
  simp only [Fintype.sum_prod_type, chol, mul_ite, mul_zero, sum_ite_eq, mem_univ, if_true]
  --> ⊢ (∑ x, (if a = b then bif ρ then bif x then γ a else β a else bif x then 0 else α a else 0) * bif ρ' then bif x then γ b else β b else bif x then 0 else α b) = …
  split_ifs with h
  --> h : a = b  ⊢ (∑ x, (bif ρ then bif x then γ a else β a else bif x then 0 else α a) * …) = …
  · cases ρ <;> cases ρ' <;> simp [h, h1, h2, h3, mul_comm (β b) (α b)]
  --> h : ¬a = b  ⊢ (∑ x, 0 * bif ρ' then bif x then γ b else β b else bif x then 0 else α b) = 0
  · simp

end

end NET
end

section -- MATH.Spec
/-! The stored tensors, and the quantities that MA evaluates.  `o` is the side and `p` the other side, so `o + p = 1`.
For side `o`, CT's index types `h v x y` are `Ln o`, `Ln p`, `X o`, `X p`. -/

namespace MATH

open CT NET Matrix Numerics

noncomputable section

set_option allowUnsafeReducibility true in
attribute [irreducible] cut bondD kFrac wordA wordH wordG wordS length word rowStart wordAt

abbrev X (o : ℕ) := Fin (cut o 0)
abbrev Ln (o : ℕ) := Fin (legs o)
abbrev Bond (o : ℕ) := Fin (bondD o)
abbrev XL (o : ℕ) := X o × Ln o

class Ix (ι : Type) where
  (pos charge : ι → ℕ)
  isNil : ι → Prop

export Ix (pos charge isNil)

variable {ι κ : Type} [Fintype ι] [Fintype κ] [DecidableEq ι] [Ix ι] [Ix κ] (o p : ℕ)

@[simps] instance ixX : Ix (X o) := ⟨(·), (·.1 % 4), fun _ => False⟩
@[simps] instance ixLn : Ix (Ln o) := ⟨(·), (legType o · % 4), (4 ≤ legType o ·)⟩
@[simps] instance ixProd : Ix (ι × κ) := ⟨(pos ·.1), fun i => xor4 (charge i.1) (charge i.2), fun i => isNil i.1 ∨ isNil i.2⟩

/-- From the coefficients of `(1, s, s²) ⊗ (1, u, v, w)`. -/
def ofUV (x : ℕ → ℝ) : R :=
  ⟨x 0, x 4, x 8, (x 1 + x 2) / 2, (x 5 + x 6) / 2, (x 9 + x 10) / 2, (x 1 - x 2) / 2, (x 5 - x 6) / 2, (x 9 - x 10) / 2,
    x 3 / 2, x 7 / 2, x 11 / 2⟩

def uv (x : R) : Fin 12 → ℝ :=
  Jet.co ⟨x.c000, x.c010 + x.c001, x.c010 - x.c001, 2 * x.c011, x.c100, x.c110 + x.c101, x.c110 - x.c101, 2 * x.c111,
    x.c200, x.c210 + x.c201, x.c210 - x.c201, 2 * x.c211⟩

def ofS (x : ℕ → ℝ) : R := sj (x 0) (x 1) (x 2)

def stored (t i m j : ℕ) : R := ofUV fun k => valOf (entryOf t i m k j)

def scalar (n : ℕ) : R := ofUV fun k => valOf (wordS n k)
abbrev nu := scalar o
abbrev kappa := scalar (2 + o)
abbrev zeta := scalar 4
abbrev zinv := scalar 5
def omg (n k : ℕ) : ℝ := valOf (wordS (6 + n) k)

def peps : Peps (Bond o) (Bond p) :=
  let T n (l : Bond o) (u : Bond p) (r : Bond o) (d : Bond p) := valOf (if o = 0 then wordA n l u r d else wordA n u l d r)
  ⟨T 0, T 1, (kOf o ·), (kOf p ·)⟩

/-- `H` if `n = 0`, and `J` if `n = 1`. -/
def HJ (n : ℕ) (ρ : Bool) (a : Bond o × Bond o) (m : Ln o) : R := ofS fun s => valOf (wordH n o s ρ.toNat a.1 a.2 m)

def gD : Matrix (Ln o) (Ln o) R := .of fun l m => ofS fun s => valOf (wordG 0 o s l m) + valOf (wordG 1 o s l m) * wordUnit

def odd {o : ℕ} (m : Ln o) : Bool := (legType o m).bodd

def hubD (n : ℕ) (l : Ln o) (u : Ln p) (r : Ln o) (d : Ln p) : R :=
  ∑ ρ, ∑ a, ∑ b, ∑ c, ∑ g, (bif ρ then sj 0 1 (-1) else sj 1 (-1) 1) *
    (peps o p).core ρ (odd l, a) (odd u, b) (odd r, c) (odd d, g) *
    (HJ o 0 ρ a l * HJ p 0 ρ b u * HJ o n ρ c r * HJ p n ρ g d)

def MD : Matrix (X o × Ln p) (X o) R := .of fun i j => stored o i.1 i.2 j
def CD : Matrix (X p) (X o) R := .of fun g a => stored (2 + o) g 0 a
def VD : Matrix (XL p) (X p) R := .of fun g k => stored (4 + o) g.1 g.2 k
def LD : Matrix (X p) (XL o) R := .of fun g a => stored (6 + o) g a.2 a.1

def below (n : ℕ) : Matrix ι ι R := diagonal fun i => if pos i < n then 1 else 0
def above (n : ℕ) : Matrix ι ι R := diagonal fun i => if n ≤ pos i then 1 else 0
def onLeg (W : Matrix κ κ R) : Matrix (ι × κ) (ι × κ) R := kroneckerMap (· * ·) 1 W
def tall {μ : Type} (A : Matrix ι (κ × μ) R) : Matrix (ι × μ) κ R := .of fun g a => A g.1 (a, g.2)
def dot (A B : Matrix ι κ R) : R := ∑ i, ∑ j, A i j * B i j

namespace Qn

def CM : Matrix (XL p) (X o) R := .of fun g j => ∑ i, CD o p g.1 i * MD o p (i, g.2) j
def δ := (CM p o)ᵀ - LD o p
def b0 := CD o p * (CD o p)ᵀ
def b1 := CM o p * (CD o p)ᵀ
def Q (n : ℕ) : Matrix (XL p) (XL o) R :=
  .of fun g j => ∑ l, ∑ u, (∑ a, LD o p g.1 (a, l) * MD o p (a, u) j.1) * hubD o p n l u j.2 g.2
def r0 := LD o p * onLeg (ι := X o) (gD o) * (LD o p)ᵀ - nu o • b0 o p
def r1 := Q o p 0 * (LD o p)ᵀ - kappa o • (onLeg (ι := X p) (gD p) * b1 o p)

end Qn

/-- Matrix product that infers the sizes of `below`, `above` and `onLeg`. -/
scoped infixl:70 " ⬝ " => @HMul.hMul _ _ _ Matrix.instHMulOfFintypeOfMulOfAddCommMonoid

open Classical in
def coef (A : Matrix ι κ R) (i : ι) (j : κ) (k : Fin 12) : ℝ := if 8 ≤ k.1 ∧ (isNil i ∨ isNil j) then 0 else uv (A i j) k

open Classical in
def trim (A : Matrix ι κ R) : Matrix ι κ R :=
  .of fun i j => .ofFn fun k => if k.1 % 3 = 2 ∧ (isNil i ∨ isNil j) then 0 else (A i j).co k

omit [Fintype ι] [Fintype κ] [DecidableEq ι] in
theorem coef_eq {A : Matrix ι κ R} (i j k) : coef A i j k = uv (trim A i j) k := by
  refine (Jet.co_ofFn _ k).symm.trans (congrArg (Jet.co · k) ?_)
  by_cases h : isNil i ∨ isNil j <;> simp [coef, trim, h, Jet.ofFn, uv, Jet.co]

def gramOf (n : ℕ) (A : Matrix ι κ R) (j j' : κ) : ℝ := ∑ i, ∑ k : Fin 12, omg n k * (coef A i j k * coef A i j' k)
def sqNorm (n : ℕ) (A : Matrix ι κ R) : ℝ := ∑ j, gramOf n A j j
def gramDot {μ : Type} [Fintype μ] [Ix μ] (n : ℕ) (A : Matrix ι κ R) (B : Matrix μ κ R) : ℝ :=
  ∑ j, ∑ j', gramOf n A j j' * gramOf n B j j'

def eSq (Q : Matrix (XL p) (XL o) R) := below (cut p 2) ⬝ (Q - zeta • (VD o p * LD o p)) ⬝ below (cut o 2)

abbrev stairs (a b : R) : Matrix (X p) (X p) R := diagonal fun k => if pos k < cut p 3 then a else b
abbrev Qn.head := below (cut p 3) ⬝ Qn.r1 o p ⬝ stairs p 12 17
abbrev Qn.V0 := (VD o p).map (Jet.const ·.c000)
abbrev Qn.y := (CD 0 1)ᵀ * Qn.δ 0 1
abbrev Qn.Ξ := tall Qn.y ⬝ stairs 0 17 12
abbrev Qn.out (a b : ℕ) := gramDot 0 (above (cut 1 a) ⬝ tall (LD 0 1)) (above (cut 0 b) ⬝ MD 0 1)

structure SideClaims (Q : Matrix (XL p) (XL o) R) (c : ℕ → ℝ) : Prop where
  r0 : sqNorm 2 (Qn.r0 o p) = c 0
  r1 : sqNorm 2 (Qn.head o p) ≤ c 1
  q : sqNorm 2 (Qn.r0 o p ⬝ stairs p 12 17 - (Qn.V0 o p)ᵀ ⬝ trim (Qn.head o p)) ≤ c 3
  P : sqNorm 2 (LD o p ⬝ onLeg (gD o) ⬝ (Qn.δ o p)ᵀ) ≤ c 4
  dlo : sqNorm 1 (Qn.δ o p ⬝ below (cut o 1)) ≤ c 6
  dhi : sqNorm 1 (Qn.δ o p ⬝ above (cut o 1)) ≤ c 21
  ds : let A := below (cut o 1) ⬝ (Qn.δ o p)ᵀ; gramDot 0 A A ≤ c 7
  ls : let A := above (cut o 2) ⬝ (LD o p)ᵀ; gramDot 0 A A ≤ c 8
  arm : sqNorm 1 (below (cut p 4) ⬝ Q ⬝ above (cut o 2)) ≤ c 9
  e : ∀ σ < 4, ∑ j with charge j = σ, gramOf 1 (eSq o p Q) j j ≤ c (10 + σ)
  charged : ∀ i j (k : Fin 12), charge j ≠ xor4 (charge i) (jetCharge k) → coef (eSq o p Q) i j k = 0
  tail : let A := (LD o p)ᵀ ⬝ above (cut p 3); gramDot 0 A A ≤ c 14
  ep : let A := Qn.CM o p - VD o p ⬝ CD o p; gramDot 1 A A ≤ c 15
  ec : sqNorm 1 ((Qn.b1 o p - VD o p ⬝ Qn.b0 o p) ⬝ stairs p 12 17) ≤ c 18

/-- What MA proves.  `c` and `S` should be functions of numerics.py, of sizes `2 × 22` and `4 × 12`. -/
structure Claims (c S : ℕ → ℕ → ℝ) : Prop where
  side0 : SideClaims 0 1 (Qn.Q 0 1 1) (c 0)
  side1 : SideClaims 1 0 (Qn.Q 0 1 1)ᵀ (c 1)
  bb0 : sqNorm 2 (above (cut 1 3) ⬝ Qn.b1 0 1 ⬝ above (cut 1 3)) ≤ c 0 2
  bb1 : sqNorm 2 (above (cut 0 3) ⬝ Qn.Ξ) ≤ c 1 2
  ylo : sqNorm 2 (below (cut 0 1) ⬝ Qn.yᵀ) ≤ c 0 5
  yhi : sqNorm 2 (above (cut 0 1) ⬝ Qn.yᵀ) ≤ c 1 5
  out0 : Qn.out 4 2 ≤ c 0 16
  out1 : Qn.out 2 4 ≤ c 1 16
  far0 : Qn.out 4 3 ≤ c 0 17
  far1 : Qn.out 3 4 ≤ c 1 17
  Y0 : let x := dot Qn.yᵀ Qn.yᵀ; uv x 8 = c 0 19 ∧ uv x 11 = c 0 20
  Y1 : let x := dot Qn.Ξ (Qn.head 1 0); uv x 8 = c 1 19 ∧ uv x 11 = c 1 20
  S0 : ∀ o p, o + p = 1 → dot (Qn.b0 o p) (Qn.r0 o p) = ofUV (S o)
  S1 : dot (Qn.b1 0 1 ⬝ stairs 1 204 288) (Qn.head 0 1) = (2448 : ℝ) • ofUV (S 2)
  Z : dot (Qn.b0 0 1) (Qn.b0 0 1) = ofUV (S 3)

end

end MATH
end

section -- MATH.Stored
/-! What the assertions of Store.num say. -/

namespace MATH

open CT NET Matrix Numerics

theorem uv_ofUV (x : ℕ → ℝ) (k : Fin 12) : uv (ofUV x) k = x k := by
  refine Eq.trans (congrArg (Jet.co · k) ?_) (Jet.co_ofFn (x ·) k)
  --> ⊢ { c000 := (ofUV x).c000, c100 := (ofUV x).c010 + (ofUV x).c001, c200 := (ofUV x).c010 - (ofUV x).c001, c010 := 2 * (ofUV x).c011, c110 := (ofUV x).c100, c210 := (ofUV x).c110 + (ofUV x).c101, c001 := (ofUV x).c110 - (ofUV x).c101, c101 := 2 * (ofUV x).c111, c201 := (ofUV x).c200, c011 := (ofUV x).c210 + (ofUV x).c201, c111 := (ofUV x).c210 - (ofUV x).c201, c211 := 2 * (ofUV x).c211 } = Jet.ofFn fun x_1 => x ↑x_1
  have h (a b : ℝ) : (a + b) / 2 + (a - b) / 2 = a ∧ (a + b) / 2 - (a - b) / 2 = b := by constructor <;> ring
  simp only [ofUV, h, mul_div_cancel₀ _ (two_ne_zero' ℝ)]
  --> ⊢ { c000 := x 0, c100 := x 1, c200 := x 2, c010 := x 3, c110 := x 4, c210 := x 5, c001 := x 6, c101 := x 7, c201 := x 8, c011 := x 9, c111 := x 10, c211 := x 11 } = Jet.ofFn fun x_1 => x ↑x_1
  rfl

theorem uv_add (x y : R) (k) : uv (x + y) k = uv x k + uv y k :=
  Eq.trans (congrArg (Jet.co · k) (by ext <;> dsimp <;> ring)) (Jet.co_add _ _ k)

theorem ofUV_zero : ofUV (fun _ => 0) = 0 := by simp [ofUV]; /-> ⊢ { c000 := 0, c100 := 0, c200 := 0, c010 := 0, c110 := 0, c210 := 0, c001 := 0, c101 := 0, c201 := 0, c011 := 0, c111 := 0, c211 := 0 } = 0 -/ rfl

theorem s_dvd_iff {x : R} : Jet.s ∣ x ↔ x.c000 = 0 ∧ x.c010 = 0 ∧ x.c001 = 0 ∧ x.c011 = 0 :=
  ⟨by rintro ⟨y, rfl⟩; simp, fun h =>
    ⟨⟨x.c100, x.c200, 0, x.c110, x.c210, 0, x.c101, x.c201, 0, x.c111, x.c211, 0⟩, by ext <;> simp [h]⟩⟩

theorem par_iff {q : ℕ} {x : R} : Par q x ↔ ∀ k ∈ if q % 2 = 0 then [3, 4, 5, 6, 7, 8] else [0, 1, 2, 9, 10, 11], x.co k = 0 := by
  refine forall_congr' fun k => imp_congr_left ?_
  --> k : Fin 12  ⊢ Jet.par k ≠ q % 2 ↔ k ∈ if q % 2 = 0 then [3, 4, 5, 6, 7, 8] else [0, 1, 2, 9, 10, 11]
  rcases q.mod_two_eq_zero_or_one with h | h <;> rw [h] <;> revert k <;> decide

theorem gr_ofUV {q : ℕ} {ν : Prop} {x : ℕ → ℝ} (h : ∀ k < 12, jetCharge k % 2 ≠ q % 2 → x k = 0)
    (g : ν → ∀ k < 4, x k = 0) : Gr q ν (ofUV x) := by
  refine ⟨par_iff.2 ?_, fun n => by simp [s_dvd_iff, ofUV, g n]⟩
  --> ⊢ ∀ k ∈ if q % 2 = 0 then [3, 4, 5, 6, 7, 8] else [0, 1, 2, 9, 10, 11], Jet.co (ofUV x) k = 0
  rcases q.mod_two_eq_zero_or_one with e | e <;> rw [e] at h <;> simp [e, Jet.co, ofUV, h, jetCharge]

theorem gr_sj {ν : Prop} {a b c : ℝ} (h : ν → a = 0) : Gr 0 ν (sj a b c) :=
  ⟨by simp [par_iff, Jet.co], fun n => s_dvd_iff.2 ⟨h n, rfl, rfl, rfl⟩⟩

theorem valOf_zero : valOf 9223372036854775808 = 0 := by norm_num [valOf, wordUnit]

variable {t i m k j o p : ℕ}

theorem entry_cases (t i m k j) : entryOf t i m k j = 9223372036854775808 ∨ t < 12 ∧ i < tensorRows t ∧ m < tensorLegs t ∧
    k < 12 ∧ j % 4 = colCharge t i m k ∧ j / 4 < length t i m k ∧ entryOf t i m k j = word t i m k (j / 4) := by
  unfold entryOf rowLength
  split_ifs <;> omega

theorem lt_maxChi (h : i < tensorRows t) : i < maxChi := by
  have : ∀ o < 2, cut o 0 ≤ maxChi := by simp [Nat.forall_lt_succ_right, maxChi, -Order.lt_two_iff]
  exact h.trans_le (this _ (by split_ifs <;> omega))

variable [Store]

theorem Store.transposed (ht : t < 12) (hi : i < tensorRows t) (hm : m < tensorLegs t) (hk : k < 12)
    (hj : j < length t i m k) : word t i m k j = entryOf (tensorT t) (4 * j + colCharge t i m k) m k i := by
  have : legs (tensorDir t) ≤ maxLegs := by
    obtain e | e : tensorDir t = 0 ∨ tensorDir t = 1 := by unfold tensorDir; /-> ⊢ (if t / 2 = 3 ∨ t / 2 = 5 then t % 2 else 1 - t % 2) = 0 ∨ (if t / 2 = 3 ∨ t / 2 = 5 then t % 2 else 1 - t % 2) = 1 -/ split_ifs <;> omega
    all_goals simp [e, maxLegs]
  have h := (Store.matched m (by unfold tensorLegs at hm; split_ifs at hm <;> omega) t ht k hk).resolve_left hm.not_ge
  --> h : mismatches t m k = 0
  simp only [mismatches, Finset.sum_eq_zero_iff, Finset.mem_range, ite_eq_left_iff, one_ne_zero, imp_false, not_not] at h
  rw [word, h i hi hj.ne_zero j hj, entryOf, word]
  generalize 4 * j + _ = c
  --> c : ℕ  ⊢ (long)
  have : colCharge (tensorT t) c m k < 4 := by unfold colCharge xor4; /-> ⊢ (c + ((legType (tensorDir (tensorT t)) m + jetCharge k) % 2 + (legType (tensorDir (tensorT t)) m / 2 + jetCharge k / 2) % 2 * 2)) % 2 + (c / 2 + ((legType (tensorDir (tensorT t)) m + jetCharge k) % 2 + (legType (tensorDir (tensorT t)) m / 2 + jetCharge k / 2) % 2 * 2) / 2) % 2 * 2 < 4 -/ omega
  clear * - this
  split_ifs <;> omega

theorem stored_T (ht : t < 12) : stored (tensorT t) j m i = stored t i m j := by
  have key (t i k j) : entryOf t i m k j = 9223372036854775808 ∨ entryOf t i m k j = entryOf (tensorT t) j m k i :=
    (entry_cases t i m k j).imp_right fun ⟨a, b, c, d, e, f, g⟩ => by
      --> ht : t✝ < 12;  k : ℕ
      --> x✝ : t < 12 ∧ i < tensorRows t ∧ m < tensorLegs t ∧ k < 12 ∧ j % 4 = colCharge t i m k ∧ j / 4 < length t i m k ∧ entryOf t i m k j = word t i m k (j / 4)
      --> a : t < 12;  b : i < tensorRows t;  c : m < tensorLegs t;  d : k < 12;  e : j % 4 = colCharge t i m k
      --> f : j / 4 < length t i m k;  g : entryOf t i m k j = word t i m k (j / 4)
      --> ⊢ entryOf t i m k j = entryOf (tensorT t) j m k i
      rw [g, Store.transposed a b c d f, ← e, Nat.div_add_mod]
  refine congrArg ofUV (funext fun k => congrArg valOf ?_)
  --> k : ℕ  ⊢ entryOf (tensorT t) j m k i = entryOf t i m k j
  have h := key (tensorT t) j k i
  --> h : entryOf (tensorT t) j m k i = 9223372036854775808 ∨ entryOf (tensorT t) j m k i = entryOf (tensorT (tensorT t)) i m k j
  rw [show tensorT (tensorT t) = t by clear h; revert t; decide] at h
  --> h : entryOf (tensorT t) j m k i = 9223372036854775808 ∨ entryOf (tensorT t) j m k i = entryOf t i m k j
  have := key t i k j
  --> this : entryOf t i m k j = 9223372036854775808 ∨ entryOf t i m k j = entryOf (tensorT t) j m k i
  omega

theorem entry_support (t i m k j) : valOf (entryOf t i m k j) = 0 ∨ i < tensorRows t ∧ m < tensorLegs t ∧
    j < tensorRows (tensorT t) ∧ j % 4 = colCharge t i m k ∧ (t / 2 ≠ 2 ∨ i < cut (5 - t) 2) ∧
    (t < 10 ∨ i < cut (t - 10) 1) ∧ (legType (tensorDir t) m < 4 ∨ k / 4 = 1 ∨ k < 4 ∧ (t / 2 = 2 ∨ t / 2 = 4)) :=
  (entry_cases t i m k j).imp (by intro h; rw [h, valOf_zero]) fun ⟨a, b, c, d, e, f, _⟩ =>
    have ⟨h, g⟩ := (Store.support i (lt_maxChi b) t a m (by rwa [if_pos b]) k d).resolve_left f.ne_zero
    ⟨b, c, by clear * - f h; omega, e, g⟩

theorem stored_zero (h : tensorRows t ≤ i ∨ tensorLegs t ≤ m ∨ tensorRows (tensorT t) ≤ j ∨ t / 2 = 2 ∧ cut (5 - t) 2 ≤ i ∨
    10 ≤ t ∧ cut (t - 10) 1 ≤ i) : stored t i m j = 0 :=
  Eq.trans (congrArg ofUV (funext fun k => (entry_support t i m k j).resolve_right (by rintro ⟨a, b, c, -, d, e, -⟩; omega))) ofUV_zero

theorem stored_gr (t i m j) :
    Gr (i + legType (tensorDir t) m + j) (4 ≤ legType (tensorDir t) m ∧ t / 2 ≠ 2 ∧ t / 2 ≠ 4) (stored t i m j) := by
  refine gr_ofUV (fun k _ h => (entry_support t i m k j).resolve_right ?_) fun h k _ => (entry_support t i m k j).resolve_right ?_
  --> k : ℕ;  x✝ : k < 12;  h : jetCharge k % 2 ≠ (i + legType (tensorDir t) m + j) % 2
  --> ⊢ ¬(i < tensorRows t ∧ m < tensorLegs t ∧ j < tensorRows (tensorT t) ∧ j % 4 = colCharge t i m k ∧ (t / 2 ≠ 2 ∨ i < cut (5 - t) 2) ∧ (t < 10 ∨ i < cut (t - 10) 1) ∧ (legType (tensorDir t) m < 4 ∨ k / 4 = 1 ∨ k < 4 ∧ (t / 2 = 2 ∨ t / 2 = 4)))
  · rintro ⟨-, -, -, e, -⟩; unfold colCharge xor4 at e; /-> e : j % 4 = (i + ((legType (tensorDir t) m + jetCharge k) % 2 + (legType (tensorDir t) m / 2 + jetCharge k / 2) % 2 * 2)) % 2 + (i / 2 + ((legType (tensorDir t) m + jetCharge k) % 2 + (legType (tensorDir t) m / 2 + jetCharge k / 2) % 2 * 2) / 2) % 2 * 2  ⊢ False -/ omega
  --> h : 4 ≤ legType (tensorDir t) m ∧ t / 2 ≠ 2 ∧ t / 2 ≠ 4;  k : ℕ;  x✝ : k < 4
  --> ⊢ ¬(i < tensorRows t ∧ m < tensorLegs t ∧ j < tensorRows (tensorT t) ∧ j % 4 = colCharge t i m k ∧ (t / 2 ≠ 2 ∨ i < cut (5 - t) 2) ∧ (t < 10 ∨ i < cut (t - 10) 1) ∧ (legType (tensorDir t) m < 4 ∨ k / 4 = 1 ∨ k < 4 ∧ (t / 2 = 2 ∨ t / 2 = 4)))
  · rintro ⟨-, -, -, -, -, -, e⟩; /-> e : legType (tensorDir t) m < 4 ∨ k / 4 = 1 ∨ k < 4 ∧ (t / 2 = 2 ∨ t / 2 = 4)  ⊢ False -/ omega

theorem scalar_par (h : t < 6) : Par 0 (scalar t) :=
  (gr_ofUV (ν := False) (fun k hk _ => (Store.gradedS t h k hk).resolve_left (by omega)) nofun).par

theorem HJ_gr (ho : o < 2) (hn : t < 2) (ρ a m) : Gr 0 (ρ = false ∧ isNil m) (HJ o t ρ a m) :=
  gr_sj fun ⟨e, h⟩ => e ▸ (Store.nilH t hn o ho _ a.1.2 _ a.2.2 _ m.2).resolve_left (not_lt.2 h)

omit [Store] in
theorem sides (h : o + p = 1) : o = 0 ∧ p = 1 ∨ o = 1 ∧ p = 0 := by omega

variable (h : o + p = 1)
include h

theorem MD_symm (i u j) : MD o p (i, u) j = MD o p (j, u) i := by
  rcases sides h with ⟨rfl, rfl⟩ | ⟨rfl, rfl⟩
  --> i j : X 0;  u : Ln 1;  h : 0 + 1 = 1  ⊢ MD 0 1 (i, u) j = MD 0 1 (j, u) i
  exacts [stored_T (t := 0) (by omega), stored_T (t := 1) (by omega)]

theorem CD_T : (CD o p)ᵀ = CD p o := by
  refine Matrix.ext fun i j => ?_
  --> i : X o;  j : X p  ⊢ (CD o p)ᵀ i j = CD p o i j
  rcases sides h with ⟨rfl, rfl⟩ | ⟨rfl, rfl⟩
  --> i : X 0;  j : X 1;  h : 0 + 1 = 1  ⊢ (CD 0 1)ᵀ i j = CD 1 0 i j
  exacts [stored_T (t := 3) (by omega), stored_T (t := 2) (by omega)]

theorem MD_gr (i u j) : Gr (i.1 + legType p u.1 + j.1) (isNil u) (MD o p (i, u) j) := by
  rcases sides h with ⟨e, rfl⟩ | ⟨e, rfl⟩ <;> simpa [MD, e, tensorDir] using stored_gr o i u j

theorem LD_gr (g a l) : Gr (g.1 + legType o l.1 + a.1) (isNil l) (LD o p g (a, l)) := by
  rcases sides h with ⟨e, -⟩ | ⟨e, -⟩ <;> simpa [LD, e, tensorDir] using stored_gr (6 + o) g l a

theorem CD_par (g a) : Par (g.1 + a.1) (CD o p g a) := by
  rcases sides h with ⟨e, -⟩ | ⟨e, -⟩ <;> simpa [CD, e, tensorDir, Store.cuts] using (stored_gr (2 + o) g 0 a).par

theorem VD_zero (g k) (hg : cut p 2 ≤ pos g) : VD o p g k = 0 :=
  stored_zero (.inr (.inr (.inr (.inl ⟨by omega, by rwa [show 5 - (4 + o) = p by omega]⟩))))

theorem LD_zero (g a) (ha : cut o 1 ≤ pos a) : LD o p g a = 0 := by
  refine (stored_T (by omega)).symm.trans (stored_zero (.inr (.inr (.inr (.inr ?_)))))
  --> ⊢ 10 ≤ tensorT (6 + o) ∧ cut (tensorT (6 + o) - 10) 1 ≤ ↑a.1
  rcases sides h with ⟨rfl, rfl⟩ | ⟨rfl, rfl⟩ <;> exact ⟨by decide, ha⟩

end MATH
end

section -- MA.Expr
/-! Expressions, their values over any ring in which 2 is invertible, and the decoding of `maCode`. -/

set_option maxHeartbeats 100000

namespace MA

open CT Finset Numerics
open VM (co Arr res)

noncomputable section

variable {K : Type} [CommRing K] {h : K} {k : ℕ} {x y : Jet K}

def cst (k i j : ℕ) : ℤ := maMul k i j - 1

theorem twelve {P : ℕ → Prop} (h : P 0 ∧ P 1 ∧ P 2 ∧ P 3 ∧ P 4 ∧ P 5 ∧ P 6 ∧ P 7 ∧ P 8 ∧ P 9 ∧ P 10 ∧ P 11) : ∀ k < 12, P k := by
  simpa only [Nat.forall_lt_succ_right, and_assoc] using ⟨nofun, h⟩

macro "twelve" : tactic => `(tactic| (refine twelve ?_; and_intros))

theorem co_mk (hh : 2 * h = 1) (c : ℕ → K) : ∀ k < 12, co (VM.mk h c) k = c k := by
  have (a b : K) : h * (a + b) + h * (a - b) = a ∧ h * (a + b) - h * (a - b) = b ∧ 2 * (h * a) = a :=
    ⟨by linear_combination a * hh, by linear_combination b * hh, by linear_combination a * hh⟩
  twelve <;> simp only [co, VM.mk, (this · · |>.1), (this · · |>.2.1), (this · 0 |>.2.2)]

theorem mk_eq (hh : 2 * h = 1) {c : ℕ → K} (e : ∀ k < 12, c k = co x k) : VM.mk h c = x := by
  have (a : K) : h * (a + a) = a := by linear_combination a * hh
  simp only [VM.mk, e, Nat.reduceLT]
  --> ⊢ { c000 := co x 0, c100 := co x 4, c200 := co x 8, c010 := h * (co x 1 + co x 2), c110 := h * (co x 5 + co x 6), c210 := h * (co x 9 + co x 10), c001 := h * (co x 1 - co x 2), c101 := h * (co x 5 - co x 6), c201 := h * (co x 9 - co x 10), c011 := h * co x 3, c111 := h * co x 7, c211 := h * co x 11 } = x
  simp only [co, add_add_sub_cancel, add_sub_sub_cancel, two_mul, this]

theorem co_sub : ∀ k < 12, co (x - y) k = co x k - co y k := by twelve <;> simp only [co] <;> dsimp <;> ring1

theorem co_zero (hk : k < 12) : co (0 : Jet K) k = 0 := by simpa using co_sub (x := (0 : Jet K)) (y := 0) k hk

theorem co_sum {ι : Type} (s : Finset ι) (f : ι → Jet K) (hk : k < 12) : co (∑ i ∈ s, f i) k = ∑ i ∈ s, co (f i) k :=
  map_sum (AddMonoidHom.ofMapSub (co · k) fun _ _ => co_sub k hk) f s

theorem co_const (c : K) : ∀ k < 12, co (.const c) k = if k = 0 then c else 0 := by twelve <;> simp [co]

theorem co_ser (c : ℕ → K) : ∀ k < 12, co (VM.ser c) k = if k % 4 = 0 then c (k / 4) else 0 := by twelve <;> simp [co, VM.ser]

theorem co_part (n) : ∀ k < 12, co (VM.part n x) k = if jetCharge k % 2 = n % 2 then co x k else 0 := by
  rcases n.mod_two_eq_zero_or_one with e | e <;> simp only [VM.part, e, if_true, one_ne_zero, if_false] <;> twelve <;>
    first | rfl | exact add_zero _ | exact sub_zero _ | exact mul_zero _

theorem co_mul : ∀ k < 12, co (x * y) k = ∑ l ∈ range 12, (∑ i ∈ range 12, cst k i l * co x i) * co y l := by
  let f (k l : ℕ) := (k / 4 - l / 4) * 4 + if k % 4 = 3 ∧ l % 4 % 3 ≠ 0 then l % 4 else k % 4 - l % 4
  have : ∀ k < 12, ∀ l ∈ range 12, f k l < 12 ∧ ∀ i ∈ range 12, i ≠ f k l → maMul k i l = 1 := by unfold f; /-> ⊢ ∀ k < 12, ∀ l ∈ range 12, ((k / 4 - l / 4) * 4 + if k % 4 = 3 ∧ l % 4 % 3 ≠ 0 then l % 4 else k % 4 - l % 4) < 12 ∧ ∀ i ∈ range 12, (i ≠ (k / 4 - l / 4) * 4 + if k % 4 = 3 ∧ l % 4 % 3 ≠ 0 then l % 4 else k % 4 - l % 4) → maMul k i l = 1 -/ decide +kernel
  suffices e : ∀ k < 12, co (x * y) k = ∑ l ∈ range 12, cst k (f k l) l * co x (f k l) * co y l from fun k hk =>
    (e k hk).trans <| sum_congr rfl fun l hl => by
      --> e : ∀ k < 12, co (x * y) k = ∑ l ∈ range 12, ↑(cst k (f k l) l) * co x (f k l) * co y l;  k : ℕ
      --> hk : k < 12;  l : ℕ;  hl : l ∈ range 12
      --> ⊢ ↑(cst k (f k l) l) * co x (f k l) * co y l = (∑ i ∈ range 12, ↑(cst k i l) * co x i) * co y l
      rw [sum_eq_single_of_mem _ (mem_range.2 (this k hk l hl).1) fun i a b => by simp [cst, (this k hk l hl).2 i a b]]
  simp only [sum_range_succ, sum_range_zero]
  twelve <;> dsimp [f, cst, maMul] <;> simp only [co] <;> dsimp <;> push_cast <;> ring1

inductive Win | all | below (x n : ℕ) | above (x n : ℕ) deriving DecidableEq

@[simp] def Win.mem (i : ℕ) : Win → Bool
  | all => true
  | below x n => i < cut x n
  | above x n => cut x n ≤ i

inductive Ex
  | zero | probe | mask (W : Win) (e : Ex) | mul (n : ℕ) (e : Ex) | rev (n x : ℕ) (e : Ex) | sub (a b : Ex) | op (o t : ℕ) (e : Ex)
  | row (σ t t' : ℕ) (n n' : ℕ × ℕ) (e : Ex) | trim (x : ℕ) (e : Ex)
  deriving DecidableEq

inductive Qty | dot (x : ℕ) (a b : Ex) | corner (σ t t' : ℕ) (n : ℕ × ℕ) (a b : Ex) deriving DecidableEq

/-- `φ` is the probe.  `on` says which of its two flip sectors are computed. -/
structure Env (K : Type) [CommRing K] where
  h : K
  hh : 2 * h = 1
  φ : ℕ → K
  on : ZMod 2 → Bool

def coefs (nil : Prop) [Decidable nil] := range (if nil then 8 else 12)

theorem coefs_lt {P} [Decidable P] (h : k ∈ coefs P) : k < 12 := (mem_range.1 h).trans_le (by split_ifs <;> decide)

variable (w : Env K)

abbrev Env.S := VM.data w.h
def Env.wd (n k : ℕ) := res w.h (maWord n k)
def Env.keep (q : ℕ) (x : Jet K) := VM.mk w.h fun k => if w.on (q + jetCharge k) then co x k else 0
def Env.rev (n : ℕ) (s : Finset ℕ) (x : Jet K) := VM.mk w.h fun k => ∑ l ∈ s, cst 11 l k * w.wd n l * co x l

theorem Env.rev_zero (n P) [Decidable P] : w.rev n (coefs P) 0 = 0 :=
  mk_eq w.hh fun _ hk => (sum_eq_zero fun _ hl => by rw [co_zero (coefs_lt hl), mul_zero]).trans (co_zero hk).symm

def Ex.den : Ex → Arr K
  | zero, _, _ => 0
  | probe, i, m => if m = 0 then .const (w.φ i) else 0
  | mask W e, i, m => if W.mem i then e.den i m else 0
  | mul n e, i, m => VM.mk w.h (w.wd n) * e.den i m
  | rev n x e, i, m => w.rev n (coefs (4 ≤ legType x m)) (e.den i m)
  | trim x e, i, m => VM.mk w.h fun k => if k ∈ coefs (4 ≤ legType x m) then co (e.den i m) k else 0
  | sub a b, i, m => a.den i m - b.den i m
  | op o t e, i, m => w.S.op o t e.den i m
  | row σ t t' n n' e, i, m => if i < cut n'.1 n'.2 then w.keep (i + legType (1 - σ) m) <|
    w.S.down t' (fun a r => if a < cut n.1 n.2 then w.S.applyHub σ 0 (fun l u => w.S.up t e.den a u l) r m else 0) i else 0

theorem trim_zero {e : Ex} {x i m} (h : e.den w i m = 0) : (e.trim x).den w i m = 0 := by
  rw [Ex.den, h]; /-> ⊢ (VM.mk w.h fun k => if k ∈ coefs (4 ≤ legType x m) then co 0 k else 0) = 0 -/ exact mk_eq w.hh fun k hk => by simp [co_zero hk]

def Env.corner (σ t t' : ℕ) (a b : Ex) (g r d : ℕ) := w.S.applyHub σ 1 (w.S.up t (a.den w) g) r d - w.S.up t' (b.den w) g d r

def Env.wt (s k l : ℕ) : K :=
  if s < 16 then (if k = l then w.wd s k else 0) else if jetCharge k = jetCharge l then cst (s - 16) k l else 0

def Env.sector (s k q : ℕ) : K := if s = 8 ∨ s = xor4 q (jetCharge k) ∨ s = q + 4 then w.wd 7 k else 0

def Qty.val (s : ℕ) : Qty → K
  | dot x a b => ∑ m ∈ range maxLegs, ∑ i ∈ range maxChi, ∑ k ∈ coefs (4 ≤ legType x m), ∑ l ∈ coefs (4 ≤ legType x m),
    (if w.on (i + legType x m + jetCharge k) then w.wt s k l else 0) * (co (a.den w i m) k * co (b.den w i m) l)
  | corner σ t t' n a b => ∑ g ∈ range (cut n.1 n.2), ∑ r ∈ range (legs σ), ∑ d ∈ range (legs (1 - σ)),
    ∑ k ∈ coefs (4 ≤ legType σ r ∨ 4 ≤ legType (1 - σ) d),
    (if w.on (g + legType σ r + legType (1 - σ) d + jetCharge k) then w.sector s k (xor4 g (legType (1 - σ) d)) else 0) *
      (co (w.corner σ t t' a b g r d) k * co (w.corner σ t t' a b g r d) k)

def mixRow (g u : ℕ) := g / 4 * 16 + u * 4 + g % 4

/-- The rows of a corner come in fours.  `F` is a quadratic form in their entries. -/
def Qty.quad (F : (ℕ → K) → K) (s : ℕ) : Qty → K
  | dot x a b => F (if · = 0 then 1 else 0) * (dot x a b).val w s
  | corner σ t t' n a b => ∑ g ∈ range (cut n.1 n.2 / 4), ∑ r ∈ range (legs σ), ∑ d ∈ range (legs (1 - σ)),
    ∑ k ∈ coefs (4 ≤ legType σ r ∨ 4 ≤ legType (1 - σ) d),
    (if w.on (g + legType σ r + legType (1 - σ) d + jetCharge k) then w.sector s k (xor4 g (legType (1 - σ) d)) else 0) *
      F fun u => co (w.corner σ t t' a b (mixRow g u) r d) k

theorem Qty.quad_sum (Q : Qty) (s n) (c : ℕ → K) (F : ℕ → (ℕ → K) → K) :
    Q.quad w (fun e => ∑ i ∈ range n, c i * F i e) s = ∑ i ∈ range n, c i * Q.quad w (F i) s := by
  cases Q <;> simp only [quad, sum_mul, mul_sum, sum_comm (s := range n), mul_assoc, mul_left_comm (c _)]

def mixSq (ψ e : ℕ → K) := (∑ u ∈ range 4, ψ u * e u) * ∑ u ∈ range 4, ψ u * e u

def mixCoef (n u v : ℕ) : ℤ :=
  if n = u + v then 1 else if n + 2 = u + v then -(u - 1 + (v - 1) : ℕ) else if n + 4 = u + v then ((u - 1) * (v - 1) : ℕ) else 0

def mixPart (n : ℕ) (e : ℕ → K) := ∑ i ∈ range 16, mixCoef n (i / 4) (i % 4) * (e (i / 4) * e (i % 4))

theorem mix_parts (x : K) (e : ℕ → K) :
    ∑ n ∈ range 7, x ^ n * mixPart n e = (e 0 + x * e 1 + (x ^ 2 - 1) * e 2 + (x ^ 3 - 2 * x) * e 3) ^ 2 ∧
    ∑ n ∈ range 4, (3 * n - 5 + 1 : ℕ) * mixPart (2 * n) e = ∑ u ∈ range 4, 1 * (e u * e u) := by
  simp only [mixPart, sum_range_succ, sum_range_zero]
  dsimp [mixCoef]; push_cast; constructor <;> ring1

def cutOf (m : ℕ) := (m / 4 % 2, m / 8 + 1)

def winOf (m : ℕ) : Win :=
  if m % 4 = 2 then .below (m / 4 % 2) (m / 8 + 1) else if m % 4 = 3 then .above (m / 4 % 2) (m / 8 + 1) else .all

def masked (m : ℕ) (e : Ex) : Ex := if m = 0 then .zero else if m = 1 then e else e.mask (winOf m)

def scaled (n x : ℕ) (e : Ex) : Ex := if x = 0 then (if n = 38 then e else e.mul n) else if n = 38 then e.trim (x - 1) else e.rev n (x - 1)

def termOf (V : ℕ → Ex) (f : ℕ → ℕ) := scaled (f 2) (f 3) (masked (f 1) (V (f 0)))

def less (V : ℕ → Ex) (f : ℕ → ℕ) (e : Ex) := if f 1 = 0 then e else e.sub (termOf V f)

def sumOf (V : ℕ → Ex) (g n : ℕ) := less V (maNode g n 2) (less V (maNode g n 1) (termOf V (maNode g n 0)))

def head (g : ℕ) := maField (128 * g + 127)

def nodeOf (g : ℕ) : ℕ → ℕ → Ex
  | 0, v => if v = 0 then .probe else .zero
  | n + 1, v => if v = n + 1 then
    let e := sumOf (nodeOf g n) g n
    if n = 13 then if head g 0 = 1 then e.row (head g 1) (head g 3) (head g 5) (cutOf (head g 4)) (cutOf (head g 6)) else .zero
    else e.op (maNode g n 3 0) (maNode g n 3 1)
    else nodeOf g n v

def qtyOf (g o : ℕ) : Qty :=
  let X n := sumOf (nodeOf g (min n 15)) g n
  if head g 0 = 2 then .corner (head g 1) (head g 3) (maNode g (15 + o) 3 1) (cutOf (head g 4)) (X 13) (X (15 + o))
  else .dot (maNode g (15 + 2 * o) 3 1) (X (15 + 2 * o)) (X (16 + 2 * o))

def info (c : ℕ) := maField (4000 + c)

def claim (c : ℕ) := qtyOf (info c 0) (info c 1)

@[simps] def unit (j : ℕ) : Env ℝ := ⟨2⁻¹, by simp, fun i => if i = j then 1 else 0, fun _ => true⟩

theorem mem_winOf {m i} (hm : m ≠ 0) (hi : i < maxChi) : maLo m ≤ i ∧ i < maHi m ↔ (winOf m).mem i := by
  simp only [maLo, maHi, winOf, hm, if_false]
  --> ⊢ ((if m % 4 = 3 then maCut m else 0) ≤ i ∧ i < if m % 4 = 2 then min (maCut m) maxChi else maxChi) ↔ Win.mem i (if m % 4 = 2 then Win.below (m / 4 % 2) (m / 8 + 1) else if m % 4 = 3 then Win.above (m / 4 % 2) (m / 8 + 1) else Win.all) = true
  split_ifs <;> simp_all [maCut]

end

end MA
end

section -- MA.Charge
/-! The stored tensors and the hub conserve both charges. -/

set_option maxHeartbeats 100000
set_option synthInstance.maxSize 1000

namespace MA

open CT Finset Numerics
open VM (co res ser)

noncomputable section

abbrev Z4 := ZMod 2 × ZMod 2
def χ (n : ℕ) : Z4 := (n, (n / 2 : ℕ))
def χk (k : ℕ) := χ (jetCharge k)
def χl (x m : ℕ) := χ (legType x m)

theorem xor_self (q : Z4) : q + q = 0 := by decide +revert
theorem xor_cancel (q r : Z4) : q + (q + r) = r := by rw [← add_assoc, xor_self, zero_add]

macro "xors" "[" ts:Lean.Parser.Tactic.simpLemma,* "]" : tactic => `(tactic|
  simp only [add_assoc, add_left_comm, add_comm, MA.xor_self, xor_cancel, add_zero, zero_add, $ts,*])

variable {a b k i l n ρ σ J : ℕ} {x y : R}

theorem χ_eq : χ a = χ b ↔ a % 4 = b % 4 := by simp only [χ, Prod.mk.injEq, ZMod.natCast_eq_natCast_iff']; /-> ⊢ a % 2 = b % 2 ∧ a / 2 % 2 = b / 2 % 2 ↔ a % 4 = b % 4 -/ omega

theorem χ_xor : χ (xor4 a b) = χ a + χ b := by
  simp only [χ, Prod.mk_add_mk, ← Nat.cast_add, Prod.mk.injEq, ZMod.natCast_eq_natCast_iff', xor4]; /-> ⊢ ((a + b) % 2 + (a / 2 + b / 2) % 2 * 2) % 2 = (a + b) % 2 ∧ ((a + b) % 2 + (a / 2 + b / 2) % 2 * 2) / 2 % 2 = (a / 2 + b / 2) % 2 -/ omega

theorem χ_mod : χ (a % 4) = χ a := χ_eq.2 (Nat.mod_mod ..)

theorem χk_eq : χk k = χk l ↔ jetCharge k = jetCharge l := by
  have (k : ℕ) : jetCharge k % 4 = jetCharge k := by unfold jetCharge; /-> ⊢ (if k % 4 = 1 then 1 else if k % 4 = 2 then 3 else 0) % 4 = if k % 4 = 1 then 1 else if k % 4 = 2 then 3 else 0 -/ split_ifs <;> rfl
  rw [χk, χk, χ_eq, this, this]

theorem χk_zero (h : k % 4 = 0) : χk k = 0 := by rw [χk, jetCharge, h]; /-> ⊢ χ (if 0 = 1 then 1 else if 0 = 2 then 3 else 0) = 0 -/ rfl

theorem cst_charge (h : cst k i l ≠ 0) : χk k = χk i + χk l := by
  have : ∀ i < 4, ∀ l < 4, ∀ k < 4, i * l = 0 ∧ (i + l) % 4 = k ∨ k = 3 ∧ (i * l = 1 ∨ i * l = 4) → χk k = χk i + χk l := by
    decide +kernel
  have e (k) : χk (k % 4) = χk k := by simp only [χk, jetCharge, Nat.mod_mod]
  rw [← e k, ← e i, ← e l]
  --> ⊢ χk (k % 4) = χk (i % 4) + χk (l % 4)
  refine this _ (by omega) _ (by omega) _ (by omega) ?_
  --> ⊢ i % 4 * (l % 4) = 0 ∧ (i % 4 + l % 4) % 4 = k % 4 ∨ k % 4 = 3 ∧ (i % 4 * (l % 4) = 1 ∨ i % 4 * (l % 4) = 4)
  unfold cst maMul at h
  --> h : ↑(if i / 4 + l / 4 ≠ k / 4 then 1 else if i % 4 * (l % 4) = 0 ∧ i + l = k then 2 else if k % 4 ≠ 3 then 1 else if i % 4 * (l % 4) = 1 then 2 else if i % 4 * (l % 4) = 4 then 0 else 1) - 1 ≠ 0
  split_ifs at h <;> first | exact (h rfl).elim | simp_all

def Ch (q : Z4) (x : R) : Prop := ∀ k < 12, χk k ≠ q → co x k = 0

theorem Ch.re {q} (h : Ch q x) : Ch q (.const x.c000) := fun k hk e =>
  (co_const _ k hk).trans (ite_eq_right_iff.2 (by rintro rfl; /-> hk : 0 < 12;  e : χk 0 ≠ q  ⊢ x.c000 = 0 -/ exact h 0 hk e))

abbrev Re := VM.data (2⁻¹ : ℝ)

theorem res_real (w) : res (2⁻¹ : ℝ) w = valOf w := by norm_num [res, valOf, wordUnit]

theorem co_real (c : ℕ → ℝ) : ∀ k < 12, co (VM.mk 2⁻¹ c) k = c k := co_mk (by simp) c

theorem ch_T (t i m j) : Ch (χ i + χl (tensorDir t) m + χ j) (Re.T t i m j) := fun k hk e => by
  --> ⊢ co (Re.T t i m j) k = 0
  refine (co_real _ k hk).trans ?_
  --> ⊢ res 2⁻¹ (entryOf t i m k j) = 0
  rw [res_real, entryOf, if_neg, MATH.valOf_zero]
  --> ⊢ ¬(j % 4 = colCharge t i m k ∧ j / 4 < rowLength t i m k)
  refine fun h => e ?_
  --> h : j % 4 = colCharge t i m k ∧ j / 4 < rowLength t i m k  ⊢ χk k = χ i + χl (tensorDir t) m + χ j
  rw [← χ_mod (a := j), h.1]; /-> ⊢ χk k = χ i + χl (tensorDir t) m + χ (colCharge t i m k) -/ xors [colCharge, χ_xor, χl, χk]

def Mir (ρ n : ℕ) (x y : R) : Prop := ∀ k < 12, co y k = (-1) ^ (n + (jetCharge k / 2 + ρ * jetCharge k)) * co x k

theorem Mir.mul {c d : ℕ → ℝ} (h : Mir ρ n x y) (e : ∀ s < 3, d s = (-1) ^ a * c s) : Mir ρ (a + n) (ser c * x) (ser d * y) := by
  intro k hk
  --> k : ℕ;  hk : k < 12
  --> ⊢ co (ser d * y) k = (-1) ^ (a + n + (jetCharge k / 2 + ρ * jetCharge k)) * co (ser c * x) k
  simp only [co_mul k hk, sum_mul, mul_sum]
  --> ⊢ ∑ x ∈ range 12, ∑ i ∈ range 12, ↑(cst k i x) * co (ser d) i * co y x = ∑ x_1 ∈ range 12, ∑ i ∈ range 12, … * (↑(cst k i x_1) * co (ser c) i * co x x_1)
  refine sum_congr rfl fun l hl => sum_congr rfl fun i hi => ?_
  --> l : ℕ;  hl : l ∈ range 12;  i : ℕ;  hi : i ∈ range 12
  --> ⊢ ↑(cst k i l) * co (ser d) i * co y l = … * (↑(cst k i l) * co (ser c) i * co x l)
  rw [mem_range] at hl hi
  --> hl : l < 12;  hi : i < 12
  rw [co_ser _ i hi, co_ser _ i hi]
  --> ⊢ (↑(cst k i l) * if i % 4 = 0 then d (i / 4) else 0) * co y l = … * ((↑(cst k i l) * if i % 4 = 0 then c (i / 4) else 0) * co x l)
  split_ifs with z
  --> z : i % 4 = 0  ⊢ ↑(cst k i l) * d (i / 4) * co y l = … * (↑(cst k i l) * c (i / 4) * co x l)
  · by_cases g : cst k i l = 0
    --> g : cst k i l = 0
    · simp [g]
    --> g : ¬cst k i l = 0
    have := cst_charge g
    --> this : χk k = χk i + χk l
    rw [χk_zero z, zero_add, χk_eq] at this
    --> this : jetCharge k = jetCharge l
    rw [e _ (by omega), h l hl, this]; /-> ⊢ ↑(cst k i l) * ((-1) ^ a * c (i / 4)) * ((-1) ^ (n + (jetCharge l / 2 + ρ * jetCharge l)) * co x l) = (-1) ^ (a + n + (jetCharge l / 2 + ρ * jetCharge l)) * (↑(cst k i l) * c (i / 4) * co x l) -/ ring
  --> z : ¬i % 4 = 0
  --> ⊢ ↑(cst k i l) * 0 * co y l = (-1) ^ (a + n + (jetCharge k / 2 + ρ * jetCharge k)) * (↑(cst k i l) * 0 * co x l)
  · simp

theorem Mir.core (h : ρ < 2) {l u r d l' u' r' d'} :
    Mir ρ 0 (Re.bra σ ρ l' u' r' d' * Re.ket σ l u r d) (Re.bra σ ρ l u r d * Re.ket σ l' u' r' d') := by
  have (a b c d : ℝ) : (⟨a, 0, 0, 0, 0, 0, b, 0, 0, 0, 0, 0⟩ * ⟨c, 0, 0, d, 0, 0, 0, 0, 0, 0, 0, 0⟩ : R) =
      ⟨a * c, 0, 0, a * d, 0, 0, b * c, 0, 0, b * d, 0, 0⟩ := by change Jet.mk .. = _; simp
  simp only [VM.Data.bra, VM.Data.ket, this]
  twelve <;> simp only [co] <;> dsimp [jetCharge] <;> first | ring1 | interval_cases ρ <;> ring1

variable [MATH.Store]

theorem χl_zero (h : a < 2) : χl a 0 = 0 := congrArg χ (MATH.Store.cuts a h).1

theorem ch_g (h : a < 2) (m n) : Ch (χl a m + χl a n) (ser (Re.g a m n)) := fun k hk e => by
  --> ⊢ co (ser (Re.g a m n)) k = 0
  simp only [co_ser _ k hk, VM.data, res_real, ite_eq_right_iff]
  --> ⊢ k % 4 = 0 → m < legs a ∧ n < legs a → valOf (wordG 0 a (k / 4) m n) + valOf (wordG 1 a (k / 4) m n) * 2⁻¹ ^ 55 = 0
  intro z ⟨hm, hn⟩
  --> z : k % 4 = 0;  hm : m < legs a;  hn : n < legs a
  have g : legType a m % 4 ≠ legType a n % 4 := fun g => e (by xors [χk_zero z, χl, χ_eq.2 g])
  have this (i hi) := (MATH.Store.gradedG i hi a h (k / 4) (by omega) m hm n hn).resolve_left (g <| · ▸ rfl) |>.resolve_left (g ·.2)
  --> this : ∀ i < 2, valOf (wordG i a (k / 4) m n) = 0
  simp [this]

theorem ch_scalar (h : n < 6 ∨ 9 < n) : Ch 0 (VM.mk 2⁻¹ ((unit 0).wd n)) := fun k hk e => by
  --> ⊢ co (VM.mk 2⁻¹ ((unit 0).wd n)) k = 0
  refine (co_real _ k hk).trans ((res_real _).trans ?_)
  --> ⊢ valOf (maWord n k) = 0
  rcases h with h | h
  --> h : n < 6
  · rw [maWord, if_pos (by omega)]; /-> ⊢ valOf (wordS n k) = 0 -/ exact (MATH.Store.gradedS n h k hk).resolve_left fun g => e (congrArg χ g)
  --> h : 9 < n
  · rw [maWord, if_neg h.asymm, if_neg h.ne', if_neg (by rintro rfl; exact e rfl)]; /-> ⊢ valOf (256 * 2 ^ 55) = 0 -/ exact MATH.valOf_zero

theorem Mir.raw (hρ : ρ < 2) (hJ : J < 2) (ha : a < 2) {F G m} (h : ∀ i j, Mir ρ n (F i j) (G j i)) :
    Mir ρ (legType a m / 2 + ρ * legType a m + n) (Re.raw J a ρ m F) (Re.raw J a ρ m G) := fun k hk => by
  --> ⊢ co (Re.raw J a ρ m G) k = (-1) ^ (legType a m / 2 + ρ * legType a m + n + (jetCharge k / 2 + ρ * jetCharge k)) * co (Re.raw J a ρ m F) k
  simp only [VM.Data.raw, co_sum _ _ hk, mul_sum]
  --> ⊢ ∑ x ∈ range (Re.D a), ∑ i ∈ range (Re.D a), co (ser (Re.H J a ρ x i m) * G x i) k = ∑ x ∈ range (Re.D a), ∑ i ∈ range (Re.D a), … * co (ser (Re.H J a ρ x i m) * F x i) k
  refine sum_comm.trans (sum_congr rfl fun i hi => sum_congr rfl fun j hj => (h i j).mul (fun s hs => ?_) k hk)
  --> i : ℕ;  hi : i ∈ range (Re.D a);  j : ℕ;  hj : j ∈ range (Re.D a);  s : ℕ;  hs : s < 3
  --> ⊢ Re.H J a ρ j i m s = (-1) ^ (legType a m / 2 + ρ * legType a m) * Re.H J a ρ i j m s
  simp only [VM.data, res_real]
  --> ⊢ (if m < legs a then valOf (wordH J a s ρ j i m) else 0) = … * if m < legs a then valOf (wordH J a s ρ i j m) else 0
  split_ifs with hm
  --> hm : m < legs a
  --> ⊢ valOf (wordH J a s ρ j i m) = (-1) ^ (legType a m / 2 + ρ * legType a m) * valOf (wordH J a s ρ i j m)
  exacts [MATH.Store.swapH J hJ a ha s hs ρ hρ i (mem_range.1 hi) j (mem_range.1 hj) m hm, (mul_zero _).symm]

theorem ch_hub (h : σ < 2) (hJ : J < 2) (l u r d) :
    Ch (χl σ l + χl (1 - σ) u + χl σ r + χl (1 - σ) d) (Re.hub σ J l u r d) := fun k hk e => by
  --> ⊢ co (Re.hub σ J l u r d) k = 0
  rw [VM.Data.hub, co_part _ k hk, ite_eq_right_iff, VM.Data.hubUp, co_sum _ _ hk, show Re.ty = legType from rfl]
  --> ⊢ jetCharge k % 2 = (legType σ l + legType (1 - σ) u + legType σ r + legType (1 - σ) d) % 2 → ∑ i ∈ range 2, co (VM.Data.hop i * Re.raw J (1 - σ) i d fun d d' => Re.raw J σ i r fun r r' => Re.raw 0 (1 - σ) i u fun u u' => Re.raw 0 σ i l fun l l' => Re.bra σ i l' u' r' d' * Re.ket σ l u r d) k = 0
  refine fun z => sum_eq_zero fun ρ hρ => ?_
  --> z : jetCharge k % 2 = (legType σ l + legType (1 - σ) u + legType σ r + legType (1 - σ) d) % 2;  ρ : ℕ
  --> hρ : ρ ∈ range 2
  --> ⊢ co (VM.Data.hop ρ * Re.raw J (1 - σ) ρ d fun d d' => Re.raw J σ ρ r fun r r' => Re.raw 0 (1 - σ) ρ u fun u u' => Re.raw 0 σ ρ l fun l l' => Re.bra σ ρ l' u' r' d' * Re.ket σ l u r d) k = 0
  rw [mem_range] at hρ
  --> hρ : ρ < 2
  have g : 1 - σ < 2 := by omega
  rw [show VM.Data.hop ρ = ser fun s => co (VM.Data.hop ρ : R) (4 * s) by interval_cases ρ <;> rfl]
  --> ⊢ co ((ser fun s => co (VM.Data.hop ρ) (4 * s)) * …) k = 0
  refine eq_zero_of_mul_eq_self_left ?_ (Mir.mul (a := 0) (Mir.raw hρ hJ g fun _ _ => Mir.raw hρ hJ h fun _ _ =>
    Mir.raw hρ two_pos g fun _ _ => Mir.raw hρ two_pos h fun _ _ => Mir.core hρ) (fun _ _ => by simp) k hk).symm
  --> ⊢ (-1) ^ (0 + (legType (1 - σ) d / 2 + ρ * legType (1 - σ) d + (legType σ r / 2 + ρ * legType σ r + (legType (1 - σ) u / 2 + ρ * legType (1 - σ) u + (legType σ l / 2 + ρ * legType σ l + 0)))) + (jetCharge k / 2 + ρ * jetCharge k)) ≠ 1
  simp only [χk, χl, χ, ne_eq, Prod.mk_add_mk, ← Nat.cast_add, Prod.mk.injEq, ZMod.natCast_eq_natCast_iff'] at e
  --> e : ¬(jetCharge k % 2 = (legType σ l + legType (1 - σ) u + legType σ r + legType (1 - σ) d) % 2 ∧ jetCharge k / 2 % 2 = (legType σ l / 2 + legType (1 - σ) u / 2 + legType σ r / 2 + legType (1 - σ) d / 2) % 2)
  rw [Odd.neg_one_pow (Nat.odd_iff.2 (by clear g h hJ hk; /-> ⊢ (0 + (legType (1 - σ) d / 2 + ρ * legType (1 - σ) d + (legType σ r / 2 + ρ * legType σ r + (legType (1 - σ) u / 2 + ρ * legType (1 - σ) u + (legType σ l / 2 + ρ * legType σ l + 0)))) + (jetCharge k / 2 + ρ * jetCharge k)) % 2 = 1 -/ interval_cases ρ <;> omega))]
  --> ⊢ -1 ≠ 1
  norm_num

end

end MA
end

section -- VM.Luck
--<num (generated by parts.py)

--num>
class VM.Luck : Prop where
end

section -- MA.Job
/-! A job computes a combination of the quantities that use it. -/

set_option maxHeartbeats 100000

namespace MA

open CT Finset Numerics
open VM (co res job)
open Polynomial (dickson)

noncomputable section

section

variable {K : Type} [CommRing K] (w : Env K) {i m k : ℕ}

theorem res_small (n) : res w.h (n * 2 ^ 55) = n - 256 := by
  unfold res; push_cast; /-> ⊢ ↑n * 36028797018963968 * w.h ^ 55 - 256 = ↑n - 256 -/ linear_combination (n : K) * congr($w.hh ^ 55)

theorem scalar_small {n} (h : 9 < n) : VM.mk w.h (w.wd n) = .const (n - 37 : K) := mk_eq w.hh fun k hk => by
  --> ⊢ w.wd n k = co (Jet.const (↑n - 37)) k
  rw [co_const _ k hk, Env.wd, maWord, if_neg h.asymm, if_neg h.ne', res_small]
  --> ⊢ ↑(if k = 0 then n + 219 else 256) - 256 = if k = 0 then ↑n - 37 else 0
  split_ifs <;> push_cast <;> ring

theorem den_zero (h : w.φ i = 0) (hi : maxChi ≤ i) (e : Ex) : ∀ m, e.den w i m = 0 := by
  have T (t m j) : w.S.T t i m j = 0 := mk_eq w.hh (c := (res w.h <| entryOf t i m · j)) fun k hk => by
    --> t m j k : ℕ;  hk : k < 12  ⊢ res w.h (entryOf t i m k j) = co 0 k
    rw [(MATH.entry_cases t i m k j).resolve_right (MATH.lt_maxChi ·.2.1 |>.not_ge hi), co_zero hk]
    --> ⊢ res w.h 9223372036854775808 = 0
    simpa using res_small w 256
  have k (n) : w.keep n 0 = 0 := mk_eq w.hh fun k hk => by simp [co_zero hk]
  induction e <;> simp [↓trim_zero, Ex.den, VM.Data.op, VM.Data.side, VM.Data.up, VM.Data.down, VM.Data.down₀, VM.Data.leg, Env.rev_zero, *]

theorem den_scaled (n x e) (hk : k < 12) : co ((scaled n x e).den w i m) k = ∑ l ∈ coefs (x ≠ 0 ∧ 4 ≤ legType (x - 1) m),
    (if x = 0 then ∑ i ∈ range 12, cst k i l * w.wd n i else if n = 38 then if k = l then 1 else 0 else cst 11 l k * w.wd n l) * co (e.den w i m) l := by
  by_cases h : x = 0 <;> simp only [scaled, coefs, h, ne_eq, not_true, not_false_iff, true_and, false_and, if_true, if_false]
  --> h : x = 0
  --> ⊢ co (Ex.den w (if n = 38 then e else Ex.mul n e) i m) k = ∑ l ∈ range 12, (∑ i ∈ range 12, ↑(cst k i l) * w.wd n i) * co (Ex.den w e i m) l
  · trans co (VM.mk w.h (w.wd n) * e.den w i m) k
    --> ⊢ co (Ex.den w (if n = 38 then e else Ex.mul n e) i m) k = co (VM.mk w.h (w.wd n) * Ex.den w e i m) k
    · split_ifs with g
      --> g : n = 38  ⊢ co (Ex.den w e i m) k = co (VM.mk w.h (w.wd n) * Ex.den w e i m) k
      exacts [by norm_num [g, scalar_small], rfl]
    --> ⊢ co (VM.mk w.h (w.wd n) * Ex.den w e i m) k = …
    · exact (co_mul k hk).trans <| sum_congr rfl fun _ _ => by rw [sum_congr rfl fun i e => by rw [co_mk w.hh _ i (mem_range.1 e)]]
  --> h : ¬x = 0
  --> ⊢ co (Ex.den w (if n = 38 then Ex.trim (x - 1) e else Ex.rev n (x - 1) e) i m) k = ∑ l ∈ range (if 4 ≤ legType (x - 1) m then 8 else 12), (if n = 38 then if k = l then 1 else 0 else ↑(cst 11 l k) * w.wd n l) * co (Ex.den w e i m) l
  · by_cases g : n = 38 <;> simp [g, Ex.den, Env.rev, co_mk w.hh _ k hk, coefs]

theorem xor_mod (a b) : (a ^^^ b) % 4 = xor4 a b := by
  have := @Nat.xor_mod_two_eq a b
  --> this : (a ^^^ b) % 2 = (a + b) % 2
  have := Nat.xor_div_two ▸ @Nat.xor_mod_two_eq (a / 2) (b / 2)
  --> this : (a ^^^ b) / 2 % 2 = (a / 2 + b / 2) % 2
  unfold xor4; /-> ⊢ (a ^^^ b) % 4 = (a + b) % 2 + (a / 2 + b / 2) % 2 * 2 -/ omega

theorem jetCharge_eq : VM.jetCharge k = jetCharge k := by unfold VM.jetCharge jetCharge; /-> ⊢ (if k % 4 = 2 then 3 else k % 4 % 3) = if k % 4 = 1 then 1 else if k % 4 = 2 then 3 else 0 -/ split_ifs <;> omega

end

attribute [local irreducible] maField maPoint maMix
unseal jobInt nodeOp nodeT termSrc termLo termHi termSkip termMat probe weight rowMix

variable {p : ℕ} (hp : p % 2 = 1) (t z j : ℕ)

def poly (i : ℕ) : Polynomial (ZMod p) := if maProbes j i = 1 then dickson 1 1 (i / 4 - maJob j 2 + 1) else 0

def env : Env (ZMod p) where
  h := ((p + 1) / 2 : ℕ)
  hh := by simpa using congrArg (Nat.cast (R := ZMod p)) (show 2 * ((p + 1) / 2) = p + 1 by omega)
  φ i := (poly j i).eval ↑t
  on q := jobInt j 0 ≠ 1 ∨ q = maJob j 1

theorem cast_pow (x n) : (maPow p x n : ZMod p) = x ^ n := by induction n <;> rw [maPow] <;> simp [pow_succ, *]

include hp

theorem cast_pred : ((p - 1 : ℕ) : ZMod p) = -1 := by simp [Nat.cast_pred (show 0 < p by omega)]

theorem cast_res (n k) : (maRes p n k : ZMod p) = (env hp t j).wd n k := by
  simp [maRes, cast_pow, cast_pred hp, Env.wd, res, env, sub_eq_add_neg]

theorem cast_cheb (n) : (maCheb p t 2 t n : ZMod p) = (dickson 1 1 n).eval ↑t := by
  let D (n) : ZMod p := (dickson 1 1 n).eval ↑t
  suffices ∀ m a b : ℕ, a = D m → b = D (m + 1) → maCheb p t a b n = D (n + m) from this 0 2 t (by norm_num [D]) (by simp [D])
  induction n with (intro m a b ha hb; rw [maCheb])
  --> m a b : ℕ;  ha : ↑a = D m;  hb : ↑b = D (m + 1)
  --> ⊢ ↑(if 0 = 0 then a else maCheb p t b ((t * b + (p - 1) * a) % p) (0 - 1)) = D (0 + m)
  | zero => simpa
  --> ih : ∀ (m a b : ℕ), ↑a = D m → ↑b = D (m + 1) → ↑(maCheb p t a b n) = D (n + m);  m a b : ℕ
  --> ha : ↑a = D m;  hb : ↑b = D (m + 1)
  --> ⊢ ↑(if n + 1 = 0 then a else maCheb p t b ((t * b + (p - 1) * a) % p) (n + 1 - 1)) = D (n + 1 + m)
  | succ n ih => exact (ih _ _ _ hb (by simp [cast_pred hp, ha, hb, D, sub_eq_add_neg])).trans (congrArg D (by omega))

theorem mix_eq (e : ℕ → ZMod p) :
    mixSq (job p z j).mix e = (e 0 + maMix z * e 1 + (maMix z ^ 2 - 1) * e 2 + (maMix z ^ 3 - 2 * maMix z) * e 3) ^ 2 := by
  have a (x a b) : maCheb p x a b 0 = a := by rw [maCheb]; /-> ⊢ (if 0 = 0 then a else maCheb p x b ((x * b + (p - 1) * a) % p) (0 - 1)) = a -/ rfl
  have b (x a b n) : maCheb p x a b (n + 1) = maCheb p x b ((x * b + (p - 1) * a) % p) n := by rw [maCheb]; /-> ⊢ (if n + 1 = 0 then a else maCheb p x b ((x * b + (p - 1) * a) % p) (n + 1 - 1)) = … -/ rfl
  simp only [mixSq, job, rowMix, sum_range_succ, sum_range_zero, a, b]
  --> ⊢ (0 + ↑1 * e 0 + ↑(maMix z) * e 1 + ↑((maMix z * maMix z + (p - 1) * 1) % p) * e 2 + ↑((maMix z * ((maMix z * maMix z + (p - 1) * 1) % p) + (p - 1) * maMix z) % p) * e 3) * (0 + ↑1 * e 0 + ↑(maMix z) * e 1 + ↑((maMix z * maMix z + (p - 1) * 1) % p) * e 2 + ↑((maMix z * ((maMix z * maMix z + (p - 1) * 1) % p) + (p - 1) * maMix z) % p) * e 3) = …
  push_cast [ZMod.natCast_mod, cast_pred hp]; /-> ⊢ (0 + 1 * e 0 + ↑(maMix z) * e 1 + (↑(maMix z) * ↑(maMix z) + -1 * 1) * e 2 + (↑(maMix z) * (↑(maMix z) * ↑(maMix z) + -1 * 1) + -1 * ↑(maMix z)) * e 3) * (0 + 1 * e 0 + ↑(maMix z) * e 1 + (↑(maMix z) * ↑(maMix z) + -1 * 1) * e 2 + (↑(maMix z) * (↑(maMix z) * ↑(maMix z) + -1 * 1) + -1 * ↑(maMix z)) * e 3) = … -/ ring1

variable [Prog] {j} (hj : j < jobs)
include hj

local notation "𝔢" => env hp (maPoint z) j

theorem den_masked (n e i m) : (masked n e).den 𝔢 i m = if maLo n ≤ i ∧ i < maHi n then e.den 𝔢 i m else 0 := by
  rcases le_or_gt maxChi i with h | h
  --> h : maxChi ≤ i
  · simp [den_zero 𝔢 (by simp [env, poly, maProbes, show ¬ i / 4 < maJob j 3 by have := Prog.maBlocks j hj; omega]) h]
  --> h : i < maxChi
  rcases n with _ | _ | n
  --> ⊢ Ex.den 𝔢 (masked 0 e) i m = if maLo 0 ≤ i ∧ i < maHi 0 then Ex.den 𝔢 e i m else 0
  · simp [masked, maHi, Ex.den]
  --> ⊢ Ex.den 𝔢 (masked (0 + 1) e) i m = if maLo (0 + 1) ≤ i ∧ i < maHi (0 + 1) then Ex.den 𝔢 e i m else 0
  · exact (if_pos ((mem_winOf one_ne_zero h).2 rfl)).symm
  --> ⊢ Ex.den 𝔢 (masked (n + 1 + 1) e) i m = if maLo (n + 1 + 1) ≤ i ∧ i < maHi (n + 1 + 1) then Ex.den 𝔢 e i m else 0
  · exact (if_congr (mem_winOf (Nat.succ_ne_zero _) h) rfl rfl).symm

theorem sum_eq (V : ℕ → Ex) (n) : (job p z j).sum (𝔢).S n (V · |>.den 𝔢) = (sumOf V (maJob j 0) n).den 𝔢 := by
  refine funext₂ fun i m => mk_eq (𝔢).hh fun k hk => ?_
  --> i m k : ℕ;  hk : k < 12
  --> ⊢ (∑ c ∈ range 3, have t := (job p z j).term n c; if t.lo ≤ i ∧ i < t.hi then ∑ k' ∈ range (if t.skip ≠ 0 ∧ 4 ≤ 𝔢.S.ty (t.skip - 1) m then 8 else 12), t.mat k k' * co ((fun x => Ex.den 𝔢 (V x)) t.src i m) k' else 0) = co (Ex.den 𝔢 (sumOf V (maJob j 0) n) i m) k
  have h (f e) : (less V f e).den 𝔢 i m = e.den 𝔢 i m - (termOf V f).den 𝔢 i m := by
    unfold less termOf scaled
    split_ifs with g <;> first | rfl | simp [↓trim_zero, g, masked, Ex.den, Env.rev_zero]
  trans ∑ c ∈ range 3, (if c = 0 then 1 else -1) * co ((termOf V (maNode (maJob j 0) n c)).den 𝔢 i m) k
  --> ⊢ … = ∑ c ∈ range 3, (if c = 0 then 1 else -1) * co (Ex.den 𝔢 (termOf V (maNode (maJob j 0) n c)) i m) k
  · refine sum_congr rfl fun c _ => ?_
    --> c : ℕ;  x✝ : c ∈ range 3  ⊢ (have t := (job p z j).term n c; …) = …
    rw [termOf, den_scaled _ _ _ _ hk, den_masked hp z hj, mul_sum]
    refine (em _).elim (fun g => (if_pos g).trans (sum_congr rfl fun l _ => ?_)) fun g => (if_neg g).trans (sum_eq_zero fun l hl => ?_).symm
    --> g : ((job p z j).term n c).lo ≤ i ∧ i < ((job p z j).term n c).hi;  l : ℕ
    --> x✝ : l ∈ coefs (maNode (maJob j 0) n c 3 ≠ 0 ∧ 4 ≤ legType (maNode (maJob j 0) n c 3 - 1) m)
    --> ⊢ (long)
    · rw [← mul_assoc]
      refine congr($(?_) * co $((if_pos g).symm) l)
      --> ⊢ ((job p z j).term n c).mat k l = (if c = 0 then 1 else -1) * if maNode (maJob j 0) n c 3 = 0 then ∑ i ∈ range 12, ↑(cst k i l) * 𝔢.wd (maNode (maJob j 0) n c 2) i else if maNode (maJob j 0) n c 2 = 38 then if k = l then 1 else 0 else ↑(cst 11 l k) * 𝔢.wd (maNode (maJob j 0) n c 2) l
      simp only [job, termMat, cst]; push_cast [ZMod.natCast_mod, cast_pred hp, cast_res hp (maPoint z) j, sub_eq_add_neg]; rfl
    --> g : ¬(((job p z j).term n c).lo ≤ i ∧ i < ((job p z j).term n c).hi);  l : ℕ
    --> hl : l ∈ coefs (maNode (maJob j 0) n c 3 ≠ 0 ∧ 4 ≤ legType (maNode (maJob j 0) n c 3 - 1) m)
    --> ⊢ (if c = 0 then 1 else -1) * ((if maNode (maJob j 0) n c 3 = 0 then ∑ i ∈ range 12, ↑(cst k i l) * 𝔢.wd (maNode (maJob j 0) n c 2) i else if maNode (maJob j 0) n c 2 = 38 then if k = l then 1 else 0 else ↑(cst 11 l k) * 𝔢.wd (maNode (maJob j 0) n c 2) l) * co (if maLo (maNode (maJob j 0) n c 1) ≤ i ∧ i < maHi (maNode (maJob j 0) n c 1) then Ex.den 𝔢 (V (maNode (maJob j 0) n c 0)) i m else 0) l) = 0
    · erw [if_neg g]; /-> ⊢ (if c = 0 then 1 else -1) * (… * co 0 l) = 0 -/ simp only [co_zero (coefs_lt hl), mul_zero]
  --> ⊢ ∑ c ∈ range 3, (if c = 0 then 1 else -1) * co (Ex.den 𝔢 (termOf V (maNode (maJob j 0) n c)) i m) k = …
  · simp only [sumOf, h, co_sub k hk]; /-> ⊢ … = co (Ex.den 𝔢 (termOf V (maNode (maJob j 0) n 0)) i m) k - co (Ex.den 𝔢 (termOf V (maNode (maJob j 0) n 1)) i m) k - co (Ex.den 𝔢 (termOf V (maNode (maJob j 0) n 2)) i m) k -/ simp [sum_range_succ, sub_eq_add_neg]

theorem values_eq (n) : (job p z j).values (𝔢).S n = (nodeOf (maJob j 0) n · |>.den 𝔢) := by
  induction n with (funext v; rw [nodeOf, VM.Job.values])
  | zero =>
    --> v : ℕ
    --> ⊢ (fun v i m => if v = 0 ∧ m = 0 then Jet.const ((job p z j).probe i) else 0) v = Ex.den 𝔢 (if v = 0 then Ex.probe else Ex.zero)
    have e (i) : (job p z j).probe i = (𝔢).φ i := (Nat.cast_ite ..).trans <|
      (if_congr .rfl (cast_cheb hp ..) (by simp)).trans (apply_ite (Polynomial.eval _) ..).symm
    split_ifs with h <;> simp only [h, true_and, false_and, e] <;> rfl
  | succ n ih =>
    --> ih : (job p z j).values 𝔢.S n = fun x => Ex.den 𝔢 (nodeOf (maJob j 0) n x);  v : ℕ  ⊢ (long)
    simp only [ih, sum_eq hp z hj]
    split_ifs with _ _ h <;> try rfl
    --> _✝ : v = n + 1;  _ : n = 13;  h : head (maJob j 0) 0 = 1
    --> ⊢ (job p z j).row 𝔢.S (Ex.den 𝔢 (sumOf (nodeOf (maJob j 0) n) (maJob j 0) n)) = Ex.den 𝔢 (Ex.row (head (maJob j 0) 1) (head (maJob j 0) 3) (head (maJob j 0) 5) (cutOf (head (maJob j 0) 4)) (cutOf (head (maJob j 0) 6)) (sumOf (nodeOf (maJob j 0) n) (maJob j 0) n))
    all_goals funext i m; simp only [VM.Job.row, show (job p z j).kind = head (maJob j 0) 0 from rfl, h, true_and, false_and, Ex.den]
    --> i m : ℕ  ⊢ (long)
    · refine if_congr .rfl (mk_eq (𝔢).hh fun k hk => (if_congr ?_ rfl rfl).trans (co_part _ k hk).symm).symm rfl
      --> k : ℕ;  hk : k < 12
      --> ⊢ 𝔢.on (↑(i + legType (1 - head (maJob j 0) 1) m) + ↑(jetCharge k)) = true ↔ jetCharge k % 2 = ((job p z j).flip + i + 𝔢.S.ty (1 - (job p z j).side) m) % 2
      simp only [env, show jobInt j 0 = 1 from h, decide_eq_true_eq, ← Nat.cast_add, ZMod.natCast_eq_natCast_iff']
      --> ⊢ 1 ≠ 1 ∨ (i + legType (1 - head (maJob j 0) 1) m + jetCharge k) % 2 = maJob j 1 % 2 ↔ jetCharge k % 2 = ((job p z j).flip + i + { h := ↑((p + 1) / 2), hh := ⋯, φ := fun i => Polynomial.eval (↑(maPoint z)) (poly j i), on := fun q => decide (1 ≠ 1 ∨ q = ↑(maJob j 1)) }.S.ty (1 - (job p z j).side) m) % 2
      change _ ↔ _ = (maJob j 1 + i + legType (1 - head (maJob j 0) 1) m) % 2
      --> ⊢ … ↔ jetCharge k % 2 = (maJob j 1 + i + legType (1 - head (maJob j 0) 1) m) % 2
      omega
    --> h : ¬head (maJob j 0) 0 = 1;  i m : ℕ
    --> ⊢ (if False then VM.part ((job p z j).flip + i + 𝔢.S.ty (1 - (job p z j).side) m) (𝔢.S.down (job p z j).t₂ (fun a r => if a < (job p z j).n₁ then 𝔢.S.applyHub (job p z j).side 0 (fun l u => 𝔢.S.up (job p z j).t₁ … a u l) r m else 0) i) else 0) = 0
    · rfl

theorem result_eq : (job p z j).result (𝔢).S =
    ∑ c ∈ range maCount, ((maMix z : ZMod p) ^ 7) ^ c * if maUse c j = 1 then (claim c).quad 𝔢 (mixSq (job p z j).mix) (info c 2) else 0 := by
  obtain ⟨f, hf⟩ : ∃ f : ℕ → ℕ → ZMod p, f = fun c o => if maUse c j = 1 ∧ info c 1 = o then ((maMix z : ZMod p) ^ 7) ^ c else 0 := ⟨_, rfl⟩
  have W (o k l q) : (job p z j).weight o k l q = ∑ c ∈ range maCount, f c o * maWeight p j (info c 2) k l q := by
    refine (Nat.cast_sum ..).trans (sum_congr rfl fun c _ => ?_)
    --> c : ℕ;  x✝ : c ∈ range maCount
    --> ⊢ ↑(if maUse c j = 1 ∧ maField (4000 + c) 1 = o then maPow p (maPow p (maMix z) 7) c * maWeight p j (maField (4000 + c) 2) k l q else 0) = …
    rw [hf, ite_mul, Nat.cast_ite, Nat.cast_mul, cast_pow, cast_pow, zero_mul, Nat.cast_zero]; /-> ⊢ (if … then (↑(maMix z) ^ 7) ^ c * ↑(maWeight p j (maField (4000 + c) 2) k l q) else 0) = if maUse c j = 1 ∧ info c 1 = o then (↑(maMix z) ^ 7) ^ c * ↑(maWeight p j (info c 2) k l q) else 0 -/ rfl
  trans ∑ c ∈ range maCount, ∑ o ∈ range (if jobInt j 0 = 2 then 2 else 6), f c o * (qtyOf (maJob j 0) o).quad 𝔢 (mixSq (job p z j).mix) (info c 2)
  --> ⊢ (job p z j).result 𝔢.S = ∑ c ∈ range maCount, ∑ o ∈ range (if jobInt j 0 = 2 then 2 else 6), f c o * Qty.quad 𝔢 (mixSq (job p z j).mix) (info c 2) (qtyOf (maJob j 0) o)
  · have R := cast_res hp (maPoint z) j
    --> R : ∀ (n k : ℕ), ↑(maRes p n k) = 𝔢.wd n k
    unfold VM.Job.result qtyOf
    rw [show head (maJob j 0) 0 = jobInt j 0 from rfl, show (job p z j).kind = jobInt j 0 from rfl]
    by_cases h : jobInt j 0 = 2
    --> h : jobInt j 0 = 2  ⊢ (long)
    · have a (q s k r) : (if (𝔢).on q then (𝔢).sector s k r else 0) = maWeight p j s k k r := by
        rw [if_pos (by simp [env, h])]; /-> ⊢ 𝔢.sector s k r = ↑(maWeight p j s k k r) -/ simp [maWeight, h, R, Env.sector]
      fast simp only [↓if_pos h, values_eq hp z hj, sum_eq hp z hj, W, Qty.quad, ↓a, ↓← mixSq.eq_1, xor_mod, sum_mul, mul_assoc (f _ _), mul_sum,
        ↓sum_comm (s := range maCount)]
      exact sum_comm.trans (by simp only [mul_assoc 4]; rfl)
    --> h : ¬jobInt j 0 = 2  ⊢ (long)
    · have a (i y s k l : ℕ) : (if (𝔢).on (i + y + jetCharge k) then (𝔢).wt s k l else 0) =
          maWeight p j s k l ((i ^^^ y ^^^ VM.jetCharge k) % 4) := by
        rw [maWeight, if_neg h, Nat.cast_ite]
        --> ⊢ … = if jobInt j 0 ≠ 1 ∨ (i ^^^ y ^^^ VM.jetCharge k) % 4 % 2 = maJob j 1 % 2 then ↑(if s < 16 then if k = l then maRes p s k else 0 else if jetCharge k = jetCharge l then maMul (s - 16) k l + (p - 1) else 0) else ↑0
        refine if_congr ?_ (by simp [Env.wt, R, cst, cast_pred hp, sub_eq_add_neg]) Nat.cast_zero.symm
        --> ⊢ 𝔢.on (↑i + ↑y + ↑(jetCharge k)) = true ↔ jobInt j 0 ≠ 1 ∨ (i ^^^ y ^^^ VM.jetCharge k) % 4 % 2 = maJob j 1 % 2
        simp only [env, decide_eq_true_eq, ← Nat.cast_add, ZMod.natCast_eq_natCast_iff']
        --> ⊢ jobInt j 0 ≠ 1 ∨ (i + y + jetCharge k) % 2 = maJob j 1 % 2 ↔ …
        rw [Nat.mod_mod_of_dvd _ (by decide), Nat.xor_mod_two_eq, ← Nat.mod_add_mod (i ^^^ y), Nat.xor_mod_two_eq, Nat.mod_add_mod, jetCharge_eq]
      have b (x a b s) : (Qty.dot x a b).quad 𝔢 (mixSq (job p z j).mix) s = (Qty.dot x a b).val 𝔢 s := by simp [Qty.quad, mix_eq hp]
      fast simp only [↓if_neg h, b, values_eq hp z hj, sum_eq hp z hj, W, Qty.val, ↓a, VM.Job.dot, sum_mul, mul_assoc (f _ _), mul_sum,
        ↓sum_comm (s := range maCount)]
      rfl
  --> ⊢ ∑ c ∈ range maCount, ∑ o ∈ range (if jobInt j 0 = 2 then 2 else 6), f c o * Qty.quad 𝔢 (mixSq (job p z j).mix) (info c 2) (qtyOf (maJob j 0) o) = …
  · refine sum_congr rfl fun c hc => ?_
    --> c : ℕ;  hc : c ∈ range maCount
    --> ⊢ ∑ o ∈ range (if jobInt j 0 = 2 then 2 else 6), f c o * Qty.quad 𝔢 (mixSq (job p z j).mix) (info c 2) (qtyOf (maJob j 0) o) = (↑(maMix z) ^ 7) ^ c * if maUse c j = 1 then Qty.quad 𝔢 (mixSq (job p z j).mix) (info c 2) (claim c) else 0
    by_cases h : maUse c j = 1
    --> h : maUse c j = 1
    · obtain ⟨a, b⟩ := (Prog.maUses c (mem_range.1 hc) j hj).neg_resolve_left h
      --> a : maJob j 0 = maField (4000 + c) 0;  b : maField (4000 + c) 1 < if jobInt j 0 = 2 then 2 else 6
      simp only [hf, h, true_and, ite_mul, zero_mul, sum_ite_eq, mem_range, info, a, b, if_true, claim]
    --> h : ¬maUse c j = 1
    · simp [hf, h]

end

end MA
end

section -- MA.Luck
/-! Counting the draws on which a false polynomial identity passes. -/

set_option maxHeartbeats 100000

namespace MA

open Finset Polynomial Chance MeasureTheory

def Many (k n : ℕ) (P : ℕ → Prop) : Prop := ∃ s : Finset ℕ, k < #s ∧ ∀ x ∈ s, x < n ∧ P x

variable {k n p : ℕ} {P Q : ℕ → Prop}

theorem Many.some : Many k n P → ∃ x, P x
  | ⟨_, h, g⟩ => (card_pos.1 (k.zero_le.trans_lt h)).imp (g · · |>.2)

theorem Many.imp : Many k n P → (∀ x < n, P x → Q x) → Many k n Q
  | ⟨s, h, g⟩, e => ⟨s, h, fun x m => ⟨(g x m).1, e x (g x m).1 (g x m).2⟩⟩

theorem Many.root (hp : p.Prime) (hn : n ≤ p) {f : (ZMod p)[X]} (hf : f.natDegree ≤ k) : Many k n (f.eval ↑· = 0) → f = 0
  | ⟨s, h, g⟩ => have := Fact.mk hp
    eq_zero_of_natDegree_lt_card_of_eval_eq_zero f (f := fun x : s => x.1) (fun a b e => Subtype.ext <|
      CharP.natCast_injOn_Iio (ZMod p) p ((g a a.2).1.trans_le hn) ((g b b.2).1.trans_le hn) e) (fun x => (g x x.2).2)
      (by simpa using hf.trans_lt h)

theorem Many.coeff (hp : p.Prime) (hn : n ≤ p) {f : ℕ → ZMod p} {m c} (hm : m ≤ k + 1) (hc : c < m)
    (h : Many k n fun x => ∑ c ∈ range m, x ^ c * f c = 0) : f c = 0 := by
  have := Many.root hp hn (f := ∑ c ∈ range m, monomial c (f c))
    (natDegree_sum_le_of_forall_le _ _ fun i e => (natDegree_monomial_le _).trans (by have := mem_range.1 e; /-> i : ℕ;  e : i ∈ range m;  this : i < m  ⊢ i ≤ k -/ omega))
    (h.imp (by simp [eval_finsetSum, mul_comm]))
  --> this : ∑ c ∈ range m, (monomial c) (f c) = 0
  simpa [coeff_monomial, hc] using congr(($this).coeff c)

theorem Many.primes {f g : ℕ → ℕ} {z : ℤ} {m : ℕ} (hz : |z| < m ^ (k + 1)) :
    Many k n (fun a => g (f a) = a ∧ m ≤ f a ∧ (f a).Prime ∧ (z : ZMod (f a)) = 0) → z = 0
  | ⟨s, h, e⟩ => by
    --> ⊢ z = 0
    obtain ⟨t, hs, ht⟩ := exists_subset_card_eq h
    --> t : Finset ℕ;  hs : t ⊆ s;  ht : #t = k.succ
    replace e (a) (ha : a ∈ t) := (e a (hs ha)).2
    --> e : ∀ a ∈ t, (fun a => g (f a) = a ∧ m ≤ f a ∧ Nat.Prime (f a) ∧ ↑z = 0) a
    refine Int.eq_zero_of_abs_lt_dvd (prod_dvd_of_coprime (t := t) (s := fun a => (f a : ℤ)) (fun a ha b hb ne => ?_)
      fun a ha => (ZMod.intCast_zmod_eq_zero_iff_dvd ..).1 (e a ha).2.2.2) (hz.trans_le ?_)
    --> a : ℕ;  ha : a ∈ ↑t;  b : ℕ;  hb : b ∈ ↑t;  ne : a ≠ b
    --> ⊢ Function.onFun IsCoprime (fun a => ↑(f a)) a b
    · exact Nat.isCoprime_iff_coprime.2 <| (Nat.coprime_primes (e a ha).2.2.1 (e b hb).2.2.1).2
        fun q => ne (by rw [← (e a ha).1, q, (e b hb).1])
    --> ⊢ ↑m ^ (k + 1) ≤ ∏ x ∈ t, ↑(f x)
    · exact_mod_cast ht ▸ pow_card_le_prod t f m (e · · |>.2.1)

theorem mean_le {f : ℕ → ℝ} {ε : ℝ} (k) (hn : 0 < n) (hε : 0 ≤ ε) (h : ∀ x, f x ≤ 1 ∧ (¬ P x → f x ≤ ε)) :
    (∑ x ∈ range n, f x) / n ≤ 1 ∧ (¬ Many k n P → (∑ x ∈ range n, f x) / n ≤ k / n + ε) := by
  classical
  have : (0 : ℝ) < n := Nat.cast_pos.2 hn
  simp only [div_le_iff₀ this, add_mul, div_mul_cancel₀ _ this.ne']
  --> ⊢ ∑ x ∈ range n, f x ≤ 1 * ↑n ∧ (¬Many k n P → ∑ x ∈ range n, f x ≤ ↑k + ε * ↑n)
  refine ⟨(sum_le_sum fun x _ => (h x).1).trans (by simp), fun g => (sum_le_sum (g := fun x => (if P x then 1 else 0) + ε) fun x _ => ?_).trans ?_⟩
  --> g : ¬Many k n P;  x : ℕ;  x✝ : x ∈ range n  ⊢ f x ≤ (if P x then 1 else 0) + ε
  · split_ifs with e
    --> e : P x  ⊢ f x ≤ 1 + ε
    exacts [le_add_of_le_of_nonneg (h x).1 hε, le_add_of_nonneg_of_le le_rfl ((h x).2 e)]
  --> g : ¬Many k n P  ⊢ ∑ i ∈ range n, ((if P i then 1 else 0) + ε) ≤ ↑k + ε * ↑n
  · simpa [sum_add_distrib, mul_comm] using not_lt.1 fun e => g ⟨{x ∈ range n | P x}, e, by simp⟩

theorem law_digits {n v : ℕ → ℕ} (h : ∀ i < k, v i < n i) :
    law.real (⋂ i ∈ range k, {d | randint d i (n i) = v i}) = ∏ i ∈ range k, (1 / n i : ℝ) := by
  rw [Measure.real, indep_uniform.meas_biInter, ENNReal.toReal_prod]
  --> ⊢ ∏ i ∈ range k, (law {d | randint d i (n i) = v i}).toReal = ∏ i ∈ range k, 1 / ↑(n i)
  exacts [prod_congr rfl fun i m => law_randint i (h i (mem_range.1 m)), fun i _ =>
    ⟨_, (measurable_from_nat (f := … (left out)

theorem luck {F : ℕ → ℕ → ℕ → Prop} {m : ℕ} (a b c : ℕ) (hn : 0 < n) (hm : 0 < m) (h : (a / n + (b / m + (c / m + 0)) : ℝ) ^ 2 <
    law.real {d | ∀ r < 2, F (randint d (3 * r) n) (randint d (3 * r + 1) m) (randint d (3 * r + 2) m)}) :
    Many a n fun i => Many b m fun j => Many c m (F i j) := by
  classical
  by_contra g
  --> g : ¬Many a n fun i => Many b m fun j => Many c m (F i j)  ⊢ False
  have := (mean_le a hn (by positivity) fun i => mean_le b hm (by positivity) fun j =>
    mean_le (P := F i j) (f := (if F i j · then 1 else 0)) c hm le_rfl (by simp +contextual [ite_le_one])).2 g
  --> this : (∑ x ∈ range n, (∑ x_1 ∈ range m, (∑ x_2 ∈ range m, if F x x_1 x_2 then 1 else 0) / ↑m) / ↑m) / ↑n ≤ ↑a / ↑n + (↑b / ↑m + (↑c / ↑m + 0))
  let S := {v ∈ range n ×ˢ range m ×ˢ range m | F v.1 v.2.1 v.2.2}
  simp only [← sum_div, ← sum_product'] at this
  --> this : (∑ x ∈ range n ×ˢ range m ×ˢ range m, if F x.1 x.2.1 x.2.2 then 1 else 0) / ↑m / ↑m / ↑n ≤ ↑a / ↑n + (↑b / ↑m + (↑c / ↑m + 0))
  rw [sum_boole] at this
  --> this : ↑(#({x ∈ range n ×ˢ range m ×ˢ range m | F x.1 x.2.1 x.2.2})) / ↑m / ↑m / ↑n ≤ ↑a / ↑n + (↑b / ↑m + (↑c / ↑m + 0))
  refine h.not_ge (le_trans ?_ (pow_le_pow_left₀ (by positivity) this 2))
  --> ⊢ law.real {d | ∀ r < 2, F (randint d (3 * r) n) (randint d (3 * r + 1) m) (randint d (3 * r + 2) m)} ≤ (↑(#({x ∈ range n ×ˢ range m ×ˢ range m | F x.1 x.2.1 x.2.2})) / ↑m / ↑m / ↑n) ^ 2
  refine (measureReal_mono (fun d hd => ?_) (measure_ne_top _ _)).trans ((measureReal_biUnion_finset_le (S ×ˢ S) fun (u, v) => ⋂ i ∈ range 6,
    {d | randint d i (if i % 3 = 0 then n else m) = [u.1, u.2.1, u.2.2, v.1, v.2.1, v.2.2].getD i 0}).trans_eq
    ((sum_eq_card_nsmul fun v hv => law_digits ?_).trans ?_))
  --> d : Draw
  --> hd : d ∈ {d | ∀ r < 2, F (randint d (3 * r) n) (randint d (3 * r + 1) m) (randint d (3 * r + 2) m)}
  --> ⊢ d ∈ ⋃ b ∈ S ×ˢ S, match b with | (u, v) => ⋂ i ∈ range 6, {d | randint d i (if i % 3 = 0 then n else m) = [u.1, u.2.1, u.2.2, v.1, v.2.1, v.2.2].getD i 0}
  · have e (r hr) : (_, _, _) ∈ S := mem_filter.2 ⟨mk_mem_product (mem_range.2 (randint_lt d _ hn)) <|
      mk_mem_product (mem_range.2 (randint_lt d _ hm)) (mem_range.2 (randint_lt d _ hm)), hd r hr⟩
    --> e : ∀ r < 2, (randint d (3 * r) n, randint d (3 * r + 1) m, randint d (3 * r + 2) m) ∈ S
    exact Set.mem_biUnion (mk_mem_product (e 0 two_pos) (e 1 one_lt_two)) (by simp [range_add_one])
  --> v : (ℕ × ℕ × ℕ) × ℕ × ℕ × ℕ;  hv : v ∈ S ×ˢ S
  --> ⊢ ∀ i < 6, [v.1.1, v.1.2.1, v.1.2.2, v.2.1, v.2.2.1, v.2.2.2].getD i 0 < if i % 3 = 0 then n else m
  · simp only [S, mem_product, mem_filter, mem_range] at hv
    --> hv : ((v.1.1 < n ∧ v.1.2.1 < m ∧ v.1.2.2 < m) ∧ F v.1.1 v.1.2.1 v.1.2.2) ∧ (v.2.1 < n ∧ v.2.2.1 < m ∧ v.2.2.2 < m) ∧ F v.2.1 v.2.2.1 v.2.2.2
    simp only [Nat.forall_lt_succ_right]; simp [hv]
  --> ⊢ #(S ×ˢ S) • ∏ i ∈ range 6, 1 / ↑(if i % 3 = 0 then n else m) = …
  · simp [prod_range_succ, S]; /-> ⊢ ↑(#({v ∈ range n ×ˢ range m ×ˢ range m | F v.1 v.2.1 v.2.2})) * ↑(#({v ∈ range n ×ˢ range m ×ˢ range m | F v.1 v.2.1 v.2.2})) * ((↑m)⁻¹ * ((↑m)⁻¹ * ((↑n)⁻¹ * ((↑m)⁻¹ * ((↑m)⁻¹ * (↑n)⁻¹))))) = (↑(#({v ∈ range n ×ˢ range m ×ˢ range m | F v.1 v.2.1 v.2.2})) / ↑m / ↑m / ↑n) ^ 2 -/ ring

open LaurentPolynomial (T T_add)

variable {K : Type} [CommRing K] {f g : K[X]} {u v : K}

/-- `v` is the coefficient of `dickson 1 1 0` in `f`. -/
structure Pol (n : ℕ) (v : K) (f : K[X]) : Prop where
  deg : f.natDegree ≤ n
  val : (aeval (T 1 + T (-1) : LaurentPolynomial K) f).coeff 0 = 2 * v

theorem dickson_spec : ∀ n : ℕ, (dickson 1 (1 : K) n).natDegree ≤ n ∧
    aeval (T 1 + T (-1) : LaurentPolynomial K) (dickson 1 (1 : K) n) = T n + T (-n)
  | 0 => by norm_num [map_ofNat]
  | 1 => by simp [natDegree_X_le]
  | n + 2 => by
    --> ⊢ (dickson 1 1 (n + 2)).natDegree ≤ n + 2 ∧ (aeval (T 1 + T (-1))) (dickson 1 1 (n + 2)) = T ↑(n + 2) + T (-↑(n + 2))
    have ⟨a, b⟩ := dickson_spec n
    --> a : (dickson 1 1 n).natDegree ≤ n;  b : (aeval (T 1 + T (-1))) (dickson 1 1 n) = T ↑n + T (-↑n)
    have ⟨c, d⟩ := dickson_spec (n + 1)
    --> c : (dickson 1 1 (n + 1)).natDegree ≤ n + 1
    --> d : (aeval (T 1 + T (-1))) (dickson 1 1 (n + 1)) = T ↑(n + 1) + T (-↑(n + 1))
    rw [dickson_add_two, C_1, one_mul, map_sub, map_mul, b, d, aeval_X]
    --> ⊢ (X * dickson 1 1 (n + 1) - dickson 1 1 n).natDegree ≤ n + 2 ∧ (T 1 + T (-1)) * (T ↑(n + 1) + T (-↑(n + 1))) - (T ↑n + T (-↑n)) = T ↑(n + 2) + T (-↑(n + 2))
    refine ⟨by grw [natDegree_sub_le, natDegree_mul_le, natDegree_X_le]; omega, ?_⟩
    --> ⊢ (T 1 + T (-1)) * (T ↑(n + 1) + T (-↑(n + 1))) - (T ↑n + T (-↑n)) = T ↑(n + 2) + T (-↑(n + 2))
    simp only [add_mul, mul_add, ← T_add]; push_cast; /-> ⊢ T (1 + (↑n + 1)) + T (-1 + (↑n + 1)) + (T (1 + -(↑n + 1)) + T (-1 + -(↑n + 1))) - (T ↑n + T (-↑n)) = T (↑n + 2) + T (-(↑n + 2)) -/ ring_nf

namespace Pol

theorem zero : Pol n (0 : K) 0 := ⟨by simp, by simp⟩

theorem sub (h : Pol n u f) (e : Pol n v g) : Pol n (u - v) (f - g) :=
  ⟨(natDegree_sub_le ..).trans (max_le h.1 e.1), by simp [h.2, e.2, mul_sub]⟩

theorem smul (c : K) (h : Pol n u f) : Pol n (c * u) (c • f) := ⟨(natDegree_smul_le ..).trans h.1, by simp [h.2, mul_left_comm]⟩

theorem sum {v : ℕ → K} {f : ℕ → K[X]} (h : ∀ i < k, Pol n (v i) (f i)) : Pol n (∑ i ∈ range k, v i) (∑ i ∈ range k, f i) := by
  induction k with
  --> h : ∀ i < 0, Pol n (v i) (f i)  ⊢ Pol n (∑ i ∈ range 0, v i) (∑ i ∈ range 0, f i)
  | zero => exact zero
  --> ih : (∀ i < k, Pol n (v i) (f i)) → Pol n (∑ i ∈ range k, v i) (∑ i ∈ range k, f i)
  --> h : ∀ i < k + 1, Pol n (v i) (f i)  ⊢ Pol n (∑ i ∈ range (k + 1), v i) (∑ i ∈ range (k + 1), f i)
  | succ k ih => simpa [sum_range_succ] using (ih (h · <| Nat.le.step ·)).sub (zero.sub (h k .refl))

theorem ite (P) [Decidable P] (h : P → Pol n v f) : Pol n (if P then v else 0) (if P then f else 0) := by
  split_ifs with p; /-> p : P  ⊢ Pol n v f -/ exacts [h p, zero]

theorem single (h : k ≤ n) : Pol n (if k = 0 then 1 else 0 : K) (dickson 1 1 k) :=
  ⟨(dickson_spec k).1.trans h, by simp [(dickson_spec k).2, -mul_ite, two_mul]⟩

theorem pair (h : k + 1 + (p + 1) ≤ n) : Pol n (if k = p then 1 else 0 : K) (dickson 1 1 (k + 1) * dickson 1 1 (p + 1)) := by
  refine ⟨by grw [natDegree_mul_le, (dickson_spec _).1, (dickson_spec _).1, h], ?_⟩
  --> ⊢ ((aeval (T 1 + T (-1))) (dickson 1 1 (k + 1) * dickson 1 1 (p + 1))).coeff 0 = 2 * if k = p then 1 else 0
  simp only [map_mul, (dickson_spec _).2, add_mul, mul_add, ← T_add, AddMonoidAlgebra.coeff_add, Finsupp.add_apply, LaurentPolynomial.T_apply]
  --> ⊢ ((if ↑(k + 1) + ↑(p + 1) = 0 then 1 else 0) + if -↑(k + 1) + ↑(p + 1) = 0 then 1 else 0) + ((if ↑(k + 1) + -↑(p + 1) = 0 then 1 else 0) + if -↑(k + 1) + -↑(p + 1) = 0 then 1 else 0) = 2 * if k = p then 1 else 0
  split_ifs <;> first | omega | ring

end Pol

end MA
end

section -- VM.Alg
namespace VM.Pf

open CT Finset

theorem dv {a b n : ℕ} (h : b < n) : (a * n + b) / n = a := by
  rw [Nat.add_comm, Nat.add_mul_div_right _ _ (by omega), Nat.div_eq_of_lt h, Nat.zero_add]
theorem md {a b n : ℕ} (h : b < n) : (a * n + b) % n = b := Nat.mul_add_mod_of_lt h
theorem lt {a b m n : ℕ} (g : a < m) (h : b < n) : a * n + b < m * n :=
  (Nat.div_lt_iff_lt_mul (by omega)).1 (by rwa [dv h])

/-- Decodes mixed-radix indices, and decides the tests of `if`. -/
scoped macro "ix" "[" l:Lean.Parser.Tactic.simpLemma,* "]" h:(Lean.Parser.Tactic.location)? : tactic =>
  `(tactic| simp (disch := first | with_reducible assumption | omega | ((with_reducible apply $(Lean.mkIdent `ltN)) <;> omega)) only
    [dv, md, Nat.mod_one, Nat.div_one, true_and, and_true, true_or, or_true, ↓reduceIte, $l,*] $h ?)

variable {K M : Type} [CommRing K] [AddCommMonoid M]

theorem sum_mul_range (f : ℕ → M) (m n : ℕ) : ∑ i ∈ range (m * n), f i = ∑ i ∈ range m, ∑ j ∈ range n, f (i * n + j) := by
  induction m with
  | zero => simp
  | succ m ih => rw [Nat.succ_mul, sum_range_add, sum_range_succ, ih]

theorem sum_eq {f g : ℕ → M} {n : ℕ} (h : ∀ i < n, f i = g i) : ∑ i ∈ range n, f i = ∑ i ∈ range n, g i :=
  sum_congr rfl fun i hi => h i (mem_range.1 hi)

theorem sum_zero {f : ℕ → M} {n : ℕ} (h : ∀ i < n, f i = 0) : ∑ i ∈ range n, f i = 0 := (sum_eq h).trans sum_const_zero

theorem sum_cut {f : ℕ → M} {n : ℕ} (m : ℕ) (le : m ≤ n) (h : ∀ i < n, ¬i < m → f i = 0) :
    ∑ i ∈ range n, f i = ∑ i ∈ range m, f i :=
  (sum_subset (range_mono le) (by simpa only [mem_range])).symm

theorem sum_pad {f : ℕ → M} {m : ℕ} (n : ℕ) (h : m ≤ n) : ∑ i ∈ range m, f i = ∑ i ∈ range n, if i < m then f i else 0 :=
  ((sum_cut m h fun _ _ h => if_neg h).trans (sum_eq fun _ h => if_pos h)).symm

theorem sum_chunks (f : ℕ → M) {n c b : ℕ} (h : n ≤ c * b) :
    ∑ i ∈ range n, f i = ∑ a ∈ range c, ∑ i ∈ range (min (n - a * b) b), f (a * b + i) := by
  rw [sum_pad _ h, sum_mul_range]; refine sum_eq fun a _ => ?_
  --> a : ℕ;  x✝ : a < c
  --> ⊢ (∑ j ∈ range b, if a * b + j < n then f (a * b + j) else 0) = ∑ i ∈ range (min (n - a * b) b), f (a * b + i)
  rw [sum_pad b (min_le_right ..)]; /-> ⊢ … = ∑ i ∈ range b, if i < min (n - a * b) b then f (a * b + i) else 0 -/ exact sum_eq fun _ _ => if_congr (by omega) rfl rfl

theorem sum_one {f : ℕ → M} {n : ℕ} (a : ℕ) (le : a < n) (h : ∀ i < n, i ≠ a → f i = 0) : ∑ i ∈ range n, f i = f a :=
  sum_eq_single_of_mem a (mem_range.2 le) (by simpa only [mem_range])

theorem sum_raw {f : ℕ → M} {m n : ℕ} (hm : m < 16) (hn : n < 16) (h : ∀ i, ¬(i / 16 < m ∧ i % 16 < n) → f i = 0) :
    ∑ i ∈ range 512, f i = ∑ i ∈ range m, ∑ j ∈ range n, f (i * 16 + j) := by
  rw [sum_mul_range f 32 16, sum_cut m (by omega) fun _ _ _ => sum_zero fun _ _ => h _ (by omega)]
  --> ⊢ ∑ i ∈ range m, ∑ i_1 ∈ range 16, f (i * 16 + i_1) = ∑ i ∈ range m, ∑ j ∈ range n, f (i * 16 + j)
  exact sum_eq fun _ _ => sum_cut n hn.le fun _ _ _ => h _ (by omega)

variable (x y : Jet K) {n e k : ℕ} {h : K}

@[simp] theorem co_add : co (x + y) k = co x k + co y k := by unfold co; split <;> (try dsimp) <;> ring
def coH (k : ℕ) : Jet K →+ K := .mk' (co · k) fun _ _ => co_add ..
@[simp] theorem co_zero : co (0 : Jet K) k = 0 := (coH k).map_zero
theorem co_sub : co (x - y) k = co x k - co y k := (coH k).map_sub x y
theorem co_zsmul (n : ℤ) : co (n • x) k = n • co x k := map_zsmul (coH k) ..
theorem co_sum (s : Finset ℕ) (f : ℕ → Jet K) : co (∑ i ∈ s, f i) k = ∑ i ∈ s, co (f i) k := map_sum (coH k) ..
theorem co_const (c : K) : co (Jet.const c) k = if k = 0 then c else 0 := by unfold co; split <;> simp_all
theorem co_const_mul (c : K) : co (Jet.const c * x) k = c * co x k := by unfold co Jet.const; split <;> (try dsimp) <;> ring

theorem co_mk (hh : 2 * h = 1) (c : ℕ → K) (hk : k < 12) : co (mk h c) k = c k := by
  rw [← one_mul (c k), ← hh]; /-> ⊢ co (mk h c) k = 2 * h * c k -/ interval_cases k <;> simp only [co, mk] <;> first | ring1 | rw [hh, one_mul]

theorem co_ext (hh : 2 * h = 1) {x y : Jet K} (H : ∀ k < 12, co x k = co y k) : x = y := by
  have (x : Jet K) : mk h (co x) = x := by ext <;> simp only [co, mk] <;> grind
  rw [← this x, ← this y]; /-> ⊢ mk h (co x) = mk h (co y) -/ simp [mk, H]

theorem co_part : co (part n x) k = if (n + jetCharge k) % 2 = 0 then co x k else 0 := by
  rcases n.mod_two_eq_zero_or_one with h | h <;> rw [part, ← Nat.mod_add_mod, h] <;> unfold co <;> split <;> first | rfl | exact (ite_self _).symm | simp [jetCharge]

theorem co_ser (c : ℕ → K) (hn : n < 3) (he : e < 4) :
    co (ser c * x) (4 * n + e) = ∑ s ∈ range (n + 1), c (n - s) * co x (4 * s + e) := by
  interval_cases n <;> simp only [sum_range_succ, sum_range_zero] <;> interval_cases e <;> simp only [co] <;> dsimp [ser] <;> ring

/-- The coefficient `e` of a product, from the products of coefficients. -/
def bil (f : ℕ → ℕ → K) (e : ℕ) : K := f 0 e + if e = 0 then 0 else f e 0 + if e = 3 then f 1 1 - f 2 2 else 0

theorem co_mul (hn : n < 3) (he : e < 4) :
    co (x * y) (4 * n + e) = bil (fun a b => ∑ s ∈ range (n + 1), co x (4 * s + a) * co y (4 * (n - s) + b)) e := by
  interval_cases n <;> simp only [sum_range_succ, sum_range_zero] <;> interval_cases e <;> dsimp [bil] <;> simp only [co] <;> dsimp <;> ring

theorem part_add : part n (x + y) = part n x + part n y := by unfold part; split <;> ext <;> simp
def partH (n : ℕ) : Jet K →+ Jet K := .mk' (part n) fun _ _ => part_add ..
theorem part_sum (s : Finset ℕ) (f : ℕ → Jet K) : part n (∑ i ∈ s, f i) = ∑ i ∈ s, part n (f i) := map_sum (partH n) ..

theorem part_mul {a b : ℕ} (H : (a + b + n) % 2 = 0) : part n (part a x * y) = part a x * part b y := by
  unfold part; split_ifs <;> first | omega | ext <;> simp

theorem part_swap {a b : ℕ} (H : (a + b + n) % 2 = 0) : part n (part a x * y) = part n (x * part b y) := by
  rw [part_mul x y H, mul_comm x, part_mul y x (b := a) (by omega), mul_comm]

variable {M : Type} [AddCommGroup M]

def sg (i j : ℕ) : ℤ := if i ≤ j then 1 else -1

/-- From the symmetric and antisymmetric parts, kept in the two triangles, to the matrix. -/
def pm (F : ℕ → ℕ → M) (i j : ℕ) : M := F j i + sg i j • F i j

theorem co_pm (F : ℕ → ℕ → Jet K) (i j : ℕ) : co (pm F i j) k = pm (fun i j => co (F i j) k) i j := by
  simp only [pm, co_add, co_zsmul]

theorem pm_sum (s : Finset ℕ) (F : ℕ → ℕ → ℕ → M) (i j : ℕ) : pm (fun i j => ∑ a ∈ s, F a i j) i j = ∑ a ∈ s, pm (F a) i j := by
  simp only [pm, smul_sum, sum_add_distrib]

variable (F G : ℕ → ℕ → K) (c : K) (i j : ℕ)

theorem pm_mul : pm (fun i j => F i j * c) i j = pm F i j * c := by simp only [pm, add_mul, smul_mul_assoc]
theorem mul_pm : pm (fun i j => c * F i j) i j = c * pm F i j := by simp only [mul_comm c, pm_mul]

theorem pm_adj (s : Finset ℕ) : ∑ i ∈ s, ∑ j ∈ s, F i j * pm G i j = ∑ i ∈ s, ∑ j ∈ s, pm F i j * G i j := by
  simp only [pm, add_mul, mul_add, sum_add_distrib, smul_mul_assoc, mul_smul_comm]; /-> ⊢ ∑ x ∈ s, ∑ x_1 ∈ s, F x x_1 * G x_1 x + ∑ x ∈ s, ∑ x_1 ∈ s, sg x x_1 • (F x x_1 * G x x_1) = ∑ x ∈ s, ∑ x_1 ∈ s, F x_1 x * G x x_1 + ∑ x ∈ s, ∑ x_1 ∈ s, sg x x_1 • (F x x_1 * G x x_1) -/ rw [sum_comm]

def mix (k : ℕ) (f : ℕ → K) (e : ℕ) : K :=
  if e = 0 then k * f 0 else if e = 1 then f 1 + f 2 else if e = 2 then f 1 - f 2 else (3 - k : ℕ) * f 3

/-- Twice the coefficient of `s^n * (1,e,f,ef)[·]`. -/
def ef (n : ℕ) : ℕ → K := mix 2 fun e => co x (4 * n + e)

theorem mix_ef (he : e < 4) : mix 1 (ef x n) e = 2 * co x (4 * n + e) := by interval_cases e <;> simp [ef, mix] <;> ring

def efH (n e : ℕ) : Jet K →+ K := .mk' (ef · n e) fun _ _ => by simp only [ef, mix, co_add]; split_ifs <;> ring
theorem ef_sum (s : Finset ℕ) (f : ℕ → Jet K) : ef (∑ i ∈ s, f i) n e = ∑ i ∈ s, ef (f i) n e := map_sum (efH n e) ..
theorem ef_pm (F : ℕ → ℕ → Jet K) : ef (pm F i j) n e = pm (fun i j => ef (F i j) n e) i j :=
  ((efH n e).map_add ..).trans (by rw [map_zsmul]; /-> ⊢ (efH n e) (F j i) + sg i j • (efH n e) (F i j) = pm (fun i j => ef (F i j) n e) i j -/ rfl)

variable (S : Data K) (σ J ρ l u r d : ℕ)

theorem ef_ket (hn : n < 3) (he : e < 2) (hk : k < 2) : ef (S.ket σ l u r d * x) n (e + k * 2) =
    Data.turn σ S.A l u r d * ef x n (e + k * 2) + e * Data.turn σ S.B l u r d * ef x n (0 + k * 2) := by
  interval_cases e <;> interval_cases k <;> dsimp [ef, mix] <;> interval_cases n <;> simp only [co] <;> dsimp [Data.ket] <;> ring

theorem ef_bra (hn : n < 3) (he : e < 2) (hk : k < 2) : ef (S.bra σ ρ l u r d * x) n (e + k * 2) =
    Data.turn σ S.A l u r d * ef x n (e + k * 2) + k * ((-1) ^ ρ * Data.turn σ S.B l u r d) * ef x n (e + 0 * 2) := by
  interval_cases e <;> interval_cases k <;> dsimp [ef, mix] <;> interval_cases n <;> simp only [co] <;> dsimp [Data.bra] <;> ring

variable (I : ℕ → ℕ → Jet K)

def hubW (l l' u u' : ℕ) : Jet K := ∑ n ∈ range (4 * S.D (1 - σ) * S.D (1 - σ)),
  ser (S.H 0 (1 - σ) ρ u u' n) * ∑ m ∈ range (4 * S.D σ * S.D σ), ser (S.H 0 σ ρ l l' m) * I m n
def hubK (l' u' r d : ℕ) : Jet K := ∑ l ∈ range (S.D σ), ∑ u ∈ range (S.D (1 - σ)), S.ket σ l u r d * hubW S σ ρ I l l' u u'
def hubB (d d' r r' : ℕ) : Jet K := ∑ l ∈ range (S.D σ), ∑ u ∈ range (S.D (1 - σ)), S.bra σ ρ l u r' d' * hubK S σ ρ I l u r d
def hubN (r ρ d d' : ℕ) : Jet K := S.raw J σ ρ r (hubB S σ ρ I d d')
def last (N : ℕ → ℕ → ℕ → Jet K) : Jet K := ∑ ρ ∈ range 2, Data.hop ρ * S.raw J σ ρ d (N ρ)

theorem raw_sum (s : Finset ℕ) (F : ℕ → ℕ → ℕ → Jet K) :
    S.raw J σ ρ l (fun i j => ∑ a ∈ s, F a i j) = ∑ a ∈ s, S.raw J σ ρ l (F a) := by
  simp only [Data.raw, mul_sum, sum_comm (t := s)]
theorem raw_mul : S.raw J σ ρ l (fun i j => x * I i j) = x * S.raw J σ ρ l I := by simp only [Data.raw, mul_sum, mul_left_comm x]
theorem last_sum (s : Finset ℕ) (F : ℕ → ℕ → ℕ → ℕ → Jet K) :
    last S σ J d (fun ρ i j => ∑ a ∈ s, F a ρ i j) = ∑ a ∈ s, last S σ J d (F a) := by
  simp only [last, raw_sum, mul_sum, sum_comm (t := s)]
theorem last_mul (N : ℕ → ℕ → ℕ → Jet K) : last S σ J d (fun ρ i j => x * N ρ i j) = x * last S σ J d N := by
  simp only [last, raw_mul, mul_sum, mul_left_comm x]

theorem hubB_eq : hubB S σ ρ I = fun d d' r r' => ∑ m ∈ range (4 * S.D σ * S.D σ), ∑ n ∈ range (4 * S.D (1 - σ) * S.D (1 - σ)),
    I m n * S.raw 0 (1 - σ) ρ n fun u u' => S.raw 0 σ ρ m fun l l' => S.bra σ ρ l' u' r' d' * S.ket σ l u r d := by
  have (a b c d e g : Finset ℕ) (f : ℕ → ℕ → ℕ → ℕ → ℕ → ℕ → Jet K) :
      ∑ i ∈ a, ∑ j ∈ b, ∑ k ∈ c, ∑ l ∈ d, ∑ m ∈ e, ∑ n ∈ g, f i j k l m n =
      ∑ n ∈ g, ∑ m ∈ e, ∑ l ∈ d, ∑ j ∈ b, ∑ k ∈ c, ∑ i ∈ a, f i j k l m n := by
    simp_rw [sum_comm (s := a), sum_comm (t := d), sum_comm (t := e), sum_comm (t := g)]
  funext d d' r r'
  --> d d' r r' : ℕ  ⊢ hubB S σ ρ I d d' r r' = …
  simp only [hubB, hubK, hubW, Data.raw, mul_sum]; rw [this]
  iterate 6 refine sum_eq fun _ _ => ?_
  --> x✝¹⁰ : x✝¹¹ < 4 * S.D σ * S.D σ;  x✝⁸ : x✝⁹ < 4 * S.D (1 - σ) * S.D (1 - σ);  x✝⁶ : x✝⁷ < S.D (1 - σ)
  --> x✝⁴ : x✝⁵ < S.D (1 - σ);  x✝² : x✝³ < S.D σ;  x✝ : x✝¹ < S.D σ
  --> ⊢ S.bra σ ρ x✝¹ x✝⁵ r' d' * (S.ket σ x✝³ x✝⁷ r d * (ser (S.H 0 (1 - σ) ρ x✝⁷ x✝⁵ x✝⁹) * (ser (S.H 0 σ ρ x✝³ x✝¹ x✝¹¹) * I x✝¹¹ x✝⁹))) = I x✝¹¹ x✝⁹ * (ser (S.H 0 (1 - σ) ρ x✝⁷ x✝⁵ x✝⁹) * (ser (S.H 0 σ ρ x✝³ x✝¹ x✝¹¹) * (S.bra σ ρ x✝¹ x✝⁵ r' d' * S.ket σ x✝³ x✝⁷ r d)))
  ring

theorem last_hubN : part (n + S.ty σ r + S.ty (1 - σ) d) (S.applyHub σ J I r d) = part (n + S.ty σ r + S.ty (1 - σ) d)
    (last S (1 - σ) J d (hubN S σ J (fun l u => part (n + S.ty σ l + S.ty (1 - σ) u) (I l u)) r)) := by
  unfold hubN
  --> ⊢ … = part (n + S.ty σ r + S.ty (1 - σ) d) (last S (1 - σ) J d fun ρ d d' => S.raw J σ ρ r (hubB S σ ρ … d d'))
  simp only [hubB_eq, raw_sum, last_sum, Data.applyHub, part_sum]
  refine sum_eq fun l _ => sum_eq fun u _ => ?_
  --> l : ℕ;  x✝¹ : l < 4 * S.D σ * S.D σ;  u : ℕ;  x✝ : u < 4 * S.D (1 - σ) * S.D (1 - σ)
  --> ⊢ part (n + S.ty σ r + S.ty (1 - σ) d) (S.hub σ J l u r d * I l u) = part (n + S.ty σ r + S.ty (1 - σ) d) (last S (1 - σ) J d fun ρ i j => S.raw J σ ρ r fun i_1 j_1 => … * S.raw 0 (1 - σ) ρ u fun u u' => S.raw 0 σ ρ l fun l l' => S.bra σ ρ l' u' j_1 j * S.ket σ l u i_1 i)
  simp only [raw_mul (part _ _), last_mul]
  --> ⊢ … = part (n + S.ty σ r + S.ty (1 - σ) d) (… * last S (1 - σ) J d fun ρ i j => S.raw J σ ρ r fun i_1 j_1 => …)
  rw [mul_comm (part _ _)]; /-> ⊢ … = part (n + S.ty σ r + S.ty (1 - σ) d) ((last S (1 - σ) J d …) * part (n + S.ty σ l + S.ty (1 - σ) u) (I l u)) -/ exact part_swap _ _ (by omega)

theorem raw_comm (x' : ℕ) (F : ℕ → ℕ → ℕ → ℕ → Jet K) : (S.raw J σ ρ l fun i j => S.raw J x' ρ u fun k m => F i j k m) =
    S.raw J x' ρ u fun k m => S.raw J σ ρ l fun i j => F i j k m := by
  simp only [Data.raw.eq_1 S J σ, raw_sum, raw_mul]

theorem hub_turn (hσ : σ < 2) : S.applyHub σ J I r d = S.applyHub (1 - σ) J (fun l u => I u l) d r := by
  have : 1 - (1 - σ) = σ := by omega
  simp only [Data.applyHub, Data.hub, Data.hubUp, this, raw_comm S (1 - σ) _ _ _ _ σ]; rw [sum_comm]
  refine sum_eq fun l _ => sum_eq fun u _ => congrArg (· * _) (congrArg₂ part (by omega) ?_)
  --> l : ℕ;  x✝¹ : l < 4 * S.D (1 - σ) * S.D (1 - σ);  u : ℕ;  x✝ : u < 4 * S.D σ * S.D σ
  --> ⊢ (∑ x ∈ range 2, Data.hop x * S.raw J σ x r fun k m => S.raw J (1 - σ) x d fun i j => S.raw 0 σ x u fun k_1 m_1 => S.raw 0 (1 - σ) x l fun i_1 j_1 => S.bra σ x m_1 j_1 m j * S.ket σ k_1 i_1 k i) = ∑ x ∈ range 2, Data.hop x * S.raw J σ x r fun d_1 d' => S.raw J (1 - σ) x d fun r r' => S.raw 0 σ x u fun u u' => S.raw 0 (1 - σ) x l fun l l' => S.bra (1 - σ) x l' u' r' d' * S.ket (1 - σ) l u r d_1
  interval_cases σ <;> rfl

end VM.Pf
end

section -- VM.Word
namespace VM.Pf

open CT Finset Numerics

noncomputable section

set_option allowUnsafeReducibility true in
attribute [irreducible] vmD vmN vmM vmL vmChi vmG vmLT vmLC vmGT vmGC vmRB vmRW vmTY vmTV vmTW vmSt vmTT vmCut vmTag vmLeg vmSame vmLab vmPos vmOff vmOwner
  vmRB0 vmRB1 vmRB2 vmRB3 vmRB4 vmRB6 vmNW0 vmNW1 vmNW2 vmNW3 vmNW4 vmNW6

class Ctx extends VM.Run where
  (p z : ℕ)
  half : ZMod p
  pos : 0 < p
  hp : p < 268435456
  hh : 2 * half = 1
  good : ∀ o < 51200, vmBad p (vmPow 55 ((p + 1) / 2) p) (o / 2560) (o % 2560) = 0

export Ctx (p z half pos hp hh)

variable [Ctx] {x y : ℕ}

scoped notation "𝔽" => ZMod p
scoped notation "𝕁" => Jet (ZMod p)
scoped notation "𝔻" => data half
scoped notation "UN" => vmPow 55 ((p + 1) / 2) p
scoped notation "FO" => 70368744177664 % p
scoped notation "BA" => 288230376151711744 / p
scoped notation "N1" => ℕ → ℕ
scoped notation "N2" => ℕ → ℕ → ℕ
scoped notation "N3" => ℕ → ℕ → ℕ → ℕ
scoped notation "N4" => ℕ → ℕ → ℕ → ℕ → ℕ
scoped notation "N5" => ℕ → ℕ → ℕ → ℕ → ℕ → ℕ
set_option maxHeartbeats 300000
attribute [-simp] CharP.cast_eq_zero
attribute [local simp] ZMod.natCast_self

@[simp] theorem sure_eq : vmSure x y = x := rfl

@[simp] theorem red_eq : vmRed x p y = x % p := by
  simp only [vmRed, Nat.mod_eq_of_lt (hp.trans (by decide : _ < 4294967296)), Nat.mul_comm _ p]
  --> ⊢ (if p * (x / 4194304 % 4294967296 * (y % 4294967296) / 68719476736) ≤ x ∧ x - p * (x / 4194304 % 4294967296 * (y % 4294967296) / 68719476736) < p then x - p * (x / 4194304 % 4294967296 * (y % 4294967296) / 68719476736) else x % p) = x % p
  split_ifs with h
  --> h : p * (x / 4194304 % 4294967296 * (y % 4294967296) / 68719476736) ≤ x ∧ x - p * (x / 4194304 % 4294967296 * (y % 4294967296) / 68719476736) < p
  --> ⊢ x - p * (x / 4194304 % 4294967296 * (y % 4294967296) / 68719476736) = x % p
  · rw [← Nat.sub_mul_mod h.1, Nat.mod_eq_of_lt h.2]
  --> h : ¬(p * (x / 4194304 % 4294967296 * (y % 4294967296) / 68719476736) ≤ x ∧ x - p * (x / 4194304 % 4294967296 * (y % 4294967296) / 68719476736) < p)
  --> ⊢ x % p = x % p
  · rfl

@[simp] theorem fold_eq : (vmFold x FO : 𝔽) = x := by
  rw [vmFold, Nat.mod_eq_of_lt (((Nat.mod_lt _ pos).trans hp).trans (by decide)), Nat.cast_add, Nat.cast_mul,
    ZMod.natCast_mod, ← Nat.cast_mul, ← Nat.cast_add, Nat.div_add_mod']

@[simp] theorem sub_eq : ((p - x % p : ℕ) : 𝔽) = -x := by simp [Nat.cast_sub (Nat.mod_lt x pos).le]

@[simp] theorem neg_eq [NeZero y] : (vmNeg x (p * y) : 𝔽) = -x := by
  rw [vmNeg]; split_ifs with h
  --> h : x ≤ p * y  ⊢ ↑(p * y - x) = -↑x
  · simp [h]
  --> h : ¬x ≤ p * y  ⊢ ↑(p * y - x % (p * y)) = -↑x
  · simp [Nat.cast_sub (Nat.mod_lt x (Nat.mul_pos pos (NeZero.pos y))).le, ZMod.natCast_eq_natCast_iff']

@[simp] theorem pred_eq : ((p - 1 : ℕ) : 𝔽) = -1 := by simp [pos]

@[simp] theorem half_eq : (((p + 1) / 2 : ℕ) : 𝔽) = half := by
  have := Nat.odd_iff.1 (Nat.coprime_two_left.1 ((ZMod.isUnit_iff_coprime 2 p).1 (.of_mul_eq_one half hh)))
  --> this : p % 2 = 1
  have := congrArg (Nat.cast (R := 𝔽)) (by omega : (p + 1) / 2 * 2 = p + 1)
  --> this : ↑((p + 1) / 2 * 2) = ↑(p + 1)
  simp at this; /-> this : ↑((p + 1) / 2) * 2 = 1 -/ linear_combination half * this - (((p + 1) / 2 : ℕ) : 𝔽) * hh

@[simp] theorem pow_eq : (vmPow y x p : 𝔽) = x ^ y := by induction y <;> rw [vmPow] <;> simp [*, pow_succ]

@[simp] theorem res_eq : (vmRes x p UN : 𝔽) = res half x := by simp [vmRes, res, sub_eq_add_neg]

@[simp] theorem fast_eq : (vmFast x p UN (4294967296 * UN % p) : 𝔽) = res half x := by
  conv_rhs => rw [← res_eq, ← x.div_add_mod' 4294967296]
  --> ⊢ ↑(vmFast x p UN (4294967296 * UN % p)) = ↑(vmRes (x / 4294967296 * 4294967296 + x % 4294967296) p UN)
  simp only [vmFast, vmRes, ZMod.natCast_mod, Nat.cast_add, Nat.cast_mul, add_mul, mul_assoc]

theorem res_zero : res half 9223372036854775808 = 0 := by
  rw [res, sub_eq_zero, ← mul_one 256, ← one_pow 55, ← hh]; push_cast; /-> ⊢ 9223372036854775808 * half ^ 55 = 256 * (2 * half) ^ 55 -/ ring

/-- The word has the residues `a` and `b`, each at most `n * p`. -/
def Pk (n w : ℕ) (a b : 𝔽) : Prop := ∃ x y, w = x + 17179869184 * y ∧ x ≤ n * p ∧ y ≤ n * p ∧ ↑x = a ∧ ↑y = b

theorem Pk.mk (hx : x < p) (hy : y < p) : Pk 1 (x + 17179869184 * y) x y := ⟨x, y, rfl, by omega, by omega, rfl, rfl⟩
theorem Pk.zero : Pk 1 0 0 0 := by simpa using Pk.mk pos pos

theorem Pk.pack : Pk 1 (vmPack x y p BA) x y := by
  have := Nat.mod_lt x pos; have := Nat.mod_lt y pos; have := hp
  --> this✝¹ : x % p < p;  this✝ : y % p < p;  this : p < 268435456
  exact ⟨x % p, y % p, by simp only [vmPack, red_eq]; omega, by omega, by omega, by simp⟩

variable {a b c d : 𝔽} {m n : ℕ}

theorem Pk.add : Pk n x a b → Pk n y c d → Pk (n + n) (x + y) (a + c) (b + d)
  | ⟨x, y, _, _, _, ha, hb⟩, ⟨u, v, _, _, _, hc, hd⟩ =>
    have := Nat.add_mul n n p
    ⟨x + u, y + v, by omega, by omega, by omega, by simp [ha, hb, hc, hd]⟩

theorem Pk.get : Pk n x a b → n ≤ 2 → (x % 4294967296 : ℕ) = a ∧ (x / 17179869184 : ℕ) = b
  | ⟨u, v, _, _, _, ha, hb⟩, h => by
    --> ⊢ ↑(x % 4294967296) = a ∧ ↑(x / 17179869184) = b
    have := Nat.mul_le_mul_right p h; have := hp
    --> this✝ : n * p ≤ 2 * p;  this : p < 268435456
    rw [← ha, ← hb]; /-> ⊢ ↑(x % 4294967296) = ↑u ∧ ↑(x / 17179869184) = ↑v -/ constructor <;> exact congrArg _ (by omega)

theorem Pk.W (h : Pk n x a b) (hn : n ≤ 2 := by decide) : vmW x = b * a := by rw [vmW, Nat.cast_mul, (h.get hn).1, (h.get hn).2]

theorem Pk.P (h : Pk 1 x a b) (g : Pk 1 y c d) : vmP x y = b * c + a * d := by
  obtain ⟨rfl, rfl⟩ := h.get one_le_two; obtain ⟨rfl, rfl⟩ := g.get one_le_two
  --> h : Pk 1 x ↑(x % 4294967296) ↑(x / 17179869184);  g : Pk 1 y ↑(y % 4294967296) ↑(y / 17179869184)
  --> ⊢ ↑(vmP x y) = ↑(x / 17179869184) * ↑(y % 4294967296) + ↑(x % 4294967296) * ↑(y / 17179869184)
  rw [vmP]; /-> ⊢ ↑(if x = 0 then 0 else x / 17179869184 * (y % 4294967296) + x % 4294967296 * (y / 17179869184)) = … -/ split_ifs <;> simp [*]

theorem Pk.pm (i j : ℕ) (h : Pk n x a b) (g : Pk n y c d) (hm : m = n * (p + 17179869184 * p)) :
    Pk (n + n) (vmPM (min (i - j) 1) m x y) (a + sg i j • c) (b + sg i j • d) := by
  refine h.add ?_; simp only [sg, show min (i - j) 1 = 0 ↔ i ≤ j by omega]; split_ifs
  --> h✝ : i ≤ j  ⊢ Pk n y (1 • c) (1 • d)
  · simpa
  --> h✝ : ¬i ≤ j  ⊢ Pk n (m - y) (-1 • c) (-1 • d)
  · obtain ⟨u, v, _, hu, hv, rfl, rfl⟩ := g
    --> u v : ℕ;  left✝ : y = u + 17179869184 * v;  hu : u ≤ n * p;  hv : v ≤ n * p
    --> ⊢ Pk n (m - y) (-1 • ↑u) (-1 • ↑v)
    rw [Nat.mul_add, Nat.mul_left_comm] at hm
    --> hm : m = n * p + 17179869184 * (n * p)
    exact ⟨n * p - u, n * p - v, by omega, by omega, by omega, by simp [hu, hv]⟩

theorem Pk.mix {f : ℕ → 𝔽} (h : Pk 4 x (f ((n + n / 2) % 2)) (f (3 - (n + n / 2) % 2))) (hn : n < 4) : vmMix x n m p = mix m f n := by
  obtain ⟨u, v, _, hu, hv, ha, hb⟩ := h
  --> u v : ℕ;  left✝ : x = u + 17179869184 * v;  hu : u ≤ 4 * p;  hv : v ≤ 4 * p
  --> ha : ↑u = f ((n + n / 2) % 2);  hb : ↑v = f (3 - (n + n / 2) % 2)
  have := hp
  --> this : p < 268435456
  simp only [vmMix, show x % 17179869184 = u ∧ x / 17179869184 = v by omega]
  --> ⊢ ↑(if n = 0 then m * u else if n = 1 then u + v else if n = 2 then u + (4 * p - v) else (3 - m) * v) = Pf.mix m f n
  interval_cases n <;> simp [Pf.mix, ha, hb, hv, sub_eq_add_neg]

variable (nb ty : ℕ) (S X : N1) (M : ℕ)

def tm (a b k : ℕ) : ℕ := vmW (S (a + k) + X (b + (k / 3 * 3 * ty + k % 3)))
def full (f : N1) (n : ℕ) : ℕ := ∑ i ∈ range nb, if nb - 1 - i < n then ∑ k ∈ range 3, f ((nb - 1 - i) * 3 + k) else 0
def dot (K : N3) (a s b n : ℕ) : ℕ := ∑ i ∈ range ((n + (nb - 1)) / nb), K (a + s * i) (b + 3 * nb * ty * i) (n - nb * i)
def call (K : N3) (a b n : ℕ) : ℕ :=
  if n ≤ nb then K a b n else if n ≤ 2 * nb then K a b n + K (a + 3 * nb) (b + 3 * nb * ty) (n - nb) else dot nb ty K a (3 * nb) b n

def blk (a b : ℕ) : 𝔽 := ∑ k ∈ range 3, (vmW (S (3 * a + k) + X (3 * b + k)) : 𝔽)
def own (a : ℕ) : 𝔽 := ∑ k ∈ range 3, (vmW (S (3 * a + k)) : 𝔽)

theorem full_eq (f : N1) : full nb f n = ∑ k ∈ range (min n nb * 3), f k := by
  rw [full, sum_mul_range, ← sum_range_reflect, sum_cut (min n nb) (by omega) fun i _ _ => if_neg (by omega)]
  --> ⊢ (∑ i ∈ range (min n nb), if nb - 1 - (nb - 1 - i) < n then ∑ k ∈ range 3, f ((nb - 1 - (nb - 1 - i)) * 3 + k) else 0) = ∑ i ∈ range (min n nb), ∑ j ∈ range 3, f (i * 3 + j)
  exact sum_eq fun i _ => by simp [show nb - 1 - (nb - 1 - i) = i ∧ i < n by omega]

theorem tm_eq (a b : ℕ) : vmFold (∑ k ∈ range (n * 3), tm ty S X (3 * a) (3 * b) k) FO = ∑ i ∈ range n, blk S X (a + i) (b + i * ty) := by
  rw [fold_eq, Nat.cast_sum, sum_mul_range]; /-> ⊢ ∑ i ∈ range n, ∑ j ∈ range 3, ↑(tm ty S X (3 * a) (3 * b) (i * 3 + j)) = … -/ exact sum_eq fun _ _ => sum_eq fun _ h => by rw [tm, dv h, md h]; /-> x✝¹ : x✝² < n;  h : x✝ < 3  ⊢ ↑(vmW (S (3 * a + (x✝² * 3 + x✝)) + X (3 * b + (x✝² * 3 * ty + x✝)))) = ↑(vmW (S (3 * (a + x✝²) + x✝) + X (3 * (b + x✝² * ty) + x✝))) -/ ring_nf

/-- `x` is the sum of the blocks from `a` on, if `n` is one of the lengths in the mask `M`. -/
def Steps (f : N1) (n a x : ℕ) : Prop := M / 2 ^ (n % nb) % 2 = 1 → x + ∑ k ∈ range (min n a * 3), f k = ∑ k ∈ range (min n nb * 3), f k

def Ker (K : N3) : Prop := (0 < nb ∧ nb ≤ 48) ∧
  ∀ a b n, M / 2 ^ (n % nb) % 2 = 1 → K (3 * a) (3 * b) n = ∑ i ∈ range (min n nb), blk S X (a + i) (b + i * ty)

variable {nb ty S X M} {K : N3}

theorem Steps.full : Steps nb M S n 0 (full nb S n) := by simp [Steps, full_eq]
theorem Steps.nil (h : m = nb) : Steps nb M S n m 0 := by simp [Steps, h]
theorem Steps.cons {a c d q r} (h : m = a ∧ c = a * 3 ∧ d = c + q * 4 ∧ (d + r) % 3 = 0 ∧ (d + r) / 3 ≤ nb ∧ ∀ i < (d + r) / 3, a < i → M / 2 ^ i % 2 = 0)
    (H : Steps nb M S n ((d + r) / 3) x) :
    Steps nb M S n m (x + if a < n then ∑ l ∈ range q, ∑ k ∈ range 4, S (c + (l * 4 + k)) + ∑ k ∈ range r, S (d + k) else 0) := fun g => by
  --> ⊢ (x + if a < n then ∑ l ∈ range q, ∑ k ∈ range 4, S (c + (l * 4 + k)) + ∑ k ∈ range r, S (d + k) else 0) + ∑ k ∈ range (min n m * 3), S k = ∑ k ∈ range (min n nb * 3), S k
  obtain ⟨rfl, rfl, rfl, _, _, h⟩ := h
  --> H : Steps nb M S n ((m * 3 + q * 4 + r) / 3) x;  left✝¹ : (m * 3 + q * 4 + r) % 3 = 0
  --> left✝ : (m * 3 + q * 4 + r) / 3 ≤ nb;  h : ∀ i < (m * 3 + q * 4 + r) / 3, m < i → M / 2 ^ i % 2 = 0
  --> ⊢ (x + if m < n then ∑ l ∈ range q, ∑ k ∈ range 4, S (m * 3 + (l * 4 + k)) + ∑ k ∈ range r, S (m * 3 + q * 4 + k) else 0) + ∑ k ∈ range (min n m * 3), S k = ∑ k ∈ range (min n nb * 3), S k
  rw [← H g, Nat.add_assoc]; refine congrArg _ ?_; split; swap
  --> h✝ : ¬m < n
  --> ⊢ 0 + ∑ k ∈ range (min n m * 3), S k = ∑ k ∈ range (min n ((m * 3 + q * 4 + r) / 3) * 3), S k
  · rw [Nat.zero_add, min_eq_left, min_eq_left] <;> omega
  --> h✝ : m < n
  --> ⊢ … + ∑ k ∈ range (min n m * 3), S k = ∑ k ∈ range (min n ((m * 3 + q * 4 + r) / 3) * 3), S k
  have : ¬n < (m * 3 + q * 4 + r) / 3 := fun l => by rw [Nat.mod_eq_of_lt (a := n) (by omega), h n l ‹_›] at g; /-> g : 0 = 1;  l : n < (m * 3 + q * 4 + r) / 3  ⊢ False -/ cases g
  clear g H h
  rw [show min n ((m * 3 + q * 4 + r) / 3) * 3 = m * 3 + q * 4 + r by omega, min_eq_right (by omega), sum_range_add, sum_range_add, sum_mul_range _ q]; /-> ⊢ … + ∑ k ∈ range (m * 3), S k = ∑ x ∈ range (m * 3), S x + ∑ i ∈ range q, ∑ j ∈ range 4, S (m * 3 + (i * 4 + j)) + ∑ x ∈ range r, S (m * 3 + q * 4 + x) -/ ring

theorem ker_ok {G : N3} (h : K = fun a b n => vmFold (G a b n) FO) (H : ∀ a b n, Steps nb M (tm ty S X a b) n 0 (G a b n))
    (pos : 0 < nb ∧ nb ≤ 48 := by decide) : Ker nb ty S X M K :=
  ⟨pos, fun a b n g => by rw [← tm_eq, ← H _ _ _ g]; /-> ⊢ ↑(K (3 * a) (3 * b) n) = ↑(vmFold (G (3 * a) (3 * b) n + ∑ k ∈ range (min n 0 * 3), tm ty S X (3 * a) (3 * b) k) (70368744177664 % p)) -/ simp [h]⟩

theorem chunks (f : ℕ → 𝔽) {g : N1} (h : 0 < nb) (H : ∀ c, nb * c ≤ n → g c = ∑ i ∈ range (min (n - nb * c) nb), f (nb * c + i)) :
    (∑ i ∈ range ((n + (nb - 1)) / nb), g i : ℕ) = ∑ i ∈ range n, f i := by
  have := Nat.lt_div_mul_add (a := n + (nb - 1)) h
  --> this : n + (nb - 1) < (n + (nb - 1)) / nb * nb + nb
  rw [sum_chunks f (c := (n + (nb - 1)) / nb) (b := nb) (by omega), Nat.cast_sum]; refine sum_eq fun c hc => ?_
  --> c : ℕ;  hc : c < (n + (nb - 1)) / nb  ⊢ ↑(g c) = ∑ i ∈ range (min (n - c * nb) nb), f (c * nb + i)
  rw [Nat.lt_div_iff_mul_lt h] at hc; rw [Nat.mul_comm c] at hc ⊢; /-> hc : nb * c < n + (nb - 1) - (nb - 1)  ⊢ ↑(g c) = ∑ i ∈ range (min (n - nb * c) nb), f (nb * c + i) -/ exact H c (by omega)

variable (H : Ker nb ty S X M K) (hn : M / 2 ^ (n % nb) % 2 = 1) (a b : ℕ)

include H hn in
theorem Ker.dot {s : ℕ} (f : ℕ → 𝔽) (h : ∀ c, ∀ i < nb, blk S X (a + s * c + i) (b + (nb * c + i) * ty) = f (nb * c + i)) :
    dot nb ty K (3 * a) (3 * s) (3 * b) n = ∑ i ∈ range n, f i := chunks f H.1.1 fun c hc => by
  --> ⊢ ↑(K (3 * a + 3 * s * c) (3 * b + 3 * nb * ty * c) (n - nb * c)) = ∑ i ∈ range (min (n - nb * c) nb), f (nb * c + i)
  simp only [Nat.mul_assoc 3, ← Nat.mul_add 3]
  --> ⊢ ↑(K (3 * (a + s * c)) (3 * (b + nb * ty * c)) (n - nb * c)) = …
  rw [H.2 _ _ _ (by rwa [Nat.sub_mul_mod hc])]; refine sum_eq fun i _ => ?_
  --> i : ℕ;  x✝ : i < min (n - nb * c) nb
  --> ⊢ blk S X (a + s * c + i) (b + nb * ty * c + i * ty) = f (nb * c + i)
  rw [← h c i (by omega)]; congr 1; /-> ⊢ b + nb * ty * c + i * ty = b + (nb * c + i) * ty -/ ring

include H hn in
theorem Ker.call : call nb ty K (3 * a) (3 * b) n = ∑ i ∈ range n, blk S X (a + i) (b + i * ty) := by
  rw [Pf.call]; split_ifs with h
  --> h : n ≤ nb  ⊢ ↑(K (3 * a) (3 * b) n) = ∑ i ∈ range n, blk S X (a + i) (b + i * ty)
  · rw [H.2 _ _ _ hn, min_eq_left h]
  --> h : ¬n ≤ nb;  h✝ : n ≤ 2 * nb
  --> ⊢ ↑(K (3 * a) (3 * b) n + K (3 * a + 3 * nb) (3 * b + 3 * nb * ty) (n - nb)) = …
  · obtain ⟨n, rfl⟩ := Nat.exists_eq_add_of_le (le_of_not_ge h)
    --> hn : M / 2 ^ ((nb + n) % nb) % 2 = 1;  h : ¬nb + n ≤ nb;  h✝ : nb + n ≤ 2 * nb
    --> ⊢ ↑(K (3 * a) (3 * b) (nb + n) + K (3 * a + 3 * nb) (3 * b + 3 * nb * ty) (nb + n - nb)) = ∑ i ∈ range (nb + n), blk S X (a + i) (b + i * ty)
    rw [Nat.cast_add, Nat.mul_assoc, ← Nat.mul_add, ← Nat.mul_add, H.2 _ _ _ hn, H.2 _ _ _ (by simpa using hn)]
    --> ⊢ ∑ i ∈ range (min (nb + n) nb), blk S X (a + i) (b + i * ty) + ∑ i ∈ range (min (nb + n - nb) nb), blk S X (a + nb + i) (b + nb * ty + i * ty) = …
    simp [show n ≤ nb by omega, sum_range_add, add_mul, add_assoc]
  --> h : ¬n ≤ nb;  h✝ : ¬n ≤ 2 * nb
  --> ⊢ ↑(Pf.dot nb ty K (3 * a) (3 * nb) (3 * b) n) = ∑ i ∈ range n, blk S X (a + i) (b + i * ty)
  · exact H.dot hn _ _ _ fun _ _ _ => by rw [Nat.add_assoc]

/-- The block `a` has the entries `6 i .. 6 i + 5` of `f`.  Static words have their halves exchanged. -/
def SBlk (S : N1) (a i : ℕ) (f : ℕ → 𝔽) : Prop := ∀ k < 3, Pk 1 (S (3 * a + k)) (f (2 * (i * 3 + k) + 1)) (f (2 * (i * 3 + k)))
def XBlk (X : N1) (a i : ℕ) (f : ℕ → 𝔽) : Prop := ∀ k < 3, Pk 1 (X (3 * a + k)) (f (2 * (i * 3 + k))) (f (2 * (i * 3 + k) + 1))

variable {a b} {i : ℕ} {f g : ℕ → 𝔽} (hS : SBlk S a i f) (hX : XBlk X b i g)

include hS hX in
theorem blk_plain : ∑ k ∈ range 3, (vmP (S (3 * a + k)) (X (3 * b + k)) : 𝔽) = ∑ j ∈ range 6, f (i * 6 + j) * g (i * 6 + j) := by
  rw [sum_mul_range _ 3 2]; refine sum_eq fun k h => ?_
  --> k : ℕ;  h : k < 3
  --> ⊢ ↑(vmP (S (3 * a + k)) (X (3 * b + k))) = ∑ j ∈ range 2, f (i * 6 + (k * 2 + j)) * g (i * 6 + (k * 2 + j))
  rw [(hS k h).P (hX k h), sum_range_succ, sum_range_one]; /-> ⊢ f (2 * (i * 3 + k)) * g (2 * (i * 3 + k)) + f (2 * (i * 3 + k) + 1) * g (2 * (i * 3 + k) + 1) = f (i * 6 + (k * 2 + 0)) * g (i * 6 + (k * 2 + 0)) + f (i * 6 + (k * 2 + 1)) * g (i * 6 + (k * 2 + 1)) -/ ring_nf

include hS hX in
theorem blk_eq : blk S X a b = ∑ j ∈ range 6, f (i * 6 + j) * g (i * 6 + j) + own S a + own X b := by
  simp only [← blk_plain hS hX, own, ← sum_add_distrib]; refine sum_eq fun k h => ?_
  --> k : ℕ;  h : k < 3
  --> ⊢ ↑(vmW (S (3 * a + k) + X (3 * b + k))) = ↑(vmP (S (3 * a + k)) (X (3 * b + k))) + ↑(vmW (S (3 * a + k))) + ↑(vmW (X (3 * b + k)))
  rw [(hS k h).P (hX k h), ((hS k h).add (hX k h)).W, (hS k h).W, (hX k h).W]; /-> ⊢ (f (2 * (i * 3 + k)) + g (2 * (i * 3 + k) + 1)) * (f (2 * (i * 3 + k) + 1) + g (2 * (i * 3 + k))) = f (2 * (i * 3 + k)) * g (2 * (i * 3 + k)) + f (2 * (i * 3 + k) + 1) * g (2 * (i * 3 + k) + 1) + f (2 * (i * 3 + k)) * f (2 * (i * 3 + k) + 1) + g (2 * (i * 3 + k) + 1) * g (2 * (i * 3 + k)) -/ ring

include H hn in
theorem Ker.row (hS : ∀ i < n, SBlk S (a + i) i f) (hX : ∀ i < n, XBlk X (b + i * ty) i g) :
    Pf.call nb ty K (3 * a) (3 * b) n = ∑ j ∈ range (n * 6), f j * g j + ∑ i ∈ range n, own S (a + i) + ∑ i ∈ range n, own X (b + i * ty) := by
  simp only [H.call hn, sum_mul_range, ← sum_add_distrib]; /-> ⊢ ∑ i ∈ range n, blk S X (a + i) (b + i * ty) = ∑ x ∈ range n, (∑ j ∈ range 6, f (x * 6 + j) * g (x * 6 + j) + own S (a + x) + own X (b + x * ty)) -/ exact sum_eq fun i h => blk_eq (hS i h) (hX i h)

/-- The line `(u, y)` of the table `X` has the entries of `f`. -/
def Line (ty rb : ℕ) (X : N1) (u y : ℕ) (f : N1) : Prop := ∀ i < rb, ∀ k < 3,
  Pk 1 (X (((u * rb + i) * ty + y) * 3 + k)) (f ((i * 3 + k) * 2 + 0)) (f ((i * 3 + k) * 2 + 1))

theorem Line.blk {rb u f} (h : Line ty rb X u y f) (a) (hi : a + i < rb) : XBlk X ((u * rb + a) * ty + y + i * ty) i fun j => f (6 * a + j) :=
  fun k hk => by convert h _ hi k hk using 3 <;> ring_nf

def six (rb : ℕ) (F : N2) (w : ℕ) : ℕ := F (w / 6 / 1 / rb) (w / 6 / 1 % rb * 6 + w % 6)

theorem six_eq {rb F u k c} (hi : i < rb) (hk : k < 3) (hc : c < 2) : six rb F (((u * rb + i) * 3 + k) * 2 + c) = F u ((i * 3 + k) * 2 + c) := by
  ix [six, show ∀ a, (a * 3 + k) * 2 + c = a * 6 + (k * 2 + c) by omega]

structure Dims : Prop where
  chi : vmChi = maxChi
  L : vmL = maxLegs
  L_lt : vmL < 512
  RB : vmChi ≤ 24 * vmRB
  chi4 : vmChi % 4 = 0
  N : vmN = vmD * vmD
  D_lt : vmD < 16
  RB_lt : vmRB < 256
  TT : vmN ≤ vmTT
  TT_lt : vmTT < 200
  TY : vmN ≤ vmTY
  TV : vmL ≤ vmTV
  St : 48 ≤ vmSt
  LC : vmL ≤ 2 * (vmLC * vmLT)
  GC : vmG ≤ vmGC * vmGT
  TW : vmTW = vmN * (28 * vmLC) * (16 * vmRW * vmLT)
  D : ∀ o < 2, bondD o ≤ vmD ∧ cut o 1 ≤ 96 * vmRW

theorem dims : Dims := by have := Run.vmDims; casesm* _ ∧ _; constructor <;> with_reducible assumption

variable {o : ℕ} (ho : o < 2)

theorem chi_eq : (𝔻).chi = vmChi := dims.chi.symm
theorem legs_eq : (𝔻).legs = vmL := dims.L.symm
theorem D_eq : (𝔻).D = bondD := rfl
theorem legs_def : 4 * bondD o * bondD o = legs o := Nat.mul_assoc ..
theorem ty_eq : (𝔻).ty = Numerics.legType := rfl
theorem charge_eq : Numerics.jetCharge = jetCharge := by funext k; unfold Numerics.jetCharge jetCharge; /-> k : ℕ  ⊢ (if k % 4 = 1 then 1 else if k % 4 = 2 then 3 else 0) = if k % 4 = 2 then 3 else k % 4 % 3 -/ split_ifs <;> omega
theorem lt512 (h : m < vmL) : m < 512 := h.trans dims.L_lt
theorem vmTy_eq (h : m < vmL) : vmTy (o * 512 + m) = (𝔻).ty o m := by have := lt512 h; /-> this : m < 512 -/ ix [vmTy, h, ty_eq]

theorem nil_iff : (𝔻).ty o m < 4 ↔ 2 * m < legs o := by
  have := Nat.le_mul_self (bondD o)
  --> this : bondD o ≤ bondD o * bondD o
  simp only [Data.ty, legType, D_eq, legs, Nat.mul_add]; grind only

theorem xor_eq : (x ^^^ y) % 4 = xor4 x y := by
  have : ∀ x < 4, ∀ y < 4, x ^^^ y = xor4 x y := by decide
  rw [Nat.xor_mod_two_pow (n := 2), this _ (by omega) _ (by omega)]; unfold xor4; /-> ⊢ (x % 2 ^ 2 + y % 2 ^ 2) % 2 + (x % 2 ^ 2 / 2 + y % 2 ^ 2 / 2) % 2 * 2 = (x + y) % 2 + (x / 2 + y / 2) % 2 * 2 -/ omega

include ho

theorem legs_le : legs o ≤ vmL := by rw [dims.L, maxLegs]; /-> ⊢ legs o ≤ max (legs 0) (legs 1) -/ interval_cases o <;> omega
theorem D_lt : bondD o < 16 := (dims.D o ho).1.trans_lt dims.D_lt
theorem ltD (h : i < bondD o) : i < vmD ∧ i < 16 := ⟨h.trans_le (dims.D o ho).1, h.trans (D_lt ho)⟩
omit ho in
theorem ltN (h : x < vmD) (g : y < vmD) : x * vmD + y < vmN := dims.N ▸ lt h g

end

end VM.Pf
end

section -- VM.Dense
namespace VM.Pf

open CT Finset Numerics

noncomputable section
set_option maxHeartbeats 300000
attribute [-simp] CharP.cast_eq_zero
attribute [local simp] ZMod.natCast_self

variable [Ctx] {ty role : ℕ}

def SD (w : ℕ) : ℕ :=
  let o := w / (3 * vmSt) - 1
  let x := 6 * (vmGeo (o / 2560 * 32 + vmWin o) / 256 % 256) + 2 * (w % (3 * vmSt))
  if w < 3 * vmSt then 0 else vmAt p UN (o / 2560) (o % 2560) (x + 1) + 17179869184 * vmAt p UN (o / 2560) (o % 2560) x

def DD (o : ℕ) : ℕ :=
  let x := vmGeo (o / 2560 * 32 + vmWin o)
  p - (∑ k ∈ range (3 * (x % 256)), vmW (SD (3 * ((o + 1) * vmSt) + k)) % p) % p

def app (r o a x : ℕ) (f : N1) : 𝔽 := ∑ y ∈ range 512, ∑ b ∈ range 5, vmCoef p UN r o a x b y * f (b * 512 + y)

abbrev Fits (role r o m a x : ℕ) : Prop :=
  a < 5 ∧ x < 512 ∧ o < 2 ∧ m = r * 2 + o ∧ (r = role ∨ r = 5 ∧ role = 4 ∨ r = 7 ∧ role = 6 ∨ r = 9 ∧ role = 8) ∧ r < 10

def Dense (role ty : ℕ) (mu X : N1) (d : N2) : Prop := (∀ u, d 0 u = 0) ∧ ∀ {w u v y a x m} r o (f : N1), mu w = m → u + v = w → y < ty →
  (v + 1) * ty ≤ 2048 → Fits role r o m a x → Line ty (vmRBs role) X w y (fun j => f (vmLab (m * 2048 + j))) →
    d (vmPlan m (a * 512 + x) v y ty) u = app r o a x f

theorem at_lt {m o x : ℕ} : vmAt p UN m o x < p := by
  simp only [vmAt]; split; /-> h✝ : vmLab (m * 2048 + x) < 2560 ∧ vmPos (m * 2560 + vmLab (m * 2048 + x)) = x  ⊢ vmEntry p UN m o (vmLab (m * 2048 + x)) < p -/ exacts [Nat.mod_lt _ pos, pos]

theorem window {m o w x : ℕ} (hm : m < 20) (ho : o < 2560) (hw : vmWin (m * 2560 + o) = w) (hx : vmGeo (m * 32 + w) = x) (f : N1) :
    (w < vmNW (m / 2) ∧ vmNW (m / 2) ≤ 32 ∧ x % 256 ≤ vmSt ∧ x / 256 % 256 + x % 256 ≤ vmRBs (m / 2) ∧ vmRBs (m / 2) ≤ 512 ∧
      vmStops (m / 2) / 2 ^ (x % 256 % vmNB (m / 2)) % 2 = 1) ∧
    ∑ j ∈ range (x % 256 * 6), (vmAt p UN m o (6 * (x / 256 % 256) + j) * f (vmLab (m * 2048 + (6 * (x / 256 % 256) + j))) : 𝔽) =
      ∑ i ∈ range (5 * 512), (vmEntry p UN m o i * f i : 𝔽) := by
  have H := Ctx.good (m * 2560 + o) (by omega)
  --> H : vmBad p UN ((m * 2560 + o) / 2560) ((m * 2560 + o) % 2560) = 0
  ix [vmBad, hw, hx] at H
  --> H : (if w < vmNW (m / 2) ∧ vmNW (m / 2) ≤ 32 ∧ x % 256 ≤ vmSt ∧ x / 256 % 256 + x % 256 ≤ vmRBs (m / 2) ∧ vmRBs (m / 2) ≤ 512 ∧ vmStops (m / 2) / 2 ^ (x % 256 % vmNB (m / 2)) % 2 = 1 then ∑ x_1 ∈ range 2560, if 6 * (x / 256 % 256) ≤ vmPos (m * 2560 + x_1) ∧ vmPos (m * 2560 + x_1) < 6 * (x / 256 % 256 + x % 256) ∧ vmLab (m * 2048 + vmPos (m * 2560 + x_1)) = x_1 then 0 else vmEntry p UN m o x_1 else 1) = 0
  generalize x / 256 % 256 = a, x % 256 = n at *
  --> a n : ℕ
  --> H : (if w < vmNW (m / 2) ∧ vmNW (m / 2) ≤ 32 ∧ n ≤ vmSt ∧ a + n ≤ vmRBs (m / 2) ∧ vmRBs (m / 2) ≤ 512 ∧ vmStops (m / 2) / 2 ^ (n % vmNB (m / 2)) % 2 = 1 then ∑ x ∈ range 2560, if 6 * a ≤ vmPos (m * 2560 + x) ∧ vmPos (m * 2560 + x) < 6 * (a + n) ∧ vmLab (m * 2048 + vmPos (m * 2560 + x)) = x then 0 else vmEntry p UN m o x else 1) = 0
  --> ⊢ (w < vmNW (m / 2) ∧ vmNW (m / 2) ≤ 32 ∧ n ≤ vmSt ∧ a + n ≤ vmRBs (m / 2) ∧ vmRBs (m / 2) ≤ 512 ∧ vmStops (m / 2) / 2 ^ (n % vmNB (m / 2)) % 2 = 1) ∧ ∑ j ∈ range (n * 6), ↑(vmAt p UN m o (6 * a + j)) * ↑(f (vmLab (m * 2048 + (6 * a + j)))) = …
  split at H; swap; /-> h✝ : ¬(w < vmNW (m / 2) ∧ vmNW (m / 2) ≤ 32 ∧ n ≤ vmSt ∧ a + n ≤ vmRBs (m / 2) ∧ vmRBs (m / 2) ≤ 512 ∧ vmStops (m / 2) / 2 ^ (n % vmNB (m / 2)) % 2 = 1);  H : 1 = 0 -/ cases H
  --> h✝ : w < vmNW (m / 2) ∧ vmNW (m / 2) ≤ 32 ∧ n ≤ vmSt ∧ a + n ≤ vmRBs (m / 2) ∧ vmRBs (m / 2) ≤ 512 ∧ vmStops (m / 2) / 2 ^ (n % vmNB (m / 2)) % 2 = 1
  --> H : (∑ x ∈ range 2560, …) = 0
  simp only [sum_eq_zero_iff, mem_range, ite_eq_left_iff] at H
  --> H : ∀ i < 2560, ¬(6 * a ≤ vmPos (m * 2560 + i) ∧ vmPos (m * 2560 + i) < 6 * (a + n) ∧ vmLab (m * 2048 + vmPos (m * 2560 + i)) = i) → vmEntry p UN m o i = 0
  have G {j} {c : 𝔽} (h : vmAt p UN m o j * c ≠ 0) : vmLab (m * 2048 + j) < 2560 ∧ vmPos (m * 2560 + vmLab (m * 2048 + j)) = j :=
    by_contra fun g => h (by rw [vmAt, if_neg g]; /-> j : ℕ;  c : 𝔽;  h : ↑(vmAt p UN m o j) * c ≠ 0;  g : ¬(vmLab (m * 2048 + j) < 2560 ∧ vmPos (m * 2560 + vmLab (m * 2048 + j)) = j)  ⊢ ↑0 * c = 0 -/ simp)
  refine ⟨‹_›, sum_bij_ne_zero (fun j _ _ => vmLab (m * 2048 + (6 * a + j))) (fun _ _ h => mem_range.2 (G h).1) ?_ ?_ ?_⟩
  --> ⊢ ∀ a₁ ∈ range (n * 6), ↑(vmAt p UN m o (6 * a + a₁)) * ↑(f (vmLab (m * 2048 + (6 * a + a₁)))) ≠ 0 → ∀ a₂ ∈ range (n * 6), ↑(vmAt p UN m o (6 * a + a₂)) * ↑(f (vmLab (m * 2048 + (6 * a + a₂)))) ≠ 0 → vmLab (m * 2048 + (6 * a + a₁)) = vmLab (m * 2048 + (6 * a + a₂)) → a₁ = a₂
  · intro i _ h j _ g e; have := (G h).2; rw [e, (G g).2] at this; /-> i : ℕ;  h₁₁✝ : i ∈ range (n * 6);  h : ↑(vmAt p UN m o (6 * a + i)) * ↑(f (vmLab (m * 2048 + (6 * a + i)))) ≠ 0;  j : ℕ;  h₂₁✝ : j ∈ range (n * 6);  g : ↑(vmAt p UN m o (6 * a + j)) * ↑(f (vmLab (m * 2048 + (6 * a + j)))) ≠ 0;  e : vmLab (m * 2048 + (6 * a + i)) = vmLab (m * 2048 + (6 * a + j));  this : 6 * a + j = 6 * a + i  ⊢ i = j -/ omega
  --> ⊢ ∀ b ∈ range (5 * 512), ↑(vmEntry p UN m o b) * ↑(f b) ≠ 0 → ∃ a_3, ∃ (_ : a_3 ∈ range (n * 6)) (_ : ↑(vmAt p UN m o (6 * a + a_3)) * ↑(f (vmLab (m * 2048 + (6 * a + a_3)))) ≠ 0), vmLab (m * 2048 + (6 * a + a_3)) = b
  · intro i hi h; have hi : i < 2560 := mem_range.1 hi
    --> i : ℕ;  h : ↑(vmEntry p UN m o i) * ↑(f i) ≠ 0
    --> ⊢ ∃ a_1, ∃ (_ : a_1 ∈ range (n * 6)) (_ : ↑(vmAt p UN m o (6 * a + a_1)) * ↑(f (vmLab (m * 2048 + (6 * a + a_1)))) ≠ 0), vmLab (m * 2048 + (6 * a + a_1)) = i
    obtain ⟨le, lt, e⟩ := by_contra fun g => h (by rw [H i hi g]; /-> g : ¬(6 * a ≤ vmPos (m * 2560 + i) ∧ vmPos (m * 2560 + i) < 6 * (a + n) ∧ vmLab (m * 2048 + vmPos (m * 2560 + i)) = i)  ⊢ ↑0 * ↑(f i) = 0 -/ simp)
    --> le : 6 * a ≤ vmPos (m * 2560 + i);  lt : vmPos (m * 2560 + i) < 6 * (a + n)
    --> e : vmLab (m * 2048 + vmPos (m * 2560 + i)) = i
    obtain ⟨j, hj⟩ := Nat.exists_eq_add_of_le le
    --> j : ℕ;  hj : vmPos (m * 2560 + i) = 6 * a + j
    exact ⟨j, mem_range.2 (by omega), by rwa [← hj, vmAt, e, if_pos ⟨hi, rfl⟩], hj ▸ e⟩
  --> ⊢ ∀ a_1 ∈ range (n * 6), ↑(vmAt p UN m o (6 * a + a_1)) * ↑(f (vmLab (m * 2048 + (6 * a + a_1)))) ≠ 0 → ↑(vmAt p UN m o (6 * a + a_1)) * ↑(f (vmLab (m * 2048 + (6 * a + a_1)))) = ↑(vmEntry p UN m o (vmLab (m * 2048 + (6 * a + a_1)))) * ↑(f (vmLab (m * 2048 + (6 * a + a_1))))
  · intro j _ h; /-> j : ℕ;  h₁✝ : j ∈ range (n * 6);  h : ↑(vmAt p UN m o (6 * a + j)) * ↑(f (vmLab (m * 2048 + (6 * a + j)))) ≠ 0  ⊢ ↑(vmAt p UN m o (6 * a + j)) * ↑(f (vmLab (m * 2048 + (6 * a + j)))) = ↑(vmEntry p UN m o (vmLab (m * 2048 + (6 * a + j)))) * ↑(f (vmLab (m * 2048 + (6 * a + j)))) -/ rw [vmAt, if_pos (G h)]

def dd (role ty : ℕ) (c : N1) (K : N3) (x u : ℕ) : ℕ := if x % 256 = 0 then 0 else DD (x / 281474976710656) + c (u * (vmNW role * ty) + x / 256 % 65536) +
  call (vmNB role) ty K ((x / 281474976710656 + 1) * (3 * vmSt)) (u * (3 * vmRBs role * ty) + x / 16777216 % 16777216) (x % 256)

theorem dense_ok (role : ℕ) (mu X c : N1) (K : N3) {d : N2}
    (hc : c = fun w => let u := w / ty / vmNW role; let x := vmGeo (mu u * 32 + w / ty % vmNW role)
      p - dot (vmNB role) ty K (3 * 0) (3 * 0) (3 * ((u * vmRBs role + x / 256 % 256) * ty + w % ty)) (x % 256) % p)
    (hd : d = dd role ty c K) (H : Ker (vmNB role) ty SD X (vmStops role) K) : Dense role ty mu X d := by
  have D (x b c r : ℕ) (_ : b < 32 * 2048) (_ : c < 512 * 2048) : let d := x % 256 + 256 * b + 16777216 * (3 * c) + 281474976710656 * r
    d % 256 = x % 256 ∧ d / 256 % 65536 = b ∧ d / 16777216 % 16777216 = 3 * c ∧ d / 281474976710656 = r := by dsimp only; /-> ⊢ (… + 281474976710656 * r) % 256 = x % 256 ∧ (x % 256 + 256 * b + 16777216 * (3 * c) + 281474976710656 * r) / 256 % 65536 = b ∧ (x % 256 + 256 * b + 16777216 * (3 * c) + 281474976710656 * r) / 16777216 % 16777216 = 3 * c ∧ (x % 256 + 256 * b + 16777216 * (3 * c) + 281474976710656 * r) / 281474976710656 = r -/ omega
  dsimp only at D; subst hd; refine ⟨fun _ => if_pos rfl, ?_⟩
  --> D : ∀ (x b c r : ℕ), b < 32 * 2048 → c < 512 * 2048 → (… + 281474976710656 * r) % 256 = x % 256 ∧ (x % 256 + 256 * b + 16777216 * (3 * c) + 281474976710656 * r) / 256 % 65536 = b ∧ (x % 256 + 256 * b + 16777216 * (3 * c) + 281474976710656 * r) / 16777216 % 16777216 = 3 * c ∧ (x % 256 + 256 * b + 16777216 * (3 * c) + 281474976710656 * r) / 281474976710656 = r
  --> ⊢ ∀ {w u v y a x m : ℕ} (r o : ℕ) (f : ℕ → ℕ), mu w = m → u + v = w → y < ty → (v + 1) * ty ≤ 2048 → Fits role r o m a x → (Line ty (vmRBs role) X w y fun j => f (vmLab (m * 2048 + j))) → ↑(dd role ty c K (vmPlan m (a * 512 + x) v y ty) u) = app r o a x f
  rintro _ u v y b z m r ax f hu rfl hy hv ⟨hb, hz, hax, hm, hr, hr'⟩ L
  --> u v y b z m r ax : ℕ;  f : ℕ → ℕ;  hu : mu (u + v) = m;  hy : y < ty;  hv : (v + 1) * ty ≤ 2048
  --> hb : b < 5;  hz : z < 512;  hax : ax < 2;  hm : m = r * 2 + ax
  --> hr : r = role ∨ r = 5 ∧ role = 4 ∨ r = 7 ∧ role = 6 ∨ r = 9 ∧ role = 8;  hr' : r < 10
  --> L : Line ty (vmRBs role) X (u + v) y fun j => f (vmLab (m * 2048 + j))
  --> ⊢ ↑(dd role ty c K (vmPlan m (b * 512 + z) v y ty) u) = app r ax b z f
  have ho : b * 512 + z < 2560 := by omega
  replace hr : vmRBs (m / 2) = vmRBs role ∧ vmNW (m / 2) = vmNW role ∧ vmNB (m / 2) = vmNB role ∧ vmStops (m / 2) = vmStops role := by
    rw [hm, dv hax]; clear * - hr; /-> ⊢ vmRBs r = vmRBs role ∧ vmNW r = vmNW role ∧ vmNB r = vmNB role ∧ vmStops r = vmStops role -/ obtain rfl | ⟨rfl, rfl⟩ | ⟨rfl, rfl⟩ | ⟨rfl, rfl⟩ := hr <;> exact ⟨rfl, rfl, rfl, rfl⟩
  trans ∑ i ∈ range (5 * 512), (vmEntry p UN m (b * 512 + z) i * f i : 𝔽); swap
  --> ⊢ ∑ i ∈ range (5 * 512), ↑(vmEntry p UN m (b * 512 + z) i) * ↑(f i) = app r ax b z f
  · rw [sum_mul_range, sum_comm]; /-> ⊢ ∑ y ∈ range 512, ∑ x ∈ range 5, ↑(vmEntry p UN m (b * 512 + z) (x * 512 + y)) * ↑(f (x * 512 + y)) = app r ax b z f -/ exact sum_eq fun _ _ => sum_eq fun _ _ => by ix [vmEntry, hm]
  --> ⊢ … = ∑ i ∈ range (5 * 512), ↑(vmEntry p UN m (b * 512 + z) i) * ↑(f i)
  replace hm : m < 20 := by omega
  generalize b * 512 + z = o at *; clear hb hz hax hr'
  --> o : ℕ;  ho : o < 2560
  --> ⊢ ↑(dd role ty c K (vmPlan m o v y ty) u) = ∑ i ∈ range (5 * 512), ↑(vmEntry p UN m o i) * ↑(f i)
  generalize hw : vmWin (m * 2560 + o) = w, hx : vmGeo (m * 32 + vmWin (m * 2560 + o)) = x; rw [hw] at hx
  --> w x : ℕ;  hw : vmWin (m * 2560 + o) = w;  hx : vmGeo (m * 32 + w) = x
  obtain ⟨W, e⟩ := window hm ho hw hx f
  --> W : w < vmNW (m / 2) ∧ vmNW (m / 2) ≤ 32 ∧ x % 256 ≤ vmSt ∧ x / 256 % 256 + x % 256 ≤ vmRBs (m / 2) ∧ vmRBs (m / 2) ≤ 512 ∧ vmStops (m / 2) / 2 ^ (x % 256 % vmNB (m / 2)) % 2 = 1
  --> e : ∑ j ∈ range (x % 256 * 6), ↑(vmAt p UN m o (6 * (x / 256 % 256) + j)) * ↑(f (vmLab (m * 2048 + (6 * (x / 256 % 256) + j)))) = ∑ i ∈ range (5 * 512), ↑(vmEntry p UN m o i) * ↑(f i)
  simp only [hr] at W; obtain ⟨w2, w1, n1, n2, r1, hn⟩ := W
  --> w2 : w < vmNW role;  w1 : vmNW role ≤ 32;  n1 : x % 256 ≤ vmSt
  --> n2 : x / 256 % 256 + x % 256 ≤ vmRBs role;  r1 : vmRBs role ≤ 512
  --> hn : vmStops role / 2 ^ (x % 256 % vmNB role) % 2 = 1
  have B {n w k} (h : n ≤ k) (g : w < k) : (v * n + w) * ty + y < k * 2048 := by
    grw [h, ← hv]; /-> ⊢ (v * k + w) * ty + y < k * ((v + 1) * ty) -/ exact (lt (lt v.lt_add_one g) hy).trans_eq (by ring)
  have E n w : u * (n * ty) + ((v * n + w) * ty + y) = ((u + v) * n + w) * ty + y := by ring
  rw [← e]; simp only [dd, vmPlan, hr, DD, dv ho, hw, hx, D _ _ _ _ (B w1 (w2.trans_le w1)) (B (w := x / 256 % 256) r1 (by omega)), Nat.mul_assoc 3,
    Nat.mul_left_comm u 3, Nat.mul_left_comm (_ + o + 1) 3, ← Nat.mul_add 3, E, hc, dv hy, md hy, dv w2, md w2, hu]
  clear D e E B hc hr
  generalize ha : x / 256 % 256 = a, x % 256 = n at *
  --> a n : ℕ;  ha : x / 256 % 256 = a;  n1 : n ≤ vmSt;  n2 : a + n ≤ vmRBs role
  --> hn : vmStops role / 2 ^ (n % vmNB role) % 2 = 1
  --> ⊢ ↑(if n = 0 then 0 else p - (∑ x ∈ range (3 * n), vmW (SD (3 * ((m * 2560 + o + 1) * vmSt) + x)) % p) % p + (p - dot (vmNB role) ty K (3 * 0) (3 * 0) (3 * (((u + v) * vmRBs role + a) * ty + y)) n % p) + call (vmNB role) ty K (3 * ((m * 2560 + o + 1) * vmSt)) (3 * (((u + v) * vmRBs role + a) * ty + y)) n) = ∑ j ∈ range (n * 6), ↑(vmAt p UN m o (6 * a + j)) * ↑(f (vmLab (m * 2048 + (6 * a + j))))
  split_ifs with h; /-> h : n = 0  ⊢ ↑0 = ∑ j ∈ range (n * 6), ↑(vmAt p UN m o (6 * a + j)) * ↑(f (vmLab (m * 2048 + (6 * a + j)))) -/ simp [h]
  --> h : ¬n = 0
  --> ⊢ ↑(p - (∑ x ∈ range (3 * n), vmW (SD (3 * ((m * 2560 + o + 1) * vmSt) + x)) % p) % p + (p - dot (vmNB role) ty K (3 * 0) (3 * 0) (3 * (((u + v) * vmRBs role + a) * ty + y)) n % p) + call (vmNB role) ty K (3 * ((m * 2560 + o + 1) * vmSt)) (3 * (((u + v) * vmRBs role + a) * ty + y)) n) = ∑ j ∈ range (n * 6), ↑(vmAt p UN m o (6 * a + j)) * ↑(f (vmLab (m * 2048 + (6 * a + j))))
  have hS i (hi : i < n) : SBlk SD ((m * 2560 + o + 1) * vmSt + i) i fun j => vmAt p UN m o (6 * a + j) := fun k hk => by
    --> i : ℕ;  hi : i < n;  k : ℕ;  hk : k < 3
    --> ⊢ Pk 1 (SD (3 * ((m * 2560 + o + 1) * vmSt + i) + k)) ((fun j => ↑(vmAt p UN m o (6 * a + j))) (2 * (i * 3 + k) + 1)) ((fun j => ↑(vmAt p UN m o (6 * a + j))) (2 * (i * 3 + k)))
    have : i * 3 + k < 3 * vmSt := by omega
    rw [show 3 * ((m * 2560 + o + 1) * vmSt + i) + k = (m * 2560 + o + 1) * (3 * vmSt) + (i * 3 + k) by ring,
      SD, if_neg (by rw [Nat.succ_mul]; /-> ⊢ ¬(m * 2560 + o) * (3 * vmSt) + 3 * vmSt + (i * 3 + k) < 3 * vmSt -/ omega)]
    simp only [dv this, md this, Nat.add_sub_cancel, dv ho, md ho, hw, hx, ha]
    --> ⊢ Pk 1 (vmAt p UN m o (6 * a + 2 * (i * 3 + k) + 1) + 17179869184 * vmAt p UN m o (6 * a + 2 * (i * 3 + k))) ↑(vmAt p UN m o (6 * a + (2 * (i * 3 + k) + 1))) ↑(vmAt p UN m o (6 * a + 2 * (i * 3 + k)))
    exact .mk at_lt at_lt
  rw [Nat.cast_add, Nat.cast_add, sub_eq, sub_eq, H.row hn hS fun i _ => L.blk a (by omega),
    H.dot hn _ _ fun i => own X (((u + v) * vmRBs role + a) * ty + y + i * ty)]
  --> ⊢ -↑… + -∑ i ∈ range n, own X (((u + v) * vmRBs role + a) * ty + y + i * ty) + (… + ∑ i ∈ range n, own SD ((m * 2560 + o + 1) * vmSt + i) + ∑ i ∈ range n, own X (((u + v) * vmRBs role + a) * ty + y + i * ty)) = ∑ j ∈ range (n * 6), ↑(vmAt p UN m o (6 * a + j)) * ↑(f (vmLab (m * 2048 + (6 * a + j))))
  · rw [Nat.mul_comm 3 n, Nat.cast_sum, sum_mul_range _ n 3]
    --> ⊢ -∑ i ∈ range n, ∑ j ∈ range 3, ↑(vmW (SD (3 * ((m * 2560 + o + 1) * vmSt) + (i * 3 + j))) % p) + … + … = …
    simp only [own.eq_1 SD, ZMod.natCast_mod, Nat.mul_comm _ 3, Nat.mul_add 3, Nat.add_assoc (3 * _)]; /-> ⊢ -∑ x ∈ range n, ∑ x_1 ∈ range 3, ↑(vmW (SD (3 * ((m * 2560 + o + 1) * vmSt) + (3 * x + x_1)))) + … + (… + ∑ x ∈ range n, ∑ x_1 ∈ range 3, ↑(vmW (SD (3 * ((m * 2560 + o + 1) * vmSt) + (3 * x + x_1)))) + …) = … -/ ring
  --> ⊢ ∀ (c i : ℕ), i < vmNB role → blk SD X (0 + 0 * c + i) (((u + v) * vmRBs role + a) * ty + y + (vmNB role * c + i) * ty) = own X (((u + v) * vmRBs role + a) * ty + y + (vmNB role * c + i) * ty)
  · refine fun c i hi => sum_eq fun k _ => ?_
    --> c i : ℕ;  hi : i < vmNB role;  k : ℕ;  x✝ : k < 3
    --> ⊢ ↑(vmW (SD (3 * (0 + 0 * c + i) + k) + X (3 * … + k))) = ↑(vmW (X (3 * … + k)))
    have := H.1; have := dims.St
    --> this✝ : 0 < vmNB role ∧ vmNB role ≤ 48;  this : 48 ≤ vmSt
    rw [SD, if_pos (by omega), Nat.zero_add]

def simple (rb rows : ℕ) (mu : N1) (F : N2) (w : ℕ) : ℕ :=
  let u := w / 3 / 1 / rb; let f c := F u (vmLab (mu u * 2048 + ((w / 3 / 1 % rb * 3 + w % 3) * 2 + c)))
  if u < rows then vmPack (f 0) (f 1) p BA else 0

theorem one_eq {r o m a x} (h : Fits role r o m a x) : vmOne (m * 2560 + (a * 512 + x)) = vmPlan m (a * 512 + x) 0 0 1 := by ix [vmOne]

theorem Dense.simple {mu X d rows F u a x} (D : Dense role 1 mu X d) (hX : X = simple (vmRBs role) rows mu F) (r o) (hu : u < rows)
    (h : Fits role r o (mu u) a x) : d (vmOne (mu u * 2560 + (a * 512 + x))) u = app r o a x (F u) := by
  rw [one_eq h]; /-> ⊢ ↑(d (vmPlan (mu u) (a * 512 + x) 0 0 1) u) = app r o a x (F u) -/ exact D.2 r o _ rfl u.add_zero one_pos (by decide) h fun i _ k _ => by rw [Nat.add_zero, Nat.mul_one]; /-> i : ℕ;  x✝¹ : i < vmRBs role;  k : ℕ;  x✝ : k < 3  ⊢ Pk 1 (X ((u * vmRBs role + i) * 3 + k)) ↑((fun j => F u (vmLab (mu u * 2048 + j))) ((i * 3 + k) * 2 + 0)) ↑((fun j => F u (vmLab (mu u * 2048 + j))) ((i * 3 + k) * 2 + 1)) -/ ix [hX, Pf.simple, hu, Pk.pack]

def Hat (n o ρ x m : ℕ) : 𝕁 := ser fun s => vmHat p UN n o ρ s x m
def toRaw (o ρ x : ℕ) (X : ℕ → 𝕁) : 𝕁 := ∑ m ∈ range (legs o), Hat 0 o ρ x m * X m

variable {n o ρ i j m s e h x : ℕ} {f : N1} (ho : o < 2)

include ho

theorem pm_Hat (hi : i < bondD o) (hj : j < bondD o) : pm (fun i j => Hat n o ρ (i * 16 + j) m) i j = ser ((𝔻).H n o ρ i j m) := by
  have (f g : ℕ → 𝔽) (n : ℤ) : ser f + n • ser g = ser fun s => f s + n • g s := by
    ext <;> first | rfl | exact (zero_add _).trans (smul_zero _)
  refine (this ..).trans (congrArg _ (funext fun s => ?_))
  --> s : ℕ
  --> ⊢ ↑(vmHat p UN n o ρ s (j * 16 + i) m) + sg i j • ↑(vmHat p UN n o ρ s (i * 16 + j) m) = 𝔻.H n o ρ i j m s
  have a := (ltD ho hi).2; have b := (ltD ho hj).2; have := hh
  --> a : i < 16;  b : j < 16;  this : 2 * half = 1
  simp only [vmHat, dv a, dv b, md a, md b, hi, hj, true_and, data, sg]
  by_cases hm : m < legs o <;> simp only [hm, ↓reduceIte]; swap; /-> hm : ¬m < legs o  ⊢ ↑0 + (if i ≤ j then 1 else -1) • ↑0 = 0 -/ simp
  --> hm : m < legs o
  --> ⊢ ↑((vmRes (wordH n o s ρ i j m) p UN + (if j = i then 0 else if j < i then 1 else p - 1) * vmRes (wordH n o s ρ j i m) p UN) % p * ((p + 1) / 2) % p) + (if i ≤ j then 1 else -1) • ↑((vmRes (wordH n o s ρ j i m) p UN + (if i = j then 0 else if i < j then 1 else p - 1) * vmRes (wordH n o s ρ i j m) p UN) % p * ((p + 1) / 2) % p) = res half (wordH n o s ρ i j m)
  simp only [ZMod.natCast_mod, Nat.cast_mul, Nat.cast_add, half_eq, Nat.cast_ite, pred_eq]
  --> ⊢ (↑(vmRes (wordH n o s ρ i j m) p UN) + (if j = i then ↑0 else if j < i then ↑1 else -1) * ↑(vmRes (wordH n o s ρ j i m) p UN)) * half + (if i ≤ j then 1 else -1) • ((↑(vmRes (wordH n o s ρ j i m) p UN) + (if i = j then ↑0 else if i < j then ↑1 else -1) * ↑(vmRes (wordH n o s ρ i j m) p UN)) * half) = res half (wordH n o s ρ i j m)
  obtain h | rfl | h := lt_trichotomy i j
  --> h : i < j
  · simp [h, h.le, h.ne, h.ne', h.not_gt]; /-> ⊢ (res half (wordH n o s ρ i j m) + -res half (wordH n o s ρ j i m)) * half + (res half (wordH n o s ρ j i m) + res half (wordH n o s ρ i j m)) * half = res half (wordH n o s ρ i j m) -/ grind only
  --> hj : i < bondD o;  b : i < 16
  --> ⊢ (↑(vmRes (wordH n o s ρ i i m) p UN) + (if i = i then ↑0 else if i < i then ↑1 else -1) * ↑(vmRes (wordH n o s ρ i i m) p UN)) * half + (if i ≤ i then 1 else -1) • ((↑(vmRes (wordH n o s ρ i i m) p UN) + (if i = i then ↑0 else if i < i then ↑1 else -1) * ↑(vmRes (wordH n o s ρ i i m) p UN)) * half) = res half (wordH n o s ρ i i m)
  · simp; /-> ⊢ res half (wordH n o s ρ i i m) * half + res half (wordH n o s ρ i i m) * half = res half (wordH n o s ρ i i m) -/ grind only
  --> h : j < i
  · simp [h, h.not_ge, h.ne, h.ne', h.not_gt]; /-> ⊢ (res half (wordH n o s ρ i j m) + res half (wordH n o s ρ j i m)) * half + -((res half (wordH n o s ρ j i m) + -res half (wordH n o s ρ i j m)) * half) = res half (wordH n o s ρ i j m) -/ grind only

theorem pm_toRaw (X : ℕ → 𝕁) (hi : i < bondD o) (hj : j < bondD o) :
    pm (fun i j => toRaw o ρ (i * 16 + j) X) i j = ∑ m ∈ range (legs o), ser ((𝔻).H 0 o ρ i j m) * X m := by
  simp only [toRaw, pm_sum, pm_mul, pm_Hat ho hi hj]

theorem raw_eq (X : ℕ → ℕ → 𝕁) :
    (𝔻).raw n o ρ m X = ∑ i ∈ range (bondD o), ∑ j ∈ range (bondD o), Hat n o ρ (i * 16 + j) m * pm X i j := by
  rw [pm_adj]; /-> ⊢ 𝔻.raw n o ρ m X = ∑ i ∈ range (bondD o), ∑ j ∈ range (bondD o), pm (fun i j => Hat n o ρ (i * 16 + j) m) i j * X i j -/ exact sum_eq fun i hi => sum_eq fun j hj => by rw [pm_Hat ho hi hj]

theorem app3 (hρ : ρ < 2) (hs : s < 2) (hi : i < bondD o) (hj : j < bondD (1 - o)) :
    app 3 o (ρ * 2 + s) (i * 16 + j) f = ∑ l ∈ range (bondD o), ∑ u ∈ range (bondD (1 - o)),
      (Data.turn o (𝔻).A l u i j * f (s * 512 + (l * 16 + u)) + s * ((-1) ^ ρ * Data.turn o (𝔻).B l u i j) * f (0 * 512 + (l * 16 + u))) := by
  have hp : 1 - o < 2 := by omega
  have a := (ltD hp hj).2
  --> a : j < 16
  simp only [app, vmCoef, Nat.reduceEqDiff, ↓reduceIte, dv a, md a, md hs, hi, hj, true_and]
  --> ⊢ ∑ x ∈ range 512, ∑ x_1 ∈ range 5, ↑((if ρ * 2 + s < 4 ∧ x_1 ≤ s ∧ x / 16 < bondD o ∧ x % 16 < bondD (1 - o) then (if ρ * 2 + s = 3 ∧ x_1 = 0 then p - 1 else 1) * vmRes (if o = 0 then wordA (s - x_1) (x / 16) (x % 16) i j else wordA (s - x_1) (x % 16) (x / 16) j i) p UN else 0) % p) * ↑(f (x_1 * 512 + x)) = …
  rw [sum_raw (D_lt ho) (D_lt hp) fun _ h => by simp [h]]
  refine sum_eq fun l hl => sum_eq fun u hu => ?_
  --> l : ℕ;  hl : l < bondD o;  u : ℕ;  hu : u < bondD (1 - o)
  --> ⊢ ∑ x ∈ range 5, ↑((if ρ * 2 + s < 4 ∧ x ≤ s ∧ (l * 16 + u) / 16 < bondD o ∧ (l * 16 + u) % 16 < bondD (1 - o) then (if ρ * 2 + s = 3 ∧ x = 0 then p - 1 else 1) * vmRes (if o = 0 then wordA (s - x) ((l * 16 + u) / 16) ((l * 16 + u) % 16) i j else wordA (s - x) ((l * 16 + u) % 16) ((l * 16 + u) / 16) j i) p UN else 0) % p) * ↑(f (x * 512 + (l * 16 + u))) = … + …
  have a := (ltD hp hu).2
  --> a : u < 16
  simp only [dv a, md a, hl, hu]
  --> ⊢ ∑ x ∈ range 5, ↑((if ρ * 2 + s < 4 ∧ x ≤ s ∧ True ∧ True then … * vmRes (if o = 0 then wordA (s - x) l u i j else wordA (s - x) u l j i) p UN else 0) % p) * ↑(f (x * 512 + (l * 16 + u))) = …
  rw [sum_cut 2 (by decide) fun _ _ _ => by rw [if_neg (by omega)]; simp, sum_range_succ, sum_range_one, add_comm]
  interval_cases ρ <;> interval_cases s <;> simp [Data.turn, data, apply_ite (res half)]

variable (he : e < 4)

include he

theorem app0 {X : Arr 𝔽} (hs : s < 3) (H : ∀ n < vmL, ∀ b < 3, f (b * 512 + n) = co (X i n) (4 * b + e)) :
    app 0 o s m f = co ((𝔻).leg o X i m) (4 * s + e) := by
  have := legs_le ho
  --> this : legs o ≤ vmL
  simp only [app, vmCoef, ↓reduceIte, Data.leg, co_sum, legs_eq, co_ser _ _ hs he]
  --> ⊢ ∑ x ∈ range 512, ∑ x_1 ∈ range 5, ↑((if s < 3 ∧ x_1 ≤ s ∧ m < legs o ∧ x < legs o then vmRes (wordG 0 o (s - x_1) m x) p UN + vmRes (wordG 1 o (s - x_1) m x) p UN * UN else 0) % p) * ↑(f (x_1 * 512 + x)) = ∑ x ∈ range vmL, ∑ s_1 ∈ range (s + 1), 𝔻.g o m x (s - s_1) * co (X i x) (4 * s_1 + e)
  rw [sum_cut vmL dims.L_lt.le fun n _ _ => by simp [show ¬n < legs o by omega]]
  --> ⊢ ∑ i ∈ range vmL, ∑ x ∈ range 5, ↑((if s < 3 ∧ x ≤ s ∧ m < legs o ∧ i < legs o then vmRes (wordG 0 o (s - x) m i) p UN + vmRes (wordG 1 o (s - x) m i) p UN * UN else 0) % p) * ↑(f (x * 512 + i)) = …
  refine sum_eq fun n hn => ?_
  --> n : ℕ;  hn : n < vmL
  --> ⊢ ∑ x ∈ range 5, ↑((if s < 3 ∧ x ≤ s ∧ m < legs o ∧ n < legs o then vmRes (wordG 0 o (s - x) m n) p UN + vmRes (wordG 1 o (s - x) m n) p UN * UN else 0) % p) * ↑(f (x * 512 + n)) = ∑ s_1 ∈ range (s + 1), 𝔻.g o m n (s - s_1) * co (X i n) (4 * s_1 + e)
  rw [sum_cut (s + 1) (by omega) fun b _ _ => by simp [show ¬b ≤ s by omega]]
  --> ⊢ ∑ i ∈ range (s + 1), ↑((if s < 3 ∧ i ≤ s ∧ m < legs o ∧ n < legs o then vmRes (wordG 0 o (s - i) m n) p UN + vmRes (wordG 1 o (s - i) m n) p UN * UN else 0) % p) * ↑(f (i * 512 + n)) = …
  exact sum_eq fun b hb => by simp [H n hn b (by omega), data, hs, Nat.le_of_lt_succ hb]

theorem app1 {X : ℕ → 𝕁} (hs : h < 5) (H : ∀ n < legs o, ∀ b < 3, f (b * 512 + n) = co (X n) (4 * b + e)) :
    app 1 o h x f = co (toRaw o (h / 3) x X) (4 * (h % 3) + e) := by
  simp only [app, vmCoef, Nat.reduceEqDiff, ↓reduceIte, toRaw, Hat, co_sum, co_ser _ _ (h.mod_lt three_pos) he]
  --> ⊢ ∑ x_1 ∈ range 512, ∑ x_2 ∈ range 5, ↑((if x_2 ≤ h % 3 then vmHat p UN 0 o (h / 3) (h % 3 - x_2) x x_1 else 0) % p) * ↑(f (x_2 * 512 + x_1)) = ∑ x_1 ∈ range (legs o), ∑ s ∈ range (h % 3 + 1), ↑(vmHat p UN 0 o (h / 3) (h % 3 - s) x x_1) * co (X x_1) (4 * s + e)
  rw [sum_cut _ ((legs_le ho).trans dims.L_lt.le) fun _ _ h => by simp [vmHat, h]]
  --> ⊢ ∑ i ∈ range (legs o), ∑ x_1 ∈ range 5, ↑((if x_1 ≤ h % 3 then vmHat p UN 0 o (h / 3) (h % 3 - x_1) x i else 0) % p) * ↑(f (x_1 * 512 + i)) = …
  refine sum_eq fun n hn => ?_
  --> n : ℕ;  hn : n < legs o
  --> ⊢ ∑ x_1 ∈ range 5, ↑((if x_1 ≤ h % 3 then vmHat p UN 0 o (h / 3) (h % 3 - x_1) x n else 0) % p) * ↑(f (x_1 * 512 + n)) = ∑ s ∈ range (h % 3 + 1), ↑(vmHat p UN 0 o (h / 3) (h % 3 - s) x n) * co (X n) (4 * s + e)
  rw [sum_cut (h % 3 + 1) (by omega) fun b _ _ => by simp [show ¬b ≤ h % 3 by omega]]
  --> ⊢ ∑ i ∈ range (h % 3 + 1), ↑((if i ≤ h % 3 then vmHat p UN 0 o (h / 3) (h % 3 - i) x n else 0) % p) * ↑(f (i * 512 + n)) = …
  exact sum_eq fun b hb => by simp [H n hn b (by omega), Nat.le_of_lt_succ hb]

omit ho in
theorem chan (c : N1) {g : ℕ → 𝔽} {X : ℕ → 𝕁} (hs : h < 5)
    (H : ∀ b < 5, g b = if b / 3 = h / 3 ∧ b ≤ h then c (h - b) * co (X (b / 3)) (4 * (b % 3) + e) else 0) :
    ∑ b ∈ range 5, g b = co (ser (fun s => (c s : 𝔽)) * X (h / 3) : 𝕁) (4 * (h % 3) + e) := by
  rw [sum_eq H, co_ser _ _ (h.mod_lt three_pos) he]; clear H; /-> ⊢ (∑ i ∈ range 5, if i / 3 = h / 3 ∧ i ≤ h then ↑(c (h - i)) * co (X (i / 3)) (4 * (i % 3) + e) else 0) = ∑ s ∈ range (h % 3 + 1), ↑(c (h % 3 - s)) * co (X (h / 3)) (4 * s + e) -/ interval_cases h <;> simp [sum_range_succ]

theorem app2 {X : ℕ → ℕ → 𝕁} (hs : h < 5) (H : ∀ n < legs o, ∀ b < 5, f (b * 512 + n) = co (X (b / 3) n) (4 * (b % 3) + e))
    (G : ∀ ρ n, ¬2 * n < legs o → co (X ρ n) (4 * 0 + e) = 0) : app 2 o h x f = co (toRaw o (h / 3) x (X (h / 3))) (4 * (h % 3) + e) := by
  simp only [app, vmCoef, Nat.reduceEqDiff, ↓reduceIte, toRaw, co_sum]
  --> ⊢ ∑ x_1 ∈ range 512, ∑ x_2 ∈ range 5, ↑((if x_2 / 3 = h / 3 ∧ x_2 ≤ h ∧ (x_2 % 3 ≠ 0 ∨ 2 * x_1 < legs o) then vmHat p UN 0 o (h / 3) (h - x_2) x x_1 else 0) % p) * ↑(f (x_2 * 512 + x_1)) = ∑ i ∈ range (legs o), co (Hat 0 o (h / 3) x i * X (h / 3) i) (4 * (h % 3) + e)
  rw [sum_cut _ ((legs_le ho).trans dims.L_lt.le) fun _ _ h => by simp [vmHat, h]]
  --> ⊢ ∑ i ∈ range (legs o), ∑ x_1 ∈ range 5, ↑((if x_1 / 3 = h / 3 ∧ x_1 ≤ h ∧ (x_1 % 3 ≠ 0 ∨ 2 * i < legs o) then vmHat p UN 0 o (h / 3) (h - x_1) x i else 0) % p) * ↑(f (x_1 * 512 + i)) = …
  refine sum_eq fun n hn => chan he _ (X := (X · n)) hs fun b hb => ?_
  --> n : ℕ;  hn : n < legs o;  b : ℕ;  hb : b < 5
  --> ⊢ ↑((if b / 3 = h / 3 ∧ b ≤ h ∧ (b % 3 ≠ 0 ∨ 2 * n < legs o) then vmHat p UN 0 o (h / 3) (h - b) x n else 0) % p) * ↑(f (b * 512 + n)) = if b / 3 = h / 3 ∧ b ≤ h then ↑(vmHat p UN 0 o (h / 3) (h - b) x n) * co (X (b / 3) n) (4 * (b % 3) + e) else 0
  rw [H n hn b hb]
  --> ⊢ … * co (X (b / 3) n) (4 * (b % 3) + e) = …
  by_cases g : b % 3 ≠ 0 ∨ 2 * n < legs o
  --> g : b % 3 ≠ 0 ∨ 2 * n < legs o
  · simp [g]
  --> g : ¬(b % 3 ≠ 0 ∨ 2 * n < legs o)
  · rw [show b % 3 = 0 by omega, G _ _ (by omega)]; /-> ⊢ ↑((if b / 3 = h / 3 ∧ b ≤ h ∧ (0 ≠ 0 ∨ 2 * n < legs o) then vmHat p UN 0 o (h / 3) (h - b) x n else 0) % p) * 0 = if b / 3 = h / 3 ∧ b ≤ h then … * 0 else 0 -/ simp

theorem app4 {X : ℕ → ℕ → ℕ → 𝕁} (hn : n < 2) (hs : h < 5)
    (H : ∀ i < bondD o, ∀ j < bondD o, ∀ b < 5, f (b * 512 + (i * 16 + j)) = co (pm (X (b / 3)) i j) (4 * (b % 3) + e)) :
    app (4 + n) o h m f = co ((𝔻).raw n o (h / 3) m (X (h / 3))) (4 * (h % 3) + e) := by
  simp only [app, vmCoef, show 4 + n ≠ 0 ∧ 4 + n ≠ 1 ∧ 4 + n ≠ 2 ∧ 4 + n ≠ 3 ∧ 4 + n < 6 ∧ 4 + n - 4 = n by omega, ↓reduceIte, raw_eq ho, co_sum]
  --> ⊢ ∑ x ∈ range 512, ∑ x_1 ∈ range 5, ↑((if x_1 / 3 = h / 3 ∧ x_1 ≤ h then vmHat p UN n o (h / 3) (h - x_1) x m else 0) % p) * ↑(f (x_1 * 512 + x)) = ∑ x ∈ range (bondD o), ∑ i ∈ range (bondD o), co (Hat n o (h / 3) (x * 16 + i) m * pm (X (h / 3)) x i) (4 * (h % 3) + e)
  rw [sum_raw (D_lt ho) (D_lt ho) fun _ h => by simp [vmHat, ← and_assoc, h]]
  --> ⊢ ∑ i ∈ range (bondD o), ∑ j ∈ range (bondD o), ∑ x ∈ range 5, ↑((if x / 3 = h / 3 ∧ x ≤ h then vmHat p UN n o (h / 3) (h - x) (i * 16 + j) m else 0) % p) * ↑(f (x * 512 + (i * 16 + j))) = …
  exact sum_eq fun i hi => sum_eq fun j hj => chan he _ (X := fun ρ => pm (X ρ) i j) hs fun b hb => by simp [H i hi j hj b hb]

theorem app6 {X : ℕ → ℕ → ℕ → 𝕁} (hs : s < 3) (hm : m < vmL) (H : ∀ i < bondD o, ∀ j < bondD o, ∀ b < 5, b / 3 + b % 3 ≤ s →
      f (b * 512 + (i * 16 + j)) = co (Jet.const (2 : 𝔽) * pm (X (b / 3)) i j) (4 * (b % 3) + e)) :
    app ((3 + n) * 2 + (𝔻).ty o m % 2) o s m f = co (last 𝔻 o n m X) (4 * s + e) := by
  generalize hr : (3 + n) * 2 + _ = r
  --> r : ℕ;  hr : (3 + n) * 2 + 𝔻.ty o m % 2 = r  ⊢ app r o s m f = co (last 𝔻 o n m X) (4 * s + e)
  simp only [app, vmCoef, vmTy_eq hm, show r ≠ 0 ∧ r ≠ 1 ∧ r ≠ 2 ∧ r ≠ 3 ∧ ¬r < 6 ∧ r / 2 - 3 = n ∧ (𝔻).ty o m % 2 = r % 2 by omega,
    ↓reduceIte, last, raw_eq ho, mul_sum, co_sum, sum_comm (s := range 2), hs, true_and, and_true]
  --> ⊢ ∑ x ∈ range 512, ∑ x_1 ∈ range 5, ↑((if x < 256 then (∑ x_2 ∈ range (s + 1 - x_1 / 3 - x_1 % 3), (if x_2 % 2 = 1 then p - 1 else 1) * vmHat p UN n o (x_1 / 3) (s - x_1 / 3 - x_1 % 3 - x_2) x m) % p * ((p + 1) / 2) else 0) % p) * ↑(f (x_1 * 512 + x)) = ∑ x ∈ range (bondD o), ∑ x_1 ∈ range (bondD o), ∑ i ∈ range 2, co (Data.hop i * (Hat n o i (x * 16 + x_1) m * pm (X i) x x_1)) (4 * s + e)
  rw [sum_raw (D_lt ho) (D_lt ho) fun _ h => by simp [vmHat, ← and_assoc, h]]
  --> ⊢ ∑ i ∈ range (bondD o), ∑ j ∈ range (bondD o), ∑ x ∈ range 5, ↑((if i * 16 + j < 256 then (∑ x_1 ∈ range (s + 1 - x / 3 - x % 3), (if x_1 % 2 = 1 then p - 1 else 1) * vmHat p UN n o (x / 3) (s - x / 3 - x % 3 - x_1) (i * 16 + j) m) % p * ((p + 1) / 2) else 0) % p) * ↑(f (x * 512 + (i * 16 + j))) = …
  refine sum_eq fun i hi => sum_eq fun j hj => ?_
  --> i : ℕ;  hi : i < bondD o;  j : ℕ;  hj : j < bondD o
  --> ⊢ … = ∑ i_1 ∈ range 2, co (Data.hop i_1 * (Hat n o i_1 (i * 16 + j) m * pm (X i_1) i j)) (4 * s + e)
  have lt : i * 16 + j < 256 := lt (ltD ho hi).2 (ltD ho hj).2
  trans ∑ b ∈ range 5, ∑ t ∈ range (s + 1 - b / 3 - b % 3), (if t % 2 = 1 then -1 else 1) *
    vmHat p UN n o (b / 3) (s - b / 3 - b % 3 - t) (i * 16 + j) m * co (pm (X (b / 3)) i j) (4 * (b % 3) + e)
  --> ⊢ … = ∑ b ∈ range 5, ∑ t ∈ range (s + 1 - b / 3 - b % 3), (if t % 2 = 1 then -1 else 1) * ↑(vmHat p UN n o (b / 3) (s - b / 3 - b % 3 - t) (i * 16 + j) m) * co (pm (X (b / 3)) i j) (4 * (b % 3) + e)
  · simp only [lt, ↓reduceIte, ZMod.natCast_mod, Nat.cast_mul, Nat.cast_sum, sum_mul, half_eq, Nat.cast_ite, pred_eq, Nat.cast_one]
    --> ⊢ ∑ x ∈ range 5, ∑ i_1 ∈ range (s + 1 - x / 3 - x % 3), (if i_1 % 2 = 1 then -1 else 1) * ↑(vmHat p UN n o (x / 3) (s - x / 3 - x % 3 - i_1) (i * 16 + j) m) * half * ↑(f (x * 512 + (i * 16 + j))) = …
    refine sum_eq fun b hb => sum_eq fun t _ => ?_
    --> b : ℕ;  hb : b < 5;  t : ℕ;  x✝ : t < s + 1 - b / 3 - b % 3
    --> ⊢ … * half * ↑(f (b * 512 + (i * 16 + j))) = (if t % 2 = 1 then -1 else 1) * ↑(vmHat p UN n o (b / 3) (s - b / 3 - b % 3 - t) (i * 16 + j) m) * …
    rw [H i hi j hj b hb (by omega), co_const_mul, mul_assoc _ half, ← mul_assoc half, mul_comm half, hh, one_mul]
  --> ⊢ ∑ b ∈ range 5, ∑ t ∈ range (s + 1 - b / 3 - b % 3), (if t % 2 = 1 then -1 else 1) * ↑(vmHat p UN n o (b / 3) (s - b / 3 - b % 3 - t) (i * 16 + j) m) * co (pm (X (b / 3)) i j) (4 * (b % 3) + e) = …
  have (ρ : ℕ) : (Data.hop ρ : 𝕁) = ser (fun t => if t < ρ then 0 else (-1) ^ (t - ρ)) ∨ 1 < ρ := by
    obtain _ | _ | _ := ρ <;> simp [Data.hop, ser]
  rw [sum_range_succ _ 1, sum_range_one, (this 0).resolve_right (by decide), (this 1).resolve_right (by decide)]
  --> ⊢ … = co ((ser fun t => if t < 0 then 0 else (-1) ^ (t - 0)) * (Hat n o 0 (i * 16 + j) m * pm (X 0) i j)) (4 * s + e) + co ((ser fun t => if t < 1 then 0 else (-1) ^ (t - 1)) * (Hat n o 1 (i * 16 + j) m * pm (X 1) i j)) (4 * s + e)
  clear H; interval_cases s <;> simp only [Hat, sum_range_succ, sum_range_zero, co_ser _ _ _ he, Nat.reduceLT, Nat.reduceAdd,
    Nat.reduceDiv, Nat.reduceMod, Nat.reduceSub, Nat.reduceEqDiff, ↓reduceIte] <;> ring

end

end VM.Pf
end

section -- VM.Sparse
namespace VM.Pf

open CT Finset Numerics

noncomputable section
set_option maxHeartbeats 300000
attribute [-simp] CharP.cast_eq_zero
attribute [local simp] ZMod.natCast_self

variable [Ctx] {nb ty ta tb rb ys unit lines t i m j k n e : ℕ}

theorem co_T (hk : k < 12) : co ((𝔻).T t i m j) k =
    if j % 4 = colCharge t i m k ∧ j / 4 < rowLength t i m k then res half (word t i m k (j / 4)) else 0 :=
  (co_mk hh _ hk).trans (by rw [entryOf, apply_ite (res half), res_zero])

theorem rows_le : tensorRows t ≤ vmChi := by
  rw [dims.chi, maxChi, tensorRows]; /-> ⊢ cut (if t < 2 ∨ 10 ≤ t then t % 2 else 1 - t % 2) 0 ≤ max (cut 0 0) (cut 1 0) -/ obtain h | h := t.mod_two_eq_zero_or_one <;> split <;> simp [h]

theorem length_ok : rowLength t i m k = 0 ∨ t < 12 ∧ 4 * rowLength t i m k ≤ vmChi ∧
    ((𝔻).ty (tensorDir t) m < 4 ∨ k / 4 = 1 ∨ k < 4 ∧ (t / 2 = 2 ∨ t / 2 = 4)) := by
  rw [rowLength]; split_ifs with h
  --> h : t < 12 ∧ i < tensorRows t ∧ m < tensorLegs t ∧ k < 12
  --> ⊢ length t i m k = 0 ∨ t < 12 ∧ 4 * length t i m k ≤ vmChi ∧ …
  · exact (MATH.Store.support i (dims.chi ▸ h.2.1.trans_le rows_le) t h.1 m (by simp [h]) k h.2.2.2).imp id
      fun g => ⟨h.1, g.1.trans rows_le, g.2.2.2⟩
  --> h : ¬(t < 12 ∧ i < tensorRows t ∧ m < tensorLegs t ∧ k < 12)
  --> ⊢ 0 = 0 ∨ t < 12 ∧ 4 * 0 ≤ vmChi ∧ (𝔻.ty (tensorDir t) m < 4 ∨ k / 4 = 1 ∨ k < 4 ∧ (t / 2 = 2 ∨ t / 2 = 4))
  · simp

def base (t i : ℕ) : ℕ := if t ≠ 12 then t else vmSlot (i / 4 % 4)

/-- The data, and the combined rows as the tensor 12. -/
def ten (t i m j : ℕ) : 𝕁 := if t ≠ 12 then (𝔻).T t i m j else if i < vmNeed (i / 4 % 4) then
  ∑ u ∈ range 4, Jet.const (rowMix p z u : 𝔽) * (𝔻).T (vmSlot (i / 4 % 4)) (vmSub (i / 16 * 4 + i % 4) u) m j else 0

def up (t : ℕ) (X : Arr 𝔽) (i m r : ℕ) : 𝕁 := ∑ j ∈ range vmChi, ten t i m j * X j r

def entry (t i m k a : ℕ) : ℕ := if t ≠ 12 then vmFast (word t i m k a) p UN (4294967296 * UN % p) else (∑ u ∈ range 4,
  if a < vmPart i m k u then rowMix p z u % p * vmFast (word (vmSlot (i / 4 % 4)) (vmSub (i / 16 * 4 + i % 4) u) m k a) p UN (4294967296 * UN % p) else 0) % p

theorem real (h : t < 12) : ten t = (𝔻).T t ∧ up t = (𝔻).up t ∧ base t = (fun _ => t) ∧ vmLen t = rowLength t := by
  unfold up Data.up ten base vmLen; simp [h.ne, chi_eq]

theorem co_ten (hk : k < 12) : co (ten t i m j) k =
    if j % 4 = colCharge (base t i) i m k ∧ j / 4 < vmLen t i m k then (entry t i m k (j / 4) : 𝔽) else 0 := by
  rw [ten, base, vmLen, entry]; obtain rfl | h := eq_or_ne t 12; swap; /-> h : t ≠ 12  ⊢ (long) -/ simp [h, co_T hk]
  have this t u : colCharge t (vmSub (i / 16 * 4 + i % 4) u) m k = colCharge t i m k := by
    simp only [colCharge]; generalize xor4 _ (Numerics.jetCharge k) = x; simp only [xor4, vmSub]; /-> x : ℕ  ⊢ ((i / 16 * 4 + i % 4) / 4 * 16 + u * 4 + (i / 16 * 4 + i % 4) % 4 + x) % 2 + (((i / 16 * 4 + i % 4) / 4 * 16 + u * 4 + (i / 16 * 4 + i % 4) % 4) / 2 + x / 2) % 2 * 2 = (i + x) % 2 + (i / 2 + x / 2) % 2 * 2 -/ omega
  by_cases h : i < vmNeed (i / 4 % 4); swap; /-> h : ¬i < vmNeed (i / 4 % 4)  ⊢ (long) -/ simp [h]
  --> h : i < vmNeed (i / 4 % 4)  ⊢ (long)
  simp only [h, ne_eq, not_true, ↓reduceIte, co_sum, co_const_mul, co_T hk, this, ← vmPart.eq_1, ite_and]
  split_ifs with a b; simp; swap; /-> a : ¬j % 4 = colCharge (vmSlot (i / 4 % 4)) i m k  ⊢ ∑ x ∈ range 4, ↑(rowMix p z x) * 0 = 0 -/ simp
  --> a : j % 4 = colCharge (vmSlot (i / 4 % 4)) i m k
  --> b : ¬j / 4 < max (max (vmPart i m k 0) (vmPart i m k 1)) (max (vmPart i m k 2) (vmPart i m k 3))
  --> ⊢ (∑ x ∈ range 4, ↑(rowMix p z x) * if j / 4 < vmPart i m k x then res half (word (vmSlot (i / 4 % 4)) (vmSub (i / 16 * 4 + i % 4) x) m k (j / 4)) else 0) = 0
  exact sum_zero fun u hu => by rw [if_neg (by interval_cases u <;> omega), mul_zero]

theorem len_ok : vmLen t i m k = 0 ∨ t < 13 ∧ 4 * vmLen t i m k ≤ vmChi ∧
    ((𝔻).ty (tensorDir (base t i)) m < 4 ∨ k / 4 = 1 ∨ k < 4 ∧ (base t i / 2 = 2 ∨ base t i / 2 = 4)) := by
  rw [base, vmLen]; split
  --> h✝ : t ≠ 12
  --> ⊢ rowLength t i m k = 0 ∨ t < 13 ∧ 4 * rowLength t i m k ≤ vmChi ∧ (𝔻.ty (tensorDir t) m < 4 ∨ k / 4 = 1 ∨ k < 4 ∧ (t / 2 = 2 ∨ t / 2 = 4))
  · exact length_ok.imp_right (.imp_left Nat.lt_succ_of_lt)
  --> h✝ : ¬t ≠ 12
  --> ⊢ (if i < vmNeed (i / 4 % 4) then max (max (vmPart i m k 0) (vmPart i m k 1)) (max (vmPart i m k 2) (vmPart i m k 3)) else 0) = 0 ∨ t < 13 ∧ (4 * if i < vmNeed (i / 4 % 4) then max (max (vmPart i m k 0) (vmPart i m k 1)) (max (vmPart i m k 2) (vmPart i m k 3)) else 0) ≤ vmChi ∧ (𝔻.ty (tensorDir (vmSlot (i / 4 % 4))) m < 4 ∨ k / 4 = 1 ∨ k < 4 ∧ (vmSlot (i / 4 % 4) / 2 = 2 ∨ vmSlot (i / 4 % 4) / 2 = 4))
  split; swap; /-> h✝ : ¬i < vmNeed (i / 4 % 4)  ⊢ 0 = 0 ∨ t < 13 ∧ 4 * 0 ≤ vmChi ∧ … -/ simp
  --> h✝ : i < vmNeed (i / 4 % 4)  ⊢ … = 0 ∨ t < 13 ∧ 4 * … ≤ vmChi ∧ …
  iterate 2 all_goals apply max_rec' (fun n => n = 0 ∨ _ ∧ 4 * n ≤ _ ∧ _)
  --> ⊢ vmPart i m k 0 = 0 ∨ t < 13 ∧ 4 * vmPart i m k 0 ≤ vmChi ∧ …
  all_goals exact length_ok.imp_right (.imp_left (by omega))

theorem len_le : vmLen t i m k ≤ 6 * vmRB := by have := @len_ok _ t i m k; have := dims.RB; /-> this✝ : vmLen t i m k = 0 ∨ t < 13 ∧ 4 * vmLen t i m k ≤ vmChi ∧ (𝔻.ty (tensorDir (base t i)) m < 4 ∨ k / 4 = 1 ∨ k < 4 ∧ (base t i / 2 = 2 ∨ base t i / 2 = 4));  this : vmChi ≤ 24 * vmRB -/ omega

theorem T_nil (ht : base t i % 6 < 2) (hm : ¬2 * m < legs (tensorDir (base t i))) (hk : k < 12 ∧ k / 4 ≠ 1) : co (ten t i m j) k = 0 := by
  have := @len_ok _ t i m k; rw [nil_iff] at this
  --> this : vmLen t i m k = 0 ∨ t < 13 ∧ 4 * vmLen t i m k ≤ vmChi ∧ (2 * m < legs (tensorDir (base t i)) ∨ k / 4 = 1 ∨ k < 4 ∧ (base t i / 2 = 2 ∨ base t i / 2 = 4))
  rw [co_ten hk.1, if_neg (by omega)]

theorem T_nil_mul (ht : base t i % 6 < 2) (hm : ¬2 * m < legs (tensorDir (base t i))) (he : e < 4) (x : 𝕁) : co (ten t i m j * x) (4 * 0 + e) = 0 := by
  rw [co_mul _ _ three_pos he]; /-> ⊢ bil (fun a b => ∑ s ∈ range (0 + 1), co (ten t i m j) (4 * s + a) * co x (4 * (0 - s) + b)) e = 0 -/ simp (disch := omega) [bil, T_nil ht hm]

theorem part_T (x : 𝕁) (b : ℕ) (h : (i + (𝔻).ty (tensorDir (base t i)) m + j + b + n) % 2 = 0) :
    part n (ten t i m j * x) = ten t i m j * part b x := by
  suffices g : _ = ten t i m j by rw [← g, part_mul (ten t i m j) x h]
  --> ⊢ part (i + 𝔻.ty (tensorDir (base t i)) m + j) (ten t i m j) = ten t i m j
  refine co_ext hh fun k hk => ?_
  --> k : ℕ;  hk : k < 12
  --> ⊢ co (part (i + 𝔻.ty (tensorDir (base t i)) m + j) (ten t i m j)) k = co (ten t i m j) k
  rw [co_part, ite_eq_left_iff, co_ten hk]; intro h
  --> h : ¬(i + 𝔻.ty (tensorDir (base t i)) m + j + jetCharge k) % 2 = 0
  --> ⊢ 0 = if j % 4 = colCharge (base t i) i m k ∧ j / 4 < vmLen t i m k then ↑(entry t i m k (j / 4)) else 0
  rw [if_neg]; rw [colCharge, ← ty_eq, charge_eq, xor4, xor4]; /-> ⊢ ¬(j % 4 = (i + ((𝔻.ty (tensorDir (base t i)) m + jetCharge k) % 2 + (𝔻.ty (tensorDir (base t i)) m / 2 + jetCharge k / 2) % 2 * 2)) % 2 + (i / 2 + ((𝔻.ty (tensorDir (base t i)) m + jetCharge k) % 2 + (𝔻.ty (tensorDir (base t i)) m / 2 + jetCharge k / 2) % 2 * 2) / 2) % 2 * 2 ∧ j / 4 < vmLen t i m k) -/ omega

def SS (w : ℕ) : ℕ :=
  let r := vmOwner (w / 3)
  let x := 2 * (w - 3 * (vmDesc r % 4294967296))
  let f a := if a < vmDesc r / 17179869184 % 4096 then entry (r / 12 / vmL / vmChi) (r / 12 / vmL % vmChi) (r / 12 % vmL) (r % 12) a else 0
  f (x + 1) + 17179869184 * f x

theorem tP_eq (a n : ℕ) : (vm.tP p SS (a + n) - vm.tP p SS a : ℕ) = -∑ i ∈ range n, own SS (a + i) := by
  have : vm.tP p SS (a + n) = vm.tP p SS a + ∑ i ∈ range n, (p - (∑ k ∈ range 3, vmW (SS (3 * (a + i) + k))) % p) := by
    induction n with
    --> ⊢ vm.tP p SS (a + 0) = vm.tP p SS a + ∑ i ∈ range 0, (p - (∑ k ∈ range 3, vmW (SS (3 * (a + i) + k))) % p)
    | zero => simp
    --> ih : vm.tP p SS (a + n) = vm.tP p SS a + ∑ i ∈ range n, (p - (∑ k ∈ range 3, vmW (SS (3 * (a + i) + k))) % p)
    --> ⊢ vm.tP p SS (a + (n + 1)) = vm.tP p SS a + ∑ i ∈ range (n + 1), …
    | succ n ih => rw [sum_range_succ, ← Nat.add_assoc, ← Nat.add_assoc, ← ih, vm.tP]; /-> ⊢ (if a + n + 1 = 0 then 0 else vm.tP p SS (a + n + 1 - 1) + (p - (∑ k ∈ range 3, vmW (SS (3 * (a + n + 1 - 1) + k))) % p)) = vm.tP p SS (a + n) + (p - (∑ k ∈ range 3, vmW (SS (3 * (a + n) + k))) % p) -/ simp
  simp [this, own]

theorem desc_ok (hi : i < vmChi) (hm : m < vmL) (hk : k < 12) {d : ℕ} (hd : vmDesc (12 * vmRow t i m + k) = d) (h : d ≠ 0) :
    let n := vmLen t i m k
    (0 < n ∧ d / 72057594037927936 = (n - 1) / 6 ∧ d / 4294967296 % 4 = colCharge (base t i) i m k) ∧
    ∀ b < d / 72057594037927936 + 1, SBlk SS (d % 4294967296 + b) b fun j => if j < n then (entry t i m k j : 𝔽) else 0 := by
  rw [Nat.mul_comm, vmRow] at hd
  --> hd : vmDesc (((t * vmChi + i) * vmL + m) * 12 + k) = d
  have e := hd.symm; simp only [vmDesc, ← base.eq_1, dv hk, md hk, dv hm, md hm, dv hi, md hi] at e
  --> e : d = if vmLen t i m k = 0 then 0 else vmOff (((t * vmChi + i) * vmL + m) * 12 + k) % 4294967296 + 4294967296 * colCharge (base t i) i m k + 17179869184 * vmLen t i m k + 72057594037927936 * ((vmLen t i m k - 1) / 6)
  have hq : colCharge (base t i) i m k < 4 := by rw [colCharge, xor4]; /-> ⊢ (i + xor4 (Numerics.legType (tensorDir (base t i)) m) (Numerics.jetCharge k)) % 2 + (i / 2 + xor4 (Numerics.legType (tensorDir (base t i)) m) (Numerics.jetCharge k) / 2) % 2 * 2 < 4 -/ omega
  have hn := (@len_le _ t i m k).trans_lt (Nat.mul_lt_mul_of_pos_left dims.RB_lt (by decide))
  --> hn : vmLen t i m k < 6 * 256
  split at e; /-> h✝ : vmLen t i m k = 0;  e : d = 0 -/ exact absurd e h
  --> h✝ : ¬vmLen t i m k = 0
  --> e : d = vmOff (((t * vmChi + i) * vmL + m) * 12 + k) % 4294967296 + 4294967296 * colCharge (base t i) i m k + 17179869184 * vmLen t i m k + 72057594037927936 * ((vmLen t i m k - 1) / 6)
  have ht := (len_ok.resolve_left ‹_›).1
  --> ht : t < 13
  have g : d / 17179869184 % 4096 = vmLen t i m k := by omega
  refine ⟨by omega, fun b hb c hc => ?_⟩
  --> b : ℕ;  hb : b < d / 72057594037927936 + 1;  c : ℕ;  hc : c < 3
  --> ⊢ Pk 1 (SS (3 * (d % 4294967296 + b) + c)) ((fun j => if j < vmLen t i m k then ↑(entry t i m k j) else 0) (2 * (b * 3 + c) + 1)) ((fun j => if j < vmLen t i m k then ↑(entry t i m k j) else 0) (2 * (b * 3 + c)))
  have := Run.vmRows _ ((lt (lt (lt ht hi) hm) hk).trans_eq (by ring)) b (by rw [hd, g]; /-> ⊢ b < (vmLen t i m k + 5) / 6 -/ omega)
  --> this : vmOwner (vmDesc (((t * vmChi + i) * vmL + m) * 12 + k) % 4294967296 + b) = ((t * vmChi + i) * vmL + m) * 12 + k
  rw [hd] at this; clear e hb; generalize ha : d % 4294967296 = a at *
  --> a : ℕ;  ha : d % 4294967296 = a;  this : vmOwner (a + b) = ((t * vmChi + i) * vmL + m) * 12 + k
  --> ⊢ Pk 1 (SS (3 * (a + b) + c)) … …
  simp only [SS, Nat.mul_comm 3, dv hc, this, hd, g, ha, dv hk, md hk, dv hm, md hm, dv hi, md hi, show (a + b) * 3 + c - a * 3 = b * 3 + c by omega]
  --> ⊢ Pk 1 ((if 2 * (b * 3 + c) + 1 < vmLen t i m k then entry t i m k (2 * (b * 3 + c) + 1) else 0) + 17179869184 * if 2 * (b * 3 + c) < vmLen t i m k then entry t i m k (2 * (b * 3 + c)) else 0) (if 2 * (b * 3 + c) + 1 < vmLen t i m k then ↑(entry t i m k (2 * (b * 3 + c) + 1)) else 0) (if 2 * (b * 3 + c) < vmLen t i m k then ↑(entry t i m k (2 * (b * 3 + c))) else 0)
  have this a : entry t i m k a ≤ p := by rw [entry]; /-> ⊢ (if t ≠ 12 then vmFast (word t i m k a) p UN (4294967296 * UN % p) else (∑ u ∈ range 4, if a < vmPart i m k u then rowMix p z u % p * vmFast (word (vmSlot (i / 4 % 4)) (vmSub (i / 16 * 4 + i % 4) u) m k a) p UN (4294967296 * UN % p) else 0) % p) ≤ p -/ split <;> exact (Nat.mod_lt _ pos).le
  refine ⟨_, _, rfl, ?_, ?_, by simp⟩ <;> split <;> simp [this]

theorem desc_zero (hi : i < vmChi) (hm : m < vmL) (hk : k < 12) (h : vmDesc (12 * vmRow t i m + k) = 0) : vmLen t i m k = 0 := by
  simp only [Nat.mul_comm 12, vmRow, vmDesc, dv hk, md hk, dv hm, md hm, dv hi, md hi] at h; /-> h : (if vmLen t i m k = 0 then 0 else vmOff (((t * vmChi + i) * vmL + m) * 12 + k) % 4294967296 + 4294967296 * colCharge (if t ≠ 12 then t else vmSlot (i / 4 % 4)) i m k + 17179869184 * vmLen t i m k + 72057594037927936 * ((vmLen t i m k - 1) / 6)) = 0 -/ split at h <;> omega

theorem row_sum (F : ℕ → 𝔽) (hk : k < 12) (h : vmLen t i m k ≤ n) :
    ∑ j ∈ range n, (if j < vmLen t i m k then (entry t i m k j : 𝔽) else 0) * F (j * 4 + colCharge (base t i) i m k) = ∑ j ∈ range vmChi, co (ten t i m j) k * F j := by
  have hq : colCharge (base t i) i m k < 4 := by rw [colCharge, xor4]; omega
  rw [sum_cut _ h fun _ _ h => by simp [h], ← sum_cut (n := vmChi / 4) _ (by have := @len_ok _ t i m k; omega) fun _ _ h => by simp [h]]
  --> ⊢ ∑ i_1 ∈ range (vmChi / 4), (if i_1 < vmLen t i m k then ↑(entry t i m k i_1) else 0) * F (i_1 * 4 + colCharge (base t i) i m k) = …
  conv_rhs => rw [show vmChi = vmChi / 4 * 4 by have := dims.chi4; omega, sum_mul_range]
  --> ⊢ … = ∑ i_1 ∈ range (vmChi / 4), ∑ j ∈ range 4, co (ten t i m (i_1 * 4 + j)) k * F (i_1 * 4 + j)
  simp only [co_ten hk]; refine sum_eq fun j _ => ?_
  --> j : ℕ;  x✝ : j < vmChi / 4
  --> ⊢ (if j < vmLen t i m k then ↑(entry t i m k j) else 0) * F (j * 4 + colCharge (base t i) i m k) = ∑ x ∈ range 4, (if (j * 4 + x) % 4 = colCharge (base t i) i m k ∧ (j * 4 + x) / 4 < vmLen t i m k then ↑(entry t i m k ((j * 4 + x) / 4)) else 0) * F (j * 4 + x)
  rw [sum_one _ hq fun i a b => by simp only [md a, b, false_and, ↓reduceIte, zero_mul], md hq, dv hq]; /-> ⊢ … = (if colCharge (base t i) i m k = colCharge (base t i) i m k ∧ j < vmLen t i m k then ↑(entry t i m k j) else 0) * F (j * 4 + colCharge (base t i) i m k) -/ simp

def Next (ty rb : ℕ) (X c : N1) : Prop := ∀ x, c x =
  vmNext (if 0 < x / ty % rb ∧ x - ty < x then c (x - ty) else 0) (x / ty % rb) (X (3 * x)) (X (3 * x + 1)) (X (3 * x + 2)) p

theorem Next.ok {X c : N1} (H : Next ty rb X c) {u y b : ℕ} (hy : y < ty) (hb : b = u * rb * ty + y) (hn : n < rb) (hrb : rb < 256) :
    let w := c (b + n * ty)
    w % 256 ≤ n + 1 ∧ (w / 256 : ℕ) = -∑ i ∈ range (w % 256), own X (b + i * ty) ∧
      ∀ i < n + 1, ¬i < w % 256 → ∀ k < 3, X (3 * (b + i * ty) + k) = 0 := by
  let I (n w : ℕ) := w % 256 ≤ n ∧ (w / 256 : ℕ) = -∑ i ∈ range (w % 256), own X (b + i * ty) ∧
      ∀ i < n, ¬i < w % 256 → ∀ k < 3, X (3 * (b + i * ty) + k) = 0
  have step n (hn : n < rb) (h : I n (if 0 < n ∧ b + n * ty - ty < b + n * ty then c (b + n * ty - ty) else 0)) : I (n + 1) (c (b + n * ty)) := by
    rw [H, show (b + n * ty) / ty % rb = n by rw [hb, Nat.add_right_comm, ← Nat.add_mul, dv hy, md hn]]
    --> ⊢ I (n + 1) (vmNext (if 0 < n ∧ b + n * ty - ty < b + n * ty then c (b + n * ty - ty) else 0) n (X (3 * (b + n * ty))) (X (3 * (b + n * ty) + 1)) (X (3 * (b + n * ty) + 2)) p)
    generalize ite (0 < n ∧ b + n * ty - ty < b + n * ty) _ 0 = w at *
    --> w : ℕ;  h : I n w
    --> ⊢ I (n + 1) (vmNext w n (X (3 * (b + n * ty))) (X (3 * (b + n * ty) + 1)) (X (3 * (b + n * ty) + 2)) p)
    obtain ⟨h1, h2, h3⟩ := h
    --> h1 : w % 256 ≤ n;  h2 : ↑(w / 256) = -∑ i ∈ range (w % 256), own X (b + i * ty)
    --> h3 : ∀ i < n, ¬i < w % 256 → ∀ k < 3, X (3 * (b + i * ty) + k) = 0
    rw [vmNext]; split_ifs with g
    --> g : X (3 * (b + n * ty)) = 0 ∧ X (3 * (b + n * ty) + 1) = 0 ∧ X (3 * (b + n * ty) + 2) = 0
    --> ⊢ I (n + 1) w
    · exact ⟨by omega, h2, Nat.forall_lt_succ_right.2 ⟨h3, fun _ k _ => by interval_cases k <;> simp [g]⟩⟩
    --> g : ¬(X (3 * (b + n * ty)) = 0 ∧ X (3 * (b + n * ty) + 1) = 0 ∧ X (3 * (b + n * ty) + 2) = 0)
    --> ⊢ I (n + 1) ((w / 256 + (p - (vmW (X (3 * (b + n * ty))) + vmW (X (3 * (b + n * ty) + 1)) + vmW (X (3 * (b + n * ty) + 2))) % p)) * 256 + (n + 1))
    · ix [I]; refine ⟨le_rfl, ?_, by omega⟩
      --> ⊢ ↑… = -∑ x ∈ range (n + 1), own X (b + x * ty)
      rw [sum_range_succ, sum_cut _ h1 fun i a b => by exact sum_zero fun k c => by simp [h3 i a b k c, vmW], neg_add, ← h2]
      --> ⊢ … = ↑(w / 256) + -own X (b + n * ty)
      simp [own, sum_range_succ]
  induction n with
  --> hn : 0 < rb  ⊢ let w := c (b + 0 * ty); w % 256 ≤ 0 + 1 ∧ … ∧ ∀ i < 0 + 1, …
  | zero => exact step 0 hn (by simp [I])
  | succ n ih =>
    --> ih : n < rb → let w := c (b + n * ty); w % 256 ≤ n + 1 ∧ ↑(w / 256) = -∑ i ∈ range (w % 256), own X (b + i * ty) ∧ ∀ i < n + 1, ¬i < w % 256 → ∀ k < 3, X (3 * (b + i * ty) + k) = 0
    --> hn : n + 1 < rb  ⊢ let w := c (b + (n + 1) * ty); w % 256 ≤ n + 1 + 1 ∧ … ∧ ∀ i < n + 1 + 1, …
    refine step _ hn ?_
    --> ⊢ I (n + 1) (if 0 < n + 1 ∧ b + (n + 1) * ty - ty < b + (n + 1) * ty then c (b + (n + 1) * ty - ty) else 0)
    rw [Nat.succ_mul, if_pos (by omega), ← Nat.add_assoc, Nat.add_sub_cancel]; /-> ⊢ I (n + 1) (c (b + n * ty)) -/ exact ih (by omega)

def Lines (ty rb lines : ℕ) (X : N1) (F : N4) : Prop :=
  ∀ u < lines, ∀ y < ty, ∀ e < 4, ∀ q < 4, Line ty rb X ((u * 4 + e) * 4 + q) y fun j => F u y e (j * 4 + q)

def Val (w : ℕ) (X : N1) (seg : N2) (d x : ℕ) (c : 𝔽) : Prop := seg d x = c ∧ (d = 0 → c = 0) ∧ (d ≠ 0 → d / 72057594037927936 = 0 →
  ∑ k ∈ range 3, (vmP (SS (3 * (d % 4294967296) + k)) (X (3 * (x + d / 4294967296 % 4 * w) + k)) : 𝔽) = c)

def Seg (ty rb : ℕ) (X : N1) (seg : N2) : Prop := ∀ ⦃lines F t i m k u y e⦄, Lines ty rb lines X F → i < vmChi → m < vmL → y < ty →
  vmLen t i m k ≤ 6 * rb → k < 12 → u < lines → e < 4 → Val (rb * ty) X seg (vmDesc (12 * vmRow t i m + k))
    (u * (16 * (rb * ty)) + y + e * (4 * (rb * ty))) (∑ j ∈ range vmChi, co (ten t i m j) k * F u y e j)

def ker (nb ty ta tb : ℕ) (X : N1) (a b w i : ℕ) : ℕ := let n := w % 256 - i
  if n = 0 then 0 else vmFold (full nb (tm ty SS X (vmSure (3 * (a + i)) ta) (vmSure (3 * vmSure (b + i * ty) 1073741824) tb)) n) FO +
    if i = 0 then w / 256 + (vm.tP p SS (a + n) - vm.tP p SS a) else 0

theorem ker_eq {X a b w} (hb : 0 < nb) (hn : w % 256 ≤ n + 1) (h : (w / 256 : ℕ) = -∑ i ∈ range (w % 256), own X (b + i * ty)) :
    (if n < nb then ker nb ty ta tb X a b w 0 else ∑ i ∈ range ((w % 256 + (nb - 1)) / nb), ker nb ty ta tb X a b w (nb * i) : ℕ) =
      ∑ i ∈ range (w % 256), (blk SS X (a + i) (b + i * ty) - (own X (b + i * ty) + own SS (a + i))) := by
  let f i := blk SS X (a + i) (b + i * ty) - if i = 0 then ∑ i ∈ range (w % 256), (own X (b + i * ty) + own SS (a + i)) else 0
  have K i : ker nb ty ta tb X a b w i = ∑ j ∈ range (min (w % 256 - i) nb), f (i + j) := by
    by_cases g : w % 256 - i = 0; /-> g : w % 256 - i = 0 -/ simp [ker, g]
    --> g : ¬w % 256 - i = 0
    simp only [ker, if_neg g, sure_eq, full_eq, Nat.cast_add, tm_eq, f, sum_sub_distrib, Nat.cast_ite, tP_eq, h]
    --> ⊢ (∑ i_1 ∈ range (min (w % 256 - i) nb), blk SS X (a + i + i_1) (b + i * ty + i_1 * ty) + if i = 0 then -∑ i ∈ range (w % 256), own X (b + i * ty) + -∑ i ∈ range (w % 256 - i), own SS (a + i) else ↑0) = ∑ x ∈ range (min (w % 256 - i) nb), blk SS X (a + (i + x)) (b + (i + x) * ty) - ∑ x ∈ range (min (w % 256 - i) nb), if i + x = 0 then ∑ i ∈ range (w % 256), (own X (b + i * ty) + own SS (a + i)) else 0
    rw [sub_eq_add_neg]; refine congrArg₂ _ (by simp only [Nat.add_mul, Nat.add_assoc]) ?_
    --> ⊢ (if i = 0 then … else ↑0) = -…
    split_ifs with e <;> simp [e, hb, sum_add_distrib, add_comm, show 0 < w % 256 by omega]
  trans ∑ i ∈ range (w % 256), f i
  --> ⊢ … = ∑ i ∈ range (w % 256), f i
  · split; simp [K, show w % 256 ≤ nb by omega]; /-> h✝ : ¬n < nb  ⊢ ↑(∑ i ∈ range ((w % 256 + (nb - 1)) / nb), ker nb ty ta tb X a b w (nb * i)) = ∑ i ∈ range (w % 256), f i -/ exact chunks f hb fun _ _ => K _
  --> ⊢ ∑ i ∈ range (w % 256), f i = …
  obtain g | g := (w % 256).eq_zero_or_pos <;> simp [f, g]

theorem seg_ok (X c : N1) (K : N3) (seg : N2) (hrb : rb < 256) (hc : Next ty rb X c)
    (hs : seg = fun d x => if d = 0 then 0 else if d / 72057594037927936 < nb then K d x 0 else
      ∑ i ∈ range ((c (x + d / 4294967296 % 4 * (rb * ty) + d / 72057594037927936 * ty) % 256 + (nb - 1)) / nb), K d x (nb * i))
    (hK : K = fun d x i => let b := x + d / 4294967296 % 4 * (rb * ty); ker nb ty ta tb X (d % 4294967296) b (c (b + d / 72057594037927936 * ty)) i)
    (h0 : 0 < nb := by decide) : Seg ty rb X seg := by
  intro lines F t i m k u y e L hi hm hy hl hk hu he
  --> lines : ℕ;  F : ℕ → ℕ → ℕ → ℕ → ℕ;  t i m k u y e : ℕ;  L : Lines ty rb lines X F;  hi : i < vmChi
  --> hm : m < vmL;  hy : y < ty;  hl : vmLen t i m k ≤ 6 * rb;  hk : k < 12;  hu : u < lines;  he : e < 4
  --> ⊢ Val (rb * ty) X seg (vmDesc (12 * vmRow t i m + k)) (u * (16 * (rb * ty)) + y + e * (4 * (rb * ty))) (∑ j ∈ range vmChi, co (ten t i m j) k * ↑(F u y e j))
  simp only [Val, hs, hK]; clear hs hK
  by_cases h : vmDesc (12 * vmRow t i m + k) = 0
  --> h : vmDesc (12 * vmRow t i m + k) = 0  ⊢ (long)
  · simp [h, co_ten hk, desc_zero hi hm hk h]
  --> h : ¬vmDesc (12 * vmRow t i m + k) = 0  ⊢ (long)
  obtain ⟨⟨h1, h2, h3⟩, hS⟩ := desc_ok hi hm hk rfl h
  --> hS : ∀ b < vmDesc (12 * vmRow t i m + k) / 72057594037927936 + 1, SBlk SS (vmDesc (12 * vmRow t i m + k) % 4294967296 + b) b fun j => if j < vmLen t i m k then ↑(entry t i m k j) else 0
  --> h1 : 0 < vmLen t i m k
  --> h2 : vmDesc (12 * vmRow t i m + k) / 72057594037927936 = (vmLen t i m k - 1) / 6
  --> h3 : vmDesc (12 * vmRow t i m + k) / 4294967296 % 4 = colCharge (base t i) i m k  ⊢ (long)
  rw [← row_sum (F u y e ·) hk (n := (vmDesc (12 * vmRow t i m + k) / 72057594037927936 + 1) * 6) (by omega)]
  simp only [h3, h, ↓reduceIte, false_imp_iff, true_and]; clear h
  generalize vmDesc _ = d, vmLen t i m k = n, colCharge (base t i) i m k = q at *
  --> d n q : ℕ;  hl : n ≤ 6 * rb
  --> hS : ∀ b < d / 72057594037927936 + 1, SBlk SS (d % 4294967296 + b) b fun j => if j < n then ↑(entry t i m k j) else 0
  --> h1 : 0 < n;  h2 : d / 72057594037927936 = (n - 1) / 6;  h3 : d / 4294967296 % 4 = q  ⊢ (long)
  have hq : q < 4 := by omega
  generalize hb : _ + y + _ + q * _ = b
  --> b : ℕ;  hb : u * (16 * (rb * ty)) + y + e * (4 * (rb * ty)) + q * (rb * ty) = b  ⊢ (long)
  replace hb : b = ((u * 4 + e) * 4 + q) * rb * ty + y := by rw [← hb]; /-> ⊢ u * (16 * (rb * ty)) + y + e * (4 * (rb * ty)) + q * (rb * ty) = ((u * 4 + e) * 4 + q) * rb * ty + y -/ ring
  have hn : d / 72057594037927936 < rb := by omega
  have hF i (hi : i < d / 72057594037927936 + 1) := (L u hu y hy e he q hq).blk (i := i) 0 (by omega)
  --> hF : ∀ i < d / 72057594037927936 + 1, XBlk X ((((u * 4 + e) * 4 + q) * rb + 0) * ty + y + i * ty) i fun j => ↑(F u y e ((6 * 0 + j) * 4 + q))
  --> ⊢ (long)
  simp only [Nat.add_zero, Nat.mul_zero, Nat.zero_add, ← hb] at hF
  --> hF : ∀ i < d / 72057594037927936 + 1, XBlk X (b + i * ty) i fun j => ↑(F u y e (j * 4 + q))  ⊢ (long)
  · refine ⟨?_, fun _ g => ?_⟩; swap
    --> x✝ : d ≠ 0;  g : d / 72057594037927936 = 0
    --> ⊢ ∑ x ∈ range 3, ↑(vmP (SS (3 * (d % 4294967296) + x)) (X (3 * b + x))) = ∑ j ∈ range ((d / 72057594037927936 + 1) * 6), (if j < n then ↑(entry t i m k j) else 0) * ↑(F u y e (j * 4 + q))
    · rw [g, sum_mul_range, sum_range_one]; /-> ⊢ … = ∑ j ∈ range 6, (if 0 * 6 + j < n then ↑(entry t i m k (0 * 6 + j)) else 0) * ↑(F u y e ((0 * 6 + j) * 4 + q)) -/ exact blk_plain (hS 0 (by omega)) (by simpa using hF 0)
    --> ⊢ ↑(if d / 72057594037927936 < nb then ker nb ty ta tb X (d % 4294967296) b (c (b + d / 72057594037927936 * ty)) 0 else ∑ x ∈ range ((c (b + d / 72057594037927936 * ty) % 256 + (nb - 1)) / nb), ker nb ty ta tb X (d % 4294967296) b (c (b + d / 72057594037927936 * ty)) (nb * x)) = ∑ j ∈ range ((d / 72057594037927936 + 1) * 6), (if j < n then ↑(entry t i m k j) else 0) * ↑(F u y e (j * 4 + q))
    obtain ⟨c1, c2, c3⟩ := hc.ok hy hb hn hrb
    --> c1 : c (b + d / 72057594037927936 * ty) % 256 ≤ d / 72057594037927936 + 1
    --> c2 : ↑(c (b + d / 72057594037927936 * ty) / 256) = -∑ i ∈ range (c (b + d / 72057594037927936 * ty) % 256), own X (b + i * ty)
    --> c3 : ∀ i < d / 72057594037927936 + 1, ¬i < c (b + d / 72057594037927936 * ty) % 256 → ∀ k < 3, X (3 * (b + i * ty) + k) = 0
    rw [ker_eq h0 c1 c2, sum_mul_range, sum_cut _ c1 fun i a b => (blk_plain (hS i a) (hF i a)).symm.trans (sum_zero fun k c => by simp [c3 i a b k c, vmP])]
    --> ⊢ ∑ i ∈ range (c (b + d / 72057594037927936 * ty) % 256), (blk SS X (d % 4294967296 + i) (b + i * ty) - (own X (b + i * ty) + own SS (d % 4294967296 + i))) = ∑ i_1 ∈ range (c (b + d / 72057594037927936 * ty) % 256), ∑ j ∈ range 6, (if i_1 * 6 + j < n then ↑(entry t i m k (i_1 * 6 + j)) else 0) * ↑(F u y e ((i_1 * 6 + j) * 4 + q))
    exact sum_eq fun i h => by rw [blk_eq (hS i (h.trans_le c1)) (hF i (h.trans_le c1))]; ring

def oth (e k : ℕ) : ℕ := if k = 0 then e else if k = 1 then e / 2 else if k = 2 then e % 2 * 2 else 0
def signed (e : ℕ) (f : ℕ → ℕ → 𝔽) : 𝔽 := ∑ k ∈ range 4, (if k = 2 ∧ e ≠ 2 then -1 else 1) * ∑ s ∈ range 3, f s k

theorem signed_congr {f g : ℕ → ℕ → 𝔽} (h : ∀ s < 3, ∀ k < 4, f s k = g s k) : signed e f = signed e g :=
  sum_eq fun k hk => congrArg _ (sum_eq fun s hs => h s hs k hk)

def Prod (ty rb ys unit : ℕ) (X : N1) (prod : N5) : Prop := ∀ ⦃lines F t i m n u c y e⦄ (Y : ℕ → 𝕁), Lines ty rb lines X F → i < vmChi → m < vmL →
  (∀ k < 12, vmLen t i m k ≤ 6 * rb) → u < lines → e < 4 → n < 3 ∧ c < 4096 → c * unit + y + n * ys < ty →
  (∀ j < vmChi, ∀ s ≤ n, ∀ e < 4, F u (c * unit + y + s * ys) e j = co (Y j) (4 * (n - s) + e) ∨ ∀ e < 4, co (ten t i m j) (4 * s + e) = 0) →
    prod (vmRow t i m) e n c (u * (16 * (rb * ty)) + y) = co (∑ j ∈ range vmChi, ten t i m j * Y j) (4 * n + e)

variable {X : N1} {seg : N2} {prod : N5}

theorem Seg.mul (H : Seg ty rb X seg) (h : ∀ r e n c x (V : ℕ → ℕ → 𝔽), e < 4 → c < 4096 →
    (∀ s ≤ n, ∀ k < 4, Val (rb * ty) X seg (vmDesc (12 * r + (4 * s + k))) (x + c * unit + oth e k * (4 * (rb * ty)) + s * ys) (V s k)) →
    prod r e n c x = signed e fun s k => if (k = 0 ∨ e = k ∨ e = 3) ∧ s ≤ n then V s k else 0) : Prod ty rb ys unit X prod := by
  intro lines F t i m n u c y e Y L hi hm hl hu he ⟨hn, hc⟩ hy hF
  --> lines : ℕ;  F : ℕ → ℕ → ℕ → ℕ → ℕ;  t i m n u c y e : ℕ;  Y : ℕ → Jet 𝔽;  L : Lines ty rb lines X F
  --> hi : i < vmChi;  hm : m < vmL;  hl : ∀ k < 12, vmLen t i m k ≤ 6 * rb;  hu : u < lines;  he : e < 4
  --> hn : n < 3;  hc : c < 4096;  hy : c * unit + y + n * ys < ty
  --> hF : ∀ j < vmChi, ∀ s ≤ n, ∀ e < 4, ↑(F u (c * unit + y + s * ys) e j) = co (Y j) (4 * (n - s) + e) ∨ ∀ e < 4, co (ten t i m j) (4 * s + e) = 0
  --> ⊢ ↑(prod (vmRow t i m) e n c (u * (16 * (rb * ty)) + y)) = co (∑ j ∈ range vmChi, ten t i m j * Y j) (4 * n + e)
  rw [h _ _ _ _ _ (fun s k => ∑ j ∈ range vmChi, co (ten t i m j) (4 * s + k) * co (Y j) (4 * (n - s) + oth e k)) he hc fun s hs a ha => ?_]
  --> ⊢ (signed e fun s k => if (k = 0 ∨ e = k ∨ e = 3) ∧ s ≤ n then ∑ j ∈ range vmChi, co (ten t i m j) (4 * s + k) * co (Y j) (4 * (n - s) + oth e k) else 0) = …
  · simp only [signed, ite_and, co_sum, co_mul _ _ hn he, bil, sum_add_distrib, sum_ite_irrel, sum_const_zero, sum_sub_distrib,
      ← Nat.lt_succ_iff, ← sum_pad 3 hn, sum_comm (s := range vmChi)]
    clear * - he; simp only [sum_range_succ _ 3, sum_range_succ _ 2, sum_range_succ _ 1]
    interval_cases e <;> simp [oth]; /-> he : 3 < 4  ⊢ (long) -/ ring
  --> s : ℕ;  hs : s ≤ n;  a : ℕ;  ha : a < 4
  --> ⊢ Val (rb * ty) X seg (vmDesc (12 * vmRow t i m + (4 * s + a))) (u * (16 * (rb * ty)) + y + c * unit + oth e a * (4 * (rb * ty)) + s * ys) (∑ j ∈ range vmChi, co (ten t i m j) (4 * s + a) * co (Y j) (4 * (n - s) + oth e a))
  have hk : 4 * s + a < 12 := by omega
  have ho : oth e a < 4 := by unfold oth; /-> ⊢ (if a = 0 then e else if a = 1 then e / 2 else if a = 2 then e % 2 * 2 else 0) < 4 -/ split_ifs <;> omega
  rw [Nat.add_right_comm _ _ (s * ys), Nat.add_assoc _ y, Nat.add_comm y, Nat.add_assoc _ _ (s * ys), sum_eq fun j hj => ?_]
  --> ⊢ Val (rb * ty) X seg … (u * (16 * (rb * ty)) + (c * unit + y + s * ys) + oth e a * (4 * (rb * ty))) (∑ i ∈ range vmChi, ?m.415 i)
  · exact H L hi hm (by grw [hs]; exact hy) (hl _ hk) hk hu ho
  --> j : ℕ;  hj : j < vmChi
  --> ⊢ … = co (ten t i m j) (4 * s + a) * ↑(F u (c * unit + y + s * ys) (oth e a) j)
  obtain h | h := hF j hj s hs _ ho <;> simp [h, ha]

def cold (P : N4) (r e n c x : ℕ) : ℕ := P (12 * r) e n (x + c)

theorem Seg.cold (H : Seg ty rb X seg) (P : N4) (h : P = fun r e n x =>
    let f s k := if n < s ∨ vmDesc (r + (4 * s + k)) = 0 then 0 else seg (vmDesc (r + (4 * s + k))) (x + oth e k * (4 * (rb * ty)) + s * 1)
    let g k := if e = k ∨ e = 3 then f 0 k + f 1 k + f 2 k else 0
    vmFold (f 0 0 + f 1 0 + f 2 0 + (g 1 + vmSign (g 2) e (p * 17179869184) + g 3)) FO) : Prod ty rb 1 1 X (cold P) := H.mul fun r e n c x V he _ G => by
  --> ⊢ ↑(Pf.cold P r e n c x) = signed e fun s k => if (k = 0 ∨ e = k ∨ e = 3) ∧ s ≤ n then V s k else 0
  rw [Pf.cold, h]; clear h; beta_reduce; extract_lets f g
  --> f : ℕ → ℕ → ℕ;  g : ℕ → ℕ
  --> ⊢ ↑(vmFold (f 0 0 + f 1 0 + f 2 0 + (g 1 + vmSign (g 2) e (p * 17179869184) + g 3)) (70368744177664 % p)) = …
  rw [signed_congr (g := fun s k => if k = 0 ∨ e = k ∨ e = 3 then f s k else 0) fun s _ k hk => ?_]
  --> ⊢ … = signed e fun s k => if k = 0 ∨ e = k ∨ e = 3 then ↑(f s k) else 0
  · simp only [g]; clear G g; clear_value f; /-> ⊢ ↑(vmFold (f 0 0 + f 1 0 + f 2 0 + ((if e = 1 ∨ e = 3 then f 0 1 + f 1 1 + f 2 1 else 0) + vmSign (if e = 2 ∨ e = 3 then f 0 2 + f 1 2 + f 2 2 else 0) e (p * 17179869184) + if e = 3 ∨ e = 3 then f 0 3 + f 1 3 + f 2 3 else 0)) (70368744177664 % p)) = … -/ interval_cases e <;> simp [signed, sum_range_succ, vmSign, add_assoc]
  --> s : ℕ;  x✝ : s < 3;  k : ℕ;  hk : k < 4
  --> ⊢ (if (k = 0 ∨ e = k ∨ e = 3) ∧ s ≤ n then V s k else 0) = if k = 0 ∨ e = k ∨ e = 3 then ↑(f s k) else 0
  obtain h | h := le_or_gt s n
  --> h : s ≤ n
  · obtain ⟨a, b, -⟩ := G s h k hk
    --> a : ↑(seg (vmDesc (12 * r + (4 * s + k))) (x + c * 1 + oth e k * (4 * (rb * ty)) + s * 1)) = V s k
    --> b : vmDesc (12 * r + (4 * s + k)) = 0 → V s k = 0
    by_cases d : vmDesc (12 * r + (4 * s + k)) = 0; simp [f, d, b d]; /-> d : ¬vmDesc (12 * r + (4 * s + k)) = 0 -/ simp [f, d, h, h.not_gt, ← a]
  --> h : n < s
  · simp [f, h]

theorem bit (f : N1) (z) (hf : ∀ i, f i < 2) : let m := ∑ i ∈ range n, 2 ^ i * f i + 2 ^ n * z; m / 2 ^ n = z ∧ ∀ k < n, m / 2 ^ k % 2 = f k := by
  induction n generalizing f with
  --> ⊢ let m := ∑ i ∈ range 0, 2 ^ i * f i + 2 ^ 0 * z; m / 2 ^ 0 = z ∧ ∀ k < 0, m / 2 ^ k % 2 = f k
  | zero => simp
  | succ n ih =>
    --> ih : ∀ (f : ℕ → ℕ), (∀ (i : ℕ), f i < 2) → let m := ∑ i ∈ range n, 2 ^ i * f i + 2 ^ n * z; m / 2 ^ n = z ∧ ∀ k < n, m / 2 ^ k % 2 = f k
    --> ⊢ let m := ∑ i ∈ range (n + 1), 2 ^ i * f i + 2 ^ (n + 1) * z; m / 2 ^ (n + 1) = z ∧ ∀ k < n + 1, m / 2 ^ k % 2 = f k
    simp only [sum_range_succ', pow_succ, Nat.mul_right_comm _ 2, ← sum_mul, pow_zero, one_mul, Nat.add_right_comm _ (f 0), ← Nat.add_mul,
      Nat.forall_lt_succ_left, Nat.div_one, md (hf 0), true_and]
    --> ⊢ ((∑ i ∈ range n, 2 ^ i * f (i + 1) + 2 ^ n * z) * 2 + f 0) / (2 ^ n * 2) = z ∧ ∀ m < n, ((∑ i ∈ range n, 2 ^ i * f (i + 1) + 2 ^ n * z) * 2 + f 0) / (2 ^ m * 2) % 2 = f (m + 1)
    simpa only [Nat.mul_comm (2 ^ _) 2, ← Nat.div_div_eq_div_mul, dv (hf 0)] using ih _ fun i => hf (i + 1)

theorem job_bits {r c} (he : e < 4) (hc : c < 4096) (h : vmJob r e n c = m) : (m ≠ 0 → m / 274877906944 = r ∧ m / 16777216 % 4 = e ∧ m / 67108864 % 4096 = c) ∧
    ∀ b < 2, ∀ k < 4, ∀ s < 3, let d := vmDesc (12 * r + (4 * s + k))
      m / 2 ^ (b * 12 + 3 * k + s) % 2 = if ((k = 0 ∨ e = k ∨ e = 3) ∧ s ≤ n) ∧ d ≠ 0 ∧ (d / 72057594037927936 = 0 ↔ b = 0) then 1 else 0 := by
  let f b k s := let d := vmDesc (12 * r + (4 * s + k)); if ((k = 0 ∨ e = k ∨ e = 3) ∧ s ≤ n) ∧ d ≠ 0 ∧ (d / 72057594037927936 = 0 ↔ b = 0) then 1 else 0
  revert h; delta vmJob; extract_lets o mask w
  --> o mask : ℕ → ℕ;  w : ℕ
  --> ⊢ (if w = 0 then 0 else w + 16777216 * e + 67108864 * c + 274877906944 * r) = m → …
  have B z := bit (n := 2 * 12) (fun i => f (i / 12) (i % 12 / 3) (i % 12 % 3)) z fun _ => iteInduction (motive := (· < 2)) (by omega) (by omega)
  --> B : ∀ (z : ℕ), have m := ∑ i ∈ range (2 * 12), 2 ^ i * f (i / 12) (i % 12 / 3) (i % 12 % 3) + 2 ^ (2 * 12) * z; m / 2 ^ (2 * 12) = z ∧ ∀ k < 2 * 12, m / 2 ^ k % 2 = f (k / 12) (k % 12 / 3) (k % 12 % 3)
  rw [show ∑ i ∈ range (2 * 12), _ = w from ?_] at B
  --> B : ∀ (z : ℕ), have m := w + 2 ^ (2 * 12) * z; …
  · clear_value w; intro h; obtain ⟨h1, h2⟩ := B (if w = 0 then 0 else e + 4 * c + 16384 * r)
    --> h : (if w = 0 then 0 else w + 16777216 * e + 67108864 * c + 274877906944 * r) = m
    --> h1 : (w + 2 ^ (2 * 12) * if w = 0 then 0 else e + 4 * c + 16384 * r) / 2 ^ (2 * 12) = if w = 0 then 0 else e + 4 * c + 16384 * r
    --> h2 : ∀ k < 2 * 12, (w + 2 ^ (2 * 12) * if w = 0 then 0 else e + 4 * c + 16384 * r) / 2 ^ k % 2 = f (k / 12) (k % 12 / 3) (k % 12 % 3)
    rw [show w + _ = m by split_ifs at h ⊢ <;> omega] at h1 h2
    --> h1 : m / 2 ^ (2 * 12) = if w = 0 then 0 else e + 4 * c + 16384 * r
    --> h2 : ∀ k < 2 * 12, m / 2 ^ k % 2 = f (k / 12) (k % 12 / 3) (k % 12 % 3)
    refine ⟨by split_ifs at h h1 <;> omega, fun b _ k hk s hs => (h2 (b * 12 + 3 * k + s) (by omega)).trans ?_⟩
    --> b : ℕ;  x✝ : b < 2;  k : ℕ;  hk : k < 4;  s : ℕ;  hs : s < 3
    --> ⊢ f ((b * 12 + 3 * k + s) / 12) ((b * 12 + 3 * k + s) % 12 / 3) ((b * 12 + 3 * k + s) % 12 % 3) = if ((k = 0 ∨ e = k ∨ e = 3) ∧ s ≤ n) ∧ vmDesc (12 * r + (4 * s + k)) ≠ 0 ∧ (vmDesc (12 * r + (4 * s + k)) / 72057594037927936 = 0 ↔ b = 0) then 1 else 0
    simp only [show (b * 12 + 3 * k + s) / 12 = b ∧ (b * 12 + 3 * k + s) % 12 = k * 3 + s by clear * - hk hs; omega, dv hs, md hs, f]
  --> ⊢ ∑ i ∈ range (2 * 12), 2 ^ i * f (i / 12) (i % 12 / 3) (i % 12 % 3) = w
  rw [sum_mul_range, sum_comm]; refine sum_eq fun k hk => ?_
  --> k : ℕ;  hk : k < 12
  --> ⊢ ∑ x ∈ range 2, 2 ^ (x * 12 + k) * f ((x * 12 + k) / 12) ((x * 12 + k) % 12 / 3) ((x * 12 + k) % 12 % 3) = 2 ^ k * if k % 3 ≤ n ∧ (k < 3 ∨ e = k / 3 ∨ e = 3) then o k else 0
  simp only [dv hk, md hk, sum_range_succ, f, o, Nat.div_eq_zero_iff_lt three_pos, and_comm (a := _ ≤ n), pow_add, ite_and (_ ∧ _)]
  generalize vmDesc _ = d; generalize d / _ = a; clear * -
  --> d a : ℕ  ⊢ (long)
  split; swap; /-> h✝ : ¬((k < 3 ∨ e = k / 3 ∨ e = 3) ∧ k % 3 ≤ n)  ⊢ ∑ x ∈ range 0, 2 ^ (x * 12) * 2 ^ k * 0 + 2 ^ (0 * 12) * 2 ^ k * 0 + 2 ^ (1 * 12) * 2 ^ k * 0 = 2 ^ k * 0 -/ rfl
  --> h✝ : (k < 3 ∨ e = k / 3 ∨ e = 3) ∧ k % 3 ≤ n
  --> ⊢ (((∑ x ∈ range 0, 2 ^ (x * 12) * 2 ^ k * if d ≠ 0 ∧ (a = 0 ↔ x = 0) then 1 else 0) + 2 ^ (0 * 12) * 2 ^ k * if d ≠ 0 ∧ (a = 0 ↔ True) then 1 else 0) + 2 ^ (1 * 12) * 2 ^ k * if d ≠ 0 ∧ (a = 0 ↔ 1 = 0) then 1 else 0) = 2 ^ k * if d = 0 then 0 else if a = 0 then 1 else 4096
  obtain _ | d := d <;> obtain _ | a := a <;> simp [mul_comm]

set_option allowUnsafeReducibility true in
attribute [irreducible] vmJob

def bits (m a n x : ℕ) : ℕ := if m / 2 ^ a % 2 ^ n = 0 then 0 else x
def comb (m a e : ℕ) (F : N2) : ℕ :=
  let f s k := bits m (a + 3 * k + s) 1 (F s k); let g k := bits m (a + 3 * k) 3 (f 0 k + f 1 k + f 2 k)
  bits m a 12 (g 0 + bits m (a + 3) 9 (g 1 + vmSign (g 2) e (p * 17179869184) + g 3))

theorem comb_eq {a F} : comb m a e F = signed e fun s k => bits m (a + 3 * k + s) 1 (F s k) := by
  have B {a n} {x : ℕ} (h : (∀ b k x, a ≤ b ∧ b + k ≤ a + n → bits m b k x = 0) → (x : 𝔽) = 0) : (bits m a n x : 𝔽) = x := by
    rw [bits]; split_ifs with g; swap; /-> g : ¬m / 2 ^ a % 2 ^ n = 0  ⊢ ↑x = ↑x -/ rfl
    --> g : m / 2 ^ a % 2 ^ n = 0  ⊢ ↑0 = ↑x
    rw [h fun b k _ h => if_pos ?_, Nat.cast_zero]
    --> b k : ℕ;  h : a ≤ b ∧ b + k ≤ a + n  ⊢ m / 2 ^ b % 2 ^ k = 0
    obtain ⟨c, rfl⟩ := Nat.exists_eq_add_of_le h.1
    --> c : ℕ;  h : a ≤ a + c ∧ a + c + k ≤ a + n  ⊢ m / 2 ^ (a + c) % 2 ^ k = 0
    rw [pow_add, ← Nat.div_div_eq_div_mul, ← Nat.mod_mul_right_div_self, ← pow_add, ← Nat.mod_mod_of_dvd _ (pow_dvd_pow 2 (by omega : c + k ≤ n)), g]; /-> ⊢ 0 % 2 ^ (c + k) / 2 ^ c = 0 -/ simp
  have S x : (vmSign x e (p * 17179869184) : 𝔽) = (if e = 2 then 1 else -1) * x := by simp [vmSign]
  have C a x y z := @B a 3 (bits m (a + 0) 1 x + bits m (a + 1) 1 y + bits m (a + 2) 1 z) fun h => by ix [h, Nat.add_zero, Nat.cast_zero]
  --> C : ∀ (a x y z : ℕ), ↑(bits m a 3 (bits m (a + 0) 1 x + bits m (a + 1) 1 y + bits m (a + 2) 1 z)) = ↑(bits m (a + 0) 1 x + bits m (a + 1) 1 y + bits m (a + 2) 1 z)
  rw [comb, B, Nat.cast_add, @B _ 9]
  · simp only [Nat.cast_add, S, C]; simp [signed, sum_range_succ, add_assoc]
  all_goals intro h; ix [h, Nat.cast_add, S, Nat.cast_zero, mul_zero, add_zero]

def body (w ys ta tb : ℕ) (X : N1) (seg : N2) (m r e x : ℕ) : ℕ :=
  (comb m (0 * 12) e fun s k => let d := vmDesc (r + (4 * s + k)); ∑ i ∈ range 3,
    vmP (SS (vmSure (3 * (d % 4294967296)) ta + i)) (X (vmSure (3 * x + oth e k * (12 * w) + (d / 4294967296 % 4 * (3 * w) + 3 * s * ys)) tb + i))) +
  comb m (1 * 12) e fun s k => seg (vmDesc (r + (4 * s + k))) (x + oth e k * (4 * w) + s * ys)

def opt (P : N2) (m x : ℕ) : ℕ := if m = 0 then 0 else P m x
def hot (P : N2) (r e n c x : ℕ) : ℕ := opt P (vmJob r e n c) x

theorem Seg.hot (H : Seg ty rb X seg) (ys unit) {P : N2} (h : P = fun m y => vmFold (body (rb * ty) ys ta tb X seg m
    (vmSure (12 * (m / 274877906944)) vmRows) (m / 16777216 % 4) (vmSure (y + m / 67108864 % 4096 * unit) 1073741824)) FO) :
    Prod ty rb ys unit X (hot P) := H.mul fun r e n c x V he hc G => by
  --> ⊢ ↑(Pf.hot P r e n c x) = signed e fun s k => if (k = 0 ∨ e = k ∨ e = 3) ∧ s ≤ n then V s k else 0
  rw [Pf.hot, opt, h]; clear h H
  --> ⊢ ↑(if vmJob r e n c = 0 then 0 else (fun m y => vmFold (body (rb * ty) ys ta tb X seg m (vmSure (12 * (m / 274877906944)) vmRows) (m / 16777216 % 4) (vmSure (y + m / 67108864 % 4096 * unit) 1073741824)) (70368744177664 % p)) (vmJob r e n c) x) = …
  generalize hm : vmJob r e n c = m, rb * ty = w at *
  --> m w : ℕ;  hm : vmJob r e n c = m
  --> G : ∀ s ≤ n, ∀ k < 4, Val w X seg (vmDesc (12 * r + (4 * s + k))) (x + c * unit + oth e k * (4 * w) + s * ys) (V s k)
  --> ⊢ ↑(if m = 0 then 0 else (fun m y => vmFold (body w ys ta tb X seg m … (m / 16777216 % 4) …) (70368744177664 % p)) m x) = …
  obtain ⟨h1, h2⟩ := job_bits he hc hm
  --> h1 : m ≠ 0 → m / 274877906944 = r ∧ m / 16777216 % 4 = e ∧ m / 67108864 % 4096 = c
  --> h2 : ∀ b < 2, ∀ k < 4, ∀ s < 3, have d := vmDesc (12 * r + (4 * s + k)); m / 2 ^ (b * 12 + 3 * k + s) % 2 = if ((k = 0 ∨ e = k ∨ e = 3) ∧ s ≤ n) ∧ d ≠ 0 ∧ (d / 72057594037927936 = 0 ↔ b = 0) then 1 else 0
  trans ↑(body w ys ta tb X seg m (12 * r) e (x + c * unit))
  --> ⊢ … = ↑(body w ys ta tb X seg m (12 * r) e (x + c * unit))
  · split_ifs with h; simp [h, body, comb, bits]; /-> h : ¬m = 0  ⊢ ↑((fun m y => vmFold (body w ys ta tb X seg m (vmSure (12 * (m / 274877906944)) vmRows) (m / 16777216 % 4) (vmSure (y + m / 67108864 % 4096 * unit) 1073741824)) (70368744177664 % p)) m x) = ↑(body w ys ta tb X seg m (12 * r) e (x + c * unit)) -/ simp only [h1 h, sure_eq, fold_eq]
  --> ⊢ ↑(body w ys ta tb X seg m (12 * r) e (x + c * unit)) = …
  simp only [body, Nat.cast_add, comb_eq, signed, ← sum_add_distrib, ← mul_add]; refine signed_congr fun s hs k hk => ?_
  --> s : ℕ;  hs : s < 3;  k : ℕ;  hk : k < 4
  --> ⊢ ↑(bits m (0 * 12 + 3 * k + s) 1 (∑ i ∈ range 3, vmP (SS (vmSure (3 * (vmDesc (12 * r + (4 * s + k)) % 4294967296)) ta + i)) (X (vmSure (3 * (x + c * unit) + oth e k * (12 * w) + (vmDesc (12 * r + (4 * s + k)) / 4294967296 % 4 * (3 * w) + 3 * s * ys)) tb + i)))) + ↑(bits m (1 * 12 + 3 * k + s) 1 (seg (vmDesc (12 * r + (4 * s + k))) (x + c * unit + oth e k * (4 * w) + s * ys))) = …
  simp only [bits, pow_one, h2 0 two_pos k hk s hs, h2 1 one_lt_two k hk s hs, sure_eq]; clear h1 h2
  by_cases h : (k = 0 ∨ e = k ∨ e = 3) ∧ s ≤ n; swap; simp only [h]; simp
  --> h : (k = 0 ∨ e = k ∨ e = 3) ∧ s ≤ n  ⊢ (long)
  obtain ⟨a, b, c⟩ := G s h.2 k hk; generalize vmDesc _ = d at a b c ⊢
  --> hc : c✝ < 4096;  hm : vmJob r e n c✝ = m
  --> G : ∀ s ≤ n, ∀ k < 4, Val w X seg (vmDesc (12 * r + (4 * s + k))) (x + c✝ * unit + oth e k * (4 * w) + s * ys) (V s k)
  --> d : ℕ;  a : ↑(seg d (x + c✝ * unit + oth e k * (4 * w) + s * ys)) = V s k;  b : d = 0 → V s k = 0
  --> c : d ≠ 0 → d / 72057594037927936 = 0 → ∑ k_1 ∈ range 3, ↑(vmP (SS (3 * (d % 4294967296) + k_1)) (X (3 * (x + c✝ * unit + oth e k * (4 * w) + s * ys + d / 4294967296 % 4 * w) + k_1))) = V s k
  --> ⊢ (long)
  by_cases g : d = 0; /-> g : d = 0  ⊢ (long) -/ simp [g, b g]
  --> g : ¬d = 0  ⊢ (long)
  by_cases f : d / 72057594037927936 = 0 <;> simp only [f, h]; swap; simp [g, a]
  --> f : d / 72057594037927936 = 0
  --> ⊢ ↑(if (if (True ∧ True) ∧ d ≠ 0 ∧ True then 1 else 0) = 0 then 0 else ∑ i ∈ range 3, vmP (SS (3 * (d % 4294967296) + i)) (X (3 * (x + c✝ * unit) + oth e k * (12 * w) + (d / 4294967296 % 4 * (3 * w) + 3 * s * ys) + i))) + ↑(if (if (True ∧ True) ∧ d ≠ 0 ∧ (True ↔ 1 = 0) then 1 else 0) = 0 then 0 else seg d (x + c✝ * unit + oth e k * (4 * w) + s * ys)) = if True ∧ True then V s k else 0
  simp [g, ← c g f]; /-> ⊢ ∑ x_1 ∈ range 3, ↑(vmP (SS (3 * (d % 4294967296) + x_1)) (X (… + x_1))) = ∑ k_1 ∈ range 3, ↑(vmP (SS (3 * (d % 4294967296) + k_1)) (X (3 * (x + c✝ * unit + oth e k * (4 * w) + s * ys + d / 4294967296 % 4 * w) + k_1))) -/ exact sum_eq fun _ _ => by congr 4; /-> x✝ : x✝¹ < 3  ⊢ 3 * (x + c✝ * unit) + oth e k * (12 * w) + (d / 4294967296 % 4 * (3 * w) + 3 * s * ys) = 3 * (x + c✝ * unit + oth e k * (4 * w) + s * ys + d / 4294967296 % 4 * w) -/ ring

def pack (L ys lines : ℕ) (F : N5) (w : ℕ) : ℕ :=
  let y := w / 3 % (L * ys); let u := w / 3 / (L * ys) / vmRB; let x := 8 * (w / 3 / (L * ys) % vmRB * 3 + w % 3) + u % 4
  let f x := F (u / 16) (L - 1 - y / ys) (y % ys) (u / 4 % 4) x
  if u < lines * 16 then vmPack (f x) (f (x + 4)) p BA else 0

theorem lines_pack {L F} (h : X = pack L ys lines F) : Lines (L * ys) vmRB lines X fun u y => F u (L - 1 - y / ys) (y % ys) := by
  intro u _ y _ e _ q _ i _ k _
  --> u : ℕ;  a✝⁵ : u < lines;  y : ℕ;  a✝⁴ : y < L * ys;  e : ℕ;  a✝³ : e < 4;  q : ℕ;  a✝² : q < 4;  i : ℕ
  --> a✝¹ : i < vmRB;  k : ℕ;  a✝ : k < 3
  --> ⊢ Pk 1 (X (((((u * 4 + e) * 4 + q) * vmRB + i) * (L * ys) + y) * 3 + k)) ↑((fun j => (fun u y => F u (L - 1 - y / ys) (y % ys)) u y e (j * 4 + q)) ((i * 3 + k) * 2 + 0)) ↑((fun j => (fun u y => F u (L - 1 - y / ys) (y % ys)) u y e (j * 4 + q)) ((i * 3 + k) * 2 + 1))
  ix [h, pack, if_pos]; /-> ⊢ Pk 1 (vmPack (F (((u * 4 + e) * 4 + q) / 16) (L - 1 - y / ys) (y % ys) e (8 * (i * 3 + k) + q)) (F (((u * 4 + e) * 4 + q) / 16) (L - 1 - y / ys) (y % ys) e (8 * (i * 3 + k) + q + 4)) p (288230376151711744 / p)) ↑(F u (L - 1 - y / ys) (y % ys) e (((i * 3 + k) * 2 + 0) * 4 + q)) ↑(F u (L - 1 - y / ys) (y % ys) e (((i * 3 + k) * 2 + 1) * 4 + q)) -/ convert Pk.pack using 3 <;> omega

theorem Prod.std {L F u h y} (P : Prod (L * ys) vmRB ys ys X prod) (hX : X = pack L ys lines F) (Y : ℕ → 𝕁) (hi : i < vmChi) (hm : m < vmL)
    (hu : u < lines) (he : e < 4) (hy : y < ys) (g : n < 3 ∧ n ≤ h ∧ h < L ∧ L < 6)
    (H : ∀ j < vmChi, ∀ s ≤ n, ∀ e < 4, F u (h - s) y e j = co (Y j) (4 * (n - s) + e) ∨ ∀ e < 4, co (ten t i m j) (4 * s + e) = 0) :
    prod (vmRow t i m) e n (L - 1 - h) (u * (16 * (vmRB * (L * ys))) + y) = co (∑ j ∈ range vmChi, ten t i m j * Y j) (4 * n + e) := by
  refine P Y (lines_pack hX) hi hm (fun _ _ => len_le) hu he (by omega) ?_ fun j hj s hs e he => (H j hj s hs e he).imp_left (.trans ?_) <;> rw [Nat.add_right_comm, ← Nat.add_mul]
  --> ⊢ (L - 1 - h + n) * ys + y < L * ys
  · exact lt (by omega) hy
  --> he✝ : e✝ < 4;  j : ℕ;  hj : j < vmChi;  s : ℕ;  hs : s ≤ n
  --> ⊢ ↑(F u (L - 1 - ((L - 1 - h + s) * ys + y) / ys) (((L - 1 - h + s) * ys + y) % ys) e j) = ↑(F u (h - s) y e j)
  · rw [dv hy, md hy]; congr 2; /-> ⊢ L - 1 - (L - 1 - h + s) = h - s -/ omega

end

end VM.Pf
end

section -- VM.Node
namespace VM.Pf

open CT Finset Numerics

noncomputable section
set_option maxHeartbeats 300000
attribute [-simp] CharP.cast_eq_zero
attribute [local simp] ZMod.natCast_self

class Jb where
  jb : ℕ
  lt : jb < jobs

export Jb (jb)

variable [Ctx] [Jb] {n a i m k : ℕ}

def first (n : ℕ) : ℕ := if n < 4 then 0 else if n < 12 then n / 2 * 2 else min n 15

def Mixed (g : ℕ) : Prop := jobInt jb 3 = vmSlot (jobInt jb 1) ∧ vmSub g (jobInt jb 1) < vmNeed (jobInt jb 1) ∧
  ∀ o < 2, vmTop jb (15 + o) = 0 ∨ nodeT jb (15 + o) = vmSlot (2 + o) ∧ vmSub g (2 + o) < vmNeed (2 + o)

structure JobOk : Prop where
  op : ∀ n < 15, nodeOp jb n = 0 ∨ if n / 2 = 4 then nodeOp jb n = 4 ∧ nodeT jb n < 2 else nodeOp jb n < 6 ∧ nodeOp jb n ≠ 4 ∧ nodeT jb n < 12
  src : ∀ n < 27, ∀ a < 3, vmSrc jb n a ≤ first n ∧ termSkip jb n a < 3
  side : jobInt jb 1 < 2
  t₁ : jobInt jb 0 = 0 ∨ jobInt jb 0 < 3 ∧ jobInt jb 3 % 6 < 2 ∧ jobInt jb 3 < 8 ∧
    (tensorDir (jobInt jb 3) + jobInt jb 0 + jobInt jb 1) % 2 = 0 ∧ jobInt jb 4 ≤ vmChi
  t₂ : jobInt jb 0 ≠ 1 ∨ jobInt jb 5 = 6 + jobInt jb 1 ∧ jobInt jb 6 ≤ 4 * vmG ∧ jobInt jb 6 ≤ vmChi
  dots : if jobInt jb 0 = 2 then ∀ g < jobInt jb 4 / 4, Mixed g
    else ∀ o < 6, nodeT jb (15 + 2 * o) < 2

theorem jobOk : JobOk := let ⟨a, b, c, _, d, e, f⟩ := Run.vmJobs jb Jb.lt; ⟨a, b, c, d, e, f⟩

def value : ℕ → Arr 𝔽 := (job p z jb).values 𝔻 15
def sm (n : ℕ) : Arr 𝔽 := (job p z jb).sum 𝔻 n value

theorem first_le : first n ≤ min n 15 := by rw [first]; /-> ⊢ (if n < 4 then 0 else if n < 12 then n / 2 * 2 else min n 15) ≤ min n 15 -/ split_ifs <;> omega

theorem values_eq (h : a ≤ n) (g : n ≤ m) : (job p z jb).values 𝔻 m a = (job p z jb).values 𝔻 n a := by
  induction g with
  --> ⊢ (job p z jb).values 𝔻 n a = (job p z jb).values 𝔻 n a
  | refl => rfl
  --> g : n.le m✝;  ih : (job p z jb).values 𝔻 m✝ a = (job p z jb).values 𝔻 n a
  --> ⊢ (job p z jb).values 𝔻 m✝.succ a = (job p z jb).values 𝔻 n a
  | step g ih => exact (if_neg (by have := h.trans g; omega)).trans ih

theorem sum_values (hn : n < 27) : (job p z jb).sum 𝔻 n ((job p z jb).values 𝔻 (min n 15)) = sm n := by
  unfold sm Job.sum
  refine funext₂ fun i m => congrArg (mk half) <| funext fun k => sum_eq fun c hc => ?_
  --> i m k c : ℕ;  hc : c < 3
  --> ⊢ (have t := (job p z jb).term n c; if t.lo ≤ i ∧ i < t.hi then ∑ k' ∈ range (if t.skip ≠ 0 ∧ 4 ≤ 𝔻.ty (t.skip - 1) m then 8 else 12), t.mat k k' * co ((job p z jb).values 𝔻 (min n 15) t.src i m) k' else 0) = have t := (job p z jb).term n c; if t.lo ≤ i ∧ i < t.hi then ∑ k' ∈ range (if t.skip ≠ 0 ∧ 4 ≤ 𝔻.ty (t.skip - 1) m then 8 else 12), t.mat k k' * co (value t.src i m) k' else 0
  dsimp only; refine if_ctx_congr .rfl (fun h => ?_) fun _ => rfl
  --> h : ((job p z jb).term n c).lo ≤ i ∧ i < ((job p z jb).term n c).hi
  --> ⊢ ∑ k' ∈ range (if ((job p z jb).term n c).skip ≠ 0 ∧ 4 ≤ 𝔻.ty (((job p z jb).term n c).skip - 1) m then 8 else 12), ((job p z jb).term n c).mat k k' * co ((job p z jb).values 𝔻 (min n 15) ((job p z jb).term n c).src i m) k' = ∑ k' ∈ range (if ((job p z jb).term n c).skip ≠ 0 ∧ 4 ≤ 𝔻.ty (((job p z jb).term n c).skip - 1) m then 8 else 12), ((job p z jb).term n c).mat k k' * co (value ((job p z jb).term n c).src i m) k'
  have := (jobOk.src n hn c hc).1; rw [vmSrc, if_neg (by exact Nat.ne_zero_of_lt h.2)] at this
  --> this : termSrc jb n c ≤ first n
  rw [value, ← values_eq (a := Term.src _) (by exact this.trans first_le) (min_le_right ..)]

theorem value_succ (hn : n < 15) : value (n + 1) = (if n = 13 then (job p z jb).row 𝔻 else (𝔻).op (nodeOp jb n) (nodeT jb n)) (sm n) := by
  rw [← sum_values (by omega), min_eq_left hn.le]; /-> ⊢ value (n + 1) = … ((job p z jb).sum 𝔻 n ((job p z jb).values 𝔻 n)) -/ exact (values_eq le_rfl hn).trans (if_pos rfl)

theorem co_sm (hk : k < 12) : co (sm n i m) k = ∑ c ∈ range 3, if termLo jb n c ≤ i ∧ i < termHi jb n c then
    ∑ l ∈ range (if termSkip jb n c ≠ 0 ∧ 4 ≤ (𝔻).ty (termSkip jb n c - 1) m then 8 else 12),
      termMat p z jb n c k l * co (value (termSrc jb n c) i m) l else 0 := co_mk hh _ hk

theorem sm_zero (h : ∀ c < 3, i < termHi jb n c → value (vmSrc jb n c) i m = 0) : sm n i m = 0 := co_ext hh fun k hk => by
  --> ⊢ co (sm n i m) k = co 0 k
  rw [co_sm hk, co_zero]; refine sum_zero fun c hc => ite_eq_right_iff.2 fun g => ?_
  --> c : ℕ;  hc : c < 3;  g : termLo jb n c ≤ i ∧ i < termHi jb n c
  --> ⊢ ∑ l ∈ range (if termSkip jb n c ≠ 0 ∧ 4 ≤ 𝔻.ty (termSkip jb n c - 1) m then 8 else 12), ↑(termMat p z jb n c k l) * co (value (termSrc jb n c) i m) l = 0
  have := h c hc g.2; rw [vmSrc, if_neg (by omega)] at this; /-> this : value (termSrc jb n c) i m = 0 -/ simp [this]

theorem top_le : vmTop jb n ≤ vmChi := min_le_left ..

theorem sm_top (hi : i < vmChi) (h : ¬i < vmTop jb n) : sm n i m = 0 := sm_zero fun c _ _ => by
  --> ⊢ value (vmSrc jb n c) i m = 0
  rw [vmTop] at h; exfalso; /-> h : ¬i < min vmChi (max (termHi jb n 0) (max (termHi jb n 1) (termHi jb n 2)))  ⊢ False -/ interval_cases c <;> omega

theorem charge_mod : (n + (k + 1) / 2) % 2 = (n + jetCharge k) % 2 := by rw [jetCharge]; /-> ⊢ (n + (k + 1) / 2) % 2 = (n + if k % 4 = 2 then 3 else k % 4 % 3) % 2 -/ split <;> omega

theorem part_zero {x : 𝕁} : part n x = 0 ↔ ∀ k < 12, (n + (k + 1) / 2) % 2 = 0 → co x k = 0 := by
  simp only [charge_mod, ← ite_eq_right_iff, ← co_part]
  --> ⊢ part n x = 0 ↔ ∀ (k : ℕ), (if k < 12 then co (part n x) k else 0) = 0
  exact ⟨by simp +contextual, fun h => co_ext hh (by simpa using h)⟩

theorem g_zero (ha : a < 2) (hk : k < 3) (h : (𝔻).ty a m % 2 ≠ (𝔻).ty a n % 2) : (𝔻).g a m n k = 0 := by
  rw [ty_eq] at h; dsimp only [data]; split; swap; /-> h : Numerics.legType a m % 2 ≠ Numerics.legType a n % 2;  h✝ : ¬(m < legs a ∧ n < legs a)  ⊢ 0 = 0 -/ rfl
  --> h : Numerics.legType a m % 2 ≠ Numerics.legType a n % 2;  h✝ : m < legs a ∧ n < legs a
  --> ⊢ res half (wordG 0 a k m n) + res half (wordG 1 a k m n) * half ^ 55 = 0
  have this c (hc : c < 2) : wordG c a k m n = 9223372036854775808 := by
    obtain _ | _ | g := MATH.Store.gradedG c hc a ha k hk m (by omega) n (by omega); omega; /-> h✝ : 0 < k ∧ Numerics.legType a m % 4 = Numerics.legType a n % 4 -/ omega
    --> g : valOf (wordG c a k m n) = 0
    rw [valOf, wordUnit] at g; rify; norm_num at g; /-> g : ↑(wordG c a k m n) * (1 / 36028797018963968) - 256 = 0  ⊢ ↑(wordG c a k m n) = 9223372036854775808 -/ linarith
  simp [this, res_zero]

def Graded (A : Arr 𝔽) : Prop := ∀ i < vmChi, ∀ m, part (i + (𝔻).ty 0 m + vmOdd p z jb) (A i m) = 0

theorem graded (h : vmOdd p z jb < 2) : (∀ v, Graded (value v)) ∧ ∀ n < 27, Graded (sm n) := by
  have e := vmOdd.eq_1 p z jb; split_ifs at e with g; swap; /-> g : ¬(jobInt jb 0 = 1 ∧ bondD 0 = bondD 1 ∧ ∑ w ∈ range 11664, ((if w % 2 = jobInt jb 2 then 0 else probe p z jb w) + if (w / 12 % 12 + 1) / 2 % 2 = (w % 12 + 1) / 2 % 2 ∨ termHi jb (w / 12 / 12 / 3) (w / 12 / 12 % 3) = 0 then 0 else termMat p z jb (w / 12 / 12 / 3) (w / 12 / 12 % 3) (w / 12 % 12) (w % 12)) = 0);  e : vmOdd p z jb = 2 -/ omega
  --> g : jobInt jb 0 = 1 ∧ bondD 0 = bondD 1 ∧ ∑ w ∈ range 11664, ((if w % 2 = jobInt jb 2 then 0 else probe p z jb w) + if (w / 12 % 12 + 1) / 2 % 2 = (w % 12 + 1) / 2 % 2 ∨ termHi jb (w / 12 / 12 / 3) (w / 12 / 12 % 3) = 0 then 0 else termMat p z jb (w / 12 / 12 / 3) (w / 12 / 12 % 3) (w / 12 % 12) (w % 12)) = 0
  --> e : vmOdd p z jb = 1 - jobInt jb 2
  obtain ⟨-, D, g⟩ := g
  --> D : bondD 0 = bondD 1
  --> g : ∑ w ∈ range 11664, ((if w % 2 = jobInt jb 2 then 0 else probe p z jb w) + if (w / 12 % 12 + 1) / 2 % 2 = (w % 12 + 1) / 2 % 2 ∨ termHi jb (w / 12 / 12 / 3) (w / 12 / 12 % 3) = 0 then 0 else termMat p z jb (w / 12 / 12 / 3) (w / 12 / 12 % 3) (w / 12 % 12) (w % 12)) = 0
  simp only [sum_eq_zero_iff, mem_range, Nat.add_eq_zero_iff, ite_eq_left_iff] at g
  --> g : ∀ i < 11664, (¬i % 2 = jobInt jb 2 → probe p z jb i = 0) ∧ (¬((i / 12 % 12 + 1) / 2 % 2 = (i % 12 + 1) / 2 % 2 ∨ termHi jb (i / 12 / 12 / 3) (i / 12 / 12 % 3) = 0) → termMat p z jb (i / 12 / 12 / 3) (i / 12 / 12 % 3) (i / 12 % 12) (i % 12) = 0)
  have f := (Run.vmJobs jb Jb.lt).2.2.2.1
  --> f : jobInt jb 2 < 2
  have Y {o} (h : o < 2) : (𝔻).ty o = (𝔻).ty 0 := by interval_cases o; rfl; /-> h : 1 < 2  ⊢ 𝔻.ty 1 = 𝔻.ty 0 -/ exact congrArg VM.legType D.symm
  have Z : (𝔻).ty 0 0 = 0 := (MATH.Store.cuts 0 two_pos).1
  have O {n} : part n (0 : 𝕁) = 0 := (partH n).map_zero
  have S {V} (H : ∀ v, Graded (V v)) n (hn : n < 27) : Graded ((job p z jb).sum 𝔻 n V) := fun i hi m => part_zero.2 fun k hk _ => by
    --> V : ℕ → Arr 𝔽;  H : ∀ (v : ℕ), Graded (V v);  n : ℕ;  hn : n < 27;  i : ℕ;  hi : i < vmChi;  m k : ℕ
    --> hk : k < 12;  x✝ : (i + 𝔻.ty 0 m + vmOdd p z jb + (k + 1) / 2) % 2 = 0
    --> ⊢ co ((job p z jb).sum 𝔻 n V i m) k = 0
    refine (co_mk hh _ hk).trans <| sum_zero fun c hc => ite_eq_right_iff.2 fun ⟨_, (_ : i < termHi jb n c)⟩ => sum_zero fun l hl => mul_eq_zero_of_ne_zero_imp_eq_zero fun t => ?_
    --> c : ℕ;  hc : c < 3;  x✝ : ((job p z jb).term n c).lo ≤ i ∧ i < ((job p z jb).term n c).hi
    --> left✝ : ((job p z jb).term n c).lo ≤ i;  right✝ : i < termHi jb n c;  l : ℕ
    --> hl : l < if ((job p z jb).term n c).skip ≠ 0 ∧ 4 ≤ 𝔻.ty (((job p z jb).term n c).skip - 1) m then 8 else 12
    --> t : ((job p z jb).term n c).mat k l ≠ 0  ⊢ co (V ((job p z jb).term n c).src i m) l = 0
    replace hl : l < 12 := by split at hl <;> omega
    refine part_zero.1 (H _ i hi m) l hl (by_contra fun _ => t ?_)
    --> x✝ : ¬(i + 𝔻.ty 0 m + vmOdd p z jb + (l + 1) / 2) % 2 = 0  ⊢ ((job p z jb).term n c).mat k l = 0
    have := (g (((n * 3 + c) * 12 + k) * 12 + l) (by omega)).2
    simp only [dv hl, md hl, dv hk, md hk, dv hc, md hc] at this; /-> this : ¬((k + 1) / 2 % 2 = (l + 1) / 2 % 2 ∨ termHi jb n c = 0) → termMat p z jb n c k l = 0 -/ simp [job, this (by omega)]
  suffices ∀ n ≤ 15, ∀ v, Graded ((job p z jb).values 𝔻 n v) from ⟨this _ le_rfl, S (this _ le_rfl)⟩
  --> ⊢ ∀ n ≤ 15, ∀ (v : ℕ), Graded ((job p z jb).values 𝔻 n v)
  intro n; induction' n with n ih <;> intro hn v i hi m <;> rw [Job.values] <;> dsimp only
  --> hn : 0 ≤ 15;  v i : ℕ;  hi : i < vmChi;  m : ℕ
  --> ⊢ part (i + 𝔻.ty 0 m + vmOdd p z jb) (if v = 0 ∧ m = 0 then Jet.const ((job p z jb).probe i) else 0) = 0
  · split_ifs with c; swap; /-> c : ¬(v = 0 ∧ m = 0)  ⊢ part (i + 𝔻.ty 0 m + vmOdd p z jb) 0 = 0 -/ exact O
    --> c : v = 0 ∧ m = 0  ⊢ part (i + 𝔻.ty 0 m + vmOdd p z jb) (Jet.const ((job p z jb).probe i)) = 0
    refine part_zero.2 fun k _ _ => co_const _ |>.trans <| ite_eq_right_iff.2 fun _ => ?_
    --> k : ℕ;  x✝² : k < 12;  x✝¹ : (i + 𝔻.ty 0 m + vmOdd p z jb + (k + 1) / 2) % 2 = 0;  x✝ : k = 0
    --> ⊢ (job p z jb).probe i = 0
    obtain ⟨-, rfl⟩ := c; have := dims.RB; have := dims.RB_lt
    --> x✝ : (i + 𝔻.ty 0 0 + vmOdd p z jb + (k + 1) / 2) % 2 = 0;  this✝ : vmChi ≤ 24 * vmRB
    --> this : vmRB < 256
    simp [job, (g i (by omega)).1 (by omega)]
  --> n : ℕ;  ih : n ≤ 15 → ∀ (v : ℕ), Graded ((job p z jb).values 𝔻 n v);  hn : n + 1 ≤ 15;  v i : ℕ
  --> hi : i < vmChi;  m : ℕ
  --> ⊢ part (i + 𝔻.ty 0 m + vmOdd p z jb) ((if v = n + 1 then (if n = 13 then (job p z jb).row 𝔻 else 𝔻.op ((job p z jb).op n) ((job p z jb).t n)) ((job p z jb).sum 𝔻 n ((job p z jb).values 𝔻 n)) else (job p z jb).values 𝔻 n v) i m) = 0
  split; swap; /-> h✝ : ¬v = n + 1  ⊢ part (i + 𝔻.ty 0 m + vmOdd p z jb) ((job p z jb).values 𝔻 n v i m) = 0 -/ exact ih (by omega) v i hi m
  --> h✝ : v = n + 1  ⊢ part (i + 𝔻.ty 0 m + vmOdd p z jb) (… … i m) = 0
  replace S := S (ih (by omega)) n (by omega); clear g ih; generalize (job p z jb).sum 𝔻 n _ = A at *
  --> A : Arr 𝔽;  S : Graded A  ⊢ part (i + 𝔻.ty 0 m + vmOdd p z jb) (… A i m) = 0
  split
  --> h✝ : n = 13  ⊢ part (i + 𝔻.ty 0 m + vmOdd p z jb) ((job p z jb).row 𝔻 A i m) = 0
  · rw [Job.row]; split; swap; /-> h✝ : ¬((job p z jb).kind = 1 ∧ i < (job p z jb).n₂)  ⊢ part (i + 𝔻.ty 0 m + vmOdd p z jb) 0 = 0 -/ exact O
    --> h✝ : (job p z jb).kind = 1 ∧ i < (job p z jb).n₂
    --> ⊢ part (i + 𝔻.ty 0 m + vmOdd p z jb) (part ((job p z jb).flip + i + 𝔻.ty (1 - (job p z jb).side) m) (𝔻.down (job p z jb).t₂ (fun a r => if a < (job p z jb).n₁ then 𝔻.applyHub (job p z jb).side 0 (fun l u => 𝔻.up (job p z jb).t₁ A a u l) r m else 0) i)) = 0
    rw [Y (o := 1 - _) (by omega)]; refine part_zero.2 fun k _ c => ?_
    --> k : ℕ;  x✝ : k < 12;  c : (i + 𝔻.ty 0 m + vmOdd p z jb + (k + 1) / 2) % 2 = 0
    --> ⊢ co (part ((job p z jb).flip + i + 𝔻.ty 0 m) …) k = 0
    rw [co_part, if_neg]; rw [← charge_mod]; dsimp only [job]; clear * - e f c; generalize (k + 1) / 2 = k at *; /-> c : (i + 𝔻.ty 0 m + vmOdd p z jb + k) % 2 = 0  ⊢ ¬(jobInt jb 2 + i + 𝔻.ty 0 m + k) % 2 = 0 -/ grind only
  --> h✝ : ¬n = 13
  --> ⊢ part (i + 𝔻.ty 0 m + vmOdd p z jb) (𝔻.op ((job p z jb).op n) ((job p z jb).t n) A i m) = 0
  have hop := jobOk.op n hn; dsimp only [job, Data.op]
  --> hop : nodeOp jb n = 0 ∨ if n / 2 = 4 then nodeOp jb n = 4 ∧ nodeT jb n < 2 else nodeOp jb n < 6 ∧ nodeOp jb n ≠ 4 ∧ nodeT jb n < 12
  --> ⊢ part (i + 𝔻.ty 0 m + vmOdd p z jb) (if nodeOp jb n = 1 then 𝔻.side (nodeT jb n) A i m else if nodeOp jb n = 2 then 𝔻.up (nodeT jb n) A i m 0 else if nodeOp jb n = 3 then if m = 0 then 𝔻.down (nodeT jb n) A i else 0 else if nodeOp jb n = 4 then 𝔻.leg (nodeT jb n) A i m else if nodeOp jb n = 5 then if m = 0 then 𝔻.down₀ (nodeT jb n) A i else 0 else 0) = 0
  by_cases c : nodeOp jb n = 4
  --> c : nodeOp jb n = 4
  · have ht : nodeT jb n < 2 := by split at hop <;> omega
    simp only [c, Nat.reduceEqDiff, ↓reduceIte, Data.leg, part_sum]; clear hop
    --> ⊢ ∑ i_1 ∈ range 𝔻.legs, part (i + 𝔻.ty 0 m + vmOdd p z jb) (ser (𝔻.g (nodeT jb n) m i_1) * A i i_1) = 0
    refine sum_zero fun l _ => part_zero.2 fun k _ _ => ?_
    --> l : ℕ;  x✝² : l < 𝔻.legs;  k : ℕ;  x✝¹ : k < 12
    --> x✝ : (i + 𝔻.ty 0 m + vmOdd p z jb + (k + 1) / 2) % 2 = 0
    --> ⊢ co (ser (𝔻.g (nodeT jb n) m l) * A i l) k = 0
    rw [← k.div_add_mod 4, co_ser] <;> try omega
    --> ⊢ ∑ s ∈ range (k / 4 + 1), 𝔻.g (nodeT jb n) m l (k / 4 - s) * co (A i l) (4 * s + k % 4) = 0
    refine sum_zero fun s _ => mul_eq_zero_of_ne_zero_imp_eq_zero fun t => part_zero.1 (S i hi l) _ (by omega) ?_
    --> s : ℕ;  x✝ : s < k / 4 + 1;  t : 𝔻.g (nodeT jb n) m l (k / 4 - s) ≠ 0
    --> ⊢ (i + 𝔻.ty 0 l + vmOdd p z jb + (4 * s + k % 4 + 1) / 2) % 2 = 0
    have := mt (g_zero ht (by omega)) t; rw [Y ht] at this; /-> this : ¬𝔻.ty 0 m % 2 ≠ 𝔻.ty 0 l % 2 -/ omega
  --> c : ¬nodeOp jb n = 4
  by_cases ht : nodeT jb n < 12; swap; /-> ht : ¬nodeT jb n < 12 -/ simp [show nodeOp jb n = 0 by split at hop <;> omega, O]
  --> ht : nodeT jb n < 12
  clear hop; generalize nodeT jb n = t at *
  --> t : ℕ;  ht : t < 12
  --> ⊢ part (i + 𝔻.ty 0 m + vmOdd p z jb) (if nodeOp jb n = 1 then 𝔻.side t A i m else if nodeOp jb n = 2 then 𝔻.up t A i m 0 else if nodeOp jb n = 3 then if m = 0 then 𝔻.down t A i else 0 else if nodeOp jb n = 4 then 𝔻.leg t A i m else if nodeOp jb n = 5 then if m = 0 then 𝔻.down₀ t A i else 0 else 0) = 0
  replace Y := @Y (tensorDir t) (by rw [tensorDir]; /-> ⊢ (if t / 2 = 3 ∨ t / 2 = 5 then t % 2 else 1 - t % 2) < 2 -/ split <;> omega)
  --> Y : 𝔻.ty (tensorDir t) = 𝔻.ty 0
  have T {l m r j} (hj : j < vmChi) (h : ((𝔻).ty 0 l + (𝔻).ty 0 m + (𝔻).ty 0 r) % 2 = 0) : part (i + (𝔻).ty 0 l + vmOdd p z jb) ((𝔻).T t i m j * A j r) = 0 := by
    rw [← (real ht).1, part_T _ (j + (𝔻).ty 0 r + vmOdd p z jb), S j hj, mul_zero]; simp only [(real ht).2.2.1, Y]; /-> ⊢ (i + 𝔻.ty 0 m + j + (j + 𝔻.ty 0 r + vmOdd p z jb) + (i + 𝔻.ty 0 l + vmOdd p z jb)) % 2 = 0 -/ omega
  split_ifs <;> simp only [O, Data.side, Data.up, Data.down, Data.down₀, part_sum, chi_eq]
  --> h✝ : nodeOp jb n = 1
  --> ⊢ ∑ i_1 ∈ range vmChi, part (i + 𝔻.ty 0 m + vmOdd p z jb) (𝔻.T t i 0 i_1 * A i_1 m) = 0
  iterate 2 exact sum_zero fun j hj => T hj (by omega)
  --> h✝³ : ¬nodeOp jb n = 1;  h✝² : ¬nodeOp jb n = 2;  h✝¹ : nodeOp jb n = 3;  h✝ : m = 0
  --> ⊢ ∑ x ∈ range 𝔻.legs, ∑ i_1 ∈ range vmChi, part (i + 𝔻.ty 0 m + vmOdd p z jb) (𝔻.T t i x i_1 * A i_1 x) = 0
  all_goals subst m; refine sum_zero fun m _ => sum_zero fun j hj => ?_
  --> x✝ : m < 𝔻.legs;  j : ℕ;  hj : j < vmChi
  --> ⊢ part (i + 𝔻.ty 0 0 + vmOdd p z jb) (𝔻.T t i m j * A j m) = 0
  · exact T hj (by omega)
  --> h✝¹ : ¬nodeOp jb n = 3;  h✝ : nodeOp jb n = 5;  x✝ : m < 𝔻.legs;  j : ℕ;  hj : j < vmChi
  --> ⊢ part (i + 𝔻.ty 0 0 + vmOdd p z jb) (Jet.const (𝔻.T t i m j).c000 * A j m) = 0
  refine part_zero.2 fun k hk _ => ?_
  --> k : ℕ;  hk : k < 12;  x✝ : (i + 𝔻.ty 0 0 + vmOdd p z jb + (k + 1) / 2) % 2 = 0
  --> ⊢ co (Jet.const (𝔻.T t i m j).c000 * A j m) k = 0
  rw [co_const_mul, ← co, co_T (by decide)]; split_ifs with g; swap; /-> g : ¬(j % 4 = colCharge t i m 0 ∧ j / 4 < rowLength t i m 0)  ⊢ 0 * co (A j m) k = 0 -/ exact zero_mul _
  --> g : j % 4 = colCharge t i m 0 ∧ j / 4 < rowLength t i m 0
  --> ⊢ res half (word t i m 0 (j / 4)) * co (A j m) k = 0
  rw [part_zero.1 (S j hj m) k hk, mul_zero]
  --> ⊢ (j + 𝔻.ty 0 m + vmOdd p z jb + (k + 1) / 2) % 2 = 0
  rw [colCharge, ← ty_eq, Y, xor4, xor4, show Numerics.jetCharge 0 = 0 from rfl] at g; /-> g : j % 4 = (i + ((𝔻.ty 0 m + 0) % 2 + (𝔻.ty 0 m / 2 + 0 / 2) % 2 * 2)) % 2 + (i / 2 + ((𝔻.ty 0 m + 0) % 2 + (𝔻.ty 0 m / 2 + 0 / 2) % 2 * 2) / 2) % 2 * 2 ∧ j / 4 < rowLength t i m 0 -/ omega

abbrev Void (i m k : ℕ) : Prop := vmOdd p z jb < 2 ∧ (i + vmTy m + (k % 4 + 1) / 2) % 2 = vmOdd p z jb

theorem Void.zero {A} (h : Void i m k) (H : Graded A) (hi : i < vmChi) (hm : m < vmL) (hk : k < 12) : co (A i m) k = 0 :=
  part_zero.1 (H i hi m) k hk <| by have := vmTy_eq (o := 0) hm; rw [Nat.zero_mul, Nat.zero_add] at this; have := h.2; /-> this✝ : vmTy m = 𝔻.ty 0 m;  this : (i + vmTy m + (k % 4 + 1) / 2) % 2 = vmOdd p z jb  ⊢ (i + 𝔻.ty 0 m + vmOdd p z jb + (k + 1) / 2) % 2 = 0 -/ omega

theorem jets_zero (h : vmJets p z jb a = 0) : nodeOp jb a = 2 ∧ ∀ i, sm a i 0 = Jet.const (co (sm a i 0) 0) := by
  rw [vmJets] at h; split_ifs at h with g
  --> g : nodeOp jb a = 2
  --> h : (∑ w ∈ range 36, if termHi jb a (w / 12) = 0 then 0 else termSrc jb a (w / 12) + if w % 12 = 0 then 0 else termMat p z jb a (w / 12) (w % 12) 0) = 0
  refine ⟨g, fun i => co_ext hh fun k hk => ?_⟩
  --> i k : ℕ;  hk : k < 12  ⊢ co (sm a i 0) k = co (Jet.const (co (sm a i 0) 0)) k
  rw [co_const]; split_ifs with e; /-> e : k = 0  ⊢ co (sm a i 0) k = co (sm a i 0) 0 -/ rw [e]
  --> e : ¬k = 0  ⊢ co (sm a i 0) k = 0
  rw [co_sm hk]; refine sum_zero fun c hc => ite_eq_right_iff.2 fun t => sum_zero fun l _ => ?_
  --> c : ℕ;  hc : c < 3;  t : termLo jb a c ≤ i ∧ i < termHi jb a c;  l : ℕ
  --> x✝ : l < if termSkip jb a c ≠ 0 ∧ 4 ≤ 𝔻.ty (termSkip jb a c - 1) 0 then 8 else 12
  --> ⊢ ↑(termMat p z jb a c k l) * co (value (termSrc jb a c) i 0) l = 0
  replace h := sum_eq_zero_iff.1 h (c * 12 + k) (mem_range.2 (by omega))
  --> h : (if termHi jb a ((c * 12 + k) / 12) = 0 then 0 else termSrc jb a ((c * 12 + k) / 12) + if (c * 12 + k) % 12 = 0 then 0 else termMat p z jb a ((c * 12 + k) / 12) ((c * 12 + k) % 12) 0) = 0
  rw [dv hk, md hk, if_neg (by omega), if_neg e, Nat.add_eq_zero_iff] at h
  --> h : termSrc jb a c = 0 ∧ termMat p z jb a c k 0 = 0
  rw [h.1, value, values_eq le_rfl (Nat.zero_le _)]; /-> ⊢ ↑(termMat p z jb a c k l) * co ((job p z jb).values 𝔻 0 0 i 0) l = 0 -/ simp +contextual [Job.values, co_const, h.2]

def Has (A : Arr 𝔽) (w : ℕ) (f : N3) : Prop := ∀ i < vmChi, ∀ m < vmL, (∀ k < 12, f i m k = co (A i m) k) ∧ (¬m < w → A i m = 0)
def Vals (n : ℕ) (val : N4) (wid : N1) : Prop := ∀ v ≤ n, Has (value v) (wid v) (val v)
def Sums (n : ℕ) (sum : N4) (wide : N1) : Prop := ∀ a, a < 27 ∧ first a ≤ n → Has (sm a) (wide a) (sum a) ∧ wide a ≤ vmL

variable {val sum : N4} {wid wide : N1}

theorem Sums.eq (H : Sums n sum wide) (h : a < 27 ∧ first a ≤ n) (hi : i < vmChi) (hm : m < vmL) (hk : k < 12) :
    sum a i m k = co (sm a i m) k := ((H a h).1 i hi m hm).1 k hk

theorem Vals.zero (val : N4) (wid : N1) (h : val = fun v i m k => if v = 0 ∧ m = 0 ∧ k = 0 then probe p z jb i % p else 0)
    (g : wid = fun _ => 1) : Vals 0 val wid := by
  intro v hv i _ m _
  --> v : ℕ;  hv : v ≤ 0;  i : ℕ;  a✝¹ : i < vmChi;  m : ℕ;  a✝ : m < vmL
  --> ⊢ (∀ k < 12, ↑(val v i m k) = co (value v i m) k) ∧ (¬m < wid v → value v i m = 0)
  rw [value, values_eq hv (Nat.zero_le _), Nat.le_zero.1 hv, h, g]
  --> ⊢ (∀ k < 12, ↑((fun v i m k => if v = 0 ∧ m = 0 ∧ k = 0 then probe p z jb i % p else 0) 0 i m k) = co ((job p z jb).values 𝔻 0 0 i m) k) ∧ (¬m < (fun x => 1) 0 → (job p z jb).values 𝔻 0 0 i m = 0)
  by_cases m = 0 <;> simp [Job.values, co_const, job, *]

theorem Vals.succ {f : N3} {w : ℕ} (V : Vals n val wid) (H : Has (value (n + 1)) w f) (val' : N4) (wid' : N1)
    (h : val' = fun v i m k => if v = n + 1 then f i m k else val v i m k) (g : wid' = fun v => if v = n + 1 then w else wid v) :
    Vals (n + 1) val' wid' := fun v hv => by
  --> ⊢ Has (value v) (wid' v) (val' v)
  by_cases e : v = n + 1 <;> simp only [h, g, e, ↓reduceIte]; /-> e : v = n + 1  ⊢ Has (value (n + 1)) w fun i m k => f i m k -/ exacts [H, V v (by omega)]

def mat (w : ℕ) : ℕ := vmCode p z jb (w / 36 / 12) (w / 36 % 12) (w % 36)
def win (w : ℕ) : ℕ := let a := vmFirst p z jb w 36; let b := vmLast p z jb w 36 - a
  if a + b ≤ 36 ∧ ∑ i ∈ range 36, (if a ≤ i ∧ i < a + b then 0 else mat (w * 36 + i)) = 0 then a + 64 * b else 2304
def term (val : N4) (x i m k : ℕ) : ℕ :=
  if x / 64 % 8192 ≤ i ∧ i < x / 524288 % 8192 ∧ (x / 16 % 4 = 0 ∨ k < 8 ∨ vmTy ((x / 16 % 4 - 1) * 512 + m) < 4)
  then x / 4294967296 * val (x % 16) i m k else 0

theorem sum_win (w : ℕ) (f : ℕ → 𝔽) (h : ∀ i, mat (w * 36 + i) = 0 → f i = 0) :
    ∑ i ∈ range (win w / 64), f (win w % 64 + i) = ∑ i ∈ range (12 * 3), f i := by
  simp only [win]; generalize vmLast p z jb w 36 - _ = b, vmFirst p z jb w 36 = a; split_ifs with g; swap; /-> b a : ℕ;  g : ¬(a + (vmLast p z jb w 36 - a) ≤ 36 ∧ (∑ i ∈ range 36, if a ≤ i ∧ i < a + (vmLast p z jb w 36 - a) then 0 else mat (w * 36 + i)) = 0)  ⊢ ∑ x ∈ range (2304 / 64), f (2304 % 64 + x) = ∑ i ∈ range (12 * 3), f i -/ simp
  --> b a : ℕ
  --> g : a + (vmLast p z jb w 36 - a) ≤ 36 ∧ (∑ i ∈ range 36, if a ≤ i ∧ i < a + (vmLast p z jb w 36 - a) then 0 else mat (w * 36 + i)) = 0
  --> ⊢ ∑ x ∈ range ((a + 64 * (vmLast p z jb w 36 - a)) / 64), f ((a + 64 * (vmLast p z jb w 36 - a)) % 64 + x) = ∑ i ∈ range (12 * 3), f i
  simp only [sum_eq_zero_iff, mem_range, ite_eq_left_iff] at g
  --> g : a + (vmLast p z jb w 36 - a) ≤ 36 ∧ ∀ i < 36, ¬(a ≤ i ∧ i < a + (vmLast p z jb w 36 - a)) → mat (w * 36 + i) = 0
  rw [sum_cut _ g.1 fun i hi _ => h i (g.2 i hi (by omega)), sum_range_add, sum_zero (n := a) fun i _ => h i (g.2 i (by omega) (by omega))]
  --> ⊢ … = 0 + ∑ x ∈ range (vmLast p z jb w 36 - a), f (a + x)
  ix [Nat.add_comm a, Nat.mul_comm 64, zero_add]

theorem term_eq {c l : ℕ} (V : Vals n val wid) (ha : a < 27 ∧ first a ≤ n) (hi : i < vmChi) (hm : m < vmL) (hc : c < 3) :
    term val (vmCode p z jb a k (l * 3 + c)) i m ((k + 12 - l) % 12) = let l := (k + 12 - l) % 12
      if (termLo jb a c ≤ i ∧ i < termHi jb a c) ∧ (termSkip jb a c = 0 ∨ l < 8 ∨ (𝔻).ty (termSkip jb a c - 1) m < 4)
      then termMat p z jb a c k l * co (value (termSrc jb a c) i m) l else 0 := by
  have hl := Nat.mod_lt (k + 12 - l) (by decide : 0 < 12)
  --> hl : (k + 12 - l) % 12 < 12
  simp only [vmCode, dv hc, md hc]; generalize (k + 12 - l) % 12 = l at *
  --> hl : l < 12
  --> ⊢ ↑(term val (if (if termHi jb a c = 0 then 0 else termMat p z jb a c k l % p) = 0 then 0 else termSrc jb a c + 16 * termSkip jb a c + 64 * min (termLo jb a c) vmChi + 524288 * min (termHi jb a c) vmChi + 4294967296 * if termHi jb a c = 0 then 0 else termMat p z jb a c k l % p) i m l) = …
  by_cases h : termHi jb a c = 0; /-> h : termHi jb a c = 0 -/ simp [h, term]
  --> h : ¬termHi jb a c = 0
  obtain ⟨s1, s2⟩ := jobOk.src a ha.1 c hc
  --> s1 : vmSrc jb a c ≤ first a;  s2 : termSkip jb a c < 3
  rw [vmSrc, if_neg h] at s1; rw [if_neg h, ← ZMod.natCast_mod (termMat ..), ← (V _ (s1.trans ha.2) i hi m hm).1 l hl]
  --> s1 : termSrc jb a c ≤ first a
  --> ⊢ ↑(term val (if termMat p z jb a c k l % p = 0 then 0 else … + 4294967296 * (termMat p z jb a c k l % p)) i m l) = if … then ↑(termMat p z jb a c k l % p) * ↑(val (termSrc jb a c) i m l) else 0
  generalize _ % p = x; split; /-> x : ℕ;  h✝ : x = 0  ⊢ ↑(term val 0 i m l) = if … then ↑x * ↑(val (termSrc jb a c) i m l) else 0 -/ simp [term, *]
  --> x : ℕ;  h✝ : ¬x = 0
  --> ⊢ ↑(term val (… + 4294967296 * x) i m l) = if … then ↑x * ↑(val (termSrc jb a c) i m l) else 0
  have D (v s a b : ℕ) (_ : v < 16) (_ : s < 3) (_ : a < 8192) (_ : b < 8192) : let d := v + 16 * s + 64 * a + 524288 * b + 4294967296 * x
    d % 16 = v ∧ d / 16 % 4 = s ∧ d / 64 % 8192 = a ∧ d / 524288 % 8192 = b ∧ d / 4294967296 = x := by dsimp only; /-> ⊢ (v + 16 * s + 64 * a + 524288 * b + 4294967296 * x) % 16 = v ∧ (v + 16 * s + 64 * a + 524288 * b + 4294967296 * x) / 16 % 4 = s ∧ (v + 16 * s + 64 * a + 524288 * b + 4294967296 * x) / 64 % 8192 = a ∧ (v + 16 * s + 64 * a + 524288 * b + 4294967296 * x) / 524288 % 8192 = b ∧ (v + 16 * s + 64 * a + 524288 * b + 4294967296 * x) / 4294967296 = x -/ omega
  have M {x} : min x vmChi < 8192 := by have := dims.RB; have := dims.RB_lt; /-> this✝ : vmChi ≤ 24 * vmRB;  this : vmRB < 256 -/ omega
  have := @first_le _ _ a; dsimp only at D
  --> D : ∀ (v s a b : ℕ), v < 16 → s < 3 → a < 8192 → b < 8192 → (v + 16 * s + 64 * a + 524288 * b + 4294967296 * x) % 16 = v ∧ (v + 16 * s + 64 * a + 524288 * b + 4294967296 * x) / 16 % 4 = s ∧ (v + 16 * s + 64 * a + 524288 * b + 4294967296 * x) / 64 % 8192 = a ∧ (v + 16 * s + 64 * a + 524288 * b + 4294967296 * x) / 524288 % 8192 = b ∧ (v + 16 * s + 64 * a + 524288 * b + 4294967296 * x) / 4294967296 = x
  --> this : first a ≤ min a 15
  simp only [term, D (termSrc jb a c) _ _ _ (by omega) s2 M M, vmTy_eq hm, min_le_iff, lt_min_iff, hi, hi.not_ge, or_false, true_and,
    and_true, and_assoc, Nat.cast_ite, Nat.cast_mul, Nat.cast_zero]

theorem L_pos : 0 < vmL := by
  have := (MATH.Store.cuts 0 two_pos).2.1
  --> this : 0 < bondD 0
  exact lt_of_lt_of_le (by rw [legs]; positivity) (legs_le two_pos)

def gather (val : N4) : N4 := fun n i m k => let r := n * 12 + k
      if Void i m k then 0 else vmFold (if win r = 64 then term val (mat (r * 36)) i m k else
        ∑ a ∈ range (win r / 64), term val (mat (r * 36 + (win r % 64 + a))) i m ((k + 12 - (win r % 64 + a) / 3) % 12)) FO

abbrev Same (a b : ℕ) : Prop := win a = win b ∧ ∑ c ∈ range (win b % 64 + win b / 64), (if mat (a * 36 + c) = mat (b * 36 + c) then 0 else 1) = 0

theorem Same.eq (h : Same (a * 12 + k) (n * 12 + k)) : gather val a i m k = gather val n i m k := by
  obtain ⟨e, h⟩ := h
  --> e : win (a * 12 + k) = win (n * 12 + k)
  --> h : (∑ c ∈ range (win (n * 12 + k) % 64 + win (n * 12 + k) / 64), if mat ((a * 12 + k) * 36 + c) = mat ((n * 12 + k) * 36 + c) then 0 else 1) = 0
  simp only [sum_eq_zero_iff, mem_range, ite_eq_left_iff, one_ne_zero, imp_false, not_not] at h
  --> h : ∀ i < win (n * 12 + k) % 64 + win (n * 12 + k) / 64, mat ((a * 12 + k) * 36 + i) = mat ((n * 12 + k) * 36 + i)
  simp only [gather, e]; refine congrArg (fun x => ite _ 0 (vmFold x _)) (if_ctx_congr .rfl (fun _ => ?_) fun _ => sum_eq fun _ _ => by rw [h _ (by omega)])
  --> x✝ : win (n * 12 + k) = 64
  --> ⊢ term val (mat ((a * 12 + k) * 36)) i m k = term val (mat ((n * 12 + k) * 36)) i m k
  exact congrArg (term val · i m k) (h 0 (by omega))

theorem Vals.sums (V : Vals n val wid) (sum : N4) (wide : N1) (h : sum = gather val)
    (g : wide = fun n => if wid (vmSrc jb n 0) ≠ 1 ∨ wid (vmSrc jb n 1) ≠ 1 ∨ wid (vmSrc jb n 2) ≠ 1 then vmL else 1) : Sums n sum wide := by
  subst h g
  --> ⊢ Sums n (gather val) fun n => if wid (vmSrc jb n 0) ≠ 1 ∨ wid (vmSrc jb n 1) ≠ 1 ∨ wid (vmSrc jb n 2) ≠ 1 then vmL else 1
  refine fun a ha => ⟨fun i hi m hm => ⟨fun k hk => ?_, fun h => sm_zero fun c hc _ =>
    (V _ ((jobOk.src a ha.1 c hc).1.trans ha.2) i hi m hm).2 ?_⟩, by dsimp only; split; /-> a : ℕ;  ha : a < 27 ∧ first a ≤ n;  h✝ : wid (vmSrc jb a 0) ≠ 1 ∨ wid (vmSrc jb a 1) ≠ 1 ∨ wid (vmSrc jb a 2) ≠ 1  ⊢ vmL ≤ vmL -/ exacts [le_rfl, L_pos]⟩
  swap; dsimp only at h; split at h; omega; /-> a : ℕ;  ha : a < 27 ∧ first a ≤ n;  i : ℕ;  hi : i < vmChi;  m : ℕ;  hm : m < vmL;  c : ℕ;  hc : c < 3;  x✝ : i < termHi jb a c;  h✝ : ¬(wid (vmSrc jb a 0) ≠ 1 ∨ wid (vmSrc jb a 1) ≠ 1 ∨ wid (vmSrc jb a 2) ≠ 1);  h : ¬m < 1  ⊢ ¬m < wid (vmSrc jb a c) -/ interval_cases c <;> omega
  --> a : ℕ;  ha : a < 27 ∧ first a ≤ n;  i : ℕ;  hi : i < vmChi;  m : ℕ;  hm : m < vmL;  k : ℕ
  --> hk : k < 12  ⊢ ↑(gather val a i m k) = co (sm a i m) k
  by_cases v : Void i m k; /-> v : Void i m k -/ simp only [gather, if_pos v, v.zero ((graded v.1).2 a ha.1) hi hm hk, Nat.cast_zero]
  --> v : ¬Void i m k
  refine .trans ?_ ((sum_win (a * 12 + k) (fun b => term val (mat ((a * 12 + k) * 36 + b)) i m ((k + 12 - b / 3) % 12))
    fun _ h => by simp [h, term]).trans ?_)
  --> ⊢ ↑(gather val a i m k) = ∑ i_1 ∈ range (win (a * 12 + k) / 64), ↑(term val (mat ((a * 12 + k) * 36 + (win (a * 12 + k) % 64 + i_1))) i m ((k + 12 - (win (a * 12 + k) % 64 + i_1) / 3) % 12))
  · dsimp only [gather]; rw [if_neg v, fold_eq]; split_ifs with h
    --> h : win (a * 12 + k) = 64  ⊢ ↑(term val (mat ((a * 12 + k) * 36)) i m k) = …
    exacts [by simp [h, Nat.mod_eq_of_lt hk], Nat.cast_sum ..]
  --> ⊢ ∑ i_1 ∈ range (12 * 3), ↑(term val (mat ((a * 12 + k) * 36 + i_1)) i m ((k + 12 - i_1 / 3) % 12)) = co (sm a i m) k
  rw [sum_mul_range, sum_comm, co_sm hk]; refine sum_eq fun c hc => ?_
  --> c : ℕ;  hc : c < 3
  --> ⊢ ∑ x ∈ range 12, ↑(term val (mat ((a * 12 + k) * 36 + (x * 3 + c))) i m ((k + 12 - (x * 3 + c) / 3) % 12)) = if termLo jb a c ≤ i ∧ i < termHi jb a c then ∑ l ∈ range (if termSkip jb a c ≠ 0 ∧ 4 ≤ 𝔻.ty (termSkip jb a c - 1) m then 8 else 12), ↑(termMat p z jb a c k l) * co (value (termSrc jb a c) i m) l else 0
  have (f : ℕ → 𝔽) : ∑ l ∈ range 12, f ((k + 12 - l) % 12) = ∑ l ∈ range 12, f l := by
    clear * - hk
    refine sum_nbij' (fun l => (k + 12 - l) % 12) (fun l => (k + 12 - l) % 12) ?_ ?_ ?_ ?_ fun _ _ => rfl <;> simp only [mem_range] <;> omega
  refine .trans (sum_eq fun l hl => ?_) ((this fun l => if (termLo jb a c ≤ i ∧ i < termHi jb a c) ∧
    (termSkip jb a c = 0 ∨ l < 8 ∨ (𝔻).ty (termSkip jb a c - 1) m < 4) then termMat p z jb a c k l * co (value (termSrc jb a c) i m) l else 0).trans ?_)
  --> l : ℕ;  hl : l < 12
  --> ⊢ ↑(term val (mat ((a * 12 + k) * 36 + (l * 3 + c))) i m ((k + 12 - (l * 3 + c) / 3) % 12)) = if (termLo jb a c ≤ i ∧ i < termHi jb a c) ∧ (termSkip jb a c = 0 ∨ (k + 12 - l) % 12 < 8 ∨ 𝔻.ty (termSkip jb a c - 1) m < 4) then ↑(termMat p z jb a c k ((k + 12 - l) % 12)) * co (value (termSrc jb a c) i m) ((k + 12 - l) % 12) else 0
  · ix [mat, term_eq V ha hi hm hc]
  --> ⊢ (∑ l ∈ range 12, if (termLo jb a c ≤ i ∧ i < termHi jb a c) ∧ (termSkip jb a c = 0 ∨ l < 8 ∨ 𝔻.ty (termSkip jb a c - 1) m < 4) then … else 0) = if termLo jb a c ≤ i ∧ i < termHi jb a c then ∑ l ∈ range (if termSkip jb a c ≠ 0 ∧ 4 ≤ 𝔻.ty (termSkip jb a c - 1) m then 8 else 12), ↑(termMat p z jb a c k l) * co (value (termSrc jb a c) i m) l else 0
  by_cases h : termLo jb a c ≤ i ∧ i < termHi jb a c; swap; /-> h : ¬(termLo jb a c ≤ i ∧ i < termHi jb a c) -/ simp only [h, false_and, ↓reduceIte, sum_const_zero]
  --> h : termLo jb a c ≤ i ∧ i < termHi jb a c
  rw [if_pos h]; clear * - h
  --> ⊢ (∑ l ∈ range 12, if (termLo jb a c ≤ i ∧ i < termHi jb a c) ∧ (termSkip jb a c = 0 ∨ l < 8 ∨ 𝔻.ty (termSkip jb a c - 1) m < 4) then ↑(termMat p z jb a c k l) * co (value (termSrc jb a c) i m) l else 0) = ∑ l ∈ range (if termSkip jb a c ≠ 0 ∧ 4 ≤ 𝔻.ty (termSkip jb a c - 1) m then 8 else 12), ↑(termMat p z jb a c k l) * co (value (termSrc jb a c) i m) l
  split <;> refine (sum_cut _ ?_ fun _ _ _ => if_neg ?_).trans (sum_eq fun _ _ => if_pos ?_) <;> omega

def wi (wide : N1) (a : ℕ) : ℕ := if nodeOp jb a = 0 then 0 else if nodeOp jb a = 2 then 1 else wide a

def Lanes (n lanes : ℕ) (mx : N1 → ℕ) (pick : N1 → N1) : Prop := ∀ W, ∀ a < lanes, pick W a = W (n + a) ∧ W (n + a) ≤ mx W

theorem lanes1 : Lanes n 1 (· n) fun W _ => W n := by simp [Lanes]
theorem lanes2 : Lanes n 2 (fun W => max (W (n + 1)) (W n)) fun W a => if a = 0 then W n else W (n + 1) :=
  fun W a _ => by interval_cases a <;> simp
theorem lanes4 : Lanes n 4 (fun W => max (W (n + 1)) (max (W (n + 2)) (max (W (n + 3)) (W n))))
    fun W a => if a = 0 then W n else if a = 1 then W (n + 1) else if a = 2 then W (n + 2) else W (n + 3) :=
  fun W a _ => by interval_cases a <;> simp

def node (lanes a b : ℕ) (seg : N2) (prod : N4) (i m k : ℕ) : ℕ :=
  let r := 12 * vmRow (nodeT jb a % 16) i (if nodeOp jb a = 1 then 0 else m)
  let x := ((if nodeOp jb a = 2 then 0 else m) * lanes + b) * (16 * (vmRB * 3)) + (2 - k / 4)
  if a < 4 ∧ vmJets p z jb a = 0 then seg (vmDesc (r + k)) (b * (16 * (vmRB * 3)) + 2)
  else if nodeOp jb a = 5 then seg (vmDesc r) (x + k % 4 * (4 * (vmRB * 3))) else prod r (k % 4) (k / 4) x

def memo (n : ℕ) (f : N3) (i m k : ℕ) : ℕ :=
  let T := (vmChi + 31) / 32
  let out w :=
    let u := w / 3 / 4 / 8 / 4
    let i := (u % T * 4 + w / 3 % 4) * 8 + u / T % 4
    let m := u / T / 4 * 8 + w / 3 / 4 % 8
    let k := w % 3 * 4 + w / 3 / 4 / 8 % 4
    if m < n ∧ (k < 8 ∨ m < vmM) then vmPack (f i m k) (f (i + 4) m k) p BA else 0
  if m < n then if k < 8 ∨ m < vmM then vmHalf (out ((((((m / 8 * 4 + i % 4) * T + i / 8 / 4) * 4 + k % 4) * 8 + m % 8) * 4 + i / 8 % 4) * 3 + k / 4)) i
    else f i m k % p else 0

theorem memo_eq {f} (hi : i < vmChi) (hk : k < 12) : memo n f i m k = if m < n then (f i m k : 𝔽) else 0 := by
  have a x := Nat.mod_lt x four_pos; have b : m % 8 < 8 := by omega
  --> a : ∀ (x : ℕ), x % 4 < 4
  obtain ⟨c, d⟩ : k / 4 < 3 ∧ i / 8 / 4 < (vmChi + 31) / 32 := by omega
  simp only [memo, dv (a _), md (a _), dv b, md b, dv c, md c, dv d, md d, Nat.div_add_mod']
  --> ⊢ ↑(if m < n then if k < 8 ∨ m < vmM then vmHalf (if m < n ∧ (k < 8 ∨ m < vmM) then vmPack (f (i / 8 * 8 + i % 4) m k) (f (i / 8 * 8 + i % 4 + 4) m k) p (288230376151711744 / p) else 0) i else f i m k % p else 0) = if m < n then ↑(f i m k) else 0
  by_cases h : m < n; swap; /-> h : ¬m < n -/ simp [h]
  --> h : m < n
  by_cases g : k < 8 ∨ m < vmM <;> simp only [h, g, and_self, ↓reduceIte, ZMod.natCast_mod, vmHalf, Nat.cast_ite, Pk.pack.get one_le_two]
  --> g : k < 8 ∨ m < vmM
  --> ⊢ (if i / 4 % 2 = 0 then ↑(f (i / 8 * 8 + i % 4) m k) else ↑(f (i / 8 * 8 + i % 4 + 4) m k)) = ↑(f i m k)
  clear * -; split <;> congr 2 <;> omega

def outs (o wo : ℕ) (g : N3) (i m k : ℕ) : ℕ :=
  let n := if 3 ≤ o then (wo + 3) / 4 else wo
  let f := memo n fun i m k => if 3 ≤ o then ∑ x ∈ range 4, if m * 4 + x < wo then g i (m * 4 + x) k else 0 else g i m k
  if 3 ≤ o then if m = 0 then (∑ m ∈ range n, f ((i * 12 + k) / 12) m ((i * 12 + k) % 12)) % p else 0 else f i m k

theorem outs_eq {g} (hi : i < vmChi) (hk : k < 12) (hn : n ≤ vmL) : outs a n g i m k = let f m := if m < n then (g i m k : 𝔽) else 0
    if 3 ≤ a then if m = 0 then ∑ m ∈ range vmL, f m else 0 else f m := by
  by_cases h : 3 ≤ a <;> simp only [outs, h, ↓reduceIte, dv hk, md hk, Nat.cast_ite, ZMod.natCast_mod, Nat.cast_sum, memo_eq hi hk, Nat.cast_zero]
  --> h : 3 ≤ a
  --> ⊢ (if m = 0 then ∑ x ∈ range ((n + 3) / 4), if x < (n + 3) / 4 then ∑ x_1 ∈ range 4, if x * 4 + x_1 < n then ↑(g i (x * 4 + x_1) k) else 0 else 0 else 0) = if m = 0 then ∑ x ∈ range vmL, if x < n then ↑(g i x k) else 0 else 0
  rw [← sum_pad _ le_rfl, ← sum_pad _ hn, sum_pad (m := n) ((n + 3) / 4 * 4) (by omega), sum_mul_range]

def skip (o : ℕ) (g : N3) (i m k : ℕ) : ℕ := if Void i (if 3 ≤ o then 0 else m) k then 0 else g i m k

theorem Has.skip {g v w} (hn : n ≤ vmL) (H : Has (value v) w (outs a n g)) : Has (value v) w (outs a n (skip a g)) := by
  refine fun i hi m hm => (H i hi m hm).imp_left fun H k hk => ?_
  --> i : ℕ;  hi : i < vmChi;  m : ℕ;  hm : m < vmL;  H : ∀ k < 12, ↑(outs a n g i m k) = co (value v i m) k
  --> k : ℕ;  hk : k < 12  ⊢ ↑(outs a n (Pf.skip a g) i m k) = co (value v i m) k
  have Z (h : Void i m k) := h.zero ((graded h.1).1 v) hi hm hk
  --> Z : Void i m k → co (value v i m) k = 0
  rw [← H k hk] at Z ⊢; clear H; simp only [outs_eq hi hk hn, Pf.skip] at Z ⊢
  --> H : Has (value v) w (outs a n g)
  --> Z : Void i m k → (if 3 ≤ a then if m = 0 then ∑ x ∈ range vmL, if x < n then ↑(g i x k) else 0 else 0 else if m < n then ↑(g i m k) else 0) = 0
  --> ⊢ (if 3 ≤ a then if m = 0 then ∑ m ∈ range vmL, if m < n then ↑(if Void i (if 3 ≤ a then 0 else m) k then 0 else g i m k) else 0 else 0 else if m < n then ↑(if Void i (if 3 ≤ a then 0 else m) k then 0 else g i m k) else 0) = if 3 ≤ a then if m = 0 then ∑ x ∈ range vmL, if x < n then ↑(g i x k) else 0 else 0 else if m < n then ↑(g i m k) else 0
  by_cases c : 3 ≤ a ∧ m ≠ 0; /-> c : 3 ≤ a ∧ m ≠ 0 -/ simp [c]
  --> c : ¬(3 ≤ a ∧ m ≠ 0)
  have e : (if 3 ≤ a then 0 else m) = m := by split <;> omega
  by_cases c : 3 ≤ a <;> simp only [c, ↓reduceIte] at e Z ⊢ <;> by_cases h : Void i m k <;> subst_vars
  --> c✝ : 3 ≤ a;  hm : 0 < vmL;  c : ¬(3 ≤ a ∧ 0 ≠ 0)
  --> Z : Void i 0 k → (if 0 = 0 then ∑ x ∈ range vmL, if x < n then ↑(g i x k) else 0 else 0) = 0
  --> h : Void i 0 k
  --> ⊢ (if 0 = 0 then ∑ x ∈ range vmL, if x < n then ↑(if Void i 0 k then 0 else g i x k) else 0 else 0) = if 0 = 0 then … else 0
  all_goals first | rw [Z h]; simp [if_pos h] | simp only [if_neg h]

/-- From this leg on, `down` ignores the order 2 of its input. -/
def nilFrom (a : ℕ) : ℕ := if nodeOp jb a = 3 ∧ nodeT jb a % 6 < 2 then (vmL + 1) / 2 else vmL

def Layer (n lanes : ℕ) (wide : N1) (seg : N2) (prod : N4) : Prop := ∀ a b, a = n + b ∧ b < lanes ∧ a < 15 ∧ first a ≤ n ∧ a / 2 ≠ 4 ∧ a ≠ 13 →
  let wo := if nodeOp jb a = 2 then vmL else wi wide a
  Has (value (a + 1)) (if 3 ≤ nodeOp jb a then 1 else wo) (outs (nodeOp jb a) wo (skip (nodeOp jb a) (node lanes a b seg prod)))

theorem Sums.layer {lanes mx pick seg prod} (H : Sums n sum wide) (L : Lanes n lanes mx pick) {X}
    (S : Seg (3 * 1) vmRB X seg ∧ Prod (3 * 1) vmRB 1 1 X (cold prod)) (hX : X = pack 3 1 (mx (wi wide) * lanes) fun v h _ e i =>
      if v / lanes < pick (wi wide) (v % lanes) ∧ i < pick (vmTop jb) (v % lanes) ∧ (h < 2 ∨ v / lanes < pick nilFrom (v % lanes))
      then sum (n + v % lanes) i (v / lanes) (4 * h + e) else 0) :
    Layer n lanes wide seg prod := by
  intro a b ⟨e, hb, ha, h1, h2, h3⟩ wo
  --> a b : ℕ;  e : a = n + b;  hb : b < lanes;  ha : a < 15;  h1 : first a ≤ n;  h2 : a / 2 ≠ 4
  --> h3 : a ≠ 13;  wo : ℕ
  --> ⊢ Has (value (a + 1)) (if 3 ≤ nodeOp jb a then 1 else wo) (outs (nodeOp jb a) wo (skip (nodeOp jb a) (node lanes a b seg prod)))
  replace L W := L W b hb; rw [← e] at L
  --> L : ∀ (W : ℕ → ℕ), pick W b = W a ∧ W a ≤ mx W
  have hop := jobOk.op a ha; rw [if_neg h2] at hop
  --> hop : nodeOp jb a = 0 ∨ nodeOp jb a < 6 ∧ nodeOp jb a ≠ 4 ∧ nodeT jb a < 12
  replace ⟨H, hw⟩ := H a ⟨by omega, h1⟩
  --> H : Has (sm a) (wide a) (sum a);  hw : wide a ≤ vmL
  replace hw : wo ≤ vmL := by simp only [wo, wi]; /-> ⊢ (if nodeOp jb a = 2 then vmL else if nodeOp jb a = 0 then 0 else if nodeOp jb a = 2 then 1 else wide a) ≤ vmL -/ split_ifs <;> simp [hw, Nat.succ_le_iff, L_pos]
  refine .skip hw fun i hi => ?_
  --> i : ℕ;  hi : i < vmChi
  --> ⊢ ∀ m < vmL, (∀ k < 12, ↑(outs (nodeOp jb a) wo (node lanes a b seg prod) i m k) = co (value (a + 1) i m) k) ∧ ((¬m < if 3 ≤ nodeOp jb a then 1 else wo) → value (a + 1) i m = 0)
  rw [value_succ ha, if_neg h3]; clear h1 h2 h3
  --> ⊢ ∀ m < vmL, (∀ k < 12, … = co (𝔻.op (nodeOp jb a) (nodeT jb a) (sm a) i m) k) ∧ (… → 𝔻.op (nodeOp jb a) (nodeT jb a) (sm a) i m = 0)
  have U {m} (h : m < wi wide a) := lt (h.trans_le (L _).2) hb
  --> U : ∀ {m : ℕ}, m < wi wide a → m * lanes + b < mx (wi wide) * lanes
  have hF {m k j s} (hm : m < vmL) (h : m < wi wide a) (hj : j < vmChi) (hk : k < 12) (g : s < 2 ∨ m < nilFrom a) : let v := m * lanes + b
      (if v / lanes < pick (wi wide) (v % lanes) ∧ j < pick (vmTop jb) (v % lanes) ∧ (s < 2 ∨ v / lanes < pick nilFrom (v % lanes))
        then sum (n + v % lanes) j (v / lanes) k else 0 : ℕ) = co (sm a j m) k := by
    simp only [dv hb, md hb, L, h, g, true_and, and_true, ← e]; split_ifs with t
    --> t : j < vmTop jb a  ⊢ ↑(sum a j m k) = co (sm a j m) k
    exacts [(H j hj m hm).1 _ hk, by simp [sm_top hj t]]
  have Z {m} (T : ℕ → 𝕁) (hm : m < vmL) (h : ¬m < wide a) : ∑ j ∈ range vmChi, T j * sm a j m = 0 :=
    sum_zero fun j hj => by rw [(H j hj m hm).2 h, mul_zero]
  have P {t l m k} (hl : l < vmL) (hm : m < vmL) (hw : m < wide a → m < wi wide a) (hk : k < 12)
      (g : m < nilFrom a ∨ ∀ j, ∀ e < 4, co (ten t i l j) e = 0) :
      (if m < wi wide a then (prod (12 * vmRow t i l) (k % 4) (k / 4) ((m * lanes + b) * (16 * (vmRB * 3)) + (2 - k / 4)) : 𝔽) else 0) =
        co (∑ j ∈ range vmChi, ten t i l j * sm a j m) k := by
    clear hop; split_ifs with h; swap; /-> h : ¬m < wi wide a  ⊢ 0 = co (∑ j ∈ range vmChi, ten t i l j * sm a j m) k -/ rw [Z _ hm (mt hw h), co_zero]
    --> h : m < wi wide a
    --> ⊢ ↑(prod (12 * vmRow t i l) (k % 4) (k / 4) ((m * lanes + b) * (16 * (vmRB * 3)) + (2 - k / 4))) = co (∑ j ∈ range vmChi, ten t i l j * sm a j m) k
    simpa only [cold, add_zero, mul_one, Nat.reduceSub, Nat.div_add_mod] using
      S.2.std (n := k / 4) (h := k / 4) hX (sm a · m) hi hl (U h) (k.mod_lt four_pos) one_pos (by omega)
      fun j hj s hs e he => if c : k / 4 - s < 2 then .inl (hF hm h hj (by omega) (.inl c))
        else g.imp (fun g => hF hm h hj (by omega) (.inr g)) fun g _ _ => g _ _ (by omega)
  have Q {t m k} (hm : m < vmL) (hw : m < wide a → m < wi wide a) (hk : k < 12) (g : m < nilFrom a) : (if m < wi wide a then
      (seg (vmDesc (12 * vmRow t i m)) ((m * lanes + b) * (16 * (vmRB * 3)) + (2 - k / 4) + k % 4 * (4 * (vmRB * 3))) : 𝔽) else 0) =
        co (∑ j ∈ range vmChi, Jet.const (ten t i m j).c000 * sm a j m) k := by
    clear hop; by_cases h : m < wi wide a; swap; /-> h : ¬m < wi wide a -/ rw [Z _ hm (mt hw h), co_zero, if_neg h]
    --> h : m < wi wide a
    have := (S.1 (t := t) (k := 0) (y := 2 - k / 4) (lines_pack hX) hi hm (by omega) len_le (by decide) (U h) (k.mod_lt four_pos)).1
    simp only [add_zero, Nat.mul_one, Nat.div_one, Nat.reduceSub] at this
    rw [if_pos h, this, co_sum]; refine sum_eq fun j hj => ?_
    --> j : ℕ;  hj : j < vmChi
    --> ⊢ co (ten t i m j) 0 * ↑(if (m * lanes + b) / lanes < pick (wi wide) ((m * lanes + b) % lanes) ∧ j < pick (vmTop jb) ((m * lanes + b) % lanes) ∧ (2 - (2 - k / 4) < 2 ∨ (m * lanes + b) / lanes < pick nilFrom ((m * lanes + b) % lanes)) then sum (n + (m * lanes + b) % lanes) j ((m * lanes + b) / lanes) (4 * (2 - (2 - k / 4)) + k % 4) else 0) = co (Jet.const (ten t i m j).c000 * sm a j m) k
    rw [co_const_mul, hF hm h hj (by omega) (.inr g), show 4 * (2 - (2 - k / 4)) + k % 4 = k by omega, co]
  have R {t m k} (hm : m < vmL) (hk : k < 12) (h : vmJets p z jb a = 0) :
      seg (vmDesc (12 * vmRow t i m + k)) (b * (16 * (vmRB * 3)) + 2) = co (∑ j ∈ range vmChi, ten t i m j * sm a j 0) k := by
    obtain ⟨o, h⟩ := jets_zero h
    --> o : nodeOp jb a = 2;  h : ∀ (i : ℕ), sm a i 0 = Jet.const (co (sm a i 0) 0)
    have w : 0 < wi wide a := by simp [wi, o]
    have := (S.1 (t := t) (y := 2) (lines_pack hX) hi hm (by decide) len_le hk (U w) four_pos).1
    refine .trans (by simp) (this.trans ?_); rw [co_sum]; refine sum_eq fun j hj => ?_
    --> j : ℕ;  hj : j < vmChi
    --> ⊢ co (ten t i m j) k * ↑(if (0 * lanes + b) / lanes < pick (wi wide) ((0 * lanes + b) % lanes) ∧ j < pick (vmTop jb) ((0 * lanes + b) % lanes) ∧ (3 - 1 - 2 / 1 < 2 ∨ (0 * lanes + b) / lanes < pick nilFrom ((0 * lanes + b) % lanes)) then sum (n + (0 * lanes + b) % lanes) j ((0 * lanes + b) / lanes) (4 * (3 - 1 - 2 / 1) + 0) else 0) = co (ten t i m j * sm a j 0) k
    rw [hF L_pos w hj (by decide) (.inl (by decide)), mul_comm, ← co_const_mul, mul_comm]; /-> ⊢ co (ten t i m j * Jet.const (co (sm a j 0) (4 * (3 - 1 - 2 / 1) + 0))) k = co (ten t i m j * sm a j 0) k -/ exact congrArg (fun x => co (_ * x) k) (h j).symm
  clear * - P Q R Z hi hw hop; intro m hm
  --> m : ℕ;  hm : m < vmL
  replace hop : nodeOp jb a = 0 ∨ nodeT jb a < 12 ∧ (nodeOp jb a = 1 ∨ nodeOp jb a = 2 ∨ nodeOp jb a = 3 ∨ nodeOp jb a = 5) := by omega
  refine ⟨fun k hk => ?_, ?_⟩; swap
  --> ⊢ (¬m < if 3 ≤ nodeOp jb a then 1 else wo) → 𝔻.op (nodeOp jb a) (nodeT jb a) (sm a) i m = 0
  · obtain h | ⟨-, h | h | h | h⟩ := hop <;> simp +contextual [Data.op, Data.side, chi_eq, Z _ hm, wo, wi, h, hm]
  --> k : ℕ;  hk : k < 12
  --> ⊢ ↑(outs (nodeOp jb a) wo (node lanes a b seg prod) i m k) = co (𝔻.op (nodeOp jb a) (nodeT jb a) (sm a) i m) k
  rw [outs_eq hi hk hw]; clear hw
  --> ⊢ (have f := fun m => if m < wo then ↑(node lanes a b seg prod i m k) else 0; if 3 ≤ nodeOp jb a then if m = 0 then ∑ m ∈ range vmL, f m else 0 else f m) = …
  by_cases c : a < 4 ∧ vmJets p z jb a = 0
  --> c : a < 4 ∧ vmJets p z jb a = 0
  · have h := (jets_zero c.2).1; have ht : nodeT jb a < 12 := by omega
    --> h : nodeOp jb a = 2
    simp [node, c, wo, h, hm, R hm hk c.2, Data.op, Data.up, chi_eq, Nat.mod_eq_of_lt (b := 16) (ht.trans (by decide)), (real ht).1]
  --> c : ¬(a < 4 ∧ vmJets p z jb a = 0)
  simp only [node, if_neg c]; clear c R; simp only [Nat.cast_ite, wo, Data.op]
  obtain h | ⟨ht, h | h | h | h⟩ := hop
  --> h : nodeOp jb a = 0  ⊢ (long)
  · simp [h, wi]
  --> ht : nodeT jb a < 12;  h : nodeOp jb a = 1  ⊢ (long)
  all_goals simp only [h, Nat.mod_eq_of_lt (b := 16) (ht.trans (by decide)), ← (real ht).1, Nat.reduceEqDiff, Nat.reduceLeDiff, ↓reduceIte, Data.side, Data.up, Data.down, Data.down₀, chi_eq, legs_eq]
  --> ⊢ (if m < wi wide a then ↑(prod (12 * vmRow (nodeT jb a) i 0) (k % 4) (k / 4) ((m * lanes + b) * (16 * (vmRB * 3)) + (2 - k / 4))) else 0) = co (∑ x ∈ range vmChi, ten (nodeT jb a) i 0 x * sm a x m) k
  · exact P L_pos hm (by simp [wi, h]) hk (by simp [nilFrom, h, hm])
  --> h : nodeOp jb a = 2
  --> ⊢ (if m < vmL then ↑(prod (12 * vmRow (nodeT jb a) i m) (k % 4) (k / 4) ((0 * lanes + b) * (16 * (vmRB * 3)) + (2 - k / 4))) else 0) = co (∑ x ∈ range vmChi, ten (nodeT jb a) i m x * sm a x 0) k
  · simp [← P hm L_pos (by simp [wi, h]) hk (.inl (by simp [nilFrom, h, L_pos])), wi, h, hm]
  --> h : nodeOp jb a = 3
  --> ⊢ (if m = 0 then ∑ x ∈ range vmL, if x < wi wide a then ↑(prod (12 * vmRow (nodeT jb a) i x) (k % 4) (k / 4) ((x * lanes + b) * (16 * (vmRB * 3)) + (2 - k / 4))) else 0 else 0) = co (if m = 0 then ∑ m ∈ range vmL, ∑ x ∈ range vmChi, ten (nodeT jb a) i m x * sm a x m else 0) k
  all_goals
    split; swap; rw [co_zero]
    rw [co_sum]; refine sum_eq fun m hm => ?_
  swap; /-> hm✝ : m✝ < vmL;  h : nodeOp jb a = 5;  h✝ : m✝ = 0  ⊢ (if m < wi wide a then ↑(seg (vmDesc (12 * vmRow (nodeT jb a) i m)) ((m * lanes + b) * (16 * (vmRB * 3)) + (2 - k / 4) + k % 4 * (4 * (vmRB * 3)))) else 0) = co (∑ x ∈ range vmChi, Jet.const (ten (nodeT jb a) i m x).c000 * sm a x m) k -/ exact Q hm (by simp [wi, h]) hk (by simp [nilFrom, h, hm])
  --> hm✝ : m✝ < vmL;  h✝ : m✝ = 0
  --> ⊢ (if m < wi wide a then ↑(prod (12 * vmRow (nodeT jb a) i m) (k % 4) (k / 4) ((m * lanes + b) * (16 * (vmRB * 3)) + (2 - k / 4))) else 0) = co (∑ x ∈ range vmChi, ten (nodeT jb a) i m x * sm a x m) k
  refine P hm hm (by simp [wi, h]) hk ?_; clear P Q Z
  --> ⊢ m < nilFrom a ∨ ∀ (j e : ℕ), e < 4 → co (ten (nodeT jb a) i m j) e = 0
  rw [nilFrom]; split; swap; /-> h✝ : ¬(nodeOp jb a = 3 ∧ nodeT jb a % 6 < 2)  ⊢ m < vmL ∨ ∀ (j e : ℕ), e < 4 → co (ten (nodeT jb a) i m j) e = 0 -/ exact .inl hm
  --> h✝ : nodeOp jb a = 3 ∧ nodeT jb a % 6 < 2
  --> ⊢ m < (vmL + 1) / 2 ∨ ∀ (j e : ℕ), e < 4 → co (ten (nodeT jb a) i m j) e = 0
  have := legs_le (o := tensorDir (nodeT jb a)) (by rw [tensorDir]; /-> ⊢ (if nodeT jb a / 2 = 3 ∨ nodeT jb a / 2 = 5 then nodeT jb a % 2 else 1 - nodeT jb a % 2) < 2 -/ split <;> omega)
  --> this : legs (tensorDir (nodeT jb a)) ≤ vmL
  refine or_iff_not_imp_left.2 fun _ j e _ => T_nil ?_ ?_ (by omega) <;> simp only [(real ht).2.2.1] <;> omega

def top (a : ℕ) : ℕ := if nodeOp jb a = 0 then 0 else vmTop jb a
def get (mu : N1) (d : N2) (i e x : ℕ) : ℕ := d (vmOne (mu (i * 4 + e) * 2560 + x)) (i * 4 + e)
def result (top : ℕ) (f : N3) : N3 := memo (if top = 0 then 0 else vmL) fun i m k =>
  if Void i m k then 0 else if i < top then f i (k % 4) (k / 4 * 512 + m) else 0

theorem has_result {f : N3} (h : ∀ i < vmChi, ∀ m < vmL, ∀ s < 3, ∀ e < 4,
    (if i < n then (f i e (s * 512 + m) : 𝔽) else 0) = co (value a i m) (4 * s + e)) : Has (value a) vmL (result n f) := by
  refine fun i hi m hm => ⟨fun k hk => ?_, absurd hm⟩
  --> i : ℕ;  hi : i < vmChi;  m : ℕ;  hm : m < vmL;  k : ℕ;  hk : k < 12
  --> ⊢ ↑(result n f i m k) = co (value a i m) k
  have := h i hi m hm (k / 4) (by omega) (k % 4) (by omega); rw [Nat.div_add_mod] at this
  --> this : (if i < n then ↑(f i (k % 4) (k / 4 * 512 + m)) else 0) = co (value a i m) k
  rw [result, memo_eq hi hk]
  --> ⊢ (if m < if n = 0 then 0 else vmL then ↑(if Void i m k then 0 else if i < n then f i (k % 4) (k / 4 * 512 + m) else 0) else 0) = co (value a i m) k
  by_cases v : Void i m k; simp [if_pos v, v.zero ((graded v.1).1 a) hi hm hk]
  --> v : ¬Void i m k
  rw [if_neg v, ← this]; /-> ⊢ (if m < if n = 0 then 0 else vmL then ↑(if i < n then f i (k % 4) (k / 4 * 512 + m) else 0) else 0) = if i < n then ↑(f i (k % 4) (k / 4 * 512 + m)) else 0 -/ cases n <;> simp [hm]

theorem Sums.leg {mu X d} (H : Sums 8 sum wide) (D : Dense 0 1 mu X d)
    (hm : mu = fun u => (if u / 4 < top 8 then nodeT jb 8 else nodeT jb 9) % 2)
    (hX : X = simple (vmRBs 0) ((top 8 + top 9) * 4) mu fun u x => if x % 512 < vmL then
      sum (if u / 4 < top 8 then 8 else 9) (if u / 4 < top 8 then u / 4 else u / 4 - top 8) (x % 512) (4 * (x / 512) + u % 4) else 0) :
    Has (value 9) vmL (result (top 8) fun i => get mu d i) ∧ Has (value 10) vmL (result (top 9) fun i => get mu d (top 8 + i)) := by
  suffices ∀ a b, a = 8 ∧ b = 0 ∨ a = 9 ∧ b = top 8 → Has (value (a + 1)) vmL (result (top a) fun i => get mu d (b + i)) from
    ⟨by simpa only [Nat.zero_add] using this 8 0 (by omega), this 9 _ (by omega)⟩
  --> ⊢ ∀ (a b : ℕ), a = 8 ∧ b = 0 ∨ a = 9 ∧ b = top 8 → Has (value (a + 1)) vmL (result (top a) fun i => get mu d (b + i))
  refine fun a b h => has_result fun i hi m hl s hs e he => ?_
  --> a b : ℕ;  h : a = 8 ∧ b = 0 ∨ a = 9 ∧ b = top 8;  i : ℕ;  hi : i < vmChi;  m : ℕ;  hl : m < vmL
  --> s : ℕ;  hs : s < 3;  e : ℕ;  he : e < 4
  --> ⊢ (if i < top a then ↑(get mu d (b + i) e (s * 512 + m)) else 0) = co (value (a + 1) i m) (4 * s + e)
  have hop := jobOk.op a (by omega); rw [if_pos (by omega)] at hop
  --> hop : nodeOp jb a = 0 ∨ nodeOp jb a = 4 ∧ nodeT jb a < 2
  rw [value_succ (by omega), if_neg (c := a = 13) (by omega)]
  --> ⊢ … = co (𝔻.op (nodeOp jb a) (nodeT jb a) (sm a) i m) (4 * s + e)
  obtain g | ⟨g, ho⟩ := hop; /-> g : nodeOp jb a = 0 -/ simp [g, top, Data.op]
  --> g : nodeOp jb a = 4;  ho : nodeT jb a < 2
  simp only [Data.op, g, Nat.reduceEqDiff, ↓reduceIte]; split_ifs with ht; swap
  --> ht : ¬i < top a  ⊢ 0 = co (𝔻.leg (nodeT jb a) (sm a) i m) (4 * s + e)
  · simp [Data.leg, sm_top (n := a) hi (by simpa [top, g] using ht)]
  --> ht : i < top a
  --> ⊢ ↑(get mu d (b + i) e (s * 512 + m)) = co (𝔻.leg (nodeT jb a) (sm a) i m) (4 * s + e)
  have : b + i < top 8 + top 9 ∧ (a < 27 ∧ first a ≤ 8) ∧ (if b + i < top 8 then 8 else 9) = a ∧
      (if b + i < top 8 then b + i else b + i - top 8) = i := by
    obtain ⟨rfl, rfl⟩ | ⟨rfl, rfl⟩ := h <;> exact ⟨by omega, by decide, by simp [ht]⟩
  obtain ⟨h1, h2, h3, h4⟩ := this
  --> h1 : b + i < top 8 + top 9;  h2 : a < 27 ∧ first a ≤ 8;  h3 : (if b + i < top 8 then 8 else 9) = a
  --> h4 : (if b + i < top 8 then b + i else b + i - top 8) = i
  rw [get, D.simple hX 0 _ (lt h1 he) ⟨hs.trans (by decide), lt512 hl, ho, by simp [hm, dv he, ← apply_ite (nodeT jb), h3, ho], by simp⟩]
  --> ⊢ (app 0 (nodeT jb a) s m fun x => if x % 512 < vmL then sum (if ((b + i) * 4 + e) / 4 < top 8 then 8 else 9) (if ((b + i) * 4 + e) / 4 < top 8 then ((b + i) * 4 + e) / 4 else ((b + i) * 4 + e) / 4 - top 8) (x % 512) (4 * (x / 512) + ((b + i) * 4 + e) % 4) else 0) = …
  refine app0 ho he hs fun n hn c hc => ?_
  --> n : ℕ;  hn : n < vmL;  c : ℕ;  hc : c < 3
  --> ⊢ ↑(if (c * 512 + n) % 512 < vmL then sum … … ((c * 512 + n) % 512) (4 * ((c * 512 + n) / 512) + ((b + i) * 4 + e) % 4) else 0) = co (sm a i n) (4 * c + e)
  simp only [dv he, md he, dv (lt512 hn), md (lt512 hn), hn, h3, h4, ↓reduceIte]; /-> ⊢ ↑(sum a i n (4 * c + e)) = co (sm a i n) (4 * c + e) -/ exact H.eq h2 hi hn (by clear * - hc he; /-> ⊢ 4 * c + e < 12 -/ omega)

end

end VM.Pf
end

section -- VM.Hub
namespace VM.Pf

open CT Finset Numerics

noncomputable section
set_option maxHeartbeats 300000
attribute [-simp] CharP.cast_eq_zero
attribute [local simp] ZMod.natCast_self

variable [Ctx] {σ J na : ℕ}

abbrev Ok (y a b : ℕ) : Prop := vmSame = 1 ∨ y / vmD < bondD a ∧ y % vmD < bondD b
def lab (y : ℕ) : ℕ := y / vmD * 16 + y % vmD
def unlab (x : ℕ) : ℕ := x / 16 % 16 * vmD + x % 16

theorem bounds (hσ : σ < 2) : bondD σ ≤ vmD ∧ bondD (1 - σ) ≤ vmD ∧ vmD < 16 := ⟨(dims.D _ hσ).1, (dims.D _ (by omega)).1, dims.D_lt⟩
theorem ax_lt : 1 - σ < 2 := by omega

theorem N_lt : vmN < 200 := dims.TT.trans_lt dims.TT_lt

def pair (d : N2) (x u y v : ℕ) : ℕ := vmPack (d x u) (d y v) p BA

def pairs (f : N4) (w : ℕ) : ℕ := let u := w / 2 / vmN / vmN
  f (if w % 2 = 0 then u / 5 else 3 - u / 5) (u % 5) (w / 2 / vmN % vmN) (w / 2 % vmN)

def twice (R : ℕ) (P : N4) (pl : N1) (w : ℕ) : ℕ := let n := 10 * vmN * vmN
  P (pl (w % n * 2 + 0)) (w / n * R) (pl (w % n * 2 + 1)) (w / n * R)

def label (rb m : ℕ) (F : N3) : N1 := six rb fun u i => F (u / vmN) (u % vmN) (vmLab (m * 2048 + i))

def period (R rb na : ℕ) (pl : N1) (P : N3) (w : ℕ) : ℕ := let n := R * vmN * rb * 3
  if w / n * (R * vmN) < na * (R * vmN) then P (w / n) (pl (w % n * 2 + 0)) (pl (w % n * 2 + 1)) else 0

def both (g : N2) (a x y : ℕ) : ℕ := vmPack (g a x) (g a y) p BA

theorem Dense.period {role mu X d R m F pl a c n u v b x} (D : Dense role 1 mu X d) (g : N2) (hm : mu = fun _ => m)
    (hX : X = period R (vmRBs role) na pl (both g)) (hp : pl = label (vmRBs role) m F) (r o) (ha : a < na) (hc : c < R) (hn : n < vmN)
    (e : u + v = a * (R * vmN) + (c * vmN + n)) (hv : v < 10 * vmN) (h : Fits role r o m b x) :
    d (vmPlan m (b * 512 + x) v 0 1) u = app r o b x fun x => g a (F c n x) := by
  refine D.2 r o _ (congrFun hm _) e one_pos (by have := N_lt; omega) h fun i hi k hk => ?_
  --> i : ℕ;  hi : i < vmRBs role;  k : ℕ;  hk : k < 3
  --> ⊢ Pk 1 (X ((((a * (R * vmN) + (c * vmN + n)) * vmRBs role + i) * 1 + 0) * 3 + k)) ↑((fun j => g a (F c n (vmLab (m * 2048 + j)))) ((i * 3 + k) * 2 + 0)) ↑((fun j => g a (F c n (vmLab (m * 2048 + j)))) ((i * 3 + k) * 2 + 1))
  have w := lt hc hn; have := lt (lt w hi) hk
  --> w : c * vmN + n < R * vmN;  this : ((c * vmN + n) * vmRBs role + i) * 3 + k < R * vmN * vmRBs role * 3
  rw [show ∀ n w rb, (((a * n + w) * rb + i) * 1 + 0) * 3 + k = a * (n * rb * 3) + ((w * rb + i) * 3 + k) by intros; /-> ⊢ (((a * n✝ + w✝) * rb✝ + i) * 1 + 0) * 3 + k = a * (n✝ * rb✝ * 3) + ((w✝ * rb✝ + i) * 3 + k) -/ ring]
  --> ⊢ Pk 1 (X (a * (R * vmN * vmRBs role * 3) + (((c * vmN + n) * vmRBs role + i) * 3 + k))) … …
  simp only [hX, hp, Pf.period, both, label, dv this, md this, six_eq hi hk two_pos, six_eq hi hk one_lt_two, dv hn, md hn,
    Nat.mul_lt_mul_of_pos_right ha w.pos, ↓reduceIte, Pk.pack]

def fly (T : N1) (k a x : ℕ) : ℕ :=
  let f i j := T (a * (10 * vmN * vmN) + i + x / j % 256)
  let g i := vmPM (x / 4 % 2) (p + 17179869184 * p) (f i 65536) (f i 256)
  vmMix (vmPM (x / 8 % 2) (2 * (p + 17179869184 * p)) (g (x / 17592186044416)) (g (x / 16777216 % 1048576))) (x % 4) k p

omit [Ctx] in
theorem fly_code {e s t a b c d x : ℕ} (h : e + 4 * s + 8 * t + 256 * a + 65536 * b + 16777216 * c + 17592186044416 * d = x)
    (g : e < 4 ∧ s < 2 ∧ t < 2 ∧ a < 256 ∧ b < 256 ∧ c < 1048576) :
    x % 4 = e ∧ x / 4 % 2 = s ∧ x / 8 % 2 = t ∧ x / 256 % 256 = a ∧ x / 65536 % 256 = b ∧ x / 16777216 % 1048576 = c ∧ x / 17592186044416 = d := by
  and_intros <;> omega

theorem fly_eq {d R f} (g : ℕ → ℕ → ℕ → ℕ → ℕ → 𝔽) {a h e k i j u v m n : ℕ} (hh : h < 5) (he : e < 4)
    (hi : i < m) (hj : j < m) (hu : u < n) (hv : v < n) (hm : m ≤ vmD) (hn : n ≤ vmD)
    (H : ∀ {i j u v}, i < m → j < m → u < n → v < n → ∀ e < 4, d (f e h (i * vmD + j) (u * vmD + v)) (a * R) = g e i j u v) :
    fly (twice R (pair d) (pairs f)) k a (vmFly h e i j u v) = mix k (fun e => pm (fun i j => pm (g e i j) u v) i j) e := by
  have L {m i j} (hm : m ≤ vmD) (hi : i < m) (hj : j < m) := ltN (hi.trans_le hm) (hj.trans_le hm)
  --> L : ∀ {m i j : ℕ}, m ≤ vmD → i < m → j < m → i * vmD + j < vmN
  have hb := (e + e / 2).mod_lt two_pos
  --> hb : (e + e / 2) % 2 < 2
  have C := fly_code (x := vmFly h e i j u v) (vmFly.eq_1 ..).symm ⟨he, by omega, by omega, by grw [L hn hu hv, N_lt]; /-> ⊢ 200 ≤ 256 -/ decide,
    by grw [L hn hv hu, N_lt]; decide, by grw [(L hm hi hj).le, N_lt.le, hb.le, hh.le]; /-> ⊢ ((2 * 5 + 5) * 200 + 200) * 200 < 1048576 -/ decide⟩
  --> C : vmFly h e i j u v % 4 = e ∧ vmFly h e i j u v / 4 % 2 = min (u - v) 1 ∧ vmFly h e i j u v / 8 % 2 = min (i - j) 1 ∧ vmFly h e i j u v / 256 % 256 = u * vmD + v ∧ vmFly h e i j u v / 65536 % 256 = v * vmD + u ∧ vmFly h e i j u v / 16777216 % 1048576 = (((e + e / 2) % 2 * 5 + h) * vmN + (i * vmD + j)) * vmN ∧ vmFly h e i j u v / 17592186044416 = (((e + e / 2) % 2 * 5 + h) * vmN + (j * vmD + i)) * vmN
  simp only [fly, C]; clear C
  refine Pk.mix ?_ he
  generalize (e + e / 2) % 2 = b at *
  --> b : ℕ;  hb : b < 2  ⊢ (long)
  have {i j u v} (hi : i < m) (hj : j < m) (hu : u < n) (hv : v < n) :
      Pk 1 (twice R (pair d) (pairs f) (a * (10 * vmN * vmN) + ((b * 5 + h) * vmN + (i * vmD + j)) * vmN + (u * vmD + v))) (g b i j u v) (g (3 - b) i j u v) := by
    have x := L hm hi hj; have y := L hn hu hv; have : _ < 10 * vmN * vmN := lt (lt (lt hb hh) x) y
    --> x : i * vmD + j < vmN;  y : u * vmD + v < vmN
    --> this : ((b * 5 + h) * vmN + (i * vmD + j)) * vmN + (u * vmD + v) < 10 * vmN * vmN
    rw [Nat.add_assoc, ← H hi hj hu hv _ (by omega), ← H hi hj hu hv _ (by omega)]
    --> ⊢ Pk 1 (twice R (pair d) (pairs f) (a * (10 * vmN * vmN) + (… + (u * vmD + v)))) ↑(d (f b h (i * vmD + j) (u * vmD + v)) (a * R)) ↑(d (f (3 - b) h (i * vmD + j) (u * vmD + v)) (a * R))
    ix [twice, pair, pairs, one_ne_zero, Pk.pack]
  have {i j} hi hj := (@this i j _ _ hi hj hv hu).pm u v (this hi hj hu hv) (Nat.one_mul _).symm
  --> this : ∀ {i j : ℕ}, i < m → j < m → Pk (1 + 1) (vmPM (min (u - v) 1) (p + 17179869184 * p) (twice R (pair d) (pairs f) (… + (v * vmD + u))) (twice R (pair d) (pairs f) (a * (10 * vmN * vmN) + ((b * 5 + h) * vmN + (i * vmD + j)) * vmN + (u * vmD + v)))) (g b i j v u + sg u v • g b i j u v) (g (3 - b) i j v u + sg u v • g (3 - b) i j u v)
  --> ⊢ (long)
  exact (this hj hi).pm i j (this hi hj) rfl

def inp (σ t n : ℕ) (X : Arr 𝔽) (a l u : ℕ) : 𝕁 := part (n + a + (𝔻).ty σ l + (𝔻).ty (1 - σ) u) (up t X a u l)

def RawOk (σ n f : ℕ) (X : Arr 𝔽) (prod : N2) : Prop := ∀ ⦃t i m h e y⦄, i < vmChi → m < vmL → h < 5 → e < 4 → y < vmN →
  hot prod (vmRow t i m) e (h % 3) (4 - h) (f % 2 * (16 * (vmRB * (5 * vmTY))) + y) =
    co (∑ j ∈ range vmChi, ten t i m j * toRaw σ (h / 3) (lab y) fun l => part (n + f + j + (𝔻).ty σ l) (X j l)) (4 * (h % 3) + e)

theorem charge_add {a e : ℕ} : jetCharge (a * 4 + e) = jetCharge e := by simp only [jetCharge, Nat.mul_add_mod']

variable {mu X T pl pt : N1} {d d₀ : N2} {P : N4} {I : ℕ → ℕ → ℕ → 𝕁} (hσ : σ < 2)

include hσ

theorem raw_ok [Jb] {sum wide prod n kd} (H : Sums 13 sum wide) (D : Dense 1 1 mu X d) (S : Prod (5 * vmTY) vmRB vmTY vmTY T (hot prod))
    (hm : mu = fun _ => 2 + σ % 2) (hX : X = simple (vmRBs 1) (vmTop jb 13 * 8) mu fun u x =>
      if x % 512 < vmL ∧ u / 4 % 2 < kd ∧ (n + u / 4 % 2 + u / 8 + vmTy (σ * 512 + x % 512) + Numerics.jetCharge u) % 2 = 0
      then sum 13 (u / 8) (x % 512) (4 * (x / 512) + u % 4) else 0)
    (hT : T = pack 5 vmTY kd fun v h y e i => if i < vmTop jb 13 then d (vmOne (mu 0 * 2560 + (h * 512 + lab y))) ((i * 2 + v) * 4 + e) else 0)
    (f : ℕ) (hf : f < 2) (hk : f < kd) : RawOk σ n f (sm 13) prod := by
  intro t i m h e y hi hl hh he hy
  --> t i m h e y : ℕ;  hi : i < vmChi;  hl : m < vmL;  hh : h < 5;  he : e < 4;  hy : y < vmN
  --> ⊢ ↑(hot prod (vmRow t i m) e (h % 3) (4 - h) (f % 2 * (16 * (vmRB * (5 * vmTY))) + y)) = co (∑ j ∈ range vmChi, ten t i m j * toRaw σ (h / 3) (lab y) fun l => part (n + f + j + 𝔻.ty σ l) (sm 13 j l)) (4 * (h % 3) + e)
  rw [Nat.mod_eq_of_lt hf]; subst hm
  --> D : Dense 1 1 (fun x => 2 + σ % 2) X d
  --> hX : X = simple (vmRBs 1) (vmTop jb 13 * 8) (fun x => 2 + σ % 2) …
  --> hT : T = pack 5 vmTY kd fun v h y e i => if i < vmTop jb 13 then d (vmOne ((fun x => 2 + σ % 2) 0 * 2560 + (h * 512 + lab y))) ((i * 2 + v) * 4 + e) else 0
  --> ⊢ ↑(hot prod (vmRow t i m) e (h % 3) (4 - h) (f * (16 * (vmRB * (5 * vmTY))) + y)) = …
  refine S.std hT _ hi hl hk he (hy.trans_le dims.TY) (by omega) fun j hj s hs e he => .inl ?_
  --> he✝ : e✝ < 4;  j : ℕ;  hj : j < vmChi;  s : ℕ;  hs : s ≤ h % 3
  --> ⊢ ↑(if j < vmTop jb 13 then d (vmOne ((fun x => 2 + σ % 2) 0 * 2560 + ((h - s) * 512 + lab y))) ((j * 2 + f) * 4 + e) else 0) = co (toRaw σ (h / 3) (lab y) …) (4 * (h % 3 - s) + e)
  obtain ⟨c, hc, h1, h2⟩ : ∃ c < 5, h - s = c ∧ h / 3 = c / 3 ∧ h % 3 - s = c % 3 := ⟨h - s, by clear * - hh hs; /-> ⊢ h - s < 5 ∧ h - s = h - s ∧ h / 3 = (h - s) / 3 ∧ h % 3 - s = (h - s) % 3 -/ omega⟩
  simp only [h1, h2]; clear h1 h2 hs; split_ifs with g; swap; /-> g : ¬j < vmTop jb 13  ⊢ ↑0 = co (toRaw σ (c / 3) (lab y) fun l => part (n + f + j + 𝔻.ty σ l) (sm 13 j l)) (4 * (c % 3) + e) -/ simp [toRaw, sm_top hj g, show ∀ n, part n (0 : 𝕁) = 0 from (partH · |>.map_zero)]
  --> g : j < vmTop jb 13
  --> ⊢ ↑(d (vmOne ((2 + σ % 2) * 2560 + (c * 512 + lab y))) ((j * 2 + f) * 4 + e)) = co (toRaw σ (c / 3) (lab y) …) (4 * (c % 3) + e)
  rw [D.simple hX 1 σ (by omega) ⟨hc, ?_, hσ, by simp [hσ], by simp⟩]
  --> ⊢ (app 1 σ c (lab y) fun x => if x % 512 < vmL ∧ ((j * 2 + f) * 4 + e) / 4 % 2 < kd ∧ (n + ((j * 2 + f) * 4 + e) / 4 % 2 + ((j * 2 + f) * 4 + e) / 8 + vmTy (σ * 512 + x % 512) + Numerics.jetCharge ((j * 2 + f) * 4 + e)) % 2 = 0 then sum 13 (((j * 2 + f) * 4 + e) / 8) (x % 512) (4 * (x / 512) + ((j * 2 + f) * 4 + e) % 4) else 0) = …
  · refine app1 hσ he hc fun l hl b hb => ?_
    --> l : ℕ;  hl : l < legs σ;  b : ℕ;  hb : b < 3
    --> ⊢ ↑(if (b * 512 + l) % 512 < vmL ∧ ((j * 2 + f) * 4 + e) / 4 % 2 < kd ∧ (… + vmTy (σ * 512 + (b * 512 + l) % 512) + …) % 2 = 0 then sum 13 (((j * 2 + f) * 4 + e) / 8) ((b * 512 + l) % 512) (4 * ((b * 512 + l) / 512) + ((j * 2 + f) * 4 + e) % 4) else 0) = co (part (n + f + j + 𝔻.ty σ l) (sm 13 j l)) (4 * b + e)
    replace hl := hl.trans_le (legs_le hσ); have := lt512 hl
    --> hl : l < vmL;  this : l < 512
    ix [hl, hk, vmTy_eq, charge_eq, charge_add, co_part, Nat.mul_comm 4, Nat.cast_ite, Nat.cast_zero, H.eq (a := 13) (by decide),
      show ((j * 2 + f) * 4 + e) / 8 = j by omega]
  --> ⊢ lab y < 512
  · rw [dims.N] at hy; have a := Nat.div_lt_of_lt_mul hy
    --> hy : y < vmD * vmD;  a : y / vmD < vmD
    exact (lt (a.trans dims.D_lt) ((y.mod_lt a.pos).trans dims.D_lt)).trans (by decide)

def TOk (σ na : ℕ) (I : ℕ → ℕ → ℕ → 𝕁) (d : N2) : Prop := ∀ ⦃a e h y x⦄, a < na → e < 4 → h < 5 → y < vmN → Ok y σ σ → x < 512 →
  d (vmPlan (4 + (1 - σ) % 2) (h * 512 + x) e y vmTT) (a * 4) = co (toRaw (1 - σ) (h / 3) x fun n => toRaw σ (h / 3) (lab y) (I a · n)) (4 * (h % 3) + e)

theorem stageT {n f X prod t g} (H : RawOk σ n f X prod) (D : Dense 2 vmTT mu T d)
    (ht : ∀ a < na, base t (g + a) % 6 < 2 ∧ t % 16 = t ∧ tensorDir (base t (g + a)) = 1 - σ) (hg : g + na ≤ vmChi) (hm : mu = fun _ => 4 + (1 - σ) % 2)
    (hp : pl = six (vmRBs 2) fun u i => let x := vmLab ((4 + (1 - σ) % 2) * 2048 + i)
      if x % 512 < vmL then vmJob (vmRow (t % 16) (g + u / 4) (x % 512)) (u % 4) (x / 512 % 3) (4 - x / 512) else 0)
    (hT : T = fun w => let y := w / 3 % vmTT; let o := w / 3 / vmTT
      let F c := opt prod (if o / vmRBs 2 < na * 4 ∧ Ok y σ σ then pl ((o * 3 + w % 3) * 2 + c) else 0) (f % 2 * (16 * (vmRB * (5 * vmTY))) + y)
      if o / vmRBs 2 < na * 4 then vmPack (F 0) (F 1) p BA else 0) :
    TOk σ na (fun a => inp σ t (n + f) X (g + a)) d := by
  intro a e h y x ha he hh hy ok hx; specialize ht a ha
  --> a : ℕ;  ht : base t (g + a) % 6 < 2 ∧ t % 16 = t ∧ tensorDir (base t (g + a)) = 1 - σ;  e h y x : ℕ
  --> ha : a < na;  he : e < 4;  hh : h < 5;  hy : y < vmN;  ok : Ok y σ σ;  hx : x < 512
  --> ⊢ ↑(d (vmPlan (4 + (1 - σ) % 2) (h * 512 + x) e y vmTT) (a * 4)) = co (toRaw (1 - σ) (h / 3) x fun n_1 => toRaw σ (h / 3) (lab y) fun x => … a x n_1) (4 * (h % 3) + e)
  have E ρ m : toRaw σ ρ (lab y) (inp σ t (n + f) X (g + a) · m) =
      ∑ j ∈ range vmChi, ten t (g + a) m j * toRaw σ ρ (lab y) fun l => part (n + f + j + (𝔻).ty σ l) (X j l) := by
    simp only [toRaw, inp, up, part_sum, mul_sum, sum_comm (t := range vmChi)]
    --> ⊢ ∑ y_1 ∈ range vmChi, ∑ x ∈ range (legs σ), Hat 0 σ ρ (lab y) x * part (n + f + (g + a) + 𝔻.ty σ x + 𝔻.ty (1 - σ) m) (ten t (g + a) m y_1 * X y_1 x) = ∑ x ∈ range vmChi, ∑ i ∈ range (legs σ), ten t (g + a) m x * (Hat 0 σ ρ (lab y) i * part (n + f + x + 𝔻.ty σ i) (X x i))
    exact sum_eq fun j _ => sum_eq fun l _ => by rw [part_T, mul_left_comm]; rw [ht.2.2]; clear * -; /-> j l : ℕ  ⊢ (g + a + 𝔻.ty (1 - σ) m + j + (n + f + j + 𝔻.ty σ l) + (n + f + (g + a) + 𝔻.ty σ l + 𝔻.ty (1 - σ) m)) % 2 = 0 -/ omega
  have hy' := hy.trans_le dims.TT
  --> hy' : y < vmTT
  rw [D.2 2 _ (fun x => if x % 512 < vmL then hot prod (vmRow t (g + a) (x % 512)) e (x / 512 % 3) (4 - x / 512) (f % 2 * (16 * (vmRB * (5 * vmTY))) + y) else 0)
    (congrFun hm _) rfl hy' (by grw [he, dims.TT_lt]; decide) ⟨hh, hx, ax_lt (σ := σ), by simp, by simp⟩ fun i _ k _ => by
      --> i : ℕ;  x✝¹ : i < vmRBs 2;  k : ℕ;  x✝ : k < 3  ⊢ (long)
      ix [hT, hp, six_eq, lt ha he, ok, ht.2.1]; convert Pk.pack using 2 <;> split <;> rfl]
  --> ⊢ (app 2 (1 - σ) h x fun x => if x % 512 < vmL then hot prod (vmRow t (g + a) (x % 512)) e (x / 512 % 3) (4 - x / 512) (f % 2 * (16 * (vmRB * (5 * vmTY))) + y) else 0) = …
  refine app2 ax_lt he hh (X := fun ρ m => toRaw σ ρ (lab y) (inp σ t (n + f) X (g + a) · m)) (fun m hm b hb => ?_) fun ρ m hm => ?_ <;> rw [E]
  --> m : ℕ;  hm : m < legs (1 - σ);  b : ℕ;  hb : b < 5
  --> ⊢ ↑(if (b * 512 + m) % 512 < vmL then hot prod (vmRow t (g + a) ((b * 512 + m) % 512)) e ((b * 512 + m) / 512 % 3) (4 - (b * 512 + m) / 512) … else 0) = co (∑ j ∈ range vmChi, ten t (g + a) m j * toRaw σ (b / 3) (lab y) fun l => part (n + f + j + 𝔻.ty σ l) (X j l)) (4 * (b % 3) + e)
  · replace hm := hm.trans_le (legs_le ax_lt)
    --> hm : m < vmL
    simp only [dv (lt512 hm), md (lt512 hm), hm, ↓reduceIte]; /-> ⊢ ↑(hot prod (vmRow t (g + a) m) e (b % 3) (4 - b) …) = … -/ exact H (by omega) hm hb he hy
  --> ρ m : ℕ;  hm : ¬2 * m < legs (1 - σ)
  --> ⊢ co (∑ j ∈ range vmChi, ten t (g + a) m j * toRaw σ ρ (lab y) fun l => part (n + f + j + 𝔻.ty σ l) (X j l)) (4 * 0 + e) = 0
  · rw [co_sum]; /-> ⊢ ∑ i ∈ range vmChi, co (ten t (g + a) m i * toRaw σ ρ (lab y) fun l => part (n + f + i + 𝔻.ty σ l) (X i l)) (4 * 0 + e) = 0 -/ exact sum_zero fun _ _ => T_nil_mul ht.1 (ht.2.2 ▸ hm) he _

def XOk (σ na : ℕ) (I : ℕ → ℕ → ℕ → 𝕁) (f : N2) : Prop := ∀ ⦃a h e k l u r d⦄, a < na → h < 5 → e < 2 → k < 2 →
  l < bondD σ → u < bondD (1 - σ) → r < bondD σ → d < bondD (1 - σ) →
    f (vmPlan (6 + σ % 2) (e * 512 + (r * 16 + d)) ((h * 2 + k) * vmN + (l * vmD + u)) 0 1) (a * (10 * vmN)) = ef (hubK 𝔻 σ (h / 3) (I a) l u r d) (h % 3) (e + k * 2)

theorem stageX (H : TOk σ na I d₀) (D : Dense 3 1 mu X d) (hP : P = pair d₀) (hm : mu = fun _ => 6 + σ % 2) (hT : T = twice 4 P pt)
    (ht : pt = pairs fun e h y x => if Ok y σ σ then vmPlan (4 + (1 - σ) % 2) (h * 512 + lab x) e y vmTT else 0)
    (hX : X = period 10 (vmRBs 3) na pl (both (fly T 2))) (hp : pl = label (vmRBs 3) (6 + σ % 2) fun v n x =>
      if x % 512 < 256 then vmFly (v / 2) (x / 512 + v % 2 * 2) (x / 16 % 16) (n / vmD) (x % 16) (n % vmD) else 0) :
    XOk σ na I d := by
  intro a h e k l' u' r d ha hh he hk hl' hu' hr hd
  --> D : Dense 3 1 mu X d✝;  a h e k l' u' r d : ℕ;  ha : a < na;  hh : h < 5;  he : e < 2;  hk : k < 2
  --> hl' : l' < bondD σ;  hu' : u' < bondD (1 - σ);  hr : r < bondD σ;  hd : d < bondD (1 - σ)
  --> ⊢ ↑(d✝ (vmPlan (6 + σ % 2) (e * 512 + (r * 16 + d)) ((h * 2 + k) * vmN + (l' * vmD + u')) 0 1) (a * (10 * vmN))) = ef (hubK 𝔻 σ (h / 3) (I a) l' u' r d) (h % 3) (e + k * 2)
  have B := bounds hσ
  --> B : bondD σ ≤ vmD ∧ bondD (1 - σ) ≤ vmD ∧ vmD < 16
  have hn := @ltN _ l' u' (by omega) (by omega); subst hP
  --> hn : l' * vmD + u' < vmN;  hT : T = twice 4 (pair d₀) pt
  rw [D.period _ hm hX hp 3 σ ha (by omega) hn rfl (lt (by omega) hn) (by omega)]
  --> ⊢ (app 3 σ e (r * 16 + d) fun x => fly T 2 a (if x % 512 < 256 then vmFly ((h * 2 + k) / 2) (x / 512 + (h * 2 + k) % 2 * 2) (x / 16 % 16) ((l' * vmD + u') / vmD) (x % 16) ((l' * vmD + u') % vmD) else 0)) = …
  have := fun f => app3 (f := f) hσ two_pos he hr hd
  --> this : ∀ (f : ℕ → ℕ), app 3 σ (0 * 2 + e) (r * 16 + d) f = ∑ l ∈ range (bondD σ), ∑ u ∈ range (bondD (1 - σ)), (Data.turn σ 𝔻.A l u r d * ↑(f (e * 512 + (l * 16 + u))) + ↑e * ((-1) ^ 0 * Data.turn σ 𝔻.B l u r d) * ↑(f (0 * 512 + (l * 16 + u))))
  simp only [zero_mul, zero_add, pow_zero, one_mul] at this
  --> this : ∀ (f : ℕ → ℕ), app 3 σ e (r * 16 + d) f = ∑ x ∈ range (bondD σ), ∑ x_1 ∈ range (bondD (1 - σ)), (Data.turn σ 𝔻.A x x_1 r d * ↑(f (e * 512 + (x * 16 + x_1))) + ↑e * Data.turn σ 𝔻.B x x_1 r d * ↑(f (x * 16 + x_1)))
  simp only [this, hubK, ef_sum]; refine sum_eq fun l hl => sum_eq fun u hu => ?_
  --> l : ℕ;  hl : l < bondD σ;  u : ℕ;  hu : u < bondD (1 - σ)  ⊢ (long)
  suffices G : ∀ e < 2, let x := e * 512 + (l * 16 + u); let v := h * 2 + k; let n := l' * vmD + u'
      fly T 2 a (if x % 512 < 256 then vmFly (v / 2) (x / 512 + v % 2 * 2) (x / 16 % 16) (n / vmD) (x % 16) (n % vmD) else 0) =
      ef (hubW 𝔻 σ (h / 3) (I a) l l' u u') (h % 3) (e + k * 2) by
    --> G : ∀ e < 2, let x := e * 512 + (l * 16 + u); let v := h * 2 + k; let n := l' * vmD + u'; ↑(fly T 2 a (if x % 512 < 256 then vmFly (v / 2) (x / 512 + v % 2 * 2) (x / 16 % 16) (n / vmD) (x % 16) (n % vmD) else 0)) = ef (hubW 𝔻 σ (h / 3) (I a) l l' u u') (h % 3) (e + k * 2)
    --> ⊢ (long)
    rw [ef_ket (hn := h.mod_lt three_pos) (he := he) (hk := hk), ← G e he, ← G 0 two_pos, zero_mul, zero_add]
  intro e he
  --> he✝ : e✝ < 2
  --> this : ∀ (f : ℕ → ℕ), app 3 σ e✝ (r * 16 + d) f = ∑ x ∈ range (bondD σ), ∑ x_1 ∈ range (bondD (1 - σ)), (Data.turn σ 𝔻.A x x_1 r d * ↑(f (e✝ * 512 + (x * 16 + x_1))) + ↑e✝ * Data.turn σ 𝔻.B x x_1 r d * ↑(f (x * 16 + x_1)))
  ix [hT, ht, if_pos, show (e * 512 + (l * 16 + u)) / 16 % 16 = l ∧ (e * 512 + (l * 16 + u)) % 16 = u by omega]
  --> ⊢ ↑(fly (twice 4 (pair d₀) (pairs fun e h y x => if Ok y σ σ then vmPlan (4 + (1 - σ) % 2) (h * 512 + lab x) e y vmTT else 0)) 2 a (vmFly h (e + k * 2) l l' u u')) = …
  rw [fly_eq _ hh (by omega) hl hl' hu hu' B.1 B.2.1 fun {i j u v} hi hj hu hv e he =>
    have ok : Ok (i * vmD + j) σ σ := by ix [Ok, hi, hj]
    .trans (by ix [ok, lab]) (H (x := u * 16 + v) ha he hh (ltN (by omega) (by omega)) ok (by omega))]
  --> ⊢ mix 2 (fun e => pm (fun i j => pm (fun {u v} => co (toRaw (1 - σ) (h / 3) (u * 16 + v) fun n => toRaw σ (h / 3) (lab (i * vmD + j)) fun x => I a x n) (4 * (h % 3) + e)) u u') l l') (e + k * 2) = …
  simp only [← co_pm, pm_toRaw ax_lt _ hu hu', pm_sum, mul_pm, hubW, D_eq, legs_def, ← pm_toRaw hσ _ hl hl', ef]
  --> ⊢ mix 2 (fun e => co (∑ x ∈ range (legs (1 - σ)), ser (𝔻.H 0 (1 - σ) (h / 3) u u' x) * pm (fun i j => toRaw σ (h / 3) (lab (i * vmD + j)) fun x_1 => I a x_1 x) l l') (4 * (h % 3) + e)) (e + k * 2) = mix 2 (fun e => co (∑ x ∈ range (legs (1 - σ)), ser (𝔻.H 0 (1 - σ) (h / 3) u u' x) * pm (fun i j => toRaw σ (h / 3) (i * 16 + j) fun m => I a m x) l l') (4 * (h % 3) + e)) (e + k * 2)
  ix [pm, lab]

def KOk (σ na : ℕ) (I : ℕ → ℕ → ℕ → 𝕁) (f : N2) : Prop := ∀ ⦃a h e k l u r d⦄, a < na → h < 5 → e < 2 → k < 2 →
  l < bondD σ → u < bondD (1 - σ) → r < bondD σ → d < bondD (1 - σ) →
    f (vmPlan (6 + σ % 2) ((h / 3 * 2 + k) * 512 + (r * 16 + d)) ((h * 2 + e) * vmN + (l * vmD + u)) 0 1) (a * (10 * vmN)) = ef (hubB 𝔻 σ (h / 3) (I a) u d l r) (h % 3) (e + k * 2)

omit hσ in
theorem unlab_eq {e l u : ℕ} (hl : l < 16) (hu : u < 16) : unlab (e * 512 + (l * 16 + u)) = l * vmD + u :=
  congrArg₂ (· * _ + ·) (by omega) (by omega)

theorem stageK (H : XOk σ na I d₀) (D : Dense 3 1 mu X d) (hP : P = pair d₀) (hm : mu = fun _ => 6 + σ % 2)
    (hX : X = period 10 (vmRBs 3) na pl fun a x y => P x (a * (10 * vmN)) y (a * (10 * vmN))) (hp : pl = label (vmRBs 3) (6 + σ % 2) fun v n x =>
      if x % 512 < 256 ∧ Ok n σ (1 - σ) then vmPlan (6 + σ % 2) (v % 2 * 512 + lab n) ((v / 2 * 2 + x / 512) * vmN + unlab x) 0 1 else 0) : KOk σ na I d := by
  intro a h e k l' u' r d ha hh he hk hl' hu' hr hd
  --> D : Dense 3 1 mu X d✝;  a h e k l' u' r d : ℕ;  ha : a < na;  hh : h < 5;  he : e < 2;  hk : k < 2
  --> hl' : l' < bondD σ;  hu' : u' < bondD (1 - σ);  hr : r < bondD σ;  hd : d < bondD (1 - σ)
  --> ⊢ ↑(d✝ (vmPlan (6 + σ % 2) ((h / 3 * 2 + k) * 512 + (r * 16 + d)) ((h * 2 + e) * vmN + (l' * vmD + u')) 0 1) (a * (10 * vmN))) = ef (hubB 𝔻 σ (h / 3) (I a) u' d l' r) (h % 3) (e + k * 2)
  have B := bounds hσ
  --> B : bondD σ ≤ vmD ∧ bondD (1 - σ) ≤ vmD ∧ vmD < 16
  have hn := @ltN _ l' u' (by omega) (by omega); subst hP
  --> hn : l' * vmD + u' < vmN
  --> hX : X = period 10 (vmRBs 3) na pl fun a x y => pair d₀ x (a * (10 * vmN)) y (a * (10 * vmN))
  rw [D.period (fun a x => d₀ x (a * (10 * vmN))) hm hX hp 3 σ ha (by omega) hn rfl (lt (by omega) hn) (by omega), app3 hσ (by omega) hk hr hd]
  simp only [hubB, ef_sum]; refine sum_eq fun l hl => sum_eq fun u hu => ?_
  --> l : ℕ;  hl : l < bondD σ;  u : ℕ;  hu : u < bondD (1 - σ)  ⊢ (long)
  ix [ef_bra, Ok, hl', hu', unlab_eq, lab, if_pos, H ha hh he]

def HubOk (σ J na n : ℕ) (I : ℕ → ℕ → ℕ → 𝕁) (f : N2) : Prop := (∀ u, f 0 u = 0) ∧ ∀ ⦃a h e d d' m u v⦄, a < na → h < 5 → e < 4 →
  d < bondD (1 - σ) → d' < bondD (1 - σ) → m < 512 → v ≤ d * vmD + d' → u + v = (a * 4 + e) * vmN + (d * vmD + d') →
    f (vmPlan n (h * 512 + m) v 0 1) u = co (Jet.const (2 : 𝔽) * pm (hubN 𝔻 σ J (I a) m (h / 3)) d d') (4 * (h % 3) + e)

theorem stageZ {n} (J : ℕ) (H : KOk σ na I d₀) (D : Dense 4 1 mu X d) (hP : P = pair d₀) (hm : mu = fun _ => n) (hT : T = twice (10 * vmN) P pt)
    (ht : pt = pairs fun e h y x => if Ok y (1 - σ) (1 - σ) ∧ Ok x σ σ then
      vmPlan (6 + σ % 2) ((h / 3 * 2 + e / 2) * 512 + (x % vmD * 16 + y % vmD)) ((h * 2 + e % 2) * vmN + (x / vmD * vmD + y / vmD)) 0 1 else 0)
    (hX : X = period 4 (vmRBs 4) na pl (both (fly T 1))) (hp : pl = label (vmRBs 4) n fun v y x =>
      if x % 512 < 256 then vmFly (x / 512) v (y / vmD) (y % vmD) (x / 16 % 16) (x % 16) else 0)
    (hz : n = (3 + (J + 1)) * 2 + σ % 2) (hJ : J < 2 := by decide) : HubOk σ J na n I d := by
  refine ⟨D.1, fun a h e d d' m u v ha hh he hd hd' hl hv hu => ?_⟩
  --> D : Dense 4 1 mu X d✝;  a h e d d' m u v : ℕ;  ha : a < na;  hh : h < 5;  he : e < 4
  --> hd : d < bondD (1 - σ);  hd' : d' < bondD (1 - σ);  hl : m < 512;  hv : v ≤ d * vmD + d'
  --> hu : u + v = (a * 4 + e) * vmN + (d * vmD + d')
  --> ⊢ ↑(d✝ (vmPlan n (h * 512 + m) v 0 1) u) = co (Jet.const 2 * pm (hubN 𝔻 σ J (I a) m (h / 3)) d d') (4 * (h % 3) + e)
  have B := bounds hσ; have hn := @ltN _ d d' (by omega) (by omega); subst hP
  --> B : bondD σ ≤ vmD ∧ bondD (1 - σ) ≤ vmD ∧ vmD < 16;  hn : d * vmD + d' < vmN
  --> hT : T = twice (10 * vmN) (pair d₀) pt
  rw [D.period _ hm hX hp (4 + J) σ ha he hn (by rw [hu]; ring) (by omega) (by omega),
    app4 hσ he hJ hh (X := fun ρ r r' => Jet.const 2 * pm (hubB 𝔻 σ ρ (I a) · · r r') d d') fun r hr r' hr' b hb => ?_]
  --> ⊢ co (𝔻.raw J σ (h / 3) m fun r r' => Jet.const 2 * pm (fun x1 x2 => hubB 𝔻 σ (h / 3) (I a) x1 x2 r r') d d') (4 * (h % 3) + e) = …
  · simp only [raw_mul, pm, hubN]; /-> ⊢ co (Jet.const 2 * 𝔻.raw J σ (h / 3) m fun i j => hubB 𝔻 σ (h / 3) (I a) d' d i j + sg d d' • hubB 𝔻 σ (h / 3) (I a) d d' i j) (4 * (h % 3) + e) = co (Jet.const 2 * (𝔻.raw J σ (h / 3) m (hubB 𝔻 σ (h / 3) (I a) d' d) + sg d d' • 𝔻.raw J σ (h / 3) m (hubB 𝔻 σ (h / 3) (I a) d d'))) (4 * (h % 3) + e) -/ simp only [Data.raw, mul_add, sum_add_distrib, smul_sum, mul_smul_comm _ (ser _)]
  --> r : ℕ;  hr : r < bondD σ;  r' : ℕ;  hr' : r' < bondD σ;  b : ℕ;  hb : b < 5
  --> ⊢ ↑(fly T 1 a (if (b * 512 + (r * 16 + r')) % 512 < 256 then vmFly ((b * 512 + (r * 16 + r')) / 512) e ((d * vmD + d') / vmD) ((d * vmD + d') % vmD) ((b * 512 + (r * 16 + r')) / 16 % 16) ((b * 512 + (r * 16 + r')) % 16) else 0)) = co (pm (fun r r' => Jet.const 2 * pm (fun x1 x2 => hubB 𝔻 σ (b / 3) (I a) x1 x2 r r') d d') r r') (4 * (b % 3) + e)
  ix [hT, ht, if_pos, show (b * 512 + (r * 16 + r')) / 16 % 16 = r ∧ (b * 512 + (r * 16 + r')) % 16 = r' by omega]
  --> ⊢ ↑(fly (twice (10 * vmN) (pair d₀) (pairs fun e h y x => if Ok y (1 - σ) (1 - σ) ∧ Ok x σ σ then vmPlan (6 + σ % 2) ((h / 3 * 2 + e / 2) * 512 + (x % vmD * 16 + y % vmD)) ((h * 2 + e % 2) * vmN + (x / vmD * vmD + y / vmD)) 0 1 else 0)) 1 a (vmFly b e d d' r r')) = …
  rw [fly_eq (fun e i j u v => ef (hubB 𝔻 σ (b / 3) (I a) i j u v) (b % 3) e) hb he hd hd' hr hr' B.2.1 B.1 fun hi hj hu hv e he => by
    --> he✝ : e✝ < 4;  hu✝ : u + v = (a * 4 + e✝) * vmN + (d * vmD + d');  hi : i✝ < bondD (1 - σ)
    --> hj : j✝ < bondD (1 - σ);  hu : u✝ < bondD σ;  hv : v✝ < bondD σ
    --> ⊢ ↑(d₀ (if Ok (i✝ * vmD + j✝) (1 - σ) (1 - σ) ∧ Ok (u✝ * vmD + v✝) σ σ then vmPlan (6 + σ % 2) ((b / 3 * 2 + e / 2) * 512 + ((u✝ * vmD + v✝) % vmD * 16 + (i✝ * vmD + j✝) % vmD)) ((b * 2 + e % 2) * vmN + ((u✝ * vmD + v✝) / vmD * vmD + (i✝ * vmD + j✝) / vmD)) 0 1 else 0) (a * (10 * vmN))) = ef (hubB 𝔻 σ (b / 3) (I a) i✝ j✝ u✝ v✝) (b % 3) e
    ix [Ok, hi, hj, hu, hv, H ha hb, Nat.mod_add_div']]
  --> ⊢ mix 1 (fun e => pm (fun i j => pm (fun u v => ef (hubB 𝔻 σ (b / 3) (I a) i j u v) (b % 3) e) r r') d d') e = …
  simp only [← ef_pm, mix_ef _ he, ← co_const_mul]
  --> ⊢ co (Jet.const 2 * pm (fun i j => pm (hubB 𝔻 σ (b / 3) (I a) i j) r r') d d') (4 * (b % 3) + e) = …
  congr 1; simp only [pm, zsmul_eq_mul]; /-> ⊢ Jet.const 2 * (hubB 𝔻 σ (b / 3) (I a) d' d r' r + ↑(sg r r') * hubB 𝔻 σ (b / 3) (I a) d' d r r' + ↑(sg d d') * (hubB 𝔻 σ (b / 3) (I a) d d' r' r + ↑(sg r r') * hubB 𝔻 σ (b / 3) (I a) d d' r r')) = Jet.const 2 * (hubB 𝔻 σ (b / 3) (I a) d' d r' r + ↑(sg d d') * hubB 𝔻 σ (b / 3) (I a) d d' r' r) + ↑(sg r r') * (Jet.const 2 * (hubB 𝔻 σ (b / 3) (I a) d' d r r' + ↑(sg d d') * hubB 𝔻 σ (b / 3) (I a) d d' r r')) -/ ring

end

end VM.Pf
end

section -- VM.Row
namespace VM.Pf

open CT Finset Numerics

noncomputable section
set_option maxHeartbeats 300000
attribute [-simp] CharP.cast_eq_zero
attribute [local simp] ZMod.natCast_self
set_option allowUnsafeReducibility true in
attribute [local reducible] job

variable [Ctx] [Jb] {mu X T pw pa pl : N1} {d d₀ prod : N2} {P : N4} {σ na : ℕ} {I : ℕ → ℕ → ℕ → 𝕁}

def side : ℕ := if jobInt jb 0 = 2 then 1 - jobInt jb 1 else jobInt jb 1
def mz : ℕ := (3 + jobInt jb 0) * 2 + side % 2
def count (n : ℕ) : ℕ := if jobInt jb 0 = 1 then jobInt jb n else 0

theorem side_lt : side < 2 := by rw [side]; split; /-> h✝ : jobInt jb 0 = 2  ⊢ 1 - jobInt jb 1 < 2 -/ exacts [ax_lt, jobOk.side]

theorem t₁_ok (h : jobInt jb 0 ≠ 0) :
    (jobInt jb 3 % 6 < 2 ∧ jobInt jb 3 < 12 ∧ tensorDir (jobInt jb 3) = 1 - side) ∧ jobInt jb 4 ≤ vmChi := by
  have : tensorDir (jobInt jb 3) < 2 := by rw [tensorDir]; /-> ⊢ (if jobInt jb 3 / 2 = 3 ∨ jobInt jb 3 / 2 = 5 then jobInt jb 3 % 2 else 1 - jobInt jb 3 % 2) < 2 -/ split <;> omega
  have := jobOk.t₁.resolve_left h; have := jobOk.side; rw [side]; /-> this✝ : jobInt jb 0 < 3 ∧ jobInt jb 3 % 6 < 2 ∧ jobInt jb 3 < 8 ∧ (tensorDir (jobInt jb 3) + jobInt jb 0 + jobInt jb 1) % 2 = 0 ∧ jobInt jb 4 ≤ vmChi;  this : jobInt jb 1 < 2  ⊢ (jobInt jb 3 % 6 < 2 ∧ jobInt jb 3 < 12 ∧ tensorDir (jobInt jb 3) = 1 - if jobInt jb 0 = 2 then 1 - jobInt jb 1 else jobInt jb 1) ∧ jobInt jb 4 ≤ vmChi -/ split <;> omega

theorem t₁_row {n} (h : jobInt jb 0 ≠ 0) (a) (_ : a < n) : let t := jobInt jb 3; base t (0 + a) % 6 < 2 ∧ t % 16 = t ∧ tensorDir (base t (0 + a)) = 1 - side := by
  have := (t₁_ok h).1; simp only [real this.2.1]; /-> this : jobInt jb 3 % 6 < 2 ∧ jobInt jb 3 < 12 ∧ tensorDir (jobInt jb 3) = 1 - side  ⊢ jobInt jb 3 % 6 < 2 ∧ jobInt jb 3 % 16 = jobInt jb 3 ∧ tensorDir (jobInt jb 3) = 1 - side -/ omega

theorem count_le (c : jobInt jb 0 = 1) : 0 + count 4 ≤ vmChi := by simpa [count, c] using (t₁_ok (by omega)).2

theorem hubN_nil {I r e d d'} (hσ : σ < 2) (he : e < 4) (hr : r < legs σ) (h : ¬2 * r < legs σ) : co (hubN 𝔻 σ 0 I r 0 d d') (4 * 0 + e) = 0 := by
  simp only [hubN, Data.raw, co_sum, co_ser _ _ three_pos he]; refine sum_zero fun i hi => sum_zero fun j hj => ?_
  --> i : ℕ;  hi : i < 𝔻.D σ;  j : ℕ;  hj : j < 𝔻.D σ
  --> ⊢ ∑ s ∈ range (0 + 1), 𝔻.H 0 σ 0 i j r (0 - s) * co (hubB 𝔻 σ 0 I d d' i j) (4 * s + e) = 0
  have := (MATH.Store.nilH 0 two_pos σ hσ i hi j hj r hr).resolve_left (by rwa [← ty_eq, nil_iff])
  --> this : valOf (wordH 0 σ 0 0 i j r) = 0
  have : wordH 0 σ 0 0 i j r = 9223372036854775808 := by rw [valOf, wordUnit] at this; rify; norm_num at this; /-> this : ↑(wordH 0 σ 0 0 i j r) * (1 / 36028797018963968) - 256 = 0  ⊢ ↑(wordH 0 σ 0 0 i j r) = 9223372036854775808 -/ linarith
  simp [data, this, res_zero]

theorem app6_zero {r o s m f} (hm : m < vmL) (h : 6 ≤ r ∧ (𝔻).ty o m % 2 ≠ r % 2) : app r o s m f = 0 := by
  simp [app, vmCoef, vmTy_eq hm, h.2, show r ≠ 0 ∧ r ≠ 1 ∧ r ≠ 2 ∧ r ≠ 3 ∧ ¬r < 6 by omega]

def rowN (σ na : ℕ) (I : ℕ → ℕ → ℕ → 𝕁) (j r ρ d d' : ℕ) : 𝕁 := (if j < na then 1 else 0) * hubN 𝔻 σ 0 (I j) r ρ d d'

def cell (T : N1) (b a : ℕ) : 𝔽 := let X k := T (b + vmTag a % 65536 + k * vmTW); blk SS X a 0 - own X 0

def kerW (T : N1) (a b n : ℕ) : ℕ := vmFold (∑ l ∈ range 32, let i := vmTag (vmSure a vmCapSS + (31 - l)) % 65536
  let f k c := vmW (SS (vmSure (3 * a) vmTopSS + (3 * (31 - l) + k)) + T (vmSure (b + k * vmTW) (c * vmTW) + i))
  if 31 - l < n then f 0 1 + f 1 2 + f 2 3 + (p - (∑ k ∈ range 3, vmW (T (vmSure (b + 0 * vmTW) (1 * vmTW) + i + k * vmTW))) % p) % 4294967296 else 0) FO

theorem kerW_eq {a b n} : kerW T a b n = ∑ i ∈ range (min n 32), cell T b (a + i) := by
  rw [kerW, fold_eq, Nat.cast_sum, ← sum_range_reflect, sum_pad 32 (min_le_right ..)]; refine sum_eq fun i hi => ?_
  --> i : ℕ;  hi : i < 32
  --> ⊢ ↑(have i_1 := vmTag (vmSure a vmCapSS + (31 - (32 - 1 - i))) % 65536; have f := fun k c => vmW (SS (vmSure (3 * a) vmTopSS + (3 * (31 - (32 - 1 - i)) + k)) + T (vmSure (b + k * vmTW) (c * vmTW) + i_1)); if 31 - (32 - 1 - i) < n then f 0 1 + f 1 2 + f 2 3 + (p - (∑ k ∈ range 3, vmW (T (vmSure (b + 0 * vmTW) (1 * vmTW) + i_1 + k * vmTW))) % p) % 4294967296 else 0) = if i < min n 32 then cell T b (a + i) else 0
  simp only [show 31 - (32 - 1 - i) = i by omega, lt_min_iff, hi, and_true, sure_eq, Nat.mod_eq_of_lt (Nat.sub_lt_of_lt (hp.trans (by decide : _ < 4294967296)))]
  --> ⊢ ↑(if i < n then vmW (SS (3 * a + (3 * i + 0)) + T (b + 0 * vmTW + vmTag (a + i) % 65536)) + vmW (SS (3 * a + (3 * i + 1)) + T (b + 1 * vmTW + vmTag (a + i) % 65536)) + vmW (SS (3 * a + (3 * i + 2)) + T (b + 2 * vmTW + vmTag (a + i) % 65536)) + (p - (∑ x ∈ range 3, vmW (T (b + 0 * vmTW + vmTag (a + i) % 65536 + x * vmTW))) % p) else 0) = if i < n then cell T b (a + i) else 0
  split; swap; /-> h✝ : ¬i < n  ⊢ ↑0 = 0 -/ simp
  --> h✝ : i < n  ⊢ ↑(… + …) = cell T b (a + i)
  rw [Nat.cast_add, sub_eq]; simp only [cell, blk, own, sum_range_succ, sum_range_zero, Nat.cast_add]; ring_nf

def Tile (T : N1) (x l : ℕ) (F : ℕ → 𝔽) : Prop := ∀ q < 4, ∀ b < vmRW * 4, XBlk (fun k => T (x + vmSpot l q b + k * vmTW)) 0 b fun j => F (j * 4 + q)

def Span (T : N1) (x u v : ℕ) (c : 𝔽) : Prop := ∃ n, v = u + n ∧ ∑ b ∈ range n, (cell T x (u + b) - own SS (u + b)) = c

theorem Tile.span {t i m k l x F} (L : Tile T x l F) (H : vmGap t i m k l = 0) (hi : i < vmChi) (hm : m < vmL) (hk : k < 12) :
    Span T x (vmCut (vmLine t i k + m)) (vmCut (vmLine t i k + (m + 1))) (∑ j ∈ range vmChi, co (ten t i m j) k * F j) := by
  obtain ⟨e, h1, h2, h3⟩ := by_contra fun h => one_ne_zero ((if_neg h).symm.trans H)
  --> e : vmCut (vmLine t i k + (m + 1)) = vmCut (vmLine t i k + m) + if vmDesc (12 * vmRow t i m + k) = 0 then 0 else vmDesc (12 * vmRow t i m + k) / 72057594037927936 + 1
  --> h1 : vmDesc (12 * vmRow t i m + k) = 0 ∨ vmDesc (12 * vmRow t i m + k) % 4294967296 = vmCut (vmLine t i k + m)
  --> h2 : (if vmDesc (12 * vmRow t i m + k) = 0 then 0 else vmDesc (12 * vmRow t i m + k) / 72057594037927936 + 1) ≤ vmRW * 4
  --> h3 : (∑ b ∈ range (if vmDesc (12 * vmRow t i m + k) = 0 then 0 else vmDesc (12 * vmRow t i m + k) / 72057594037927936 + 1), if vmTag (vmCut (vmLine t i k + m) + b) % 65536 = vmSpot l (vmDesc (12 * vmRow t i m + k) / 4294967296 % 4) b then 0 else 1) = 0
  refine ⟨_, e, ?_⟩; clear e H
  --> ⊢ ∑ b ∈ range (if vmDesc (12 * vmRow t i m + k) = 0 then 0 else vmDesc (12 * vmRow t i m + k) / 72057594037927936 + 1), (cell T x (vmCut (vmLine t i k + m) + b) - own SS (vmCut (vmLine t i k + m) + b)) = ∑ j ∈ range vmChi, co (ten t i m j) k * F j
  by_cases h : vmDesc (12 * vmRow t i m + k) = 0; /-> h : vmDesc (12 * vmRow t i m + k) = 0 -/ simp [h, co_ten hk, desc_zero hi hm hk h]
  --> h : ¬vmDesc (12 * vmRow t i m + k) = 0
  obtain ⟨⟨g1, g2, g3⟩, hS⟩ := desc_ok hi hm hk rfl h
  --> hS : ∀ b < vmDesc (12 * vmRow t i m + k) / 72057594037927936 + 1, SBlk SS (vmDesc (12 * vmRow t i m + k) % 4294967296 + b) b fun j => if j < vmLen t i m k then ↑(entry t i m k j) else 0
  --> g1 : 0 < vmLen t i m k
  --> g2 : vmDesc (12 * vmRow t i m + k) / 72057594037927936 = (vmLen t i m k - 1) / 6
  --> g3 : vmDesc (12 * vmRow t i m + k) / 4294967296 % 4 = colCharge (base t i) i m k
  simp only [h, ↓reduceIte, false_or, g3, sum_eq_zero_iff, mem_range, ite_eq_left_iff, one_ne_zero, imp_false, not_not] at h1 h2 h3 ⊢
  --> h1 : vmDesc (12 * vmRow t i m + k) % 4294967296 = vmCut (vmLine t i k + m)
  --> h2 : vmDesc (12 * vmRow t i m + k) / 72057594037927936 + 1 ≤ vmRW * 4
  --> h3 : ∀ i_1 < …, vmTag (vmCut (vmLine t i k + m) + i_1) % 65536 = vmSpot l (colCharge (base t i) i m k) i_1
  --> ⊢ ∑ x_1 ∈ range (… + 1), (cell T x (vmCut (vmLine t i k + m) + x_1) - own SS (vmCut (vmLine t i k + m) + x_1)) = …
  rw [← row_sum F hk (n := (vmDesc (12 * vmRow t i m + k) / 72057594037927936 + 1) * 6) (by clear * - g2; omega), sum_mul_range]
  --> ⊢ … = ∑ i_1 ∈ range (vmDesc (12 * vmRow t i m + k) / 72057594037927936 + 1), ∑ j ∈ range 6, (if i_1 * 6 + j < vmLen t i m k then ↑(entry t i m k (i_1 * 6 + j)) else 0) * F ((i_1 * 6 + j) * 4 + colCharge (base t i) i m k)
  refine sum_eq fun b hb => ?_
  --> b : ℕ;  hb : b < vmDesc (12 * vmRow t i m + k) / 72057594037927936 + 1
  --> ⊢ cell T x (vmCut (vmLine t i k + m) + b) - own SS (vmCut (vmLine t i k + m) + b) = ∑ j ∈ range 6, (if b * 6 + j < vmLen t i m k then ↑(entry t i m k (b * 6 + j)) else 0) * F ((b * 6 + j) * 4 + colCharge (base t i) i m k)
  rw [cell, h3 b hb, ← h1, blk_eq (hS b hb) (L _ (g3 ▸ Nat.mod_lt _ four_pos) b (hb.trans_le h2))]; ring

theorem Span.join {x n} (a : N1) {g : ℕ → 𝔽} (H : ∀ l < n, Span T x (a l) (a (l + 1)) (g l)) : Span T x (a 0) (a n) (∑ l ∈ range n, g l) := by
  induction n with
  --> H : ∀ l < 0, Span T x (a l) (a (l + 1)) (g l)  ⊢ Span T x (a 0) (a 0) (∑ l ∈ range 0, g l)
  | zero => exact ⟨0, rfl, rfl⟩
  | succ n ih =>
    --> ih : (∀ l < n, Span T x (a l) (a (l + 1)) (g l)) → Span T x (a 0) (a n) (∑ l ∈ range n, g l)
    --> H : ∀ l < n + 1, Span T x (a l) (a (l + 1)) (g l)
    --> ⊢ Span T x (a 0) (a (n + 1)) (∑ l ∈ range (n + 1), g l)
    obtain ⟨⟨u, h1, h2⟩, v, h3, h4⟩ := (Nat.forall_lt_succ_right.1 H).imp_left ih
    --> u : ℕ;  h1 : a n = a 0 + u
    --> h2 : ∑ b ∈ range u, (cell T x (a 0 + b) - own SS (a 0 + b)) = ∑ l ∈ range n, g l;  v : ℕ
    --> h3 : a (n + 1) = a n + v;  h4 : ∑ b ∈ range v, (cell T x (a n + b) - own SS (a n + b)) = g n
    exact ⟨u + v, by omega, by simp only [sum_range_add _ u, sum_range_succ, h2, ← h4, h1, Nat.add_assoc]⟩

theorem Span.run {x u v c} : Span T x u v c → (∑ i ∈ range ((v - u + 31) / 32), kerW T (u + 32 * i) x (v - u - 32 * i) + (vm.tP p SS v - vm.tP p SS u) : ℕ) = c
  | ⟨n, h, g⟩ => by
    --> ⊢ ↑(∑ i ∈ range ((v - u + 31) / 32), kerW T (u + 32 * i) x (v - u - 32 * i) + (vm.tP p SS v - vm.tP p SS u)) = c
    rw [h, ← g, Nat.cast_add, tP_eq, Nat.add_sub_cancel_left, sum_sub_distrib, sub_eq_add_neg]
    --> ⊢ ↑(∑ i ∈ range ((n + 31) / 32), kerW T (u + 32 * i) x (n - 32 * i)) + -∑ i ∈ range n, own SS (u + i) = ∑ x_1 ∈ range n, cell T x (u + x_1) + -∑ x ∈ range n, own SS (u + x)
    exact congrArg (· + _) (chunks (nb := 32) _ (by decide) fun _ _ => by simp only [kerW_eq, Nat.add_assoc])

def planW (nh w : ℕ) : ℕ := let h := w / vmLT / vmLC; let l := w / vmLT % vmLC * vmLT + w % vmLT
  if l < nh then vmPlan mz (if h < 5 then h * 512 + l else (2 * h - 9) * 512 + (nh + l)) 0 0 1 else 0

def rowW (na : ℕ) (pw : N1) (P : N4) (w : ℕ) : ℕ := let o := w / 4 / vmLT; let v := o / vmRW / 4; let u := v / (7 * vmLC)
  let a := ((o % vmRW * 4 + w % 4) * 3 + u / 4 / vmN) * 8 + o / vmRW % 4
  let x := pw (v % (7 * vmLC) * vmLT + w / 4 % vmLT); let y := (a * 4 + u % 4) * vmN + u / 4 % vmN
  if a < na then P x y (if a + 4 < na then x else 0) (if a + 4 < na then y + 16 * vmN else 0) else 0

def Tiles (T : N1) (nh y : ℕ) (Z : ℕ → ℕ → ℕ → 𝕁) : Prop := ∀ ⦃e h c l b⦄, e < 4 → h < 7 → c < vmLC → l < vmLT → c * vmLT + l < nh →
  (h < 5 ∧ b = h ∨ 5 ≤ h ∧ b = 2 * h - 9) →
    Tile T ((y * (28 * vmLC) + ((e * 7 + h) * vmLC + c)) * (16 * vmRW * vmLT)) l fun j => co (Z (h / 5 * nh + (c * vmLT + l)) (b / 3) j) (4 * (b % 3) + e)

theorem HubOk.tiles {nh d d'} (H : HubOk σ 0 na mz I d₀) (hn : nh < 256) (hd : d < bondD (1 - σ)) (hd' : d' < bondD (1 - σ)) (hy : d * vmD + d' < vmN) :
    Tiles (rowW na (planW nh) (pair d₀)) nh (d * vmD + d') fun r ρ j => Jet.const 2 * pm (rowN σ na I j r ρ) d d' := by
  intro e h c l b he hh hc hl hm hb q hq i hi k hk
  --> e h c l b : ℕ;  he : e < 4;  hh : h < 7;  hc : c < vmLC;  hl : l < vmLT;  hm : c * vmLT + l < nh
  --> hb : h < 5 ∧ b = h ∨ 5 ≤ h ∧ b = 2 * h - 9;  q : ℕ;  hq : q < 4;  i : ℕ;  hi : i < vmRW * 4;  k : ℕ
  --> hk : k < 3  ⊢ (long)
  have i4 := i.mod_lt four_pos; have hr : i / 4 < vmRW := by omega
  --> i4 : i % 4 < 4  ⊢ (long)
  have v := lt hh hc
  --> v : h * vmLC + c < 7 * vmLC  ⊢ (long)
  have E y : (y * (28 * vmLC) + ((e * 7 + h) * vmLC + c)) * (16 * vmRW * vmLT) + vmSpot l q i + (3 * 0 + k) * vmTW =
      ((((((k * vmN + y) * 4 + e) * (7 * vmLC) + (h * vmLC + c)) * 4 + q) * vmRW + i / 4) * vmLT + l) * 4 + i % 4 := by rw [vmSpot, dims.TW]; /-> ⊢ … + (((q * vmRW + i / 4) * vmLT + l) * 4 + i % 4) + (3 * 0 + k) * (vmN * (28 * vmLC) * (16 * vmRW * vmLT)) = … -/ ring
  simp only [E, rowW, planW, pair, dv i4, md i4, dv hl, md hl, dv hr, md hr, dv hq, md hq, dv v, md v, dv he, md he, dv hy, md hy, dv hc, md hc, hm, ↓reduceIte, Nat.div_add_mod']
  clear E v hr i4 hi hc hl hy; generalize c * vmLT + l = l at *
  --> hm : l < nh  ⊢ (long)
  rw [show ite (h < 5) _ _ = b * 512 + (h / 5 * nh + l) by clear * - hh hb; interval_cases h <;> simp at hb <;> simp [hb]]
  generalize hr : h / 5 * nh + l = r; replace hr : r < 512 := by grw [← hr, hh.le, hm.le]; /-> r : ℕ;  hr : h / 5 * nh + l = r  ⊢ 7 / 5 * nh + nh < 512 -/ omega
  --> r : ℕ  ⊢ (long)
  have W j u (e : u = (j * 4 + e) * vmN + (d * vmD + d')) (hj : j < na) := H.2 (h := b) hj (by omega) he hd hd' hr (Nat.zero_le _) e
  --> W : ∀ (j u : ℕ), u = (j * 4 + e) * vmN + (d * vmD + d') → j < na → ↑(d₀ (vmPlan mz (b * 512 + r) 0 0 1) u) = co (Jet.const 2 * pm (hubN 𝔻 σ 0 (I j) r (b / 3)) d d') (4 * (b % 3) + e)
  --> ⊢ (long)
  rw [show ∀ n, 2 * n * 4 = n * 8 by omega, show ∀ n, (2 * n + 1) * 4 + q = n * 8 + q + 4 by omega]
  generalize _ * 8 + q = j; unfold rowN
  --> j : ℕ  ⊢ (long)
  have P {x y : ℕ} {a b : 𝔽} (h : x = a) (g : y = b) : Pk 1 (vmPack x y p BA) a b := h ▸ g ▸ Pk.pack
  split_ifs with h g; rotate_left 2; omega; /-> hh : h✝¹ < 7;  hb : h✝¹ < 5 ∧ b = h✝¹ ∨ 5 ≤ h✝¹ ∧ b = 2 * h✝¹ - 9;  h : ¬j < na;  h✝ : ¬j + 4 < na  ⊢ Pk 1 0 (co (Jet.const 2 * pm (fun d d' => 0 * hubN 𝔻 σ 0 (I j) r (b / 3) d d') d d') (4 * (b % 3) + e)) (co (Jet.const 2 * pm (fun d d' => 0 * hubN 𝔻 σ 0 (I (j + 4)) r (b / 3) d d') d d') (4 * (b % 3) + e)) -/ simpa [pm] using Pk.zero
  --> hh : h✝ < 7;  hb : h✝ < 5 ∧ b = h✝ ∨ 5 ≤ h✝ ∧ b = 2 * h✝ - 9;  h : j < na;  g : j + 4 < na
  --> ⊢ Pk 1 (vmPack (d₀ (vmPlan mz (b * 512 + r) 0 0 1) ((j * 4 + e) * vmN + (d * vmD + d'))) (d₀ (vmPlan mz (b * 512 + r) 0 0 1) ((j * 4 + e) * vmN + (d * vmD + d') + 16 * vmN)) p (288230376151711744 / p)) (co (Jet.const 2 * pm (fun d d' => 1 * hubN 𝔻 σ 0 (I j) r (b / 3) d d') d d') (4 * (b % 3) + e)) (co (Jet.const 2 * pm (fun d d' => 1 * hubN 𝔻 σ 0 (I (j + 4)) r (b / 3) d d') d d') (4 * (b % 3) + e))
  all_goals simp only [one_mul]; refine P (W j _ rfl h) ?_
  --> ⊢ ↑… = co (Jet.const 2 * pm (fun d d' => …) d d') (4 * (b % 3) + e)
  exacts [W _ _ (by ring) g, by simp [pm, H.1]]

def fL (t nh c g a i f : ℕ) : ℕ := let h := if i = 9 then 0 else i % 7
  let n := vmLine t g (4 * (if i < 5 then 0 else if i = 9 then 2 else 1) + if a < 7 then a - 3 else a - 6) + (h / 5 * nh + c * vmLT)
  let u := vmCut n; let v := vmCut (n + min (nh - c * vmLT) vmLT)
  if f = 0 then u else if f = 1 then v - u else if f = 2 then vm.tP p SS v - vm.tP p SS u else ((if a < 4 then a else a - 6) * 7 + h) * vmLC + c

def planL (t nh ng w : ℕ) : ℕ := let x := w / 4 / vmGT; let o := x / 11 / 9; let g := (o / 4 % vmGC * vmGT + w / 4 % vmGT) * 4 + o % 4
  if g < ng then fL t nh (o / 4 / vmGC) g (x / 11 % 9) (x % 11) (w % 4) else 0

def rowL (K : N3) (pl : N1) (w : ℕ) : ℕ := let f c := pl ((w / vmGT / vmN * vmGT + w % vmGT) * 4 + c)
  ∑ i ∈ range ((f 1 + 31) / 32), K (f 0 + 32 * i) ((w / vmGT % vmN * (28 * vmLC) + f 3) * (16 * vmRW * vmLT)) (f 1 - 32 * i) + f 2

def one (L : N1) (g y a i : ℕ) : ℕ := ∑ c ∈ range vmLC, L (c * (vmGC * 396 * vmN * vmGT) + (((((g / 4 / vmGT * 4 + g % 4) * 9 + a) * 11 + i) * vmN + y) * vmGT + g / 4 % vmGT))
def two (f : N1) (h : ℕ) : ℕ := ∑ s ∈ range (h % 3 + 1), f (if s = 0 then h else h + 5 + s) + if h = 2 ∨ h = 4 then f (4 + h / 2) else 0
def three (f : N1) (e : ℕ) : ℕ := (f e + if e = 0 then 0 else f (e + 3) + if e = 3 then f 7 + (p - f 8 % p) else 0) % p

def Ones (t nh g : ℕ) (Z : ℕ → ℕ → ℕ → 𝕁) (f : N2) : Prop := ∀ a < 9, ∀ i < 11, ∀ h b, (if i = 9 then 0 else i % 7) = h → (h < 5 ∧ b = h ∨ 5 ≤ h ∧ b = 2 * h - 9) →
  f a i = ∑ l ∈ range nh, ∑ j ∈ range vmChi, co (ten t g (h / 5 * nh + l) j) (4 * (if i < 5 then 0 else if i = 9 then 2 else 1) + if a < 7 then a - 3 else a - 6) *
    co (Z (h / 5 * nh + l) (b / 3) j) (4 * (b % 3) + if a < 4 then a else a - 6)

theorem Tiles.ones {nh y Z g ng} (H : Tiles T nh y Z) (hσ : σ < 2) (hn : 2 * bondD σ * bondD σ = nh) (hL : nh + nh ≤ vmL) (hy : y < vmN)
    (hg : g < vmChi) (h1 : g < ng) (h2 : g / 4 < vmG) : Ones (6 + σ) nh g Z (one (rowL (kerW T) (planL (6 + σ) nh ng)) g y) := by
  intro a ha i hi h b e hb
  --> a : ℕ;  ha : a < 9;  i : ℕ;  hi : i < 11;  h b : ℕ;  e : (if i = 9 then 0 else i % 7) = h
  --> hb : h < 5 ∧ b = h ∨ 5 ≤ h ∧ b = 2 * h - 9
  --> ⊢ ↑(one … g y a i) = ∑ l ∈ range nh, ∑ j ∈ range vmChi, co (ten (6 + σ) g (h / 5 * nh + l) j) ((4 * if i < 5 then 0 else if i = 9 then 2 else 1) + if a < 7 then a - 3 else a - 6) * co (Z (h / 5 * nh + l) (b / 3) j) (4 * (b % 3) + if a < 4 then a else a - 6)
  have hh : h < 7 := by split at e <;> omega
  replace h2 := Nat.mul_comm .. ▸ h2.trans_le dims.GC
  --> h2 : g / 4 < vmGT * vmGC
  have g1 := Nat.div_lt_of_lt_mul h2; have g2 := (g / 4).mod_lt (Nat.pos_of_lt_mul_right h2); have g3 := g.mod_lt four_pos
  --> g1 : g / 4 / vmGT < vmGC;  g2 : g / 4 % vmGT < vmGT;  g3 : g % 4 < 4
  rw [one, Nat.cast_sum, sum_chunks _ (show nh ≤ vmLC * vmLT by have := dims.LC; omega)]; refine sum_eq fun c hc => ?_
  --> c : ℕ;  hc : c < vmLC
  --> ⊢ ↑(rowL (kerW T) (planL (6 + σ) nh ng) (c * (vmGC * 396 * vmN * vmGT) + (((((g / 4 / vmGT * 4 + g % 4) * 9 + a) * 11 + i) * vmN + y) * vmGT + g / 4 % vmGT))) = ∑ i_1 ∈ range (min (nh - c * vmLT) vmLT), ∑ j ∈ range vmChi, co (ten (6 + σ) g (h / 5 * nh + (c * vmLT + i_1)) j) … * co (Z (h / 5 * nh + (c * vmLT + i_1)) (b / 3) j) …
  rw [show ∀ u v w, c * (vmGC * 396 * vmN * vmGT) + (((((u * 4 + v) * 9 + a) * 11 + i) * vmN + y) * vmGT + w) =
    (((((c * vmGC + u) * 4 + v) * 9 + a) * 11 + i) * vmN + y) * vmGT + w by intros; /-> ⊢ c * (vmGC * 396 * vmN * vmGT) + (((((u✝ * 4 + v✝) * 9 + a) * 11 + i) * vmN + y) * vmGT + w✝) = (((((c * vmGC + u✝) * 4 + v✝) * 9 + a) * 11 + i) * vmN + y) * vmGT + w✝ -/ ring]
  --> ⊢ ↑(rowL (kerW T) (planL (6 + σ) nh ng) ((((((c * vmGC + g / 4 / vmGT) * 4 + g % 4) * 9 + a) * 11 + i) * vmN + y) * vmGT + g / 4 % vmGT)) = …
  simp only [rowL, planL, dv g1, md g1, dv g2, md g2, dv hy, md hy, dv hi, md hi, dv ha, md ha, dv (n := 4), md (n := 4), g3, Nat.reduceLT,
    Nat.div_add_mod', h1, ↓reduceIte, fL, e, Nat.reduceEqDiff, Nat.add_assoc (vmLine ..), Nat.add_assoc (h / 5 * nh)]
  generalize hk : 4 * ite (i < 5) 0 _ + _ = k; replace hk : k < 12 := by clear * - hk ha; /-> k : ℕ;  hk : ((4 * if i < 5 then 0 else if i = 9 then 2 else 1) + if a < 7 then a - 3 else a - 6) = k -/ split_ifs at hk <;> omega
  --> k : ℕ  ⊢ (long)
  refine (Span.join (fun l => vmCut (vmLine (6 + σ) g k + (h / 5 * nh + (c * vmLT + l)))) fun l hl => ?_).run
  --> l : ℕ;  hl : l < min (nh - c * vmLT) vmLT
  --> ⊢ Span T ((y * (28 * vmLC) + (((if a < 4 then a else a - 6) * 7 + h) * vmLC + c)) * (16 * vmRW * vmLT)) (vmCut (vmLine (6 + σ) g k + (h / 5 * nh + (c * vmLT + l)))) (vmCut (vmLine (6 + σ) g k + (h / 5 * nh + (c * vmLT + (l + 1))))) (∑ j ∈ range vmChi, co (ten (6 + σ) g (h / 5 * nh + (c * vmLT + l)) j) k * co (Z (h / 5 * nh + (c * vmLT + l)) (b / 3) j) …)
  obtain ⟨hm, hl⟩ := lt_min_iff.1 hl; rw [Nat.lt_sub_iff_add_lt'] at hm
  --> hm : c * vmLT + l < nh;  hl : l < vmLT
  have := Run.vmStream g hg σ hσ k hk (h / 5) (by omega) _ (hn ▸ hm); rw [hn, md hl] at this
  --> this : vmGap (6 + σ) g (h / 5 * nh + (c * vmLT + l)) k l = 0
  exact (H (by split <;> omega) hh hc hl hm hb).span this hg (by grw [hh.le]; clear * - hL hm; omega) hk

theorem Ones.three {t nh g Z f h e} (H : Ones t nh g Z f) (hh : h < 5) (he : e < 4)
    (N : ∀ l j, ∀ s < 3, ∀ k < 4, s ≠ 1 → co (ten t g (nh + l) j) (4 * s + k) = 0) (M : ∀ l < nh, ∀ j, ∀ e < 4, co (Z (nh + l) 0 j) (4 * 0 + e) = 0) :
    three (fun a => two (f a) h) e = ∑ r ∈ range (nh + nh), co (∑ j ∈ range vmChi, ten t g r j * Z r (h / 3) j) (4 * (h % 3) + e) := by
  have E a (ha : a < 9) : two (f a) h = ∑ r ∈ range (nh + nh), ∑ j ∈ range vmChi, ∑ s ∈ range (h % 3 + 1),
      co (ten t g r j) (4 * s + if a < 7 then a - 3 else a - 6) * co (Z r (h / 3) j) (4 * (h % 3 - s) + if a < 4 then a else a - 6) := by
    rw [two, Nat.cast_add, sum_range_add _ nh, Nat.cast_sum]; refine congrArg₂ _ ?_ ?_
    --> ⊢ ∑ x ∈ range (h % 3 + 1), ↑(f a (if x = 0 then h else h + 5 + x)) = ∑ x ∈ range nh, ∑ j ∈ range vmChi, ∑ s ∈ range (h % 3 + 1), co (ten t g x j) … * co (Z x (h / 3) j) …
    · simp only [sum_comm (t := range (h % 3 + 1))]; refine sum_eq fun s hs => ?_
      --> s : ℕ;  hs : s < h % 3 + 1
      --> ⊢ ↑(f a (if s = 0 then h else h + 5 + s)) = ∑ x ∈ range nh, ∑ x_1 ∈ range vmChi, co (ten t g x x_1) … * co (Z x (h / 3) x_1) …
      generalize hi : ite (s = 0) h _ = i
      --> i : ℕ;  hi : (if s = 0 then h else h + 5 + s) = i
      --> ⊢ ↑(f a i) = ∑ x ∈ range nh, ∑ x_1 ∈ range vmChi, co (ten t g x x_1) (4 * s + if a < 7 then a - 3 else a - 6) * co (Z x (h / 3) x_1) (4 * (h % 3 - s) + if a < 4 then a else a - 6)
      have : i < 11 ∧ (if i = 9 then 0 else i % 7) = h - s ∧ (if i < 5 then 0 else if i = 9 then 2 else 1) = s ∧
          (h - s) / 5 = 0 ∧ (h - s) / 3 = h / 3 ∧ (h - s) % 3 = h % 3 - s := by subst hi; revert s; revert h; /-> ⊢ ∀ {h : ℕ}, h < 5 → ∀ s < h % 3 + 1, (if s = 0 then h else h + 5 + s) < 11 ∧ (if (if s = 0 then h else h + 5 + s) = 9 then 0 else (if s = 0 then h else h + 5 + s) % 7) = h - s ∧ (if (if s = 0 then h else h + 5 + s) < 5 then 0 else if (if s = 0 then h else h + 5 + s) = 9 then 2 else 1) = s ∧ … -/ decide
      rw [H a ha i this.1 _ (h - s) this.2.1 (by omega)]; /-> ⊢ ∑ l ∈ range nh, ∑ j ∈ range vmChi, co (ten t g ((h - s) / 5 * nh + l) j) ((4 * if i < 5 then 0 else if i = 9 then 2 else 1) + if a < 7 then a - 3 else a - 6) * co (Z ((h - s) / 5 * nh + l) ((h - s) / 3) j) (4 * ((h - s) % 3) + if a < 4 then a else a - 6) = … -/ simp only [this, zero_mul, zero_add]
    --> ⊢ ↑(if h = 2 ∨ h = 4 then f a (4 + h / 2) else 0) = ∑ x ∈ range nh, ∑ j ∈ range vmChi, ∑ s ∈ range (h % 3 + 1), co (ten t g (nh + x) j) … * co (Z (nh + x) (h / 3) j) …
    replace N l j s hs := N l j s hs (if a < 7 then a - 3 else a - 6) (by split <;> omega)
    --> N : ∀ (l j s : ℕ), s < 3 → s ≠ 1 → co (ten t g (nh + l) j) (4 * s + if a < 7 then a - 3 else a - 6) = 0
    by_cases c : h = 2 ∨ h = 4
    --> c : h = 2 ∨ h = 4
    · rw [if_pos c, H a ha _ (by omega) (4 + h / 2) (h - 1) (by split <;> omega) (by omega)]
      --> ⊢ ∑ l ∈ range nh, ∑ j ∈ range vmChi, co (ten t g ((4 + h / 2) / 5 * nh + l) j) ((4 * if 4 + h / 2 < 5 then 0 else if 4 + h / 2 = 9 then 2 else 1) + if a < 7 then a - 3 else a - 6) * co (Z ((4 + h / 2) / 5 * nh + l) ((h - 1) / 3) j) (4 * ((h - 1) % 3) + if a < 4 then a else a - 6) = …
      refine sum_eq fun l _ => sum_eq fun j _ => ?_
      --> l : ℕ;  x✝¹ : l < nh;  j : ℕ;  x✝ : j < vmChi
      --> ⊢ … = ∑ s ∈ range (h % 3 + 1), co (ten t g (nh + l) j) … * co (Z (nh + l) (h / 3) j) …
      rw [sum_one 1 (by omega) fun s _ g => by rw [N l j s (by omega) g, zero_mul]]; /-> ⊢ … = co (ten t g (nh + l) j) (4 * 1 + if a < 7 then a - 3 else a - 6) * co (Z (nh + l) (h / 3) j) (4 * (h % 3 - 1) + if a < 4 then a else a - 6) -/ obtain rfl | rfl := c <;> simp
    --> c : ¬(h = 2 ∨ h = 4)
    rw [if_neg c, Nat.cast_zero]; refine .symm <| sum_zero fun l hl => sum_zero fun j _ => sum_zero fun s hs => ?_
    --> l : ℕ;  hl : l < nh;  j : ℕ;  x✝ : j < vmChi;  s : ℕ;  hs : s < h % 3 + 1
    --> ⊢ co (ten t g (nh + l) j) … * co (Z (nh + l) (h / 3) j) … = 0
    by_cases g : s = 1; swap; /-> H : Ones t nh g✝ Z f;  N : ∀ (l j s : ℕ), s < 3 → s ≠ 1 → co (ten t g✝ (nh + l) j) (4 * s + if a < 7 then a - 3 else a - 6) = 0;  g : ¬s = 1  ⊢ co (ten t g✝ (nh + l) j) … * … = 0 -/ rw [N l j s (by omega) g, zero_mul]
    --> H : Ones t nh g✝ Z f
    --> N : ∀ (l j s : ℕ), s < 3 → s ≠ 1 → co (ten t g✝ (nh + l) j) (4 * s + if a < 7 then a - 3 else a - 6) = 0
    --> g : s = 1  ⊢ co (ten t g✝ (nh + l) j) … * … = 0
    rw [g, show h = 1 by omega]; /-> ⊢ co (ten t g✝ (nh + l) j) (4 * 1 + if a < 7 then a - 3 else a - 6) * co (Z (nh + l) (1 / 3) j) (4 * (1 % 3 - 1) + if a < 4 then a else a - 6) = 0 -/ exact mul_eq_zero_of_right _ (M l hl j _ (by split <;> omega))
  simp only [co_sum, co_mul _ _ (h.mod_lt three_pos) he]; clear * - E he
  --> ⊢ … = ∑ x ∈ range (nh + nh), ∑ x_1 ∈ range vmChi, bil (fun a b => ∑ s ∈ range (h % 3 + 1), co (ten t g x x_1) (4 * s + a) * co (Z x (h / 3) x_1) (4 * (h % 3 - s) + b)) e
  interval_cases e <;> simp [Pf.three, bil, E, sum_add_distrib, sub_eq_add_neg]

theorem row_ok {F K} (H : jobInt jb 0 = 1 → HubOk side 0 (count 4) mz (fun a => inp side (jobInt jb 3) (jobInt jb 2 + 0) (sm 13) (0 + a)) d₀)
    (hP : P = pair d₀) (hw : pw = planW (2 * bondD side * bondD side)) (hT : T = rowW (count 4) pw P) (hK : K = kerW T) (D : Dense 6 1 mu X d)
    (hm : mu = fun u => 12 + 2 * ((jobInt jb 2 + u / 4 + Numerics.jetCharge u) % 2) + (1 - side) % 2)
    (hX : X = simple (vmRBs 6) (count 6 * 4) mu F)
    (hp : pl = planL (jobInt jb 5) (2 * bondD side * bondD side) (count 6)) (hL : pa = rowL K pl)
    (hF : F = fun u x => if x % 512 < 256 then three (fun a => two (one pa (u / 4) (unlab x) a) (x / 512)) (u % 4) else 0) :
    Has (value 14) vmL (result (count 6) (get mu d)) := by
  refine has_result fun g hg m hl s hs e he => ?_
  --> g : ℕ;  hg : g < vmChi;  m : ℕ;  hl : m < vmL;  s : ℕ;  hs : s < 3;  e : ℕ;  he : e < 4
  --> ⊢ (if g < count 6 then ↑(get mu d g e (s * 512 + m)) else 0) = co (value 14 g m) (4 * s + e)
  rw [value_succ (by decide), if_pos rfl]; simp only [Job.row, job]
  --> ⊢ … = co (if jobInt jb 0 = 1 ∧ g < jobInt jb 6 then part (jobInt jb 2 + g + 𝔻.ty (1 - jobInt jb 1) m) (𝔻.down (jobInt jb 5) (fun a r => if a < jobInt jb 4 then 𝔻.applyHub (jobInt jb 1) 0 (fun l u => 𝔻.up (jobInt jb 3) (sm 13) a u l) r m else 0) g) else 0) (4 * s + e)
  by_cases c : jobInt jb 0 = 1 ∧ g < jobInt jb 6; swap
  --> c : ¬(jobInt jb 0 = 1 ∧ g < jobInt jb 6)
  · rw [if_neg c, if_neg, co_zero]; rw [count]; /-> ⊢ ¬g < if jobInt jb 0 = 1 then jobInt jb 6 else 0 -/ split <;> omega
  --> c : jobInt jb 0 = 1 ∧ g < jobInt jb 6
  obtain ⟨t₂, h6, -⟩ := jobOk.t₂.resolve_left (· c.1)
  --> t₂ : jobInt jb 5 = 6 + jobInt jb 1;  h6 : jobInt jb 6 ≤ 4 * vmG
  have re := @real _ (6 + side) (by have := side_lt; /-> this : side < 2  ⊢ 6 + side < 12 -/ omega)
  --> re : ten (6 + side) = 𝔻.T (6 + side) ∧ up (6 + side) = 𝔻.up (6 + side) ∧ (base (6 + side) = fun x => 6 + side) ∧ vmLen (6 + side) = rowLength (6 + side)
  have hn : g < count 6 := by simp [count, c]
  have hσ : jobInt jb 1 = side := by simp [side, c]
  replace H := @H c.1; simp only [Nat.add_zero, Nat.zero_add] at H
  --> H : HubOk side 0 (count 4) mz (fun a => inp side (jobInt jb 3) (jobInt jb 2) (sm 13) a) d₀
  rw [if_pos c, if_pos hn]; rw [hσ] at t₂ ⊢
  --> t₂ : jobInt jb 5 = 6 + side
  --> ⊢ ↑(get mu d g e (s * 512 + m)) = co (part (jobInt jb 2 + g + 𝔻.ty (1 - side) m) (𝔻.down (jobInt jb 5) (fun a r => if a < jobInt jb 4 then 𝔻.applyHub side 0 … r m else 0) g)) (4 * s + e)
  trans co (part (jobInt jb 2 + g + (𝔻).ty (1 - side) m) <| last 𝔻 (1 - side) 0 m fun ρ d d' => ∑ r ∈ range vmL, ∑ j ∈ range vmChi,
    ten (6 + side) g r j * rowN side (count 4) (inp side (jobInt jb 3) (jobInt jb 2) (sm 13)) j r ρ d d') (4 * s + e); swap
  --> ⊢ co (part … (last 𝔻 (1 - side) 0 m fun ρ d d' => ∑ r ∈ range vmL, ∑ j ∈ range vmChi, ten (6 + side) g r j * rowN side (count 4) (inp side (jobInt jb 3) (jobInt jb 2) (sm 13)) j r ρ d d')) (4 * s + e) = co (part (jobInt jb 2 + g + 𝔻.ty (1 - side) m) …) (4 * s + e)
  · simp only [rowN, last_sum, last_mul, Data.down, Data.up.eq_1 _ (6 + side), t₂, part_sum, chi_eq, legs_eq, count, c, ↓reduceIte, ← re.1, ← (real (t₁_ok (by omega)).1.2.1).2.1]
    --> ⊢ co (∑ x ∈ range vmL, ∑ i ∈ range vmChi, part … (ten (6 + side) g x i * ((if i < jobInt jb 4 then 1 else 0) * last 𝔻 (1 - side) 0 m (hubN 𝔻 side 0 (inp side (jobInt jb 3) (jobInt jb 2) (sm 13) i) x)))) (4 * s + e) = co (∑ x ∈ range vmL, ∑ i ∈ range vmChi, part … (ten (6 + side) g x i * if i < jobInt jb 4 then 𝔻.applyHub side 0 (fun l u => up (jobInt jb 3) (sm 13) i u l) x m else 0)) (4 * s + e)
    clear * - re; refine congrArg (co · _) (sum_eq fun r _ => sum_eq fun j _ => ?_)
    --> r : ℕ;  x✝¹ : r < vmL;  j : ℕ;  x✝ : j < vmChi
    --> ⊢ part … (ten (6 + side) g r j * ((if j < jobInt jb 4 then 1 else 0) * last 𝔻 (1 - side) 0 m (hubN 𝔻 side 0 (inp side (jobInt jb 3) (jobInt jb 2) (sm 13) j) r))) = part … (ten (6 + side) g r j * if j < jobInt jb 4 then 𝔻.applyHub side 0 (fun l u => up (jobInt jb 3) (sm 13) j u l) r m else 0)
    have : tensorDir (6 + side) = side := by have := side_lt; /-> this : side < 2 -/ interval_cases side <;> rfl
    iterate 2 rw [part_T _ (jobInt jb 2 + j + (𝔻).ty side r + (𝔻).ty (1 - side) m) (by rw [re.2.2.1, this]; omega)]
    --> ⊢ ten (6 + side) g r j * part (jobInt jb 2 + j + 𝔻.ty side r + 𝔻.ty (1 - side) m) … = ten (6 + side) g r j * part (jobInt jb 2 + j + 𝔻.ty side r + 𝔻.ty (1 - side) m) (if j < jobInt jb 4 then … else 0)
    split; rw [one_mul, last_hubN]; rfl; /-> h✝ : ¬j < jobInt jb 4  ⊢ ten (6 + side) g r j * part … (0 * …) = ten (6 + side) g r j * part … 0 -/ rw [zero_mul]
  --> ⊢ ↑(get mu d g e (s * 512 + m)) = co (part … (last 𝔻 (1 - side) 0 m fun ρ d d' => ∑ r ∈ range vmL, ∑ j ∈ range vmChi, ten (6 + side) g r j * rowN side (count 4) (inp side (jobInt jb 3) (jobInt jb 2) (sm 13)) j r ρ d d')) (4 * s + e)
  rw [co_part, Nat.mul_comm 4, charge_add, Nat.mul_comm s 4, get, D.simple hX ((3 + 0) * 2 + (jobInt jb 2 + g + jetCharge e) % 2) (1 - side) (lt hn he)
    ⟨by omega, lt512 hl, ax_lt, by simp only [hm, dv he, charge_eq, charge_add]; clear * -; omega, by clear * -; /-> ⊢ ((3 + 0) * 2 + (jobInt jb 2 + g + jetCharge e) % 2 = 6 ∨ (3 + 0) * 2 + (jobInt jb 2 + g + jetCharge e) % 2 = 5 ∧ 6 = 4 ∨ (3 + 0) * 2 + (jobInt jb 2 + g + jetCharge e) % 2 = 7 ∧ 6 = 6 ∨ (3 + 0) * 2 + (jobInt jb 2 + g + jetCharge e) % 2 = 9 ∧ 6 = 8) ∧ (3 + 0) * 2 + (jobInt jb 2 + g + jetCharge e) % 2 < 10 -/ omega⟩]
  --> ⊢ app ((3 + 0) * 2 + (jobInt jb 2 + g + jetCharge e) % 2) (1 - side) s m (F (g * 4 + e)) = if (jobInt jb 2 + g + 𝔻.ty (1 - side) m + jetCharge e) % 2 = 0 then co … (4 * s + e) else 0
  split_ifs with h; swap; /-> h : ¬(jobInt jb 2 + g + 𝔻.ty (1 - side) m + jetCharge e) % 2 = 0  ⊢ app ((3 + 0) * 2 + (jobInt jb 2 + g + jetCharge e) % 2) (1 - side) s m (F (g * 4 + e)) = 0 -/ exact app6_zero hl (by omega)
  --> h : (jobInt jb 2 + g + 𝔻.ty (1 - side) m + jetCharge e) % 2 = 0
  --> ⊢ app ((3 + 0) * 2 + (jobInt jb 2 + g + jetCharge e) % 2) (1 - side) s m (F (g * 4 + e)) = co (last 𝔻 (1 - side) 0 m fun ρ d d' => ∑ r ∈ range vmL, ∑ j ∈ range vmChi, ten (6 + side) g r j * rowN side (count 4) (inp side (jobInt jb 3) (jobInt jb 2) (sm 13)) j r ρ d d') (4 * s + e)
  rw [show (jobInt jb 2 + g + jetCharge e) % 2 = (𝔻).ty (1 - side) m % 2 by omega]; clear h c hσ
  --> ⊢ app ((3 + 0) * 2 + 𝔻.ty (1 - side) m % 2) (1 - side) s m (F (g * 4 + e)) = …
  refine app6 ax_lt he hs hl fun i hi j hj b hb _ => ?_
  --> i : ℕ;  hi : i < bondD (1 - side);  j : ℕ;  hj : j < bondD (1 - side);  b : ℕ;  hb : b < 5
  --> x✝ : b / 3 + b % 3 ≤ s
  --> ⊢ ↑(F (g * 4 + e) (b * 512 + (i * 16 + j))) = co (Jet.const 2 * pm (fun d d' => ∑ r ∈ range vmL, ∑ j ∈ range vmChi, ten (6 + side) g r j * rowN side (count 4) … j r (b / 3) d d') i j) (4 * (b % 3) + e)
  have i' := ltD ax_lt hi; have j' := ltD ax_lt hj
  --> i' : i < vmD ∧ i < 16;  j' : j < vmD ∧ j < 16
  have hy := ltN i'.1 j'.1
  --> hy : i * vmD + j < vmN
  simp only [pm_sum, mul_pm, mul_sum, co_sum (range vmL), mul_left_comm (Jet.const _)]
  --> ⊢ … = ∑ i_1 ∈ range vmL, co (∑ x ∈ range vmChi, ten (6 + side) g i_1 x * (Jet.const 2 * pm (rowN side (count 4) … x i_1 (b / 3)) i j)) (4 * (b % 3) + e)
  simp only [hF, unlab_eq i'.2 j'.2, dv he, md he, dv (show i * 16 + j < 512 by omega)]
  --> ⊢ ↑(if (b * 512 + (i * 16 + j)) % 512 < 256 then three (fun a => two (one pa g (i * vmD + j) a) b) e else 0) = …
  rw [if_pos (by clear * - i' j'; omega), hL, hK, hT, hp, hw, hP, t₂]; clear * - H hy hi hj hb he hn hg h6 re
  --> ⊢ ↑(three (fun a => two (one (rowL (kerW (rowW (count 4) (planW (2 * bondD side * bondD side)) (pair d₀))) (planL (6 + side) (2 * bondD side * bondD side) (count 6))) g (i * vmD + j) a) b) e) = …
  generalize h : 2 * bondD side * bondD side = nh
  --> nh : ℕ;  h : 2 * bondD side * bondD side = nh
  --> ⊢ ↑(three (fun a => two (one (rowL (kerW (rowW (count 4) (planW nh) (pair d₀))) (planL (6 + side) nh (count 6))) g (i * vmD + j) a) b) e) = …
  have L1 : legs side = nh + nh := by rw [← h, legs]; /-> ⊢ 4 * (bondD side * bondD side) = 2 * bondD side * bondD side + 2 * bondD side * bondD side -/ ring
  have L2 := L1 ▸ legs_le side_lt; have := dims.L_lt
  --> L2 : nh + nh ≤ vmL;  this : vmL < 512
  rw [sum_cut _ L2 fun r _ hr => by simp [pm, rowN, hubN, Data.raw, data, L1, hr, show ser (fun _ => 0) = (0 : 𝕁) from rfl]]
  --> ⊢ … = ∑ i_1 ∈ range (nh + nh), …
  refine ((H.tiles (by omega) hi hj hy).ones side_lt h L2 hy hg hn (by rw [count] at hn; split at hn <;> omega)).three hb he
    (fun l j s _ k _ _ => T_nil (by simp only [re]; have := side_lt; omega) ?_ (by omega)) fun l _ j e he => ?_
  --> hj : j✝ < bondD (1 - side);  hy : i * vmD + j✝ < vmN;  l k : ℕ;  x✝¹ : k < 4;  x✝ : s ≠ 1
  --> ⊢ ¬2 * (nh + l) < legs (tensorDir (base (6 + side) g))
  · rw [re.2.2.1, show tensorDir (6 + side) = side by have := side_lt; interval_cases side <;> rfl]; /-> ⊢ ¬2 * (nh + l) < legs side -/ omega
  --> he✝ : e✝ < 4;  hj : j✝ < bondD (1 - side);  hy : i * vmD + j✝ < vmN;  l : ℕ;  x✝ : l < nh
  --> ⊢ co (Jet.const 2 * pm (rowN side (count 4) (fun a => inp side (jobInt jb 3) (jobInt jb 2) (sm 13) a) j (nh + l) 0) i j✝) (4 * 0 + e) = 0
  · simp only [co_const_mul, co_pm, rowN]; split; simp only [one_mul, hubN_nil (r := nh + l) side_lt he (by omega) (by omega)]
    --> h✝ : j < count 4  ⊢ 2 * pm (fun i j => 0) i j✝ = 0
    all_goals simp [pm]

end

end VM.Pf
end

section -- VM.Corner
namespace VM.Pf

open CT Finset Numerics

noncomputable section
set_option maxHeartbeats 300000
attribute [-simp] CharP.cast_eq_zero
attribute [local simp] ZMod.natCast_self
set_option allowUnsafeReducibility true in
attribute [local reducible] job

variable [Ctx] [Jb] {sum : N4} {wide : N1} {prod : N2} {g m e o k l q : ℕ}

def wt (o k l q : ℕ) : ℕ := let w := ((o * 12 + k) * 12 + l) * 4 + q
  weight p z jb (w / 4 / 12 / 12) (w / 4 / 12 % 12) (w / 4 % 12) (w % 4) % p

theorem wt_eq (hk : k < 12) (hl : l < 12) : (wt o k l (xor4 q m) : 𝔽) = weight p z jb o k l (xor4 q m) := by
  have hq : xor4 q m < 4 := xor_eq ▸ Nat.mod_lt _ four_pos
  simp only [wt, dv hq, md hq, dv hl, md hl, dv hk, md hk, ZMod.natCast_mod]

theorem xor_mod : xor4 (q % 4) m = xor4 q m := by unfold xor4; /-> ⊢ (q % 4 + m) % 2 + (q % 4 / 2 + m / 2) % 2 * 2 = (q + m) % 2 + (q / 2 + m / 2) % 2 * 2 -/ omega

theorem Sums.dots (H : Sums 15 sum wide) (c : jobInt jb 0 ≠ 2) {val} (hs : sum = gather val) (f : N2) (hf : f = fun o m =>
    let y := vmTy (nodeT jb (15 + 2 * o) * 512 + m); let n := if 4 ≤ y then 8 else 12
    ∑ q ∈ range 4, ∑ k ∈ range n, ∑ l ∈ range n, let w := wt o k l (xor4 (xor4 q y) (Numerics.jetCharge k))
      if w = 0 then 0 else w * ((∑ i ∈ range ((min (vmTop jb (15 + 2 * o)) (vmTop jb (16 + 2 * o)) + 3) / 4),
        let s := if k = l ∧ Same ((15 + 2 * o) * 12 + k) ((16 + 2 * o) * 12 + l) then 12 else l
        let x := vmRed (sum (15 + 2 * o) (4 * i + q) m k) p BA
        vmFold (x * if s = 12 then x else vmRed (sum (16 + 2 * o) (4 * i + q) m s) p BA) FO) % p) % p) :
    (∑ o ∈ range 6, ∑ m ∈ range (wide (15 + 2 * o)), f o m : ℕ) = (job p z jb).result 𝔻 := by
  rw [Job.result, if_neg (by exact c), Nat.cast_sum, legs_eq, chi_eq]; refine sum_eq fun o ho => ?_
  --> o : ℕ;  ho : o < 6
  --> ⊢ ↑(∑ m ∈ range (wide (15 + 2 * o)), f o m) = ∑ m ∈ range vmL, ∑ i ∈ range vmChi, have y := 𝔻.ty ((job p z jb).t (15 + 2 * o)) m; (job p z jb).dot o (i ^^^ y) (4 ≤ y) ((fun n => (job p z jb).sum 𝔻 n ((job p z jb).values 𝔻 (min n 15))) (15 + 2 * o) i m) ((fun n => (job p z jb).sum 𝔻 n ((job p z jb).values 𝔻 (min n 15))) (16 + 2 * o) i m)
  have A {n} (h : n < 27) : n < 27 ∧ first n ≤ 15 := ⟨h, first_le.trans (min_le_right ..)⟩
  have a := @A (15 + 2 * o) (by omega); have b := @A (16 + 2 * o) (by omega)
  --> a : 15 + 2 * o < 27 ∧ first (15 + 2 * o) ≤ 15;  b : 16 + 2 * o < 27 ∧ first (16 + 2 * o) ≤ 15
  simp only [sum_values a.1, sum_values b.1, Job.dot]
  --> ⊢ … = ∑ x ∈ range vmL, ∑ i ∈ range vmChi, ∑ x_1 ∈ range (if 4 ≤ 𝔻.ty (nodeT jb (15 + 2 * o)) x then 8 else 12), ∑ x_2 ∈ range (if 4 ≤ 𝔻.ty (nodeT jb (15 + 2 * o)) x then 8 else 12), ↑(weight p z jb o x_1 x_2 ((i ^^^ 𝔻.ty (nodeT jb (15 + 2 * o)) x ^^^ jetCharge x_1) % 4)) * (co (sm (15 + 2 * o) i x) x_1 * co (sm (16 + 2 * o) i x) x_2)
  rw [sum_cut _ (H _ a).2 fun m hm h => sum_zero fun i hi => by simp [((H _ a).1 i hi m hm).2 h], Nat.cast_sum]
  --> ⊢ ∑ x ∈ range (wide (15 + 2 * o)), ↑(f o x) = ∑ i ∈ range (wide (15 + 2 * o)), ∑ i_1 ∈ range vmChi, ∑ x ∈ range (if 4 ≤ 𝔻.ty (nodeT jb (15 + 2 * o)) i then 8 else 12), ∑ x_1 ∈ range (if 4 ≤ 𝔻.ty (nodeT jb (15 + 2 * o)) i then 8 else 12), ↑(weight p z jb o x x_1 ((i_1 ^^^ 𝔻.ty (nodeT jb (15 + 2 * o)) i ^^^ jetCharge x) % 4)) * (co (sm (15 + 2 * o) i_1 i) x * co (sm (16 + 2 * o) i_1 i) x_1)
  refine sum_eq fun m hm => ?_
  --> m : ℕ;  hm : m < wide (15 + 2 * o)
  --> ⊢ ↑(f o m) = ∑ i ∈ range vmChi, ∑ x ∈ range (if 4 ≤ 𝔻.ty (nodeT jb (15 + 2 * o)) m then 8 else 12), ∑ x_1 ∈ range (if 4 ≤ 𝔻.ty (nodeT jb (15 + 2 * o)) m then 8 else 12), ↑(weight p z jb o x x_1 ((i ^^^ 𝔻.ty (nodeT jb (15 + 2 * o)) m ^^^ jetCharge x) % 4)) * (co (sm (15 + 2 * o) i m) x * co (sm (16 + 2 * o) i m) x_1)
  replace hm := hm.trans_le (H _ a).2
  --> hm : m < vmL
  simp only [hf, job, vmTy_eq hm, Nat.cast_sum, sum_comm (s := range vmChi), sum_comm (s := range 4), charge_eq]
  generalize (𝔻).ty _ m = y
  --> y : ℕ  ⊢ (long)
  refine sum_eq fun k hk => sum_eq fun l hl => ?_
  --> k : ℕ;  hk : k < if 4 ≤ y then 8 else 12;  l : ℕ;  hl : l < if 4 ≤ y then 8 else 12  ⊢ (long)
  obtain ⟨hk, hl⟩ : k < 12 ∧ l < 12 := by split_ifs at hk hl <;> omega
  have := dims.chi4; have := @top_le _ _ (15 + 2 * o)
  --> this✝ : vmChi % 4 = 0;  this : vmTop jb (15 + 2 * o) ≤ vmChi  ⊢ (long)
  rw [show vmChi = vmChi / 4 * 4 by omega, sum_mul_range, sum_comm]; refine sum_eq fun q hq => ?_
  --> q : ℕ;  hq : q < 4  ⊢ (long)
  have E i : (i * 4 + q ^^^ y ^^^ jetCharge k) % 4 = xor4 (xor4 q y) (jetCharge k) := by
    rw [xor_eq, ← xor_mod, xor_eq, ← xor_mod (q := _ + q), md hq]
  simp only [E, ← mul_sum, ← wt_eq hk hl]; by_cases h : wt o k l (xor4 (xor4 q y) (jetCharge k)) = 0; /-> h : wt o k l (xor4 (xor4 q y) (jetCharge k)) = 0  ⊢ (long) -/ simp [h]
  --> h : ¬wt o k l (xor4 (xor4 q y) (jetCharge k)) = 0  ⊢ (long)
  simp only [if_neg h, ZMod.natCast_mod, Nat.cast_mul, Nat.cast_sum, fold_eq, red_eq, Nat.mul_comm 4]; clear E h A
  rw [sum_pad (vmChi / 4) (by omega)]; refine congrArg _ (sum_eq fun i hi => ?_)
  --> i : ℕ;  hi : i < vmChi / 4  ⊢ (long)
  replace hi : i * 4 + q < vmChi := by omega
  split
  --> h✝ : i < (min (vmTop jb (15 + 2 * o)) (vmTop jb (16 + 2 * o)) + 3) / 4
  --> ⊢ ↑(sum (15 + 2 * o) (i * 4 + q) m k) * ↑(if (if k = l ∧ Same ((15 + 2 * o) * 12 + k) ((16 + 2 * o) * 12 + l) then 12 else l) = 12 then sum (15 + 2 * o) (i * 4 + q) m k % p else sum (16 + 2 * o) (i * 4 + q) m (if k = l ∧ Same ((15 + 2 * o) * 12 + k) ((16 + 2 * o) * 12 + l) then 12 else l) % p) = co (sm (15 + 2 * o) (i * 4 + q) m) k * co (sm (16 + 2 * o) (i * 4 + q) m) l
  · rw [← H.eq a hi hm hk, ← H.eq b hi hm hl]
    --> ⊢ … = ↑(sum (15 + 2 * o) (i * 4 + q) m k) * ↑(sum (16 + 2 * o) (i * 4 + q) m l)
    by_cases g : k = l ∧ Same ((15 + 2 * o) * 12 + k) ((16 + 2 * o) * 12 + l); swap; /-> g : ¬(k = l ∧ Same ((15 + 2 * o) * 12 + k) ((16 + 2 * o) * 12 + l)) -/ rw [if_neg g, if_neg hl.ne, ZMod.natCast_mod]
    --> g : k = l ∧ Same ((15 + 2 * o) * 12 + k) ((16 + 2 * o) * 12 + l)
    rw [if_pos g, if_pos rfl, ZMod.natCast_mod, hs]; obtain ⟨rfl, g⟩ := g; /-> hl : k < 12;  g : Same ((15 + 2 * o) * 12 + k) ((16 + 2 * o) * 12 + k)  ⊢ ↑(gather val (15 + 2 * o) (i * 4 + q) m k) * ↑(gather val (15 + 2 * o) (i * 4 + q) m k) = ↑(gather val (15 + 2 * o) (i * 4 + q) m k) * ↑(gather val (16 + 2 * o) (i * 4 + q) m k) -/ rw [g.eq]
  --> h✝ : ¬i < (min (vmTop jb (15 + 2 * o)) (vmTop jb (16 + 2 * o)) + 3) / 4
  --> ⊢ 0 = co (sm (15 + 2 * o) (i * 4 + q) m) k * co (sm (16 + 2 * o) (i * 4 + q) m) l
  obtain h | h : ¬i * 4 + q < vmTop jb (15 + 2 * o) ∨ ¬i * 4 + q < vmTop jb (16 + 2 * o) := by omega
  all_goals simp [sm_top hi h]

theorem need_le : vmNeed o ≤ vmChi := min_le_left ..

theorem sub_code (ho : o < 4) : vmSub g o / 4 % 4 = o ∧ vmSub g o / 16 * 4 + vmSub g o % 4 = g := by rw [vmSub]; /-> ⊢ (g / 4 * 16 + o * 4 + g % 4) / 4 % 4 = o ∧ (g / 4 * 16 + o * 4 + g % 4) / 16 * 4 + (g / 4 * 16 + o * 4 + g % 4) % 4 = g -/ omega

theorem up_mix {X} (ho : o < 4) (h : vmSub g o < vmNeed o) :
    up 12 X (vmSub g o) m l = ∑ u ∈ range 4, Jet.const (rowMix p z u : 𝔽) * (𝔻).up (vmSlot o) X (g / 4 * 16 + u * 4 + g % 4) m l := by
  simp only [up, ten, sub_code ho, h, ne_eq, not_true, ↓reduceIte, Data.up, chi_eq, mul_sum, sum_mul, mul_assoc]; /-> ⊢ ∑ x ∈ range vmChi, ∑ x_1 ∈ range 4, Jet.const ↑(rowMix p z x_1) * (𝔻.T (vmSlot o) (vmSub g x_1) m x * X x l) = ∑ x ∈ range 4, ∑ i ∈ range vmChi, Jet.const ↑(rowMix p z x) * (𝔻.T (vmSlot o) (g / 4 * 16 + x * 4 + g % 4) m i * X i l) -/ exact sum_comm

theorem hub_mix {σ} {c : ℕ → 𝕁} {F : ℕ → ℕ → ℕ → 𝕁} :
    (𝔻).applyHub σ 1 (fun l u => ∑ a ∈ range 4, c a * F a l u) m l = ∑ a ∈ range 4, c a * (𝔻).applyHub σ 1 (F a) m l := by
  simp only [Data.applyHub, mul_sum, sum_comm (t := range 4), mul_left_comm (c _)]

theorem ax_eq (c : jobInt jb 0 = 2) : 1 - side = jobInt jb 1 := by have := jobOk.side; rw [side, if_pos c]; /-> this : jobInt jb 1 < 2  ⊢ 1 - (1 - jobInt jb 1) = jobInt jb 1 -/ omega

theorem Mixed.ok (h : Mixed g) (c : jobInt jb 0 = 2) : (∀ a < 1, base 12 (vmSub g (1 - side) + a) % 6 < 2 ∧ 12 % 16 = 12 ∧
    tensorDir (base 12 (vmSub g (1 - side) + a)) = 1 - side) ∧ vmSub g (1 - side) + 1 ≤ vmChi := by
  have t := (t₁_ok (Nat.ne_zero_of_lt c.ge)).1
  --> t : jobInt jb 3 % 6 < 2 ∧ jobInt jb 3 < 12 ∧ tensorDir (jobInt jb 3) = 1 - side
  simpa [base, ax_eq c, sub_code (jobOk.side.trans (by decide)), ← h.1, t, Nat.le_of_lt_succ t.1] using h.2.1.trans_le need_le

def err (g m d k o : ℕ) : 𝔽 :=
  let E := (𝔻).applyHub side 1 (fun l u => up 12 (sm 13) (vmSub g (1 - side)) u l) m d - up 12 (sm (15 + o)) (vmSub g (2 + o)) m d
  weight p z jb o k k (xor4 g ((𝔻).ty side m)) * (co E k * co E k)

def sq (prod : N2) (o g m e d s x : ℕ) : ℕ := let w := wt o (4 * s + e) (4 * s + e) (xor4 g (vmTy (side * 512 + m)))
  let h := if vmTop jb (15 + o) = 0 then 0 else vmJob (vmRow 12 (vmSub g (2 + o)) m) e s (2 - s)
  if w = 0 then 0 else vmSq (vmRed (if h = 0 then x else x + vmNeg (prod h (o * (16 * (vmRB * (3 * vmTV))) + d)) (p * 8388608)) p BA) w (w * 268435456 % p)

theorem sq_eq {x w} (h : w < p) : (vmSq (x % p) w (w * 268435456 % p) : 𝔽) = w * (x * x) := by
  have := x.mod_lt pos; have := (w * 268435456).mod_lt pos; have := hp
  --> this✝¹ : x % p < p;  this✝ : w * 268435456 % p < p;  this : p < 268435456
  ix [vmSq, ↓Nat.mod_eq_of_lt]
  --> ⊢ ↑(x % p * (x % p) / 268435456 * (w * 268435456 % p) + x % p * (x % p) % 268435456 * w) = ↑w * (↑x * ↑x)
  have := congrArg (Nat.cast (R := 𝔽)) ((x % p * (x % p)).div_add_mod 268435456)
  --> this : ↑(268435456 * (x % p * (x % p) / 268435456) + x % p * (x % p) % 268435456) = ↑(x % p * (x % p))
  simp only [Nat.cast_add, Nat.cast_mul, ZMod.natCast_mod] at this ⊢; rw [← this]; /-> this : ↑268435456 * ↑(x % p * (x % p) / 268435456) + ↑(x % p * (x % p) % 268435456) = ↑x * ↑x  ⊢ ↑(x % p * (x % p) / 268435456) * (↑w * ↑268435456) + ↑(x % p * (x % p) % 268435456) * ↑w = ↑w * (↑268435456 * ↑(x % p * (x % p) / 268435456) + ↑(x % p * (x % p) % 268435456)) -/ ring

def SqOk (prod : N2) : Prop := ∀ ⦃g m e d s x : ℕ⦄, Mixed g → m < vmL → d < vmL → e < 4 → s < 3 →
  x = co ((𝔻).applyHub side 1 (fun l u => up 12 (sm 13) (vmSub g (1 - side)) u l) m d) (4 * s + e) → ∀ o < 2, sq prod o g m e d s x = err g m d (4 * s + e) o

theorem Sums.sq {F} (H : Sums 15 sum wide) (S : Prod (3 * vmTV) vmRB vmTV vmTV F (hot prod))
    (hF : F = pack 3 vmTV 2 fun v h y e i => if y < vmL then sum (15 + v) i y (4 * h + e) else 0) : SqOk prod := by
  intro g m e d s x hg hm hd he hs hx o ho
  --> g m e d s x : ℕ;  hg : Mixed g;  hm : m < vmL;  hd : d < vmL;  he : e < 4;  hs : s < 3
  --> hx : ↑x = co (𝔻.applyHub side 1 (fun l u => up 12 (sm 13) (vmSub g (1 - side)) u l) m d) (4 * s + e)
  --> o : ℕ;  ho : o < 2  ⊢ ↑(Pf.sq prod o g m e d s x) = err g m d (4 * s + e) o
  have hk : 4 * s + e < 12 := by omega
  simp only [Pf.sq, err, co_sub, ← hx, ← wt_eq hk hk, vmTy_eq hm]; clear hx
  generalize hw : wt .. = w; obtain rfl | h := eq_or_ne w 0; /-> hw : wt o (4 * s + e) (4 * s + e) (xor4 g (𝔻.ty side m)) = 0  ⊢ (long) -/ simp
  --> w : ℕ;  hw : wt o (4 * s + e) (4 * s + e) (xor4 g (𝔻.ty side m)) = w;  h : w ≠ 0  ⊢ (long)
  rw [if_neg h, red_eq, sq_eq (hw ▸ Nat.mod_lt _ pos), up]
  refine congrArg (fun x : 𝔽 => w * (x * x)) ?_; by_cases h : vmTop jb (15 + o) = 0
  --> h : vmTop jb (15 + o) = 0
  --> ⊢ ↑(if (if vmTop jb (15 + o) = 0 then 0 else vmJob (vmRow 12 (vmSub g (2 + o)) m) e s (2 - s)) = 0 then x else x + vmNeg (prod (if vmTop jb (15 + o) = 0 then 0 else vmJob (vmRow 12 (vmSub g (2 + o)) m) e s (2 - s)) (o * (16 * (vmRB * (3 * vmTV))) + d)) (p * 8388608)) = ↑x - co (∑ j ∈ range vmChi, ten 12 (vmSub g (2 + o)) m j * sm (15 + o) j d) (4 * s + e)
  · rw [sum_zero fun j hj => by rw [sm_top hj (by omega), mul_zero]]; /-> ⊢ … = ↑x - co 0 (4 * s + e) -/ simp [h]
  --> h : ¬vmTop jb (15 + o) = 0
  --> ⊢ ↑(if (if vmTop jb (15 + o) = 0 then 0 else vmJob (vmRow 12 (vmSub g (2 + o)) m) e s (2 - s)) = 0 then x else x + vmNeg (prod (if vmTop jb (15 + o) = 0 then 0 else vmJob (vmRow 12 (vmSub g (2 + o)) m) e s (2 - s)) (o * (16 * (vmRB * (3 * vmTV))) + d)) (p * 8388608)) = ↑x - co (∑ j ∈ range vmChi, ten 12 (vmSub g (2 + o)) m j * sm (15 + o) j d) (4 * s + e)
  rw [if_neg h, ← S.std (h := s) hF (sm (15 + o) · d) (((hg.2.2 o ho).resolve_left h).2.trans_le need_le) hm ho he (hd.trans_le dims.TV) (by omega) fun j hj t ht e he => .inl ?_]
  --> ⊢ ↑(if … = 0 then x else x + vmNeg (prod (vmJob (vmRow 12 (vmSub g (2 + o)) m) e s (2 - s)) …) (p * 8388608)) = ↑x - ↑(hot prod (vmRow 12 (vmSub g (2 + o)) m) e s (3 - 1 - s) (o * (16 * (vmRB * (3 * vmTV))) + d))
  · simp only [hot, opt, Nat.reduceSub]; /-> ⊢ … = ↑x - ↑(if vmJob (vmRow 12 (vmSub g (2 + o)) m) e s (2 - s) = 0 then 0 else prod (vmJob (vmRow 12 (vmSub g (2 + o)) m) e s (2 - s)) …) -/ split <;> simp [sub_eq_add_neg]
  --> he✝ : e✝ < 4;  hk : 4 * s + e✝ < 12;  hw : wt o (4 * s + e✝) (4 * s + e✝) (xor4 g (𝔻.ty side m)) = w
  --> j : ℕ;  hj : j < vmChi;  t : ℕ;  ht : t ≤ s
  --> ⊢ ↑(if d < vmL then sum (15 + o) j d (4 * (s - t) + e) else 0) = co (sm (15 + o) j d) (4 * (s - t) + e)
  rw [if_pos hd]
  --> ⊢ ↑(sum (15 + o) j d (4 * (s - t) + e)) = co (sm (15 + o) j d) (4 * (s - t) + e)
  exact H.eq ⟨by omega, first_le.trans (min_le_right ..)⟩ hj hd (by omega)

def halves (m s : ℕ) : ℕ := if s < 2 then 2 else if m < 2 * bondD side * bondD side then 1 else 0
def lim (m s : ℕ) : ℕ := 2 * (halves m s * (bondD (1 - side) * bondD (1 - side)))
def par (f g m e : ℕ) : ℕ := (jobInt jb 2 + f + xor4 g (vmTy (side * 512 + m)) + Numerics.jetCharge e) % 2
def line (f g m e : ℕ) : 𝔽 := ∑ s ∈ range 3, ∑ d ∈ range (lim m s),
  if (𝔻).ty (1 - side) d % 2 = par f g m e then ∑ o ∈ range 2, err g m d (4 * s + e) o else 0

theorem lt_lim {d s} : d < lim m s ↔ d < legs (1 - side) ∧ (s < 2 ∨ 2 * m < legs side ∧ 2 * d < legs (1 - side)) := by
  simp only [lim, halves, legs, Nat.mul_assoc]; /-> ⊢ d < 2 * ((if s < 2 then 2 else if m < 2 * (bondD side * bondD side) then 1 else 0) * (bondD (1 - side) * bondD (1 - side))) ↔ d < 4 * (bondD (1 - side) * bondD (1 - side)) ∧ (s < 2 ∨ 2 * m < 4 * (bondD side * bondD side) ∧ 2 * d < 4 * (bondD (1 - side) * bondD (1 - side))) -/ split_ifs <;> omega

theorem sum_legs {c} (f : ℕ → 𝔽) (ho : o < 2) (hq : q < 2) (hc : c < 3) (h : 2 * (c * (bondD o * bondD o)) ≤ 512) :
    ∑ d ∈ range (2 * (c * (bondD o * bondD o))), (if (𝔻).ty o d % 2 = q then f d else 0) =
      ∑ i ∈ range (c * (bondD o * bondD o)), f (vmLeg ((o * 2 + q) * 256 + i) % 512) := by
  rw [sum_pad _ h, ← sum_fiberwise_of_maps_to' (t := range 512) (fun _ _ => mem_range.2 (Nat.mod_lt _ (by decide))) f]
  --> ⊢ (∑ i ∈ range 512, if i < 2 * (c * (bondD o * bondD o)) then if 𝔻.ty o i % 2 = q then f i else 0 else 0) = ∑ j ∈ range 512, ∑ i ∈ range (c * (bondD o * bondD o)) with vmLeg ((o * 2 + q) * 256 + i) % 512 = j, f j
  refine sum_eq fun d hd => ?_
  --> d : ℕ;  hd : d < 512
  --> ⊢ (if d < 2 * (c * (bondD o * bondD o)) then if 𝔻.ty o d % 2 = q then f d else 0 else 0) = ∑ i ∈ range (c * (bondD o * bondD o)) with vmLeg ((o * 2 + q) * 256 + i) % 512 = d, f d
  rw [sum_const, card_filter, Run.vmLegs o ho q hq c hc d hd, ← ty_eq, ite_smul, ite_and, one_smul, zero_smul]

theorem line_ok {f mu X d d₀ P pl} (H : HubOk side 1 1 mz (fun a => inp side 12 (jobInt jb 2 + f) (sm 13) (vmSub g (1 - side) + a)) d₀) (Q : SqOk prod)
    (D : Dense 8 1 mu X d) (hg : Mixed g) (hm : m < vmL) (he : e < 4) (G : N1) (hP : P = pair d₀) (hu : mu = fun _ => 16 + 2 * par f g m e + (1 - side))
    (hp : pl = six (vmRBs 8) fun u i => let x := vmLab ((16 + 2 * (u % 2) + (1 - side)) * 2048 + i)
      if x % 512 < 256 ∧ (u / 2 < 2 * bondD side * bondD side ∨ x / 512 ≠ 2 ∧ x / 512 ≠ 4) then vmPlan mz (x / 512 * 512 + u / 2) (unlab x) 0 1 else 0)
    (hX : X = fun w => let u := if w < vmRBs 8 * 3 then 0 else 1
      let x c := if u = 0 then pl ((m * 2 + par f g m e) * vmRBs 8 * 6 + (w * 2 + c)) else 0
      if u < 1 then P (x 0) (e % 4 * vmN) (x 1) (e % 4 * vmN) else 0)
    (hG : G = fun s => (∑ i ∈ range (halves m s * (bondD (1 - side) * bondD (1 - side))),
      (fun n => let x := d (vmOne ((16 + 2 * par f g m e + (1 - side)) * 2560 + s * 512 + n)) 0
        vmFold (sq prod 0 g m e n s x + sq prod 1 g m e n s x) FO) (vmLeg (((1 - side) * 2 + par f g m e) * 256 + i) % 512)) % p) :
    (G 0 + G 1 + G 2 : ℕ) = line f g m e := by
  refine .trans (b := ∑ s ∈ range 3, (G s : 𝔽)) (by simp [sum_range_succ]) (sum_eq fun s hs => ?_)
  --> s : ℕ;  hs : s < 3
  --> ⊢ ↑(G s) = ∑ d ∈ range (lim m s), if 𝔻.ty (1 - side) d % 2 = par f g m e then ∑ o ∈ range 2, err g m d (4 * s + e) o else 0
  have hq : par f g m e < 2 := Nat.mod_lt _ two_pos
  have := sum_legs (c := halves m s) (fun n => let x := d (vmOne ((16 + 2 * par f g m e + (1 - side)) * 2560 + s * 512 + n)) 0
    vmFold (sq prod 0 g m e n s x + sq prod 1 g m e n s x) FO) ax_lt hq (by rw [halves]; /-> ⊢ (if s < 2 then 2 else if m < 2 * bondD side * bondD side then 1 else 0) < 3 -/ split_ifs <;> decide)
    (le_of_forall_lt fun _ h => lt512 ((lt_lim.1 h).1.trans_le (legs_le ax_lt)))
  rw [hG, ZMod.natCast_mod, Nat.cast_sum, ← this]; clear this hG; refine sum_eq fun n hn => ?_
  --> n : ℕ;  hn : n < 2 * (halves m s * (bondD (1 - side) * bondD (1 - side)))
  --> ⊢ (if 𝔻.ty (1 - side) n % 2 = par f g m e then let x := d (vmOne ((16 + 2 * par f g m e + (1 - side)) * 2560 + s * 512 + n)) 0; ↑(vmFold (sq prod 0 g m e n s x + sq prod 1 g m e n s x) (70368744177664 % p)) else 0) = if 𝔻.ty (1 - side) n % 2 = par f g m e then ∑ o ∈ range 2, err g m n (4 * s + e) o else 0
  rw [← lim, lt_lim, legs.eq_1 side] at hn; obtain ⟨hn, nil⟩ := hn
  --> hn : n < legs (1 - side)
  --> nil : s < 2 ∨ 2 * m < 4 * (bondD side * bondD side) ∧ 2 * n < legs (1 - side)
  replace hn := hn.trans_le (legs_le ax_lt)
  --> hn : n < vmL
  dsimp only; split_ifs with h; swap; /-> h : ¬𝔻.ty (1 - side) n % 2 = par f g m e  ⊢ 0 = 0 -/ simp
  --> h : 𝔻.ty (1 - side) n % 2 = par f g m e
  --> ⊢ ↑(vmFold (sq prod 0 g m e n s (d … 0) + sq prod 1 g m e n s (d (vmOne ((16 + 2 * par f g m e + (1 - side)) * 2560 + s * 512 + n)) 0)) (70368744177664 % p)) = …
  suffices hx : _ by rw [fold_eq, Nat.cast_add, sum_range_succ, sum_range_one, Q hg hm hn he hs hx 0 two_pos, Q hg hm hn he hs hx 1 one_lt_two]
  --> ⊢ ↑… = co (𝔻.applyHub side 1 (fun l u => up 12 (sm 13) (vmSub g (1 - side)) u l) m n) (4 * s + e)
  have F : Fits 8 ((3 + 1) * 2 + (𝔻).ty (1 - side) n % 2) (1 - side) (16 + 2 * par f g m e + (1 - side)) s n := by have := lt512 hn; /-> this : n < 512 -/ omega
  rw [Nat.add_assoc _ _ n, one_eq F, D.2 _ _ (fun x => d₀ (if x % 512 < 256 ∧ (m < 2 * bondD side * bondD side ∨ x / 512 ≠ 2 ∧ x / 512 ≠ 4)
      then vmPlan mz (x / 512 * 512 + m) (unlab x) 0 1 else 0) (e % 4 * vmN)) (congrFun hu 0) (Nat.add_zero 0) one_pos (by decide) F fun i _ k _ => by
      --> i : ℕ;  x✝¹ : i < vmRBs 8;  k : ℕ;  x✝ : k < 3  ⊢ (long)
      rw [show ((0 * vmRBs 8 + i) * 1 + 0) = i by omega]
      ix [hX, hp, hP, pair, if_pos (by omega : i * 3 + k < vmRBs 8 * 3), Nat.one_pos, six_eq, Pk.pack,
        show ∀ a c, a * 6 + ((i * 3 + k) * 2 + c) = ((a + i) * 3 + k) * 2 + c by omega],
    app6 ax_lt he hs hn (X := hubN 𝔻 side 1 (inp side 12 (jobInt jb 2 + f) (sm 13) (vmSub g (1 - side))) m) fun i hi j hj b hb c => ?_]
  --> ⊢ co (last 𝔻 (1 - side) 1 n (hubN 𝔻 side 1 (inp side 12 (jobInt jb 2 + f) (sm 13) (vmSub g (1 - side))) m)) (4 * s + e) = …
  · have := congrArg (co · (4 * s + e)) (last_hubN (n := jobInt jb 2 + f + vmSub g (1 - side)) 𝔻 side 1 m n fun l u => up 12 (sm 13) (vmSub g (1 - side)) u l)
    have c : (jobInt jb 2 + f + vmSub g (1 - side) + (𝔻).ty side m + (𝔻).ty (1 - side) n + jetCharge (4 * s + e)) % 2 = 0 := by
      rw [par, vmTy_eq hm, xor4, charge_eq] at h; rw [Nat.mul_comm 4, charge_add, vmSub]; clear * - h; /-> h : 𝔻.ty (1 - side) n % 2 = (jobInt jb 2 + f + ((g + 𝔻.ty side m) % 2 + (g / 2 + 𝔻.ty side m / 2) % 2 * 2) + jetCharge e) % 2  ⊢ (jobInt jb 2 + f + (g / 4 * 16 + (1 - side) * 4 + g % 4) + 𝔻.ty side m + 𝔻.ty (1 - side) n + jetCharge e) % 2 = 0 -/ omega
    simp only [co_part, c, ↓reduceIte] at this; /-> this : co (𝔻.applyHub side 1 (fun l u => up 12 (sm 13) (vmSub g (1 - side)) u l) m n) (4 * s + e) = co (last 𝔻 (1 - side) 1 n (hubN 𝔻 side 1 (fun l u => part (jobInt jb 2 + f + vmSub g (1 - side) + 𝔻.ty side l + 𝔻.ty (1 - side) u) (up 12 (sm 13) (vmSub g (1 - side)) u l)) m)) (4 * s + e) -/ exact this.symm
  --> i : ℕ;  hi : i < bondD (1 - side);  j : ℕ;  hj : j < bondD (1 - side);  b : ℕ;  hb : b < 5
  --> c : b / 3 + b % 3 ≤ s
  --> ⊢ ↑(d₀ (if (b * 512 + (i * 16 + j)) % 512 < 256 ∧ (m < 2 * bondD side * bondD side ∨ (b * 512 + (i * 16 + j)) / 512 ≠ 2 ∧ (b * 512 + (i * 16 + j)) / 512 ≠ 4) then vmPlan mz ((b * 512 + (i * 16 + j)) / 512 * 512 + m) (unlab (b * 512 + (i * 16 + j))) 0 1 else 0) (e % 4 * vmN)) = co (Jet.const 2 * pm (hubN 𝔻 side 1 (inp side 12 (jobInt jb 2 + f) (sm 13) (vmSub g (1 - side))) m (b / 3)) i j) (4 * (b % 3) + e)
  have B := bounds side_lt; have L := lt512 hm
  --> B : bondD side ≤ vmD ∧ bondD (1 - side) ≤ vmD ∧ vmD < 16;  L : m < 512
  refine .trans ?_ (H.2 one_pos hb he hi hj L le_rfl rfl :)
  --> ⊢ … = ↑(d₀ (vmPlan mz (b * 512 + m) (i * vmD + j) 0 1) ((0 * 4 + e) * vmN))
  clear * - B L hi hj hb c nil he
  ix [unlab_eq, Nat.mod_eq_of_lt he, Nat.zero_mul, Nat.zero_add, Nat.mul_assoc, if_pos]

theorem corner_ok (c : jobInt jb 0 = 2) (G : N2) (H : ∀ g, Mixed g → ∀ f < 2,
    G g f = ∑ e ∈ range 4, ∑ m ∈ range (4 * bondD side * bondD side), line f g m e) :
    (∑ g ∈ range (jobInt jb 4 / 4), (G g 0 + G g 1) : ℕ) = (job p z jb).result 𝔻 := by
  rw [Job.result, if_pos (by exact c), Nat.cast_sum]; refine sum_eq fun g hg => ?_
  --> g : ℕ;  hg : g < jobInt jb 4 / 4  ⊢ (long)
  replace hg := (if_pos c).mp jobOk.dots g hg; replace H := H g hg
  --> hg : Mixed g
  --> H : ∀ f < 2, ↑(G g f) = ∑ e ∈ range 4, ∑ m ∈ range (4 * bondD side * bondD side), line f g m e
  --> ⊢ (long)
  have s₁ : 1 - jobInt jb 1 = side := (if_pos c).symm
  have s₂ : jobInt jb 1 = 1 - side := (ax_eq c).symm
  trans ∑ o ∈ range 2, ∑ d ∈ range (legs (1 - side)), ∑ m ∈ range (legs side),
    ∑ k ∈ range (if 4 ≤ (𝔻).ty (1 - side) d ∨ 4 ≤ (𝔻).ty side m then 8 else 12), err g m d k o; swap
  · refine sum_eq fun o ho => ?_
    --> o : ℕ;  ho : o < 2  ⊢ (long)
    simp only [sum_values (show 15 + o < 27 by omega), sum_values (n := 13) (by decide)]
    have this m d : up 12 (sm (15 + o)) (vmSub g (2 + o)) m d =
        ∑ u ∈ range 4, Jet.const (rowMix p z u : 𝔽) * (𝔻).up (nodeT jb (15 + o)) (sm (15 + o)) (g / 4 * 16 + u * 4 + g % 4) m d := by
      obtain h | h := hg.2.2 o ho; swap; /-> h : nodeT jb (15 + o) = vmSlot (2 + o) ∧ vmSub g (2 + o) < vmNeed (2 + o) -/ rw [up_mix (by omega) h.2, h.1]
      --> h : vmTop jb (15 + o) = 0
      have (T : ℕ → 𝕁) : ∑ j ∈ range vmChi, T j * sm (15 + o) j d = 0 := sum_zero fun j hj => by rw [sm_top hj (by omega), mul_zero]
      simp [up, Data.up, chi_eq, this]
    simp only [job, hub_turn (hσ := jobOk.side), s₁, ← s₂, err, xor_eq, D_eq, legs_def, this, up_mix (jobOk.side.trans (by decide)) hg.2.1, hg.1,
      hub_mix, ← sum_sub_distrib, ← mul_sub, co_sum, co_const_mul]
  --> ⊢ ↑(G g 0 + G g 1) = ∑ o ∈ range 2, ∑ d ∈ range (legs (1 - side)), ∑ m ∈ range (legs side), ∑ k ∈ range (if 4 ≤ 𝔻.ty (1 - side) d ∨ 4 ≤ 𝔻.ty side m then 8 else 12), err g m d k o
  rw [Nat.cast_add, H 0 two_pos, H 1 one_lt_two]; clear * -
  --> ⊢ ∑ e ∈ range 4, ∑ m ∈ range (4 * bondD side * bondD side), line 0 g m e + ∑ e ∈ range 4, ∑ m ∈ range (4 * bondD side * bondD side), line 1 g m e = …
  simp only [line, ← sum_add_distrib, sum_comm (s := range 2), sum_comm (t := range (legs side)), legs_def]
  refine sum_eq fun m _ => ?_
  --> m : ℕ;  x✝ : m < legs side
  --> ⊢ ∑ x ∈ range 4, ∑ x_1 ∈ range 3, ∑ x_2 ∈ range (lim m x_1), ((if 𝔻.ty (1 - side) x_2 % 2 = par 0 g m x then ∑ o ∈ range 2, err g m x_2 (4 * x_1 + x) o else 0) + if 𝔻.ty (1 - side) x_2 % 2 = par 1 g m x then ∑ o ∈ range 2, err g m x_2 (4 * x_1 + x) o else 0) = ∑ x ∈ range (legs (1 - side)), ∑ y ∈ range (if 4 ≤ 𝔻.ty (1 - side) x ∨ 4 ≤ 𝔻.ty side m then 8 else 12), ∑ x_1 ∈ range 2, err g m x y x_1
  have (t e) (x : 𝔽) : (if t % 2 = par 0 g m e then x else 0) + (if t % 2 = par 1 g m e then x else 0) = x := by
    unfold par; /-> ⊢ ((if t % 2 = (jobInt jb 2 + 0 + xor4 g (vmTy (side * 512 + m)) + Numerics.jetCharge e) % 2 then x else 0) + if t % 2 = (jobInt jb 2 + 1 + xor4 g (vmTy (side * 512 + m)) + Numerics.jetCharge e) % 2 then x else 0) = x -/ split_ifs <;> first | omega | simp
  simp only [this, sum_pad (m := lim m _) _ (le_of_forall_lt fun _ h => (lt_lim.1 h).1), sum_comm (t := range (legs (1 - side)))]
  --> ⊢ (∑ y ∈ range (legs (1 - side)), ∑ x ∈ range 4, ∑ x_1 ∈ range 3, if y < lim m x_1 then ∑ o ∈ range 2, err g m y (4 * x_1 + x) o else 0) = …
  refine sum_eq fun d hd => .symm ?_
  --> d : ℕ;  hd : d < legs (1 - side)
  --> ⊢ ∑ y ∈ range (if 4 ≤ 𝔻.ty (1 - side) d ∨ 4 ≤ 𝔻.ty side m then 8 else 12), ∑ x ∈ range 2, err g m d y x = ∑ x ∈ range 4, ∑ x_1 ∈ range 3, if d < lim m x_1 then ∑ o ∈ range 2, err g m d (4 * x_1 + x) o else 0
  rw [sum_pad (3 * 4) (by split <;> decide), sum_mul_range, sum_comm]
  --> ⊢ (∑ y ∈ range 4, ∑ x ∈ range 3, if x * 4 + y < if … then 8 else 12 then ∑ x_1 ∈ range 2, err g m d (x * 4 + y) x_1 else 0) = …
  refine sum_eq fun e he => sum_eq fun s hs => if_congr ?_ (by rw [Nat.mul_comm]) rfl
  --> e : ℕ;  he : e < 4;  s : ℕ;  hs : s < 3
  --> ⊢ (s * 4 + e < if 4 ≤ 𝔻.ty (1 - side) d ∨ 4 ≤ 𝔻.ty side m then 8 else 12) ↔ d < lim m s
  rw [lt_lim, ← nil_iff, ← nil_iff]; /-> ⊢ … ↔ d < legs (1 - side) ∧ (s < 2 ∨ 𝔻.ty side m < 4 ∧ 𝔻.ty (1 - side) d < 4) -/ split <;> omega

end

end VM.Pf
end

section -- VM.Lets
/-! Opens the long chains of `let`s in `vm`.  The export gives a copy of a term at another depth other binder names, and then
nanoda compares the two by beta reduction, in exponential time.  So here a chain is only ever quoted in its own context. -/
namespace VM.Pf
open Lean Meta

def With {α : Type} (v : α) (Q : α → Prop) : Prop := ∀ x, x = v → Q x

def mkIs := mkApp3 (mkConst ``Eq [1])
def mkTrans := mkApp6 (mkConst ``Eq.trans [1])
def bvars (n k : Nat) := (Array.range n).reverse.map fun i => Expr.bvar (i + k)

def withs (close : Expr → Expr) (d : Nat) : Expr → MetaM Expr
  | .lam n t b i => (.lam n t · i) <$> withs (close <| .lam n t · i) (d + 1) b
  | .letE n t v b _ => do
    let v ← if n ∉ [`run, `corner, `line] then pure v else
      let (name, value) := (← mkAuxDeclName n, close v)
      addDecl <| .defnDecl { name, value, levelParams := [], type := ← inferType value, hints := .regular 1000, safety := .safe }
      -- Unused variables are not passed, or whatever is substituted for them would be copied too.
      mkAppN (mkConst name) <$> lambdaBoundedTelescope value d fun xs _ => (xs.zip (bvars d 0)).mapM fun (x, i) => do
        if v.hasLooseBVar i.bvarIdx! then pure i else mkDefault (← inferType x)
    return mkApp3 (mkConst ``With) t v (.lam n t (← withs (close <| .lam n t · .default) (d + 1) b) .default)
  | e => return .app (.bvar d) e

def useWiths (T : Expr) (ts : Array Expr) : Expr → Expr
  | .letE n t v b d => .letE n t v (useWiths T (ts.push t) b) d
  | _ => .lam `h T ((ts.zip (bvars ts.size 1)).foldl (fun h (t, x) => mkApp2 h x (mkApp2 (mkConst ``Eq.refl [1]) t x)) (.bvar 0)) .default

/-- A variable, a term, and an equation between them. -/
abbrev Binds := Array (Expr × Expr × Expr)

def Binds.subst (steps : Binds) (v : Expr) : MetaM (Expr × Expr) := do
  let used := (collectFVars {} v).fvarSet
  let (xs, s) := (steps.filter (used.contains ·.1.fvarId!)).unzip
  return (v.replaceFVars xs (s.map (·.1)), ← s.foldlM (mkCongr · ·.2) (← mkEqRefl (← mkLambdaFVars xs v)))

partial def introWiths (k : Binds → Expr → MetaM Expr) (l : Binds) : Expr → MetaM Expr
  | mkApp3 (.const ``With _) t v (.lam n _ b _) =>
    withLocalDeclD n t fun x => withLocalDeclD `h (mkIs t x v) fun h => introWiths k (l.push (x, v, h)) (b.instantiate1 x)
  | e => do mkLambdaFVars (l.flatMap fun (x, _, h) => #[x, h]) (← k l e.appArg!)

def openLets (P e : Expr) (k : Binds → Expr → MetaM Expr) : MetaM Expr := e.withApp fun c args => do
  let { value := f, type, .. } ← getConstInfoDefn c.constName!
  let π ← inferType P
  let W := Expr.lam `P π (← withs id 0 f) .default
  let h ← withLocalDeclD `g type fun g => withLocalDeclD `P π fun Q => lambdaTelescope f fun xs b => do
    let ys := #[Q] ++ xs
    let S g := mkArrow (mkAppN W ys) (Q.app (mkAppN g xs))
    return mkApp7 (mkConst ``Eq.subst [1]) type (← mkLambdaFVars #[g] (← mkForallFVars ys (← S g))) f c (← mkEqRefl f)
      (← mkLambdaFVars ys (mkApp2 (mkConst ``id [0]) (← S f) (useWiths (mkAppN W ys) #[] b))) P
  return (mkAppN h args).app (← introWiths k #[] (W.beta (#[P] ++ args)))

end VM.Pf
end

section -- VM.Link
namespace VM.Pf

open CT Finset Numerics

noncomputable section

section
open Lean Meta Elab Tactic

def inlined := ["dot", "term", "mix", "node", "out", "at", "vec", "tSD", "tDD", "tSS", "tMat", "tMix", "tWin", "tWt", "tPhi", "fL", "cW", "tN"]

def inlineLets (P e : Expr) (steps : Binds) (old hs args : Array Expr) : List (Expr × Expr × Expr) → TacticM Expr
  | (x, v, h) :: l => do
    let (n, t, w, g) := (← x.fvarId!.getUserName, ← inferType x, ← steps.subst v)
    let g := mkTrans t x v w h g
    if !t.isForall || n != `dots && inlined.any (n.toString.startsWith ·) then inlineLets P e (steps.push (x, w, g)) (old ++ #[x, h]) hs args l
    else withLocalDeclD (n.appendAfter "'") (mkIs t x w) fun k => inlineLets P e steps (old.push h) (hs.push k) (args.push g) l
  | [] => do
    let (w, h) ← steps.subst e
    let g ← withErasedFVars (old.map (·.fvarId!)) (mkFreshExprSyntheticOpaqueMVar (P.app w))
    pushGoal g.mvarId!
    return mkApp6 (mkConst ``Eq.substr [1]) Nat.mkType P w e h (mkAppN (.mdata {} (← mkLambdaFVars hs g)) args)

/-- Opens the `let`s of the goal's last argument.  A function `f` becomes an opaque variable with the equation `f'`,
unless it is inlined or a copy of the one before.  No beta reduction: the kernel would take exponential time. -/
scoped elab "lets" : tactic => withMainContext do
  let g ← popMainGoal
  let .app P e := (← instantiateMVars (← g.getType)).consumeMData | failure
  g.assign (← controlAt MetaM fun run => openLets P e fun l e => run (inlineLets P e #[] #[] #[] #[] l.toList))

def name (x : Ident) (a : String) (b := "") := mkIdent s!"{a}{x.getId}{b}".toName

scoped macro "dense% " x:ident r:num h:ident : term => do
  let n a := name x a
  let t ← if r.getNat ∈ [0, 1, 6] then `(.full) else `(by repeat first | with_reducible refine .nil (by with_unfolding_all rfl) | refine .cons (by decide) ?_)
  `((dense_ok $r $(n "mu") $(n "t") $(n "c") $(n "ker") $(name x "c" "'") $h (ker_ok $(name x "ker" "'") fun _ _ _ => $t) :))

scoped macro "seg% " x:ident h:term:max : term => let n := @name x
  `((seg_ok $(n "t" "") ($(n "vm.c" "") p $(n "t" "")) $(n "ker" "") _ $h ($(n "vm.c" ".eq_def") p $(n "t" "")) $(n "seg" "'") $(n "ker" "'") :))

scoped macro "cold% " x:ident : term => `(have S := seg% $x dims.RB_lt; And.intro S (Seg.cold S _ $(name x "prod" "'")))

end

def Good (p x : ℕ) : Prop := x < p → ∀ o < 51200, vmBad p (vmPow 55 ((p + 1) / 2) p) (o / 2560) (o % 2560) = 0

theorem good (p z : ℕ) : Good p (vm p z) := by
  have {n} {f : N1} (h : ∑ i ∈ range n, f i = 0) : ∀ i < n, f i = 0 := by simpa using h
  lets; /-> run : ℕ → ℕ  ⊢ Good p (if jobs ≤ 343 ∧ ∑ o ∈ range 51200, vmBad p UN (o / 2560) (o % 2560) = 0 then (∑ a ∈ range 7, ∑ b ∈ range 7, ∑ i ∈ range 7, if (a * 7 + b) * 7 + i < jobs then run ((a * 7 + b) * 7 + i) else 0) % p else p) -/ exact iteInduction (motive := Good p) (fun h _ => this h.2) fun _ h => h.false.elim

set_option maxHeartbeats 400000
variable [Ctx]

def Is (c : 𝔽) (x : ℕ) : Prop := x = c
def Correct (x : ℕ) : Prop := x < p → x = ∑ j ∈ range jobs, (job p z j).result 𝔻

theorem Is.of {c x y} (h : x = y) (g : Is c y) : Is c x := h ▸ g
theorem Is.mod {c} {x : ℕ} (h : ↑x = c) : Is c (x % p) := (ZMod.natCast_mod ..).trans h

theorem Is.lines [Jb] {f g} (G : N2) (h : ∀ m < vmL, ∀ e < 4, Is (line f g m e) (G m e)) :
    Is (∑ e ∈ range 4, ∑ m ∈ range (4 * bondD side * bondD side), line f g m e) (∑ e ∈ range 4, ∑ m ∈ range (4 * bondD side * bondD side), G m e) := by
  simp only [Is, Nat.cast_sum, legs_def]; /-> ⊢ ∑ x ∈ range 4, ∑ x_1 ∈ range (legs side), ↑(G x_1 x) = ∑ x ∈ range 4, ∑ x_1 ∈ range (legs side), line f g x_1 x -/ exact sum_eq fun e he => sum_eq fun m hm => h m (hm.trans_le (legs_le side_lt)) e he

theorem schedule (run : N1) {bad : ℕ}
    (H : ∀ [Jb], Is ((job p z jb).result 𝔻) (run jb)) : Correct (if jobs ≤ 343 ∧ bad = 0 then
      (∑ a ∈ range 7, ∑ b ∈ range 7, ∑ i ∈ range 7, if (a * 7 + b) * 7 + i < jobs then run ((a * 7 + b) * 7 + i) else 0) % p else p) := by
  split_ifs with h <;> intro ok; swap; /-> h : ¬(jobs ≤ 343 ∧ bad = 0);  ok : p < p  ⊢ ↑p = ∑ j ∈ range jobs, (job p z j).result 𝔻 -/ omega
  --> h : jobs ≤ 343 ∧ bad = 0
  --> ok : (∑ a ∈ range 7, ∑ b ∈ range 7, ∑ i ∈ range 7, if (a * 7 + b) * 7 + i < jobs then run ((a * 7 + b) * 7 + i) else 0) % p < p
  --> ⊢ ↑(… % p) = ∑ j ∈ range jobs, (job p z j).result 𝔻
  rw [sum_pad (7 * 7 * 7) h.1, sum_mul_range, sum_mul_range, ZMod.natCast_mod]
  --> ⊢ ↑… = ∑ i ∈ range 7, ∑ j ∈ range 7, ∑ j_1 ∈ range 7, if (i * 7 + j) * 7 + j_1 < jobs then (job p z ((i * 7 + j) * 7 + j_1)).result 𝔻 else 0
  iterate 3 rw [Nat.cast_sum]; refine sum_eq fun _ _ => ?_
  --> x✝⁴ : x✝⁵ < 7;  x✝² : x✝³ < 7;  x✝ : x✝¹ < 7
  --> ⊢ ↑(if (x✝⁵ * 7 + x✝³) * 7 + x✝¹ < jobs then run ((x✝⁵ * 7 + x✝³) * 7 + x✝¹) else 0) = if (x✝⁵ * 7 + x✝³) * 7 + x✝¹ < jobs then (job p z ((x✝⁵ * 7 + x✝³) * 7 + x✝¹)).result 𝔻 else 0
  split; /-> h✝ : (x✝⁵ * 7 + x✝³) * 7 + x✝¹ < jobs  ⊢ ↑(run ((x✝⁵ * 7 + x✝³) * 7 + x✝¹)) = (job p z ((x✝⁵ * 7 + x✝³) * 7 + x✝¹)).result 𝔻 -/ exacts [@H ⟨_, ‹_›⟩, Nat.cast_zero]

theorem correct : Correct (vm p z) := by
  lets
  --> run : ℕ → ℕ
  --> ⊢ Correct (if jobs ≤ 343 ∧ ∑ o ∈ range 51200, vmBad p UN (o / 2560) (o % 2560) = 0 then (∑ a ∈ range 7, ∑ b ∈ range 7, ∑ i ∈ range 7, if (a * 7 + b) * 7 + i < jobs then run ((a * 7 + b) * 7 + i) else 0) % p else p)
  refine schedule run ?_; intro _
  --> ⊢ Is ((job p z jb).result 𝔻) (run jb)
  refine .of (congrFun run' jb) ?_; lets
  --> val0 : ℕ → ℕ → ℕ → ℕ → ℕ;  wid0 : ℕ → ℕ;  sum0 : ℕ → ℕ → ℕ → ℕ → ℕ;  wide0 tS0 : ℕ → ℕ
  --> kerS0 : ℕ → ℕ → ℕ → ℕ;  segS0 : ℕ → ℕ → ℕ;  prodS0 val1 : ℕ → ℕ → ℕ → ℕ → ℕ;  wid1 : ℕ → ℕ
  --> val2 : ℕ → ℕ → ℕ → ℕ → ℕ;  wid2 : ℕ → ℕ;  val3 : ℕ → ℕ → ℕ → ℕ → ℕ;  wid3 : ℕ → ℕ
  --> val4 : ℕ → ℕ → ℕ → ℕ → ℕ;  wid4 : ℕ → ℕ;  sum4 : ℕ → ℕ → ℕ → ℕ → ℕ;  wide4 tS4 : ℕ → ℕ
  --> kerS4 : ℕ → ℕ → ℕ → ℕ;  segS4 : ℕ → ℕ → ℕ;  prodS4 val5 : ℕ → ℕ → ℕ → ℕ → ℕ;  wid5 : ℕ → ℕ
  --> val6 : ℕ → ℕ → ℕ → ℕ → ℕ;  wid6 : ℕ → ℕ;  sum6 : ℕ → ℕ → ℕ → ℕ → ℕ;  wide6 tS6 : ℕ → ℕ
  --> kerS6 : ℕ → ℕ → ℕ → ℕ;  segS6 : ℕ → ℕ → ℕ;  prodS6 val7 : ℕ → ℕ → ℕ → ℕ → ℕ;  wid7 : ℕ → ℕ
  --> val8 : ℕ → ℕ → ℕ → ℕ → ℕ;  wid8 : ℕ → ℕ;  sum8 : ℕ → ℕ → ℕ → ℕ → ℕ;  wide8 muS8 tS8 : ℕ → ℕ
  --> kerS8 : ℕ → ℕ → ℕ → ℕ;  cS8 : ℕ → ℕ;  dS8 : ℕ → ℕ → ℕ;  val9 : ℕ → ℕ → ℕ → ℕ → ℕ;  wid9 : ℕ → ℕ
  --> val10 : ℕ → ℕ → ℕ → ℕ → ℕ;  wid10 : ℕ → ℕ;  sum10 : ℕ → ℕ → ℕ → ℕ → ℕ;  wide10 tS10 : ℕ → ℕ
  --> kerS10 : ℕ → ℕ → ℕ → ℕ;  segS10 : ℕ → ℕ → ℕ;  prodS10 val11 : ℕ → ℕ → ℕ → ℕ → ℕ;  wid11 : ℕ → ℕ
  --> val12 : ℕ → ℕ → ℕ → ℕ → ℕ;  wid12 : ℕ → ℕ;  sum12 : ℕ → ℕ → ℕ → ℕ → ℕ;  wide12 tS12 : ℕ → ℕ
  --> kerS12 : ℕ → ℕ → ℕ → ℕ;  segS12 : ℕ → ℕ → ℕ;  prodS12 val13 : ℕ → ℕ → ℕ → ℕ → ℕ;  wid13 : ℕ → ℕ
  --> sum13 : ℕ → ℕ → ℕ → ℕ → ℕ;  wide13 muG tG : ℕ → ℕ;  kerG : ℕ → ℕ → ℕ → ℕ;  cG : ℕ → ℕ;  dG : ℕ → ℕ → ℕ
  --> tY : ℕ → ℕ;  kerY : ℕ → ℕ → ℕ → ℕ;  segY prodY : ℕ → ℕ → ℕ
  --> planU planX planK planB planZ planTr muTr tTr : ℕ → ℕ;  kerTr : ℕ → ℕ → ℕ → ℕ;  cTr : ℕ → ℕ
  --> pairTr : ℕ → ℕ → ℕ → ℕ → ℕ;  tUr muXr tXr : ℕ → ℕ;  kerXr : ℕ → ℕ → ℕ → ℕ;  cXr : ℕ → ℕ
  --> pairXr : ℕ → ℕ → ℕ → ℕ → ℕ;  muKr tKr : ℕ → ℕ;  kerKr : ℕ → ℕ → ℕ → ℕ;  cKr : ℕ → ℕ
  --> pairKr : ℕ → ℕ → ℕ → ℕ → ℕ;  tBr muZr tZr : ℕ → ℕ;  kerZr : ℕ → ℕ → ℕ → ℕ;  cZr : ℕ → ℕ
  --> pairZr : ℕ → ℕ → ℕ → ℕ → ℕ;  planW tW : ℕ → ℕ;  kerW : ℕ → ℕ → ℕ → ℕ;  planL tL : ℕ → ℕ
  --> fO : ℕ → ℕ → ℕ;  muO tO : ℕ → ℕ;  kerO : ℕ → ℕ → ℕ → ℕ;  cO : ℕ → ℕ;  dO : ℕ → ℕ → ℕ
  --> val14 : ℕ → ℕ → ℕ → ℕ → ℕ;  wid14 : ℕ → ℕ;  sum14 : ℕ → ℕ → ℕ → ℕ → ℕ;  wide14 tS14 : ℕ → ℕ
  --> kerS14 : ℕ → ℕ → ℕ → ℕ;  segS14 : ℕ → ℕ → ℕ;  prodS14 val15 : ℕ → ℕ → ℕ → ℕ → ℕ;  wid15 : ℕ → ℕ
  --> sum15 : ℕ → ℕ → ℕ → ℕ → ℕ;  wide15 tV : ℕ → ℕ;  kerV : ℕ → ℕ → ℕ → ℕ;  segV prodV : ℕ → ℕ → ℕ
  --> planR : ℕ → ℕ;  corner dots : ℕ → ℕ → ℕ
  --> val0' : val0 = fun v i m k => if v = 0 ∧ m = 0 ∧ k = 0 then (fun i => probe p z jb i % p) i else 0
  --> wid0' : wid0 = fun v => 1
  --> wide0' : wide0 = fun n => if wid0 (vmSrc jb n 0) ≠ 1 ∨ wid0 (vmSrc jb n 1) ≠ 1 ∨ wid0 (vmSrc jb n 2) ≠ 1 then vmL else 1
  --> segS0' : segS0 = fun d x => if d = 0 then 0 else if d / 72057594037927936 < 8 then kerS0 d x 0 else (fun d x => have b := x + d / 4294967296 % 4 * (vmRB * (3 * 1)); have w := vm.cS0 p tS0 (b + d / 72057594037927936 * (3 * 1)); ∑ i ∈ range ((w % 256 + 7) / 8), kerS0 d x (8 * i)) d x
  --> wid1' : wid1 = fun v => if v = 1 then if 3 ≤ nodeOp jb 0 then 1 else if nodeOp jb 0 = 2 then vmL else if nodeOp jb 0 = 0 then 0 else if nodeOp jb 0 = 2 then 1 else wide0 0 else wid0 v
  --> wid2' : wid2 = fun v => if v = 2 then if 3 ≤ nodeOp jb 1 then 1 else if nodeOp jb 1 = 2 then vmL else if nodeOp jb 1 = 0 then 0 else if nodeOp jb 1 = 2 then 1 else wide0 1 else wid1 v
  --> wid3' : wid3 = fun v => if v = 3 then if 3 ≤ nodeOp jb 2 then 1 else if nodeOp jb 2 = 2 then vmL else if nodeOp jb 2 = 0 then 0 else if nodeOp jb 2 = 2 then 1 else wide0 2 else wid2 v
  --> wid4' : wid4 = fun v => if v = 4 then if 3 ≤ nodeOp jb 3 then 1 else if nodeOp jb 3 = 2 then vmL else if nodeOp jb 3 = 0 then 0 else if nodeOp jb 3 = 2 then 1 else wide0 3 else wid3 v
  --> wide4' : wide4 = fun n => if wid4 (vmSrc jb n 0) ≠ 1 ∨ wid4 (vmSrc jb n 1) ≠ 1 ∨ wid4 (vmSrc jb n 2) ≠ 1 then vmL else 1
  --> segS4' : segS4 = fun d x => if d = 0 then 0 else if d / 72057594037927936 < 24 then kerS4 d x 0 else (fun d x => have b := x + d / 4294967296 % 4 * (vmRB * (3 * 1)); have w := vm.cS4 p tS4 (b + d / 72057594037927936 * (3 * 1)); ∑ i ∈ range ((w % 256 + 23) / 24), kerS4 d x (24 * i)) d x
  --> wid5' : wid5 = fun v => if v = 5 then if 3 ≤ nodeOp jb 4 then 1 else if nodeOp jb 4 = 2 then vmL else if nodeOp jb 4 = 0 then 0 else if nodeOp jb 4 = 2 then 1 else wide4 4 else wid4 v
  --> wid6' : wid6 = fun v => if v = 6 then if 3 ≤ nodeOp jb 5 then 1 else if nodeOp jb 5 = 2 then vmL else if nodeOp jb 5 = 0 then 0 else if nodeOp jb 5 = 2 then 1 else wide4 5 else wid5 v
  --> wide6' : wide6 = fun n => if wid6 (vmSrc jb n 0) ≠ 1 ∨ wid6 (vmSrc jb n 1) ≠ 1 ∨ wid6 (vmSrc jb n 2) ≠ 1 then vmL else 1
  --> segS6' : segS6 = fun d x => if d = 0 then 0 else if d / 72057594037927936 < 24 then kerS6 d x 0 else (fun d x => have b := x + d / 4294967296 % 4 * (vmRB * (3 * 1)); have w := vm.cS6 p tS6 (b + d / 72057594037927936 * (3 * 1)); ∑ i ∈ range ((w % 256 + 23) / 24), kerS6 d x (24 * i)) d x
  --> wid7' : wid7 = fun v => if v = 7 then if 3 ≤ nodeOp jb 6 then 1 else if nodeOp jb 6 = 2 then vmL else if nodeOp jb 6 = 0 then 0 else if nodeOp jb 6 = 2 then 1 else wide6 6 else wid6 v
  --> wid8' : wid8 = fun v => if v = 8 then if 3 ≤ nodeOp jb 7 then 1 else if nodeOp jb 7 = 2 then vmL else if nodeOp jb 7 = 0 then 0 else if nodeOp jb 7 = 2 then 1 else wide6 7 else wid7 v
  --> wide8' : wide8 = fun n => if wid8 (vmSrc jb n 0) ≠ 1 ∨ wid8 (vmSrc jb n 1) ≠ 1 ∨ wid8 (vmSrc jb n 2) ≠ 1 then vmL else 1
  --> muS8' : muS8 = fun u => (if u / 4 < if nodeOp jb 8 = 0 then 0 else vmTop jb 8 then nodeT jb 8 else nodeT jb 9) % 2
  --> cS8' : cS8 = fun w => have u := w / 1 / vmNW0; have x := vmGeo (muS8 u * 32 + w / 1 % vmNW0); p - (fun a s b n => ∑ i ∈ range ((n + 7) / 8), kerS8 (a + s * i) (b + 24 * 1 * i) (n - 8 * i)) 0 0 (3 * ((u * vmRB0 + x / 256 % 256) * 1 + w % 1)) (x % 256) % p
  --> wid9' : wid9 = fun v => if v = 9 then vmL else wid8 v
  --> wid10' : wid10 = fun v => if v = 10 then vmL else wid9 v
  --> wide10' : wide10 = fun n => if wid10 (vmSrc jb n 0) ≠ 1 ∨ wid10 (vmSrc jb n 1) ≠ 1 ∨ wid10 (vmSrc jb n 2) ≠ 1 then vmL else 1
  --> segS10' : segS10 = fun d x => if d = 0 then 0 else if d / 72057594037927936 < 8 then kerS10 d x 0 else (fun d x => have b := x + d / 4294967296 % 4 * (vmRB * (3 * 1)); have w := vm.cS10 p tS10 (b + d / 72057594037927936 * (3 * 1)); ∑ i ∈ range ((w % 256 + 7) / 8), kerS10 d x (8 * i)) d x
  --> wid11' : wid11 = fun v => if v = 11 then if 3 ≤ nodeOp jb 10 then 1 else if nodeOp jb 10 = 2 then vmL else if nodeOp jb 10 = 0 then 0 else if nodeOp jb 10 = 2 then 1 else wide10 10 else wid10 v
  --> wid12' : wid12 = fun v => if v = 12 then if 3 ≤ nodeOp jb 11 then 1 else if nodeOp jb 11 = 2 then vmL else if nodeOp jb 11 = 0 then 0 else if nodeOp jb 11 = 2 then 1 else wide10 11 else wid11 v
  --> wide12' : wide12 = fun n => if wid12 (vmSrc jb n 0) ≠ 1 ∨ wid12 (vmSrc jb n 1) ≠ 1 ∨ wid12 (vmSrc jb n 2) ≠ 1 then vmL else 1
  --> segS12' : segS12 = fun d x => if d = 0 then 0 else if d / 72057594037927936 < 4 then kerS12 d x 0 else (fun d x => have b := x + d / 4294967296 % 4 * (vmRB * (3 * 1)); have w := vm.cS12 p tS12 (b + d / 72057594037927936 * (3 * 1)); ∑ i ∈ range ((w % 256 + 3) / 4), kerS12 d x (4 * i)) d x
  --> wid13' : wid13 = fun v => if v = 13 then if 3 ≤ nodeOp jb 12 then 1 else if nodeOp jb 12 = 2 then vmL else if nodeOp jb 12 = 0 then 0 else if nodeOp jb 12 = 2 then 1 else wide12 12 else wid12 v
  --> wide13' : wide13 = fun n => if wid13 (vmSrc jb n 0) ≠ 1 ∨ wid13 (vmSrc jb n 1) ≠ 1 ∨ wid13 (vmSrc jb n 2) ≠ 1 then vmL else 1
  --> muG' : muG = fun u => 2 + (if jobInt jb 0 = 2 then 1 - jobInt jb 1 else jobInt jb 1) % 2
  --> cG' : cG = fun w => have u := w / 1 / vmNW1; have x := vmGeo (muG u * 32 + w / 1 % vmNW1); p - (fun a s b n => ∑ i ∈ range ((n + 7) / 8), kerG (a + s * i) (b + 24 * 1 * i) (n - 8 * i)) 0 0 (3 * ((u * vmRB1 + x / 256 % 256) * 1 + w % 1)) (x % 256) % p
  --> segY' : segY = fun d x => if d = 0 then 0 else if d / 72057594037927936 < 24 then kerY d x 0 else (fun d x => have b := x + d / 4294967296 % 4 * (vmRB * (5 * vmTY)); have w := vm.cY p tY (b + d / 72057594037927936 * (5 * vmTY)); ∑ i ∈ range ((w % 256 + 23) / 24), kerY d x (24 * i)) d x
  --> planX' : planX = fun w => have y := w / 6 % 1; have u := w / 6 / 1 / vmRB3; have i := w / 6 / 1 % vmRB3 * 6 + w % 6; have x := vmLab ((6 + (if jobInt jb 0 = 2 then 1 - jobInt jb 1 else jobInt jb 1) % 2) * 2048 + i); have n := u % vmN; have v := u / vmN; if x % 512 < 256 then vmFly (v / 2) (x / 512 + v % 2 * 2) (x / 16 % 16) (n / vmD) (x % 16) (n % vmD) else 0
  --> planZ' : planZ = fun w => have y := w / 6 % 1; have u := w / 6 / 1 / vmRB4; have i := w / 6 / 1 % vmRB4 * 6 + w % 6; have x := vmLab (((3 + jobInt jb 0) * 2 + (if jobInt jb 0 = 2 then 1 - jobInt jb 1 else jobInt jb 1) % 2) * 2048 + i); have n := u % vmN; have v := u / vmN; if x % 512 < 256 then vmFly (x / 512) v (n / vmD) (n % vmD) (x / 16 % 16) (x % 16) else 0
  --> planTr' : planTr = fun w => have y := w / 6 % 1; have u := w / 6 / 1 / vmRB2; have i := w / 6 / 1 % vmRB2 * 6 + w % 6; have x := vmLab ((4 + (1 - if jobInt jb 0 = 2 then 1 - jobInt jb 1 else jobInt jb 1) % 2) * 2048 + i); if x % 512 < vmL then vmJob (vmRow (jobInt jb 3 % 16) (0 + u / 4) (x % 512)) (u % 4) (x / 512 % 3) (4 - x / 512) else 0
  --> muTr' : muTr = fun u => 4 + (1 - if jobInt jb 0 = 2 then 1 - jobInt jb 1 else jobInt jb 1) % 2
  --> cTr' : cTr = fun w => have u := w / vmTT / vmNW2; have x := vmGeo (muTr u * 32 + w / vmTT % vmNW2); p - (fun a s b n => ∑ i ∈ range ((n + 23) / 24), kerTr (a + s * i) (b + 72 * vmTT * i) (n - 24 * i)) 0 0 (3 * ((u * vmRB2 + x / 256 % 256) * vmTT + w % vmTT)) (x % 256) % p
  --> tUr' : tUr = fun w => have sure := if w < 2147483648 then 0 else 18446744073709551615 + 1; have a := w / (10 * vmN * vmN); have u := a * 4; have x0 := planU (w % (10 * vmN * vmN) * 2 + 0); have x1 := planU (w % (10 * vmN * vmN) * 2 + 1); pairTr x0 u x1 u
  --> muXr' : muXr = fun u => 6 + (if jobInt jb 0 = 2 then 1 - jobInt jb 1 else jobInt jb 1) % 2
  --> cXr' : cXr = fun w => have u := w / 1 / vmNW3; have x := vmGeo (muXr u * 32 + w / 1 % vmNW3); p - (fun a s b n => ∑ i ∈ range ((n + 21) / 22), kerXr (a + s * i) (b + 66 * 1 * i) (n - 22 * i)) 0 0 (3 * ((u * vmRB3 + x / 256 % 256) * 1 + w % 1)) (x % 256) % p
  --> muKr' : muKr = fun u => 6 + (if jobInt jb 0 = 2 then 1 - jobInt jb 1 else jobInt jb 1) % 2
  --> tKr' : tKr = fun w => have sure := if w < 2147483648 then 0 else 18446744073709551615 + 1; have a := w / (10 * vmN * vmRB3 * 3); have u := a * (10 * vmN); have x0 := planK (w % (10 * vmN * vmRB3 * 3) * 2 + 0); have x1 := planK (w % (10 * vmN * vmRB3 * 3) * 2 + 1); if u < (if jobInt jb 0 = 1 then jobInt jb 4 else 0) * (10 * vmN) then pairXr x0 u x1 u else 0
  --> cKr' : cKr = fun w => have u := w / 1 / vmNW3; have x := vmGeo (muKr u * 32 + w / 1 % vmNW3); p - (fun a s b n => ∑ i ∈ range ((n + 21) / 22), kerKr (a + s * i) (b + 66 * 1 * i) (n - 22 * i)) 0 0 (3 * ((u * vmRB3 + x / 256 % 256) * 1 + w % 1)) (x % 256) % p
  --> tBr' : tBr = fun w => have sure := if w < 2147483648 then 0 else 18446744073709551615 + 1; have a := w / (10 * vmN * vmN); have u := a * (10 * vmN); have x0 := planB (w % (10 * vmN * vmN) * 2 + 0); have x1 := planB (w % (10 * vmN * vmN) * 2 + 1); pairKr x0 u x1 u
  --> muZr' : muZr = fun u => (3 + jobInt jb 0) * 2 + (if jobInt jb 0 = 2 then 1 - jobInt jb 1 else jobInt jb 1) % 2
  --> cZr' : cZr = fun w => have u := w / 1 / vmNW4; have x := vmGeo (muZr u * 32 + w / 1 % vmNW4); p - (fun a s b n => ∑ i ∈ range ((n + 17) / 18), kerZr (a + s * i) (b + 54 * 1 * i) (n - 18 * i)) 0 0 (3 * ((u * vmRB4 + x / 256 % 256) * 1 + w % 1)) (x % 256) % p
  --> tL' : tL = fun w => have sure := if w < 2147483648 then 0 else 18446744073709551615 + 1; have x := (w / vmGT / vmN * vmGT + w % vmGT) * 4; have b := (w / vmGT % vmN * (28 * vmLC) + planL (x + 3)) * (16 * vmRW * vmLT); have a := planL (x + 0); have n := planL (x + 1); ∑ i ∈ range ((n + 31) / 32), kerW (a + 32 * i) b (n - 32 * i) + planL (x + 2)
  --> muO' : muO = fun u => 12 + 2 * ((jobInt jb 2 + u / 4 + Numerics.jetCharge u) % 2) + (1 - if jobInt jb 0 = 2 then 1 - jobInt jb 1 else jobInt jb 1) % 2
  --> tO' : tO = fun w => have sure := if w < 2147483648 then 0 else 18446744073709551615 + 1; have y := w / 3 % 1; have u := w / 3 / 1 / vmRB6; have i := w / 3 / 1 % vmRB6 * 3 + w % 3; have x0 := vmLab (muO u * 2048 + (i * 2 + 0)); have x1 := vmLab (muO u * 2048 + (i * 2 + 1)); if u < (if jobInt jb 0 = 1 then jobInt jb 6 else 0) * 4 then vmPack (fO u x0) (fO u x1) p (288230376151711744 / p) else 0
  --> cO' : cO = fun w => have u := w / 1 / vmNW6; have x := vmGeo (muO u * 32 + w / 1 % vmNW6); p - (fun a s b n => ∑ i ∈ range ((n + 3) / 4), kerO (a + s * i) (b + 12 * 1 * i) (n - 4 * i)) 0 0 (3 * ((u * vmRB6 + x / 256 % 256) * 1 + w % 1)) (x % 256) % p
  --> wid14' : wid14 = fun v => if v = 14 then vmL else wid13 v
  --> wide14' : wide14 = fun n => if wid14 (vmSrc jb n 0) ≠ 1 ∨ wid14 (vmSrc jb n 1) ≠ 1 ∨ wid14 (vmSrc jb n 2) ≠ 1 then vmL else 1
  --> segS14' : segS14 = fun d x => if d = 0 then 0 else if d / 72057594037927936 < 4 then kerS14 d x 0 else (fun d x => have b := x + d / 4294967296 % 4 * (vmRB * (3 * 1)); have w := vm.cS14 p tS14 (b + d / 72057594037927936 * (3 * 1)); ∑ i ∈ range ((w % 256 + 3) / 4), kerS14 d x (4 * i)) d x
  --> wid15' : wid15 = fun v => if v = 15 then if 3 ≤ nodeOp jb 14 then 1 else if nodeOp jb 14 = 2 then vmL else if nodeOp jb 14 = 0 then 0 else if nodeOp jb 14 = 2 then 1 else wide14 14 else wid14 v
  --> wide15' : wide15 = fun n => if wid15 (vmSrc jb n 0) ≠ 1 ∨ wid15 (vmSrc jb n 1) ≠ 1 ∨ wid15 (vmSrc jb n 2) ≠ 1 then vmL else 1
  --> segV' : segV = fun d x => if d = 0 then 0 else if d / 72057594037927936 < 24 then kerV d x 0 else (fun d x => have b := x + d / 4294967296 % 4 * (vmRB * (3 * vmTV)); have w := vm.cV p tV (b + d / 72057594037927936 * (3 * vmTV)); ∑ i ∈ range ((w % 256 + 23) / 24), kerV d x (24 * i)) d x
  --> ⊢ Is ((job p z jb).result 𝔻) ((if jobInt jb 0 = 2 then ∑ g ∈ range (jobInt jb 4 / 4), (corner g 0 + corner g 1) else ∑ o ∈ range 6, ∑ m ∈ range (wide15 (15 + 2 * o)), dots o m) % p)
  have V := Vals.zero _ _ val0' wid0'
  --> V : Vals 0 val0 wid0
  have L := (V.sums _ _ sum0' wide0').layer lanes4 (cold% S0) tS0'
  --> L : Layer 0 4 wide0 segS0 prodS0
  have V := V.succ (L 0 0 (by decide)) _ _ val1' wid1'
  --> V : Vals (0 + 1) val1 wid1
  have V := V.succ (L 1 1 (by decide)) _ _ val2' wid2'
  --> V : Vals (0 + 1 + 1) val2 wid2
  have V := V.succ (L 2 2 (by decide)) _ _ val3' wid3'
  --> V : Vals (0 + 1 + 1 + 1) val3 wid3
  have V := V.succ (L 3 3 (by decide)) _ _ val4' wid4'
  --> V : Vals (0 + 1 + 1 + 1 + 1) val4 wid4
  have L := (V.sums _ _ sum4' wide4').layer lanes2 (cold% S4) tS4'
  --> L : Layer (0 + 1 + 1 + 1 + 1) 2 wide4 segS4 prodS4
  have V := V.succ (L 4 0 (by decide)) _ _ val5' wid5'
  --> V : Vals (0 + 1 + 1 + 1 + 1 + 1) val5 wid5
  have V := V.succ (L 5 1 (by decide)) _ _ val6' wid6'
  --> V : Vals (0 + 1 + 1 + 1 + 1 + 1 + 1) val6 wid6
  have L := (V.sums _ _ sum6' wide6').layer lanes2 (cold% S6) tS6'
  --> L : Layer (0 + 1 + 1 + 1 + 1 + 1 + 1) 2 wide6 segS6 prodS6
  have V := V.succ (L 6 0 (by decide)) _ _ val7' wid7'
  --> V : Vals (0 + 1 + 1 + 1 + 1 + 1 + 1 + 1) val7 wid7
  have V := V.succ (L 7 1 (by decide)) _ _ val8' wid8'
  --> V : Vals (0 + 1 + 1 + 1 + 1 + 1 + 1 + 1 + 1) val8 wid8
  have L := (V.sums _ _ sum8' wide8').leg (dense% S8 0 dS8') muS8' tS8'
  --> L : Has (value 9) vmL (result (top 8) fun i => get muS8 dS8 i) ∧ Has (value 10) vmL (result (top 9) fun i => get muS8 dS8 (top 8 + i))
  have V := (V.succ L.1 _ _ val9' wid9').succ L.2 _ _ val10' wid10'
  --> V : Vals (0 + 1 + 1 + 1 + 1 + 1 + 1 + 1 + 1 + 1 + 1) val10 wid10
  have L := (V.sums _ _ sum10' wide10').layer lanes2 (cold% S10) tS10'
  --> L : Layer (0 + 1 + 1 + 1 + 1 + 1 + 1 + 1 + 1 + 1 + 1) 2 wide10 segS10 prodS10
  have V := V.succ (L 10 0 (by decide)) _ _ val11' wid11'
  --> V : Vals (0 + 1 + 1 + 1 + 1 + 1 + 1 + 1 + 1 + 1 + 1 + 1) val11 wid11
  have V := V.succ (L 11 1 (by decide)) _ _ val12' wid12'
  --> V : Vals (0 + 1 + 1 + 1 + 1 + 1 + 1 + 1 + 1 + 1 + 1 + 1 + 1) val12 wid12
  have L := (V.sums _ _ sum12' wide12').layer lanes1 (cold% S12) tS12'
  --> L : Layer (0 + 1 + 1 + 1 + 1 + 1 + 1 + 1 + 1 + 1 + 1 + 1 + 1) 1 wide12 segS12 prodS12
  have V := V.succ (L 12 0 (by decide)) _ _ val13' wid13'
  --> V : Vals (0 + 1 + 1 + 1 + 1 + 1 + 1 + 1 + 1 + 1 + 1 + 1 + 1 + 1) val13 wid13
  have Y := raw_ok (n := jobInt jb 2) (kd := jobInt jb 0) side_lt (V.sums _ _ sum13' wide13') (dense% G 1 dG')
    ((seg% Y dims.RB_lt).hot vmTY vmTY prodY') muG' tG' tY'
  --> Y : ∀ f < 2, f < jobInt jb 0 → RawOk side (jobInt jb 2) f (sm 13) prodY
  have H (c : jobInt jb 0 = 1) :=
    have T := stageT side_lt (Y 0 two_pos c.ge) (dense% Tr 2 rfl) (t₁_row (ne_of_gt c.ge)) (count_le c) muTr' planTr' tTr'
    have X := stageX side_lt T (dense% Xr 3 rfl) pairTr' muXr' tUr' planU' tXr' planX'
    stageZ (n := mz) side_lt 0 (stageK side_lt X (dense% Kr 3 rfl) pairXr' muKr' tKr' planK')
      (dense% Zr 4 rfl) pairKr' muZr' tBr' planB' tZr' planZ' (by rw [mz, c])
  --> H : jobInt jb 0 = 1 → HubOk side 0 (count 4) mz (fun a => inp side (jobInt jb 3) (jobInt jb 2 + 0) (sm 13) (0 + a)) (dd 4 1 cZr kerZr)
  have V := V.succ (row_ok H pairZr' planW' tW' kerW'
    (dense% O 6 dO') muO' tO' planL' tL' fO') _ _ val14' wid14'
  --> V : Vals (0 + 1 + 1 + 1 + 1 + 1 + 1 + 1 + 1 + 1 + 1 + 1 + 1 + 1 + 1) val14 wid14
  have L := (V.sums _ _ sum14' wide14').layer lanes1 (cold% S14) tS14'
  --> L : Layer (0 + 1 + 1 + 1 + 1 + 1 + 1 + 1 + 1 + 1 + 1 + 1 + 1 + 1 + 1) 1 wide14 segS14 prodS14
  have S := (V.succ (L 14 0 (by decide)) _ _ val15' wid15').sums _ _ sum15' wide15'
  --> S : Sums (0 + 1 + 1 + 1 + 1 + 1 + 1 + 1 + 1 + 1 + 1 + 1 + 1 + 1 + 1 + 1) sum15 wide15
  have Q := S.sq ((seg% V dims.RB_lt).hot vmTV vmTV prodV') tV'
  --> Q : SqOk prodV
  refine .mod (iteInduction (motive := Is _) (fun c => corner_ok c corner fun g hg f hf => ?_) fun c => S.dots c sum15' _ dots')
  --> c : jobInt jb 0 = 2;  g : ℕ;  hg : Mixed g;  f : ℕ;  hf : f < 2
  --> ⊢ ↑(corner g f) = ∑ e ∈ range 4, ∑ m ∈ range (4 * bondD side * bondD side), line f g m e
  have t := hg.ok c
  --> t : (∀ a < 1, base 12 (vmSub g (1 - side) + a) % 6 < 2 ∧ 12 % 16 = 12 ∧ tensorDir (base 12 (vmSub g (1 - side) + a)) = 1 - side) ∧ vmSub g (1 - side) + 1 ≤ vmChi
  refine Is.of (congrFun₂ corner' g f) ?_; lets
  --> planTq muTq tTq : ℕ → ℕ;  kerTq : ℕ → ℕ → ℕ → ℕ;  cTq : ℕ → ℕ;  pairTq : ℕ → ℕ → ℕ → ℕ → ℕ
  --> tUq muXq tXq : ℕ → ℕ;  kerXq : ℕ → ℕ → ℕ → ℕ;  cXq : ℕ → ℕ;  pairXq : ℕ → ℕ → ℕ → ℕ → ℕ
  --> muKq tKq : ℕ → ℕ;  kerKq : ℕ → ℕ → ℕ → ℕ;  cKq : ℕ → ℕ;  pairKq : ℕ → ℕ → ℕ → ℕ → ℕ
  --> tBq muZq tZq : ℕ → ℕ;  kerZq : ℕ → ℕ → ℕ → ℕ;  cZq : ℕ → ℕ;  pairZq : ℕ → ℕ → ℕ → ℕ → ℕ
  --> line : ℕ → ℕ → ℕ
  --> planTq' : planTq = fun w => have y := w / 6 % 1; have u := w / 6 / 1 / vmRB2; have i := w / 6 / 1 % vmRB2 * 6 + w % 6; have x := vmLab ((4 + (1 - if jobInt jb 0 = 2 then 1 - jobInt jb 1 else jobInt jb 1) % 2) * 2048 + i); if x % 512 < vmL then vmJob (vmRow (12 % 16) (vmSub g (1 - if jobInt jb 0 = 2 then 1 - jobInt jb 1 else jobInt jb 1) + u / 4) (x % 512)) (u % 4) (x / 512 % 3) (4 - x / 512) else 0
  --> muTq' : muTq = fun u => 4 + (1 - if jobInt jb 0 = 2 then 1 - jobInt jb 1 else jobInt jb 1) % 2
  --> cTq' : cTq = fun w => have u := w / vmTT / vmNW2; have x := vmGeo (muTq u * 32 + w / vmTT % vmNW2); p - (fun a s b n => ∑ i ∈ range ((n + 23) / 24), kerTq (a + s * i) (b + 72 * vmTT * i) (n - 24 * i)) 0 0 (3 * ((u * vmRB2 + x / 256 % 256) * vmTT + w % vmTT)) (x % 256) % p
  --> tUq' : tUq = fun w => have sure := if w < 2147483648 then 0 else 18446744073709551615 + 1; have a := w / (10 * vmN * vmN); have u := a * 4; have x0 := planU (w % (10 * vmN * vmN) * 2 + 0); have x1 := planU (w % (10 * vmN * vmN) * 2 + 1); pairTq x0 u x1 u
  --> muXq' : muXq = fun u => 6 + (if jobInt jb 0 = 2 then 1 - jobInt jb 1 else jobInt jb 1) % 2
  --> cXq' : cXq = fun w => have u := w / 1 / vmNW3; have x := vmGeo (muXq u * 32 + w / 1 % vmNW3); p - (fun a s b n => ∑ i ∈ range ((n + 21) / 22), kerXq (a + s * i) (b + 66 * 1 * i) (n - 22 * i)) 0 0 (3 * ((u * vmRB3 + x / 256 % 256) * 1 + w % 1)) (x % 256) % p
  --> muKq' : muKq = fun u => 6 + (if jobInt jb 0 = 2 then 1 - jobInt jb 1 else jobInt jb 1) % 2
  --> tKq' : tKq = fun w => have sure := if w < 2147483648 then 0 else 18446744073709551615 + 1; have a := w / (10 * vmN * vmRB3 * 3); have u := a * (10 * vmN); have x0 := planK (w % (10 * vmN * vmRB3 * 3) * 2 + 0); have x1 := planK (w % (10 * vmN * vmRB3 * 3) * 2 + 1); if u < 1 * (10 * vmN) then pairXq x0 u x1 u else 0
  --> cKq' : cKq = fun w => have u := w / 1 / vmNW3; have x := vmGeo (muKq u * 32 + w / 1 % vmNW3); p - (fun a s b n => ∑ i ∈ range ((n + 21) / 22), kerKq (a + s * i) (b + 66 * 1 * i) (n - 22 * i)) 0 0 (3 * ((u * vmRB3 + x / 256 % 256) * 1 + w % 1)) (x % 256) % p
  --> tBq' : tBq = fun w => have sure := if w < 2147483648 then 0 else 18446744073709551615 + 1; have a := w / (10 * vmN * vmN); have u := a * (10 * vmN); have x0 := planB (w % (10 * vmN * vmN) * 2 + 0); have x1 := planB (w % (10 * vmN * vmN) * 2 + 1); pairKq x0 u x1 u
  --> muZq' : muZq = fun u => (3 + jobInt jb 0) * 2 + (if jobInt jb 0 = 2 then 1 - jobInt jb 1 else jobInt jb 1) % 2
  --> cZq' : cZq = fun w => have u := w / 1 / vmNW4; have x := vmGeo (muZq u * 32 + w / 1 % vmNW4); p - (fun a s b n => ∑ i ∈ range ((n + 17) / 18), kerZq (a + s * i) (b + 54 * 1 * i) (n - 18 * i)) 0 0 (3 * ((u * vmRB4 + x / 256 % 256) * 1 + w % 1)) (x % 256) % p
  --> ⊢ Is (∑ e ∈ range 4, ∑ m ∈ range (4 * bondD side * bondD side), Pf.line f g m e) (∑ e ∈ range 4, ∑ m ∈ range (4 * bondD (if jobInt jb 0 = 2 then 1 - jobInt jb 1 else jobInt jb 1) * bondD (if jobInt jb 0 = 2 then 1 - jobInt jb 1 else jobInt jb 1)), line m e)
  have T := stageT side_lt (Y f hf (hf.trans_eq c.symm)) (dense% Tq 2 rfl) t.1 t.2 muTq' planTq' tTq'
  --> T : TOk side 1 (fun a => inp side 12 (jobInt jb 2 + f) (sm 13) (vmSub g (1 - side) + a)) (dd 2 vmTT cTq kerTq)
  have X := stageX side_lt T (dense% Xq 3 rfl) pairTq' muXq' tUq' planU' tXq' planX'
  --> X : XOk side 1 (fun a => inp side 12 (jobInt jb 2 + f) (sm 13) (vmSub g (1 - side) + a)) (dd 3 1 cXq kerXq)
  have H := stageZ (n := mz) side_lt 1 (stageK side_lt X (dense% Kq 3 rfl) pairXq' muKq' tKq' planK')
      (dense% Zq 4 rfl) pairKq' muZq' tBq' planB' tZq' planZ' (by rw [mz, c])
  --> H : HubOk side 1 1 mz (fun a => inp side 12 (jobInt jb 2 + f) (sm 13) (vmSub g (1 - side) + a)) (dd 4 1 cZq kerZq)
  refine .lines line fun m hm e he => .of (congrFun₂ line' m e) ?_; lets
  --> m : ℕ;  hm : m < vmL;  e : ℕ;  he : e < 4;  muR tR : ℕ → ℕ;  kerR : ℕ → ℕ → ℕ → ℕ;  cR : ℕ → ℕ
  --> dR : ℕ → ℕ → ℕ;  order : ℕ → ℕ
  --> muR' : muR = fun u => 16 + 2 * ((jobInt jb 2 + f + xor4 g (vmTy ((if jobInt jb 0 = 2 then 1 - jobInt jb 1 else jobInt jb 1) * 512 + m)) + Numerics.jetCharge e) % 2) + (1 - if jobInt jb 0 = 2 then 1 - jobInt jb 1 else jobInt jb 1)
  --> cR' : cR = fun w => have u := w / 1 / vmNW6; have x := vmGeo (muR u * 32 + w / 1 % vmNW6); p - (fun a s b n => ∑ i ∈ range ((n + 23) / 24), kerR (a + s * i) (b + 72 * 1 * i) (n - 24 * i)) 0 0 (3 * ((u * vmRB6 + x / 256 % 256) * 1 + w % 1)) (x % 256) % p
  --> ⊢ Is (Pf.line f g m e) (order 0 + order 1 + order 2)
  exact line_ok H Q (dense% R 8 dR') hg hm he _ pairZq' muR' planR' tR' order'

end

end VM.Pf
end

section -- VM.Main
open Numerics in
theorem VM.vm_spec [VM.Run] {p : ℕ} (z : ℕ) (hp : p < 2 ^ 28) {h : ZMod p} (hh : 2 * h = 1) (ok : vm p z < p) :
    (vm p z : ZMod p) = ∑ j ∈ Finset.range jobs, (job p z j).result (data h) :=
  @Pf.correct ⟨p, z, h, ok.pos, hp, hh, Pf.good p z ok⟩ ok
end

section -- MATH.Wt
/-! Ideal norms of real matrices, and the weighted stack of the coefficients of a matrix over `R`. -/
set_option maxHeartbeats 60000

namespace MATH

open CT Finset Matrix
open scoped Kronecker

noncomputable section

variable {ι κ μ ν : Type} [Fintype ι] [Fintype κ] [Fintype μ] [Fintype ν] {s t : ℝ}

section

variable {A A' : Matrix ι κ ℝ} {B : Matrix κ μ ℝ} {C : Matrix μ κ ℝ}

def S4n (A : Matrix ι κ ℝ) (t : ℝ) : Prop := 0 ≤ t ∧ Fr (Aᵀ * A) (t ^ 2)

theorem fr_mul_t (ht : 0 ≤ t) (h : ∑ i, ∑ j, (Aᵀ * A) i j * (Cᵀ * C) i j ≤ t ^ 2) : Fr (A * Cᵀ) t :=
  ⟨ht, le_of_eq_of_le (by einsum [sq]) h⟩

theorem S4n.mul_t (h : S4n A s) (g : S4n C t) : Fr (A * Cᵀ) (s * t) := fr_mul_t (mul_nonneg h.1 g.1) <| by
  --> ⊢ ∑ i, ∑ j, (Aᵀ * A) i j * (Cᵀ * C) i j ≤ (s * t) ^ 2
  simpa only [mul_pow, dotProduct, Fintype.sum_prod_type] using le_of_abs_le ((fr_iff.1 h.2).dot (fr_iff.1 g.2))

theorem S4n.transpose (h : S4n A s) : S4n Aᵀ s := ⟨h.1, sq s ▸ h.mul_t h⟩

instance S4n.gauge : Gauge (@S4n ι κ _ _) where
  zero := by simp [S4n, Fr]
  add h g := ⟨add_nonneg h.1 g.1, by
    --> ⊢ Fr ((x✝ + y✝)ᵀ * (x✝ + y✝)) ((s✝ + t✝) ^ 2)
    rw [transpose_add, Matrix.add_mul, Matrix.mul_add, Matrix.mul_add]
    --> ⊢ Fr (x✝ᵀ * x✝ + x✝ᵀ * y✝ + (y✝ᵀ * x✝ + y✝ᵀ * y✝)) ((s✝ + t✝) ^ 2)
    exact Gauge.mono (Gauge.add (Gauge.add h.2 (h.transpose.mul_t g.transpose))
      (Gauge.add (g.transpose.mul_t h.transpose) g.2)) (by linarith)⟩
  smul c h := ⟨mul_nonneg (abs_nonneg c) h.1, by
    --> ⊢ Fr ((c • x✝)ᵀ * c • x✝) ((|c| * t✝) ^ 2)
    rw [transpose_smul, Matrix.smul_mul, Matrix.mul_smul]
    --> ⊢ Fr (c • c • (x✝ᵀ * x✝)) ((|c| * t✝) ^ 2)
    exact Gauge.mono (Gauge.smul c (Gauge.smul c h.2)) (by linarith)⟩
  mono h g := ⟨h.1.trans g, Gauge.mono h.2 (pow_le_pow_left₀ h.1 g 2)⟩
  nonneg h := h.1

inductive Kind | fr | s4 | op

def Nm : Kind → Matrix ι κ ℝ → ℝ → Prop
  | .fr => Fr
  | .s4 => S4n
  | .op => Opn

variable {c : Kind}

instance Nm.gauge : Gauge (@Nm ι κ _ _ c) := by cases c; /-> ⊢ Gauge (Nm Kind.fr) -/ exacts [Fr.gauge, S4n.gauge, Opn.gauge]

theorem Nm.T (h : Nm c A s) : Nm c Aᵀ s := by cases c; /-> h : Nm Kind.fr A s  ⊢ Nm Kind.fr Aᵀ s -/ exacts [Fr.transpose h, S4n.transpose h, Opn.transpose h]

theorem Nm.of_fr (h : Fr A s) : Nm c A s := by cases c; /-> ⊢ Nm Kind.fr A s -/ exacts [h, s4_iff.1 (Frob.s4 h), h.opn]

theorem Nm.opn (h : Nm c A s) : Opn A s := by cases c; /-> h : Nm Kind.fr A s -/ exacts [Fr.opn h, op_iff.1 (s4_iff.2 h).op, h]

theorem Nm.right (h : Nm c A s) (g : Opn B t) : Nm c (A * B) (s * t) := by
  cases c
  --> h : Nm Kind.fr A s  ⊢ Nm Kind.fr (A * B) (s * t)
  · exact Fr.mul_opn h g
  --> h : Nm Kind.s4 A s  ⊢ Nm Kind.s4 (A * B) (s * t)
  · refine ⟨mul_nonneg h.1 g.1, ?_⟩
    --> ⊢ Fr ((A * B)ᵀ * (A * B)) ((s * t) ^ 2)
    rw [transpose_mul, Matrix.mul_assoc, ← Matrix.mul_assoc Aᵀ]
    --> ⊢ Fr (Bᵀ * (Aᵀ * A * B)) ((s * t) ^ 2)
    exact Gauge.mono (g.transpose.mul_fr (h.2.mul_opn g)) (by linarith)
  --> h : Nm Kind.op A s  ⊢ Nm Kind.op (A * B) (s * t)
  · exact Opn.mul h g

theorem Nm.left (g : Nm c B t) (h : Opn A s) : Nm c (A * B) (s * t) := by
  simpa [mul_comm] using (g.T.right h.transpose).T

theorem Nm.pyth (h : Nm c A s) (g : Nm c A' t) (e : Aᵀ * A' = 0) : Nm c (A + A') √(s ^ 2 + t ^ 2) := by
  have e' : A'ᵀ * A = 0 := by simpa using congrArg transpose e
  have k : (A + A')ᵀ * (A + A') = Aᵀ * A + A'ᵀ * A' := by simp [Matrix.add_mul, Matrix.mul_add, e, e']
  have q := Real.sq_sqrt (add_nonneg (sq_nonneg s) (sq_nonneg t))
  --> q : √(s ^ 2 + t ^ 2) ^ 2 = s ^ 2 + t ^ 2
  cases c
  --> h : Nm Kind.fr A s;  g : Nm Kind.fr A' t  ⊢ Nm Kind.fr (A + A') √(s ^ 2 + t ^ 2)
  · have (A : Matrix ι κ ℝ) : ∑ i, ∑ j, A i j ^ 2 = (Aᵀ * A).trace := by einsum [sq]
    exact ⟨Real.sqrt_nonneg _, by rw [q, this, k, trace_add, ← this, ← this]; /-> ⊢ ∑ i, ∑ j, A i j ^ 2 + ∑ i, ∑ j, A' i j ^ 2 ≤ s ^ 2 + t ^ 2 -/ exact add_le_add h.2 g.2⟩
  --> h : Nm Kind.s4 A s;  g : Nm Kind.s4 A' t  ⊢ Nm Kind.s4 (A + A') √(s ^ 2 + t ^ 2)
  · exact ⟨Real.sqrt_nonneg _, by rw [q, k]; /-> ⊢ Fr (Aᵀ * A + A'ᵀ * A') (s ^ 2 + t ^ 2) -/ exact Gauge.add h.2 g.2⟩
  --> h : Nm Kind.op A s;  g : Nm Kind.op A' t  ⊢ Nm Kind.op (A + A') √(s ^ 2 + t ^ 2)
  · refine opn_iff.2 ⟨Real.sqrt_nonneg _, fun c => ?_⟩
    --> c : κ → ℝ  ⊢ (A + A') *ᵥ c ⬝ᵥ (A + A') *ᵥ c ≤ √(s ^ 2 + t ^ 2) ^ 2 * c ⬝ᵥ c
    have (A : Matrix ι κ ℝ) : A *ᵥ c ⬝ᵥ A *ᵥ c = (Aᵀ * A) *ᵥ c ⬝ᵥ c := by einsum []
    rw [q, this, k, add_mulVec, add_dotProduct, ← this, ← this, add_mul]
    --> ⊢ A *ᵥ c ⬝ᵥ A *ᵥ c + A' *ᵥ c ⬝ᵥ A' *ᵥ c ≤ s ^ 2 * c ⬝ᵥ c + t ^ 2 * c ⬝ᵥ c
    exact add_le_add ((opn_iff.1 h).2 c) ((opn_iff.1 g).2 c)

theorem opn_schur (ht : 0 ≤ t) (h : ∀ j, ∑ i, |A i j| * ∑ k, |A i k| ≤ t ^ 2) : Opn A t := by
  refine op_iff.1 ⟨ht, fun c => le_trans (b := ∑ i, (∑ k, |A i k|) * ∑ j, |A i j| * c j ^ 2) ?_ ?_⟩
  --> c : κ → ℝ
  --> ⊢ ∑ i, (∑ j, (fun i j => A i j) i j * c j) ^ 2 ≤ ∑ i, (∑ k, |A i k|) * ∑ j, |A i j| * c j ^ 2
  · exact sum_le_sum fun i _ => sum_sq_le_sum_mul_sum_of_sq_le_mul _ (fun _ _ => abs_nonneg _)
      (fun _ _ => by positivity) fun j _ => by rw [← mul_assoc, abs_mul_abs_self, ← sq, mul_pow]
  --> c : κ → ℝ  ⊢ ∑ i, (∑ k, |A i k|) * ∑ j, |A i j| * c j ^ 2 ≤ t ^ 2 * ∑ j, c j ^ 2
  · rw [Finset.mul_sum]
    --> ⊢ ∑ i, (∑ k, |A i k|) * ∑ j, |A i j| * c j ^ 2 ≤ ∑ i, t ^ 2 * c i ^ 2
    exact le_of_eq_of_le (by einsum []) (sum_le_sum fun j _ => mul_le_mul_of_nonneg_right (h j) (sq_nonneg _))

theorem opn_rows (ht : 0 ≤ t) (h : ∀ i, ∑ j, |A i j| ≤ t) (g : ∀ j, ∑ i, |A i j| ≤ t) : Opn A t :=
  opn_schur ht fun j => (sum_le_sum fun i _ => mul_le_mul_of_nonneg_left (h i) (abs_nonneg _)).trans <| by
    --> ⊢ ∑ i, |A i j| * t ≤ t ^ 2
    grw [← Finset.sum_mul, g, sq]

theorem opn_kron {B : Matrix μ ν ℝ} (h : Opn A s) (g : Opn B t) : Opn (A ⊗ₖ B) (s * t) := by
  refine ⟨mul_nonneg h.1 g.1, fun c r hc => ?_⟩
  --> c : κ × ν → ℝ;  r : ℝ;  hc : Len c r
  --> ⊢ Len (kroneckerMap (fun x1 x2 => x1 * x2) A B *ᵥ c) (s * t * r)
  convert fr_iff.1 ((h.mul_fr (B := .of fun i j => c (i, j)) (fr_iff.2 hc)).mul_opn g.transpose) using 1
  --> ⊢ kroneckerMap (fun x1 x2 => x1 * x2) A B *ᵥ c = fun p => ((A * of fun i j => c (i, j)) * Bᵀ) p.1 p.2
  exacts [by ext; einsum [kroneckerMap_apply], by ring]

theorem fr_eq {B : Matrix μ ν ℝ} (h : Fr A t) (e : ∑ i, ∑ j, B i j ^ 2 = ∑ i, ∑ j, A i j ^ 2) : Fr B t :=
  ⟨h.1, e.trans_le h.2⟩

end

open Jet (pairs)

variable {w w' : Fin 12 → ℝ} {A : Matrix ι κ R} {B : Matrix κ μ R} {a b : R} {c : Kind}

def wv (w : Fin 12 → ℝ) (x : R) (k : Fin 12) : ℝ := w k * x.co k

def stk (w : Fin 12 → ℝ) (A : Matrix ι κ R) : Matrix (Fin 12 × ι) κ ℝ := .of fun i j => wv w (A i.2 j) i.1

def pm (w w' : Fin 12 → ℝ) (k i j : Fin 12) : ℝ := if (i, j) ∈ pairs k then w' k / (w i * w j) else 0

theorem wv_mul (hw : ∀ k, 0 < w k) (x y : R) (k) : wv w' (x * y) k = ∑ i, ∑ j, pm w w' k i j * wv w x i * wv w y j := by
  simp only [wv, pm, ite_mul, zero_mul, ← Fintype.sum_prod_type', sum_ite_mem, univ_inter, Jet.co_mul, Finset.mul_sum]
  --> ⊢ ∑ i ∈ pairs k, w' k * (Jet.co x i.1 * Jet.co y i.2) = ∑ x_1 ∈ pairs k, w' k / (w x_1.1 * w x_1.2) * (w x_1.1 * Jet.co x x_1.1) * (w x_1.2 * Jet.co y x_1.2)
  exact sum_congr rfl fun p _ => by field_simp [(hw _).ne']

theorem wv_sum (x : ι → R) (k) : wv w (∑ i, x i) k = ∑ i, wv w (x i) k := by simp [wv, Finset.mul_sum]

theorem jm_mul (h : JM Opn A a) (g : JM (Nm c) B b) : JM (Nm c) (A * B) (a * b) :=
  .of_ex (fun i j => Ex.sum fun k => (Ex.co (A i k)).mul (.co (B k j)) :) (.mul (.co a) (.co b)) fun p => ((g p.2).left (h p.1) :)

theorem st_prod {B : Matrix μ κ R} (hw : ∀ k, 0 < w k) (H : Opn (.of fun (p : _ × _) k => pm w w' k p.1 p.2) s)
    (h : Fr (stk w A * (stk w B)ᵀ) t) : Fr (stk w' (A * Bᵀ)) (s * t) := by
  refine fr_eq (H.transpose.mul_fr (B := .of fun p (i : ι × μ) => (stk w A * (stk w B)ᵀ) (p.1, i.1) (p.2, i.2)) (fr_eq h ?_)) ?_
  --> ⊢ ∑ i, ∑ j, of (fun p i => (stk w A * (stk w B)ᵀ) (p.1, i.1) (p.2, i.2)) i j ^ 2 = ∑ i, ∑ j, (stk w A * (stk w B)ᵀ) i j ^ 2
  all_goals einsum [sq, stk, wv_sum, wv_mul hw]

theorem S4n.edge {Z : Matrix (μ × κ) ι ℝ} {X : κ → ν → κ → ℝ} (g : EdgeLe X s) (h : S4n Z t) :
    S4n (of fun (i : ι × ν) (j : μ × κ) => ∑ k, X k i.2 j.2 * Z (j.1, k) i.1)ᵀ (s * t) := by
  refine .transpose ⟨mul_nonneg g.1 h.1, mul_pow s t 2 ▸ fr_eq ((op_iff.1 g.2.op).transpose.mul_fr
    (B := .of fun k (a : μ × μ) => (Z * Zᵀ) (a.1, k.1) (a.2, k.2)) (fr_eq h.transpose.2 ?_)) ?_⟩ <;> einsum [sq, chan]

end

end MATH
end

section -- MATH.Norm
/-! `R` as a normed algebra; square roots; multiplication of stacks. -/
set_option maxHeartbeats 60000

namespace MATH

open CT Finset Matrix Numerics
open Jet (pairs)
open scoped Kronecker

noncomputable section

section

variable {A : Type} [NormedRing A] [NormedAlgebra ℝ A] [FiniteDimensional ℝ A] {S : Subalgebra ℝ A} {a b c g : A} {d : ℝ}

theorem quadratic (ha : a ∈ S) (hb : b ∈ S) (c : ℝ) (hd : d ≤ 1 / 4) (a1 : ‖a‖ ≤ d / 2) (b1 : ‖b‖ ≤ 1 / 4) (c1 : ‖c‖ ≤ 1 / 2) :
    ∃ x ∈ S, ‖x‖ ≤ d ∧ a - (b + c • x) * x = x := by
  have := FiniteDimensional.complete ℝ A
  --> this : CompleteSpace A
  have d0 : 0 ≤ d := by linarith [norm_nonneg a]
  have k {x : A} (h : ‖x‖ ≤ d) : ‖b + c • x‖ ≤ 1 / 2 := by grw [norm_add_le, norm_smul, b1, c1, h]; /-> ⊢ 1 / 4 + 1 / 2 * d ≤ 1 / 2 -/ linarith
  obtain ⟨x, h, e, -⟩ := ContractingWith.exists_fixedPoint' (K := 3 / 4) (f := fun x => a - (b + c • x) * x) (x := 0)
    (s := {x | x ∈ S ∧ ‖x‖ ≤ d}) (S.toSubmodule.closed_of_finiteDimensional.inter
      (isClosed_le continuous_norm continuous_const)).isComplete
    (fun x h => ⟨sub_mem ha (mul_mem (add_mem hb (S.smul_mem h.1 c)) h.1), by grw [norm_sub_le, norm_mul_le, k h.2, h.2]; /-> x : A;  h : x ∈ {x | x ∈ S ∧ ‖x‖ ≤ d}  ⊢ ‖a‖ + 1 / 2 * d ≤ d -/ linarith⟩)
    ⟨by norm_num, .of_dist_le_mul fun ⟨x, h⟩ ⟨y, g⟩ => by
      --> x✝¹ x✝ : ↑{x | x ∈ S ∧ ‖x‖ ≤ d};  x : A;  h : x ∈ {x | x ∈ S ∧ ‖x‖ ≤ d};  y : A
      --> g : y ∈ {x | x ∈ S ∧ ‖x‖ ≤ d}
      --> ⊢ dist (Set.MapsTo.restrict (fun x => a - (b + c • x) * x) {x | x ∈ S ∧ ‖x‖ ≤ d} {x | x ∈ S ∧ ‖x‖ ≤ d} ⋯ ⟨x, h⟩) (Set.MapsTo.restrict (fun x => a - (b + c • x) * x) {x | x ∈ S ∧ ‖x‖ ≤ d} {x | x ∈ S ∧ ‖x‖ ≤ d} ⋯ ⟨y, g⟩) ≤ ↑(3 / 4) * dist ⟨x, h⟩ ⟨y, g⟩
      refine show dist (a - (b + c • x) * x) (a - (b + c • y) * y) ≤ _ * dist x y from ?_
      --> ⊢ dist (a - (b + c • x) * x) (a - (b + c • y) * y) ≤ ↑(3 / 4) * dist x y
      have : a - (b + c • y) * y - (a - (b + c • x) * x) = (b + c • x) * (x - y) + c • (x - y) * y := by
        simp only [smul_sub, mul_sub, sub_mul, add_mul]; /-> ⊢ a - (b * y + c • y * y) - (a - (b * x + c • x * x)) = b * x + c • x * x - (b * y + c • x * y) + (c • x * y - c • y * y) -/ abel
      grw [dist_eq_norm', dist_eq_norm, this, norm_add_le, norm_mul_le, norm_mul_le, norm_smul, k h.2, g.2, c1, hd]
      --> ⊢ 1 / 2 * ‖x - y‖ + 1 / 2 * ‖x - y‖ * (1 / 4) ≤ ↑(3 / 4) * ‖x - y‖
      push_cast; linarith [norm_nonneg (x - y)]⟩ (by simpa) (edist_ne_top _ _)
  --> x : A;  h : x ∈ {x | x ∈ S ∧ ‖x‖ ≤ d};  e : Function.IsFixedPt (fun x => a - (b + c • x) * x) x
  exact ⟨x, h.1, h.2, e⟩

theorem exists_root (hg : g ∈ S) (h : ‖g - 1‖ ≤ d) (hd : d ≤ 1 / 4) : ∃ W ∈ S, ‖W - 1‖ ≤ d ∧ W * W = g := by
  obtain ⟨x, h1, h2, h3⟩ := quadratic (S.smul_mem (sub_mem hg S.one_mem) 2⁻¹) S.zero_mem 2⁻¹ hd
    (by grw [norm_smul, h]; simp [inv_mul_eq_div]) (by simp) (by simp)
  --> x : A;  h1 : x ∈ S;  h2 : ‖x‖ ≤ d;  h3 : 2⁻¹ • (g - 1) - (0 + 2⁻¹ • x) * x = x
  refine ⟨1 + x, add_mem S.one_mem h1, by simpa, ?_⟩
  --> ⊢ (1 + x) * (1 + x) = g
  simp only [add_mul, mul_add, mul_one, one_mul, zero_mul, smul_mul_assoc] at h3 ⊢
  --> h3 : 2⁻¹ • (g - 1) - (0 + 2⁻¹ • (x * x)) = x  ⊢ 1 + x + (x + x * x) = g
  linear_combination (norm := module) (-2 : ℝ) • h3

theorem exists_inv (hg : g ∈ S) (h : ‖g - 1‖ ≤ d) (hd : d ≤ 1 / 8) : ∃ W ∈ S, ‖W - 1‖ ≤ 2 * d ∧ g * W = 1 := by
  have := sub_mem hg S.one_mem
  --> this : g - 1 ∈ S
  obtain ⟨x, h1, h2, h3⟩ := quadratic (d := 2 * d) (neg_mem this) this 0 (by linarith) (by rw [norm_neg]; linarith) (by linarith) (by simp)
  --> x : A;  h1 : x ∈ S;  h2 : ‖x‖ ≤ 2 * d;  h3 : -(g - 1) - (g - 1 + 0 • x) * x = x
  refine ⟨1 + x, add_mem S.one_mem h1, by simpa, ?_⟩
  --> ⊢ g * (1 + x) = 1
  simp only [sub_mul, mul_add, mul_one, one_mul, zero_smul, add_zero] at h3 ⊢
  --> h3 : -(g - 1) - (g * x - x) = x  ⊢ g + g * x = 1
  linear_combination (norm := abel) -h3

end

variable [Wts] {n : Fin 5} {x y : R} {s t : ℝ} {i j k : Fin 12}

def wt (n : Fin 5) (k : Fin 12) : ℝ := mWt n k

theorem wt_pos (n k) : 0 < wt n k := (Wts.wtPos n n.2 k k.2).1

@[simp] theorem wt_zero : wt n 0 = 1 := (Wts.wtPos n n.2 0 (by omega)).2

omit [Wts] in
attribute [local instance high] Jet.decPairs in
theorem pairs_iff : ∀ {k i j : Fin 12}, (i, j) ∈ pairs k ↔ mSum i j = k := by decide +kernel

theorem wt_mul (n) (h : (i, j) ∈ pairs k) : wt n k ≤ wt 4 i * wt n j ∧ wt 3 k ≤ wt 2 i * wt 2 j :=
  (Wts.wtMul n n.2 k k.2 i i.2 j j.2).resolve_left (· (pairs_iff.1 h))

theorem abs_wv : |wv (wt n) x k| = wt n k * |x.co k| := by rw [wv, abs_mul, abs_of_pos (wt_pos ..)]

omit [Wts] in
theorem sum_one_le {P : Fin 12 → Prop} [DecidablePred P] {f : Fin 12 → ℝ} (ht : 0 ≤ t) (u : ∀ i j, P i → P j → i = j)
    (h : ∀ i, P i → f i ≤ t) : ∑ i, (if P i then f i else 0) ≤ t := by
  by_cases! e : ∃ i, P i
  --> e : ∃ i, P i
  · obtain ⟨i, e⟩ := e
    --> i : Fin 12;  e : P i
    rw [Fintype.sum_eq_single i fun j hj => if_neg (hj <| u _ _ · e), if_pos e]
    --> ⊢ f i ≤ t
    exact h i e
  --> e : ∀ (i : Fin 12), ¬P i
  · simpa [e]

omit [Wts] in
attribute [local instance high] Jet.decPairs in
theorem pairs_add (h : (i, j) ∈ pairs k) : i.1 + j = k := by
  revert i j k; /-> ⊢ ∀ {i j k : Fin 12}, (i, j) ∈ pairs k → ↑i + ↑j = ↑k -/ decide +kernel

def l1 : RingNorm R where
  toFun x := ∑ k, |wv (wt 4) x k|
  map_zero' := by simp [wv]
  add_le' x y := by simp only [wv, Jet.co_add, mul_add, ← sum_add_distrib]; /-> ⊢ ∑ x_1, |wt 4 x_1 * Jet.co x x_1 + wt 4 x_1 * Jet.co y x_1| ≤ ∑ x_1, (|wt 4 x_1 * Jet.co x x_1| + |wt 4 x_1 * Jet.co y x_1|) -/ exact sum_le_sum fun _ _ => abs_add_le ..
  neg' := by simp [wv]
  mul_le' x y := by
    --> ⊢ ∑ k, |wv (wt 4) (x * y) k| ≤ (∑ k, |wv (wt 4) x k|) * ∑ k, |wv (wt 4) y k|
    refine le_trans (b := ∑ k, ∑ p, if p ∈ pairs k then wt 4 k * |x.co p.1 * y.co p.2| else 0) (sum_le_sum fun k _ => ?_) ?_
    --> x✝ : k ∈ univ
    --> ⊢ |wv (wt 4) (x * y) k| ≤ ∑ p, if p ∈ pairs k then wt 4 k * |Jet.co x p.1 * Jet.co y p.2| else 0
    · rw [sum_ite_mem, univ_inter, ← Finset.mul_sum, abs_wv, Jet.co_mul]
      --> ⊢ wt 4 k * |∑ p ∈ pairs k, Jet.co x p.1 * Jet.co y p.2| ≤ wt 4 k * ∑ i ∈ pairs k, |Jet.co x i.1 * Jet.co y i.2|
      exact mul_le_mul_of_nonneg_left (abs_sum_le_sum_abs ..) (wt_pos ..).le
    --> ⊢ (∑ k, ∑ p, if p ∈ pairs k then wt 4 k * |Jet.co x p.1 * Jet.co y p.2| else 0) ≤ …
    rw [sum_comm, sum_mul_sum, ← Fintype.sum_prod_type' (α₁ := Fin 12)]
    --> ⊢ (∑ y_1, ∑ x_1, if y_1 ∈ pairs x_1 then wt 4 x_1 * |Jet.co x y_1.1 * Jet.co y y_1.2| else 0) ≤ ∑ x_1, |wv (wt 4) x x_1.1| * |wv (wt 4) y x_1.2|
    refine sum_le_sum fun p _ => sum_one_le (by positivity) (fun _ _ a b => Fin.ext (pairs_add a ▸ pairs_add b)) fun k h => ?_
    --> p : Fin 12 × Fin 12;  x✝ : p ∈ univ;  h : p ∈ pairs k
    --> ⊢ wt 4 k * |Jet.co x p.1 * Jet.co y p.2| ≤ |wv (wt 4) x p.1| * |wv (wt 4) y p.2|
    grw [abs_wv, abs_wv, (wt_mul 4 h).1, abs_mul, mul_mul_mul_comm]
  eq_zero_of_map_eq_zero' x h := Jet.ext_co fun k => by
    --> ⊢ Jet.co x k = Jet.co 0 k
    simpa [wv, (wt_pos ..).ne'] using (sum_eq_zero_iff_of_nonneg fun _ _ => abs_nonneg _).1 h k (mem_univ k)

namespace Nrm

scoped instance (priority := low) ring : NormedCommRing R := { l1.toNormedRing with mul_comm := mul_comm }

theorem norm_eq (x : R) : ‖x‖ = ∑ k, |wv (wt 4) x k| := rfl

scoped instance (priority := low) algebra : NormedAlgebra ℝ R where
  norm_smul_le c x := by simp [norm_eq, wv, Finset.mul_sum, mul_left_comm]

scoped instance finite : FiniteDimensional ℝ R := .of_injective (.pi Jet.coL) fun _ _ h => Jet.ext_co (congrFun h)

scoped instance one : NormOneClass R := ⟨by simp [norm_eq, wv, Jet.co_one, apply_ite abs]⟩

end Nrm

open Nrm

omit [Wts] in
theorem opn_match {P : Fin 12 → Fin 12 → Prop} [DecidableRel P] {f : Fin 12 → Fin 12 → ℝ}
    (u : ∀ {i j k l}, P i j → P k l → (i = k ↔ j = l)) (h : ∀ i j, P i j → |f i j| ≤ 1) :
    Opn (.of fun i j => if P i j then f i j else 0) 1 := by
  apply opn_rows zero_le_one <;> intro i <;> simp only [of_apply, apply_ite abs, abs_zero]
  --> i : Fin 12  ⊢ (∑ j, if P i j then |f i j| else 0) ≤ 1
  exacts [sum_one_le zero_le_one (fun _ _ a b => (u a b).1 rfl) (h i), sum_one_le zero_le_one (fun _ _ a b => (u a b).2 rfl) (h · i)]

def Ratio (n) (r : Fin 12 → ℝ) := ∀ i, 0 < r i ∧ ∀ {j k}, (i, j) ∈ pairs k → wt n k ≤ r i * wt n j

theorem ratio4 : Ratio n (wt 4) := fun _ => ⟨wt_pos .., (wt_mul n · |>.1)⟩

theorem shifts (n) {r} (H : Ratio n r := by exact ratio4) : ∃ S : Fin 12 → Matrix (Fin 12) (Fin 12) ℝ, (∀ i, Opn (S i) (r i)) ∧
    ∀ x y k, wv (wt n) (x * y) k = ∑ i, ∑ j, S i k j * x.co i * wv (wt n) y j := by
  refine ⟨fun i => r i • .of fun k j => if (i, j) ∈ pairs k then wt n k / (r i * wt n j) else 0,
    fun i => Gauge.mono (Gauge.smul' (H i).1.le ?_) (mul_one _).le, fun x y k => ?_⟩
  --> i : Fin 12  ⊢ Opn (of fun k j => if (i, j) ∈ pairs k then wt n k / (r i * wt n j) else 0) 1
  · refine opn_match (fun a b => by have := pairs_add a; have := pairs_add b; omega) fun k j h => ?_
    --> k j : Fin 12;  h : (i, j) ∈ pairs k  ⊢ |wt n k / (r i * wt n j)| ≤ 1
    have := mul_pos (H i).1 (wt_pos n j)
    --> this : 0 < r i * wt n j
    rw [abs_of_pos (div_pos (wt_pos ..) this), div_le_one this]
    --> ⊢ wt n k ≤ r i * wt n j
    exact (H i).2 h
  --> x y : R;  k : Fin 12
  --> ⊢ wv (wt n) (x * y) k = ∑ i, ∑ j, (fun i => r i • of fun k j => if (i, j) ∈ pairs k then wt n k / (r i * wt n j) else 0) i k j * Jet.co x i * wv (wt n) y j
  · simp only [wv, Matrix.smul_apply, smul_eq_mul, of_apply, mul_ite, ite_mul, zero_mul, mul_zero, ← Fintype.sum_prod_type',
      sum_ite_mem, univ_inter, Jet.co_mul, Finset.mul_sum]
    --> ⊢ ∑ i ∈ pairs k, wt n k * (Jet.co x i.1 * Jet.co y i.2) = ∑ x_1 ∈ pairs k, r x_1.1 * (wt n k / (r x_1.1 * wt n x_1.2)) * Jet.co x x_1.1 * (wt n x_1.2 * Jet.co y x_1.2)
    exact sum_congr rfl fun p _ => by field_simp [(wt_pos ..).ne', (H _).1.ne']

theorem pairing (k) : ∃ S : Matrix (Fin 12) (Fin 12) ℝ, Opn S 1 ∧ ∀ x y : R, wv (wt 3) (x * y) k = ∑ i, ∑ j, S i j * wv (wt 2) x i * wv (wt 2) y j := by
  refine ⟨_, opn_match (P := fun i j => (i, j) ∈ pairs k) (f := fun i j => wt 3 k / (wt 2 i * wt 2 j)) (fun a b => ?_) fun i j h => ?_, fun x y => (wv_mul (wt_pos 2) x y k :)⟩
  --> a : (i✝, j✝) ∈ pairs k;  b : (k✝, l✝) ∈ pairs k  ⊢ i✝ = k✝ ↔ j✝ = l✝
  · have := pairs_add a; have := pairs_add b; /-> this✝ : ↑i✝ + ↑j✝ = ↑k;  this : ↑k✝ + ↑l✝ = ↑k -/ omega
  --> i j : Fin 12;  h : (i, j) ∈ pairs k  ⊢ |wt 3 k / (wt 2 i * wt 2 j)| ≤ 1
  · have := mul_pos (wt_pos 2 i) (wt_pos 2 j)
    --> this : 0 < wt 2 i * wt 2 j
    rw [abs_of_pos (div_pos (wt_pos ..) this), div_le_one this]
    --> ⊢ wt 3 k ≤ wt 2 i * wt 2 j
    exact (wt_mul 0 h).2

theorem norm_sum_eq (h : ∀ k, 0 ≤ x.co k) (t : ℝ) : ‖x‖ * t = ∑ k, wt 4 k * x.co k * t := by
  simp only [norm_eq, abs_wv, abs_of_nonneg (h _), Finset.sum_mul]

variable {ι κ μ : Type} [Fintype ι] [Fintype κ] [Fintype μ] {A : Matrix ι κ R} {B : Matrix κ μ R} {c : Kind}

theorem st_left (h : JM Opn A x) (g : Nm c (stk (wt n) B) t) : Nm c (stk (wt n) (A * B)) (‖x‖ * t) := by
  obtain ⟨S, h1, h2⟩ := shifts n
  --> S : Fin 12 → Matrix (Fin 12) (Fin 12) ℝ;  h1 : ∀ (i : Fin 12), Opn (S i) (wt 4 i)
  --> h2 : ∀ (x y : R) (k : Fin 12), wv (wt n) (x * y) k = ∑ i, ∑ j, S i k j * Jet.co x i * wv (wt n) y j
  rw [norm_sum_eq (h · |>.1)]
  --> ⊢ Nm c (stk (wt n) (A * B)) (∑ k, wt 4 k * Jet.co x k * t)
  convert Gauge.sum (S := univ) fun i _ => g.left (opn_kron (h1 i) (h i)) using 1
  --> ⊢ stk (wt n) (A * B) = ∑ p, kroneckerMap (fun x1 x2 => x1 * x2) (S p) (A.map fun x => Jet.co x p) * stk (wt n) B
  ext; /-> i✝ : Fin 12 × ι;  j✝ : μ  ⊢ stk (wt n) (A * B) i✝ j✝ = (∑ p, …) i✝ j✝ -/ einsum [stk, wv_sum, h2, Matrix.sum_apply, kroneckerMap_apply, map_apply]

theorem st_right' {c' c'' r} (H : Ratio n r) (m : ∀ {A : Matrix (Fin 12 × ι) κ ℝ} {B : Matrix κ μ ℝ} {s t}, Nm c A s → Nm c' B t → Nm c'' (A * B) (s * t))
    (h : JM (Nm c') B x) (g : Nm c (stk (wt n) A) t) : Nm c'' (stk (wt n) (A * B)) (∑ k, r k * x.co k * t) := by
  classical
  obtain ⟨S, h1, h2⟩ := shifts n H
  --> S : Fin 12 → Matrix (Fin 12) (Fin 12) ℝ;  h1 : ∀ (i : Fin 12), Opn (S i) (r i)
  --> h2 : ∀ (x y : R) (k : Fin 12), wv (wt n) (x * y) k = ∑ i, ∑ j, S i k j * Jet.co x i * wv (wt n) y j
  have this (i k j) : (S i ⊗ₖ (1 : Matrix ι ι ℝ) * stk (wt n) A) k j = ∑ l, S i k.1 l * wv (wt n) (A k.2 j) l := by
    simp [Matrix.mul_apply, Fintype.sum_prod_type, one_apply, stk]
  convert Gauge.sum (S := univ) fun i _ => m (g.left (opn_kron (h1 i) .one)) (h i) using 1
  --> ⊢ stk (wt n) (A * B) = ∑ p, kroneckerMap (fun x1 x2 => x1 * x2) (S p) 1 * stk (wt n) A * B.map fun x => Jet.co x p
  · ext; simp only [Matrix.sum_apply, Matrix.mul_apply (N := B.map _), this]
    --> i✝ : Fin 12 × ι;  j✝ : μ
    --> ⊢ stk (wt n) (A * B) i✝ j✝ = ∑ x, ∑ x_1, (∑ l, S x i✝.1 l * wv (wt n) (A i✝.2 x_1) l) * B.map (fun x_2 => Jet.co x_2 x) x_1 j✝
    einsum [stk, wv_sum, mul_comm (A _ _), h2 (B _ _), map_apply]
  --> ⊢ ∑ k, r k * Jet.co x k * t = ∑ p, r p * 1 * t * Jet.co x p
  · einsum []

theorem st_right (h : JM Opn B x) (g : Nm c (stk (wt n) A) t) : Nm c (stk (wt n) (A * B)) (‖x‖ * t) :=
  norm_sum_eq (h · |>.1) t ▸ st_right' (c' := .op) ratio4 .right h g

theorem st_edge {X : ι → μ → ι → R} (h : ∀ k, EdgeLe (fun i u j => (X i u j).co k) (x.co k)) (g : Nm .s4 (stk (wt n) A) t) :
    S4n (stk (wt n) (.of fun j (i : κ × μ) => ∑ k, X k i.2 j * A k i.1)) (‖x‖ * t) := by
  classical
  obtain ⟨S, h1, h2⟩ := shifts n
  --> S : Fin 12 → Matrix (Fin 12) (Fin 12) ℝ;  h1 : ∀ (i : Fin 12), Opn (S i) (wt 4 i)
  --> h2 : ∀ (x y : R) (k : Fin 12), wv (wt n) (x * y) k = ∑ i, ∑ j, S i k j * Jet.co x i * wv (wt n) y j
  have this (i k j) : (S i ⊗ₖ (1 : Matrix ι ι ℝ) * stk (wt n) A) k j = ∑ l, S i k.1 l * wv (wt n) (A k.2 j) l := by
    simp [Matrix.mul_apply, Fintype.sum_prod_type, one_apply, stk]
  convert Gauge.sum (S := univ) fun i _ => S4n.edge (h i) (g.left (opn_kron (h1 i) .one)) using 1
  --> ⊢ stk (wt n) … = ∑ p, (of fun i j => ∑ k, Jet.co (X k i.2 j.2) p * (kroneckerMap (fun x1 x2 => x1 * x2) (S p) 1 * stk (wt n) A) (j.1, k) i.1)ᵀ
  · ext; simp only [this]; /-> i✝ : Fin 12 × ι;  j✝ : κ × μ  ⊢ stk (wt n) … i✝ j✝ = (∑ x, (of fun i j => ∑ x_1, Jet.co (X x_1 i.2 j.2) x * ∑ x_2, S x j.1 x_2 * wv (wt n) (A x_1 i.1) x_2)ᵀ) i✝ j✝ -/ einsum [Matrix.sum_apply, stk, wv_sum, h2]
  --> ⊢ ‖x‖ * t = ∑ p, Jet.co x p * (wt 4 p * 1 * t)
  · einsum [norm_sum_eq (h · |>.1)]

/-- Scalars of first order. -/
def Sm (n : Fin 5) (x : R) (t : ℝ) : Prop := Len (wv (wt n) x) t

/-- Scalars of second order. -/
def Sup (x : R) (t : ℝ) : Prop := ∀ k, |wv (wt 3) x k| ≤ t

instance Sm.gauge : Gauge (Sm n) := .comap Len (wv (wt n)) (fun _ _ => .rfl) (fun _ _ => by ext; /-> ⊢ wv (wt n) (x✝² + x✝¹) x✝ = (wv (wt n) x✝² + wv (wt n) x✝¹) x✝ -/ simp [wv, mul_add])
  fun _ _ => by ext; /-> ⊢ wv (wt n) (x✝² • x✝¹) x✝ = (x✝² • wv (wt n) x✝¹) x✝ -/ simp [wv, mul_left_comm]

theorem Sm.one : Sm n 1 1 := by simp [Sm, len_iff, dotProduct, wv, Jet.co_one]

theorem Sm.stk (g : Sm n y t) (h : JM Fr A x) : Fr (stk (wt n) (y • A)) (‖x‖ * t) := by
  obtain ⟨S, h1, h2⟩ := shifts n
  --> S : Fin 12 → Matrix (Fin 12) (Fin 12) ℝ;  h1 : ∀ (i : Fin 12), Opn (S i) (wt 4 i)
  --> h2 : ∀ (x y : R) (k : Fin 12), wv (wt n) (x * y) k = ∑ i, ∑ j, S i k j * Jet.co x i * wv (wt n) y j
  refine Gauge.mono (fr_eq (Gauge.sum (S := univ) fun i _ => ((h1 i).2 g).outer (fr_iff.1 (h i))) ?_) ?_
  --> ⊢ ∑ i, ∑ j, MATH.stk (wt n) (y • A) i j ^ 2 = ∑ i, ∑ j, (∑ p, vecMulVec (S p *ᵥ wv (wt n) y) fun p_1 => A.map (fun x => Jet.co x p) p_1.1 p_1.2) i j ^ 2
  · einsum [sq, MATH.stk, Matrix.smul_apply, smul_eq_mul, mul_comm y, h2 _ y, Matrix.sum_apply, map_apply]
  --> ⊢ ∑ p, wt 4 p * t * Jet.co x p ≤ ‖x‖ * t
  · exact le_of_eq (by einsum [norm_sum_eq (h · |>.1)])

theorem sm_dot {B : Matrix ι κ R} (h : JM Fr A x) (g : Fr (stk (wt n) B) t) : Sm n (∑ i, ∑ j, A i j * B i j) (‖x‖ * t) := by
  obtain ⟨S, h1, h2⟩ := shifts n
  --> S : Fin 12 → Matrix (Fin 12) (Fin 12) ℝ;  h1 : ∀ (i : Fin 12), Opn (S i) (wt 4 i)
  --> h2 : ∀ (x y : R) (k : Fin 12), wv (wt n) (x * y) k = ∑ i, ∑ j, S i k j * Jet.co x i * wv (wt n) y j
  have : Fr (.of fun k (i : ι × κ) => wv (wt n) (B i.1 i.2) k) t := fr_eq g (by einsum [sq, stk])
  rw [norm_sum_eq (h · |>.1), Sm]
  --> ⊢ Len (wv (wt n) (∑ i, ∑ j, A i j * B i j)) (∑ k, wt 4 k * Jet.co x k * t)
  convert Gauge.sum (S := univ) fun i _ => (h1 i).2 (this.opn.2 (fr_iff.1 (h i))) using 1
  --> ⊢ wv (wt n) (∑ i, ∑ j, A i j * B i j) = ∑ p, S p *ᵥ (of fun k i => wv (wt n) (B i.1 i.2) k) *ᵥ fun p_1 => A.map (fun x => Jet.co x p) p_1.1 p_1.2
  · ext; /-> x✝ : Fin 12  ⊢ wv (wt n) (∑ i, ∑ j, A i j * B i j) x✝ = (∑ p, …) x✝ -/ einsum [wv_sum, h2, Finset.sum_apply, map_apply]
  --> ⊢ ∑ k, wt 4 k * Jet.co x k * t = ∑ p, wt 4 p * (t * Jet.co x p)
  · einsum []

theorem Sm.mul (g : Sm n y t) (h : ‖x‖ ≤ s) : Sm n (x * y) (s * t) := by
  obtain ⟨S, h1, h2⟩ := shifts n
  --> S : Fin 12 → Matrix (Fin 12) (Fin 12) ℝ;  h1 : ∀ (i : Fin 12), Opn (S i) (wt 4 i)
  --> h2 : ∀ (x y : R) (k : Fin 12), wv (wt n) (x * y) k = ∑ i, ∑ j, S i k j * Jet.co x i * wv (wt n) y j
  refine Gauge.mono ?_ (mul_le_mul_of_nonneg_right h (Gauge.nonneg g))
  --> ⊢ Sm n (x * y) (‖x‖ * t)
  rw [Sm]
  --> ⊢ Len (wv (wt n) (x * y)) (‖x‖ * t)
  convert Gauge.sum (S := univ) fun i _ => Gauge.smul (x.co i) ((h1 i).2 g) using 1
  --> ⊢ wv (wt n) (x * y) = ∑ p, Jet.co x p • S p *ᵥ wv (wt n) y
  · ext; /-> x✝ : Fin 12  ⊢ wv (wt n) (x * y) x✝ = (∑ p, Jet.co x p • S p *ᵥ wv (wt n) y) x✝ -/ einsum [h2, Finset.sum_apply, Pi.smul_apply, smul_eq_mul]
  --> ⊢ ‖x‖ * t = ∑ p, |Jet.co x p| * (wt 4 p * t)
  · einsum [norm_eq, abs_wv]

theorem Sm.of_norm (h : ‖x‖ ≤ s) : Sm n x s := by simpa using Sm.one.mul h

theorem Sm.norm (h : Sm 2 x t) : ‖x‖ ≤ (∑ k, wt 4 k / wt 2 k) * t := by
  rw [Finset.sum_mul, norm_eq]
  --> ⊢ ∑ k, |wv (wt 4) x k| ≤ ∑ i, wt 4 i / wt 2 i * t
  refine sum_le_sum fun k _ => le_of_eq_of_le ?_ (mul_le_mul_of_nonneg_left ((PiLp.norm_apply_le _ k).trans h)
    (div_pos (wt_pos 4 k) (wt_pos 2 k)).le)
  --> k : Fin 12;  x✝ : k ∈ univ
  --> ⊢ |wv (wt 4) x k| = wt 4 k / wt 2 k * ‖(WithLp.toLp 2 (wv (wt 2) x)).ofLp k‖
  simp [abs_wv, ← mul_assoc, (wt_pos ..).ne']

theorem Sm.sup_mul (h : Sm 2 x s) (g : Sm 2 y t) : Sup (x * y) (s * t) := fun k => by
  --> ⊢ |wv (wt 3) (x * y) k| ≤ s * t
  obtain ⟨S, h1, h2⟩ := pairing k
  --> S : Matrix (Fin 12) (Fin 12) ℝ;  h1 : Opn S 1
  --> h2 : ∀ (x y : R), wv (wt 3) (x * y) k = ∑ i, ∑ j, S i j * wv (wt 2) x i * wv (wt 2) y j
  convert Len.dot h (h1.2 g) using 2
  --> ⊢ wv (wt 3) (x * y) k = wv (wt 2) x ⬝ᵥ S *ᵥ wv (wt 2) y
  exacts [by einsum [h2], (one_mul t).symm]

theorem Sm.sup (h : Sm 2 x s) : Sup x s := by simpa using h.sup_mul .one

theorem sup_dot {B : Matrix ι κ R} (h : Fr (stk (wt 2) A) s) (g : Fr (stk (wt 2) B) t) :
    Sup (∑ i, ∑ j, A i j * B i j) (s * t) := fun k => by
  --> ⊢ |wv (wt 3) (∑ i, ∑ j, A i j * B i j) k| ≤ s * t
  obtain ⟨S, h1, h2⟩ := pairing k
  --> S : Matrix (Fin 12) (Fin 12) ℝ;  h1 : Opn S 1
  --> h2 : ∀ (x y : R), wv (wt 3) (x * y) k = ∑ i, ∑ j, S i j * wv (wt 2) x i * wv (wt 2) y j
  have {A : Matrix ι κ R} {t} (g : Fr (stk (wt 2) A) t) : Fr (.of fun k (i : ι × κ) => wv (wt 2) (A i.1 i.2) k) t :=
    fr_eq g (by einsum [sq, stk])
  convert (this h).transpose.trace (h1.mul_fr (this g)) using 2
  --> ⊢ … = ((of fun k i => wv (wt 2) (A i.1 i.2) k)ᵀ * (S * of fun k i => wv (wt 2) (B i.1 i.2) k)).trace
  exacts [by einsum [h2, wv_sum], (one_mul t).symm]

theorem Sup.add (h : Sup x s) (g : Sup y t) : Sup (x + y) (s + t) := fun k => by
  --> ⊢ |wv (wt 3) (x + y) k| ≤ s + t
  simpa only [wv, Jet.co_add, mul_add] using (abs_add_le ..).trans (add_le_add (h k) (g k))

theorem Sup.sub (h : Sup x s) (g : Sup y t) : Sup (x - y) (s + t) := fun k => by
  --> ⊢ |wv (wt 3) (x - y) k| ≤ s + t
  simpa only [wv, Jet.co_sub, mul_sub] using (abs_sub ..).trans (add_le_add (h k) (g k))

theorem Sup.eq (h : Sup x s) (e : y = x) (g : t = s) : Sup y t := e ▸ g ▸ h

theorem Sup.mul (g : Sup y t) (h : ‖x‖ ≤ s) : Sup (x * y) (s * t) := fun k => by
  --> ⊢ |wv (wt 3) (x * y) k| ≤ s * t
  have t0 := (abs_nonneg _).trans (g 0)
  --> t0 : 0 ≤ t
  grw [← h, norm_eq, Finset.sum_mul, wv, Jet.co_mul, Finset.mul_sum, abs_sum_le_sum_abs, ← univ_inter (pairs k),
    ← sum_ite_mem, Fintype.sum_prod_type]
  --> ⊢ (∑ x_1, ∑ y_1, if (x_1, y_1) ∈ pairs k then |wt 3 k * (Jet.co x (x_1, y_1).1 * Jet.co y (x_1, y_1).2)| else 0) ≤ ∑ i, |wv (wt 4) x i| * t
  refine sum_le_sum fun i _ => sum_one_le (by positivity) (fun _ _ a b => ?_) fun j h => ?_
  --> i : Fin 12;  x✝² : i ∈ univ;  a : (i, x✝¹) ∈ pairs k;  b : (i, x✝) ∈ pairs k  ⊢ x✝¹ = x✝
  · have := pairs_add a; have := pairs_add b; /-> this✝ : ↑i + ↑x✝¹ = ↑k;  this : ↑i + ↑x✝ = ↑k -/ omega
  --> i : Fin 12;  x✝ : i ∈ univ;  j : Fin 12;  h : (i, j) ∈ pairs k
  --> ⊢ |wt 3 k * (Jet.co x (i, j).1 * Jet.co y (i, j).2)| ≤ |wv (wt 4) x i| * t
  · grw [← g j, abs_wv, abs_wv, abs_mul, abs_of_pos (wt_pos ..), (wt_mul 3 h).1, abs_mul, mul_mul_mul_comm]

theorem Sup.sm (h : Sup x t) : Sm 2 x √(∑ k, (wt 2 k / wt 3 k * t) ^ 2) := by
  refine len_iff.2 ⟨Real.sqrt_nonneg _, ?_⟩
  --> ⊢ wv (wt 2) x ⬝ᵥ wv (wt 2) x ≤ √(∑ k, (wt 2 k / wt 3 k * t) ^ 2) ^ 2
  rw [Real.sq_sqrt (by positivity)]
  --> ⊢ wv (wt 2) x ⬝ᵥ wv (wt 2) x ≤ ∑ k, (wt 2 k / wt 3 k * t) ^ 2
  refine sum_le_sum fun k _ => ?_
  --> k : Fin 12;  x✝ : k ∈ univ  ⊢ wv (wt 2) x k * wv (wt 2) x k ≤ (wt 2 k / wt 3 k * t) ^ 2
  grw [mul_pow, ← h k, sq_abs, ← mul_pow]
  --> ⊢ wv (wt 2) x k * wv (wt 2) x k ≤ (wt 2 k / wt 3 k * wv (wt 3) x k) ^ 2
  simp [wv, sq, ← mul_assoc (_ / _), (wt_pos ..).ne']

end

end MATH
end

section -- MATH.Root
/-! The square root of a matrix near 1, with coefficientwise bounds on its row sums. -/
set_option maxHeartbeats 100000

namespace MATH

open CT Finset Matrix

variable {ι : Type} [Fintype ι] [DecidableEq ι] [Nonempty ι] {A B g : Matrix ι ι R} {a b : R}

def Rows (A : Matrix ι ι R) (a : R) : Prop := ∀ i, ∑ j, |A i j| ≤ a

theorem rows_iff : Rows A a ↔ ∀ i k, ∑ j, |(A i j).co k| ≤ a.co k := by simp [Rows, Jet.le_def]

namespace Rows

theorem nonneg (h : Rows A a) : 0 ≤ a := (sum_nonneg fun _ _ => abs_nonneg _).trans (h (Classical.arbitrary _))

theorem opn (h : Rows A a) (g : Rows Aᵀ a) : JM Opn A a := fun k =>
  opn_rows (Jet.co_nonneg h.nonneg k) (rows_iff.1 h · k) (rows_iff.1 g · k)

theorem sub (h : Rows A a) (g : Rows B b) : Rows (A - B) (a + b) := fun i =>
  (sum_le_sum fun _ _ => Jet.abs_sub_le' le_rfl le_rfl).trans (sum_add_distrib.trans_le (add_le_add (h i) (g i)))

theorem mul (h : Rows A a) (g : Rows B b) : Rows (A * B) (a * b) := fun i => by
  --> ⊢ ∑ j, |(A * B) i j| ≤ a * b
  refine le_trans ?_ (mul_le_mul_of_nonneg_right (h i) g.nonneg)
  --> ⊢ ∑ j, |(A * B) i j| ≤ (∑ j, |A i j|) * b
  refine (sum_le_sum fun j _ => sum_hom_rel (r := (|·| ≤ ·)) (g := fun k => |A i k| * |B k j|) abs_zero.le
    fun _ _ _ => Jet.abs_add_le' (Jet.abs_mul_le le_rfl le_rfl)).trans ?_
  --> ⊢ ∑ i_1, ∑ x, |A i x| * |B x i_1| ≤ (∑ j, |A i j|) * b
  rw [sum_comm, Finset.sum_mul]
  --> ⊢ ∑ y, ∑ x, |A i y| * |B y x| ≤ ∑ i_1, |A i i_1| * b
  exact sum_le_sum fun k _ => (Finset.mul_sum ..).ge.trans (mul_le_mul_of_nonneg_left (g k) (abs_nonneg _))

theorem least (A : Matrix ι ι R) : ∃ a, ∀ b, Rows A b ↔ a ≤ b :=
  ⟨univ.sup' univ_nonempty fun i => ∑ j, |A i j|, by simp [Rows]⟩

end Rows

theorem jet_halve (h : a + a ≤ b) : a ≤ Jet.const 2⁻¹ * b := fun k => by
  --> ⊢ Jet.co a k ≤ Jet.co (Jet.const 2⁻¹ * b) k
  have := h k
  --> this : Jet.co (a + a) k ≤ Jet.co b k
  simp only [← Jet.smul_eq, Jet.co_smul, Jet.co_add, smul_eq_mul] at *
  --> this : Jet.co a k + Jet.co a k ≤ Jet.co b k  ⊢ Jet.co a k ≤ 2⁻¹ * Jet.co b k
  linarith

variable [Wts]

open Nrm
open scoped Matrix.Norms.Operator

theorem norm_le_rows {t : ℝ} (ht : 0 ≤ t) : ‖A‖ ≤ t ↔ ∀ i, ∑ k, wt 4 k * ∑ j, |(A i j).co k| ≤ t := by
  lift t to NNReal using ht
  --> t : NNReal  ⊢ ‖A‖ ≤ ↑t ↔ ∀ (i : ι), ∑ k, wt 4 k * ∑ j, |Jet.co (A i j) k| ≤ ↑t
  rw [linfty_opNorm_def, NNReal.coe_le_coe, Finset.sup_le_iff]
  --> ⊢ (∀ b ∈ univ, ∑ j, ‖A b j‖₊ ≤ t) ↔ ∀ (i : ι), ∑ k, wt 4 k * ∑ j, |Jet.co (A i j) k| ≤ ↑t
  simp [← NNReal.coe_le_coe, norm_eq, abs_wv, Finset.mul_sum, sum_comm (γ := ι)]

theorem least_small (h : ‖A‖ ≤ 1 / 4) : ∃ a : R, a.c000 ≤ 1 / 4 ∧ Rows A a ∧ ∀ b, Rows A b → a ≤ b := by
  obtain ⟨a, e⟩ := Rows.least A
  --> a : R;  e : ∀ (b : R), Rows A b ↔ a ≤ b
  have g := (e a).2 le_rfl
  --> g : Rows A a
  refine ⟨a, (e (a.set0 (1 / 4))).1 (rows_iff.2 fun i k => ?_) 0, g, (e · |>.1)⟩
  --> i : ι;  k : Fin 12  ⊢ ∑ j, |Jet.co (A i j) k| ≤ Jet.co (Jet.set0 a (1 / 4)) k
  rw [Jet.co_set0]
  --> ⊢ ∑ j, |Jet.co (A i j) k| ≤ if k = 0 then 1 / 4 else Jet.co a k
  split_ifs with k0
  --> k0 : k = 0  ⊢ ∑ j, |Jet.co (A i j) k| ≤ 1 / 4
  · refine le_trans ?_ ((single_le_sum (fun k _ => ?_) (mem_univ 0)).trans ((norm_le_rows (by simp)).1 h i))
    --> ⊢ ∑ j, |Jet.co (A i j) k| ≤ wt 4 0 * ∑ j, |Jet.co (A i j) 0|
    exacts [by simp [k0], mul_nonneg (wt_pos ..).le (by positivity)]
  --> k0 : ¬k = 0  ⊢ ∑ j, |Jet.co (A i j) k| ≤ Jet.co a k
  · exact rows_iff.1 g i k

attribute [instance high] DivisionSemiring.to_moduleIsTorsionFree

theorem matrix_root (h : Rows (g - 1) a) (ha : ‖a‖ ≤ 1 / 8) (b0 : 0 ≤ b) (b1 : b.c000 ≤ 1) (e : (a + b * b) * (1 + b) ≤ b + b) :
    ∃ W ∈ Algebra.adjoin ℝ {g}, ∃ S ∈ Algebra.adjoin ℝ {g}, W * W = g ∧ W * S = 1 ∧ Rows (W - 1) b ∧ Rows (S - 1) b := by
  have : ‖g - 1‖ ≤ 1 / 8 := (norm_le_rows (by simp)).2 fun i => by
    --> i : ι  ⊢ ∑ k, wt 4 k * ∑ j, |Jet.co ((g - 1) i j) k| ≤ 1 / 8
    grw [← ha, norm_eq, rows_iff.1 h]; /-> ⊢ ∑ k, wt 4 k * Jet.co a k ≤ ∑ k, |wv (wt 4) a k| -/ exacts [sum_le_sum fun _ _ => le_abs_self _, (wt_pos ..).le]
  obtain ⟨W, w1, w2, w3⟩ := exists_root (Algebra.self_mem_adjoin_singleton ℝ g) this (by norm_num)
  --> W : Matrix ι ι R;  w1 : W ∈ ℝ[g];  w2 : ‖W - 1‖ ≤ 1 / 8;  w3 : W * W = g
  obtain ⟨S, s1, s2, s3⟩ := exists_inv w1 w2 le_rfl
  --> S : Matrix ι ι R;  s1 : S ∈ ℝ[g];  s2 : ‖S - 1‖ ≤ 2 * (1 / 8);  s3 : W * S = 1
  obtain ⟨x, x0, x1, x2⟩ := least_small (w2.trans (by norm_num))
  --> x : R;  x0 : x.c000 ≤ 1 / 4;  x1 : Rows (W - 1) x;  x2 : ∀ (b : R), Rows (W - 1) b → x ≤ b
  obtain ⟨y, -, y1, y2⟩ := least_small (s2.trans (by norm_num))
  --> y : R;  y1 : Rows (S - 1) y;  y2 : ∀ (b : R), Rows (S - 1) b → y ≤ b
  obtain ⟨c, c0, c1, c2, c3⟩ : ∃ c : R, 0 ≤ c ∧ c.c000 = 2⁻¹ ∧ c + c = 1 ∧ ∀ {a b}, a + a ≤ b → a ≤ c * b :=
    ⟨_, Jet.const_nonneg (by simp), rfl, by rw [← Jet.const_add]; norm_num, jet_halve⟩
  have h1 : x ≤ c * (a + x * x) := x2 _ fun i => c3 <| le_of_eq_of_le (Jet.ext_co fun k => by
    --> i : ι;  k : Fin 12
    --> ⊢ Jet.co (∑ j, |(W - 1) i j| + ∑ j, |(W - 1) i j|) k = Jet.co (∑ j, |(g - 1 - (W - 1) * (W - 1)) i j|) k
    rw [show g - 1 - (W - 1) * (W - 1) = W - 1 + (W - 1) by simp only [mul_sub, sub_mul, w3, one_mul, mul_one]; /-> ⊢ g - 1 - (g - W - (W - 1)) = W - 1 + (W - 1) -/ abel]
    --> ⊢ Jet.co (∑ j, |(W - 1) i j| + ∑ j, |(W - 1) i j|) k = Jet.co (∑ j, |(W - 1 + (W - 1)) i j|) k
    simp only [Matrix.add_apply, Jet.co_add, Jet.co_sum, Jet.co_abs]
    --> ⊢ ∑ x, |Jet.co ((W - 1) i x) k| + ∑ x, |Jet.co ((W - 1) i x) k| = ∑ x, |Jet.co ((W - 1) i x) k + Jet.co ((W - 1) i x) k|
    simp only [← two_mul, abs_mul, abs_two, Finset.mul_sum]) (h.sub (x1.mul x1) i)
  have h2 : y ≤ x + x * y := y2 _ fun i => by
    --> i : ι  ⊢ ∑ j, |(S - 1) i j| ≤ x + x * y
    have := x1.sub (Rows.mul (B := 1 - S) x1 fun i => by simpa [abs_sub_comm] using y1 i) i
    --> this : ∑ j, |(W - 1 - (W - 1) * (1 - S)) i j| ≤ x + x * y
    rw [show W - 1 - (W - 1) * (1 - S) = 1 - S by simp only [mul_sub, sub_mul, s3, one_mul, mul_one]; abel] at this
    --> this : ∑ j, |(1 - S) i j| ≤ x + x * y
    simpa [abs_sub_comm] using this
  have xp := x1.nonneg
  --> xp : 0 ≤ x
  have h3 : c * (a + b * b) * (1 + b) ≤ b := by
    grw [mul_assoc, e, mul_add, ← add_mul, c2, one_mul]
  have h4 : c * (a + b * b) ≤ b :=
    (le_mul_of_one_le_right (mul_nonneg c0 (add_nonneg h.nonneg (mul_nonneg b0 b0))) (by simpa)).trans h3
  have h5 : x ≤ b := sub_nonpos.1 <| Jet.nonpos_of_le_mul (mul_nonneg c0 (add_nonneg xp b0))
    (by dsimp; rw [c1]; linarith only [x0, b1]) ((sub_le_sub h1 h4).trans_eq (by ring))
  have h6 : x * (1 + b) ≤ b := le_trans (mul_le_mul_of_nonneg_right (h1.trans (by gcongr)) (add_nonneg zero_le_one b0)) h3
  exact ⟨W, w1, S, s1, w3, s3, (x1 · |>.trans h5), fun i => (y1 i).trans <| sub_nonpos.1 <|
    Jet.nonpos_of_le_mul xp (by linarith only [x0]) ((sub_le_sub h2 h6).trans_eq (by ring))⟩

end MATH
end

section -- MATH.TrueNet
/-! The true net, and what MATH and OONE tell each other about it. -/

namespace MATH

open CT NET Matrix Numerics

noncomputable section

variable (o p : ℕ)

/-- `ρ, μ, i, j`. -/
abbrev Raw := Bool × Bool × Bond o × Bond o

def rawH (n : ℕ) : Matrix (Raw o) (Ln o) R := .of fun a m => if a.2.1 = odd m then HJ o n a.1 a.2.2 m else 0

def rawK : Matrix (Raw o) (Raw o) R :=
  blockDiagonal fun a => .of fun ρ ρ' => NET.gram (coupling o) (kOf o a.2.1) (kOf o a.2.2) a.1 (ρ ^^ ρ')

def metric (n : ℕ) := (rawH o 0)ᵀ * (rawK o)⁻¹ * rawH o n

structure NearOne (W : Matrix (Ln o) (Ln o) R) : Prop where
  mem : W ∈ Algebra.adjoin ℝ {metric o 0}
  near : JM Opn (W - 1) (ofS (tolOf 0))

def rootW := Classical.epsilon fun W => W * W = metric o 0 ∧ W⁻¹ * W = 1 ∧ NearOne o W ∧ NearOne o W⁻¹

def trueG (ρ a) := (rawH o 0 * (rootW o)⁻¹) (ρ, a)

def trueM (t : R) (i : X o) (u : Ln p) (j : X o) : R := t * (onLeg (rootW p) ⬝ MD o p) (i, u) j

def trueV (t : R) (g : XL p) (k : X p) : R := t * (onLeg (rootW p) ⬝ VD o p) g k

def trueL (t : R) (g : X p) (j : XL o) : R := t * (LD o p ⬝ onLeg (rootW o)) g j

def net (σ : ℕ → R) (o p : ℕ) : Net R (Ln o) (Ln p) (X o) (X p) :=
  ⟨fun l u r d => σ 5 * zinv * ex (-1) * (peps o p).hub (trueG o) (trueG p) l u r d, trueM o p (σ o), trueM p o (σ p),
    fun g a => σ 4 * CD o p g a, trueV o p (σ (2 + o)), trueV p o (σ (2 + p)),
    (legType o ·), (legType p ·), (·), (·), isNil, isNil, isNil, isNil, trueL o p (σ (6 + o)), trueL p o (σ (6 + p))⟩

/-- OONE's facts must hold for all of these.  `tolOf 1 k` will be about `1e-8 * 50 ^ degree`. -/
def Scales (σ : ℕ → R) : Prop := ∀ n, Par 0 (σ n) ∧ ∀ k, |(σ n - 1).co k| ≤ tolOf 1 k

/-- MATH proves this for `o < 2`. -/
structure LegFacts : Prop where
  k_lt : ∀ i : Bond o, |kOf o i| < 1
  sq : rootW o * rootW o = metric o 0
  inv : (rootW o)⁻¹ * rootW o = 1
  nearW : NearOne o (rootW o)
  nearS : NearOne o (rootW o)⁻¹
  symm {W} : NearOne o W → W.IsSymm
  pure {W} : NearOne o W → ∀ l m, ∃ a b c, W l m = sj a b c ∧ (odd l ≠ odd m → W l m = 0) ∧ ((isNil l ↔ ¬ isNil m) → a = 0)
  leg : Leg (coupling o) (fun i : Bond o => kOf o i) (trueG o)
  nearJ : JM Opn (metric o 1 - 1) (ofS (tolOf 3))
  nearG : JM Opn (metric o 0 - gD o) (ofS (tolOf 4))

variable {h v x y : Type} [Fintype h] [Fintype v] [Fintype x] [Fintype y]

/-- MATH proves this for `net σ o p`, and that `(net σ o p).T = net σ p o`. -/
structure Shape (N : Net R h v x y) : Prop where
  a_symm : ∀ l u r d, N.a l u r d = N.a r u l d
  top_symm : ∀ i u j, N.top i u j = N.top j u i
  a_graded : ∀ l u r d, Graded (N.ph l + N.pv u + N.ph r + N.pv d) (N.nh l ∨ N.nv u ∨ N.nh r ∨ N.nv d) (N.a l u r d)
  top_graded : ∀ i u j, Graded (N.px i + N.pv u + N.px j) (N.nx i ∨ N.nv u ∨ N.nx j) (N.top i u j)
  C_graded : ∀ g i, Graded (N.py g + N.px i) (N.ny g ∨ N.nx i) (N.C g i)

/-- MATH needs this from OONE, for `net 1 o p` and `c = cut o 2`.  Only order zero matters much. -/
structure Crude [Ix x] (N : Net R h v x y) (c : ℕ) (a M Mhi V C : R) : Prop where
  a : JM Opn (.of fun i j : h × v => N.a i.1 i.2 j.1 j.2) a
  M : JM Opn (.of fun i (j : x × v) => N.top i j.2 j.1) M
  Mhi : JM Opn (.of fun i (j : x × v) => if c ≤ pos i then N.top i j.2 j.1 else 0) Mhi
  V : JM Opn (.of N.V) V
  C : JM Fr (.of N.C) C

end

end MATH
end

section -- MATH.Legs
/-! `LegFacts`. -/
set_option maxHeartbeats 200000

namespace MATH

open CT NET Finset Matrix Numerics
open Jet (const)

noncomputable section

variable {x y : ℕ → ℝ} {ι : Type} {o n : ℕ} {c k k' : ℝ}

theorem ofS_mul : ofS x * ofS y = ofS fun s => ∑ a ∈ range (s + 1), x a * y (s - a) := by
  simp [ofS, sj_mul, sum_range_succ]

theorem ofS_add : ofS x + ofS y = ofS fun s => x s + y s := sj_add ..
theorem ofS_sub : ofS x - ofS y = ofS fun s => x s - y s := sj_sub ..
theorem ofS_smul : const c * ofS y = ofS fun s => c * y s := by simp [ofS, const_eq_sj, sj_mul]
theorem ofS_sum (P : Finset ι) (x : ι → ℕ → ℝ) : ∑ i ∈ P, ofS (x i) = ofS fun s => ∑ i ∈ P, x i s := sj_sum ..
theorem ofS_one : 1 = ofS mOne := by norm_num [ofS, mOne]; /-> ⊢ 1 = sj 1 0 0 -/ rfl
theorem ofS_ite {P} [Decidable P] : (if P then ofS x else 0) = ofS fun s => if P then x s else 0 := by split_ifs <;> rfl
theorem co_ofS (k) : (ofS x).co k = if k.1 < 3 then x k else 0 := by fin_cases k <;> rfl

theorem ofS_le (h : ∀ s < 3, x s ≤ y s) : ofS x ≤ ofS y := fun k => by
  --> ⊢ Jet.co (ofS x) k ≤ Jet.co (ofS y) k
  simp only [co_ofS]; split_ifs with g; /-> g : ↑k < 3  ⊢ x ↑k ≤ y ↑k -/ exacts [h _ g, le_rfl]

open Nrm in
theorem norm_tol [Wts] : ‖ofS (tolOf n)‖ = mTol n := by
  simp [norm_eq, wv, wt, co_ofS, mTol, Fin.sum_univ_castSucc, sum_range_succ]

theorem short_eq : short c = c := add_sub_cancel_right ..

theorem sg_bodd (n : ℕ) : (-1) ^ n = sg n.bodd := by
  rw [neg_one_pow_eq_pow_mod_two, Nat.mod_two_of_bodd]; /-> ⊢ (-1) ^ n.bodd.toNat = sg n.bodd -/ cases n.bodd <;> simp [sg]

def invK (c k k' : ℝ) (μ η : Bool) : R := ofS (mInv c (sg (η ^^ μ) * k)) * ofS (mInv c (sg η * k'))

theorem invK_gram (h : |k| < 1) (g : |k'| < 1) (μ η) :
    invK c k k' μ η * (NET.gram c k k' μ false + const (sg η) * NET.gram c k k' μ true) = const (1 / 2) := by
  have key {k} (h : |k| < 1) (η) : ofS (mInv c (sg η * k)) * (1 + const (sg η * k) * ex (-c)) = 1 := by
    have : 1 + sg η * k ≠ 0 := by rw [abs_lt] at h; /-> h : -1 < k ∧ k < 1 -/ cases η <;> simp only [sg, cond] <;> linarith
    generalize sg η * k = k at this
    --> h✝ : |k✝¹| < 1;  h : |k✝| < 1;  this : 1 + k ≠ 0  ⊢ ofS (mInv c k) * (1 + const k * ex (-c)) = 1
    simp only [ofS, ex, one_eq_sj, const_eq_sj, sj_mul, sj_add]
    --> ⊢ sj (mInv c k 0 * (1 + k * 1)) (mInv c k 0 * (0 + (k * -c + 0 * 1)) + mInv c k 1 * (1 + k * 1)) (mInv c k 0 * (0 + (k * ((-c) ^ 2 / 2) + 0 * -c + 0 * 1)) + mInv c k 1 * (0 + (k * -c + 0 * 1)) + mInv c k 2 * (1 + k * 1)) = sj 1 0 0
    apply sj_congr <;> simp [mInv] <;> field_simp <;> ring
  have : NET.gram c k k' μ false + const (sg η) * NET.gram c k k' μ true =
      (1 + const (sg (η ^^ μ) * k) * ex (-c)) * (1 + const (sg η * k') * ex (-c)) * const (1 / 2) := by
    simp only [NET.gram, cond, ex, one_eq_sj, const_eq_sj, sj_mul, sj_add]
    cases μ <;> cases η <;> simp only [sg, cond, Bool.xor_false, Bool.xor_true, Bool.not] <;> apply sj_congr <;> ring
  rw [this, invK, ← mul_assoc, mul_mul_mul_comm, key h, key g, one_mul, one_mul]

def invB (o : ℕ) (a : Bool × Bond o × Bond o) := invK (coupling o) (kOf o a.2.1) (kOf o a.2.2) a.1

def eigH (n : ℕ) (η : Bool) (a : Bond o × Bond o) (m : Ln o) : R := HJ o n false a m + const (sg η) * HJ o n true a m

def Pu (z ν : Prop) (x : R) : Prop := ∃ a b c, x = sj a b c ∧ (z → x = 0) ∧ (ν → a = 0)

theorem Pu.add {z ν x y} : Pu z ν x → Pu z ν y → Pu z ν (x + y)
  | ⟨_, _, _, h, h1, h2⟩, ⟨_, _, _, g, g1, g2⟩ =>
    ⟨_, _, _, by rw [h, g, sj_add], fun z => by rw [h1 z, g1 z, add_zero], fun z => by rw [h2 z, g2 z, add_zero]⟩

theorem Pu.mul {z z' z'' ν ν' ν'' : Prop} {x y} (hz : z'' → z ∨ z') (hν : ν'' → ν ∨ ν') :
    Pu z ν x → Pu z' ν' y → Pu z'' ν'' (x * y)
  | ⟨_, _, _, h, h1, h2⟩, ⟨_, _, _, g, g1, g2⟩ => ⟨_, _, _, by rw [h, g, sj_mul],
    fun z => (hz z).elim (fun z => mul_eq_zero_of_left (h1 z) _) (mul_eq_zero_of_right _ <| g1 ·),
    fun z => mul_eq_zero.2 ((hν z).imp h2 g2)⟩

theorem adjoin_rec {A : Type} [Ring A] [Algebra ℝ A] {g W : A} (P : A → Prop) (h : W ∈ Algebra.adjoin ℝ {g})
    (add : ∀ a b, P a → P b → P (a + b)) (pow : ∀ (c : ℝ) (n : ℕ), P (c • g ^ n)) : P W := by
  obtain ⟨q, rfl⟩ := Algebra.adjoin_mem_exists_aeval _ _ h
  --> q : Polynomial ℝ;  h : (Polynomial.aeval g) q ∈ ℝ[g]  ⊢ P ((Polynomial.aeval g) q)
  exact q.induction_on' (fun _ _ a b => by simpa using add _ _ a b) fun n c => by simpa [Algebra.smul_def] using pow c n

variable [Metric] (ho : o < 2)
include ho

theorem k_lt (i : Bond o) : |kOf o i| < 1 := (Metric.kSmall o ho i i.2).1

theorem rawK_mul : rawK o * blockDiagonal (fun a => .of fun ρ ρ' => invB o a false + const (sg (ρ ^^ ρ')) * invB o a true) = 1 := by
  rw [rawK, ← blockDiagonal_mul, ← blockDiagonal_one]
  --> ⊢ (blockDiagonal fun k => (of fun ρ ρ' => NET.gram (coupling o) (kOf o ↑k.2.1) (kOf o ↑k.2.2) k.1 (ρ ^^ ρ')) * of fun ρ ρ' => invB o k false + const (sg (ρ ^^ ρ')) * invB o k true) = blockDiagonal 1
  refine congrArg _ (funext fun a => Matrix.ext fun ρ ρ' => ?_)
  --> a : Bool × Bond o × Bond o;  ρ ρ' : Bool
  --> ⊢ ((of fun ρ ρ' => NET.gram (coupling o) (kOf o ↑a.2.1) (kOf o ↑a.2.2) a.1 (ρ ^^ ρ')) * of fun ρ ρ' => invB o a false + const (sg (ρ ^^ ρ')) * invB o a true) ρ ρ' = 1 a ρ ρ'
  have h := invK_gram (c := coupling o) (k_lt ho a.2.1) (k_lt ho a.2.2) a.1
  --> h : ∀ (η : Bool), invK (coupling o) (kOf o ↑a.2.1) (kOf o ↑a.2.2) a.1 η * (NET.gram (coupling o) (kOf o ↑a.2.1) (kOf o ↑a.2.2) a.1 false + const (sg η) * NET.gram (coupling o) (kOf o ↑a.2.1) (kOf o ↑a.2.2) a.1 true) = const (1 / 2)
  have e : const (1 / 2 : ℝ) + const (1 / 2) = 1 := by rw [← Jet.const_add, add_halves, Jet.const_one]
  have g := congr($(h false) + const (sg (ρ ^^ ρ')) * $(h true))
  cases ρ <;> cases ρ' <;> simp [Matrix.mul_apply, sg, Jet.const_neg, invB, -one_div, e] at g ⊢ <;> linear_combination g

theorem metric_eq (l m) : metric o n l m =
    if odd l = odd m then ∑ η, ∑ a, invB o (odd l, a) η * eigH 0 η a l * eigH n η a m else 0 := by
  rw [metric, inv_eq_right_inv (rawK_mul ho)]
  --> ⊢ (((rawH o 0)ᵀ * blockDiagonal fun a => of fun ρ ρ' => invB o a false + const (sg (ρ ^^ ρ')) * invB o a true) * rawH o n) l m = …
  simp only [Matrix.mul_apply, Fintype.sum_prod_type (α₂ := Bool × _), blockDiagonal_apply, mul_ite, mul_zero,
    sum_ite_eq', mem_univ, if_true]
  --> ⊢ ∑ x, ∑ x_1, (∑ x_2, (rawH o 0)ᵀ l (x_2, x_1) * of (fun ρ ρ' => invB o x_1 false + const (sg (ρ ^^ ρ')) * invB o x_1 true) x_2 x) * rawH o n (x, x_1) m = …
  simp only [Fintype.sum_prod_type_right (α₁ := Bool), rawH, of_apply, transpose_apply, mul_ite, mul_zero, sum_ite_eq',
    mem_univ, if_true, eq_comm (a := odd l)]
  --> ⊢ ∑ x, ∑ x_1, (∑ x_2, (if odd m = odd l then HJ o 0 x_2 x_1 l else 0) * (invB o (odd m, x_1) false + const (sg (x_2 ^^ x)) * invB o (odd m, x_1) true)) * HJ o n x x_1 m = if odd m = odd l then … else 0
  split_ifs with h
  --> h : odd m = odd l  ⊢ ∑ x, ∑ x_1, (∑ x_2, HJ o 0 x_2 x_1 l * …) * HJ o n x x_1 m = …
  · simp only [Fintype.sum_bool, ← sum_add_distrib, h]
    exact sum_congr rfl fun a _ => by simp [eigH, sg, Jet.const_neg]; /-> a : Bond o × Bond o;  x✝ : a ∈ univ  ⊢ (long) -/ ring
  --> h : ¬odd m = odd l  ⊢ ∑ x, ∑ x_1, (∑ x_2, 0 * …) * HJ o n x x_1 m = 0
  · simp

theorem triangle_swap (l m : Ln o) {s} (h : ¬ (2 ≤ n ∨ 3 ≤ s)) (p : legType o l % 2 = legType o m % 2) :
    mTriangle n o l m s 1 = (-1) ^ (legType o l / 2) * (-1) ^ (legType o m / 2) * mTriangle n o l m s 0 := by
  simp only [mTriangle, one_ne_zero, if_true, if_false, sum_comm (s := range 2), Finset.mul_sum]
  --> ⊢ ∑ x ∈ range (s + 1), ∑ x_1 ∈ range (bondD o), ∑ y ∈ range x_1, ∑ x_2 ∈ range 2, mDual o (↑l) x_2 y x_1 x * mEig n o (↑m) x_2 y x_1 (s - x) = ∑ x ∈ range (s + 1), ∑ x_1 ∈ range (bondD o), ∑ x_2 ∈ range x_1, ∑ i ∈ range 2, … * (mDual o (↑l) i x_1 x_2 x * mEig n o (↑m) i x_1 x_2 (s - x))
  refine sum_congr rfl fun a ha => sum_congr rfl fun i hi => sum_congr rfl fun j hj => ?_
  --> a : ℕ;  ha : a ∈ range (s + 1);  i : ℕ;  hi : i ∈ range (bondD o);  j : ℕ;  hj : j ∈ range i
  --> ⊢ ∑ x ∈ range 2, mDual o (↑l) x j i a * mEig n o (↑m) x j i (s - a) = ∑ i_1 ∈ range 2, … * (mDual o (↑l) i_1 i j a * mEig n o (↑m) i_1 i j (s - a))
  rw [mem_range] at ha hi hj
  --> ha : a < s + 1;  hi : i < bondD o;  hj : j < i
  replace hj := hj.trans hi
  --> hj : j < bondD o
  have this (n s) (hn : n < 2) (hs : s < 3) (m : Ln o) (e) : mEig n o m e j i s = (-1) ^ (legType o m / 2) * mEig n o m ((e + legType o m % 2) % 2) i j s := by
    rw [mEig, mEig, Finset.mul_sum]
    --> ⊢ ∑ r ∈ range 2, (-1) ^ (e * r) * valOf (wordH n o s r (j % bondD o) (i % bondD o) (↑m % legs o)) = ∑ i_1 ∈ range 2, (-1) ^ (legType o ↑m / 2) * ((-1) ^ ((e + legType o ↑m % 2) % 2 * i_1) * valOf (wordH n o s i_1 (i % bondD o) (j % bondD o) (↑m % legs o)))
    refine sum_congr rfl fun r hr => ?_
    --> r : ℕ;  hr : r ∈ range 2
    --> ⊢ … = (-1) ^ (legType o ↑m / 2) * ((-1) ^ ((e + legType o ↑m % 2) % 2 * r) * valOf (wordH n o s r (i % bondD o) (j % bondD o) (↑m % legs o)))
    rw [Nat.mod_eq_of_lt hi, Nat.mod_eq_of_lt hj, Nat.mod_eq_of_lt m.2, Store.swapH n hn o ho s hs r (mem_range.1 hr) i hi j hj m m.2,
      pow_mul _ (_ % 2), Nat.add_mod_mod, ← neg_one_pow_eq_pow_mod_two]; /-> ⊢ (-1) ^ (e * r) * ((-1) ^ (legType o ↑m / 2 + r * legType o ↑m) * valOf (wordH n o s r i j ↑m)) = (-1) ^ (legType o ↑m / 2) * (((-1) ^ (e + legType o ↑m)) ^ r * valOf (wordH n o s r i j ↑m)) -/ ring
  simp only [this n (s - a) (by omega) (by omega)]
  --> ⊢ ∑ x ∈ range 2, mDual o (↑l) x j i a * ((-1) ^ (legType o ↑m / 2) * mEig n o (↑m) ((x + legType o ↑m % 2) % 2) i j (s - a)) = …
  have q := Nat.mod_two_eq_zero_or_one (legType o m)
  --> q : legType o ↑m % 2 = 0 ∨ legType o ↑m % 2 = 1
  have ha : a < 3 := by omega
  rcases q with q | q <;> interval_cases a <;>
    simp [mDual, short_eq, sum_range_succ, this 0, Nat.add_mod 1 (legType o l), p, q, -Nat.add_mod_mod] <;> ring

theorem metric_full (l m : Ln o) (s) : mMetric n o l m s = if legType o l % 2 = legType o m % 2 then
    ∑ a ∈ range (s + 1), ∑ e ∈ range 2, ∑ i ∈ range (bondD o), ∑ j ∈ range (bondD o), mDual o l e i j a * mEig n o m e i j (s - a) else 0 := by
  have this (f : ℕ → ℕ → ℝ) (n) : ∑ i ∈ range n, ∑ j ∈ range n, f i j = ∑ i ∈ range n, (f i i + ∑ j ∈ range i, (f i j + f j i)) := by
    induction n with
    --> ⊢ ∑ i ∈ range 0, ∑ j ∈ range 0, f i j = ∑ i ∈ range 0, (f i i + ∑ j ∈ range i, (f i j + f j i))
    | zero => simp
    --> ih : ∑ i ∈ range n, ∑ j ∈ range n, f i j = ∑ i ∈ range n, (f i i + ∑ j ∈ range i, (f i j + f j i))
    --> ⊢ ∑ i ∈ range (n + 1), ∑ j ∈ range (n + 1), f i j = ∑ i ∈ range (n + 1), …
    | succ n ih => simp only [sum_range_succ, sum_add_distrib] at ih ⊢; /-> ih : ∑ i ∈ range n, ∑ j ∈ range n, f i j = ∑ x ∈ range n, f x x + (∑ x ∈ range n, ∑ x_1 ∈ range x, f x x_1 + ∑ x ∈ range n, ∑ x_1 ∈ range x, f x_1 x)  ⊢ ∑ x ∈ range n, ∑ j ∈ range n, f x j + ∑ j ∈ range n, f n j + (∑ x ∈ range n, f x n + f n n) = ∑ x ∈ range n, f x x + f n n + (∑ x ∈ range n, ∑ x_1 ∈ range x, f x x_1 + ∑ j ∈ range n, f n j + (∑ x ∈ range n, ∑ x_1 ∈ range x, f x_1 x + ∑ x ∈ range n, f x n)) -/ linarith
  refine ite_congr rfl (fun p => ?_) fun _ => rfl
  --> p : legType o ↑l % 2 = legType o ↑m % 2
  --> ⊢ (∑ a ∈ range (s + 1), ∑ e ∈ range 2, ∑ i ∈ range (bondD o), mDual o (↑l) e i i a * mEig n o (↑m) e i i (s - a) + if 2 ≤ n ∨ 3 ≤ s then mTriangle n o (↑l) (↑m) s 0 + mTriangle n o (↑l) (↑m) s 1 else if legType o ↑l / 2 % 2 = legType o ↑m / 2 % 2 then 2 * mTriangle n o (↑l) (↑m) s 0 else 0) = …
  simp only [this _ (bondD o), sum_add_distrib]
  --> ⊢ … = ∑ a ∈ range (s + 1), ∑ e ∈ range 2, ∑ i ∈ range (bondD o), mDual o (↑l) e i i a * mEig n o (↑m) e i i (s - a) + (∑ x ∈ range (s + 1), ∑ x_1 ∈ range 2, ∑ x_2 ∈ range (bondD o), ∑ x_3 ∈ range x_2, mDual o (↑l) x_1 x_2 x_3 x * mEig n o (↑m) x_1 x_2 x_3 (s - x) + ∑ x ∈ range (s + 1), ∑ x_1 ∈ range 2, ∑ x_2 ∈ range (bondD o), ∑ x_3 ∈ range x_2, mDual o (↑l) x_1 x_3 x_2 x * mEig n o (↑m) x_1 x_3 x_2 (s - x))
  refine congrArg _ (.trans (b := mTriangle n o l m s 0 + mTriangle n o l m s 1) (ite_eq_left_iff.2 fun h => ?_) (by simp [mTriangle]))
  --> h : ¬(2 ≤ n ∨ 3 ≤ s)
  --> ⊢ (if … then 2 * mTriangle n o (↑l) (↑m) s 0 else 0) = mTriangle n o (↑l) (↑m) s 0 + mTriangle n o (↑l) (↑m) s 1
  rw [triangle_swap ho l m h p]
  --> ⊢ … = mTriangle n o (↑l) (↑m) s 0 + (-1) ^ (legType o ↑l / 2) * (-1) ^ (legType o ↑m / 2) * mTriangle n o (↑l) (↑m) s 0
  simp only [neg_one_pow_eq_pow_mod_two (R := ℝ) (n := _ / 2)]
  --> ⊢ … = mTriangle n o (↑l) (↑m) s 0 + (-1) ^ (legType o ↑l / 2 % 2) * (-1) ^ (legType o ↑m / 2 % 2) * mTriangle n o (↑l) (↑m) s 0
  rcases (legType o l / 2).mod_two_eq_zero_or_one with p | p <;> rcases (legType o m / 2).mod_two_eq_zero_or_one with q | q <;> simp [p, q, two_mul]

theorem metric_num (l m) : metric o n l m = ofS (mMetric n o l m) := by
  have h1 (n η a) (m : Ln o) : eigH n η a m = ofS (mEig n o m η.toNat a.1 a.2) := by
    simp only [eigH, HJ, ofS_smul, ofS_add]
    --> ⊢ (ofS fun s => valOf (wordH n o s false.toNat ↑a.1 ↑a.2 ↑m) + sg η * valOf (wordH n o s true.toNat ↑a.1 ↑a.2 ↑m)) = …
    exact congrArg _ (funext fun s => by cases η <;> simp [mEig, sum_range_succ, sg, Nat.mod_eq_of_lt])
  have h2 (e) (i : Bond o) : mHalf o (e % 2) i = mInv (coupling o) (sg e.bodd * kOf o i) := by
    ext; /-> ⊢ mHalf o (e % 2) (↑i) x✝ = mInv (coupling o) (sg e.bodd * kOf o ↑i) x✝ -/ rw [mHalf, short_eq, ← neg_one_pow_eq_pow_mod_two, sg_bodd, Nat.mod_eq_of_lt i.2]
  have h3 (η a) : invB o (odd l, a) η * eigH 0 η a l = ofS (mDual o l η.toNat a.1 a.2) := by
    simp only [invB, invK, h1, ofS_mul]
    --> ⊢ (ofS fun s => ∑ a_1 ∈ range (s + 1), (∑ a_2 ∈ range (a_1 + 1), mInv (coupling o) (sg (η ^^ odd l) * kOf o ↑a.1) a_2 * mInv (coupling o) (sg η * kOf o ↑a.2) (a_1 - a_2)) * mEig 0 o (↑l) η.toNat (↑a.1) (↑a.2) (s - a_1)) = …
    exact congrArg _ (funext fun s => by cases η <;> simp [mDual, short_eq, h2, h2 0, h2 1, odd])
  simp only [metric_eq ho, h3]
  --> ⊢ (if odd l = odd m then ∑ x, ∑ x_1, ofS (mDual o (↑l) x.toNat ↑x_1.1 ↑x_1.2) * eigH n x x_1 m else 0) = ofS (mMetric n o ↑l ↑m)
  simp only [h1, ofS_mul, ofS_sum, ofS_ite]
  --> ⊢ (ofS fun s => if odd l = odd m then ∑ i, ∑ i_1, ∑ a ∈ range (s + 1), mDual o (↑l) i.toNat (↑i_1.1) (↑i_1.2) a * mEig n o (↑m) i.toNat (↑i_1.1) (↑i_1.2) (s - a) else 0) = ofS (mMetric n o ↑l ↑m)
  refine congrArg _ (funext fun s => .trans (if_congr ?_ ?_ rfl) (metric_full ho l m s).symm)
  --> s : ℕ  ⊢ odd l = odd m ↔ legType o ↑l % 2 = legType o ↑m % 2
  · simp only [Nat.mod_two_of_bodd, odd]; /-> ⊢ (legType o ↑l).bodd = (legType o ↑m).bodd ↔ (legType o ↑l).bodd.toNat = (legType o ↑m).bodd.toNat -/ cases (legType o l).bodd <;> cases (legType o m).bodd <;> decide
  --> s : ℕ
  --> ⊢ … = ∑ a ∈ range (s + 1), ∑ e ∈ range 2, ∑ i ∈ range (bondD o), ∑ j ∈ range (bondD o), mDual o (↑l) e i j a * mEig n o (↑m) e i j (s - a)
  have (f : ℕ → ℝ) : ∑ e ∈ range 2, f e = ∑ η : Bool, f η.toNat := by simp [sum_range_succ, add_comm]
  einsum [this, sum_range (n := bondD o)]

theorem metric_symm : (metric o 0).IsSymm := .ext fun l m => by
  --> ⊢ metric o 0 m l = metric o 0 l m
  simp +contextual only [metric_eq ho, eq_comm (a := odd l), mul_right_comm _ (eigH 0 _ _ l)]

theorem metric_nil {l m : Ln o} (hl : ¬ isNil l) (hm : isNil m) : (metric o 0 l m).c000 = 0 := by
  rw [metric_eq ho, sum_comm]
  --> ⊢ (if odd l = odd m then ∑ y, ∑ x, invB o (odd l, y) x * eigH 0 x y l * eigH 0 x y m else 0).c000 = 0
  split_ifs
  swap; /-> h✝ : ¬odd l = odd m  ⊢ Jet.c000 0 = 0 -/ rfl
  --> h✝ : odd l = odd m  ⊢ (∑ y, ∑ x, invB o (odd l, y) x * eigH 0 x y l * eigH 0 x y m).c000 = 0
  rw [Jet.sum_c000]
  --> ⊢ ∑ i, (∑ x, invB o (odd l, i) x * eigH 0 x i l * eigH 0 x i m).c000 = 0
  refine sum_eq_zero fun (i, j) _ => ?_
  --> x✝¹ : Bond o × Bond o;  i j : Bond o;  x✝ : (i, j) ∈ univ
  --> ⊢ (∑ x, invB o (odd l, i, j) x * eigH 0 x (i, j) l * eigH 0 x (i, j) m).c000 = 0
  have h (η) := congrArg Jet.c000 (invK_gram (c := coupling o) (k_lt ho i) (k_lt ho j) (odd l) η)
  --> h : ∀ (η : Bool), (invK (coupling o) (kOf o ↑i) (kOf o ↑j) (odd l) η * (NET.gram (coupling o) (kOf o ↑i) (kOf o ↑j) (odd l) false + const (sg η) * NET.gram (coupling o) (kOf o ↑i) (kOf o ↑j) (odd l) true)).c000 = (const (1 / 2)).c000
  have h0 := h false; have h1 := h true
  --> h0 : (invK (coupling o) (kOf o ↑i) (kOf o ↑j) (odd l) false * (NET.gram (coupling o) (kOf o ↑i) (kOf o ↑j) (odd l) false + const (sg false) * NET.gram (coupling o) (kOf o ↑i) (kOf o ↑j) (odd l) true)).c000 = (const (1 / 2)).c000
  --> h1 : (invK (coupling o) (kOf o ↑i) (kOf o ↑j) (odd l) true * (NET.gram (coupling o) (kOf o ↑i) (kOf o ↑j) (odd l) false + const (sg true) * NET.gram (coupling o) (kOf o ↑i) (kOf o ↑j) (odd l) true)).c000 = (const (1 / 2)).c000
  have e : (HJ o 0 true (i, j) l).c000 * (1 + sg (odd l) * kOf o i * kOf o j) =
      (HJ o 0 false (i, j) l).c000 * (kOf o j + sg (odd l) * kOf o i) := by
    have := (Metric.exactH o ho i i.2 j j.2 l l.2).resolve_left hl
    --> this : valOf (wordH 0 o 0 1 ↑i ↑j ↑l) * (kFrac o (↑i) 1 * kFrac o (↑j) 1 + (-1) ^ legType o ↑l * kFrac o (↑i) 0 * kFrac o (↑j) 0) = valOf (wordH 0 o 0 0 ↑i ↑j ↑l) * (kFrac o (↑i) 1 * kFrac o (↑j) 0 + (-1) ^ legType o ↑l * kFrac o (↑i) 0 * kFrac o (↑j) 1)
    rw [sg_bodd] at this
    --> this : valOf (wordH 0 o 0 1 ↑i ↑j ↑l) * (kFrac o (↑i) 1 * kFrac o (↑j) 1 + sg (legType o ↑l).bodd * kFrac o (↑i) 0 * kFrac o (↑j) 0) = valOf (wordH 0 o 0 0 ↑i ↑j ↑l) * (kFrac o (↑i) 1 * kFrac o (↑j) 0 + sg (legType o ↑l).bodd * kFrac o (↑i) 0 * kFrac o (↑j) 1)
    simp only [kOf, HJ, ofS, sj_c000, odd, Bool.toNat, cond]
    --> ⊢ valOf (wordH 0 o 0 1 ↑i ↑j ↑l) * (1 + sg (legType o ↑l).bodd * (kFrac o (↑i) 0 / kFrac o (↑i) 1) * (kFrac o (↑j) 0 / kFrac o (↑j) 1)) = valOf (wordH 0 o 0 0 ↑i ↑j ↑l) * (kFrac o (↑j) 0 / kFrac o (↑j) 1 + sg (legType o ↑l).bodd * (kFrac o (↑i) 0 / kFrac o (↑i) 1))
    field_simp [(Metric.kSmall o ho i i.2).2, (Metric.kSmall o ho j j.2).2]
    --> ⊢ valOf (wordH 0 o 0 1 ↑i ↑j ↑l) * (kFrac o (↑i) 1 * kFrac o (↑j) 1 + sg (legType o ↑l).bodd * kFrac o (↑i) 0 * kFrac o (↑j) 0) = valOf (wordH 0 o 0 0 ↑i ↑j ↑l) * (kFrac o (↑i) 1 * kFrac o (↑j) 0 + sg (legType o ↑l).bodd * kFrac o (↑i) 0 * kFrac o (↑j) 1)
    linear_combination this
  have p : 1 + sg (odd l) * kOf o i * kOf o j ≠ 0 := by
    have := abs_lt.1 ((abs_mul ..).trans_lt (mul_lt_one_of_nonneg_of_lt_one_left (abs_nonneg _) (k_lt ho i) (k_lt ho j).le))
    --> this : -1 < kOf o ↑i * kOf o ↑j ∧ kOf o ↑i * kOf o ↑j < 1
    cases odd l <;> simp only [sg, cond] <;> linarith only [this.1, this.2]
  have s0 : sg false = 1 := rfl
  have s1 : sg true = -1 := rfl
  simp [NET.gram, ex, eigH, invB, s0, s1, (s_dvd_iff.1 ((HJ_gr ho two_pos false _ m).nil ⟨rfl, hm⟩)).1] at h0 h1 ⊢
  --> h0 : (invK (coupling o) (kOf o ↑i) (kOf o ↑j) (odd l) false).c000 * (2⁻¹ + sg (odd l) * kOf o ↑i * kOf o ↑j / 2 + (kOf o ↑j + sg (odd l) * kOf o ↑i) / 2) = 2⁻¹
  --> h1 : (invK (coupling o) (kOf o ↑i) (kOf o ↑j) (odd l) true).c000 * (2⁻¹ + sg (odd l) * kOf o ↑i * kOf o ↑j / 2 + -((kOf o ↑j + sg (odd l) * kOf o ↑i) / 2)) = 2⁻¹
  --> ⊢ -((invK (coupling o) (kOf o ↑i) (kOf o ↑j) (odd l) true).c000 * ((HJ o 0 false (i, j) l).c000 + -(HJ o 0 true (i, j) l).c000) * (HJ o 0 true (i, j) m).c000) + (invK (coupling o) (kOf o ↑i) (kOf o ↑j) (odd l) false).c000 * ((HJ o 0 false (i, j) l).c000 + (HJ o 0 true (i, j) l).c000) * (HJ o 0 true (i, j) m).c000 = 0
  apply mul_left_cancel₀ p
  --> ⊢ (1 + sg (odd l) * kOf o ↑i * kOf o ↑j) * (… + …) = (1 + sg (odd l) * kOf o ↑i * kOf o ↑j) * 0
  linear_combination (HJ o 0 true (i, j) m).c000 * (2 * (HJ o 0 false (i, j) l).c000 * (h0 - h1) +
    ((invK (coupling o) (kOf o i) (kOf o j) (odd l) false).c000 + (invK (coupling o) (kOf o i) (kOf o j) (odd l) true).c000) * e)

theorem legFacts : LegFacts o := by
  have : NeZero (legs o) := ⟨by simp [legs, (Store.cuts o ho).2.1.ne']⟩
  have rows (n) (hn : n < 3) (A : Matrix (Ln o) (Ln o) R) (e : ∀ l m, A l m = ofS (mOff n o l m)) :
      Rows A (ofS (tolOf (2 + n))) ∧ Rows Aᵀ (ofS (tolOf (2 + n))) := by
    simp only [rows_iff, ← forall_and, transpose_apply, e, co_ofS]
    --> ⊢ ∀ (x : Ln o) (x_1 : Fin 12), (∑ x_2, |if ↑x_1 < 3 then mOff n o ↑x ↑x_2 ↑x_1 else 0| ≤ if ↑x_1 < 3 then tolOf (2 + n) ↑x_1 else 0) ∧ ∑ x_2, |if ↑x_1 < 3 then mOff n o ↑x_2 ↑x ↑x_1 else 0| ≤ if ↑x_1 < 3 then tolOf (2 + n) ↑x_1 else 0
    intro l k
    --> l : Ln o;  k : Fin 12
    --> ⊢ (∑ x, |if ↑k < 3 then mOff n o ↑l ↑x ↑k else 0| ≤ if ↑k < 3 then tolOf (2 + n) ↑k else 0) ∧ ∑ x, |if ↑k < 3 then mOff n o ↑x ↑l ↑k else 0| ≤ if ↑k < 3 then tolOf (2 + n) ↑k else 0
    split_ifs with h
    --> h : ↑k < 3
    --> ⊢ ∑ x, |mOff n o ↑l ↑x ↑k| ≤ tolOf (2 + n) ↑k ∧ ∑ x, |mOff n o ↑x ↑l ↑k| ≤ tolOf (2 + n) ↑k
    exacts [by simpa only [sum_range] using Metric.rowSums o ho n hn l l.2 k h, by simp]
  have r0 (n) (hn : n < 2) := rows n (by omega) (metric o n - 1) fun l m => by
    --> n : ℕ;  hn : n < 2;  l m : Ln o  ⊢ (metric o n - 1) l m = ofS (mOff n o ↑l ↑m)
    rw [Matrix.sub_apply, metric_num ho, one_apply, ofS_one, ofS_ite, ofS_sub]
    --> ⊢ (ofS fun s => mMetric n o (↑l) (↑m) s - if l = m then mOne s else 0) = ofS (mOff n o ↑l ↑m)
    unfold mOff; /-> ⊢ … = ofS fun s => mMetric (n % 2) o (↑l) (↑m) s - if n = 2 then valOf (wordG 0 o s ↑l ↑m) + valOf (wordG 1 o s ↑l ↑m) * wordUnit else if ↑l = ↑m then mOne s else 0 -/ simp only [Nat.mod_eq_of_lt hn, hn.ne, if_false, Fin.ext_iff]
  --> r0 : ∀ n < 2, Rows (metric o n - 1) (ofS (tolOf (2 + n))) ∧ Rows (metric o n - 1)ᵀ (ofS (tolOf (2 + n)))
  have r2 := rows 2 (by omega) (metric o 0 - gD o) fun l m => by rw [Matrix.sub_apply, metric_num ho, gD, of_apply, ofS_sub]; /-> l m : Ln o  ⊢ (ofS fun s => mMetric 0 o (↑l) (↑m) s - (valOf (wordG 0 o s ↑l ↑m) + valOf (wordG 1 o s ↑l ↑m) * wordUnit)) = ofS (mOff 2 o ↑l ↑m) -/ rfl
  --> r2 : Rows (metric o 0 - gD o) (ofS (tolOf (2 + 2))) ∧ Rows (metric o 0 - gD o)ᵀ (ofS (tolOf (2 + 2)))
  obtain ⟨W, w1, S, s1, w2, s2, w3, s3⟩ := matrix_root (b := ofS (tolOf 0)) (r0 0 two_pos).1 (norm_tol.trans_le Metric.tolSmall.1)
    (ofS_le (x := 0) (Metric.tolRoot · · |>.1)) Metric.tolSmall.2
    (by simpa only [ofS_one, ofS_add, ofS_mul] using ofS_le (Metric.tolRoot · · |>.2))
  --> W : Matrix (Ln o) (Ln o) R;  w1 : W ∈ ℝ[metric o 0];  S : Matrix (Ln o) (Ln o) R
  --> s1 : S ∈ ℝ[metric o 0];  w2 : W * W = metric o 0;  s2 : W * S = 1;  w3 : Rows (W - 1) (ofS (tolOf 0))
  --> s3 : Rows (S - 1) (ofS (tolOf 0))
  have symm {W} (h : W ∈ Algebra.adjoin ℝ {metric o 0}) : W.IsSymm :=
    adjoin_rec _ h (fun _ _ => .add) fun c n => ((metric_symm ho).pow n).smul c
  have near {W} (h) (g : Rows (W - 1) _) : NearOne o W := ⟨h, g.opn (((symm h).sub isSymm_one).eq.symm ▸ g)⟩
  obtain ⟨h1, h2, h3, h4⟩ : rootW o * rootW o = metric o 0 ∧ (rootW o)⁻¹ * rootW o = 1 ∧ NearOne o (rootW o) ∧ NearOne o (rootW o)⁻¹ :=
    Classical.epsilon_spec (p := fun W => W * W = metric o 0 ∧ W⁻¹ * W = 1 ∧ NearOne o W ∧ NearOne o W⁻¹)
      ⟨W, w2, inv_eq_right_inv s2 ▸ ⟨mul_eq_one_comm.1 s2, near w1 w3, near s1 s3⟩⟩
  refine ⟨k_lt ho, h1, h2, h3, h4, (symm ·.1), fun h => ?_, fun ρ ρ' a b => ?_,
    (r0 1 one_lt_two).1.opn (r0 1 one_lt_two).2, r2.1.opn r2.2⟩
  --> h : NearOne o W✝
  --> ⊢ ∀ (l m : Ln o), ∃ a b c, W✝ l m = sj a b c ∧ (odd l ≠ odd m → W✝ l m = 0) ∧ ((isNil l ↔ ¬isNil m) → a = 0)
  · let P (W : Matrix _ _ R) := ∀ l m : Ln o, Pu (odd l ≠ odd m) (isNil l ↔ ¬ isNil m) (W l m)
    have g : P (metric o 0) := fun l m => ⟨(metric o 0 l m).c000, _, _, by rw [metric_num ho]; /-> l m : Ln o  ⊢ ofS (mMetric 0 o ↑l ↑m) = sj (ofS (mMetric 0 o ↑l ↑m)).c000 (?m.592 l m) (?m.593 l m) -/ rfl,
      fun h => by rw [metric_eq ho, if_neg h], fun h => (em (isNil m)).elim (fun g => metric_nil ho (h.1 · g) g)
        fun g => (metric_symm ho).apply l m ▸ metric_nil ho g (h.2 g)⟩
    have (n : ℕ) : P (metric o 0 ^ n) := by
      induction n with intro l m
      | zero =>
        --> l m : Ln o  ⊢ Pu (odd l ≠ odd m) (isNil l ↔ ¬isNil m) ((metric o 0 ^ 0) l m)
        rw [pow_zero, one_apply]
        --> ⊢ Pu (odd l ≠ odd m) (isNil l ↔ ¬isNil m) (if l = m then 1 else 0)
        split_ifs with h
        --> h : l = m  ⊢ Pu (odd l ≠ odd m) (isNil l ↔ ¬isNil m) 1
        exacts [⟨1, 0, 0, rfl, by simp [h, -ixLn_isNil]⟩, ⟨0, 0, 0, rfl, by simp⟩]
      | succ n ih =>
        --> ih : P (metric o 0 ^ n);  l m : Ln o
        --> ⊢ Pu (odd l ≠ odd m) (isNil l ↔ ¬isNil m) ((metric o 0 ^ (n + 1)) l m)
        rw [pow_succ, Matrix.mul_apply]
        --> ⊢ Pu (odd l ≠ odd m) (isNil l ↔ ¬isNil m) (∑ j, (metric o 0 ^ n) l j * metric o 0 j m)
        exact sum_induction _ (Pu _ _) (fun _ _ => Pu.add) ⟨0, 0, 0, rfl, by simp⟩ fun k _ =>
          .mul (by clear * -; grind) (by clear * -; grind) (ih l k) (g k m)
    refine adjoin_rec P h.1 (fun _ _ a b l m => (a l m).add (b l m)) fun c n l m => ?_
    --> c : ℝ;  n : ℕ;  l m : Ln o  ⊢ Pu (odd l ≠ odd m) (isNil l ↔ ¬isNil m) ((c • metric o 0 ^ n) l m)
    rw [Matrix.smul_apply, Jet.smul_eq]
    --> ⊢ Pu (odd l ≠ odd m) (isNil l ↔ ¬isNil m) (const c * (metric o 0 ^ n) l m)
    exact .mul .inr .inr ⟨c, 0, 0, rfl, False.elim, False.elim⟩ (this n l m)
  --> ρ ρ' : Bool;  a b : Bool × Bond o × Bond o
  --> ⊢ ∑ l, trueG o ρ a l * trueG o ρ' b l = if a = b then NET.gram (coupling o) ((fun i => kOf o ↑i) a.2.1) ((fun i => kOf o ↑i) a.2.2) a.1 (ρ ^^ ρ') else 0
  · let G := rawH o 0 * (rootW o)⁻¹
    have : Gᵀ * (rawK o)⁻¹ * G = (rootW o)⁻¹ * metric o 0 * (rootW o)⁻¹ := by
      simp only [G, metric, transpose_mul, (symm h4.1).eq, Matrix.mul_assoc]
    rw [← h1, ← mul_assoc, h2, one_mul, mul_eq_one_comm.1 h2, mul_eq_one_comm_of_card_eq _ _ _ (by simp [legs]; omega)] at this
    --> this : G * (Gᵀ * (rawK o)⁻¹) = 1
    have := congrArg (· * rawK o) this
    --> this : G * (Gᵀ * (rawK o)⁻¹) * rawK o = 1 * rawK o
    simp only [Matrix.mul_assoc G, Matrix.mul_assoc Gᵀ, inv_eq_right_inv (rawK_mul ho), mul_eq_one_comm.1 (rawK_mul ho),
      Matrix.mul_one, one_mul] at this
    --> this : G * Gᵀ = rawK o
    exact congrFun₂ this (ρ, a) (ρ', b)

end

end MATH
end

section -- NET.Est
/-! From `torus ≈ 1` to enclosures of the two mean energies and variances. -/

namespace NET

open CT CT.Jet

/-- `ρ k` is the radius if the whole error of the torus is in its coefficient `k`. -/
structure Ball where
  (c r : ℚ)
  ρ : Fin 12 → ℚ

class Mean where
  ℓ : (Fin 12 → ℚ) →ₗ[ℚ] ℝ
  le {ρ} {t : ℚ} : (∀ k, ρ k ≤ t) → ℓ ρ ≤ t

open Mean

namespace Ball

def lo (b : Ball) : ℚ := b.c - b.r
def hi (b : Ball) : ℚ := b.c + b.r
def pt (q : ℚ) : Ball := ⟨q, 0, 0⟩
def mix (a b : Ball) (c s t : ℚ) : Ball := ⟨c, s * a.r + t * b.r, fun k => s * a.ρ k + t * b.ρ k⟩

instance instAdd : Add Ball := ⟨fun a b => mix a b (a.c + b.c) 1 1⟩
instance instSub : Sub Ball := ⟨fun a b => mix a b (a.c - b.c) 1 1⟩
instance instMul : Mul Ball := ⟨fun a b => mix a b (a.c * b.c) (|b.c| + b.r) |a.c|⟩
instance instDiv : Div Ball := ⟨fun a b => mix a b (a.c / b.c) b.lo⁻¹ (|a.c / b.c| * b.lo⁻¹)⟩

variable [Mean] {a b : Ball} {x y : ℝ}

structure Has (b : Ball) (x : ℝ) : Prop where
  r : |x - b.c| ≤ b.r
  ρ : |x - b.c| ≤ ℓ b.ρ

theorem has_pt (q : ℚ) : (pt q).Has q := by constructor <;> simp [pt]

theorem Has.lo (h : a.Has x) : a.lo ≤ x := by
  rw [Ball.lo, Rat.cast_sub]
  --> ⊢ ↑a.c - ↑a.r ≤ x
  exact sub_le_of_abs_sub_le_left h.1

theorem Has.hi (h : a.Has x) : x ≤ a.hi := by
  rw [Ball.hi, Rat.cast_add, ← sub_le_iff_le_add']
  --> ⊢ x - ↑a.c ≤ ↑a.r
  exact le_of_abs_le h.1

theorem Has.pos (h : a.Has x) (h0 : 0 < a.lo) : 0 < x := (Rat.cast_pos.2 h0).trans_le h.lo

theorem Has.mix (h : a.Has x) (k : b.Has y) {c s t : ℚ} {z} (u v : ℝ) (hu : |u| ≤ s) (hv : |v| ≤ t)
    (e : z - c = u * (x - a.c) + v * (y - b.c) := by push_cast; ring) : (mix a b c s t).Has z := by
  have this {p q} (h : |x - a.c| ≤ p) (k : |y - b.c| ≤ q) : |z - c| ≤ s * p + t * q :=
    by rw [e]; /-> ⊢ |u * (x - ↑a.c) + v * (y - ↑b.c)| ≤ ↑s * p + ↑t * q -/ exact norm_add_le_of_le (norm_mul_le_of_le (a₁ := u) hu h) (norm_mul_le_of_le (a₁ := v) hv k)
  exact ⟨(this h.1 k.1).trans (by simp [Ball.mix]), show _ ≤ ℓ (s • a.ρ + t • b.ρ) from (this h.2 k.2).trans (by simp [Rat.smul_def])⟩

theorem Has.add (h : a.Has x) (k : b.Has y) : (a + b).Has (x + y) := h.mix k 1 1 (by simp) (by simp)
theorem Has.sub (h : a.Has x) (k : b.Has y) : (a - b).Has (x - y) := h.mix k 1 (-1) (by simp) (by simp)

theorem Has.mul (h : a.Has x) (k : b.Has y) : (a * b).Has (x * y) :=
  h.mix k y a.c (by push_cast; linarith only [k.1, abs_sub_abs_le_abs_sub y b.c]) (by simp)

theorem Has.div (h : a.Has x) (k : b.Has y) (h0 : 0 < b.lo) : (a / b).Has (x / y) := by
  have hy := k.pos h0
  --> hy : 0 < y
  have hc : (0 : ℝ) < b.c := ((abs_nonneg _).trans k.1).trans_lt (Rat.cast_lt.2 (sub_pos.1 h0))
  have : |y⁻¹| ≤ (b.lo⁻¹ : ℚ) := by rw [abs_inv, abs_of_pos hy, Rat.cast_inv]; /-> ⊢ y⁻¹ ≤ (↑b.lo)⁻¹ -/ exact inv_anti₀ (mod_cast h0) k.lo
  exact h.mix k _ (-((a.c / b.c : ℚ) * y⁻¹)) this (by grw [abs_neg, abs_mul, this, Rat.cast_mul, Rat.cast_abs]) (by push_cast; /-> ⊢ x / y - ↑a.c / ↑b.c = y⁻¹ * (x - ↑a.c) + -(↑a.c / ↑b.c * y⁻¹) * (y - ↑b.c) -/ field)

end Ball

/-- `log x = log x₀ + a s + b s²/2 + e f (p + q s + r s²)` for even `x`. -/
structure Lg (α : Type) where
  (a b p q r : α)

def lg {α : Type} [Add α] [Sub α] [Mul α] [Div α] (x : Jet α) : Lg α :=
  let a := x.c100 / x.c000
  let p := x.c011 / x.c000
  let q := (x.c111 - p * x.c100) / x.c000
  ⟨a, (x.c200 + x.c200) / x.c000 - a * a, p, q, (x.c211 - p * x.c200 - q * x.c100) / x.c000⟩

def Lg.sub {α : Type} [Sub α] [Mul α] (x : Lg α) (N : α) (y : Lg α) : Lg α :=
  ⟨x.a - N * y.a, x.b - N * y.b, x.p - N * y.p, x.q - N * y.q, x.r - N * y.r⟩

structure Lg.Has [Mean] (X : Lg Ball) (x : Lg ℝ) : Prop where
  a : X.a.Has x.a
  b : X.b.Has x.b
  p : X.p.Has x.p
  q : X.q.Has x.q
  r : X.r.Has x.r

theorem Lg.Has.sub [Mean] {X Y : Lg Ball} {x y : Lg ℝ} {N : Ball} {c : ℝ} (h : X.Has x) (hN : N.Has c) (k : Y.Has y) :
    (X.sub N Y).Has (x.sub c y) :=
  ⟨h.a.sub (hN.mul k.a), h.b.sub (hN.mul k.b), h.p.sub (hN.mul k.p), h.q.sub (hN.mul k.q), h.r.sub (hN.mul k.r)⟩

theorem lg_has [Mean] {X : Jet Ball} {x : R} (h : ∀ k, (X.co k).Has (x.co k)) (h0 : 0 < X.c000.lo) : (lg X).Has (lg x) :=
  have a := (h 1).div (h 0) h0
  have p := (h 9).div (h 0) h0
  have q := ((h 10).sub (p.mul (h 1))).div (h 0) h0
  ⟨a, (((h 2).add (h 2)).div (h 0) h0).sub (a.mul a), p, q, (((h 11).sub (p.mul (h 2))).sub (q.mul (h 1))).div (h 0) h0⟩

def Ev (z : R) : Prop := z.c010 = 0 ∧ z.c110 = 0 ∧ z.c210 = 0 ∧ z.c001 = 0 ∧ z.c101 = 0 ∧ z.c201 = 0

theorem ev_of_graded {z : R} {q : Prop} (h : Graded 0 q z) : Ev z :=
  ⟨h 3 (.inl rfl), h 4 (.inl rfl), h 5 (.inl rfl), h 6 (.inl rfl), h 7 (.inl rfl), h 8 (.inl rfl)⟩

theorem lg_mul {z x : R} (h : Ev z) (hz : z.c000 ≠ 0) (hx : x.c000 ≠ 0) : (lg (z * x)).sub 1 (lg z) = lg x := by
  obtain ⟨h3, h4, h5, h6, h7, h8⟩ := h
  --> h3 : z.c010 = 0;  h4 : z.c110 = 0;  h5 : z.c210 = 0;  h6 : z.c001 = 0;  h7 : z.c101 = 0
  --> h8 : z.c201 = 0
  simp only [lg, Lg.sub, Lg.mk.injEq, mul_c000, mul_c100, mul_c200, mul_c011, mul_c111, mul_c211, h3, h4, h5, h6, h7, h8,
    zero_mul, add_zero]
  refine ⟨?_, ?_, ?_, ?_, ?_⟩ <;> field_simp <;> ring

theorem pow_mul_c000 (z x : R) (N : ℕ) : (z ^ N * x).c000 = z.c000 ^ N * x.c000 :=
  congrArg (· * x.c000) (map_pow re z N)

theorem lg_pow_mul {z x : R} (h : Ev z) (hz : z.c000 ≠ 0) (hx : x.c000 ≠ 0) (N : ℕ) :
    (lg (z ^ N * x)).sub N (lg z) = lg x := by
  induction N with
  --> ⊢ (lg (z ^ 0 * x)).sub (↑0) (lg z) = lg x
  | zero => simp [Lg.sub]
  | succ N ih =>
    --> ih : (lg (z ^ N * x)).sub (↑N) (lg z) = lg x  ⊢ (lg (z ^ (N + 1) * x)).sub (↑(N + 1)) (lg z) = lg x
    rw [← ih, ← lg_mul (x := z ^ N * x) h hz (by rw [pow_mul_c000]; positivity), ← mul_assoc, ← pow_succ']
    --> ⊢ (lg (z ^ (N + 1) * x)).sub (↑(N + 1)) (lg z) = ((lg (z ^ (N + 1) * x)).sub 1 (lg z)).sub (↑N) (lg z)
    simp only [Lg.sub, Nat.cast_succ, add_mul, sub_add_eq_sub_sub_swap]

variable {m n : ℕ} [NeZero m] [NeZero n]

theorem State.trial {p : ℝ} {ψ : Finset (ZMod m × ZMod n) → ℝ} (h : State p ψ) :
    ∃ a b c, moments ψ = sj a b c ∧ 0 ≤ a ∧ (0 < a → KT.Trial m n p (-b / a) (2 * c / a - (b / a) ^ 2)) :=
  ⟨_, _, _, rfl, by positivity, fun h0 => ⟨ψ, h.1, h.2, h0, by field_simp, le_of_eq (by field_simp; /-> ⊢ (∑ x, KT.Hop m n ψ x ^ 2) * ∑ x, ψ x ^ 2 = (∑ x, ψ x * KT.Hop m n ψ x) ^ 2 + ((∑ x, KT.Hop m n ψ x ^ 2) * ∑ x, ψ x ^ 2 - (∑ x, ψ x * KT.Hop m n ψ x) ^ 2) -/ ring)⟩⟩

/-- `E`, `v`: mean and variance of the even state.  `E + D`, `w`: of the odd one.  `p`: the ratio of the norms. -/
structure Est where
  (E v D w p : Ball)

def est (Z T : Jet Ball) (N : ℕ) : Est :=
  let M := (lg T).sub (.pt N) (lg Z)
  let d := M.q / M.p
  ⟨.pt (N * (-41 / 40)) - M.a, M.b, .pt 0 - d, M.b + ((M.r + M.r) / M.p - d * d), M.p⟩

theorem IsHub.trials [Mean] {h v : Type} [Fintype h] [Fintype v] {a : h → v → h → v → R} {z : R} {Z T : Jet Ball} {B : Est}
    (H : IsHub a (z * bulk)) (hz : Ev z) (hZ : ∀ k, (Z.co k).Has (z.co k)) (hT : ∀ k, (T.co k).Has ((torus a m n).co k))
    (hB : B = est Z T (m * n)) (Z0 : 0 < Z.c000.lo) (T0 : 0 < T.c000.lo) (p0 : 0 < B.p.lo) :
    ∃ E u D w, KT.Trial m n 1 E u ∧ KT.Trial m n (-1) (E + D) w ∧ B.E.Has E ∧ B.v.Has u ∧ B.D.Has D ∧ B.w.Has w := by
  subst hB
  --> p0 : 0 < (est Z T (m * n)).p.lo
  --> ⊢ ∃ E u D w, KT.Trial m n 1 E u ∧ KT.Trial m n (-1) (E + D) w ∧ (est Z T (m * n)).E.Has E ∧ (est Z T (m * n)).v.Has u ∧ (est Z T (m * n)).D.Has D ∧ (est Z T (m * n)).w.Has w
  obtain ⟨ψ, φ, hψ, hφ, H⟩ := H m n
  --> ψ φ : Finset (ZMod m × ZMod n) → ℝ;  hψ : State 1 ψ;  hφ : State (-1) φ
  --> H : torus a m n = (z * bulk * ex (-2 / 5)) ^ (m * n) * (moments ψ + e * f * moments φ)
  obtain ⟨a0, a1, a2, ea, ha, ta⟩ := hψ.trial
  --> a0 a1 a2 : ℝ;  ea : moments ψ = sj a0 a1 a2;  ha : 0 ≤ a0
  --> ta : 0 < a0 → KT.Trial m n 1 (-a1 / a0) (2 * a2 / a0 - (a1 / a0) ^ 2)
  obtain ⟨b0, b1, b2, eb, -, tb⟩ := hφ.trial
  --> b0 b1 b2 : ℝ;  eb : moments φ = sj b0 b1 b2
  --> tb : 0 < b0 → KT.Trial m n (-1) (-b1 / b0) (2 * b2 / b0 - (b1 / b0) ^ 2)
  have eM : sj a0 a1 a2 + e * f * sj b0 b1 b2 = ⟨a0, a1, a2, 0, 0, 0, 0, 0, 0, b0, b1, b2⟩ := by ext <;> simp
  rw [ea, eb, eM, mul_assoc, mul_pow, mul_assoc] at H
  --> H : torus a m n = z ^ (m * n) * ((bulk * ex (-2 / 5)) ^ (m * n) * { c000 := a0, c100 := a1, c200 := a2, c010 := 0, c110 := 0, c210 := 0, c001 := 0, c101 := 0, c201 := 0, c011 := b0, c111 := b1, c211 := b2 })
  have M := (lg_has hT T0).sub (Ball.has_pt (m * n : ℕ)) (lg_has hZ Z0)
  --> M : ((lg T).sub (Ball.pt ↑(m * n)) (lg Z)).Has ((lg (torus a m n)).sub (↑↑(m * n)) (lg z))
  have t0 : (torus a m n).c000 ≠ 0 := ((hT 0).pos T0).ne'
  rw [H] at t0
  --> t0 : (z ^ (m * n) * ((bulk * ex (-2 / 5)) ^ (m * n) * { c000 := a0, c100 := a1, c200 := a2, c010 := 0, c110 := 0, c210 := 0, c001 := 0, c101 := 0, c201 := 0, c011 := b0, c111 := b1, c211 := b2 })).c000 ≠ 0
  have t1 := right_ne_zero_of_mul t0
  --> t1 : ((bulk * ex (-2 / 5)) ^ (m * n) * { c000 := a0, c100 := a1, c200 := a2, c010 := 0, c110 := 0, c210 := 0, c001 := 0, c101 := 0, c201 := 0, c011 := b0, c111 := b1, c211 := b2 }).c000 ≠ 0
  have t2 : a0 ≠ 0 := right_ne_zero_of_mul t1
  rw [H, Rat.cast_natCast, lg_pow_mul hz ((hZ 0).pos Z0).ne' t1] at M
  --> M : … (lg ((bulk * ex (-2 / 5)) ^ (m * n) * { c000 := a0, c100 := a1, c200 := a2, c010 := 0, c110 := 0, c210 := 0, c001 := 0, c101 := 0, c201 := 0, c011 := b0, c111 := b1, c211 := b2 }))
  have eL := lg_pow_mul (z := bulk * ex (-2 / 5)) (x := ⟨a0, a1, a2, 0, 0, 0, 0, 0, 0, b0, b1, b2⟩)
    (by simp [Ev, bulk, ex]) (by simp [bulk, ex]) t2 (m * n)
  --> eL : (lg ((bulk * ex (-2 / 5)) ^ (m * n) * { c000 := a0, c100 := a1, c200 := a2, c010 := 0, c110 := 0, c210 := 0, c001 := 0, c101 := 0, c201 := 0, c011 := b0, c111 := b1, c211 := b2 })).sub (↑(m * n)) (lg (bulk * ex (-2 / 5))) = lg { c000 := a0, c100 := a1, c200 := a2, c010 := 0, c110 := 0, c210 := 0, c001 := 0, c101 := 0, c201 := 0, c011 := b0, c111 := b1, c211 := b2 }
  generalize lg ((bulk * ex (-2 / 5)) ^ (m * n) * _) = L at M eL
  --> L : Lg ℝ;  M : ((lg T).sub (Ball.pt ↑(m * n)) (lg Z)).Has L
  --> eL : L.sub (↑(m * n)) (lg (bulk * ex (-2 / 5))) = …
  rw [show lg (bulk * ex (-2 / 5)) = ⟨-41 / 40, 0, 0, 0, 0⟩ by norm_num [lg, bulk, ex]] at eL
  --> eL : L.sub ↑(m * n) { a := -41 / 40, b := 0, p := 0, q := 0, r := 0 } = …
  simp only [lg, Lg.sub, Lg.mk.injEq, mul_zero, sub_zero] at eL
  --> eL : L.a - ↑(m * n) * (-41 / 40) = a1 / a0 ∧ L.b = (a2 + a2) / a0 - a1 / a0 * (a1 / a0) ∧ L.p = b0 / a0 ∧ L.q = (b1 - b0 / a0 * a1) / a0 ∧ L.r = (b2 - b0 / a0 * a2 - (b1 - b0 / a0 * a1) / a0 * a1) / a0
  obtain ⟨e1, e2, e3, e4, e5⟩ := eL
  --> e1 : L.a - ↑(m * n) * (-41 / 40) = a1 / a0;  e2 : L.b = (a2 + a2) / a0 - a1 / a0 * (a1 / a0)
  --> e3 : L.p = b0 / a0;  e4 : L.q = (b1 - b0 / a0 * a1) / a0
  --> e5 : L.r = (b2 - b0 / a0 * a2 - (b1 - b0 / a0 * a1) / a0 * a1) / a0
  rw [sub_eq_iff_eq_add] at e1
  --> e1 : L.a = a1 / a0 + ↑(m * n) * (-41 / 40)
  have a0p := ha.lt_of_ne' t2
  --> a0p : 0 < a0
  have b0p : 0 < b0 := (div_pos_iff_of_pos_right a0p).1 (e3 ▸ M.p.pos p0)
  have d := M.q.div M.p p0
  --> d : (((lg T).sub (Ball.pt ↑(m * n)) (lg Z)).q / ((lg T).sub (Ball.pt ↑(m * n)) (lg Z)).p).Has (L.q / L.p)
  refine ⟨_, _, _, _, ?_, ?_, (Ball.has_pt _).sub M.a, M.b, (Ball.has_pt _).sub d,
    M.b.add (((M.r.add M.r).div M.p p0).sub (d.mul d))⟩
  --> ⊢ KT.Trial m n 1 (↑(↑(m * n) * (-41 / 40)) - L.a) L.b
  · convert ta a0p using 1 <;> push_cast [e1, e2] <;> ring
  --> ⊢ KT.Trial m n (-1) (↑(↑(m * n) * (-41 / 40)) - L.a + (↑0 - L.q / L.p)) (L.b + ((L.r + L.r) / L.p - L.q / L.p * (L.q / L.p)))
  · convert tb b0p using 1 <;> push_cast [e1, e2, e3, e4, e5] <;> field_simp <;> ring

end NET
end

section -- NET.Final
/-! The final theorem. -/

namespace NET

open CT

/-- The hub's scalar factor is within `rad` of `z`. -/
structure Cert where
  input : Input
  (z rad : Jet ℚ)

structure Run where
  plan : Plan
  (m n : ℕ)
  out : Jet ℚ
  (lo hi : ℚ)

def spread (r : Jet ℚ) : Jet Ball := .ofFn fun k => ⟨Jet.co 1 k, r.co k, fun j => if j = k then r.co k else 0⟩

open Finset in
theorem exists_mean {x : R} {r : Jet ℚ} (h : ∀ k, 0 < r.co k) (g : ∑ k, |(x - 1).co k| / r.co k ≤ 1) :
    ∃ m : Mean, (∀ t, m.ℓ (fun _ => t) = t) ∧ ∀ k, ((spread r).co k).Has (x.co k) := by
  replace h (k) : (0 : ℝ) < r.co k := mod_cast h k
  obtain ⟨μ, e, g⟩ : ∃ μ : _ → ℝ, ∑ k, μ k = 1 ∧ ∀ k, |(x - 1).co k| / r.co k ≤ μ k :=
    ⟨_, by simp [sum_add_distrib, mul_div_cancel₀], fun _ => le_add_of_nonneg_right (div_nonneg (sub_nonneg.2 g) (Nat.ofNat_nonneg 12))⟩
  --> μ : Fin 12 → ℝ;  e : ∑ k, μ k = 1;  g : ∀ (k : Fin 12), |Jet.co (x - 1) k| / ↑(r.co k) ≤ μ k
  have p (k) := (div_nonneg (abs_nonneg _) (h k).le).trans (g k)
  --> p : ∀ (k : Fin 12), 0 ≤ μ k
  have s (t) : ∑ k, t * μ k = t := by rw [← mul_sum, e, mul_one]
  have l (ρ) : Fintype.linearCombination ℚ μ ρ = ∑ k, ρ k * μ k := rfl
  let m : Mean := ⟨_, fun h => (l _).trans_le (le_of_le_of_eq (sum_le_sum fun k _ => mul_le_mul_of_nonneg_right (Rat.cast_le.2 (h k)) (p k)) (s _))⟩
  refine ⟨m, (s ·), fun k => ?_⟩
  --> k : Fin 12
  have : |x.co k - (Jet.co 1 k : ℚ)| ≤ r.co k * μ k := by simpa [Jet.co_one, apply_ite Rat.cast] using (div_le_iff₀' (h k)).1 (g k)
  rw [spread, Jet.co_ofFn]
  --> ⊢ { c := Jet.co 1 k, r := r.co k, ρ := fun j => if j = k then r.co k else 0 }.Has (Jet.co x k)
  exact ⟨this.trans (mul_le_of_le_one_right (h k).le (e ▸ single_le_sum (fun k _ => p k) (mem_univ k))),
    this.trans (le_of_le_of_eq (by simp [apply_ite Rat.cast]) (l _).symm)⟩

namespace Cert

variable (C : Cert)

noncomputable def check (r : Run) : Bool :=
  let Z : Jet Ball := .ofFn fun k => ⟨C.z.co k, C.rad.co k, fun _ => C.rad.co k⟩
  let B := est Z (spread r.out) (r.m * r.n)
  let L := B.D - B.w * .pt KT.G1⁻¹
  let H := B.D + B.v * .pt KT.G0⁻¹
  29 ≤ r.m ∧ 29 ≤ r.n ∧ CT.check C.input r.plan r.m r.n r.out ∧ (∀ k, 0 < r.out.co k) ∧
    0 < Z.c000.lo ∧ 0 < (spread r.out).c000.lo ∧ 0 < B.p.lo ∧
    (∀ k, L.ρ k ≤ L.c - KT.err r.m r.n - r.lo) ∧ (∀ k, H.ρ k ≤ r.hi - H.c) ∧ decide (B.E.hi - 1.7 ≤ -1.0217 * (r.m * r.n) ∧
    B.E.hi ≤ -1.0212 * (r.m * r.n) ∧ B.v.hi ≤ 1e-7 ∧ B.w.hi ≤ 1e-7 ∧ 1.0851 ≤ B.D.lo ∧ B.D.hi ≤ 1.0853)

variable {h v x y : Type} [Fintype h] [Fintype v] [Fintype x] [Fintype y] [DecidableEq h]

/-- What the numerics must establish. -/
structure Valid (N : Net R h v x y) (z : R) : Prop where
  hyp : Hyp N C.input
  hub : IsHub N.a (z * bulk)
  even : Ev z
  near : ∀ k, |z.co k - C.z.co k| ≤ C.rad.co k

variable {C} {N : Net R h v x y} {z : R}

/-- `hc` is proved by `decide +kernel`. -/
theorem Valid.final (H : C.Valid N z) (r : Run) (hc : C.check r) : Lower r.lo ∧ Upper r.hi := by
  obtain ⟨hm, hn, hc, ho, Z0, T0, p0, hL, hH, hq⟩ := of_decide_eq_true hc
  --> hm : 29 ≤ r.m;  hn : 29 ≤ r.n;  hc : CT.check C.input r.plan r.m r.n r.out = true
  --> ho : ∀ (k : Fin 12), 0 < r.out.co k
  --> Z0 : 0 < (Jet.ofFn fun k => { c := C.z.co k, r := C.rad.co k, ρ := fun x => C.rad.co k }).c000.lo
  --> T0 : 0 < (spread r.out).c000.lo
  --> p0 : 0 < (est (Jet.ofFn fun k => { c := C.z.co k, r := C.rad.co k, ρ := fun x => C.rad.co k }) (spread r.out) (r.m * r.n)).p.lo
  have : NeZero r.m := .of_gt hm
  have : NeZero r.n := .of_gt hn
  obtain ⟨_, e, g⟩ := exists_mean ho (contraction H.hyp _ _ _ _ hc)
  --> w✝ : Mean;  e : ∀ (t : ℚ), (Mean.ℓ fun x => t) = ↑t
  --> g : ∀ (k : Fin 12), ((spread r.out).co k).Has (Jet.co (torus N.a r.m r.n) k)
  obtain ⟨E, u, D, w, t0, t1, hE, hu, hD, hw⟩ := H.hub.trials H.even
    (fun k => by rw [Jet.co_ofFn]; exact ⟨H.near k, (H.near k).trans (e _).ge⟩) g rfl Z0 T0 p0
  --> E u D w : ℝ;  t0 : KT.Trial r.m r.n 1 E u;  t1 : KT.Trial r.m r.n (-1) (E + D) w
  --> hE : (est (Jet.ofFn fun k => { c := C.z.co k, r := C.rad.co k, ρ := fun x => C.rad.co k }) (spread r.out) (r.m * r.n)).E.Has E
  --> hu : (est (Jet.ofFn fun k => { c := C.z.co k, r := C.rad.co k, ρ := fun x => C.rad.co k }) (spread r.out) (r.m * r.n)).v.Has u
  --> hD : (est (Jet.ofFn fun k => { c := C.z.co k, r := C.rad.co k, ρ := fun x => C.rad.co k }) (spread r.out) (r.m * r.n)).D.Has D
  --> hw : (est (Jet.ofFn fun k => { c := C.z.co k, r := C.rad.co k, ρ := fun x => C.rad.co k }) (spread r.out) (r.m * r.n)).w.Has w
  replace hL := neg_le_of_abs_le ((hD.sub (hw.mul (Ball.has_pt _))).2.trans (Mean.le hL))
  replace hH := le_of_abs_le ((hD.add (hu.mul (Ball.has_pt _))).2.trans (Mean.le hH))
  simp only [decide_eq_true_eq, ← Rat.cast_le (K := ℝ)] at hq
  push_cast at hq hL hH
  obtain ⟨h0, h1, h2, h3, h4, h5⟩ := hq
  --> h0 : ↑(est (Jet.ofFn fun k => { c := C.z.co k, r := C.rad.co k, ρ := fun x => C.rad.co k }) (spread r.out) (r.m * r.n)).E.hi - 1.7 ≤ -1.0217 * (↑r.m * ↑r.n)
  --> h1 : ↑(est (Jet.ofFn fun k => { c := C.z.co k, r := C.rad.co k, ρ := fun x => C.rad.co k }) (spread r.out) (r.m * r.n)).E.hi ≤ -1.0212 * (↑r.m * ↑r.n)
  --> h2 : ↑(est (Jet.ofFn fun k => { c := C.z.co k, r := C.rad.co k, ρ := fun x => C.rad.co k }) (spread r.out) (r.m * r.n)).v.hi ≤ 1e-7
  --> h3 : ↑(est (Jet.ofFn fun k => { c := C.z.co k, r := C.rad.co k, ρ := fun x => C.rad.co k }) (spread r.out) (r.m * r.n)).w.hi ≤ 1e-7
  --> h4 : 1.0851 ≤ ↑(est (Jet.ofFn fun k => { c := C.z.co k, r := C.rad.co k, ρ := fun x => C.rad.co k }) (spread r.out) (r.m * r.n)).D.lo
  --> h5 : ↑(est (Jet.ofFn fun k => { c := C.z.co k, r := C.rad.co k, ρ := fun x => C.rad.co k }) (spread r.out) (r.m * r.n)).D.hi ≤ 1.0853
  obtain ⟨lo, hi⟩ := KT.bracket hm hn t0 t1 ((KT.floor_crude hm hn).mono (by linarith only [hE.hi, h0]))
    (hE.hi.trans h1) (hu.hi.trans h2) (hw.hi.trans h3)
    (abs_le.2 ⟨by linarith only [hD.lo, h4], by linarith only [hD.hi, h5]⟩)
  --> lo : E + D - E - w / ↑KT.G1 - ↑(KT.err r.m r.n) ≤ value;  hi : value ≤ E + D - E + u / ↑KT.G0
  exact ⟨le_trans (by linear_combination hL) lo, hi.trans (by linear_combination hH)⟩

end Cert

end NET
end

section -- OONE.Spec
namespace CT

/-- Bounds on the Frobenius norms of the coefficients. -/
structure Frobs where
  (C row col : Jet ℚ)

structure Frobs.OK {h v x y : Type} [Fintype h] [Fintype v] [Fintype x] [Fintype y] (F : Frobs) (N : Net R h v x y) : Prop where
  C : JM Fr (.of N.C) (F.C.map (↑))
  row : JL (fun i : x × v × x => N.top i.1 i.2.1 i.2.2) (F.row.map (↑))
  col : JL (fun i : y × h × y => N.T.top i.1 i.2.1 i.2.2) (F.col.map (↑))

end CT
end

section -- OONE.Maj
/-! Majorants: split each index by a frame, and replace each block by its norm. -/
set_option maxHeartbeats 100000

namespace OONE

open CT MATH Finset Matrix
open scoped Kronecker

noncomputable section

variable {ι κ μ ν h α β γ : Type} [Fintype ι] [Fintype κ] [Fintype μ] [Fintype ν] [Fintype h] [Fintype α] [Fintype β] [Fintype γ]
  [DecidableEq ι] {T : Matrix ι ι ℝ} {S : ι → Prop} {t k : ℝ}

theorem schur {A : α → α → ℝ} {d : α → ℝ} (w : α → ℝ) (hw : ∀ i, 0 < w i) (hs : ∀ i j, A i j = A j i)
    (h : ∀ i, ∑ j, |A i j| * w j ≤ d i * w i) (x : α → ℝ) : ∑ i, ∑ j, A i j * (x i * x j) ≤ ∑ i, d i * x i ^ 2 := by
  let f (i j) := |A i j| * w j * (x i ^ 2 / w i)
  have h1 : ∑ i, ∑ j, f i j ≤ ∑ i, d i * x i ^ 2 := sum_le_sum fun i _ => by
    --> i : α;  x✝ : i ∈ univ  ⊢ ∑ j, f i j ≤ d i * x i ^ 2
    have := hw i
    --> this : 0 < w i
    grw [← Finset.sum_mul, h]; /-> ⊢ d i * w i * (x i ^ 2 / w i) ≤ d i * x i ^ 2 -/ exact le_of_eq (by field_simp)
  have h2 : ∑ i, ∑ j, A i j * (x i * x j) * 2 ≤ ∑ i, ∑ j, (f i j + f j i) := sum_le_sum fun i _ => sum_le_sum fun j _ => by
    --> i : α;  x✝¹ : i ∈ univ;  j : α;  x✝ : j ∈ univ  ⊢ A i j * (x i * x j) * 2 ≤ f i j + f j i
    have := hw i; have := hw j
    --> this✝ : 0 < w i;  this : 0 < w j
    simp only [f, hs j i]; field_simp
    --> ⊢ A i j * x i * x j * 2 * w j * w i ≤ |A i j| * (x i ^ 2 * w j ^ 2 + x j ^ 2 * w i ^ 2)
    linarith [mul_nonneg (sub_nonneg.2 (le_abs_self (A i j))) (sq_nonneg (x i * w j + x j * w i)),
      mul_nonneg (sub_nonneg.2 (neg_le_abs (A i j))) (sq_nonneg (x i * w j - x j * w i))]
  simp only [sum_add_distrib, ← Finset.sum_mul] at h2
  --> h2 : (∑ i, ∑ i_1, A i i_1 * (x i * x i_1)) * 2 ≤ ∑ x, ∑ x_1, f x x_1 + ∑ x, ∑ x_1, f x_1 x
  linarith [sum_comm (s := univ) (t := univ) (f := f)]

def Within (S : ι → Prop) (c : ι → ℝ) : Prop := ∀ j, ¬ S j → c j = 0

structure Closed (S : ι → Prop) (T : Matrix ι ι ℝ) : Prop where
  symm : T.IsSymm
  zero (i j) : ¬ S i → S j → T i j = 0

theorem Closed.sq_le (H : Closed S T) (ht : 0 < t) {P c : ι → ℝ} {τ δ : ℝ}
    (h : ∀ c, Within S c → |c ᵥ* T ⬝ᵥ c - τ * (P ⬝ᵥ c) ^ 2| ≤ t * (c ⬝ᵥ c) + δ * (P ⬝ᵥ c) ^ 2) (hc : Within S c)
    (g : (δ + τ) * ((P ᵥ* T + t • P) ⬝ᵥ c) ^ 2 + (δ - τ) * ((P ᵥ* T + -t • P) ⬝ᵥ c) ^ 2 ≤ 0) :
    ∑ i, (∑ j, T i j * c j) ^ 2 ≤ t ^ 2 * ∑ j, c j ^ 2 := by
  have this (t : ℝ) := abs_le.1 <| h (c ᵥ* T + t • c) fun i hi => by
    --> ht : 0 < t✝
    --> h : ∀ (c : ι → ℝ), Within S c → |c ᵥ* T ⬝ᵥ c - τ * (P ⬝ᵥ c) ^ 2| ≤ t✝ * c ⬝ᵥ c + δ * (P ⬝ᵥ c) ^ 2
    --> g : (δ + τ) * ((P ᵥ* T + t✝ • P) ⬝ᵥ c) ^ 2 + (δ - τ) * ((P ᵥ* T + -t✝ • P) ⬝ᵥ c) ^ 2 ≤ 0;  i : ι
    --> hi : ¬S i  ⊢ (c ᵥ* T + t • c) i = 0
    simpa [hc i hi, vecMul, dotProduct] using sum_eq_zero (s := univ) fun j _ =>
      mul_eq_zero.2 ((em' (S j)).imp (hc j) (H.1.apply i j ▸ H.2 i j hi))
  --> this : ∀ (t_1 : ℝ), -(t * (c ᵥ* T + t_1 • c) ⬝ᵥ (c ᵥ* T + t_1 • c) + δ * (P ⬝ᵥ (c ᵥ* T + t_1 • c)) ^ 2) ≤ (c ᵥ* T + t_1 • c) ᵥ* T ⬝ᵥ (c ᵥ* T + t_1 • c) - τ * (P ⬝ᵥ (c ᵥ* T + t_1 • c)) ^ 2 ∧ (c ᵥ* T + t_1 • c) ᵥ* T ⬝ᵥ (c ᵥ* T + t_1 • c) - τ * (P ⬝ᵥ (c ᵥ* T + t_1 • c)) ^ 2 ≤ t * (c ᵥ* T + t_1 • c) ⬝ᵥ (c ᵥ* T + t_1 • c) + δ * (P ⬝ᵥ (c ᵥ* T + t_1 • c)) ^ 2
  have a := (this t).2; have b := (this (-t)).1
  --> a : (c ᵥ* T + t • c) ᵥ* T ⬝ᵥ (c ᵥ* T + t • c) - τ * (P ⬝ᵥ (c ᵥ* T + t • c)) ^ 2 ≤ t * (c ᵥ* T + t • c) ⬝ᵥ (c ᵥ* T + t • c) + δ * (P ⬝ᵥ (c ᵥ* T + t • c)) ^ 2
  --> b : -(t * (c ᵥ* T + -t • c) ⬝ᵥ (c ᵥ* T + -t • c) + δ * (P ⬝ᵥ (c ᵥ* T + -t • c)) ^ 2) ≤ (c ᵥ* T + -t • c) ᵥ* T ⬝ᵥ (c ᵥ* T + -t • c) - τ * (P ⬝ᵥ (c ᵥ* T + -t • c)) ^ 2
  simp only [add_vecMul, smul_vecMul, add_dotProduct, dotProduct_add, smul_dotProduct, dotProduct_smul, smul_eq_mul,
    symm_dot H.1] at a b g
  --> a : c ᵥ* T ᵥ* T ᵥ* T ⬝ᵥ c + t * c ᵥ* T ᵥ* T ⬝ᵥ c + t * (c ᵥ* T ᵥ* T ⬝ᵥ c + t * c ᵥ* T ⬝ᵥ c) - τ * (P ᵥ* T ⬝ᵥ c + t * P ⬝ᵥ c) ^ 2 ≤ t * (c ᵥ* T ᵥ* T ⬝ᵥ c + t * c ᵥ* T ⬝ᵥ c + t * (c ᵥ* T ⬝ᵥ c + t * c ⬝ᵥ c)) + δ * (P ᵥ* T ⬝ᵥ c + t * P ⬝ᵥ c) ^ 2
  --> b : -(t * (c ᵥ* T ᵥ* T ⬝ᵥ c + -t * c ᵥ* T ⬝ᵥ c + -t * (c ᵥ* T ⬝ᵥ c + -t * c ⬝ᵥ c)) + δ * (P ᵥ* T ⬝ᵥ c + -t * P ⬝ᵥ c) ^ 2) ≤ c ᵥ* T ᵥ* T ᵥ* T ⬝ᵥ c + -t * c ᵥ* T ᵥ* T ⬝ᵥ c + -t * (c ᵥ* T ᵥ* T ⬝ᵥ c + -t * c ᵥ* T ⬝ᵥ c) - τ * (P ᵥ* T ⬝ᵥ c + -t * P ⬝ᵥ c) ^ 2
  --> g : (δ + τ) * (P ᵥ* T ⬝ᵥ c + t * P ⬝ᵥ c) ^ 2 + (δ - τ) * (P ᵥ* T ⬝ᵥ c + -t * P ⬝ᵥ c) ^ 2 ≤ 0
  suffices T *ᵥ c ⬝ᵥ T *ᵥ c ≤ t ^ 2 * (c ⬝ᵥ c) by simpa only [sq] using! this
  rw [symm_mulVec H.1, symm_dot H.1]
  --> ⊢ c ᵥ* T ᵥ* T ⬝ᵥ c ≤ t ^ 2 * c ⬝ᵥ c
  exact le_of_mul_le_mul_left (by linarith) ht

def Spike (S : ι → Prop) (T : Matrix ι ι ℝ) (t k : ℝ) : Prop := ∃ P τ, (∀ c, (P ⬝ᵥ c) ^ 2 ≤ c ⬝ᵥ c) ∧
  ∀ c, Within S c → |c ᵥ* T ⬝ᵥ c - τ * (P ⬝ᵥ c) ^ 2| ≤ t * (c ⬝ᵥ c) + (k - t) * (P ⬝ᵥ c) ^ 2

theorem Spike.second (G : Spike S T t k) (H : Closed S T) (ht : 0 < t) :
    (k ≤ t → Second S T t) ∧ (t ≤ 0.9 ∧ 2 * k ≤ 0.9 + t → Second' S T t) := by
  obtain ⟨P, τ, h1, h2⟩ := G
  --> P : ι → ℝ;  τ : ℝ;  h1 : ∀ (c : ι → ℝ), (P ⬝ᵥ c) ^ 2 ≤ c ⬝ᵥ c
  --> h2 : ∀ (c : ι → ℝ), Within S c → |c ᵥ* T ⬝ᵥ c - τ * (P ⬝ᵥ c) ^ 2| ≤ t * c ⬝ᵥ c + (k - t) * (P ⬝ᵥ c) ^ 2
  have : k - t ≤ τ ∨ k - t ≤ -τ → Second S T t := by
    rintro (h | h)
    --> h : k - t ≤ τ
    on_goal 1 => refine ⟨ht.le, P ᵥ* T + t • P, ?_⟩
    on_goal 2 => refine ⟨ht.le, P ᵥ* T + -t • P, ?_⟩
    --> ⊢ ∀ (c : ι → ℝ), (∀ (j : ι), ¬S j → c j = 0) → ∑ j, (P ᵥ* T + t • P) j * c j = 0 → ∑ i, (∑ j, T i j * c j) ^ 2 ≤ t ^ 2 * ∑ j, c j ^ 2
    all_goals
      refine fun c hc (e : _ ⬝ᵥ c = 0) => H.sq_le ht h2 hc ?_
      simp only [e, zero_pow two_ne_zero, mul_zero, zero_add, add_zero]
      exact mul_nonpos_of_nonpos_of_nonneg (by linarith) (sq_nonneg _)
  refine ⟨fun h => this (le_abs.1 (by linarith [abs_nonneg τ])), fun h c hc e => this (.inl (not_lt.1 fun g => ?_))⟩
  --> h : t ≤ 0.9 ∧ 2 * k ≤ 0.9 + t;  c : ι → ℝ;  hc : ∀ (j : ι), ¬S j → c j = 0
  --> e : 0.9 * c ⬝ᵥ c < c ᵥ* T ⬝ᵥ c;  g : τ < k - t  ⊢ False
  linarith [le_of_abs_le (h2 c hc), mul_le_mul (show τ + k - t ≤ 0.9 - t by linarith [h.2]) (h1 c) (sq_nonneg _) (sub_nonneg.2 h.1)]

structure Test (p : ι → ℕ) (T : Matrix ι ι ℝ) (θ : ℕ → ℝ) (k : ℝ) : Prop where
  spike {S : ι → Prop} {t : ℝ} : θ 0 ≤ t → (θ 1 ≤ t ∨ ∀ j, S j → p j % 2 = 0) → Spike S T t k
  op {t : ℝ} : T.IsSymm → 0 < t → (∀ n < 3, θ n ≤ t) → Op (fun i j => T i j) t

def tl (X : ι → h → κ → ℝ) : Matrix (ι × h) κ ℝ := .of fun i j => X i.1 i.2 j

def Split (N : α → Matrix ι ι ℝ) := ∑ a, (N a)ᵀ * N a = 1

def Maj (w : Kind) (N : α → Matrix ι ι ℝ) (L : γ → Matrix h h ℝ) (X : ι → h → ι → ℝ) (B : α → γ → α → ℝ) : Prop :=
  ∀ a c b, Nm w (N a ⊗ₖ L c * tl X * (N b)ᵀ) (B a c b)

def Q (T : ι → κ → μ → ν → ℝ) (A : Matrix ι ι ℝ) (B : Matrix κ κ ℝ) (C : Matrix μ μ ℝ) (D : Matrix ν ν ℝ) : ℝ :=
  ∑ i, ∑ j, ∑ k, ∑ l, ∑ I, ∑ J, ∑ K, ∑ L, A i I * B j J * C k K * D l L * (T i j k l * T I J K L)

def Maj4 (N : α → Matrix ι ι ℝ) (K : β → Matrix κ κ ℝ) (L : γ → Matrix h h ℝ) (a : ι → κ → h → κ → ℝ) (B : α → β → γ → β → ℝ) : Prop :=
  ∀ l u r d, 0 ≤ B l u r d ∧ Q a ((N l)ᵀ * N l) ((K u)ᵀ * K u) ((L r)ᵀ * L r) ((K d)ᵀ * K d) ≤ B l u r d ^ 2

theorem opn_equiv {A : Matrix ν κ ℝ} {B : Matrix μ κ ℝ} (e : μ ≃ ν) (H : Opn A t) (h : ∀ i j, B i j = A (e i) j) : Opn B t :=
  op_iff.1 ((op_iff.2 H).imp_right fun g c => by simpa only [h, ← e.sum_comp] using g c)

variable [DecidableEq κ] [DecidableEq h] {N : α → Matrix ι ι ℝ} {K : β → Matrix κ κ ℝ} {L : γ → Matrix h h ℝ}
  {p : ι → ℕ} {q : α → ℕ} {v : α}

theorem Split.out (H : Split N) : ∑ a, (N a)ᵀ * N a = 1 := H

theorem Split.prod (H : Split N) (G : Split K) : Split fun a : α × β => N a.1 ⊗ₖ K a.2 := by
  simp only [Split, ← one_kronecker_one, ← H.out, ← G.out, ← kroneckerMap_transpose, ← mul_kronecker_mul]
  --> ⊢ ∑ x, kroneckerMap (fun x1 x2 => x1 * x2) ((N x.1)ᵀ * N x.1) ((K x.2)ᵀ * K x.2) = kroneckerMap (fun x1 x2 => x1 * x2) (∑ a, (N a)ᵀ * N a) (∑ a, (K a)ᵀ * K a)
  ext; /-> i✝ j✝ : ι × κ  ⊢ (∑ x, …) i✝ j✝ = kroneckerMap (fun x1 x2 => x1 * x2) (∑ a, (N a)ᵀ * N a) (∑ a, (K a)ᵀ * K a) i✝ j✝ -/ einsum [kroneckerMap_apply, Matrix.sum_apply]

theorem Split.dot (H : Split N) (x y) : x ⬝ᵥ y = ∑ a, N a *ᵥ x ⬝ᵥ N a *ᵥ y := by
  nth_rw 1 [← one_mulVec y, ← H]; /-> ⊢ x ⬝ᵥ (∑ a, (N a)ᵀ * N a) *ᵥ y = ∑ a, N a *ᵥ x ⬝ᵥ N a *ᵥ y -/ einsum [Matrix.sum_apply]

theorem Split.opn (H : Split N) (a) : Opn (N a) 1 := opn_iff.2 ⟨zero_le_one, fun c => by
  --> ⊢ N a *ᵥ c ⬝ᵥ N a *ᵥ c ≤ 1 ^ 2 * c ⬝ᵥ c
  simpa [← H.dot] using single_le_sum (fun a _ => dot_self_nonneg (N a *ᵥ c)) (mem_univ a)⟩

structure Frame (p : ι → ℕ) (q : α → ℕ) (v : α) (N : α → Matrix ι ι ℝ) : Prop where
  sum : Split N
  vac : ∃ P, (N v)ᵀ * N v = vecMulVec P P
  par (a i j) : N a i j ≠ 0 → p j ≡ q a [MOD 2]

theorem Frame.prod {p' q' v'} (F : Frame p q v N) (G : Frame p' q' v' K) :
    Frame (fun i => p i.1 + p' i.2) (fun a => q a.1 + q' a.2) (v, v') fun a => N a.1 ⊗ₖ K a.2 := by
  obtain ⟨P, h⟩ := F.vac
  --> P : ι → ℝ;  h : (N v)ᵀ * N v = vecMulVec P P
  obtain ⟨P', g⟩ := G.vac
  --> P' : κ → ℝ;  g : (K v')ᵀ * K v' = vecMulVec P' P'
  refine ⟨F.1.prod G.1, ⟨fun i => P i.1 * P' i.2, ?_⟩, fun _ _ _ h => (F.par _ _ _ (left_ne_zero_of_mul h)).add (G.par _ _ _ (right_ne_zero_of_mul h))⟩
  --> ⊢ (kroneckerMap (fun x1 x2 => x1 * x2) (N (v, v').1) (K (v, v').2))ᵀ * kroneckerMap (fun x1 x2 => x1 * x2) (N (v, v').1) (K (v, v').2) = vecMulVec (fun i => P i.1 * P' i.2) fun i => P i.1 * P' i.2
  simp only [← kroneckerMap_transpose, ← mul_kronecker_mul, h, g]
  --> ⊢ kroneckerMap (fun x1 x2 => x1 * x2) (vecMulVec P P) (vecMulVec P' P') = …
  ext; /-> i✝ j✝ : ι × κ  ⊢ kroneckerMap (fun x1 x2 => x1 * x2) (vecMulVec P P) (vecMulVec P' P') i✝ j✝ = vecMulVec (fun i => P i.1 * P' i.2) (fun i => P i.1 * P' i.2) i✝ j✝ -/ einsum [kroneckerMap_apply]

theorem Frame.comp (F : Frame p q v N) (e : β ≃ α) {v'} (h : e v' = v) : Frame p (q ∘ e) v' (N ∘ e) :=
  ⟨(e.sum_comp _).trans F.sum, by subst h; exact F.vac, (F.par <| e ·)⟩

theorem Frame.test [DecidableEq α] (F : Frame p q v N) {B : α → α → ℝ} {θ : ℕ → ℝ} (hT : ∀ a b, Opn (N a * T * (N b)ᵀ) (B a b))
    (hB : ∀ x : α → ℝ, ∑ a, ∑ b, B a b * (x a * x b) ≤ ∑ a, θ (if a = v then 2 else q a % 2) * x a ^ 2) :
    Test p T θ (θ 2 - B v v) := by
  obtain ⟨P, hP⟩ := F.vac
  --> P : ι → ℝ;  hP : (N v)ᵀ * N v = vecMulVec P P
  choose x _ h1 h2 using fun c a => exists_len (N a *ᵥ c)
  --> x : (ι → ℝ) → α → ℝ;  h✝ : ∀ (c : ι → ℝ) (a : α), 0 ≤ x c a
  --> h1 : ∀ (c : ι → ℝ) (a : α), N a *ᵥ c ⬝ᵥ N a *ᵥ c = x c a ^ 2
  --> h2 : ∀ (c : ι → ℝ) (a : α), Len (N a *ᵥ c) (x c a)
  let f (c : ι → ℝ) (a : α × α) := c ᵥ* ((N a.1)ᵀ * N a.1 * T * ((N a.2)ᵀ * N a.2)) ⬝ᵥ c
  have h3 (c a) : |f c a| ≤ B a.1 a.2 * (x c a.1 * x c a.2) := by
    convert (h2 c a.1).dot ((hT a.1 a.2).2 (h2 c a.2)) using 1
    --> ⊢ |f c a| = |N a.1 *ᵥ c ⬝ᵥ (N a.1 * T * (N a.2)ᵀ) *ᵥ N a.2 *ᵥ c|
    exacts [congrArg _ (by einsum [f]), by ring]
  have h4 (c) : ∑ a, f c a = c ᵥ* T ⬝ᵥ c := by
    simp only [f, Fintype.sum_prod_type, ← sum_dotProduct, ← vecMul_sum, ← Finset.mul_sum, ← Finset.sum_mul, F.sum.out, one_mul, mul_one]
  have h5 (c) : c ⬝ᵥ c = ∑ a, x c a ^ 2 := by simp only [← h1, ← F.sum.dot]
  have h6 (c) : (P ⬝ᵥ c) ^ 2 = x c v ^ 2 := .trans (by einsum [sq]) (congr($hP.symm *ᵥ c ⬝ᵥ c).trans (by einsum [← h1]))
  refine ⟨fun {S t} a b => ⟨P, P ᵥ* T ⬝ᵥ P, fun c => h5 c ▸ h6 c ▸ single_le_sum (fun _ _ => sq_nonneg _) (mem_univ v), fun c hc => ?_⟩,
    fun {t} hs ht g => ⟨ht.le, fun c => Closed.sq_le (S := fun _ => True) (P := 0) (τ := 0) (δ := 0) ⟨hs, by simp⟩ ht (fun c _ => ?_) (by simp [Within]) (by simp)⟩⟩
  --> S : ι → Prop;  t : ℝ;  a : θ 0 ≤ t;  b : θ 1 ≤ t ∨ ∀ (j : ι), S j → p j % 2 = 0;  c : ι → ℝ
  --> hc : Within S c
  --> ⊢ |c ᵥ* T ⬝ᵥ c - P ᵥ* T ⬝ᵥ P * (P ⬝ᵥ c) ^ 2| ≤ t * c ⬝ᵥ c + (θ 2 - B v v - t) * (P ⬝ᵥ c) ^ 2
  · have g1 := (abs_sum_le_sum_abs _ (univ.erase (v, v))).trans (sum_le_sum fun a _ => h3 c a)
    --> g1 : |∑ i ∈ univ.erase (v, v), f c i| ≤ ∑ i ∈ univ.erase (v, v), B i.1 i.2 * (x c i.1 * x c i.2)
    have g2 : ∑ a ∈ univ.erase v, θ (if a = v then 2 else q a % 2) * x c a ^ 2 ≤ ∑ a ∈ univ.erase v, t * x c a ^ 2 := sum_le_sum fun i h => by
      --> i : α;  h : i ∈ univ.erase v  ⊢ θ (if i = v then 2 else q i % 2) * x c i ^ 2 ≤ t * x c i ^ 2
      rw [if_neg (ne_of_mem_erase h)]
      --> ⊢ θ (q i % 2) * x c i ^ 2 ≤ t * x c i ^ 2
      rcases (q i).mod_two_eq_zero_or_one with e | e
      --> e : q i % 2 = 0
      · grw [e, a]
      --> e : q i % 2 = 1
      rcases b with b | b
      --> b : θ 1 ≤ t
      · grw [e, b]
      --> b : ∀ (j : ι), S j → p j % 2 = 0
      have : N i *ᵥ c = 0 := funext fun l => sum_eq_zero fun j _ => mul_eq_zero.2 <| or_iff_not_imp_left.2 fun h =>
        hc j fun g => zero_ne_one ((b j g).symm.trans (Eq.trans (F.par i l j h) e))
      simp [← h1, this]
    have g3 : f c (v, v) = (P ᵥ* T ⬝ᵥ P) * (P ⬝ᵥ c) ^ 2 := by simp only [f, hP]; /-> ⊢ c ᵥ* (vecMulVec P P * T * vecMulVec P P) ⬝ᵥ c = P ᵥ* T ⬝ᵥ P * (P ⬝ᵥ c) ^ 2 -/ einsum [sq]
    simp only [sum_erase_eq_sub (mem_univ _), h4, g3, if_true, ← Finset.mul_sum, ← h5] at g1 g2
    --> g1 : |c ᵥ* T ⬝ᵥ c - P ᵥ* T ⬝ᵥ P * (P ⬝ᵥ c) ^ 2| ≤ ∑ i, B i.1 i.2 * (x c i.1 * x c i.2) - B v v * (x c v * x c v)
    --> g2 : ∑ a, θ (if a = v then 2 else q a % 2) * x c a ^ 2 - θ 2 * x c v ^ 2 ≤ t * c ⬝ᵥ c - t * x c v ^ 2
    rw [Fintype.sum_prod_type] at g1
    --> g1 : … ≤ ∑ x_1, ∑ y, B (x_1, y).1 (x_1, y).2 * (x c (x_1, y).1 * x c (x_1, y).2) - B v v * (x c v * x c v)
    linear_combination g1 + g2 + hB (x c) - (θ 2 - B v v - t) * h6 c
  --> t : ℝ;  hs : T.IsSymm;  ht : 0 < t;  g : ∀ n < 3, θ n ≤ t;  c : ι → ℝ;  x✝ : Within (fun x => True) c
  --> ⊢ |c ᵥ* T ⬝ᵥ c - 0 * (0 ⬝ᵥ c) ^ 2| ≤ t * c ⬝ᵥ c + 0 * (0 ⬝ᵥ c) ^ 2
  · grw [zero_mul, sub_zero, add_zero, ← h4, abs_sum_le_sum_abs, sum_le_sum fun a _ => h3 c a, Fintype.sum_prod_type, h5, Finset.mul_sum]
    --> ⊢ ∑ x_1, ∑ y, B (x_1, y).1 (x_1, y).2 * (x c (x_1, y).1 * x c (x_1, y).2) ≤ ∑ i, t * x c i ^ 2
    exact (hB _).trans (sum_le_sum fun a _ => by grw [g]; /-> a : α;  x✝ : a ∈ univ  ⊢ (if a = v then 2 else q a % 2) < 3 -/ split_ifs <;> omega)

def cat (A : Matrix (μ × h) ι ℝ) (B : Matrix ν (h × κ) ℝ) : Matrix (μ × ν) (ι × κ) ℝ := .of fun g k => ∑ l, A (g.1, l) k.1 * B g.2 (l, k.2)

theorem opn_cat {A : Matrix (μ × h) ι ℝ} {B : Matrix ν (h × κ) ℝ} (a : Opn A k) (b : Opn B t) : Opn (cat A B) (k * t) := by
  refine ⟨mul_nonneg a.1 b.1, fun c r hc => ?_⟩
  --> c : ι × κ → ℝ;  r : ℝ;  hc : Len c r  ⊢ Len (cat A B *ᵥ c) (k * t * r)
  have : Fr (.of fun g (l : h × κ) => ∑ i, A (g, l.1) i * c (i, l.2)) _ :=
    fr_eq (a.mul_fr (B := .of fun i j => c (i, j)) (fr_iff.2 hc)) (by einsum [])
  --> this : Fr (of fun g l => ∑ i, A (g, l.1) i * c (i, l.2)) (k * r)
  convert fr_iff.1 (this.mul_opn b.transpose) using 1
  --> ⊢ cat A B *ᵥ c = fun p => ((of fun g l => ∑ i, A (g, l.1) i * c (i, l.2)) * Bᵀ) p.1 p.2
  exacts [by ext; einsum [cat], by ring]

theorem maj_cat (hL : Split L) (A : Matrix (μ × h) ι ℝ) (B : Matrix ν (h × κ) ℝ) (P : Matrix μ μ ℝ) (P' : Matrix ν ν ℝ)
    (U : Matrix ι ι ℝ) (U' : Matrix κ κ ℝ) {s t : γ → ℝ} (a : ∀ c, Opn (P ⊗ₖ L c * A * Uᵀ) (s c))
    (b : ∀ c, Opn (P' * B * (L c ⊗ₖ U')ᵀ) (t c)) : Opn (P ⊗ₖ P' * cat A B * (U ⊗ₖ U')ᵀ) (∑ c, s c * t c) := by
  have : cat A B = .of fun g k => ∑ l, ∑ m, A (g.1, l) k.1 * (∑ c, (L c)ᵀ * L c) l m * B g.2 (m, k.2) := by simp [hL.out, cat, one_apply]
  convert Gauge.sum (S := univ) fun c _ => opn_cat (a c) (b c)
  --> ⊢ … * … = ∑ p, cat (kroneckerMap (fun x1 x2 => x1 * x2) P (L p) * A * Uᵀ) (P' * B * (kroneckerMap (fun x1 x2 => x1 * x2) (L p) U')ᵀ)
  rw [this]; ext; /-> i✝ : μ × ν;  j✝ : ι × κ  ⊢ ((… * of fun g k => ∑ l, ∑ m, A (g.1, l) k.1 * (∑ c, (L c)ᵀ * L c) l m * B g.2 (m, k.2)) * …) i✝ j✝ = (∑ p, …) i✝ j✝ -/ einsum [cat, kroneckerMap_apply, Matrix.sum_apply]

variable {X : ι → h → ι → ℝ} {B : α → γ → α → ℝ} {a : h → κ → h → κ → ℝ} {A : γ → β → γ → β → ℝ}

theorem Maj.chan (H : Maj .op N L X B) (hL : Split L) (s : Sym3 X) (s' : Sym3 B) (g k : α × α) :
    Opn (N g.1 ⊗ₖ N g.2 * chan X * (N k.1 ⊗ₖ N k.2)ᵀ) (chan B g k) := by
  refine maj_cat hL (tl X) (.of fun i j => X i j.1 j.2) _ _ _ _ (H _ · _) fun c => ?_
  --> c : γ
  --> ⊢ Opn ((N g.2 * of fun i j => X i j.1 j.2) * (kroneckerMap (fun x1 x2 => x1 * x2) (L c) (N k.2))ᵀ) (B g.2 c k.2)
  rw [s', ← transpose_transpose (N _ * _ * _)]
  --> ⊢ Opn …ᵀᵀ (B k.2 c g.2)
  refine (opn_equiv (.prodComm ..) (H k.2 c g.2) fun _ _ => ?_).transpose
  --> x✝¹ : h × ι;  x✝ : ι
  --> ⊢ … x✝¹ x✝ = (kroneckerMap (fun x1 x2 => x1 * x2) (N k.2) (L c) * tl X * (N g.2)ᵀ) ((Equiv.prodComm h ι) x✝¹) x✝
  rw [show tl X = .of fun i j => X j i.2 i.1 from Matrix.ext fun _ _ => s ..]
  --> ⊢ … = ((… * of fun i j => X j i.2 i.1) * (N g.2)ᵀ) ((Equiv.prodComm h ι) x✝¹) x✝
  einsum [kroneckerMap_apply, Equiv.prodComm_apply, Prod.swap]

theorem Maj.grow (H : Maj .op N L X B) (G : Maj4 L K L a A) (hL : Split L) :
    Maj .op (fun g => N g.1 ⊗ₖ K g.2) L (grow X a) (grow B A) := fun g r k => by
  --> ⊢ Nm Kind.op (kroneckerMap (fun x1 x2 => x1 * x2) ((fun g => kroneckerMap (fun x1 x2 => x1 * x2) (N g.1) (K g.2)) g) (L r) * tl (CT.grow X a) * ((fun g => kroneckerMap (fun x1 x2 => x1 * x2) (N g.1) (K g.2)) k)ᵀ) (CT.grow B A g r k)
  refine opn_equiv (.prodAssoc ..) (maj_cat hL (tl X) (.of fun i j => a j.1 i.1 i.2 j.2) _ (K g.2 ⊗ₖ L r) _ (K k.2) (H g.1 · k.1)
    fun l => Fr.opn ((G l g.2 r k.2).imp_right (le_of_eq_of_le ?_))) fun _ _ => ?_
  --> l : γ
  --> ⊢ ∑ i, ∑ j, ((kroneckerMap (fun x1 x2 => x1 * x2) (K g.2) (L r) * of fun i j => a j.1 i.1 i.2 j.2) * (kroneckerMap (fun x1 x2 => x1 * x2) (L l) (K k.2))ᵀ) i j ^ 2 = Q a ((L l)ᵀ * L l) ((K g.2)ᵀ * K g.2) ((L r)ᵀ * L r) ((K k.2)ᵀ * K k.2)
  all_goals einsum [kroneckerMap_apply, Q, sq, tl, cat, CT.grow, Equiv.prodAssoc_apply]

def pile (a : h → κ → h → κ → ℝ) (l : h × h) (c : κ × κ) (r : h × h) := stack a a l c.1 r c.2

theorem Maj4.pile (G : Maj4 L K L a A) (hK : Split K) :
    Maj .op (fun g => L g.1 ⊗ₖ L g.2) (fun g => K g.1 ⊗ₖ K g.2) (pile a) (pile A) := fun g c k => by
  --> ⊢ Nm Kind.op (kroneckerMap (fun x1 x2 => x1 * x2) ((fun g => kroneckerMap (fun x1 x2 => x1 * x2) (L g.1) (L g.2)) g) ((fun g => kroneckerMap (fun x1 x2 => x1 * x2) (K g.1) (K g.2)) c) * tl (OONE.pile a) * ((fun g => kroneckerMap (fun x1 x2 => x1 * x2) (L g.1) (L g.2)) k)ᵀ) (OONE.pile A g c k)
  refine opn_equiv (.prodProdProdComm ..) (maj_cat hK (.of fun i j => a i.1.1 i.1.2 j i.2) (.of fun i j => a i.1 j.1 j.2 i.2)
    (L g.1 ⊗ₖ K c.1) (L g.2 ⊗ₖ K c.2) (L k.1) (L k.2) (fun l => Fr.opn ((G g.1 c.1 k.1 l).imp_right (le_of_eq_of_le ?_)))
    fun l => Fr.opn ((G g.2 l k.2 c.2).imp_right (le_of_eq_of_le ?_))) fun _ _ => ?_
  --> l : β
  --> ⊢ ∑ i, ∑ j, ((kroneckerMap (fun x1 x2 => x1 * x2) (kroneckerMap (fun x1 x2 => x1 * x2) (L g.1) (K c.1)) (K l) * of fun i j => a i.1.1 i.1.2 j i.2) * (L k.1)ᵀ) i j ^ 2 = Q a ((L g.1)ᵀ * L g.1) ((K c.1)ᵀ * K c.1) ((L k.1)ᵀ * L k.1) ((K l)ᵀ * K l)
  all_goals einsum [kroneckerMap_apply, Q, sq, tl, cat, OONE.pile, stack, Equiv.prodProdProdComm_apply]

end

end OONE
end

section -- OONE.Cyl
/-! The Schatten 4-norm of a first derivative of a row is a cylinder, whose horizontal bonds remember whether the derivative has been taken. -/
set_option maxHeartbeats 200000
set_option synthInstance.maxSize 2000

namespace OONE

open CT MATH Finset Matrix
open scoped Kronecker

noncomputable section

variable {ι κ μ h v α β γ : Type} [Fintype ι] [Fintype κ] [Fintype μ] [Fintype h] [Fintype v] [Fintype α] [Fintype β] [Fintype γ]
  [DecidableEq ι] [DecidableEq κ] [DecidableEq h] [DecidableEq v] {N : α → Matrix ι ι ℝ} {K : β → Matrix v v ℝ} {L : γ → Matrix h h ℝ} {n : ℕ} {k : Fin 12}

def Blk (N : α → Matrix ι ι ℝ) (K : β → Matrix v v ℝ) (A : Matrix ι v ℝ) (B : α → β → ℝ) := ∀ a b, Fr (N a * A * (K b)ᵀ) (B a b)
def kr (N : α → Matrix ι ι ℝ) (K : β → Matrix v v ℝ) (a : α × β) := N a.1 ⊗ₖ K a.2
def kr4 (N : α → Matrix ι ι ℝ) := kr (kr N N) (kr N N)

theorem Blk.mul {A B A' B'} (hK : Split K) (f : Blk N K A A') (g : Blk K L B B') : Blk N L (A * B) fun a c => ∑ b, A' a b * B' b c := fun a c => by
  --> ⊢ Fr (N a * (A * B) * (L c)ᵀ) ((fun a c => ∑ b, A' a b * B' b c) a c)
  convert Gauge.sum (S := univ) fun b _ => (f a b).mul_opn (g b c).opn
  --> ⊢ N a * (A * B) * (L c)ᵀ = ∑ p, N a * A * (K p)ᵀ * (K p * B * (L c)ᵀ)
  nth_rw 1 [← A.mul_one, ← hK]; ext; /-> i✝ : ι;  j✝ : h  ⊢ (N a * ((A * ∑ a, (K a)ᵀ * K a) * B) * (L c)ᵀ) i✝ j✝ = (∑ p, N a * A * (K p)ᵀ * (K p * B * (L c)ᵀ)) i✝ j✝ -/ einsum [Matrix.sum_apply]

theorem Blk.vecMul {A B x} {X : α → ℝ} (H : Blk N K A B) (hN : Split N) (g : ∀ a, Len (N a *ᵥ x) (X a)) (b) : Len (K b *ᵥ (x ᵥ* A)) (∑ a, X a * B a b) := by
  convert Gauge.sum (S := univ) fun a _ => (g a).vecMul (H a b).opn
  --> ⊢ K b *ᵥ x ᵥ* A = ∑ p, (N p *ᵥ x) ᵥ* (N p * A * (K b)ᵀ)
  nth_rw 1 [← A.one_mul, ← hN]; ext; /-> x✝ : v  ⊢ (K b *ᵥ x ᵥ* ((∑ a, (N a)ᵀ * N a) * A)) x✝ = (∑ p, (N p *ᵥ x) ᵥ* (N p * A * (K b)ᵀ)) x✝ -/ einsum [Matrix.sum_apply, Finset.sum_apply]

def two (a b : ι → v → h → v → ℝ) (l : ι × ι) (u : v) (r : h × h) (d : v) := ∑ m, a l.1 u r.1 m * b l.2 m r.2 d
def rng (a b : ι → v → h → v → ℝ) : Matrix (ι × ι) (h × h) ℝ := .of fun l r => ∑ u : v × v, a l.1 u.1 r.1 u.2 * b l.2 u.2 r.2 u.1
def four (a : ι → v → h → v → ℝ) := rng (two a a) (two a a)

theorem Maj4.two {a b A B} (hK : Split K) (f : Maj4 N K L a A) (g : Maj4 N K L b B) : Maj4 (kr N N) K (kr L L) (two a b) (two A B) := fun l u r d => by
  --> ⊢ 0 ≤ OONE.two A B l u r d ∧ Q (OONE.two a b) ((kr N N l)ᵀ * kr N N l) ((K u)ᵀ * K u) ((kr L L r)ᵀ * kr L L r) ((K d)ᵀ * K d) ≤ OONE.two A B l u r d ^ 2
  refine (Blk.mul (N := kr N (kr K L)) (L := kr N (kr L K)) (A := .of fun i => a i.1 i.2.1 i.2.2) (B := .of fun m i => b i.1 m i.2.1 i.2.2) hK
    (fun i m => (f i.1 i.2.1 i.2.2 m).imp_right (le_of_eq_of_le ?_)) (fun m i => (g i.1 m i.2.1 i.2.2).imp_right (le_of_eq_of_le ?_))
    (l.1, u, r.1) (l.2, r.2, d)).imp_right (le_of_eq_of_le ?_)
  --> i : α × β × γ;  m : β
  --> ⊢ ∑ i_1, ∑ j, ((kr N (kr K L) i * of fun i => a i.1 i.2.1 i.2.2) * (K m)ᵀ) i_1 j ^ 2 = Q a ((N i.1)ᵀ * N i.1) ((K i.2.1)ᵀ * K i.2.1) ((L i.2.2)ᵀ * L i.2.2) ((K m)ᵀ * K m)
  all_goals einsum [kr, kroneckerMap_apply, Q, sq, OONE.two]

theorem Maj4.rng {a b A B} (hK : Split K) (f : Maj4 N K L a A) (g : Maj4 N K L b B) : Blk (kr N N) (kr L L) (rng a b) (rng A B) := fun l r => by
  --> ⊢ Fr (kr N N l * OONE.rng a b * (kr L L r)ᵀ) (OONE.rng A B l r)
  refine fr_eq (Blk.mul (N := kr N L) (L := kr N L) (A := .of fun i u => a i.1 u.1 i.2 u.2) (B := .of fun u i => b i.1 u.2 i.2 u.1) (hK.prod hK)
    (fun i u => (f i.1 u.1 i.2 u.2).imp_right (le_of_eq_of_le ?_)) (fun u i => (g i.1 u.2 i.2 u.1).imp_right (le_of_eq_of_le ?_)) (l.1, r.1) (l.2, r.2)) ?_
  --> i : α × γ;  u : β × β
  --> ⊢ ∑ i_1, ∑ j, ((kr N L i * of fun i u => a i.1 u.1 i.2 u.2) * ((fun a => kroneckerMap (fun x1 x2 => x1 * x2) (K a.1) (K a.2)) u)ᵀ) i_1 j ^ 2 = Q a ((N i.1)ᵀ * N i.1) ((K u.1)ᵀ * K u.1) ((L i.2)ᵀ * L i.2) ((K u.2)ᵀ * K u.2)
  all_goals einsum [kr, kroneckerMap_apply, Q, sq, OONE.rng]

theorem four_pow (a : h → v → h → v → ℝ) : four a ^ n = four (line fun _ : Fin n => a) := by
  have {h : Type} [Fintype h] [DecidableEq h] (a : h → v → h → v → ℝ) (l u r d) :
      line (fun _ : Fin n => two a a) l u r d = stack (line fun _ => a) (line fun _ => a) l u r d :=
    line_stack (.refl _) _ _ _ (fun _ _ _ _ _ => rfl) ..
  --> this : ∀ {h : Type} [inst : Fintype h] [inst_1 : DecidableEq h] (a : h → v → h → v → ℝ) (l : h × h) (u : Fin n → v) (r : h × h) (d : Fin n → v), line (fun x => two a a) l u r d = stack (line fun x => a) (line fun x => a) l u r d
  rw [show four a = loop (two (two a a) (two a a)) from Matrix.ext fun _ _ => Fintype.sum_prod_type _, loop_pow]
  --> ⊢ loop (line fun x => two (two a a) (two a a)) = four (line fun x => a)
  ext; /-> i✝ j✝ : (h × h) × h × h  ⊢ loop (line fun x => two (two a a) (two a a)) i✝ j✝ = four (line fun x => a) i✝ j✝ -/ einsum [loop, this, stack, four, rng, two]

theorem trace_four (M M' : κ → ι → h → ι → ℝ) (a : h → v → h → v → ℝ) (o) : (cap (M o) (line fun _ : Fin n => a) (M' o) ^ 4).trace =
    four M ((o, o), o, o) ᵥ* four a ^ n ⬝ᵥ four M' ((o, o), o, o) := by
  rw [four_pow]; /-> ⊢ … = four M ((o, o), o, o) ᵥ* four (line fun x => a) ⬝ᵥ four M' ((o, o), o, o) -/ einsum [cap, four, rng, two, pow_succ, pow_zero, one_mul]

abbrev P4 (α : Type) := (α × α) × α × α
def map4 (f : α → β) (x : P4 α) : P4 β := ((f x.1.1, f x.1.2), f x.2.1, f x.2.2)
def zip4 (b : P4 α) (x : P4 β) : P4 (α × β) := (((b.1.1, x.1.1), b.1.2, x.1.2), (b.2.1, x.2.1), b.2.2, x.2.2)
def relabel (f : Fin 2 → Fin 2) := map4 fun l : Fin 2 × α => (f l.1, l.2)
def mpo (k : Fin 12) (x y : ℝ) (b c : ℕ) := if b = c then x else if b < c ∧ k ≠ 0 then y else 0
def hat (k) (a b : ι → v → h → v → ℝ) (l : Fin 2 × ι) (u) (r : Fin 2 × h) (d) := mpo k (a l.2 u r.2 d) (b l.2 u r.2 d) l.1 r.1
def hatM (k) (a b : ι → h → ι → ℝ) (_ : Unit) (u) (r : Fin 2 × h) (d) := mpo k (a u r.2 d) (b u r.2 d) 0 r.1
def turn (k : Fin 12) (b : Fin 2) := if k = 0 then b else 1 - b
def o4 : P4 Unit := (((), ()), (), ())

theorem Maj4.mpo {a b A B} (f : Maj4 N K L a A) (g : Maj4 N K L b B) (k i j) :
    Maj4 N K L (fun l u r d => mpo k (a l u r d) (b l u r d) i j) fun l u r d => mpo k (A l u r d) (B l u r d) i j := by
  unfold OONE.mpo; split_ifs
  --> h✝ : i = j  ⊢ Maj4 N K L (fun l u r d => a l u r d) fun l u r d => A l u r d
  exacts [f, g, by simp [Maj4, Q]]

theorem Maj.lift {M B} (H : Maj .fr N L M B) : Maj4 (fun _ : Unit => 1) N L (fun _ : Unit => M) fun _ => B := fun _ u r d =>
  (H u r d).imp_right (le_of_eq_of_le (by
    --> ⊢ Q (fun x => M) (((fun x => 1) x✝)ᵀ * (fun x => 1) x✝) ((N u)ᵀ * N u) ((L r)ᵀ * L r) ((N d)ᵀ * N d) = ∑ i, ∑ j, (kroneckerMap (fun x1 x2 => x1 * x2) (N u) (L r) * tl M * (N d)ᵀ) i j ^ 2
    einsum [Q, ↓Fintype.sum_unique (ι := Unit), kroneckerMap_apply, tl, sq, show ∀ a b : Unit, (1 : Matrix _ _ ℝ) a b = 1 from fun _ _ => rfl, one_mul]))

def Vec (L : γ → Matrix h h ℝ) (x : P4 (Fin 2 × h) → ℝ) (X : P4 (Fin 2 × γ) → ℝ) :=
  ∀ b c, Len (kr4 L c *ᵥ fun l => x (zip4 b l)) (X (zip4 b c))

theorem Vec.start {a b A B} (hN : Split N) (f : Maj .fr N L a A) (g : Maj .fr N L b B) (k) : Vec L (four (hatM k a b) o4) (four (hatM k A B) o4) := fun b c => by
  --> ⊢ Len (kr4 L c *ᵥ fun l => four (hatM k a b✝) o4 (zip4 b l)) (four (hatM k A B) o4 (zip4 b c))
  have := f.lift.mpo g.lift k 0
  --> this : ∀ (j : ℕ), Maj4 (fun x => 1) N L (fun l u r d => mpo k (a u r d) (b✝ u r d) 0 j) fun l u r d => mpo k (A u r d) (B u r d) 0 j
  refine len_iff.2 ((((this b.1.1).two hN (this b.1.2)).rng hN ((this b.2.1).two hN (this b.2.2)) o4 c).imp_right (le_of_eq_of_le ?_))
  --> ⊢ (… ⬝ᵥ kr4 L c *ᵥ fun l => four (hatM k a b✝) o4 (zip4 b l)) = ∑ i, ∑ j, (kr (kr (fun x => 1) fun x => 1) (kr (fun x => 1) fun x => 1) o4 * rng (two (fun l u r d => mpo k (a u r d) (b✝ u r d) 0 ↑b.1.1) fun l u r d => mpo k (a u r d) (b✝ u r d) 0 ↑b.1.2) (two (fun l u r d => mpo k (a u r d) (b✝ u r d) 0 ↑b.2.1) fun l u r d => mpo k (a u r d) (b✝ u r d) 0 ↑b.2.2) * (kr (kr L L) (kr L L) c)ᵀ) i j ^ 2
  simp only [Fintype.sum_subsingleton _ o4, kr, one_kronecker_one, Matrix.one_mul]
  --> ⊢ … = ∑ x, (… * (kroneckerMap (fun x1 x2 => x1 * x2) (kroneckerMap (fun x1 x2 => x1 * x2) (L c.1.1) (L c.1.2)) (kroneckerMap (fun x1 x2 => x1 * x2) (L c.2.1) (L c.2.2)))ᵀ) o4 x ^ 2
  exact sum_congr rfl fun _ _ => (sq _).symm.trans (congrArg (· ^ 2) (dotProduct_comm ..))

theorem sum_zip4 (f : P4 (α × β) → ℝ) : ∑ x, f x = ∑ b, ∑ c, f (zip4 b c) := by einsum [zip4]

def blk (T : Matrix (P4 (α × h)) (P4 (α × h)) ℝ) (i j : P4 α) : Matrix (P4 h) (P4 h) ℝ := .of fun l r => T (zip4 i l) (zip4 j r)

def Blks (N : P4 γ → Matrix (P4 h) _ ℝ) (T) (U : Matrix _ _ ℝ) := ∀ i j : P4 (Fin 2), Blk N N (blk T i j) fun l r => U (zip4 i l) (zip4 j r)

theorem blk_hat {a b A B} (hK : Split K) (f : Maj4 L K L a A) (g : Maj4 L K L b B) (k) : Blks (kr4 L) (four (hat k a b)) (four (hat k A B)) := fun i j =>
  have := f.mpo g k
  (((this i.1.1 j.1.1).two hK (this i.1.2 j.1.2)).rng hK ((this i.2.1 j.2.1).two hK (this i.2.2 j.2.2)) :)

def bare (z : γ) := map4 fun l : Fin 2 × γ => (l.1, z)
def mend [DecidableEq γ] (z) (V : P4 γ → ℝ) (U : Matrix _ _ ℝ) :=
  Matrix.of fun l r => if l = bare z r then V (map4 (·.2) r) else if r = bare z l then V (map4 (·.2) l) else U l r

theorem Blks.mend [DecidableEq γ] {N b U V} {z : γ} {a : h → v → h → v → ℝ} (H : Blks N (four (hat k a b)) U) (s : ∀ l u r d, a l u r d = a r u l d)
    (G : ∀ r, Fr (N ((z, z), z, z) * four a * (N r)ᵀ) (V r)) : Blks N (four (hat k a b)) (mend z V U) := fun i j l r => by
  --> ⊢ Fr (N l * blk (four (hat k a b)) i j * (N r)ᵀ) ((fun l r => OONE.mend z V U (zip4 i l) (zip4 j r)) l r)
  have e {i j l r} (h : zip4 i l = bare z (zip4 j r)) : i = j ∧ l = ((z, z), z, z) := ⟨congrArg (map4 Prod.fst) h, congrArg (map4 Prod.snd) h⟩
  have d (i) : blk (four (hat k a b)) i i = four a := by ext; /-> i✝ j✝ : P4 h  ⊢ blk (four (hat k a b)) i i i✝ j✝ = four a i✝ j✝ -/ simp [blk, four, rng, two, hat, mpo, zip4]
  simp only [OONE.mend, of_apply]
  --> ⊢ Fr … (if zip4 i l = bare z (zip4 j r) then V (map4 (fun x => x.2) (zip4 j r)) else if zip4 j r = bare z (zip4 i l) then V (map4 (fun x => x.2) (zip4 i l)) else U (zip4 i l) (zip4 j r))
  split_ifs with h g
  --> N : P4 γ → Matrix (P4 h✝) (P4 h✝) ℝ;  b a : h✝ → v → h✝ → v → ℝ
  --> s : ∀ (l : h✝) (u : v) (r : h✝) (d : v), a l u r d = a r u l d;  h : zip4 i l = bare z (zip4 j r)
  --> ⊢ Fr (N l * blk (four (hat k a b)) i j * (N r)ᵀ) (V (map4 (fun x => x.2) (zip4 j r)))
  · obtain ⟨rfl, rfl⟩ := e h; rw [d]; /-> h : zip4 i ((z, z), z, z) = bare z (zip4 i r)  ⊢ Fr (N ((z, z), z, z) * four a * (N r)ᵀ) (V (map4 (fun x => x.2) (zip4 i r))) -/ exact G r
  --> N : P4 γ → Matrix (P4 h✝) (P4 h✝) ℝ;  b a : h✝ → v → h✝ → v → ℝ
  --> s : ∀ (l : h✝) (u : v) (r : h✝) (d : v), a l u r d = a r u l d;  h : ¬zip4 i l = bare z (zip4 j r)
  --> g : zip4 j r = bare z (zip4 i l)
  --> ⊢ Fr (N l * blk (four (hat k a b)) i j * (N r)ᵀ) (V (map4 (fun x => x.2) (zip4 i l)))
  · obtain ⟨rfl, rfl⟩ := e g
    --> h : ¬zip4 j l = bare z (zip4 j ((z, z), z, z));  g : zip4 j ((z, z), z, z) = bare z (zip4 j l)
    --> ⊢ Fr (N l * blk (four (hat k a b)) j j * (N ((z, z), z, z))ᵀ) (V (map4 (fun x => x.2) (zip4 j l)))
    have : (four a)ᵀ = four a := Matrix.ext fun ((i, j), k, l) _ => by simp only [transpose_apply, four, rng, two, of_apply, s i, s j, s k, s l]
    simpa only [d, transpose_mul, transpose_transpose, this, mul_assoc] using! (G l).transpose
  --> N : P4 γ → Matrix (P4 h✝) (P4 h✝) ℝ;  b a : h✝ → v → h✝ → v → ℝ
  --> s : ∀ (l : h✝) (u : v) (r : h✝) (d : v), a l u r d = a r u l d;  h : ¬zip4 i l = bare z (zip4 j r)
  --> g : ¬zip4 j r = bare z (zip4 i l)
  --> ⊢ Fr (N l * blk (four (hat k a b)) i j * (N r)ᵀ) (U (zip4 i l) (zip4 j r))
  exact H i j l r

def Sums (S : γ → α → ℝ) (L : γ → Matrix h h ℝ) (N : α → Matrix h h ℝ) := ∀ c, (∀ f, 0 ≤ S c f) ∧ (L c)ᵀ * L c = ∑ f, S c f • ((N f)ᵀ * N f)

theorem Sums.kr {S} {N : α → _} (H : Sums S L N) : Sums (fun c f => S c.1 f.1 * S c.2 f.2) (kr L L) (kr N N) := fun c =>
  ⟨fun _ => mul_nonneg ((H _).1 _) ((H _).1 _), by
    --> ⊢ (OONE.kr L L c)ᵀ * OONE.kr L L c = ∑ f, (fun c f => S c.1 f.1 * S c.2 f.2) c f • ((OONE.kr N N f)ᵀ * OONE.kr N N f)
    simp only [OONE.kr, ← kroneckerMap_transpose, ← mul_kronecker_mul, (H _).2]
    --> ⊢ kroneckerMap (fun x1 x2 => x1 * x2) (∑ f, S c.1 f • ((N f)ᵀ * N f)) (∑ f, S c.2 f • ((N f)ᵀ * N f)) = ∑ x, (S c.1 x.1 * S c.2 x.2) • kroneckerMap (fun x1 x2 => x1 * x2) ((N x.1)ᵀ * N x.1) ((N x.2)ᵀ * N x.2)
    ext; /-> i✝ j✝ : h × h  ⊢ kroneckerMap (fun x1 x2 => x1 * x2) (∑ f, S c.1 f • ((N f)ᵀ * N f)) (∑ f, S c.2 f • ((N f)ᵀ * N f)) i✝ j✝ = (∑ x, …) i✝ j✝ -/ einsum [kroneckerMap_apply, Matrix.sum_apply, Matrix.smul_apply, smul_eq_mul]⟩

theorem Sums.fr {S N c t} {T : Matrix ι h ℝ} {B : α → ℝ} (H : Sums S L N) (G : ∀ f, Fr (T * (N f)ᵀ) (B f)) (h0 : 0 ≤ t)
    (g : ∑ f, S c f * B f ^ 2 ≤ t ^ 2) : Fr (T * (L c)ᵀ) t := by
  refine ⟨h0, le_of_eq_of_le ?_ ((sum_le_sum fun f _ => mul_le_mul_of_nonneg_left (G f).2 ((H c).1 f)).trans g)⟩
  --> ⊢ ∑ i, ∑ j, (T * (L c)ᵀ) i j ^ 2 = ∑ i, S c i * ∑ i_1, ∑ j, (T * (N i)ᵀ) i_1 j ^ 2
  convert congr((T * $((H c).2) * Tᵀ).trace) using 1 <;> einsum [sq, Matrix.sum_apply, Matrix.smul_apply, smul_eq_mul]

theorem Vec.step {T U x X} (hL : Split (kr4 L)) (G : Blks (kr4 L) T U) (H : Vec L x X) : Vec L (x ᵥ* T) (X ᵥ* U) := fun j r => by
  --> ⊢ Len (kr4 L r *ᵥ fun l => (x ᵥ* T) (zip4 j l)) ((X ᵥ* U) (zip4 j r))
  refine (congrArg₂ Len ((mulVec_sum ..).symm.trans (congrArg _ (funext fun l => ?_))) (sum_zip4 fun l => X l * U l (zip4 j r)).symm).mp
    (Gauge.sum (S := univ) fun i _ => (G i j).vecMul hL (H i) r :)
  --> l : (h × h) × h × h  ⊢ (∑ i, (fun l => x (zip4 i l)) ᵥ* blk T i j) l = (x ᵥ* T) (zip4 j l)
  rw [Finset.sum_apply, vecMul, dotProduct, sum_zip4]; /-> ⊢ ∑ c, ((fun l => x (zip4 c l)) ᵥ* blk T c j) l = ∑ b, ∑ c, x (zip4 b c) * T (zip4 b c) (zip4 j l) -/ rfl

theorem Vec.dot {x y X Y} (hL : Split (kr4 L)) (H : Vec L x X) (G : Vec L y Y) (f g) :
    ∑ l, x (relabel f l) * y (relabel g l) ≤ ∑ l, X (relabel f l) * Y (relabel g l) := by
  rw [sum_zip4, sum_zip4]
  --> ⊢ ∑ b, ∑ c, x (relabel f (zip4 b c)) * y (relabel g (zip4 b c)) ≤ ∑ b, ∑ c, X (relabel f (zip4 b c)) * Y (relabel g (zip4 b c))
  exact sum_le_sum fun b _ => (hL.dot ..).trans_le (sum_le_sum fun c _ => le_of_abs_le ((H (map4 f b) c).dot (G (map4 g b) c)))

abbrev First (k : Fin 12) := k ∈ [0, 3, 6, 1]

def dual (hk : First k) : R →+* Matrix (Fin 2) (Fin 2) ℝ where
  toFun x := .of fun b c => mpo k (x.co 0) (x.co k) b c
  map_one' := by ext b c; /-> b c : Fin 2  ⊢ of (fun b c => mpo k (Jet.co 1 0) (Jet.co 1 k) ↑b ↑c) b c = 1 b c -/ simp +contextual [mpo, Jet.co_one, one_apply, Fin.val_inj]
  map_zero' := by ext; /-> i✝ j✝ : Fin 2  ⊢ of (fun b c => mpo k (Jet.co 0 0) (Jet.co 0 k) ↑b ↑c) i✝ j✝ = 0 i✝ j✝ -/ simp [mpo]
  map_add' _ _ := by ext; /-> i✝ j✝ : Fin 2  ⊢ of (fun b c => mpo k (Jet.co (x✝¹ + x✝) 0) (Jet.co (x✝¹ + x✝) k) ↑b ↑c) i✝ j✝ = ((of fun b c => mpo k (Jet.co x✝¹ 0) (Jet.co x✝¹ k) ↑b ↑c) + of fun b c => mpo k (Jet.co x✝ 0) (Jet.co x✝ k) ↑b ↑c) i✝ j✝ -/ simp [mpo, ite_add_ite]
  map_mul' x y := by
    --> ⊢ (of fun b c => mpo k (Jet.co (x * y) 0) (Jet.co (x * y) k) ↑b ↑c) = (of fun b c => mpo k (Jet.co x 0) (Jet.co x k) ↑b ↑c) * of fun b c => mpo k (Jet.co y 0) (Jet.co y k) ↑b ↑c
    simp [First] at hk
    --> hk : k = 0 ∨ k = 3 ∨ k = 6 ∨ k = 1
    rcases hk with h | h | h | h <;> simp [← Matrix.ext_iff, Fin.forall_fin_two, mpo, Matrix.mul_apply, h, Jet.co]

def co3 (M : ι → h → ι → R) (k i u j) := (M i u j).co k
def sweep (k) (M : ι → h → ι → R) (a : h → v → h → v → R) (n : ℕ) := four (hatM k (co3 M 0) (co3 M k)) o4 ᵥ* four (hat k (co4 a 0) (co4 a k)) ^ n

theorem sweep_succ (M : ι → h → ι → R) (a : h → v → h → v → R) (n) : sweep k M a (n + 1) = sweep k M a n ᵥ* four (hat k (co4 a 0) (co4 a k)) := (vecMul_vecMul ..).symm

theorem mpo_top (x : R) : mpo k (x.co 0) (x.co k) 0 (turn k 0) = x.co k := by by_cases g : k = 0 <;> simp [mpo, turn, g]

theorem turn_inv : ∀ k, (turn k).Involutive := by unfold Function.Involutive; /-> ⊢ ∀ (k : Fin 12) (x : Fin 2), turn k (turn k x) = x -/ decide

theorem mpo_turn (x y) (b c : Fin 2) : mpo k x y (turn k c) (turn k b) = mpo k x y b c := by
  revert b c; /-> ⊢ ∀ (b c : Fin 2), mpo k x y ↑(turn k c) ↑(turn k b) = mpo k x y ↑b ↑c -/ by_cases g : k = 0 <;> simp [mpo, turn, g, Fin.forall_fin_two]

theorem relabel_inv (k) : (relabel (α := h) (turn k)).Involutive := fun _ => by simp only [relabel, map4, turn_inv k _]

theorem four_turn {a : h → v → h → v → R} (s : Sym4 (tp a)) (k l r) :
    four (hat k (co4 a 0) (co4 a k)) (relabel (turn k) l) (relabel (turn k) r) = four (hat k (co4 a 0) (co4 a k)) r l := by
  have this (l u r d) : hat k (co4 a 0) (co4 a k) (turn k (Prod.fst l), l.2) u (turn k (Prod.fst r), r.2) d = hat k (co4 a 0) (co4 a k) r u l d :=
    (mpo_turn ..).trans (congrArg (fun x : R => mpo k (x.co 0) (x.co k) _ _) (s ..))
  simp only [four, rng, two, of_apply, relabel, map4, this]

theorem line_hat (hk : First k) (a : h → v → h → v → R) (n l u r d) : line (fun _ : Fin n => hat k (co4 a 0) (co4 a k)) l u r d = dual hk (line (fun _ => a) l.2 u r.2 d) l.1 r.1 := by
    induction n generalizing l with
    --> u d : Fin 0 → v
    | zero => by_cases g : l.2 = r.2 <;> simp [line_zero, Prod.ext_iff, g, one_apply]
    --> ih : ∀ (l : Fin 2 × h) (u d : Fin n → v), line (fun x => hat k (co4 a 0) (co4 a k)) l u r d = (dual hk) (line (fun x => a) l.2 u r.2 d) l.1 r.1
    --> u d : Fin (n + 1) → v
    | succ n ih => einsum [line_succ, ih, map_sum, map_mul, Matrix.sum_apply, show ∀ u r d, hat k (co4 a 0) (co4 a k) l u r d = dual hk (a l.2 u r.2 d) l.1 r.1 from fun _ _ _ => rfl]

theorem row_eq (hk : First k) (M : ι → h → ι → R) {a : h → v → h → v → R} (s : Sym4 (tp a)) (i j) :
    ((cap M (line fun _ : Fin (i + j) => a) M).map (·.co k) ^ 4).trace = ∑ l, sweep k M a i (relabel id l) * sweep k M a j (relabel (turn k) l) := by
  trans sweep k M a (i + j) ⬝ᵥ fun l => sweep k M a 0 (relabel (turn k) l)
  --> ⊢ … = sweep k M a (i + j) ⬝ᵥ fun l => sweep k M a 0 (relabel (turn k) l)
  · rw [sweep.eq_1 _ _ _ 0, pow_zero, vecMul_one]
    --> ⊢ … = sweep k M a (i + j) ⬝ᵥ fun l => four (hatM k (co3 M 0) (co3 M k)) o4 (relabel (turn k) l)
    refine .trans (congrArg (trace <| · ^ 4) (Matrix.ext fun p q => (mpo_top _).symm.trans ?_))
      (trace_four (n := i + j) (hatM k (co3 M 0) (co3 M k)) (fun o u r => hatM k (co3 M 0) (co3 M k) o u (turn k r.1, r.2)) (hat k (co4 a 0) (co4 a k)) () :)
    --> p q : ι × (Fin (i + j) → v) × ι
    --> ⊢ mpo k (Jet.co (cap M (line fun x => a) M p q) 0) (Jet.co (cap M (line fun x => a) M p q) k) 0 ↑(turn k 0) = cap (hatM k (co3 M 0) (co3 M k) ()) (line fun x => hat k (co4 a 0) (co4 a k)) (fun u r => hatM k (co3 M 0) (co3 M k) () u (turn k r.1, r.2)) p q
    change dual hk _ 0 _ = ∑ l : _ × _, ∑ r : _ × _, dual hk (M p.1 l.2 q.1) 0 l.1 * _ * dual hk (M p.2.2 r.2 q.2.2) 0 (turn k r.1)
    --> ⊢ (dual hk) (cap M (line fun x => a) M p q) 0 (turn k 0) = ∑ l, ∑ r, (dual hk) (M p.1 l.2 q.1) 0 l.1 * line (fun x => hat k (co4 a 0) (co4 a k)) l p.2.1 r q.2.1 * (dual hk) (M p.2.2 r.2 q.2.2) 0 (turn k r.1)
    have this (x b) : dual hk x 0 (turn k b) = dual hk x b (turn k 0) := by nth_rw 1 [← turn_inv k 0]; /-> ⊢ (dual hk) x (turn k (turn k 0)) (turn k b) = (dual hk) x b (turn k 0) -/ exact mpo_turn ..
    einsum [cap, line_hat hk, map_sum, map_mul, Matrix.sum_apply, this (M p.2.2 _ _)]
  --> ⊢ (sweep k M a (i + j) ⬝ᵥ fun l => sweep k M a 0 (relabel (turn k) l)) = …
  induction j generalizing i with
  --> ⊢ (sweep k M a (i + 0) ⬝ᵥ …) = ∑ l, sweep k M a i (relabel id l) * sweep k M a 0 (relabel (turn k) l)
  | zero => rfl
  | succ j ih =>
    --> ih : ∀ (i : ℕ), (sweep k M a (i + j) ⬝ᵥ fun l => sweep k M a 0 (relabel (turn k) l)) = ∑ l, sweep k M a i (relabel id l) * sweep k M a j (relabel (turn k) l)
    --> ⊢ (sweep k M a (i + (j + 1)) ⬝ᵥ …) = ∑ l, sweep k M a i (relabel id l) * sweep k M a (j + 1) (relabel (turn k) l)
    have f := relabel_inv (h := h) k
    --> f : Function.Involutive (relabel (turn k))
    have g := four_turn s k
    --> g : ∀ (l r : P4 (Fin 2 × h)), four (hat k (co4 a 0) (co4 a k)) (relabel (turn k) l) (relabel (turn k) r) = four (hat k (co4 a 0) (co4 a k)) r l
    rw [← add_assoc, add_right_comm, ih, sweep_succ, sweep_succ]
    --> ⊢ ∑ l, (sweep k M a i ᵥ* four (hat k (co4 a 0) (co4 a k))) (relabel id l) * sweep k M a j (relabel (turn k) l) = ∑ l, sweep k M a i (relabel id l) * (sweep k M a j ᵥ* four (hat k (co4 a 0) (co4 a k))) (relabel (turn k) l)
    conv_rhs => enter [2, l]; rw [vecMul, dotProduct, ← f.bijective.sum_comp, Finset.mul_sum]
    --> ⊢ … = ∑ l, ∑ i_1, sweep k M a i (relabel id l) * (sweep k M a j (relabel (turn k) i_1) * four (hat k (co4 a 0) (co4 a k)) (relabel (turn k) i_1) (relabel (turn k) l))
    simp only [g, vecMul, dotProduct, Finset.sum_mul, mul_right_comm, mul_assoc, mul_comm (four ..)]
    --> ⊢ ∑ x, ∑ x_1, sweep k M a i x_1 * (sweep k M a j (relabel (turn k) x) * four (hat k (co4 a 0) (co4 a k)) x_1 (relabel id x)) = ∑ x, ∑ x_1, sweep k M a i (relabel id x) * (sweep k M a j (relabel (turn k) x_1) * four (hat k (co4 a 0) (co4 a k)) x x_1)
    exact sum_comm

def colLen (U : Matrix (P4 (Fin 2 × γ)) μ ℝ) (r) := √(∑ l, U (zip4 0 l) r ^ 2)

theorem blk_mul (T U : Matrix (P4 (α × h)) _ ℝ) (i k) : blk (T * U) i k = ∑ j, blk T i j * blk U j k :=
  Matrix.ext fun _ _ => by rw [Matrix.sum_apply]; /-> ⊢ blk (T * U) i k x✝¹ x✝ = ∑ c, (blk T i c * blk U c k) x✝¹ x✝ -/ exact sum_zip4 _

theorem Split.mul (H : Split N) (A : Matrix κ ι ℝ) (B : Matrix ι μ ℝ) : A * B = ∑ a, A * (N a)ᵀ * (N a * B) := by
  nth_rw 1 [← A.mul_one, ← H]; ext; /-> i✝ : κ;  j✝ : μ  ⊢ ((A * ∑ a, (N a)ᵀ * N a) * B) i✝ j✝ = (∑ a, A * (N a)ᵀ * (N a * B)) i✝ j✝ -/ einsum [Matrix.sum_apply]

theorem col_pow [DecidableEq γ] {N : P4 γ → Matrix (P4 h) _ ℝ} {T U} (hN : Split N) (H : Blks N T U) (n) (b : P4 (Fin 2)) (c) :
    Fr (blk (T ^ (n + 1)) 0 b * (N c)ᵀ) ((colLen U ᵥ* U ^ n) (zip4 b c)) := by
  induction n generalizing b c with
  | zero =>
    --> ⊢ Fr (blk (T ^ (0 + 1)) 0 b * (N c)ᵀ) ((colLen U ᵥ* U ^ 0) (zip4 b c))
    rw [pow_one, pow_zero, vecMul_one]
    --> ⊢ Fr (blk T 0 b * (N c)ᵀ) (colLen U (zip4 b c))
    refine ⟨Real.sqrt_nonneg _, le_of_eq_of_le ?_ ((sum_le_sum fun l _ => (H 0 b l c).2).trans (Real.sq_sqrt (by positivity)).ge)⟩
    --> ⊢ ∑ i, ∑ j, (blk T 0 b * (N c)ᵀ) i j ^ 2 = ∑ i, ∑ i_1, ∑ j, (N i * blk T 0 b * (N c)ᵀ) i_1 j ^ 2
    have this {ι α : Type} [Fintype ι] [Fintype α] [DecidableEq ι] {N : α → Matrix ι ι ℝ} (H : Split N) (A B : Matrix ι ι ℝ) :
        ∑ i, ∑ j, (A * B) i j ^ 2 = ∑ a, ∑ i, ∑ j, (N a * A * B) i j ^ 2 := by
      convert congrArg trace (H.mul (A * B)ᵀ (A * B)) using 1 <;> einsum [sq, Matrix.sum_apply]
    exact this hN ..
  | succ n ih =>
    --> ih : ∀ (b : P4 (Fin 2)) (c : P4 γ), Fr (blk (T ^ (n + 1)) 0 b * (N c)ᵀ) ((colLen U ᵥ* U ^ n) (zip4 b c))
    --> ⊢ Fr (blk (T ^ (n + 1 + 1)) 0 b * (N c)ᵀ) ((colLen U ᵥ* U ^ (n + 1)) (zip4 b c))
    rw [pow_succ, pow_succ U, ← vecMul_vecMul, blk_mul, Finset.sum_mul, vecMul, dotProduct, sum_zip4 (β := γ)]
    --> ⊢ Fr (∑ i, blk (T ^ (n + 1)) 0 i * blk T i b * (N c)ᵀ) (∑ b_1, ∑ c_1, (colLen U ᵥ* U ^ n) (zip4 b_1 c_1) * U (zip4 b_1 c_1) (zip4 b c))
    refine Gauge.sum fun i _ => ?_
    --> i : P4 (Fin 2);  x✝ : i ∈ univ
    --> ⊢ Fr (blk (T ^ (n + 1)) 0 i * blk T i b * (N c)ᵀ) (∑ c_1, (colLen U ᵥ* U ^ n) (zip4 i c_1) * U (zip4 i c_1) (zip4 b c))
    rw [hN.mul (blk _ _ _), Finset.sum_mul]
    --> ⊢ Fr (∑ i_1, blk (T ^ (n + 1)) 0 i * (N i_1)ᵀ * (N i_1 * blk T i b) * (N c)ᵀ) …
    exact Gauge.sum fun l _ => by rw [mul_assoc]; /-> l : P4 γ;  x✝ : l ∈ univ  ⊢ Fr (blk (T ^ (n + 1)) 0 i * (N l)ᵀ * (N l * blk T i b * (N c)ᵀ)) ((colLen U ᵥ* U ^ n) (zip4 i l) * U (zip4 i l) (zip4 b c)) -/ exact (ih i l).mul_opn (H i b l c).opn

theorem nuc_line [DecidableEq γ] {U k'} {a : h → v → h → v → R} (hk : First k) (h0 : k ≠ 0 ∧ k' ≠ 0) (hL : Split (kr4 L))
    (f : Blks (kr4 L) (four (hat k' (co4 a 0) (co4 a k))) U) (s : Sym4 (tp a)) (i j) :
    Nuc (ring4 (co4 (line fun _ : Fin (i + 1 + (j + 1)) => a) k)) (∑ l, (colLen U ᵥ* U ^ i) l * (colLen U ᵥ* U ^ j) (relabel (turn k') l)) := by
  rw [show hat k' (co4 a 0) = hat k (co4 a 0) by ext; simp [hat, mpo, h0]] at f
  --> f : Blks (kr4 L) (four (hat k (co4 a 0) (co4 a k))) U
  rw [show turn k' = turn k from funext (by simp [turn, h0])]
  --> ⊢ Nuc (ring4 (co4 (line fun x => a) k)) (∑ l, (colLen U ᵥ* U ^ i) l * (colLen U ᵥ* U ^ j) (relabel (turn k) l))
  have e (n) : ring4 (co4 (line fun _ : Fin n => a) k) = blk (four (hat k (co4 a 0) (co4 a k)) ^ n) 0 (map4 (turn k) 0) := by
    rw [four_pow, show co4 _ k = _ from funext₂ fun l u => funext₂ fun r d => ((line_hat hk a n (0, l) u (turn k 0, r) d).trans (mpo_top _)).symm]
    --> ⊢ (ring4 fun l u r => line (fun x => hat k (co4 a 0) (co4 a k)) (0, l) u (turn k 0, r)) = blk (four (line fun x => hat k (co4 a 0) (co4 a k))) 0 (map4 (turn k) 0)
    ext; /-> i✝ j✝ : (h × h) × h × h  ⊢ ring4 (fun l u r => …) i✝ j✝ = blk … 0 (map4 (turn k) 0) i✝ j✝ -/ exact (Fintype.sum_prod_type' _).symm
  --> e : ∀ (n : ℕ), ring4 (co4 (line fun x => a) k) = blk (four (hat k (co4 a 0) (co4 a k)) ^ n) 0 (map4 (turn k) 0)
  have c := col_pow hL f
  --> c : ∀ (n : ℕ) (b : P4 (Fin 2)) (c : P4 γ), Fr (blk (four (hat k (co4 a 0) (co4 a k)) ^ (n + 1)) 0 b * (kr4 L c)ᵀ) ((colLen U ᵥ* U ^ n) (zip4 b c))
  replace s := four_turn s k
  --> s : ∀ (l r : P4 (Fin 2 × h)), four (hat k (co4 a 0) (co4 a k)) (relabel (turn k) l) (relabel (turn k) r) = four (hat k (co4 a 0) (co4 a k)) r l
  rw [e]; clear e
  --> ⊢ Nuc (blk (four (hat k (co4 a 0) (co4 a k)) ^ (i + 1 + (j + 1))) 0 (map4 (turn k) 0)) …
  generalize four (hat k (co4 a 0) (co4 a k)) = T at c s
  --> T : Matrix (((Fin 2 × h) × Fin 2 × h) × (Fin 2 × h) × Fin 2 × h) (((Fin 2 × h) × Fin 2 × h) × (Fin 2 × h) × Fin 2 × h) ℝ
  --> c : ∀ (n : ℕ) (b : P4 (Fin 2)) (c : P4 γ), Fr (blk (T ^ (n + 1)) 0 b * (kr4 L c)ᵀ) ((colLen U ᵥ* U ^ n) (zip4 b c))
  --> s : ∀ (l r : P4 (Fin 2 × h)), T (relabel (turn k) l) (relabel (turn k) r) = T r l
  --> ⊢ Nuc (blk (T ^ (i + 1 + (j + 1))) 0 (map4 (turn k) 0)) …
  have this (n b) : blk (T ^ n) b (map4 (turn k) 0) = (blk (T ^ n) 0 (map4 (turn k) b))ᵀ := Matrix.ext fun l r => by
    --> n : ℕ;  b : P4 (Fin 2);  l r : P4 h
    --> ⊢ blk (T ^ n) b (map4 (turn k) 0) l r = (blk (T ^ n) 0 (map4 (turn k) b))ᵀ l r
    have := map_pow (reindexAlgEquiv ℝ ℝ (relabel_inv k).toPerm) T n
    --> this : (reindexAlgEquiv ℝ ℝ (Function.Involutive.toPerm (relabel (turn k)) ⋯)) (T ^ n) = (reindexAlgEquiv ℝ ℝ (Function.Involutive.toPerm (relabel (turn k)) ⋯)) T ^ n
    rw [show reindexAlgEquiv ℝ ℝ (relabel_inv k).toPerm T = Tᵀ from Matrix.ext s, ← transpose_pow] at this
    --> this : (reindexAlgEquiv ℝ ℝ (Function.Involutive.toPerm (relabel (turn k)) ⋯)) (T ^ n) = (T ^ n)ᵀ
    exact (congrFun₂ this _ _).symm.trans (congrArg ((T ^ n) · _) (relabel_inv k (zip4 0 r)))
  intro C t hC
  --> C : Matrix ((h × h) × h × h) ((h × h) × h × h) ℝ;  t : ℝ;  hC : Opn C t
  --> ⊢ (blk (T ^ (i + 1 + (j + 1))) 0 (map4 (turn k) 0) * C).trace ≤ … * t
  rw [pow_add, blk_mul, trace_mul_comm, Finset.mul_sum, trace_sum, sum_zip4 (β := γ), Finset.sum_mul]
  --> ⊢ ∑ i_1, (C * (blk (T ^ (i + 1)) 0 i_1 * blk (T ^ (j + 1)) i_1 (map4 (turn k) 0))).trace ≤ ∑ i_1, (∑ c, (colLen U ᵥ* U ^ i) (zip4 i_1 c) * (colLen U ᵥ* U ^ j) (relabel (turn k) (zip4 i_1 c))) * t
  refine sum_le_sum fun b _ => ?_
  --> b : P4 (Fin 2);  x✝ : b ∈ univ
  --> ⊢ (C * (blk (T ^ (i + 1)) 0 b * blk (T ^ (j + 1)) b (map4 (turn k) 0))).trace ≤ (∑ c, (colLen U ᵥ* U ^ i) (zip4 b c) * (colLen U ᵥ* U ^ j) (relabel (turn k) (zip4 b c))) * t
  rw [this, hL.mul (blk _ _ _), Finset.mul_sum, trace_sum, Finset.sum_mul]
  --> ⊢ ∑ i_1, (C * (blk (T ^ (i + 1)) 0 b * (kr4 L i_1)ᵀ * (kr4 L i_1 * (blk (T ^ (j + 1)) 0 (map4 (turn k) b))ᵀ))).trace ≤ ∑ i_1, (colLen U ᵥ* U ^ i) (zip4 b i_1) * (colLen U ᵥ* U ^ j) (relabel (turn k) (zip4 b i_1)) * t
  refine sum_le_sum fun l _ => ?_
  --> l : (γ × γ) × γ × γ;  x✝ : l ∈ univ
  --> ⊢ (C * (blk (T ^ (i + 1)) 0 b * (kr4 L l)ᵀ * (kr4 L l * …))).trace ≤ (colLen U ᵥ* U ^ i) (zip4 b l) * (colLen U ᵥ* U ^ j) (relabel (turn k) (zip4 b l)) * t
  rw [← mul_assoc, ← mul_rotate t, ← transpose_transpose (kr4 L l * _), transpose_mul]
  --> ⊢ (C * (blk (T ^ (i + 1)) 0 b * (kr4 L l)ᵀ) * (…ᵀ * (kr4 L l)ᵀ)ᵀ).trace ≤ t * (colLen U ᵥ* U ^ i) (zip4 b l) * …
  exact le_of_abs_le ((hC.mul_fr (c i b l)).trace (c j (map4 (turn k) b) l).transpose)

theorem edge_eq (M : ι → h → ι → R) (a : h → v → h → v → R) : (((2 : ℝ) • chan (co3 M k)) ^ 4).trace =
    ∑ l, sweep k M a 0 (relabel (fun _ => turn k 0) l) * sweep k M a 0 (relabel (fun _ => turn k 0) l) := by
  rw [sweep, pow_zero, vecMul_one]
  --> ⊢ ((2 • chan (co3 M k)) ^ 4).trace = ∑ l, four (hatM k (co3 M 0) (co3 M k)) o4 (relabel (fun x => turn k 0) l) * four (hatM k (co3 M 0) (co3 M k)) o4 (relabel (fun x => turn k 0) l)
  let G (o u) (r : Fin 2 × h) := hatM k (co3 M 0) (co3 M k) o u (turn k 0, r.2)
  have := trace_four (n := 0) (v := v) G G 0 ()
  --> this : (cap (G ()) (line fun x => 0) (G ()) ^ 4).trace = four G (((), ()), (), ()) ᵥ* four 0 ^ 0 ⬝ᵥ four G (((), ()), (), ())
  rw [pow_zero, vecMul_one, cap_zero, trace_submatrix_pow] at this
  --> this : (chan (G ()) ^ 4).trace = four G (((), ()), (), ()) ⬝ᵥ four G (((), ()), (), ())
  exact .trans (congrArg (trace <| · ^ 4) (by ext; simp [chan, G, hatM, co3, mpo_top, Fintype.sum_prod_type, -Jet.co_0])) this

theorem sweep_one (hk : First k) (M : ι → h → ι → R) (a : h → v → h → v → R) : sweep k (grow M a) a 0 = sweep k M a 1 := by
  have this (o g r m) : hatM k (co3 (grow M a) 0) (co3 (grow M a) k) o g r m = ∑ l, hatM k (co3 M 0) (co3 M k) o g.1 l m.1 * hat k (co4 a 0) (co4 a k) l g.2 r m.2 := by
    change dual hk _ 0 _ = ∑ l : _ × _, dual hk (M _ l.2 _) 0 l.1 * dual hk (a l.2 _ _ _) l.1 _
    --> ⊢ (dual hk) (grow M a g r.2 m) 0 r.1 = ∑ l, (dual hk) (M g.1 l.2 m.1) 0 l.1 * (dual hk) (a l.2 g.2 r.2 m.2) l.1 r.1
    einsum [grow, map_sum, map_mul, Matrix.sum_apply]
  rw [sweep, sweep, pow_zero, pow_one, vecMul_one]
  --> ⊢ four (hatM k (co3 (grow M a) 0) (co3 (grow M a) k)) o4 = four (hatM k (co3 M 0) (co3 M k)) o4 ᵥ* four (hat k (co4 a 0) (co4 a k))
  ext; /-> x✝ : ((Fin 2 × h) × Fin 2 × h) × (Fin 2 × h) × Fin 2 × h  ⊢ four … o4 x✝ = (… ᵥ* four (hat k (co4 a 0) (co4 a k))) x✝ -/ einsum [four, rng, two, this]

theorem sweep_arm (hk : First k) (M : ι → h → ι → R) (a : h → v → h → v → R) (n) : sweep k (Arm.grow ⟨M⟩ a n).M a 0 = sweep k M a n :=
  n.rec rfl fun _ ih => (sweep_one hk _ a).trans ((sweep_succ ..).trans ((congrArg (· ᵥ* _) ih).trans (sweep_succ ..).symm))

end

end OONE
end
``````
